# Free energy of a self-attracting polymer under tension: bounds proved in Lean

## Problem

A polymer is an n-step self-avoiding walk from the origin of the square lattice. A contact is a pair of its sites that are nearest neighbours on the lattice but not consecutive along the walk. A walk with c contacts that ends at (x, y) has weight (3/2)^c 2^x, where the second factor comes from a force that pulls on its end. Let Z(n) be the total weight of the n-step walks. The number is the limit superior of log Z(n) / n.

## Result

The exact value is between 1.3258244521101712884713199477089583015223204224053703628536356784263914 and 1.3258244521101712884713199477089583015223204224053703628536356790817883. The gap is 4.9e-64 of its size. This result is probabilistic: some of the numerical facts use random numbers, and the proof shows that the chance of a false bound passing is at most 10⁻⁹.

## The claim in Lean 4

```lean
import Mathlib

namespace Problem

noncomputable section

abbrev Site := ℤ × ℤ

def step : Fin 4 → Site := ![(1, 0), (0, 1), (-1, 0), (0, -1)]

/-- Where the walk `w` is after `k` steps. -/
def position {n : ℕ} (w : Fin n → Fin 4) (k : ℕ) : Site :=
  ∑ i : Fin n, if i.val < k then step (w i) else 0

def SelfAvoiding {n : ℕ} (w : Fin n → Fin 4) : Prop :=
  ∀ j k : ℕ, j < k → k ≤ n → position w j ≠ position w k

def contacts {n : ℕ} (w : Fin n → Fin 4) : ℕ :=
  ∑ k ∈ Finset.range (n + 1), ∑ j ∈ Finset.range k,
    if j + 1 < k ∧ ∃ d, position w k = position w j + step d then 1 else 0

open Classical in
def partition (n : ℕ) : ℝ :=
  ∑ w : Fin n → Fin 4, if SelfAvoiding w then (3 / 2) ^ contacts w * 2 ^ (position w n).1 else 0

end

end Problem

noncomputable def value : ℝ :=
  Filter.limsup (fun n : ℕ => Real.log (Problem.partition n) / (n : ℝ)) Filter.atTop

def Lower (b : ℝ) : Prop := b ≤ value

def Upper (b : ℝ) : Prop := value ≤ b
```

## Numerical facts

The proof assumes some finite numerical facts, as the proposition `Facts`, with their definitions in the namespace `Numerics`. They were checked in ball arithmetic by a generated program, which isn't shown.

Some assertions are random. `Passes d` says that those hold for a draw `d` of independent uniform numbers, whose law is `Chance.law`. Of them, `Facts` says only that they hold with probability above 10⁻⁹.

## Proof

These are the proof's source modules, each compiled separately. Generated modules, and some other modules and declarations, are left out, often including the final theorem. Some of these lemmas weren't needed in the end, and some belong to baselines or tests with numerical facts of their own. Only the facts behind the result above were checked. Comments that start with `-->` or `/->` are Lean's own output: what is new in the first goal and its hypotheses before the next tactic, apart from very long entries. In them, … is a subterm that hasn't changed since that goal or hypothesis was last shown.

```lean
section -- Core.Gap
/-! The gap model (docs/GAP.md) in finite form, and the interfaces between the parts of the proof.
The gauge is rational: a contact link pays its 1/2 at the site below it or to its left. -/

namespace Poly.Gap
open scoped ENNReal

/-- A vertical edge: empty, contact link, or a bond whose gap on the right is `+`, `-` or outer. -/
inductive Letter | e | c | p | m | o
  deriving DecidableEq

/-- The type of a gap: left outer, `+`, `-`, right outer. -/
inductive Side | L | P | M | R
  deriving DecidableEq

/-- A state of the row transducer: (top gap, horizontal edge, bottom gap).
With an empty (`0`) or contact (`c`) edge the gaps are named as in `Side`; a top `-` over a bottom `+`
is `M.p` if their right labels agree and `D.p` if their left labels agree.
With a bond of label `h` (two-letter names) the inner top gaps are `P = (h-1,h)`, `U = (h+1,h)`, `D = (h-1,h-2)`,
and the inner bottom gaps are `m = (h,h-1)`, `u = (h,h+1)`, `d = (h-2,h-1)`. -/
inductive St
  | D0p | Dcp | L0l | L0p | Lcp | M0l | Mcl | M0m | Mcm | M0p | Mcp | M0r | Mcr | P0p | Pcp | R0p | Rcp | R0r
  | Dd | Dl | Dm | Lm | Lr | Lu | Pd | Pl | Pm | Pr | Pu | Rd | Rl | Rm | Um | Ur | Uu
  deriving DecidableEq

def Letter.all : List Letter := [e, c, p, m, o]

def Side.all : List Side := [L, P, M, R]

def St.all : List St :=
  [D0p, Dcp, L0l, L0p, Lcp, M0l, Mcl, M0m, Mcm, M0p, Mcp, M0r, Mcr, P0p, Pcp, R0p, Rcp, R0r,
   Dd, Dl, Dm, Lm, Lr, Lu, Pd, Pl, Pm, Pr, Pu, Rd, Rl, Rm, Um, Ur, Uu]

instance : Fintype Letter := ⟨⟨Letter.all, by decide⟩, fun a => by cases a <;> decide⟩
instance : Fintype Side := ⟨⟨Side.all, by decide⟩, fun a => by cases a <;> decide⟩
instance : Fintype St := ⟨⟨St.all, List.Nodup.of_map St.ctorIdx (@List.nodup_range 35)⟩,
  fun a => List.mem_of_getElem? (l := St.all) (i := a.ctorIdx) (by cases a <;> exact rfl)⟩

abbrev Word := List Letter

open Letter St in
/-- The transitions (top letter, bottom letter, next state). Printed by tools/gap/table35.py. -/
def St.edges : St → List (Letter × Letter × St)
  | D0p => [(c,m,Dm), (e,e,D0p), (e,m,Dm), (p,c,Pu), (p,e,Pu)]
  | Dcp => [(c,m,Dm), (e,m,Dm), (p,c,Pu), (p,e,Pu)]
  | L0l => [(c,m,Lm), (c,o,Lr), (c,p,Lu), (e,e,L0l), (e,m,Lm), (e,o,Lr), (e,p,Lu), (m,c,Dl), (m,e,Dl), (m,m,M0m), (m,m,Mcm), (m,o,M0r), (m,o,Mcr), (m,p,D0p), (m,p,Dcp), (o,c,Rl), (o,e,Rl), (o,o,R0r), (o,p,R0p), (o,p,Rcp), (p,c,Pl), (p,e,Pl), (p,p,P0p), (p,p,Pcp)]
  | L0p => [(c,m,Lm), (c,o,Lr), (c,p,Lu), (e,e,L0p), (e,m,Lm), (e,o,Lr), (e,p,Lu), (m,c,Dd), (m,e,Dd), (m,m,M0m), (m,m,Mcm), (m,o,M0r), (m,o,Mcr), (m,p,D0p), (m,p,Dcp), (o,c,Rd), (o,e,Rd), (o,o,R0r), (o,p,R0p), (o,p,Rcp), (p,c,Pd), (p,e,Pd), (p,p,P0p), (p,p,Pcp)]
  | Lcp => [(c,m,Lm), (c,o,Lr), (c,p,Lu), (e,m,Lm), (e,o,Lr), (e,p,Lu), (m,c,Dd), (m,e,Dd), (m,m,M0m), (m,m,Mcm), (m,o,M0r), (m,o,Mcr), (m,p,D0p), (m,p,Dcp), (o,c,Rd), (o,e,Rd), (o,o,R0r), (o,p,R0p), (o,p,Rcp), (p,c,Pd), (p,e,Pd), (p,p,P0p), (p,p,Pcp)]
  | M0l => [(c,m,Um), (c,o,Ur), (c,p,Uu), (e,e,M0l), (e,m,Um), (e,o,Ur), (e,p,Uu), (m,c,Dl), (m,e,Dl), (m,m,M0m), (m,m,Mcm), (m,o,M0r), (m,o,Mcr), (m,p,D0p), (m,p,Dcp), (o,c,Rl), (o,e,Rl), (o,o,R0r), (o,p,R0p), (o,p,Rcp), (p,c,Pl), (p,e,Pl), (p,p,P0p), (p,p,Pcp)]
  | Mcl => [(c,m,Um), (c,o,Ur), (c,p,Uu), (e,m,Um), (e,o,Ur), (e,p,Uu), (m,c,Dl), (m,e,Dl), (m,m,M0m), (m,m,Mcm), (m,o,M0r), (m,o,Mcr), (m,p,D0p), (m,p,Dcp), (o,c,Rl), (o,e,Rl), (o,o,R0r), (o,p,R0p), (o,p,Rcp), (p,c,Pl), (p,e,Pl), (p,p,P0p), (p,p,Pcp)]
  | M0m => [(c,m,Um), (c,o,Ur), (c,p,Uu), (e,e,M0m), (e,m,Um), (e,o,Ur), (e,p,Uu), (m,c,Dm), (m,e,Dm), (m,m,M0m), (m,m,Mcm), (m,o,M0r), (m,o,Mcr), (m,p,D0p), (m,p,Dcp), (o,c,Rm), (o,e,Rm), (o,o,R0r), (o,p,R0p), (o,p,Rcp), (p,c,Pm), (p,e,Pm), (p,p,P0p), (p,p,Pcp)]
  | Mcm => [(c,m,Um), (c,o,Ur), (c,p,Uu), (e,m,Um), (e,o,Ur), (e,p,Uu), (m,c,Dm), (m,e,Dm), (m,m,M0m), (m,m,Mcm), (m,o,M0r), (m,o,Mcr), (m,p,D0p), (m,p,Dcp), (o,c,Rm), (o,e,Rm), (o,o,R0r), (o,p,R0p), (o,p,Rcp), (p,c,Pm), (p,e,Pm), (p,p,P0p), (p,p,Pcp)]
  | M0p => [(c,m,Um), (c,o,Ur), (c,p,Uu), (e,e,M0p), (e,m,Um), (e,o,Ur), (e,p,Uu), (m,c,Dd), (m,e,Dd), (m,m,M0m), (m,m,Mcm), (m,o,M0r), (m,o,Mcr), (m,p,D0p), (m,p,Dcp), (o,c,Rd), (o,e,Rd), (o,o,R0r), (o,p,R0p), (o,p,Rcp), (p,c,Pd), (p,e,Pd), (p,p,P0p), (p,p,Pcp)]
  | Mcp => [(c,m,Um), (c,o,Ur), (c,p,Uu), (e,m,Um), (e,o,Ur), (e,p,Uu), (m,c,Dd), (m,e,Dd), (m,m,M0m), (m,m,Mcm), (m,o,M0r), (m,o,Mcr), (m,p,D0p), (m,p,Dcp), (o,c,Rd), (o,e,Rd), (o,o,R0r), (o,p,R0p), (o,p,Rcp), (p,c,Pd), (p,e,Pd), (p,p,P0p), (p,p,Pcp)]
  | M0r => [(e,e,M0r), (p,c,Pr), (p,e,Pr)]
  | Mcr => [(p,c,Pr), (p,e,Pr)]
  | P0p => [(c,m,Pm), (c,o,Pr), (c,p,Pu), (e,e,P0p), (e,m,Pm), (e,o,Pr), (e,p,Pu), (m,c,Dd), (m,e,Dd), (m,m,M0m), (m,m,Mcm), (m,o,M0r), (m,o,Mcr), (m,p,D0p), (m,p,Dcp), (o,c,Rd), (o,e,Rd), (o,o,R0r), (o,p,R0p), (o,p,Rcp), (p,c,Pd), (p,e,Pd), (p,p,P0p), (p,p,Pcp)]
  | Pcp => [(c,m,Pm), (c,o,Pr), (c,p,Pu), (e,m,Pm), (e,o,Pr), (e,p,Pu), (m,c,Dd), (m,e,Dd), (m,m,M0m), (m,m,Mcm), (m,o,M0r), (m,o,Mcr), (m,p,D0p), (m,p,Dcp), (o,c,Rd), (o,e,Rd), (o,o,R0r), (o,p,R0p), (o,p,Rcp), (p,c,Pd), (p,e,Pd), (p,p,P0p), (p,p,Pcp)]
  | R0p => [(c,m,Rm), (e,e,R0p), (e,m,Rm)]
  | Rcp => [(c,m,Rm), (e,m,Rm)]
  | R0r => [(e,e,R0r)]
  | Dd => [(c,c,Dd), (c,e,Dd), (c,m,M0m), (c,m,Mcm), (c,o,M0r), (c,o,Mcr), (c,p,D0p), (c,p,Dcp), (e,c,Dd), (e,e,Dd), (e,m,M0m), (e,m,Mcm), (e,o,M0r), (e,o,Mcr), (e,p,D0p), (e,p,Dcp)]
  | Dl => [(c,c,Dl), (c,e,Dl), (c,m,M0m), (c,m,Mcm), (c,o,M0r), (c,o,Mcr), (c,p,D0p), (c,p,Dcp), (e,c,Dl), (e,e,Dl), (e,m,M0m), (e,m,Mcm), (e,o,M0r), (e,o,Mcr), (e,p,D0p), (e,p,Dcp)]
  | Dm => [(c,c,Dm), (c,e,Dm), (c,m,M0m), (c,m,Mcm), (c,o,M0r), (c,o,Mcr), (c,p,D0p), (c,p,Dcp), (e,c,Dm), (e,e,Dm), (e,m,M0m), (e,m,Mcm), (e,o,M0r), (e,o,Mcr), (e,p,D0p), (e,p,Dcp)]
  | Lm => [(c,c,Lm), (c,e,Lm), (c,p,L0p), (c,p,Lcp), (e,c,Lm), (e,e,Lm), (e,p,L0p), (e,p,Lcp), (m,c,M0m), (m,c,Mcm), (m,e,M0m), (m,e,Mcm)]
  | Lr => [(c,c,Lr), (c,e,Lr), (e,c,Lr), (e,e,Lr), (m,c,M0r), (m,c,Mcr), (m,e,M0r), (m,e,Mcr), (o,c,R0r), (o,e,R0r)]
  | Lu => [(c,c,Lu), (c,e,Lu), (e,c,Lu), (e,e,Lu), (m,c,D0p), (m,c,Dcp), (m,e,D0p), (m,e,Dcp), (o,c,R0p), (o,c,Rcp), (o,e,R0p), (o,e,Rcp), (p,c,P0p), (p,c,Pcp), (p,e,P0p), (p,e,Pcp)]
  | Pd => [(c,c,Pd), (c,e,Pd), (c,p,P0p), (c,p,Pcp), (e,c,Pd), (e,e,Pd), (e,p,P0p), (e,p,Pcp), (m,c,M0p), (m,c,Mcp), (m,e,M0p), (m,e,Mcp)]
  | Pl => [(c,c,Pl), (c,e,Pl), (c,p,P0p), (c,p,Pcp), (e,c,Pl), (e,e,Pl), (e,p,P0p), (e,p,Pcp), (m,c,M0l), (m,c,Mcl), (m,e,M0l), (m,e,Mcl)]
  | Pm => [(c,c,Pm), (c,e,Pm), (c,p,P0p), (c,p,Pcp), (e,c,Pm), (e,e,Pm), (e,p,P0p), (e,p,Pcp), (m,c,M0m), (m,c,Mcm), (m,e,M0m), (m,e,Mcm)]
  | Pr => [(c,c,Pr), (c,e,Pr), (e,c,Pr), (e,e,Pr), (m,c,M0r), (m,c,Mcr), (m,e,M0r), (m,e,Mcr), (o,c,R0r), (o,e,R0r)]
  | Pu => [(c,c,Pu), (c,e,Pu), (e,c,Pu), (e,e,Pu), (m,c,D0p), (m,c,Dcp), (m,e,D0p), (m,e,Dcp), (o,c,R0p), (o,c,Rcp), (o,e,R0p), (o,e,Rcp), (p,c,P0p), (p,c,Pcp), (p,e,P0p), (p,e,Pcp)]
  | Rd => [(c,c,Rd), (c,e,Rd), (c,o,R0r), (c,p,R0p), (c,p,Rcp), (e,c,Rd), (e,e,Rd), (e,o,R0r), (e,p,R0p), (e,p,Rcp)]
  | Rl => [(c,c,Rl), (c,e,Rl), (c,o,R0r), (c,p,R0p), (c,p,Rcp), (e,c,Rl), (e,e,Rl), (e,o,R0r), (e,p,R0p), (e,p,Rcp)]
  | Rm => [(c,c,Rm), (c,e,Rm), (c,o,R0r), (c,p,R0p), (c,p,Rcp), (e,c,Rm), (e,e,Rm), (e,o,R0r), (e,p,R0p), (e,p,Rcp)]
  | Um => [(c,c,Um), (c,e,Um), (c,p,M0p), (c,p,Mcp), (e,c,Um), (e,e,Um), (e,p,M0p), (e,p,Mcp), (m,c,M0m), (m,c,Mcm), (m,e,M0m), (m,e,Mcm)]
  | Ur => [(c,c,Ur), (c,e,Ur), (e,c,Ur), (e,e,Ur), (m,c,M0r), (m,c,Mcr), (m,e,M0r), (m,e,Mcr), (o,c,R0r), (o,e,R0r)]
  | Uu => [(c,c,Uu), (c,e,Uu), (e,c,Uu), (e,e,Uu), (m,c,D0p), (m,c,Dcp), (m,e,D0p), (m,e,Dcp), (o,c,R0p), (o,c,Rcp), (o,e,R0p), (o,e,Rcp), (p,c,P0p), (p,c,Pcp), (p,e,P0p), (p,e,Pcp)]

def St.empty : St → Bool
  | D0p | L0l | L0p | M0l | M0m | M0p | M0r | P0p | R0p | R0r => true
  | _ => false

def St.contact : St → Bool
  | Dcp | Lcp | Mcl | Mcm | Mcp | Mcr | Pcp | Rcp => true
  | _ => false

/-- The weight of a transition from `x` to `y`. -/
def wt {K : Type} [Field K] (z : K) (x : St) (t b : Letter) (y : St) : K :=
  if x.empty ∧ t = .e ∧ b = .e then 1
  else z * (if t = .c then 1 / 2 else 1) * (if y.contact then 1 / 2 else 1)

def Letter.bar : Letter → Letter
  | p => m
  | m => p
  | a => a

def Side.next (s : Side) : Letter → Side
  | .p => P
  | .m => M
  | .o => R
  | _ => s

/-- `σ` can end a valid word, if its first bond gets the label `n` (`none`: the last bond has been read). -/
def validFrom : Option ℤ → Word → Bool
  | n, [] => n.isNone
  | n, .e :: σ | n, .c :: σ => validFrom n σ
  | some n, .p :: σ => validFrom (some (n + 1)) σ
  | some n, .m :: σ => validFrom (some (n - 1)) σ
  | some n, .o :: σ => n = 0 && validFrom none σ
  | none, _ => false

/-- There is exactly one `o`, it is the last bond, and there are as many `p` as `m`. -/
abbrev Valid (σ : Word) : Prop := validFrom (some 0) σ

def pad (i j : ℕ) (σ : Word) : Word := List.replicate i Letter.e ++ σ ++ List.replicate j Letter.e

def trim (σ : Word) : Word := (σ.dropWhile (· = .e)).rdropWhile (· = .e)

def bar (σ : Word) : Word := σ.map Letter.bar

/-- The representatives of the cuts modulo translation. -/
def Reduced (σ : Word) : Prop := Valid σ ∧ σ.head? ≠ some .e ∧ σ.getLast? ≠ some .e

/-- The cuts that are not renewals. -/
def Inner (σ : Word) : Prop := Reduced σ ∧ σ ≠ [.o]

noncomputable section

/-- The sum of (weight) * `f` (bottom word), over the paths from `x` to `R0r` with top word `σ`. -/
def run (z : ℝ) (x : St) (f : Word → ℝ) : Word → ℝ
  | [] => if x = .R0r then f [] else 0
  | t :: σ => (x.edges.map fun k =>
      if k.1 = t then wt z x t k.2.1 k.2.2 * run z k.2.2 (fun τ => f (k.2.1 :: τ)) σ else 0).sum

/-- One row, in a window of `σ.length` columns, with the factor 2 of the force. -/
def rowOp (z : ℝ) (f : Word → ℝ) (σ : Word) : ℝ := 2 * run z .L0l f σ

/-- The indicator of the translates of `τ`. -/
def delta (τ σ : Word) : ℝ := if trim σ = τ then 1 else 0

/-- The weight of the bridges with `k` rows that stay within `n` columns of their top end. -/
def ret (z : ℝ) (k n : ℕ) : ℝ := (rowOp z)^[k] (delta [.o]) (pad n n [.o])

/-- INTERFACE (Walk): `Transient z → value ≤ -log z` and `¬Transient z → -log z ≤ value`. -/
def Transient (z : ℝ) : Prop := ∃ C, ∀ N n, ∑ k ∈ Finset.range N, ret z k n ≤ C

/-- The transfer matrix modulo translation (top, bottom). Only meant for `Reduced` words. -/
def kerT (z : ℝ) (σ τ : Word) : ℝ≥0∞ := ⨆ n, ENNReal.ofReal (rowOp z (delta τ) (pad n n σ))

open Classical in
def kerM (z : ℝ) (σ τ : Word) : ℝ≥0∞ := if Inner σ ∧ Inner τ then kerT z σ τ else 0

def opM (z : ℝ) (x : Word → ℝ≥0∞) (σ : Word) : ℝ≥0∞ := ∑' τ, kerM z σ τ * x τ

open Classical in
/-- `opM` is symmetric for this pairing. -/
def pairE (x y : Word → ℝ≥0∞) : ℝ≥0∞ := ∑' σ, if Inner σ then 2 ^ σ.count .c * x (bar σ) * y σ else 0

/-- A product of one factor `ω (gap before) letter` for each letter. -/
def weight (ω : Side → Letter → ℝ) (s : Side) : Word → ℝ
  | [] => 1
  | a :: σ => ω s a * weight ω (s.next a) σ

/-- The denominator pays for Cauchy-Schwarz over the positions in a word. -/
def perLetter (ω : Side → Letter → ℝ) (σ : Word) : ℝ := weight ω .L σ / (max σ.length 5 : ℕ)

open Classical in
/-- The squared norm. The gauge factor 2 for each `c` is part of `ω`. -/
def normE (ω : Word → ℝ) (x : Word → ℝ≥0∞) : ℝ≥0∞ :=
  ∑' σ, if Inner σ then ENNReal.ofReal (ω σ) * x σ ^ 2 else 0

/-- INTERFACE (Apriori). -/
def Apriori (z : ℝ) (ω : Word → ℝ) (C : ℝ) : Prop :=
  ∀ x, ∑' k, pairE x ((opM z)^[k] x) ≤ ENNReal.ofReal C * normE ω x

end
end Poly.Gap
end

section -- Core.GapLemmas
/-! Basic properties of the gap model: sums over words, padding, validity, symmetry. -/

namespace Poly.Gap
open Finset
open scoped ENNReal

section Words
variable {α M : Type*} [Fintype α] [AddCommMonoid M]

/-- All lists of length `n`. -/
noncomputable def words (n : ℕ) : Finset (List α) := (List.finite_length_eq α n).toFinset

@[simp] lemma mem_words {n} {σ : List α} : σ ∈ words n ↔ σ.length = n := by simp [words]

@[simp] lemma words_zero : (words 0 : Finset (List α)) = {[]} := by ext; /-> a✝ : List α  ⊢ a✝ ∈ words 0 ↔ a✝ ∈ {[]} -/ simp

lemma sum_words_succ (n) (f : List α → M) :
    ∑ σ ∈ words (n + 1), f σ = ∑ a, ∑ σ ∈ words n, f (a :: σ) := by
  rw [← sum_product']
  --> ⊢ ∑ σ ∈ words (n + 1), f σ = ∑ x ∈ univ ×ˢ words n, f (x.1 :: x.2)
  refine (sum_nbij (fun k => k.1 :: k.2) (by simp) (fun a _ b _ => by simp [Prod.ext_iff]) ?_ (by simp)).symm
  --> ⊢ Set.SurjOn (fun k => k.1 :: k.2) ↑(univ ×ˢ words n) ↑(words (n + 1))
  rintro (_ | ⟨a, σ⟩) <;> simp

end Words

variable {z : ℝ} {σ τ : Word} {f g : Word → ℝ} {x y : St} {t b : Letter}

def Letter.bond : Letter → Bool
  | e | c => false
  | _ => true

def Letter.sign : Letter → ℤ
  | p => 1
  | m => -1
  | _ => 0

def St.top : St → Side
  | L0l | L0p | Lcp | Lm | Lr | Lu => .L
  | D0p | Dcp | M0l | Mcl | M0m | Mcm | M0p | Mcp | M0r | Mcr | Dd | Dl | Dm | Um | Ur | Uu => .M
  | P0p | Pcp | Pd | Pl | Pm | Pr | Pu => .P
  | R0p | Rcp | R0r | Rd | Rl | Rm => .R

def St.bot : St → Side
  | L0l | M0l | Mcl | Dl | Pl | Rl => .L
  | M0m | Mcm | Dm | Lm | Pm | Rm | Um => .M
  | D0p | Dcp | L0p | Lcp | M0p | Mcp | P0p | Pcp | R0p | Rcp | Dd | Lu | Pd | Pu | Rd | Uu => .P
  | M0r | Mcr | R0r | Lr | Pr | Ur => .R

/-- The label of the next top bond minus that of the next bottom bond (0 if there is none). -/
def St.off : St → ℤ
  | D0p | Dcp => -2
  | M0r | Mcr | R0p | Rcp | Dd | Dl | Dm | Lu | Pu | Uu => -1
  | L0l | L0p | Lcp | M0l | Mcl | M0m | Mcm | M0p | Mcp | P0p | Pcp | R0r | Lr | Pr | Rd | Rl | Rm | Ur => 0
  | Lm | Pd | Pl | Pm | Um => 1

open St in
def St.bar : St → St
  | L0p => M0l | M0l => L0p | Lcp => Mcl | Mcl => Lcp | M0m => P0p | P0p => M0m | Mcm => Pcp | Pcp => Mcm
  | M0r => R0p | R0p => M0r | Mcr => Rcp | Rcp => Mcr
  | Dd => Uu | Uu => Dd | Dl => Lu | Lu => Dl | Dm => Pu | Pu => Dm | Lm => Pl | Pl => Lm | Lr => Rl | Rl => Lr
  | Pd => Um | Um => Pd | Pr => Rm | Rm => Pr | Rd => Ur | Ur => Rd
  | x => x

@[simp] lemma St.bar_bar : ∀ x : St, x.bar.bar = x := by decide
@[simp] lemma Letter.bar_bar : ∀ a : Letter, a.bar.bar = a := by decide
@[simp] lemma Letter.bar_eq_e : ∀ {a : Letter}, a.bar = e ↔ a = e := by decide
@[simp] lemma Letter.bar_eq_c : ∀ {a : Letter}, a.bar = c ↔ a = c := by decide

-- Beware: `decide` proves `∀ k ∈ x.edges, _` by enumerating the whole product type. Use `List.Forall`.
lemma edges_nodup (x : St) : x.edges.Nodup :=
  let rank (a : Letter) : ℕ := a.rec 1 0 4 2 3
  .of_map (fun k => 175 * rank k.1 + 35 * rank k.2.1 + k.2.2.ctorIdx)
    (List.IsChain.pairwise (R := (· < ·)) (by revert x; decide +kernel)).nodup

lemma edges_bar_aux : ∀ x : St, x.edges.all fun (t, b, y) => x.bar.edges.any fun (t', b', y') =>
    y' = y.bar && (b' = t.bar && t' = b.bar) := by decide +kernel

lemma edges_bar : ∀ x : St, ∀ k ∈ x.edges, (k.2.1.bar, k.1.bar, k.2.2.bar) ∈ x.bar.edges := by
  rintro x ⟨t, b, y⟩ h
  --> x : St;  t b : Letter;  y : St;  h : (t, b, y) ∈ x.edges
  --> ⊢ ((t, b, y).2.1.bar, (t, b, y).1.bar, (t, b, y).2.2.bar) ∈ x.bar.edges
  obtain ⟨⟨t', b', y'⟩, h1, h2⟩ := List.any_eq_true.1 (List.all_eq_true.1 (edges_bar_aux x) _ h)
  --> t' b' : Letter;  y' : St;  h1 : (t', b', y') ∈ x.bar.edges
  --> h2 : (match (t', b', y') with | (t', b', y') => decide (y' = (t, b, y).2.2.bar) && (decide (b' = (t, b, y).1.bar) && decide (t' = (t, b, y).2.1.bar))) = true
  obtain ⟨rfl, rfl, rfl⟩ : y' = y.bar ∧ b' = t.bar ∧ t' = b.bar := by simpa using h2
  exact h1

lemma edges_attr : ∀ x : St, ∀ k ∈ x.edges, k.2.2.top = x.top.next k.1 ∧ k.2.2.bot = x.bot.next k.2.1 ∧
    k.2.1.sign + k.2.2.off = x.off + k.1.sign ∧ (x.top = .R → ¬k.1.bond) ∧ (x.bot = .R → ¬k.2.1.bond) := by
  simp only [← List.forall_iff_forall_mem]
  --> ⊢ ∀ (x : St), List.Forall (fun x_1 => x_1.2.2.top = x.top.next x_1.1 ∧ x_1.2.2.bot = x.bot.next x_1.2.1 ∧ x_1.2.1.sign + x_1.2.2.off = x.off + x_1.1.sign ∧ (x.top = Side.R → ¬x_1.1.bond = true) ∧ (x.bot = Side.R → ¬x_1.2.1.bond = true)) x.edges
  decide +kernel

lemma edges_ee : ∀ x y : St, (.e, .e, y) ∈ x.edges ↔ y = x ∧ ¬x.contact := by
  have h : ∀ x : St, (x.edges.Forall fun k => k.1 = .e → k.2.1 = .e → k.2.2 = x) ∧ ((.e, .e, x) ∈ x.edges ↔ ¬x.contact) := by decide +kernel
  refine fun x y => ⟨fun k => ?_, fun k => k.1 ▸ (h x).2.2 k.2⟩
  --> x y : St;  k : (Letter.e, Letter.e, y) ∈ x.edges  ⊢ y = x ∧ ¬x.contact = true
  obtain rfl : y = x := List.forall_iff_forall_mem.1 (h x).1 _ k rfl rfl
  --> ⊢ y = y ∧ ¬y.contact = true
  exact ⟨rfl, (h y).2.1 k⟩

/-! ### Padding -/

@[simp] lemma pad_zero (σ) : pad 0 0 σ = σ := by simp [pad]

lemma pad_succ_left (i j σ) : pad (i + 1) j σ = .e :: pad i j σ := rfl

lemma pad_succ_right (i j σ) : pad i (j + 1) σ = pad i j σ ++ [Letter.e] := by simp [pad, List.replicate_succ']

lemma pad_pad (i j k l σ) : pad k l (pad i j σ) = pad (i + k) (j + l) σ := by
  simp only [pad, add_comm i, List.replicate_add, List.append_assoc]

@[simp] lemma length_pad (i j σ) : (pad i j σ).length = i + σ.length + j := by simp [pad, add_assoc]

lemma trim_concat (σ : Word) : trim (σ ++ [Letter.e]) = trim σ := by
  induction σ with
  --> ⊢ trim ([] ++ [Letter.e]) = trim []
  | nil => rfl
  | cons a σ ih =>
    --> a : Letter;  σ : List Letter;  ih : trim (σ ++ [Letter.e]) = trim σ
    --> ⊢ trim (a :: σ ++ [Letter.e]) = trim (a :: σ)
    by_cases h : a = .e
    --> h : a = Letter.e
    · subst h; /-> ⊢ trim (Letter.e :: σ ++ [Letter.e]) = trim (Letter.e :: σ) -/ exact ih
    --> h : ¬a = Letter.e
    · simpa [trim, h] using List.rdropWhile_concat_pos _ (a :: σ) .e (by simp)

@[simp] lemma trim_pad (i j σ) : trim (pad i j σ) = trim σ := by
  induction i with
  --> ⊢ trim (pad 0 j σ) = trim σ
  | zero => induction j <;> simp [pad_succ_right, trim_concat, *]
  --> ih : trim (pad i j σ) = trim σ  ⊢ trim (pad (i + 1) j σ) = trim σ
  | succ i ih => exact ih

lemma exists_pad (σ : Word) : ∃ i j, σ = pad i j (trim σ) := by
  refine ⟨(σ.takeWhile (· = .e)).length, ((σ.dropWhile (· = .e)).rtakeWhile (· = .e)).length, ?_⟩
  --> ⊢ σ = pad (List.takeWhile (fun x => decide (x = Letter.e)) σ).length (List.rtakeWhile (fun x => decide (x = Letter.e)) (List.dropWhile (fun x => decide (x = Letter.e)) σ)).length (trim σ)
  rw [pad, ← List.eq_replicate_of_mem fun a h => by simpa using List.mem_takeWhile_imp h,
    ← List.eq_replicate_of_mem fun a h => by simpa using List.mem_rtakeWhile_imp h]
  --> ⊢ σ = List.takeWhile (fun x => decide (x = Letter.e)) σ ++ trim σ ++ List.rtakeWhile (fun x => decide (x = Letter.e)) …
  simp [trim, List.rdropWhile_append_rtakeWhile]

lemma validFrom_concat (n σ) : validFrom n (σ ++ [Letter.e]) = validFrom n σ := by
  induction σ generalizing n with
  --> ⊢ validFrom n ([] ++ [Letter.e]) = validFrom n []
  | nil => simp [validFrom]
  --> a : Letter;  σ : List Letter;  ih : ∀ (n : Option ℤ), validFrom n (σ ++ [Letter.e]) = validFrom n σ
  --> ⊢ validFrom n (a :: σ ++ [Letter.e]) = validFrom n (a :: σ)
  | cons a σ ih => cases a <;> cases n <;> simp [validFrom, ih]

@[simp] lemma validFrom_pad (n i j σ) : validFrom n (pad i j σ) = validFrom n σ := by
  induction i with
  --> ⊢ validFrom n (pad 0 j σ) = validFrom n σ
  | zero => induction j <;> simp [pad_succ_right, validFrom_concat, *]
  --> ih : validFrom n (pad i j σ) = validFrom n σ  ⊢ validFrom n (pad (i + 1) j σ) = validFrom n σ
  | succ i ih => simpa [pad_succ_left, validFrom] using ih

@[simp] lemma validFrom_trim (n σ) : validFrom n (trim σ) = validFrom n σ := by
  obtain ⟨i, j, h⟩ := exists_pad σ
  --> i j : ℕ;  h : σ = pad i j (trim σ)
  rw [← validFrom_pad n i j, ← h]

lemma Reduced.trim_eq (h : Reduced σ) : trim σ = σ := by
  obtain ⟨-, h1, h2⟩ := h
  --> h1 : List.head? σ ≠ some Letter.e;  h2 : List.getLast? σ ≠ some Letter.e
  have : σ.dropWhile (· = .e) = σ := by cases σ <;> simp_all
  rw [trim, this, List.rdropWhile_eq_self_iff]
  --> ⊢ ∀ (hl : σ ≠ []), ¬decide (List.getLast σ hl = Letter.e) = true
  intro h
  --> h : σ ≠ []  ⊢ ¬decide (List.getLast σ h = Letter.e) = true
  simpa [List.getLast?_eq_some_getLast h] using h2

lemma reduced_trim : Reduced (trim σ) ↔ Valid σ := by
  refine ⟨fun h => by simpa [Valid] using h.1, fun h => ?_⟩
  --> h : Valid σ  ⊢ Reduced (trim σ)
  have hv : Valid (trim σ) := by simpa [Valid] using h
  have hn : trim σ ≠ [] := fun h => by simp [h, Valid, validFrom] at hv
  refine ⟨hv, ?_, ?_⟩
  --> ⊢ List.head? (trim σ) ≠ some Letter.e
  · have hp : trim σ <+: σ.dropWhile (· = .e) := List.rdropWhile_prefix _ _
    rw [List.head?_eq_some_head hn, hp.head hn]
    --> ⊢ some ((List.dropWhile (fun x => decide (x = Letter.e)) σ).head ⋯) ≠ some Letter.e
    simpa using List.head_dropWhile_not (· = Letter.e) (hp.ne_nil hn)
  --> ⊢ List.getLast? (trim σ) ≠ some Letter.e
  · rw [List.getLast?_eq_some_getLast hn]
    --> ⊢ some (List.getLast (trim σ) hn) ≠ some Letter.e
    simpa [trim] using List.rdropWhile_last_not _ _ hn

lemma Reduced.pad_injective (h : Reduced σ) : Function.Injective fun v : ℕ × ℕ => pad v.1 v.2 σ := by
  have key (i j) : ((pad i j σ).takeWhile (· = .e)).length = i := by
    obtain ⟨h0, h1, -⟩ := h
    --> h0 : Valid σ;  h1 : List.head? σ ≠ some Letter.e
    cases σ <;> simp_all [pad, Valid, validFrom]
  intro u v e
  --> u v : ℕ × ℕ;  e : (fun v => pad v.1 v.2 σ) u = (fun v => pad v.1 v.2 σ) v  ⊢ u = v
  have h1 := congrArg (fun σ : Word => (σ.takeWhile (· = .e)).length) e
  --> h1 : (List.takeWhile (fun x => decide (x = Letter.e)) ((fun v => pad v.1 v.2 σ) u)).length = (List.takeWhile (fun x => decide (x = Letter.e)) ((fun v => pad v.1 v.2 σ) v)).length
  have h2 := congrArg List.length e
  --> h2 : List.length ((fun v => pad v.1 v.2 σ) u) = List.length ((fun v => pad v.1 v.2 σ) v)
  simp only [key, length_pad] at h1 h2
  --> h1 : u.1 = v.1;  h2 : u.1 + List.length σ + u.2 = v.1 + List.length σ + v.2
  ext <;> omega

lemma reduced_o : Reduced [.o] := ⟨rfl, by simp, by simp⟩

/-! ### Validity and `bar` -/

/-- A uniform version of `validFrom`. -/
def ValidAt (s : Side) (n : ℤ) (σ : Word) : Prop :=
  if s = .R then n = 0 ∧ validFrom none σ else validFrom (some n) σ

lemma validAt_nil {s n} : ValidAt s n [] ↔ s = .R ∧ n = 0 := by simp [ValidAt, validFrom]

lemma validAt_cons {s n a} :
    ValidAt s n (a :: σ) ↔ (s = .R → ¬a.bond) ∧ ValidAt (s.next a) (n + a.sign) σ := by
  cases a <;> cases s <;> simp [ValidAt, validFrom, Letter.bond, Letter.sign, Side.next, sub_eq_add_neg]

lemma validAt_start : ValidAt .L 0 σ ↔ Valid σ := by simp [ValidAt]

@[simp] lemma bar_nil : bar [] = [] := rfl
@[simp] lemma bar_cons (a σ) : bar (a :: σ) = a.bar :: bar σ := rfl
@[simp] lemma bar_bar (σ) : bar (bar σ) = σ := by induction σ <;> simp [*]
@[simp] lemma length_bar (σ) : (bar σ).length = σ.length := by simp [bar]
@[simp] lemma count_bar (σ) : (bar σ).count .c = σ.count .c := by induction σ <;> simp [List.count_cons, *]

lemma bar_involutive : Function.Involutive bar := bar_bar

lemma bar_pad (i j σ) : bar (pad i j σ) = pad i j (bar σ) := by simp [bar, pad, Letter.bar]

lemma validFrom_bar (n σ) : validFrom n (bar σ) = validFrom (n.map (-·)) σ := by
  induction σ generalizing n with
  --> ⊢ validFrom n (bar []) = validFrom (Option.map (fun x => -x) n) []
  | nil => simp [validFrom]
  --> a : Letter;  σ : List Letter
  --> ih : ∀ (n : Option ℤ), validFrom n (bar σ) = validFrom (Option.map (fun x => -x) n) σ
  --> ⊢ validFrom n (bar (a :: σ)) = validFrom (Option.map (fun x => -x) n) (a :: σ)
  | cons a σ ih => cases a <;> cases n <;> simp [validFrom, ih, Letter.bar, sub_eq_add_neg, add_comm]

@[simp] lemma valid_bar : Valid (bar σ) ↔ Valid σ := by simp [Valid, validFrom_bar]

@[simp] lemma reduced_bar : Reduced (bar σ) ↔ Reduced σ := by
  rw [Reduced, valid_bar]; /-> ⊢ Valid σ ∧ List.head? (bar σ) ≠ some Letter.e ∧ List.getLast? (bar σ) ≠ some Letter.e ↔ Reduced σ -/ simp [Reduced, bar]

@[simp] lemma bar_eq_o : bar σ = [.o] ↔ σ = [.o] := bar_involutive.eq_iff

@[simp] lemma inner_bar : Inner (bar σ) ↔ Inner σ := by simp [Inner]

/-! ### The row as a kernel -/

noncomputable def gate (z : ℝ) (x : St) (t b : Letter) (y : St) : ℝ :=
  if (t, b, y) ∈ x.edges then wt z x t b y else 0

noncomputable def row (z : ℝ) (x : St) : Word → Word → ℝ
  | [], [] => if x = .R0r then 1 else 0
  | t :: σ, b :: τ => ∑ y, gate z x t b y * row z y σ τ
  | _, _ => 0

lemma run_cons : run z x f (t :: σ) = ∑ b, ∑ y, gate z x t b y * run z y (fun τ => f (b :: τ)) σ := by
  rw [run, ← List.sum_toFinset _ (edges_nodup x), ← Fintype.sum_ite_mem, Fintype.sum_prod_type,
    Fintype.sum_eq_single t (by simp +contextual), Fintype.sum_prod_type]
  --> ⊢ (∑ x_1, ∑ y, if (t, x_1, y) ∈ x.edges.toFinset then if (t, x_1, y).1 = t then wt z x t (t, x_1, y).2.1 (t, x_1, y).2.2 * run z (t, x_1, y).2.2 (fun τ => f ((t, x_1, y).2.1 :: τ)) σ else 0 else 0) = …
  simp [gate]

lemma run_eq_sum : run z x f σ = ∑ τ ∈ words σ.length, row z x σ τ * f τ := by
  induction σ generalizing x f with
  --> ⊢ run z x f [] = ∑ τ ∈ words [].length, row z x [] τ * f τ
  | nil => simp [run, row]
  | cons t σ ih =>
    --> t : Letter;  σ : List Letter
    --> ih : ∀ {f : Word → ℝ} {x : St}, run z x f σ = ∑ τ ∈ words σ.length, row z x σ τ * f τ
    --> ⊢ run z x f (t :: σ) = ∑ τ ∈ words (t :: σ).length, row z x (t :: σ) τ * f τ
    simp only [run_cons, ih, List.length_cons, sum_words_succ, row, mul_sum, sum_mul, mul_assoc]
    --> ⊢ ∑ x_1, ∑ x_2, ∑ i ∈ words σ.length, gate z x t x_1 x_2 * (row z x_2 σ i * f (x_1 :: i)) = ∑ x_1, ∑ σ_1 ∈ words σ.length, ∑ x_2, gate z x t x_1 x_2 * (row z x_2 σ σ_1 * f (x_1 :: σ_1))
    exact sum_congr rfl fun _ _ => sum_comm

lemma rowOp_eq_sum : rowOp z f σ = ∑ τ ∈ words σ.length, 2 * row z .L0l σ τ * f τ := by
  simp only [rowOp, run_eq_sum, mul_sum, mul_assoc]

lemma wt_nonneg (hz : 0 ≤ z) : 0 ≤ wt z x t b y := by unfold wt; /-> ⊢ 0 ≤ if x.empty = true ∧ t = Letter.e ∧ b = Letter.e then 1 else (z * if t = Letter.c then 1 / 2 else 1) * if y.contact = true then 1 / 2 else 1 -/ positivity

lemma gate_nonneg (hz : 0 ≤ z) : 0 ≤ gate z x t b y := ite_nonneg (wt_nonneg hz) le_rfl

lemma row_nonneg (hz : 0 ≤ z) (x σ τ) : 0 ≤ row z x σ τ := by
  fun_induction row <;> try simp
  --> t✝ : Letter;  σ✝ : List Letter;  b✝ : Letter;  τ✝ : List Letter;  ih1✝ : ∀ (y : St), 0 ≤ row z y σ✝ τ✝
  --> ⊢ 0 ≤ ∑ y, gate z x✝ t✝ b✝ y * row z y σ✝ τ✝
  next ih => exact sum_nonneg fun y _ => mul_nonneg (gate_nonneg hz) (ih y)

lemma row_mono {z'} (hz : 0 ≤ z) (h : z ≤ z') (x σ τ) : row z x σ τ ≤ row z' x σ τ := by
  induction σ generalizing x τ with
  --> ⊢ row z x [] τ ≤ row z' x [] τ
  | nil => cases τ <;> simp [row]
  | cons t σ ih =>
    --> t : Letter;  σ : List Letter;  ih : ∀ (x : St) (τ : Word), row z x σ τ ≤ row z' x σ τ
    --> ⊢ row z x (t :: σ) τ ≤ row z' x (t :: σ) τ
    cases τ <;> simp only [row, le_rfl]
    --> ⊢ ∑ y, gate z x t head✝ y * row z y σ tail✝ ≤ ∑ y, gate z' x t head✝ y * row z' y σ tail✝
    refine sum_le_sum fun y _ => mul_le_mul ?_ (ih _ _) (row_nonneg hz ..) (gate_nonneg (hz.trans h))
    --> y : St;  x✝ : y ∈ univ  ⊢ gate z x t head✝ y ≤ gate z' x t head✝ y
    unfold gate wt; /-> ⊢ (if (t, head✝, y) ∈ x.edges then if x.empty = true ∧ t = Letter.e ∧ head✝ = Letter.e then 1 else (z * if t = Letter.c then 1 / 2 else 1) * if y.contact = true then 1 / 2 else 1 else 0) ≤ if (t, head✝, y) ∈ x.edges then if x.empty = true ∧ t = Letter.e ∧ head✝ = Letter.e then 1 else (z' * if t = Letter.c then 1 / 2 else 1) * if y.contact = true then 1 / 2 else 1 else 0 -/ split_ifs <;> linarith

lemma row_support (h : row z x σ τ ≠ 0) :
    τ.length = σ.length ∧ ∀ n, ValidAt x.bot n τ ↔ ValidAt x.top (n + x.off) σ := by
  fun_induction row with
  --> h : 1 ≠ 0
  --> ⊢ [].length = [].length ∧ ∀ (n : ℤ), ValidAt St.R0r.bot n [] ↔ ValidAt St.R0r.top (n + St.R0r.off) []
  | case1 => simp [St.top, St.bot, St.off]
  | case3 x t σ b τ ih =>
    --> t : Letter;  σ : List Letter;  b : Letter;  τ : List Letter
    --> ih : ∀ (y : St), row z y σ τ ≠ 0 → τ.length = σ.length ∧ ∀ (n : ℤ), ValidAt y.bot n τ ↔ ValidAt y.top (n + y.off) σ
    --> h : ∑ y, gate z x t b y * row z y σ τ ≠ 0
    --> ⊢ (b :: τ).length = (t :: σ).length ∧ ∀ (n : ℤ), ValidAt x.bot n (b :: τ) ↔ ValidAt x.top (n + x.off) (t :: σ)
    obtain ⟨y, -, h⟩ := exists_ne_zero_of_sum_ne_zero h
    --> y : St;  h : gate z x t b y * row z y σ τ ≠ 0
    obtain ⟨h1, h2, h3, h4, h5⟩ := edges_attr x (t, b, y) (by by_contra k; /-> k : (t, b, y) ∉ x.edges  ⊢ False -/ simp [gate, k] at h)
    --> h1 : (t, b, y).2.2.top = x.top.next (t, b, y).1;  h2 : (t, b, y).2.2.bot = x.bot.next (t, b, y).2.1
    --> h3 : (t, b, y).2.1.sign + (t, b, y).2.2.off = x.off + (t, b, y).1.sign
    --> h4 : x.top = Side.R → ¬(t, b, y).1.bond = true;  h5 : x.bot = Side.R → ¬(t, b, y).2.1.bond = true
    obtain ⟨i1, i2⟩ := ih y (right_ne_zero_of_mul h)
    --> i1 : τ.length = σ.length;  i2 : ∀ (n : ℤ), ValidAt y.bot n τ ↔ ValidAt y.top (n + y.off) σ
    refine ⟨by simpa using i1, fun n => ?_⟩
    --> n : ℤ
    rw [validAt_cons, validAt_cons, and_iff_right h4, and_iff_right h5, ← h2, i2, h1, add_assoc, h3, add_assoc]
  | _ => simp at h

lemma row_valid (h : row z .L0l σ τ ≠ 0) : Valid τ ↔ Valid σ :=
  validAt_start.symm.trans (((row_support h).2 0).trans validAt_start)

lemma sum_gate_ee (F : St → ℝ) :
    ∑ y, gate z x .e .e y * F y = (if x.contact then 0 else wt z x .e .e x) * F x := by
  cases h : x.contact <;> simp [gate, edges_ee, h]

lemma row_concat : row z x (σ ++ [Letter.e]) (τ ++ [Letter.e]) = row z x σ τ := by
  have len {x σ τ} (h : List.length τ ≠ List.length σ) : row z x σ τ = 0 :=
    by_contra fun k => h (row_support k).1
  induction σ generalizing x τ with
  | nil =>
    --> ⊢ row z x ([] ++ [Letter.e]) (τ ++ [Letter.e]) = row z x [] τ
    cases τ
    --> ⊢ row z x ([] ++ [Letter.e]) ([] ++ [Letter.e]) = row z x [] []
    · simp only [List.nil_append, row, sum_gate_ee]
      --> ⊢ ((if x.contact = true then 0 else wt z x Letter.e Letter.e x) * if x = St.R0r then 1 else 0) = if x = St.R0r then 1 else 0
      by_cases h : x = .R0r <;> simp [h, wt, St.contact, St.empty]
    --> head✝ : Letter;  tail✝ : List Letter
    --> ⊢ row z x ([] ++ [Letter.e]) (head✝ :: tail✝ ++ [Letter.e]) = row z x [] (head✝ :: tail✝)
    · rw [len (by simp), len (by simp)]
  | cons t σ ih =>
    --> t : Letter;  σ : List Letter
    --> ih : ∀ {τ : Word} {x : St}, row z x (σ ++ [Letter.e]) (τ ++ [Letter.e]) = row z x σ τ
    --> ⊢ row z x (t :: σ ++ [Letter.e]) (τ ++ [Letter.e]) = row z x (t :: σ) τ
    cases τ
    --> ⊢ row z x (t :: σ ++ [Letter.e]) ([] ++ [Letter.e]) = row z x (t :: σ) []
    · rw [len (by simp), len (by simp)]
    --> ⊢ row z x (t :: σ ++ [Letter.e]) (head✝ :: tail✝ ++ [Letter.e]) = row z x (t :: σ) (head✝ :: tail✝)
    · simp [row, ih]

lemma row_pad (i j σ τ) : row z .L0l (pad i j σ) (pad i j τ) = row z .L0l σ τ := by
  induction i with
  --> ⊢ row z St.L0l (pad 0 j σ) (pad 0 j τ) = row z St.L0l σ τ
  | zero => induction j <;> simp [pad_succ_right, row_concat, *]
  --> ih : row z St.L0l (pad i j σ) (pad i j τ) = row z St.L0l σ τ
  --> ⊢ row z St.L0l (pad (i + 1) j σ) (pad (i + 1) j τ) = row z St.L0l σ τ
  | succ i ih => simp [pad_succ_left, row, sum_gate_ee, wt, St.contact, St.empty, ih]

lemma gate_symm : (if t = .c then 2 else 1) * gate z x t b y =
    (if b = .c then 2 else 1) * gate z x.bar b.bar t.bar y.bar := by
  have h : (b.bar, t.bar, y.bar) ∈ x.bar.edges ↔ (t, b, y) ∈ x.edges :=
    ⟨fun h => by simpa using edges_bar _ _ h, edges_bar x (t, b, y)⟩
  have h1 : ∀ x : St, x.bar.empty = x.empty ∧ x.bar.contact = x.contact := by decide
  simp only [gate, h, wt, h1, Letter.bar_eq_e, Letter.bar_eq_c]
  grind

lemma row_symm (x σ τ) :
    2 ^ σ.count .c * row z x σ τ = 2 ^ τ.count .c * row z x.bar (bar τ) (bar σ) := by
  induction σ generalizing x τ with
  | nil =>
    --> ⊢ 2 ^ List.count Letter.c [] * row z x [] τ = 2 ^ List.count Letter.c τ * row z x.bar (bar τ) (bar [])
    have : x.bar = .R0r ↔ x = .R0r := by revert x; /-> ⊢ ∀ (x : St), x.bar = St.R0r ↔ x = St.R0r -/ decide
    cases τ <;> simp [row, this]
  | cons t σ ih =>
    --> t : Letter;  σ : List Letter
    --> ih : ∀ (x : St) (τ : Word), 2 ^ List.count Letter.c σ * row z x σ τ = 2 ^ List.count Letter.c τ * row z x.bar (bar τ) (bar σ)
    --> ⊢ 2 ^ List.count Letter.c (t :: σ) * row z x (t :: σ) τ = 2 ^ List.count Letter.c τ * row z x.bar (bar τ) (bar (t :: σ))
    rcases τ with _ | ⟨b, τ⟩
    --> ⊢ 2 ^ List.count Letter.c (t :: σ) * row z x (t :: σ) [] = 2 ^ List.count Letter.c [] * row z x.bar (bar []) (bar (t :: σ))
    · simp [row]
    --> b : Letter;  τ : List Letter
    --> ⊢ 2 ^ List.count Letter.c (t :: σ) * row z x (t :: σ) (b :: τ) = 2 ^ List.count Letter.c (b :: τ) * row z x.bar (bar (b :: τ)) (bar (t :: σ))
    have h (a) (σ : Word) : (2 : ℝ) ^ (a :: σ).count .c = (if a = .c then 2 else 1) * 2 ^ σ.count .c := by
      split_ifs with h <;> simp [h, pow_succ']
    simp only [row, bar_cons, mul_sum, h]
    --> ⊢ ∑ i, (if t = Letter.c then 2 else 1) * 2 ^ List.count Letter.c σ * (gate z x t b i * row z i σ τ) = ∑ i, (if b = Letter.c then 2 else 1) * 2 ^ List.count Letter.c τ * (gate z x.bar b.bar t.bar i * row z i (bar τ) (bar σ))
    refine Fintype.sum_bijective _ (Function.Involutive.bijective St.bar_bar) _ _ fun y => ?_
    --> y : St
    --> ⊢ … * (gate z x t b y * row z y σ τ) = … * (gate z x.bar b.bar t.bar y.bar * row z y.bar (bar τ) (bar σ))
    rw [mul_mul_mul_comm, ih, gate_symm, mul_mul_mul_comm]

/-! ### The row operator -/

lemma rowOp_mono' (hz : 0 ≤ z) (h : ∀ τ, τ.length = σ.length → (Valid τ ↔ Valid σ) → f τ ≤ g τ) :
    rowOp z f σ ≤ rowOp z g σ := by
  simp only [rowOp_eq_sum]
  --> ⊢ ∑ τ ∈ words (List.length σ), 2 * row z St.L0l σ τ * f τ ≤ ∑ τ ∈ words (List.length σ), 2 * row z St.L0l σ τ * g τ
  refine sum_le_sum fun τ hτ => ?_
  --> τ : List Letter;  hτ : τ ∈ words (List.length σ)
  --> ⊢ 2 * row z St.L0l σ τ * f τ ≤ 2 * row z St.L0l σ τ * g τ
  by_cases k : row z .L0l σ τ = 0
  --> k : row z St.L0l σ τ = 0
  · simp [k]
  --> k : ¬row z St.L0l σ τ = 0
  have := row_nonneg hz .L0l σ τ
  --> this : 0 ≤ row z St.L0l σ τ
  grw [h τ (mem_words.1 hτ) (row_valid k)]

lemma rowOp_mono (hz : 0 ≤ z) (hσ : Valid σ) (h : ∀ τ, Valid τ → f τ ≤ g τ) : rowOp z f σ ≤ rowOp z g σ :=
  rowOp_mono' hz fun τ _ k => h τ (k.2 hσ)

lemma rowOp_nonneg (hz : 0 ≤ z) (h : ∀ τ, 0 ≤ f τ) (σ) : 0 ≤ rowOp z f σ :=
  le_trans (by simp [rowOp_eq_sum]) (rowOp_mono' (f := 0) hz fun τ _ _ => h τ)

lemma rowOp_mono_z {z'} (hz : 0 ≤ z) (h : z ≤ z') (hf : ∀ τ, 0 ≤ f τ) (σ) : rowOp z f σ ≤ rowOp z' f σ := by
  simp only [rowOp_eq_sum]
  --> ⊢ ∑ τ ∈ words (List.length σ), 2 * row z St.L0l σ τ * f τ ≤ ∑ τ ∈ words (List.length σ), 2 * row z' St.L0l σ τ * f τ
  gcongr with τ
  --> τ : List Letter;  a✝ : τ ∈ words (List.length σ)  ⊢ 0 ≤ f τ
  exacts [hf τ, row_mono hz h ..]

lemma rowOp_add : rowOp z (fun τ => f τ + g τ) σ = rowOp z f σ + rowOp z g σ := by
  simp [rowOp_eq_sum, mul_add, sum_add_distrib]

lemma delta_nonneg (τ σ) : 0 ≤ delta τ σ := by unfold delta; /-> ⊢ 0 ≤ if trim σ = τ then 1 else 0 -/ positivity

lemma ofReal_rowOp (hz : 0 ≤ z) (hf : ∀ τ, 0 ≤ f τ) :
    ENNReal.ofReal (rowOp z f σ) = ∑' τ, ENNReal.ofReal (2 * row z .L0l σ τ) * ENNReal.ofReal (f τ) := by
  rw [rowOp_eq_sum, tsum_eq_sum (s := words σ.length), ENNReal.ofReal_sum_of_nonneg]
  --> ⊢ ∑ i ∈ words (List.length σ), ENNReal.ofReal (2 * row z St.L0l σ i * f i) = ∑ b ∈ words (List.length σ), ENNReal.ofReal (2 * row z St.L0l σ b) * ENNReal.ofReal (f b)
  · exact sum_congr rfl fun τ _ => ENNReal.ofReal_mul' (hf τ)
  --> ⊢ ∀ i ∈ words (List.length σ), 0 ≤ 2 * row z St.L0l σ i * f i
  · exact fun τ _ => mul_nonneg (mul_nonneg zero_le_two (row_nonneg hz ..)) (hf τ)
  --> ⊢ ∀ b ∉ words (List.length σ), ENNReal.ofReal (2 * row z St.L0l σ b) * ENNReal.ofReal (f b) = 0
  · intro τ h
    --> τ : List Letter;  h : τ ∉ words (List.length σ)
    --> ⊢ ENNReal.ofReal (2 * row z St.L0l σ τ) * ENNReal.ofReal (f τ) = 0
    rw [show row z .L0l σ τ = 0 from by_contra fun k => h (mem_words.2 (row_support k).1)]
    --> ⊢ ENNReal.ofReal (2 * 0) * ENNReal.ofReal (f τ) = 0
    simp

/-- Widening the window only adds terms. -/
lemma rowOp_le_pad (hz : 0 ≤ z) (hf : ∀ τ, 0 ≤ f τ) (i j σ) :
    rowOp z (fun τ => f (pad i j τ)) σ ≤ rowOp z f (pad i j σ) := by
  rw [← ENNReal.ofReal_le_ofReal_iff (rowOp_nonneg hz hf _), ofReal_rowOp hz hf, ofReal_rowOp hz fun _ => hf _]
  --> ⊢ ∑' (τ : Word), ENNReal.ofReal (2 * row z St.L0l σ τ) * ENNReal.ofReal (f (pad i j τ)) ≤ ∑' (τ : Word), ENNReal.ofReal (2 * row z St.L0l (pad i j σ) τ) * ENNReal.ofReal (f τ)
  refine le_trans ?_ (ENNReal.tsum_comp_le_tsum_of_injective (f := pad i j) (fun _ _ => by simp [pad]) _)
  --> ⊢ … ≤ ∑' (x : Word), ENNReal.ofReal (2 * row z St.L0l (pad i j σ) (pad i j x)) * ENNReal.ofReal (f (pad i j x))
  simp only [row_pad, le_rfl]

lemma monotone_rowOp (hz : 0 ≤ z) (hf : ∀ τ, 0 ≤ f τ) (hp : ∀ τ, f (pad 1 1 τ) = f τ) (σ) :
    Monotone fun n => rowOp z f (pad n n σ) :=
  monotone_nat_of_le_succ fun n => by simpa [pad_pad, hp] using rowOp_le_pad hz hf 1 1 (pad n n σ)

/-! ### The kernel modulo translation -/

lemma kerT_eq (hz : 0 ≤ z) (hτ : Reduced τ) :
    kerT z σ τ = ⨆ n, ∑' v : ℕ × ℕ, .ofReal (2 * row z .L0l (pad n n σ) (pad v.1 v.2 τ)) := by
  refine iSup_congr fun n => ?_
  --> n : ℕ  ⊢ ENNReal.ofReal (rowOp z (delta τ) (pad n n σ)) = …
  rw [ofReal_rowOp hz (delta_nonneg τ), ← hτ.pad_injective.tsum_eq]
  --> ⊢ ∑' (c : ℕ × ℕ), ENNReal.ofReal (2 * row z St.L0l (pad n n σ) (pad c.1 c.2 τ)) * ENNReal.ofReal (delta τ (pad c.1 c.2 τ)) = …
  · simp [delta, hτ.trim_eq]
  --> ⊢ (Function.support fun τ_1 => ENNReal.ofReal (2 * row z St.L0l (pad n n σ) τ_1) * ENNReal.ofReal (delta τ τ_1)) ⊆ Set.range fun v => pad v.1 v.2 τ
  · intro ρ h
    --> ρ : Word
    --> h : ρ ∈ Function.support fun τ_1 => ENNReal.ofReal (2 * row z St.L0l (pad n n σ) τ_1) * ENNReal.ofReal (delta τ τ_1)
    --> ⊢ ρ ∈ Set.range fun v => pad v.1 v.2 τ
    obtain rfl : trim ρ = τ := by by_contra k; /-> k : ¬trim ρ = τ  ⊢ False -/ simp [delta, k] at h
    --> ⊢ ρ ∈ Set.range fun v => pad v.1 v.2 (trim ρ)
    obtain ⟨i, j, h⟩ := exists_pad ρ
    --> i j : ℕ;  h : ρ = pad i j (trim ρ)
    exact ⟨(i, j), h.symm⟩

theorem kerT_symm (hz : 0 ≤ z) (hσ : Reduced σ) (hτ : Reduced τ) :
    2 ^ σ.count .c * kerT z σ τ = 2 ^ τ.count .c * kerT z (bar τ) (bar σ) := by
  suffices h : ∀ σ τ, Reduced σ → Reduced τ →
      2 ^ σ.count .c * kerT z σ τ ≤ 2 ^ τ.count .c * kerT z (bar τ) (bar σ) from
    (h σ τ hσ hτ).antisymm (by simpa [hσ, hτ] using h (bar τ) (bar σ))
  intro σ τ hσ hτ
  --> hσ✝ : Reduced σ✝;  hτ✝ : Reduced τ✝
  rw [kerT_eq hz hτ, kerT_eq hz (reduced_bar.2 hσ)]
  --> ⊢ 2 ^ List.count Letter.c σ * ⨆ n, ∑' (v : ℕ × ℕ), ENNReal.ofReal (2 * row z St.L0l (pad n n σ) (pad v.1 v.2 τ)) ≤ 2 ^ List.count Letter.c τ * ⨆ n, ∑' (v : ℕ × ℕ), ENNReal.ofReal (2 * row z St.L0l (pad n n (bar τ)) (pad v.1 v.2 (bar σ)))
  simp only [ENNReal.mul_iSup, ← ENNReal.tsum_mul_left]
  --> ⊢ ⨆ i, ∑' (i_1 : ℕ × ℕ), 2 ^ List.count Letter.c σ * ENNReal.ofReal (2 * row z St.L0l (pad i i σ) (pad i_1.1 i_1.2 τ)) ≤ ⨆ i, ∑' (i_1 : ℕ × ℕ), 2 ^ List.count Letter.c τ * ENNReal.ofReal (2 * row z St.L0l (pad i i (bar τ)) (pad i_1.1 i_1.2 (bar σ)))
  refine iSup_le fun n => ENNReal.summable.tsum_le_of_sum_le fun S => ?_
  --> n : ℕ;  S : Finset (ℕ × ℕ)
  --> ⊢ ∑ i ∈ S, 2 ^ List.count Letter.c σ * ENNReal.ofReal (2 * row z St.L0l (pad n n σ) (pad i.1 i.2 τ)) ≤ …
  obtain ⟨⟨a, b⟩, hS⟩ := S.exists_le
  --> a b : ℕ;  hS : ∀ i ∈ S, i ≤ (a, b)
  simp only [Prod.le_def] at hS
  --> hS : ∀ i ∈ S, i.1 ≤ a ∧ i.2 ≤ b
  refine le_iSup_of_le (a + b) (le_trans ?_ (ENNReal.sum_le_tsum
    (S.image fun v => (n + (a + b - v.1), n + (a + b - v.2)))))
  --> ⊢ … ≤ ∑ x ∈ image (fun v => (n + (a + b - v.1), n + (a + b - v.2))) S, 2 ^ List.count Letter.c τ * ENNReal.ofReal (2 * row z St.L0l (pad (a + b) (a + b) (bar τ)) (pad x.1 x.2 (bar σ)))
  rw [sum_image fun u hu v hv h => by have := hS u hu; have := hS v hv; have := Prod.mk.inj h; /-> u : ℕ × ℕ;  hu : u ∈ ↑S;  v : ℕ × ℕ;  hv : v ∈ ↑S;  h : (n + (a + b - u.1), n + (a + b - u.2)) = (n + (a + b - v.1), n + (a + b - v.2));  this✝¹ : u.1 ≤ a ∧ u.2 ≤ b;  this✝ : v.1 ≤ a ∧ v.2 ≤ b;  this : n + (a + b - u.1) = n + (a + b - v.1) ∧ n + (a + b - u.2) = n + (a + b - v.2)  ⊢ u = v -/ apply Prod.ext <;> omega]
  --> ⊢ … ≤ ∑ x ∈ S, 2 ^ List.count Letter.c τ * ENNReal.ofReal (2 * row z St.L0l (pad (a + b) (a + b) (bar τ)) (pad (n + (a + b - x.1), n + (a + b - x.2)).1 (n + (a + b - x.1), n + (a + b - x.2)).2 (bar σ)))
  refine (sum_congr rfl fun v hv => ?_).le
  --> v : ℕ × ℕ;  hv : v ∈ S
  --> ⊢ 2 ^ List.count Letter.c σ * ENNReal.ofReal (2 * row z St.L0l (pad n n σ) (pad v.1 v.2 τ)) = 2 ^ List.count Letter.c τ * ENNReal.ofReal (2 * row z St.L0l (pad (a + b) (a + b) (bar τ)) (pad (n + (a + b - v.1), n + (a + b - v.2)).1 (n + (a + b - v.1), n + (a + b - v.2)).2 (bar σ)))
  have := hS v hv
  --> this : v.1 ≤ a ∧ v.2 ≤ b
  have h := row_symm (z := z) .L0l (pad (n + (a + b - v.1)) (n + (a + b - v.2)) σ) (pad (a + b) (a + b) τ)
  --> h : 2 ^ List.count Letter.c (pad (n + (a + b - v.1)) (n + (a + b - v.2)) σ) * row z St.L0l (pad (n + (a + b - v.1)) (n + (a + b - v.2)) σ) (pad (a + b) (a + b) τ) = 2 ^ List.count Letter.c (pad (a + b) (a + b) τ) * row z St.L0l.bar (bar (pad (a + b) (a + b) τ)) (bar (pad (n + (a + b - v.1)) (n + (a + b - v.2)) σ))
  have hc (i j σ) : (pad i j σ).count .c = σ.count .c := by simp [pad, List.count_replicate]
  have ho (k : ℕ) (u : ℝ) : 2 ^ k * ENNReal.ofReal (2 * u) = .ofReal (2 * (2 ^ k * u)) := by simp [mul_left_comm]
  simp only [hc, bar_pad, St.bar] at h
  --> h : 2 ^ List.count Letter.c σ * … = 2 ^ List.count Letter.c τ * row z St.L0l (pad (a + b) (a + b) (bar τ)) (pad (n + (a + b - v.1)) (n + (a + b - v.2)) (bar σ))
  rw [ho, ho, ← h, ← row_pad (a + b - v.1) (a + b - v.2), pad_pad, pad_pad]
  --> ⊢ ENNReal.ofReal (2 * (2 ^ List.count Letter.c σ * row z St.L0l (pad (n + (a + b - v.1)) (n + (a + b - v.2)) σ) (pad (v.1 + (a + b - v.1)) (v.2 + (a + b - v.2)) τ))) = ENNReal.ofReal (2 * (2 ^ List.count Letter.c σ * row z St.L0l (pad (n + (a + b - v.1)) (n + (a + b - v.2)) σ) (pad (a + b) (a + b) τ)))
  congr 5 <;> omega

lemma kerT_mono {z'} (hz : 0 ≤ z) (h : z ≤ z') (σ τ) : kerT z σ τ ≤ kerT z' σ τ :=
  iSup_mono fun _ => ENNReal.ofReal_le_ofReal (rowOp_mono_z hz h (delta_nonneg τ) _)

lemma tsum_iSup_of_monotone {α : Type*} {F : α → ℕ → ℝ≥0∞} (h : ∀ a, Monotone (F a)) :
    ∑' a, ⨆ n, F a n = ⨆ n, ∑' a, F a n := by
  simp only [ENNReal.tsum_eq_iSup_sum, ENNReal.finsetSum_iSup_of_monotone h]
  --> ⊢ ⨆ s, ⨆ n, ∑ a ∈ s, F a n = ⨆ n, ⨆ s, ∑ a ∈ s, F a n
  exact iSup_comm

open Classical in
noncomputable def opT (z : ℝ) (u : Word → ℝ≥0∞) (σ : Word) : ℝ≥0∞ :=
  ∑' τ, (if Reduced τ then kerT z σ τ else 0) * u τ

theorem opT_eq (hz : 0 ≤ z) (hσ : Valid σ) (u) :
    opT z u σ = ⨆ n, ∑' τ, .ofReal (2 * row z .L0l (pad n n σ) τ) * u (trim τ) := by
  simp only [opT, ite_zero_mul]
  --> ⊢ (∑' (τ : Word), if Reduced τ then kerT z σ τ * u τ else 0) = …
  simp only [← mul_ite_zero]
  --> ⊢ (∑' (τ : Word), kerT z σ τ * if Reduced τ then u τ else 0) = …
  simp only [kerT, ENNReal.iSup_mul]
  --> ⊢ (∑' (τ : Word), ⨆ i, ENNReal.ofReal (rowOp z (delta τ) (pad i i σ)) * if Reduced τ then u τ else 0) = …
  rw [tsum_iSup_of_monotone fun τ => Monotone.mul_const' (f := fun n => ENNReal.ofReal _)
    (ENNReal.ofReal_mono.comp (monotone_rowOp hz (delta_nonneg τ) (by simp [delta]) σ)) _]
  --> ⊢ (⨆ n, ∑' (a : Word), ENNReal.ofReal (rowOp z (delta a) (pad n n σ)) * if Reduced a then u a else 0) = …
  refine iSup_congr fun n => ?_
  --> n : ℕ  ⊢ (∑' (a : Word), …) = …
  simp only [ofReal_rowOp hz (delta_nonneg _), ← ENNReal.tsum_mul_right]
  --> ⊢ (∑' (a : Word) (i : Word), ENNReal.ofReal (2 * row z St.L0l (pad n n σ) i) * ENNReal.ofReal (delta a i) * if Reduced a then u a else 0) = …
  rw [ENNReal.tsum_comm]
  --> ⊢ (∑' (b : Word) (a : Word), ENNReal.ofReal (2 * row z St.L0l (pad n n σ) b) * ENNReal.ofReal (delta a b) * if Reduced a then u a else 0) = …
  refine tsum_congr fun ρ => ?_
  --> ρ : Word
  --> ⊢ (∑' (a : Word), ENNReal.ofReal (2 * row z St.L0l (pad n n σ) ρ) * ENNReal.ofReal (delta a ρ) * if Reduced a then u a else 0) = ENNReal.ofReal (2 * row z St.L0l (pad n n σ) ρ) * u (trim ρ)
  rw [tsum_eq_single (trim ρ) fun τ h => by simp [delta, h.symm]]
  --> ⊢ (… * ENNReal.ofReal (delta (trim ρ) ρ) * if Reduced (trim ρ) then u (trim ρ) else 0) = …
  by_cases k : row z .L0l (pad n n σ) ρ = 0
  --> k : row z St.L0l (pad n n σ) ρ = 0
  · simp [k]
  --> k : ¬row z St.L0l (pad n n σ) ρ = 0
  · simp [delta, reduced_trim.2 ((row_valid k).2 (by simpa [Valid] using hσ))]

theorem opT_ofReal (hz : 0 ≤ z) (hf : ∀ τ, 0 ≤ f τ) (hσ : Valid σ) :
    opT z (fun τ => .ofReal (f τ)) σ = ⨆ n, .ofReal (rowOp z (fun τ => f (trim τ)) (pad n n σ)) := by
  simp only [opT_eq hz hσ, ofReal_rowOp hz fun τ => hf (trim τ)]

theorem kerM_symm (hz : 0 ≤ z) (σ τ : Word) :
    2 ^ σ.count .c * kerM z σ τ = 2 ^ τ.count .c * kerM z (bar τ) (bar σ) := by
  classical
  simp only [kerM, inner_bar, and_comm (a := Inner τ)]
  --> ⊢ (2 ^ List.count Letter.c σ * if Inner σ ∧ Inner τ then kerT z σ τ else 0) = 2 ^ List.count Letter.c τ * if Inner σ ∧ Inner τ then kerT z (bar τ) (bar σ) else 0
  split_ifs with h
  --> h : Inner σ ∧ Inner τ
  --> ⊢ 2 ^ List.count Letter.c σ * kerT z σ τ = 2 ^ List.count Letter.c τ * kerT z (bar τ) (bar σ)
  exacts [kerT_symm hz h.1.1 h.2.1, by simp]

lemma opM_mono {u v : Word → ℝ≥0∞} (h : ∀ τ, Inner τ → u τ ≤ v τ) (σ) : opM z u σ ≤ opM z v σ :=
  ENNReal.tsum_le_tsum fun τ => by
    --> ⊢ kerM z σ τ * u τ ≤ kerM z σ τ * v τ
    unfold kerM; split_ifs with k
    --> k : Inner σ ∧ Inner τ  ⊢ kerT z σ τ * u τ ≤ kerT z σ τ * v τ
    · grw [h τ k.2]
    --> k : ¬(Inner σ ∧ Inner τ)  ⊢ 0 * u τ ≤ 0 * v τ
    · simp

lemma opM_of_not_inner (u) (h : ¬Inner σ) : opM z u σ = 0 := by simp [opM, kerM, h]

/-- To bound `opM`, bound `rowOp` on the padded words. -/
theorem opM_le (hz : 0 ≤ z) {u : Word → ℝ≥0∞} (hg : ∀ τ, 0 ≤ g τ)
    (h : ∀ τ i j, Inner τ → u τ ≤ .ofReal (g (pad i j τ))) (σ) :
    opM z u σ ≤ ⨆ n, .ofReal (rowOp z g (pad n n σ)) := by
  classical
  by_cases hσ : Inner σ
  swap; /-> hσ : ¬Inner σ -/ · simp [opM_of_not_inner _ hσ]
  --> hσ : Inner σ
  refine le_trans (ENNReal.tsum_le_tsum fun τ => ?_) ((opT_ofReal
    (f := fun τ => if Inner τ then (u τ).toReal else 0) hz (fun _ => by positivity) hσ.1.1).trans_le
    (iSup_mono fun n => ENNReal.ofReal_le_ofReal (rowOp_mono' hz fun τ _ _ => ?_)))
  --> τ : Word
  --> ⊢ kerM z σ τ * u τ ≤ (if Reduced τ then kerT z σ τ else 0) * (fun τ => ENNReal.ofReal (if Inner τ then (u τ).toReal else 0)) τ
  · by_cases k : Inner τ
    --> k : Inner τ
    · simp [kerM, hσ, k, k.1, ne_top_of_le_ne_top ENNReal.ofReal_ne_top (h τ 0 0 k)]
    --> k : ¬Inner τ
    · simp [kerM, k]
  --> n : ℕ;  τ : Word;  x✝¹ : List.length τ = List.length (pad n n σ);  x✝ : Valid τ ↔ Valid (pad n n σ)
  --> ⊢ (if Inner (trim τ) then (u (trim τ)).toReal else 0) ≤ g τ
  · split_ifs with k
    --> k : Inner (trim τ)  ⊢ (u (trim τ)).toReal ≤ g τ
    · obtain ⟨i, j, e⟩ := exists_pad τ
      --> i j : ℕ;  e : τ = pad i j (trim τ)
      exact ENNReal.toReal_le_of_le_ofReal (hg τ) (by simpa only [← e] using h _ i j k)
    --> k : ¬Inner (trim τ)  ⊢ 0 ≤ g τ
    · exact hg τ

lemma pairE_comm (u v) : pairE u v = pairE v u := by
  rw [pairE, ← bar_involutive.toPerm.tsum_eq]
  --> ⊢ (∑' (c : Word), if Inner ((Function.Involutive.toPerm bar bar_involutive) c) then 2 ^ List.count Letter.c ((Function.Involutive.toPerm bar bar_involutive) c) * u (bar ((Function.Involutive.toPerm bar bar_involutive) c)) * v ((Function.Involutive.toPerm bar bar_involutive) c) else 0) = pairE v u
  classical simp [pairE, mul_right_comm]

theorem pairE_opM (hz : 0 ≤ z) (u v) : pairE u (opM z v) = pairE (opM z u) v := by
  have h (u v) : pairE u (opM z v) = ∑' (σ) (τ), 2 ^ (bar σ).count .c * kerM z (bar σ) τ * (u σ * v τ) := by
    rw [pairE, ← bar_involutive.toPerm.tsum_eq]
    --> ⊢ (∑' (c : Word), if Inner ((Function.Involutive.toPerm bar bar_involutive) c) then 2 ^ List.count Letter.c ((Function.Involutive.toPerm bar bar_involutive) c) * u (bar ((Function.Involutive.toPerm bar bar_involutive) c)) * opM z v ((Function.Involutive.toPerm bar bar_involutive) c) else 0) = …
    refine tsum_congr fun σ => ?_
    --> σ : Word
    --> ⊢ (if Inner (… σ) then 2 ^ List.count Letter.c (… σ) * u (bar (… σ)) * opM z v (… σ) else 0) = ∑' (τ : Word), …
    by_cases k : Inner σ
    --> k : Inner σ
    · simp [k, opM, ← ENNReal.tsum_mul_left, mul_mul_mul_comm]
    --> k : ¬Inner σ
    · simp [k, kerM]
  rw [pairE_comm _ v, h, h, ENNReal.tsum_comm]
  --> ⊢ ∑' (b : Word) (a : Word), 2 ^ List.count Letter.c (bar a) * kerM z (bar a) b * (u a * v b) = ∑' (σ : Word) (τ : Word), 2 ^ List.count Letter.c (bar σ) * kerM z (bar σ) τ * (v σ * u τ)
  exact tsum_congr fun σ => tsum_congr fun τ => by rw [kerM_symm hz]; /-> σ τ : Word  ⊢ 2 ^ List.count Letter.c σ * kerM z (bar σ) (bar (bar τ)) * (u τ * v σ) = … -/ simp [mul_comm]

lemma pairE_mono {u u' v v' : Word → ℝ≥0∞} (hu : ∀ σ, Inner σ → u σ ≤ u' σ) (hv : ∀ σ, Inner σ → v σ ≤ v' σ) :
    pairE u v ≤ pairE u' v' :=
  ENNReal.tsum_le_tsum fun σ => by
    --> ⊢ (if Inner σ then 2 ^ List.count Letter.c σ * u (bar σ) * v σ else 0) ≤ if Inner σ then 2 ^ List.count Letter.c σ * u' (bar σ) * v' σ else 0
    split_ifs with k
    --> k : Inner σ
    --> ⊢ 2 ^ List.count Letter.c σ * u (bar σ) * v σ ≤ 2 ^ List.count Letter.c σ * u' (bar σ) * v' σ
    · grw [hu _ (inner_bar.2 k), hv _ k]
    --> k : ¬Inner σ  ⊢ 0 ≤ 0
    · rfl

lemma weight_pos {ω} (h : ∀ s l, 0 < ω s l) (s w) : 0 < weight ω s w := by induction w generalizing s <;> simp [weight, *]

theorem Apriori.mono {z' ω C} (h : Apriori z' ω C) (hz : 0 ≤ z) (hz' : z ≤ z') : Apriori z ω C := by
  refine fun u => le_trans (ENNReal.tsum_le_tsum fun k => pairE_mono (fun _ _ => le_rfl) ?_) (h u)
  --> u : Word → ℝ≥0∞;  k : ℕ  ⊢ ∀ (σ : Word), Inner σ → (opM z)^[k] u σ ≤ (opM z')^[k] u σ
  induction k with
  --> ⊢ ∀ (σ : Word), Inner σ → (opM z)^[0] u σ ≤ (opM z')^[0] u σ
  | zero => simp
  | succ k ih =>
    --> ih : ∀ (σ : Word), Inner σ → (opM z)^[k] u σ ≤ (opM z')^[k] u σ
    --> ⊢ ∀ (σ : Word), Inner σ → (opM z)^[k + 1] u σ ≤ (opM z')^[k + 1] u σ
    intro σ _
    --> σ : Word;  a✝ : Inner σ
    simp only [Function.iterate_succ_apply']
    --> ⊢ opM z ((opM z)^[k] u) σ ≤ opM z' ((opM z')^[k] u) σ
    refine (opM_mono ih σ).trans (ENNReal.tsum_le_tsum fun τ => mul_le_mul' ?_ le_rfl)
    --> τ : Word  ⊢ kerM z σ τ ≤ kerM z' σ τ
    unfold kerM; split_ifs
    --> h✝ : Inner σ ∧ Inner τ  ⊢ kerT z σ τ ≤ kerT z' σ τ
    exacts [kerT_mono hz hz' σ τ, le_rfl]

end Poly.Gap
end

section -- Apriori.Check
/-! The certificate format for `Apriori` and its checker, which runs in the kernel. See docs/APRIORI.md.
Functions are called on forced literals, so that the kernels' caches memoise them. -/

namespace Poly.Apr
open Gap
noncomputable section

/-- A function, wrapped so that the kernels evaluate it only once. `delta%` gives the primitive projection. -/
structure Once (α : Type) where
  ap : α

def forced (α : Type) (v : ℕ) : Once ((ℕ → α) → α) :=
  Nat.rec ⟨fun k => k 0⟩ (fun n _ => ⟨fun k => k n⟩) (Nat.add v (nat_lit 1))

def force {α : Type} (v : ℕ) : (ℕ → α) → α := delta% (forced α v).ap

def selected (α : Type) (b : Bool) : Once (α → α → α) := Bool.rec ⟨fun _ y => y⟩ ⟨fun x _ => x⟩ b

def sel {α : Type} (b : Bool) : α → α → α := delta% (selected α b).ap

def allBelow (n : ℕ) : Once ((ℕ → Bool) → Bool) :=
  Nat.rec ⟨fun _ => true⟩ (fun i r => ⟨fun p => Bool.rec false (p i) (delta% r.ap p)⟩) n

def allN (n : ℕ) : (ℕ → Bool) → Bool := delta% (allBelow n).ap

def allIn (l : List ℕ) : Once ((ℕ → Bool) → Bool) :=
  List.rec ⟨fun _ => true⟩ (fun i _ r => ⟨fun p => Bool.rec false (p i) (delta% r.ap p)⟩) l

abbrev Form := Once ((ℕ → ℕ) → ℕ)

def sumBelow (n : ℕ) : Form := Nat.rec ⟨fun _ => nat_lit 0⟩ (fun i r => ⟨fun f => Nat.add (delta% r.ap f) (f i)⟩) n

def sumN (n : ℕ) : (ℕ → ℕ) → ℕ := delta% (sumBelow n).ap

/-- A sparse vector: (index, coefficient). -/
abbrev SV := List (ℕ × ℕ)

def form (s : SV) : Form :=
  List.rec ⟨fun _ => nat_lit 0⟩ (fun p _ r => Prod.rec (fun i c => ⟨fun f => Nat.add (Nat.mul c (f i)) (delta% r.ap f)⟩) p) s

def lin (f : ℕ → ℕ) (s : SV) : ℕ := delta% (form s).ap f

def push (i c : ℕ) (s : SV) : SV := Nat.rec s (fun c _ => force i fun i => (i, Nat.succ c) :: s) c

def item (r : ℕ → SV) (b : ℕ) : SV :=
  Nat.rec [] (fun i _ => (i, Nat.div (Nat.land b (nat_lit 0xffffffffffffffff)) (nat_lit 4096)) ::
    r (Nat.shiftRight b (nat_lit 64))) (Nat.mod b (nat_lit 4096))

/-- Each 64-bit digit is 4096 times a coefficient plus its index plus one, or zero at the end. -/
def items : ℕ → SV := Nat.rec (fun _ => []) (fun _ r => item (item (item (item (item (item r)))))) (nat_lit 10)

def summand (r : ℕ → Form) (b : ℕ) : Form :=
  Nat.rec ⟨fun _ => nat_lit 0⟩ (fun i _ => ⟨fun f => Nat.add (Nat.mul (Nat.div (Nat.land b (nat_lit 0xffffffffffffffff)) (nat_lit 4096)) (f i))
    (delta% (r (Nat.shiftRight b (nat_lit 64))).ap f)⟩) (Nat.mod b (nat_lit 4096))

def summands : ℕ → Form :=
  Nat.rec (fun _ => form []) (fun _ r => summand (summand (summand (summand (summand (summand r)))))) (nat_lit 10)

/-- `lin f (items b)`, without building the list. -/
def linItems (f : ℕ → ℕ) (b : ℕ) : ℕ := delta% (summands b).ap f

/-- The fixed-point scale. -/
def S : ℕ := 2 ^ 32

/-- An unreduced fraction, far cheaper than `ℚ`. A primed function computes the absolute value of the plain one. -/
abbrev Fr := ℕ × ℕ

def Fr.of (q : ℚ) : Fr := (Int.rec (fun n => n) Nat.succ q.num, q.den)
def Fr.mul (x y : Fr) : Fr := (Nat.mul (delta% x.1) (delta% y.1), Nat.mul (delta% x.2) (delta% y.2))
def Fr.div (x y : Fr) : Fr := (Nat.mul (delta% x.1) (delta% y.2), Nat.mul (delta% x.2) (delta% y.1))
def Fr.add (x y : Fr) : Fr := (Nat.add (x.div y).1 (x.div y).2, Nat.mul x.2 y.2)
def Fr.pow (x : Fr) (k : ℕ) : Fr := (Nat.pow (delta% x.1) k, Nat.pow (delta% x.2) k)
def Fr.up (x : Fr) : ℕ := Nat.div (Nat.add (Nat.mul S (delta% x.1)) (Nat.sub (delta% x.2) 1)) (delta% x.2)
def Fr.dn (x : Fr) : ℕ := Nat.div (Nat.mul S (delta% x.1)) (delta% x.2)
def Fr.le (x y : Fr) : Bool := sel (Nat.ble 1 (delta% y.2)) (Nat.ble (delta% (x.div y).1) (delta% (x.div y).2)) false

def up (q : ℚ) : ℕ := (Fr.of q).up

def dn (q : ℚ) : ℕ := (Fr.of q).dn

def digit (f r : ℕ → ℕ) (b : ℕ) : ℕ :=
  Nat.rec (nat_lit 0) (fun i _ => Nat.add (Nat.mul (Nat.mod b S) (f i)) (r (Nat.div b S))) (Nat.mod b (nat_lit 4096))

/-- Each digit of `b` in base `S` is a coefficient. Its last 12 bits are the index plus one, or zero at the end. -/
def dot (f : ℕ → ℕ) : ℕ → ℕ :=
  Nat.rec (fun _ => 0) (fun _ r => digit f (digit f (digit f (digit f (digit f (digit f r)))))) (nat_lit 10)

/-! ### Packed vectors: `n` lanes, and above them a bound on the lanes. An overflow stands for anything. -/

def B : ℕ := 2 ^ 128

def rep (c n : ℕ) : ℕ := Nat.rec 0 (fun _ r => c + B * r) n

def inf (n : ℕ) : ℕ := B * B ^ n

def defect (n u v : ℕ) : ℕ :=
  Nat.add (Nat.sub (Nat.add u v) ((2 ^ 127 - 1) * B ^ n))
    (Nat.xor (Nat.mod (Nat.add u (Nat.land (Nat.sub (Nat.add v (inf n)) u) (rep (2 ^ 127 - 1) n))) (B ^ n)) (Nat.mod v (B ^ n)))

def le (n u v : ℕ) : Bool := Nat.beq (defect n u v) (nat_lit 0)

def clip (n v : ℕ) : ℕ := Nat.add (Nat.land v (rep (2 ^ 62 - 1) n)) ((2 ^ 62 - 1) * B ^ n)

/-- Divides each lane by `S`, rounding up. -/
def scale (n u : ℕ) : ℕ :=
  let w := clip n (Nat.shiftRight (Nat.add u (rep (S - 1) n)) 32)
  Bool.rec (inf n) w (le n u (Nat.mul S w))

/-! ### The row transducer, with a contact state standing for (empty state) + (contact state)/2 -/

open St in
def zero : St → St
  | Dcp => D0p | Lcp => L0p | Mcl => M0l | Mcm => M0m | Mcp => M0p | Mcr => M0r | Pcp => P0p | Rcp => R0p
  | x => x

def outs (x : St) : List (Letter × Letter × St) :=
  x.edges.filter fun k => !k.2.2.empty || k.2.2 = .R0r || (k.1 = .e && k.2.1 = .e && x ≠ .P0p)

def succ₁ (z : ℚ) (x : St) (t : Letter) : List (ℚ × Letter × St) :=
  ((outs x).filter (·.1 = t)).map fun k => (wt z x t k.2.1 .R0r, k.2)

/-- The transitions with top letter `t`, except those that stay in a run of `e` in both `+` gaps. -/
def succ (z : ℚ) (x : St) (t : Letter) : List (ℚ × Letter × St) :=
  succ₁ z (zero x) t ++ if x.contact then (succ₁ z x t).map fun k => (k.1 / 2, k.2) else []

open St in
/-- In these states, the rest of the bottom run of `e` is bounded by a geometric sequence. -/
def free : St → Bool
  | P0p | Pd | Dd | Rd | M0p | Mcp => true
  | _ => false

/-! ### Certificates -/

/-- A DFA that accepts the translates of the `Inner` words. The flag is set by a `c` or by bonds of both signs. -/
def baseNext : Side × Bool → Letter → Option (Side × Bool)
  | (.R, _), .p | (.R, _), .m | (.R, _), .o | (.P, false), .o | (.M, false), .o => none
  | (s, _), .c => some (s, true)
  | (.P, _), .m => some (.M, true)
  | (.M, _), .p => some (.P, true)
  | (s, f), a => some (s.next a, f)

structure Env (n : ℕ) where
  z : ℚ
  next : Fin (n + 1) → Letter → Fin (n + 1)
  base : Fin (n + 1) → Side × Bool
  flip : Fin (n + 1) → Fin (n + 1)
  t : Side → ℚ
  D : Side → ℕ
  /-- The class of a run length. -/
  cls : Side → ℕ → ℕ
  lanes : ℕ
  /-- An atom is `256 * DFA state + 4 * transducer state + 2 * (fast part) + (last letter was e)`. -/
  atom : ℕ → ℕ
  lane : ℕ → ℕ
  near : Fin (n + 1) → ℕ → Bool

/-- In the DFA state `d`, a run of `ℓ` letters `e` and then `a` has the weight `F d ℓ * A d (ℓ ≠ 0) a`.
The profile `g` is below a slow part `h` plus a fast part `s * r ^ ℓ`. -/
structure Aut (n : ℕ) where
  A : Fin (n + 1) → Bool → Letter → ℚ
  (g h : Fin (n + 1) → ℕ → ℚ)
  (s r : Fin (n + 1) → ℚ)

structure Step (n : ℕ) where
  /-- After `ℓ ≥ D` letters `e`, atom `i` is at most `P i / ℓ² + V i 1 + (1 - D / ℓ) V i 2`. -/
  P : ℕ → SV
  V : ℕ → ℕ → SV
  /-- Boxes and vertices are read by `items`. -/
  box : Fin (n + 1) → ℕ → ℕ → ℕ
  size : Fin (n + 1) → Bool → ℕ
  vtx : Fin (n + 1) → Bool → ℕ → ℕ
  /-- Mixtures of vertices that cover the images of a vertex under letters (1..4) and runs (5..). -/
  mix : Fin (n + 1) → Bool → ℕ → ℕ → ℕ

variable {n : ℕ} (E : Env n) (u v : Aut n) (c : Step n)

def st (i : ℕ) : St := force (Nat.div (Nat.mod i 256) 4) St.ofNat
def dfa (i : ℕ) : Fin (n + 1) := Fin.ofNat _ (i / 256)
def far (i : ℕ) : Bool := i % 2 = 1
def fast (i : ℕ) : Bool := i / 2 % 2 = 1
def code (x : St) (d : Fin (n + 1)) (f q : Bool) : ℕ := Nat.add (Nat.add (256 * d) (4 * x.ctorIdx)) (2 * q.toNat + f.toNat)

def side (d : Fin (n + 1)) : Side := (E.base d).1

def Env.step (d : Fin (n + 1)) (a : Letter) : Fin (n + 1) := if a = .e then d else E.next d a

def G (d : Fin (n + 1)) (ℓ : ℕ) : ℚ :=
  if ℓ ≤ E.D (side E d) then u.g d ℓ
  else u.g d (E.D (side E d)) * if side E d = .P then (E.D (side E d) / ℓ : ℚ) ^ 2 else 1

def F (d : Fin (n + 1)) (ℓ : ℕ) : ℚ := E.t (side E d) ^ ℓ * G E u d ℓ

def Aut.slow : Aut n := { u with g := u.h }

/-- The weight of `j` more letters `e`, divided by `t ^ j`. -/
def rest (x : St) (d : Fin (n + 1)) (f q : Bool) (j : ℕ) : ℚ :=
  if q then u.r d ^ j else if !f then G E u d j else if free x then 1 else G E u.slow d (j + 1)

/-- The old automaton's factor for the bottom letter `b`, on the way from `x` to `y`. -/
def old (x : St) (d : Fin (n + 1)) (f q : Bool) (b : Letter) (y : St) : ℚ :=
  if b = .e then E.t (side E d) * if q then 0 else if free y && !(f && free x) then G E u.slow d 1 else 1
  else rest E u x d f q 0 * u.A d f b

def toFast (d : Fin (n + 1)) (f q : Bool) : ℚ := E.t (side E d) * u.r d * if q then 1 else if f then 0 else u.s d

def rowAt (x : St) (d : Fin (n + 1)) (f q : Bool) (t : Letter) (r : ℚ) : SV :=
  (succ E.z x t).foldr
    (fun k l => push (code k.2.2 (E.step d k.2.1) (k.2.1 = .e) false) (up (k.1 * old E u x d f q k.2.1 k.2.2 / r)) <|
      push (code k.2.2 d true true) (up (if k.2.1 = .e then k.1 * toFast E u d f q / r else 0)) l)
    (push (code .P0p d true true) (up (if t = .e ∧ zero x = .P0p then toFast E u d f q / r else 0)) [])

def G' (d : Fin (n + 1)) (ℓ : ℕ) : Fr :=
  sel (Nat.ble ℓ (E.D (side E d))) (Fr.of (u.g d ℓ)) <|
    (Fr.of (u.g d (E.D (side E d)))).mul (sel (side E d = .P) (Fr.pow (E.D (side E d), ℓ) 2) (1, 1))

def F' (d : Fin (n + 1)) (ℓ : ℕ) : Fr := ((Fr.of (E.t (side E d))).pow ℓ).mul (G' E u d ℓ)

def old' (x : St) (d : Fin (n + 1)) (f q : Bool) (b : Letter) (y : St) : Fr :=
  sel (b = .e) ((Fr.of (E.t (side E d))).mul (sel q (Fr.of 0) (sel (sel (free y) (!(f && free x)) false) (G' E u.slow d 1) (Fr.of 1))))
    (Fr.mul (sel q (Fr.of 1) (sel f (sel (free x) (Fr.of 1) (G' E u.slow d 1)) (G' E u d 0))) (Fr.of (u.A d f b)))

def wt' (x : St) (t b : Letter) : Fr :=
  sel (sel x.empty (t = .e && b = .e) false) (1, 1) ((Fr.of E.z).mul (sel (t = .c) (1, 2) (1, 1)))

def moves (x : St) (t : Letter) : Once ((Letter → St → SV → SV) → SV → SV) :=
  List.rec ⟨fun _ s => s⟩
    (fun k _ m => Prod.rec (fun a k => sel (a = t) (Prod.rec (fun b y => ⟨fun g s => g b y (delta% m.ap g s)⟩) k) m) k) (outs x)

def rowPart (x : St) (d : Fin (n + 1)) (f q : Bool) (t : Letter) (r : Fr) (x' : St) : SV → SV :=
  (moves x' t).ap fun b y s => push (code y (E.step d b) (b = .e) false) (((wt' E x' t b).div r).mul (old' E u x d f q b y)).up <|
    sel (b = .e) (push (code y d true true) (((wt' E x' t b).div r).mul (.of (toFast E u d f q))).up s) s

def rowAt' (x : St) (d : Fin (n + 1)) (f q : Bool) (t : Letter) (r : Fr) : SV :=
  let s := sel (t = .e ∧ zero x = .P0p) (push (code .P0p d true true) ((Fr.of (toFast E u d f q)).div r).up []) []
  rowPart E u x d f q t r (zero x) (sel x.contact (rowPart E u x d f q t (r.mul (2, 1)) x s) s)

def rowOf (t : Letter) (r : ℚ) (i : ℕ) : SV :=
  force (Nat.div (Nat.mod i 256) 4) fun x => force (Nat.div i 256) fun d => force (Nat.mod i 4) fun f =>
    rowAt' E u (St.ofNat x) (Fin.ofNat _ d) (far f) (fast f) t (.of r)

def known (i : ℕ) : Bool := sel (Nat.blt (E.lane i) E.lanes) (Nat.beq (E.atom (E.lane i)) i) false

def unit (i : ℕ) : ℕ := sel (known E i) (Nat.add (Nat.pow B (E.lane i)) (B ^ E.lanes)) (inf E.lanes)

def pack (s : SV) : ℕ := lin (unit E) s

def enters (i : ℕ) : Bool := st i = .Pcp && !fast i

def ok (s : Side) (i : ℕ) : Bool :=
  sel (force (Nat.div (Nat.mod i 256) 4) fun x => decide ((St.ofNat x).top = s))
    (sel (known E i) (sel (enters i) (decide (side E (dfa i) = .P)) true) false) false

def atoms (s : Side) : List ℕ := Nat.rec [] (fun j r => force (E.atom j) fun i => sel (ok E s i) (i :: r) r) E.lanes

def allAtoms (s : Side) : (ℕ → Bool) → Bool := (allIn (atoms E s)).ap

def exit (n i : ℕ) : ℕ := code .P0p (dfa i : Fin (n + 1)) true false

def upG (o m : ℕ) : ℕ := (G' E u.slow (dfa o) m).up

def conv (ℓ o : ℕ) (K : ℕ → ℕ → ℕ) : ℕ :=
  force (ℓ + 1) fun ℓ => sumN ℓ fun k => Nat.mul (force (Nat.sub ℓ k) fun m => Nat.add (upG E u o m) 0) (K k o)

def histNew (s : Side) (ℓ : ℕ) (K : ℕ → ℕ → ℕ) (i : ℕ) : ℕ :=
  Nat.add (lin (K ℓ) (rowOf E u .e (E.t s) i)) (sel (enters i) (force (exit n i) fun o => Nat.add (conv E u ℓ o K) 0) 0)

def histLast (s : Side) (ℓ : ℕ) (K : ℕ → ℕ → ℕ) (i : ℕ) : ℕ :=
  sel (ok E s i) (Nat.add (scale E.lanes (histNew E u s ℓ K i)) (nat_lit 0)) (inf E.lanes)

def history (s : Side) (ℓ : ℕ) : Once (ℕ → ℕ → ℕ) :=
  Nat.rec ⟨fun _ i => S * unit E i⟩ (fun ℓ K => ⟨fun m i =>
    delta% sel (Nat.ble m ℓ) (Nat.add (delta% K.ap m i) (nat_lit 0)) (histLast E u s ℓ (delta% K.ap) i)⟩) ℓ

/-- `hist ℓ m i` bounds atom `i` on `m ≤ ℓ` letters `e`, divided by `t ^ m`. -/
def hist (s : Side) (ℓ : ℕ) : ℕ → ℕ → ℕ := delta% (history E u s ℓ).ap

def tailV (s : Side) (i k : ℕ) : SV := if s = .P then [] else c.V i k

def stretch (D k : ℕ) : ℚ := (2 * D / (2 * D - k)) ^ 2

def tailConv (s : Side) (D o : ℕ) : ℕ :=
  sumN (D + 1) (fun k => ((Fr.of (G E u.slow (dfa o) D * D ^ 2)).mul (.of (stretch D k))).up * hist E u s k k o) +
    (sumN (D + 1) (fun k => ((Fr.of (stretch D k)).mul (sel (k = 0) (Fr.of 0) (G' E u.slow (dfa o) k))).up) +
      up (4 * G E u.slow (dfa o) D * D)) * pack E (c.P o)

def checkTail (s : Side) : Bool :=
  allN (2 * E.D s + 1) (fun ℓ => ℓ < E.D s || allAtoms E s fun i =>
    le E.lanes (Nat.mul (ℓ ^ 2) (hist E u s ℓ ℓ i))
      (Nat.add (Nat.add (pack E (c.P i)) (Nat.mul (ℓ ^ 2) (pack E (tailV c s i 1))))
        (Nat.mul (ℓ * (ℓ - E.D s)) (pack E (tailV c s i 2))))) &&
  allAtoms E s fun i =>
    (rowOf E u .e (E.t s) i).all (fun k => k.2 = 0 || force k.1 (ok E s)) && (!enters i || ok E s (exit n i)) &&
    [1, 2].all (fun k =>
      le E.lanes (lin (fun j => pack E (tailV c s j k)) (rowOf E u .e (E.t s) i)) (S * pack E (tailV c s i k))) &&
    le E.lanes ((2 * E.D s + 1) ^ 2 * lin (fun j => pack E (c.P j)) (rowOf E u .e (E.t s) i) +
        (2 * E.D s) ^ 2 * bif enters i then force (exit n i) (tailConv E u c s (E.D s)) else 0)
      ((2 * E.D s) ^ 2 * S * (pack E (c.P i) + E.D s * pack E (tailV c s i 2)))

def boxOf (d : Fin (n + 1)) (k i : ℕ) : ℕ :=
  sel (ok E (side E d) i && E.near d i) (linItems (unit E) (c.box d i k)) (inf E.lanes)

def beyond (s : Side) (ℓ i : ℕ) : ℕ := up (1 / ℓ ^ 2) * pack E (c.P i) + S * (pack E (tailV c s i 1) + pack E (tailV c s i 2))

def checkBox (s : Side) (d : Fin (n + 1)) : Bool :=
  allN (E.D s + 1) fun ℓ => ℓ = 0 || force (E.cls s ℓ) fun k => Nat.ble k (E.cls s (E.D s)) &&
    allAtoms E s fun i => sel (E.near d i)
      (le E.lanes (sel (ℓ < E.D s) (Nat.mul S (hist E u s ℓ ℓ i)) (beyond E c s ℓ i)) (Nat.mul (G' E v d ℓ).dn (boxOf E c d k i))) true

/-- The last lane adds up the weights of a mixture. -/
def vertex (d : Fin (n + 1)) (f : Bool) (r : ℕ) : ℕ :=
  Nat.succ (Nat.mul B (Bool.rec (linItems (unit E) (c.vtx d f r)) (inf E.lanes) (Nat.ble (c.size d f) r)))

def letter (t : Letter) (i : ℕ) : ℕ := pack E (rowOf E u t 1 i)

def cover (n cap y x : ℕ) : ℕ := Nat.add (Nat.div (Nat.mod x B) S) (delta% defect n (Nat.mul S y) (Nat.mul cap (Nat.div x B)))

def covers (M : ℕ → ℕ) (d : Fin (n + 1)) (f : Bool) (k : ℕ) (e : Fin (n + 1)) (g : Bool) (cap : ℕ) : Bool :=
  force e fun e => force cap fun cap => Nat.beq 0 <| sumN (c.size d f) fun r =>
    delta% cover E.lanes cap (delta% linItems M (c.vtx d f r)) (dot (vertex E c (Fin.ofNat _ e) g) (delta% c.mix d f r k))

def last (i : ℕ) : ℕ := up (if st i = .R0r then 2 * rest E u .R0r (dfa i) (far i) (fast i) 0 * u.A (dfa i) (far i) .e else 0)

def checkLetter (d : Fin (n + 1)) (f : Bool) (t : Letter) : Bool :=
  (baseNext (E.base d) t).isNone || covers E c (letter E u t) d f t.ctorIdx (E.next d t) false (dn (v.A d f t))

def checkClass (θ : ℚ) (d : Fin (n + 1)) (f : Bool) : Bool :=
  [Letter.c, .p, .m, .o].all (checkLetter E u v c d f) &&
  (E.base d ≠ (.R, true) || allN (c.size d f) fun r => Nat.ble (linItems (last E u) (c.vtx d f r)) (S * dn (θ * v.A d f .e)))

def checkStart (θ : ℚ) : Bool :=
  0 ≤ θ && 0 < c.size 0 false && items (c.vtx 0 false 0) = [(code .L0l (0 : Fin (n + 1)) false false, S)]

def checkPoly (θ : ℚ) (d : Fin (n + 1)) : Bool :=
  checkClass E u v c θ d false && checkClass E u v c θ d true &&
  allN (E.cls (side E d) (E.D (side E d)) + 1) fun k => covers E c (boxOf E c d k) d false (k + 5) d true S

def checkSide (s : Side) : Bool :=
  allN (n + 1) (fun d => side E (Fin.ofNat _ d) ≠ s || checkBox E u v c s (Fin.ofNat _ d)) && checkTail E u c s

def numGe (k : ℕ) (q : ℚ) : Bool := Int.rec (Nat.ble k) (fun _ => false) q.num

def checkAut (d : Fin (n + 1)) : Bool :=
  Letter.all.all (fun a => numGe 0 (u.A d false a) && numGe 0 (u.A d true a)) &&
  allN (E.D (side E d) + 1) (fun ℓ => sel (numGe 1 (u.g d ℓ)) (numGe 1 (u.h d ℓ)) false) &&
  allN (E.D (side E d)) (fun ℓ => sel (ℓ = 0) true (force (ℓ + 1) fun m => (Fr.of (u.h d m)).le (.of (u.h d ℓ)))) &&
  allN (E.D (side E d)) (fun ℓ => (Fr.of (u.g d ℓ)).le ((Fr.of (u.h d ℓ)).add ((Fr.of (u.s d)).mul ((Fr.of (u.r d)).pow ℓ)))) &&
  (u.g d 0 = 1 ∧ u.h d 0 = 1 ∧ 0 ≤ u.s d ∧ 0 ≤ u.r d ∧ u.g d (E.D (side E d)) ≤ u.h d (E.D (side E d)))

/-! ### Decoding of the data (nothing is proved about it) -/

def dropN (l : List ℕ) (j : ℕ) : List ℕ := Nat.rec l (fun _ r => List.rec [] (fun _ t _ => t) r) j

def nth (l : List (List ℕ)) (i j : ℕ) : ℕ := force i fun i => List.rec 0 (fun a _ _ => a) (dropN (l.getD i []) j)

def field (w v k : ℕ) : ℕ := Nat.mod (Nat.shiftRight v (Nat.mul w k)) (2 ^ w)

def ofFixed (a : ℕ) : ℚ :=
  ⟨.ofNat (Nat.div a (Nat.gcd a S)), Nat.div S (Nat.gcd a S), (Nat.div_gcd_pos_of_pos_right a (Nat.two_pow_pos 32)).ne',
    Nat.coprime_div_gcd_div_gcd (Nat.gcd_pos_of_pos_right a (Nat.two_pow_pos 32))⟩

def offset (v k : ℕ) : ℕ := Nat.mod (Nat.shiftRight v (Nat.mul 16 k)) (nat_lit 65536)

def part (v k : ℕ) : ℕ := Nat.shiftRight v (delta% offset v k)

def decode (v k : ℕ) : ℕ :=
  Nat.mod (Nat.add (part v k) ((2 ^ 64) ^ 60 / (2 ^ 64 - 1))) (Nat.shiftLeft 1 (Nat.sub (offset v (k + 1)) (offset v k)))

def Aut.ofData (n : ℕ) (l : List (List ℕ)) : Aut n where
  A d f a := force d fun d => ofFixed (field 64 (nth l d 0) (5 * f.toNat + a.ctorIdx))
  g d ℓ := force d fun d => ofFixed (field 64 (nth l d 1) ℓ)
  h d ℓ := force d fun d => ofFixed (field 64 (nth l d 2) ℓ)
  s d := ofFixed (nth l d 3)
  r d := ofFixed (nth l d 4)

def slot (d : Fin (n + 1)) (f : Bool) : ℕ := 2 * d + f.toNat

def Step.ofData (lane : ℕ → ℕ) (tail box vtx : List (List ℕ)) : Step n where
  P i := items (decode (nth tail 0 (lane i)) 0)
  V i k := items (decode (nth tail 0 (lane i)) k)
  box d i := decode (nth box d (lane i))
  size d f := List.rec 0 (fun _ _ r => Nat.succ r) (vtx.getD (slot d f) [])
  vtx d f r := decode (nth vtx (slot d f) r) 0
  mix d f r := part (nth vtx (slot d f) r)

end
end Poly.Apr
end

section -- Apriori.Pack
/-! The meaning of packed vectors: `Val n x v y` says that `v` is a linear form with value `y` at `x`. -/

namespace Poly.Apr
open Finset

@[simp] lemma force_eq {α : Type} (v) (k : ℕ → α) : force v k = k v := rfl

@[simp] lemma sel_eq {α : Type} (b) (x y : α) : sel b x y = if b then x else y := by cases b <;> rfl

lemma allIn_eq (l p) : (allIn l).ap p = l.all p := by
  induction l with
  --> ⊢ (allIn []).ap p = [].all p
  | nil => rfl
  | cons i l ih =>
    --> i : ℕ;  ih : (allIn l).ap p = l.all p  ⊢ (allIn (i :: l)).ap p = (i :: l).all p
    change Bool.rec (motive := fun _ => Bool) false (p i) ((allIn l).ap p) = _
    --> ⊢ Bool.rec false (p i) ((allIn l).ap p) = (i :: l).all p
    rw [ih, List.all_cons]
    --> ⊢ Bool.rec false (p i) (l.all p) = (p i && l.all p)
    cases l.all p <;> simp

@[simp] lemma allN_iff {n p} : allN n p ↔ ∀ i < n, p i := by
  induction n with
  --> ⊢ allN 0 p = true ↔ ∀ i < 0, p i = true
  | zero => exact iff_of_true rfl nofun
  | succ n ih =>
    --> ih : allN n p = true ↔ ∀ i < n, p i = true  ⊢ allN (n + 1) p = true ↔ ∀ i < n + 1, p i = true
    rw [Nat.forall_lt_succ_right, ← ih]
    --> ⊢ allN (n + 1) p = true ↔ allN n p = true ∧ p n = true
    change Bool.rec (motive := fun _ => Bool) false (p n) (allN n p) = true ↔ _
    --> ⊢ Bool.rec false (p n) (allN n p) = true ↔ allN n p = true ∧ p n = true
    cases allN n p <;> simp

lemma sumN_eq (n f) : sumN n f = ∑ i ∈ range n, f i := by
  induction n with
  --> ⊢ sumN 0 f = ∑ i ∈ range 0, f i
  | zero => rfl
  --> ih : sumN n f = ∑ i ∈ range n, f i  ⊢ sumN (n + 1) f = ∑ i ∈ range (n + 1), f i
  | succ n ih => rw [sum_range_succ, ← ih]; /-> ⊢ sumN (n + 1) f = sumN n f + f n -/ rfl

lemma summands_eq (b) : summands b = form (items b) := by
  have d {F r} (h : ∀ b, F b = form (r b)) (b) : summand F b = form (item r b) := by
    rw [summand, item, h]
    --> ⊢ Nat.rec { ap := fun x => 0 } (fun i x => { ap := fun f => (((b.land 18446744073709551615).div 4096).mul (f i)).add ((form (r (b.shiftRight 64))).1 f) }) (b.mod 4096) = form (Nat.rec [] (fun i x => (i, (b.land 18446744073709551615).div 4096) :: r (b.shiftRight 64)) (b.mod 4096))
    cases b.mod (nat_lit 4096) <;> rfl
  have all (k) : ∀ b, Nat.rec (motive := fun _ => ℕ → Form) (fun _ => form []) (fun _ => summand^[6]) k b =
      form (Nat.rec (motive := fun _ => ℕ → SV) (fun _ => []) (fun _ => item^[6]) k b) :=
    Nat.recOn k (fun _ => rfl) fun _ h => d (d (d (d (d (d h)))))
  exact all 10 b

lemma linItems_eq (f b) : linItems f b = lin f (items b) := congrArg (fun r : Form => r.ap f) (summands_eq b)

@[simp] lemma lin_nil (f) : lin f [] = 0 := rfl
@[simp] lemma lin_cons (f p s) : lin f (p :: s) = p.2 * f p.1 + lin f s := rfl

def linR (f : ℕ → ℝ) : SV → ℝ
  | [] => 0
  | p :: s => p.2 * f p.1 + linR f s

@[simp] lemma linR_push (f i c s) : linR f (push i c s) = c * f i + linR f s := by
  cases c
  --> ⊢ linR f (push i 0 s) = ↑0 * f i + linR f s
  exacts [by simp [push], rfl]

lemma linR_mono {f g : ℕ → ℝ} {s : SV} (h : ∀ p ∈ s, p.2 ≠ 0 → f p.1 ≤ g p.1) : linR f s ≤ linR g s := by
  induction s with
  --> h : ∀ p ∈ [], p.2 ≠ 0 → f p.1 ≤ g p.1  ⊢ linR f [] ≤ linR g []
  | nil => rfl
  | cons p s ih =>
    --> p : ℕ × ℕ;  s : List (ℕ × ℕ);  ih : (∀ p ∈ s, p.2 ≠ 0 → f p.1 ≤ g p.1) → linR f s ≤ linR g s
    --> h : ∀ p_1 ∈ p :: s, p_1.2 ≠ 0 → f p_1.1 ≤ g p_1.1  ⊢ linR f (p :: s) ≤ linR g (p :: s)
    rw [List.forall_mem_cons] at h
    --> h : (p.2 ≠ 0 → f p.1 ≤ g p.1) ∧ ∀ x ∈ s, x.2 ≠ 0 → f x.1 ≤ g x.1
    refine add_le_add ?_ (ih h.2)
    --> ⊢ ↑p.2 * f p.1 ≤ ↑p.2 * g p.1
    by_cases k : p.2 = 0
    --> k : p.2 = 0
    · simp [k]
    --> k : ¬p.2 = 0
    · grw [h.1 k]

lemma linR_nonneg {f : ℕ → ℝ} (h : ∀ i, 0 ≤ f i) : ∀ s, 0 ≤ linR f s
  | [] => le_rfl
  | _ :: s => add_nonneg (mul_nonneg (by positivity) (h _)) (linR_nonneg h s)

lemma linR_add (f g : ℕ → ℝ) (s) : linR (fun i => f i + g i) s = linR f s + linR g s := by
  induction s <;> simp only [linR, *] <;> ring

lemma linR_mul (k : ℝ) (f : ℕ → ℝ) (s) : linR (fun i => k * f i) s = k * linR f s := by
  induction s <;> simp only [linR, *] <;> ring

lemma cast_lin (f s) : (lin f s : ℝ) = linR (fun i => f i) s := by
  induction s <;> simp [linR, *]

lemma S_pos : (0 : ℝ) < S := by norm_num [S]

namespace Fr

def val (x : Fr) : ℚ := x.1 / x.2

@[simp] lemma val_mk (a b : ℕ) : val (a, b) = a / b := rfl

@[simp] lemma val_of (q) : (of q).val = |q| := by
  have : of q = (q.num.natAbs, q.den) := by unfold of; /-> ⊢ (Int.rec (fun n => n) Nat.succ q.num, q.den) = (q.num.natAbs, q.den) -/ cases q.num <;> rfl
  rw [this, val_mk, Nat.cast_natAbs, Int.cast_abs, ← Nat.abs_cast, ← abs_div, q.num_div_den]

@[simp] lemma val_mul (x y : Fr) : (x.mul y).val = x.val * y.val := by simp only [val, mul, Nat.mul_eq, Nat.cast_mul, div_mul_div_comm]
@[simp] lemma val_div (x y : Fr) : (x.div y).val = x.val / y.val := by simp only [val, div, Nat.mul_eq, Nat.cast_mul, div_div_div_eq]
@[simp] lemma val_pow (x : Fr) (k) : (x.pow k).val = x.val ^ k := by simp [val, pow, div_pow]
@[simp] lemma val_ite (p) [Decidable p] (x y : Fr) : val (if p then x else y) = if p then x.val else y.val := apply_ite ..

lemma up_eq_ceil : ∀ x : Fr, x.up = ⌈x.val * S⌉₊
  | (a, 0) => (Nat.div_zero _).trans (by simp)
  | (a, b + 1) => eq_of_forall_ge_iff fun k => (Nat.div_le_iff_le_mul_add_pred b.succ_pos).trans <| Nat.add_le_add_iff_right.trans <| by
    --> ⊢ S.mul (a, b + 1).1 ≤ b.succ * k ↔ ⌈val (a, b + 1) * ↑S⌉₊ ≤ k
    rw [Nat.ceil_le, val_mk, div_mul_eq_mul_div, div_le_iff₀' (Nat.cast_pos.2 b.succ_pos), mul_comm (a : ℚ)]
    --> ⊢ S.mul (a, b + 1).1 ≤ b.succ * k ↔ ↑S * ↑a ≤ ↑(b + 1) * ↑k
    norm_cast

lemma dn_eq_floor (x : Fr) : x.dn = ⌊x.val * S⌋₊ := by
  rw [val, mul_comm, ← mul_div_assoc, ← Nat.cast_mul, Nat.floor_div_eq_div]; /-> ⊢ x.dn = S * x.1 / x.2 -/ rfl

lemma up_eq {x : Fr} {q} (h : x.val = |q|) : x.up = Apr.up q := by rw [Apr.up, up_eq_ceil, up_eq_ceil, h, val_of]
lemma dn_eq {x : Fr} {q} (h : x.val = |q|) : x.dn = Apr.dn q := by rw [Apr.dn, dn_eq_floor, dn_eq_floor, h, val_of]

end Fr

lemma le_up (q : ℚ) : (q : ℝ) * S ≤ up q := by
  rw [up, Fr.up_eq_ceil, Fr.val_of]
  --> ⊢ ↑q * ↑S ≤ ↑⌈|q| * ↑S⌉₊
  exact_mod_cast (mul_le_mul_of_nonneg_right (le_abs_self q) S.cast_nonneg).trans (Nat.le_ceil _)

lemma dn_le {q : ℚ} (h : (0 : ℝ) ≤ q) : (dn q : ℝ) ≤ q * S := by
  rw [Rat.cast_nonneg] at h
  --> h : 0 ≤ q
  rw [dn, Fr.dn_eq_floor, Fr.val_of, abs_of_nonneg h]
  --> ⊢ ↑⌊q * ↑S⌋₊ ≤ ↑q * ↑S
  exact_mod_cast Nat.floor_le (mul_nonneg h S.cast_nonneg)

lemma dot_eq (f : ℕ → ℕ) (b) : ∃ s, lin (fun _ => 1) s < B ∧ dot (fun i => (B * f i).succ) b = B * lin f s + lin (fun _ => 1) s := by
  let P (k) (F : ℕ → ℕ) := ∀ b, ∃ s, lin (fun _ => 1) s ≤ k * S ∧ F b = B * lin f s + lin (fun _ => 1) s
  have d {k F} (h : P k F) : P (k + 1) (digit (fun i => (B * f i).succ) F) := fun b => by
    --> k : ℕ;  F : ℕ → ℕ;  h : P k F
    --> ⊢ ∃ s, lin (fun x => 1) s ≤ (k + 1) * S ∧ digit (fun i => (B * f i).succ) F b = B * lin f s + lin (fun x => 1) s
    obtain ⟨s, l, e⟩ := h (b.div S)
    --> s : SV;  l : lin (fun x => 1) s ≤ k * S;  e : F (b.div S) = B * lin f s + lin (fun x => 1) s
    rw [digit, e]
    --> ⊢ ∃ s_1, lin (fun x => 1) s_1 ≤ (k + 1) * S ∧ Nat.rec 0 (fun i x => ((b.mod S).mul (B * f i).succ).add (B * lin f s + lin (fun x => 1) s)) (b.mod 4096) = B * lin f s_1 + lin (fun x => 1) s_1
    obtain _ | i := b.mod (nat_lit 4096)
    --> ⊢ ∃ s_1, lin (fun x => 1) s_1 ≤ (k + 1) * S ∧ Nat.rec 0 … 0 = …
    · exact ⟨[], by simp⟩
    --> i : ℕ  ⊢ ∃ s_1, lin (fun x => 1) s_1 ≤ (k + 1) * S ∧ Nat.rec 0 … (i + 1) = …
    · exact ⟨(i, b.mod S) :: s, by simp; linarith [show b.mod S < S from b.mod_lt (by decide)], by simp; /-> ⊢ b.mod S * (B * f i + 1) + (B * lin f s + lin (fun x => 1) s) = B * (b.mod S * f i + lin f s) + (b.mod S + lin (fun x => 1) s) -/ ring⟩
  have all (k) : P (6 * k) (Nat.rec (fun _ => 0) (fun _ => (digit fun i => (B * f i).succ)^[6]) k) :=
    k.rec (fun _ => ⟨[], by simp⟩) fun _ h => d (d (d (d (d (d h)))))
  --> all : ∀ (k : ℕ), P (6 * k) (Nat.rec (motive := fun x => ℕ → ℕ) (fun x => 0) (fun x => (digit fun i => (B * f i).succ)^[6]) k)
  exact (all 10 b).imp fun _ h => ⟨h.1.trans_lt (by decide), h.2⟩

def Lanes : ℕ → (ℕ → NNReal) → ℕ → ℕ → ℝ → Prop
  | 0, _, v, T, y => v = T ∧ y = 0
  | n + 1, x, v, T, y => ∃ a w r, a ≤ T ∧ v = a + B * w ∧ y = a * (x 0 : ℝ) + r ∧ Lanes n (fun j => x (j + 1)) w T r

variable {n u v T T' : ℕ} {x : ℕ → NNReal} {y y' : ℝ}

lemma lanes_top : Lanes n x (T * B ^ n) T 0 := by
  induction n generalizing x with
  --> ⊢ Lanes 0 x (T * B ^ 0) T 0
  | zero => simp [Lanes]
  --> ih : ∀ {x : ℕ → NNReal}, Lanes n x (T * B ^ n) T 0  ⊢ Lanes (n + 1) x (T * B ^ (n + 1)) T 0
  | succ n ih => exact ⟨0, _, _, by simp, by ring, by simp, ih⟩

lemma lanes_unit {j} (h : j < n) : Lanes n x (B ^ j + B ^ n) 1 (x j) := by
  induction n generalizing x j with
  --> h : j < 0  ⊢ Lanes 0 x (B ^ j + B ^ 0) 1 ↑(x j)
  | zero => omega
  | succ n ih =>
    --> ih : ∀ {x : ℕ → NNReal} {j : ℕ}, j < n → Lanes n x (B ^ j + B ^ n) 1 ↑(x j);  h : j < n + 1
    --> ⊢ Lanes (n + 1) x (B ^ j + B ^ (n + 1)) 1 ↑(x j)
    cases j with
    --> h : 0 < n + 1  ⊢ Lanes (n + 1) x (B ^ 0 + B ^ (n + 1)) 1 ↑(x 0)
    | zero => exact ⟨1, _, _, le_rfl, by ring, by simp, lanes_top⟩
    --> h : j + 1 < n + 1  ⊢ Lanes (n + 1) x (B ^ (j + 1) + B ^ (n + 1)) 1 ↑(x (j + 1))
    | succ j => exact ⟨0, _, _, by simp, by ring, by simp, ih (j := j) (by omega)⟩

lemma Lanes.axpy (k : ℕ) (h : Lanes n x u T y) (h' : Lanes n x v T' y') :
    Lanes n x (k * u + v) (k * T + T') (k * y + y') := by
  induction n generalizing x u v y y' with
  --> h : Lanes 0 x u T y;  h' : Lanes 0 x v T' y'  ⊢ Lanes 0 x (k * u + v) (k * T + T') (↑k * y + y')
  | zero => simp_all [Lanes]
  | succ n ih =>
    --> ih : ∀ {u v : ℕ} {x : ℕ → NNReal} {y y' : ℝ}, Lanes n x u T y → Lanes n x v T' y' → Lanes n x (k * u + v) (k * T + T') (↑k * y + y')
    --> h : Lanes (n + 1) x u T y;  h' : Lanes (n + 1) x v T' y'
    --> ⊢ Lanes (n + 1) x (k * u + v) (k * T + T') (↑k * y + y')
    obtain ⟨a, w, r, ha, rfl, rfl, h⟩ := h
    --> a w : ℕ;  r : ℝ;  ha : a ≤ T;  h : Lanes n (fun j => x (j + 1)) w T r
    --> ⊢ Lanes (n + 1) x (k * (a + B * w) + v) (k * T + T') (↑k * (↑a * ↑(x 0) + r) + y')
    obtain ⟨a', w', r', ha', rfl, rfl, h'⟩ := h'
    --> a' w' : ℕ;  r' : ℝ;  ha' : a' ≤ T';  h' : Lanes n (fun j => x (j + 1)) w' T' r'
    --> ⊢ Lanes (n + 1) x (k * (a + B * w) + (a' + B * w')) (k * T + T') (↑k * (↑a * ↑(x 0) + r) + (↑a' * ↑(x 0) + r'))
    exact ⟨k * a + a', _, _, by gcongr, by ring, by push_cast; ring, ih h h'⟩

lemma Lanes.bound (h : Lanes n x u T y) : T * B ^ n ≤ u ∧ 0 ≤ y := by
  induction n generalizing x u y with
  --> h : Lanes 0 x u T y  ⊢ T * B ^ 0 ≤ u ∧ 0 ≤ y
  | zero => simp_all [Lanes]
  | succ n ih =>
    --> ih : ∀ {u : ℕ} {x : ℕ → NNReal} {y : ℝ}, Lanes n x u T y → T * B ^ n ≤ u ∧ 0 ≤ y
    --> h : Lanes (n + 1) x u T y  ⊢ T * B ^ (n + 1) ≤ u ∧ 0 ≤ y
    obtain ⟨a, w, r, ha, rfl, rfl, h⟩ := h
    --> a w : ℕ;  r : ℝ;  ha : a ≤ T;  h : Lanes n (fun j => x (j + 1)) w T r
    --> ⊢ T * B ^ (n + 1) ≤ a + B * w ∧ 0 ≤ ↑a * ↑(x 0) + r
    obtain ⟨h1, h2⟩ := ih h
    --> h1 : T * B ^ n ≤ w;  h2 : 0 ≤ r
    exact ⟨by grw [← h1, ← Nat.le_add_left]; exact le_of_eq (by ring), by positivity⟩

lemma Lanes.unique (h : Lanes n x u T y) (h' : Lanes n x v T' y') (hT : T < B) (hT' : T' < B)
    (e : u % B ^ n = v % B ^ n) : y = y' := by
  induction n generalizing x u v y y' with
  --> h : Lanes 0 x u T y;  h' : Lanes 0 x v T' y';  e : u % B ^ 0 = v % B ^ 0
  | zero => rw [h.2, h'.2]
  | succ n ih =>
    --> ih : ∀ {u v : ℕ} {x : ℕ → NNReal} {y y' : ℝ}, Lanes n x u T y → Lanes n x v T' y' → u % B ^ n = v % B ^ n → y = y'
    --> h : Lanes (n + 1) x u T y;  h' : Lanes (n + 1) x v T' y';  e : u % B ^ (n + 1) = v % B ^ (n + 1)
    obtain ⟨a, w, r, ha, rfl, rfl, h⟩ := h
    --> a w : ℕ;  r : ℝ;  ha : a ≤ T;  e : (a + B * w) % B ^ (n + 1) = v % B ^ (n + 1)
    --> h : Lanes n (fun j => x (j + 1)) w T r  ⊢ ↑a * ↑(x 0) + r = y'
    obtain ⟨a', w', r', ha', rfl, rfl, h'⟩ := h'
    --> a' w' : ℕ;  r' : ℝ;  ha' : a' ≤ T';  e : (a + B * w) % B ^ (n + 1) = (a' + B * w') % B ^ (n + 1)
    --> h' : Lanes n (fun j => x (j + 1)) w' T' r'  ⊢ ↑a * ↑(x 0) + r = ↑a' * ↑(x 0) + r'
    have hB : 0 < B := by omega
    have e1 := congrArg (· % B) e
    --> e1 : (a + B * w) % B ^ (n + 1) % B = (a' + B * w') % B ^ (n + 1) % B
    have e2 := congrArg (· / B) e
    --> e2 : (a + B * w) % B ^ (n + 1) / B = (a' + B * w') % B ^ (n + 1) / B
    simp only [pow_succ', Nat.mod_mul_right_mod, Nat.mod_mul_right_div_self, Nat.add_mul_mod_self_left,
      Nat.add_mul_div_left _ _ hB, Nat.mod_eq_of_lt, Nat.div_eq_of_lt, ha.trans_lt hT, ha'.trans_lt hT',
      zero_add] at e1 e2
    --> e1 : a = a';  e2 : w % B ^ n = w' % B ^ n
    rw [e1, ih h h' e2]

lemma lanes_mask (n x v) (hT : T < B) : ∃ y, Lanes n x ((v &&& rep T n) + T * B ^ n) T y := by
  induction n generalizing x v with
  --> ⊢ ∃ y, Lanes 0 x ((v &&& rep T 0) + T * B ^ 0) T y
  | zero => simp [Lanes, rep]
  | succ n ih =>
    --> ih : ∀ (x : ℕ → NNReal) (v : ℕ), ∃ y, Lanes n x ((v &&& rep T n) + T * B ^ n) T y
    --> ⊢ ∃ y, Lanes (n + 1) x ((v &&& rep T (n + 1)) + T * B ^ (n + 1)) T y
    obtain ⟨y, h⟩ := ih (fun j => x (j + 1)) (v / B)
    --> y : ℝ;  h : Lanes n (fun j => x (j + 1)) ((v / B &&& rep T n) + T * B ^ n) T y
    refine ⟨_, v % B &&& T, _, _, Nat.and_le_right, ?_, rfl, h⟩
    --> ⊢ (v &&& rep T (n + 1)) + T * B ^ (n + 1) = (v % B &&& T) + B * ((v / B &&& rep T n) + T * B ^ n)
    have e : rep T (n + 1) = T + B * rep T n := rfl
    rw [← Nat.mod_add_div (v &&& _) B, e]
    --> ⊢ (v &&& T + B * rep T n) % B + B * ((v &&& T + B * rep T n) / B) + T * B ^ (n + 1) = …
    unfold B at hT ⊢
    --> hT : T < 2 ^ 128
    --> ⊢ (v &&& T + 2 ^ 128 * rep T n) % 2 ^ 128 + 2 ^ 128 * ((v &&& T + 2 ^ 128 * rep T n) / 2 ^ 128) + T * (2 ^ 128) ^ (n + 1) = (v % 2 ^ 128 &&& T) + 2 ^ 128 * ((v / 2 ^ 128 &&& rep T n) + T * (2 ^ 128) ^ n)
    rw [Nat.and_mod_two_pow, Nat.and_div_two_pow, show (T + 2 ^ 128 * rep T n) % 2 ^ 128 = T by omega,
      show (T + 2 ^ 128 * rep T n) / 2 ^ 128 = rep T n by omega]
    --> ⊢ (v % 2 ^ 128 &&& T) + 2 ^ 128 * (v / 2 ^ 128 &&& rep T n) + T * (2 ^ 128) ^ (n + 1) = …
    ring

def Val (n : ℕ) (x : ℕ → NNReal) (v : ℕ) (y : ℝ) : Prop := v < inf n → ∃ T, Lanes n x v T y

lemma val_inf : Val n x (inf n) y := fun h => (lt_irrefl _ h).elim

lemma val_zero : Val n x 0 0 := fun _ => ⟨0, by simpa using lanes_top (T := 0)⟩

lemma Val.axpy (k : ℕ) (h : Val n x u y) (h' : Val n x v y') : Val n x (k * u + v) (k * y + y') := by
  rcases k.eq_zero_or_pos with rfl | hk
  --> ⊢ Val n x (0 * u + v) (↑0 * y + y')
  · simpa
  --> hk : k > 0
  intro l
  --> l : k * u + v < inf n  ⊢ ∃ T, Lanes n x (k * u + v) T (↑k * y + y')
  obtain ⟨T, h⟩ := h (by have := Nat.le_mul_of_pos_left u hk; /-> this : u ≤ k * u  ⊢ u < inf n -/ omega)
  --> T : ℕ;  h : Lanes n x u T y
  obtain ⟨T', h'⟩ := h' (by omega)
  --> T' : ℕ;  h' : Lanes n x v T' y'
  exact ⟨_, h.axpy k h'⟩

lemma Val.add (h : Val n x u y) (h' : Val n x v y') : Val n x (u + v) (y + y') := by simpa using h.axpy 1 h'

lemma Val.mul (k : ℕ) (h : Val n x u y) : Val n x (k * u) (k * y) := by simpa using h.axpy k val_zero

lemma val_lin {f g} (h : ∀ i, Val n x (f i) (g i)) : ∀ s, Val n x (lin f s) (linR g s)
  | [] => val_zero
  | p :: s => (h p.1).axpy p.2 (val_lin h s)

lemma Val.le (h : Val n x u y) (h' : Val n x v y') (l : le n u v) : y ≤ y' := by
  obtain ⟨l, l3⟩ := Nat.add_eq_zero_iff.1 (Nat.eq_of_beq_eq_true l)
  --> l : (u.add v).sub ((2 ^ 127 - 1) * B ^ n) = 0
  --> l3 : ((u.add (((v.add (inf n)).sub u).land (rep (2 ^ 127 - 1) n))).mod (B ^ n)).xor (v.mod (B ^ n)) = 0
  replace l : u + v ≤ (2 ^ 127 - 1) * B ^ n := Nat.le_of_sub_eq_zero l
  replace l3 := Nat.xor_eq_zero_iff.1 l3
  --> l3 : (u.add (((v.add (inf n)).sub u).land (rep (2 ^ 127 - 1) n))).mod (B ^ n) = v.mod (B ^ n)
  have l1 := le_self_add.trans l
  --> l1 : u ≤ (2 ^ 127 - 1) * B ^ n
  have l2 := le_add_self.trans l
  --> l2 : v ≤ (2 ^ 127 - 1) * B ^ n
  have hB : 2 * (2 ^ 127 - 1) < B := by norm_num [B]
  generalize 2 ^ 127 - 1 = H at *
  --> H : ℕ;  l : u + v ≤ H * B ^ n
  --> l3 : (u.add (((v.add (inf n)).sub u).land (rep H n))).mod (B ^ n) = v.mod (B ^ n);  l1 : u ≤ H * B ^ n
  --> l2 : v ≤ H * B ^ n;  hB : 2 * H < B
  have hn : 0 < B ^ n := pow_pos (by omega) _
  have : H * B ^ n < inf n := Nat.mul_lt_mul_of_pos_right (by omega) hn
  obtain ⟨T, h⟩ := h (by omega)
  --> T : ℕ;  h : Lanes n x u T y
  obtain ⟨T', h'⟩ := h' (by omega)
  --> T' : ℕ;  h' : Lanes n x v T' y'
  obtain ⟨r, k⟩ := lanes_mask n x (v + inf n - u) (T := H) (by omega)
  --> r : ℝ;  k : Lanes n x ((v + inf n - u &&& rep H n) + H * B ^ n) H r
  have := Nat.le_of_mul_le_mul_right (h.bound.1.trans l1) hn
  --> this : T ≤ H
  have := Nat.le_of_mul_le_mul_right (h'.bound.1.trans l2) hn
  --> this : T' ≤ H
  rw [← (h.axpy 1 k).unique h' (by omega) (by omega) (by rw [← add_assoc, Nat.add_mul_mod_self_right, one_mul]; /-> ⊢ (u + (v + inf n - u &&& rep H n)) % B ^ n = v % B ^ n -/ exact l3)]
  --> ⊢ y ≤ ↑1 * y + r
  simpa using k.bound.2

def Ub (n : ℕ) (x : ℕ → NNReal) (v : ℕ) (y : ℝ) : Prop := ∃ y', Val n x v y' ∧ y ≤ y'

lemma Val.ub (h : Val n x u y) : Ub n x u y := ⟨y, h, le_rfl⟩

lemma Ub.mono : Ub n x u y → y' ≤ y → Ub n x u y' := fun ⟨r, h, l⟩ k => ⟨r, h, k.trans l⟩

lemma Ub.add : Ub n x u y → Ub n x v y' → Ub n x (u + v) (y + y') :=
  fun ⟨_, h, l⟩ ⟨_, h', l'⟩ => ⟨_, h.add h', add_le_add l l'⟩

lemma Ub.mul (k : ℕ) : Ub n x u y → Ub n x (k * u) (k * y) := fun ⟨_, h, l⟩ => ⟨_, h.mul k, by gcongr⟩

lemma ub_lin {f g} (h : ∀ i, Ub n x (f i) (g i)) : ∀ s, Ub n x (lin f s) (linR g s)
  | [] => val_zero.ub
  | p :: s => ((h p.1).mul p.2).add (ub_lin h s)

lemma ub_sum {f : ℕ → ℕ} {g : ℕ → ℝ} {m} (h : ∀ i < m, Ub n x (f i) (g i)) :
    Ub n x (sumN m f) (∑ i ∈ range m, g i) := by
  induction m with
  --> h : ∀ i < 0, Ub n x (f i) (g i)  ⊢ Ub n x (sumN 0 f) (∑ i ∈ range 0, g i)
  | zero => exact val_zero.ub
  --> ih : (∀ i < m, Ub n x (f i) (g i)) → Ub n x (sumN m f) (∑ i ∈ range m, g i)
  --> h : ∀ i < m + 1, Ub n x (f i) (g i)  ⊢ Ub n x (sumN (m + 1) f) (∑ i ∈ range (m + 1), g i)
  | succ m ih => rw [sum_range_succ]; /-> ⊢ Ub n x (sumN (m + 1) f) (∑ x ∈ range m, g x + g m) -/ exact (ih fun i _ => h i (by omega)).add (h m (by omega))

lemma Ub.le : Ub n x u y → Val n x v y' → le n u v → y ≤ y' := fun ⟨_, h, l⟩ h' k => l.trans (h.le h' k)

lemma Ub.scale (h : Ub n x u (S * y)) : Ub n x (scale n u) y := by
  unfold Apr.scale
  --> ⊢ Ub n x (have w := clip n ((u.add (rep (S - 1) n)).shiftRight 32); Bool.rec (inf n) w (Apr.le n u (S.mul w))) y
  generalize Nat.shiftRight _ _ = w
  --> w : ℕ  ⊢ Ub n x (have w := clip n w; Bool.rec (inf n) w (Apr.le n u (S.mul w))) y
  obtain ⟨r, k⟩ := lanes_mask n x w (T := 2 ^ 62 - 1) (by norm_num [B])
  --> r : ℝ;  k : Lanes n x ((w &&& rep (2 ^ 62 - 1) n) + (2 ^ 62 - 1) * B ^ n) (2 ^ 62 - 1) r
  have k : Val n x (clip n w) r := fun _ => ⟨_, k⟩
  dsimp only
  --> ⊢ Ub n x (Bool.rec (inf n) (clip n w) (Apr.le n u (S.mul (clip n w)))) y
  cases l : Apr.le _ _ _
  --> l : Apr.le n u (S.mul (clip n w)) = false  ⊢ Ub n x (Bool.rec (inf n) (clip n w) false) y
  · exact val_inf.ub
  --> l : Apr.le n u (S.mul (clip n w)) = true  ⊢ Ub n x (Bool.rec (inf n) (clip n w) true) y
  · exact ⟨r, k, le_of_mul_le_mul_left (h.le (k.mul S) l) S_pos⟩

end Poly.Apr
end

section -- Apriori.Model
/-! The meaning of automata and atoms, and what one letter does to an atom. -/

namespace Poly.Apr
open Gap
noncomputable section

variable {z : ℚ} {x y : St} {t b : Letter} {σ τ : Word} {φ ψ : Word → ℝ}

/-! ### The lumped transducer -/

def lrun (z : ℚ) (x : St) (φ : Word → ℝ) (σ : Word) : ℝ :=
  run z (zero x) φ σ + if x.contact then run z x φ σ / 2 else 0

lemma lrun_lin (hz : 0 ≤ z) {k l : ℝ} {χ} (h : ∀ τ, φ τ ≤ k * ψ τ + l * χ τ) :
    lrun z x φ σ ≤ k * lrun z x ψ σ + l * lrun z x χ σ := by
  have this (x) : run z x φ σ ≤ k * run z x ψ σ + l * run z x χ σ := by
    simp only [run_eq_sum, Finset.mul_sum, mul_left_comm k, mul_left_comm l, ← Finset.sum_add_distrib, ← mul_add]
    --> ⊢ ∑ τ ∈ words (List.length σ), row (↑z) x σ τ * φ τ ≤ ∑ x_1 ∈ words (List.length σ), row (↑z) x σ x_1 * (k * ψ x_1 + l * χ x_1)
    gcongr
    --> τ : List Letter;  a✝ : τ ∈ words (List.length σ)  ⊢ 0 ≤ row (↑z) x σ τ
    exacts [row_nonneg (by positivity) .., h _]
  unfold lrun
  --> ⊢ (run (↑z) (zero x) φ σ + if x.contact = true then run (↑z) x φ σ / 2 else 0) ≤ k * (run (↑z) (zero x) ψ σ + if x.contact = true then run (↑z) x ψ σ / 2 else 0) + l * (run (↑z) (zero x) χ σ + if x.contact = true then run (↑z) x χ σ / 2 else 0)
  split_ifs <;> linarith [this x, this (zero x)]

lemma lrun_le (hz : 0 ≤ z) {k : ℝ} (h : ∀ τ, φ τ ≤ k * ψ τ) : lrun z x φ σ ≤ k * lrun z x ψ σ := by
  simpa using lrun_lin (l := 0) (χ := 0) hz (by simpa using h)

lemma lrun_nonneg (hz : 0 ≤ z) (h : ∀ τ, 0 ≤ φ τ) : 0 ≤ lrun z x φ σ := by
  linarith [lrun_le (x := x) (σ := σ) (φ := φ) (ψ := φ) (k := 2) hz fun τ => by linarith [h τ]]

def halves (k : Letter × Letter × St) : List (Letter × Letter × St) :=
  if k.2.2.contact then [(k.1, k.2.1, zero k.2.2), k] else [k]

lemma edges_perm : ∀ x : St, x.edges.Perm ((outs x).flatMap halves ++ if x = .P0p then [(Letter.e, Letter.e, x)] else []) := by
  decide +kernel

lemma forall_outs {p : St → Letter × Letter × St → Prop} [DecidableRel p] (h : ∀ x, (outs x).all (p x ·)) : ∀ x, ∀ k ∈ outs x, p x k := by
  simpa only [List.all_eq_true, decide_eq_true_eq] using h

lemma outs_spec : ∀ x : St, ∀ k ∈ outs x, k.2.2 ≠ .P0p ∧ (k.2.2.contact → ¬(x.empty ∧ k.1 = .e ∧ k.2.1 = .e)) ∧
    (k.2.1 = .e → free x → free k.2.2) := forall_outs (by decide +kernel)

lemma zero_spec : ∀ x, (zero x).contact = false ∧ (¬x.contact → zero x = x) ∧ (free x → free (zero x)) := by decide

lemma run_step : run z x φ (t :: σ) =
    ((succ₁ z x t).map fun k => k.1 * lrun z k.2.2 (fun τ => φ (k.2.1 :: τ)) σ).sum +
      if t = .e ∧ x = .P0p then lrun z .P0p (fun τ => φ (.e :: τ)) σ else 0 := by
  rw [run, ((edges_perm x).map _).sum_eq, List.map_append, List.sum_append, succ₁]
  congr 1
  --> ⊢ (List.map (fun k => if k.1 = t then wt (↑z) x t k.2.1 k.2.2 * run (↑z) k.2.2 (fun τ => φ (k.2.1 :: τ)) σ else 0) (List.flatMap halves (outs x))).sum = (List.map … (List.map (fun k => (wt z x t k.2.1 St.R0r, k.2)) (List.filter (fun x => decide (x.1 = t)) (outs x)))).sum
  · have h := fun k h => (outs_spec x k h).2.1
    --> h : ∀ k ∈ outs x, k.2.2.contact = true → ¬(x.empty = true ∧ k.1 = Letter.e ∧ k.2.1 = Letter.e)
    generalize outs x = l at h
    --> l : List (Letter × Letter × St)
    --> h : ∀ k ∈ l, k.2.2.contact = true → ¬(x.empty = true ∧ k.1 = Letter.e ∧ k.2.1 = Letter.e)
    --> ⊢ (List.map … (List.flatMap halves l)).sum = (List.map … (List.map … (List.filter (fun x => decide (x.1 = t)) l))).sum
    induction l with
    --> h : ∀ k ∈ [], k.2.2.contact = true → ¬(x.empty = true ∧ k.1 = Letter.e ∧ k.2.1 = Letter.e)
    --> ⊢ (List.map … (List.flatMap halves [])).sum = (List.map … (List.map … (List.filter (fun x => decide (x.1 = t)) []))).sum
    | nil => rfl
    | cons k l ih =>
      --> k : Letter × Letter × St
      --> ih : (∀ k ∈ l, k.2.2.contact = true → ¬(x.empty = true ∧ k.1 = Letter.e ∧ k.2.1 = Letter.e)) → (List.map (fun k => if k.1 = t then wt (↑z) x t k.2.1 k.2.2 * run (↑z) k.2.2 (fun τ => φ (k.2.1 :: τ)) σ else 0) (List.flatMap halves l)).sum = (List.map (fun k => ↑k.1 * lrun z k.2.2 (fun τ => φ (k.2.1 :: τ)) σ) (List.map (fun k => (wt z x t k.2.1 St.R0r, k.2)) (List.filter (fun x => decide (x.1 = t)) l))).sum
      --> h : ∀ k_1 ∈ k :: l, k_1.2.2.contact = true → ¬(x.empty = true ∧ k_1.1 = Letter.e ∧ k_1.2.1 = Letter.e)
      --> ⊢ (List.map … (List.flatMap halves (k :: l))).sum = (List.map … (List.map … (List.filter (fun x => decide (x.1 = t)) (k :: l)))).sum
      rw [List.forall_mem_cons] at h
      --> h : (k.2.2.contact = true → ¬(x.empty = true ∧ k.1 = Letter.e ∧ k.2.1 = Letter.e)) ∧ ∀ x_1 ∈ l, x_1.2.2.contact = true → ¬(x.empty = true ∧ x_1.1 = Letter.e ∧ x_1.2.1 = Letter.e)
      rw [List.flatMap_cons, List.map_append, List.sum_append, ih h.2, halves]
      --> ⊢ (List.map … (if k.2.2.contact = true then [(k.1, k.2.1, zero k.2.2), k] else [k])).sum + (List.map … (List.map … (List.filter (fun x => decide (x.1 = t)) l))).sum = (List.map (fun k => ↑k.1 * lrun z k.2.2 (fun τ => φ (k.2.1 :: τ)) σ) (List.map (fun k => (wt z x t k.2.1 St.R0r, k.2)) …)).sum
      have h0 : St.R0r.contact = false := rfl
      rcases eq_or_ne k.1 t with rfl | ht
      --> ih : … → (List.map (fun k_1 => if k_1.1 = k.1 then wt (↑z) x k.1 k_1.2.1 k_1.2.2 * run (↑z) k_1.2.2 (fun τ => φ (k_1.2.1 :: τ)) σ else 0) (List.flatMap halves l)).sum = (List.map … (List.map (fun k_1 => (wt z x k.1 k_1.2.1 St.R0r, k_1.2)) (List.filter (fun x => decide (x.1 = k.1)) l))).sum
      --> ⊢ (List.map (fun k_1 => if k_1.1 = k.1 then wt (↑z) x k.1 k_1.2.1 k_1.2.2 * run (↑z) k_1.2.2 (fun τ => φ (k_1.2.1 :: τ)) σ else 0) …).sum + (List.map … (List.map (fun k_1 => (wt z x k.1 k_1.2.1 St.R0r, k_1.2)) (List.filter (fun x => decide (x.1 = k.1)) l))).sum = (List.map … (List.map (fun k_1 => (wt z x k.1 k_1.2.1 St.R0r, k_1.2)) (List.filter (fun x => decide (x.1 = k.1)) (k :: l)))).sum
      · split_ifs with hc
        --> hc : k.2.2.contact = true  ⊢ (List.map … [(k.1, k.2.1, zero k.2.2), k]).sum + … = …
        · simp [wt, lrun, hc, h.1 hc, zero_spec, h0]
          split_ifs <;> push_cast <;> ring
        --> hc : ¬k.2.2.contact = true  ⊢ (List.map … [k]).sum + … = …
        · simp [wt, lrun, hc, (zero_spec _).2.1 hc, h0, apply_ite Rat.cast]
      --> ht : k.1 ≠ t
      · split_ifs <;> simp [ht]
  --> ⊢ (List.map (fun k => if k.1 = t then wt (↑z) x t k.2.1 k.2.2 * run (↑z) k.2.2 (fun τ => φ (k.2.1 :: τ)) σ else 0) (if x = St.P0p then [(Letter.e, Letter.e, x)] else [])).sum = …
  · by_cases h : x = .P0p <;> cases t <;> simp [h, wt, lrun, St.empty, St.contact, zero]

lemma lrun_step : lrun z x φ (t :: σ) =
    ((succ z x t).map fun k => k.1 * lrun z k.2.2 (fun τ => φ (k.2.1 :: τ)) σ).sum +
      if t = .e ∧ zero x = .P0p then lrun z .P0p (fun τ => φ (.e :: τ)) σ else 0 := by
  rw [lrun, run_step, run_step, succ]
  by_cases h : x.contact
  --> h : x.contact = true  ⊢ (long)
  · have : x ≠ .P0p := by rintro rfl; /-> h : St.P0p.contact = true  ⊢ False -/ cases h
    simp [h, this, Function.comp_def, div_eq_inv_mul, mul_assoc, List.sum_map_mul_left]
    ring
  --> h : ¬x.contact = true  ⊢ (long)
  · simp [h]

lemma succ_spec (hz : 0 ≤ z) {k} (h : k ∈ succ z x t) :
    0 ≤ k.1 ∧ k.2.2 ≠ .P0p ∧ (k.2.1 = .e → free x → free k.2.2) := by
  have key {x k} (h : k ∈ succ₁ z x t) : 0 ≤ k.1 ∧ k.2.2 ≠ .P0p ∧ (k.2.1 = .e → free x → free k.2.2) := by
    obtain ⟨k, hk, rfl⟩ := List.mem_map.1 h
    --> k : Letter × Letter × St;  hk : k ∈ List.filter (fun x => decide (x.1 = t)) (outs x)
    --> h : (wt z x t k.2.1 St.R0r, k.2) ∈ succ₁ z x t
    --> ⊢ 0 ≤ (wt z x t k.2.1 St.R0r, k.2).1 ∧ (wt z x t k.2.1 St.R0r, k.2).2.2 ≠ St.P0p ∧ ((wt z x t k.2.1 St.R0r, k.2).2.1 = Letter.e → free x = true → free (wt z x t k.2.1 St.R0r, k.2).2.2 = true)
    have := outs_spec x k (List.mem_filter.1 hk).1
    --> this : k.2.2 ≠ St.P0p ∧ (k.2.2.contact = true → ¬(x.empty = true ∧ k.1 = Letter.e ∧ k.2.1 = Letter.e)) ∧ (k.2.1 = Letter.e → free x = true → free k.2.2 = true)
    exact ⟨by dsimp only [wt]; positivity, this.1, this.2.2⟩
  simp only [succ, List.mem_append, List.mem_ite_nil_right, List.mem_map] at h
  --> h : k ∈ succ₁ z (zero x) t ∨ x.contact = true ∧ ∃ a ∈ succ₁ z x t, (a.1 / 2, a.2) = k
  rcases h with h | ⟨-, k, h, rfl⟩
  --> h : k ∈ succ₁ z (zero x) t
  · exact ⟨(key h).1, (key h).2.1, fun a b => (key h).2.2 a ((zero_spec x).2.2 b)⟩
  --> h : k ∈ succ₁ z x t
  --> ⊢ 0 ≤ (k.1 / 2, k.2).1 ∧ (k.1 / 2, k.2).2.2 ≠ St.P0p ∧ ((k.1 / 2, k.2).2.1 = Letter.e → free x = true → free (k.1 / 2, k.2).2.2 = true)
  · exact ⟨div_nonneg (key h).1 (by simp), (key h).2⟩

/-! ### Automata -/

variable {n : ℕ} (E : Env n) (u : Aut n)

/-- `g` is the weight of the rest of the current run of `e`, and `f` says whether that run has begun. -/
def val (d : Fin (n + 1)) (f : Bool) (g : ℕ → ℝ) : Word → ℝ
  | [] => g 0 * u.A d f .e
  | a :: τ => if a = .e then val d true (fun j => g (j + 1)) τ
    else g 0 * u.A d f a * val (E.next d a) false (fun j => F E u (E.next d a) j) τ

def AutOK : Prop :=
  0 ≤ E.z ∧ (∀ s, 0 < E.t s ∧ 0 < E.D s) ∧ ∀ d,
    (∀ f a, 0 ≤ u.A d f a) ∧ (∀ g ∈ [u.g, u.h], g d 0 = 1 ∧ ∀ ℓ ≤ E.D (side E d), 0 < g d ℓ) ∧
    (∀ ℓ < E.D (side E d), ℓ ≠ 0 → u.h d (ℓ + 1) ≤ u.h d ℓ) ∧ 0 ≤ u.s d ∧ 0 ≤ u.r d ∧
    ∀ ℓ ≤ E.D (side E d), u.g d ℓ ≤ u.h d ℓ ∨ ℓ ≠ E.D (side E d) ∧ u.g d ℓ ≤ u.h d ℓ + u.s d * u.r d ^ ℓ

def phi (x : St) (d : Fin (n + 1)) (f q : Bool) : Word → ℝ := val E u d f fun j => E.t (side E d) ^ j * rest E u x d f q j

/-- The value of an atom. Slow runs of `e` from `P0p` are treated by `stay` instead. -/
def X (σ : Word) (i : ℕ) : ℝ :=
  if st i = .P0p ∧ !fast i ∧ σ.head? = some .e then 0 else lrun E.z (st i) (phi E u (st i) (dfa i) (far i) (fast i)) σ

def later (d : Fin (n + 1)) (m : ℕ) : Word → ℝ := val E u d true fun j => F E u.slow d (j + m)

def stay (d : Fin (n + 1)) (m : ℕ) : Word → ℝ := lrun E.z .P0p (later E u d m)

variable {E u} {d : Fin (n + 1)} {f q : Bool} {g g' g'' : ℕ → ℝ} {ℓ m i : ℕ}

lemma code_spec : st (code x d f q) = x ∧ dfa (code x d f q) = d ∧ far (code x d f q) = f ∧ fast (code x d f q) = q := by
  have h : x.ctorIdx < 64 ∧ St.ofNat x.ctorIdx = x := by revert x; /-> ⊢ ∀ {x : St}, x.ctorIdx < 64 ∧ St.ofNat x.ctorIdx = x -/ decide
  have := f.toNat_le
  --> this : f.toNat ≤ 1
  have := q.toNat_le
  --> this : q.toNat ≤ 1
  have k : code x d f q = 256 * d + 4 * x.ctorIdx + (2 * q.toNat + f.toNat) := rfl
  generalize code x d f q = i at k
  --> i : ℕ;  k : i = 256 * ↑d + 4 * x.ctorIdx + (2 * q.toNat + f.toNat)
  --> ⊢ st i = x ∧ dfa i = d ∧ far i = f ∧ fast i = q
  replace k : i % 256 / 4 = x.ctorIdx ∧ i / 256 = d ∧ i % 2 = f.toNat ∧ i / 2 % 2 = q.toNat := by omega
  exact ⟨(congrArg St.ofNat k.1).trans h.2, by simp [dfa, far, fast, k.2]⟩

@[simp] lemma dfa_exit : (dfa (exit n i) : Fin (n + 1)) = dfa i := code_spec.2.1

@[simp] lemma val_G' : (G' E u d ℓ).val = |G E u d ℓ| := by simp [G', G, apply_ite abs]

@[simp] lemma val_F' : (F' E u d ℓ).val = |F E u d ℓ| := by simp [F', F]

lemma val_old' : (old' E u x d f q b y).val = |old E u x d f q b y| := by
  simp only [old', old, rest, sel_eq, Fr.val_ite, Fr.val_mul, Fr.val_of, val_G', apply_ite abs, abs_mul, pow_zero, decide_eq_true_eq]
  cases f <;> cases free y <;> rfl

lemma val_wt' : (wt' E x t b).val = |wt E.z x t b .R0r| := by simp [wt', wt, St.contact, apply_ite abs]

lemma moves_eq (g s) : (moves x t).ap g s = ((outs x).filter (·.1 = t)).foldr (fun k => g k.2.1 k.2.2) s := by
  unfold moves
  --> ⊢ (List.rec { ap := fun x s => s } (fun k x m => Prod.rec (fun a k => sel (decide (a = t)) (Prod.rec (fun b y => { ap := fun g s => g b y (m.1 g s) }) k) m) k) (outs x)).ap g s = …
  induction outs x with
  --> ⊢ (List.rec { ap := fun x s => s } … []).ap g s = List.foldr (fun k => g k.2.1 k.2.2) s (List.filter (fun x => decide (x.1 = t)) [])
  | nil => rfl
  | cons k l ih =>
    --> k : Letter × Letter × St;  l : List (Letter × Letter × St)
    --> ih : (List.rec { ap := fun x s => s } (fun k x m => Prod.rec (fun a k => sel (decide (a = t)) (Prod.rec (fun b y => { ap := fun g s => g b y (m.1 g s) }) k) m) k) l).ap g s = List.foldr (fun k => g k.2.1 k.2.2) s (List.filter (fun x => decide (x.1 = t)) l)
    --> ⊢ (List.rec { ap := fun x s => s } … (k :: l)).ap g s = List.foldr (fun k => g k.2.1 k.2.2) s (List.filter (fun x => decide (x.1 = t)) (k :: l))
    obtain ⟨a, b, y⟩ := k
    --> a b : Letter;  y : St
    --> ⊢ (List.rec { ap := fun x s => s } … ((a, b, y) :: l)).ap g s = List.foldr (fun k => g k.2.1 k.2.2) s (List.filter (fun x => decide (x.1 = t)) ((a, b, y) :: l))
    rw [List.filter_cons]
    --> ⊢ … = List.foldr (fun k => g k.2.1 k.2.2) s (if decide ((a, b, y).1 = t) = true then (a, b, y) :: List.filter (fun x => decide (x.1 = t)) l else List.filter (fun x => decide (x.1 = t)) l)
    dsimp only
    --> ⊢ (sel (decide (a = t)) { ap := fun g s => g b y ((List.rec { ap := fun x s => s } (fun k x m => sel (decide (k.1 = t)) { ap := fun g s => g k.2.1 k.2.2 (m.1 g s) } m) l).1 g s) } (List.rec { ap := fun x s => s } (fun k x m => sel (decide (k.1 = t)) { ap := fun g s => g k.2.1 k.2.2 (m.1 g s) } m) l)).ap g s = List.foldr (fun k => g k.2.1 k.2.2) s (if decide (a = t) = true then … else …)
    cases decide (a = t)
    --> ⊢ (sel false … …).ap g s = List.foldr (fun k => g k.2.1 k.2.2) s (if false = true then … else …)
    exacts [ih, congrArg (g b y) ih]

lemma rowOf_eq (r) : rowOf E u t r i = rowAt E u (st i) (dfa i) (far i) (fast i) t r := by
  change rowAt' E u (st i) (dfa i) (i % 4 % 2 = 1) (i % 4 / 2 % 2 = 1) t _ = _
  --> ⊢ rowAt' E u (st i) (dfa i) (decide (i % 4 % 2 = 1)) (decide (i % 4 / 2 % 2 = 1)) t (Fr.of r) = …
  rw [show i % 4 % 2 = i % 2 by omega, show i % 4 / 2 % 2 = i / 2 % 2 by omega, ← far, ← fast, rowAt', rowAt, succ]
  have this (i p q s) [Decidable p] : push i (up (if p then q else 0)) s = if p then push i (up q) s else s := by split <;> rfl
  simp only [this]
  cases (st i).contact <;> simp only [rowPart, moves_eq, sel_eq, succ₁, up, Fr.up_eq_ceil, Fr.val_mul, Fr.val_div, val_old', val_wt',
    Fr.val_of, Fr.val_mk, List.foldr_append, List.foldr_map, abs_div, abs_mul, abs_two, Bool.false_eq_true, ↓reduceIte, decide_eq_true_eq,
    List.foldr_nil, Nat.cast_one, Nat.cast_two, div_one, div_mul_eq_mul_div, div_div, mul_comm (2 : ℚ)]

lemma G_tail (hD : 0 < E.D (side E d)) (l : E.D (side E d) ≤ ℓ) :
    G E u d ℓ = G E u d (E.D (side E d)) * if side E d = .P then (E.D (side E d) / ℓ : ℚ) ^ 2 else 1 := by
  rcases l.eq_or_lt with rfl | l
  --> l : E.D (side E d) ≤ E.D (side E d)
  --> ⊢ G E u d (E.D (side E d)) = G E u d (E.D (side E d)) * if side E d = Side.P then (↑(E.D (side E d)) / ↑(E.D (side E d))) ^ 2 else 1
  · simp [hD.ne']
  --> l : E.D (side E d) < ℓ
  · simp [G, l.not_ge]

lemma numGe_le {k q} (h : numGe k q) : k ≤ q.num := by
  revert h; unfold numGe
  --> ⊢ Int.rec k.ble (fun x => false) q.num = true → ↑k ≤ q.num
  cases q.num
  --> ⊢ Int.rec k.ble (fun x => false) (Int.ofNat a✝) = true → ↑k ≤ Int.ofNat a✝
  exacts [fun h => Int.ofNat_le.2 (Nat.le_of_ble_eq_true h), nofun]

lemma Fr.val_le {x y : Fr} (h : x.le y) : x.val ≤ y.val := by
  simp only [Fr.le, Fr.div, sel_eq, Bool.if_false_right, Bool.and_eq_true, decide_eq_true_eq, Nat.ble_eq, Nat.mul_eq] at h
  --> h : 1 ≤ y.2 ∧ x.1 * y.2 ≤ x.2 * y.1
  rw [Fr.val, Fr.val, le_div_iff₀ (Nat.cast_pos.2 h.1), div_mul_eq_mul_div]
  --> ⊢ ↑x.1 * ↑y.2 / ↑x.2 ≤ ↑y.1
  exact div_le_of_le_mul₀ (Nat.cast_nonneg _) (Nat.cast_nonneg _) (by rw [mul_comm (y.1 : ℚ)]; /-> ⊢ ↑x.1 * ↑y.2 ≤ ↑x.2 * ↑y.1 -/ exact_mod_cast h.2)

lemma Fr.val_le_add {x y w : Fr} (h : x.le (y.add w)) : x.val ≤ y.val + w.val := by
  have k : y.2 * w.2 ≠ 0 := fun (k : (y.add w).2 = 0) => by simp [Fr.le, k] at h
  rw [Nat.mul_ne_zero_iff] at k
  --> k : y.2 ≠ 0 ∧ w.2 ≠ 0
  refine (Fr.val_le h).trans_eq (Eq.trans ?_ (div_add_div _ _ (Nat.cast_ne_zero.2 k.1) (Nat.cast_ne_zero.2 k.2)).symm)
  --> ⊢ (y.add w).val = (↑y.1 * ↑w.2 + ↑y.2 * ↑w.1) / (↑y.2 * ↑w.2)
  simp only [Fr.val, Fr.add, Fr.div, Nat.add_eq, Nat.mul_eq, Nat.cast_add, Nat.cast_mul]

lemma AutOK.of_check (hE : 0 ≤ E.z ∧ ∀ s, 0 < E.t s ∧ 0 < E.D s) (H : ∀ d, checkAut E u d) : AutOK E u := by
  refine ⟨hE.1, hE.2, fun d => ?_⟩
  --> d : Fin (n + 1)
  --> ⊢ (∀ (f : Bool) (a : Letter), 0 ≤ u.A d f a) ∧ (∀ g ∈ [u.g, u.h], g d 0 = 1 ∧ ∀ ℓ ≤ E.D (side E d), 0 < g d ℓ) ∧ (∀ ℓ < E.D (side E d), ℓ ≠ 0 → u.h d (ℓ + 1) ≤ u.h d ℓ) ∧ 0 ≤ u.s d ∧ 0 ≤ u.r d ∧ ∀ ℓ ≤ E.D (side E d), u.g d ℓ ≤ u.h d ℓ ∨ ℓ ≠ E.D (side E d) ∧ u.g d ℓ ≤ u.h d ℓ + u.s d * u.r d ^ ℓ
  specialize H d
  --> H : checkAut E u d = true
  simp only [checkAut, Bool.and_eq_true, List.all_eq_true, allN_iff, sel_eq, force_eq, Bool.if_false_right, decide_eq_true_eq, Nat.lt_succ_iff] at H
  obtain ⟨⟨⟨⟨hA, pos⟩, mono⟩, le⟩, g0, h0, hs, hr, hD⟩ := H
  --> le : ∀ i < E.D (side E d), (Fr.of (u.g d i)).le ((Fr.of (u.h d i)).add ((Fr.of (u.s d)).mul ((Fr.of (u.r d)).pow i))) = true
  --> mono : ∀ i < E.D (side E d), (if i = 0 then true else (Fr.of (u.h d (i + 1))).le (Fr.of (u.h d i))) = true
  --> hA : ∀ x ∈ Letter.all, numGe 0 (u.A d false x) = true ∧ numGe 0 (u.A d true x) = true
  --> pos : ∀ i ≤ E.D (side E d), numGe 1 (u.g d i) = true ∧ numGe 1 (u.h d i) = true;  g0 : u.g d 0 = 1
  --> h0 : u.h d 0 = 1;  hs : 0 ≤ u.s d;  hr : 0 ≤ u.r d
  --> hD : u.g d (E.D (side E d)) ≤ u.h d (E.D (side E d))
  replace hA (a : Letter) := hA a (Finset.mem_univ a)
  --> hA : ∀ (a : Letter), numGe 0 (u.A d false a) = true ∧ numGe 0 (u.A d true a) = true
  have g (ℓ l) : 0 < u.g d ℓ := Rat.num_pos.1 (numGe_le (pos ℓ l).1)
  have h (ℓ l) : 0 < u.h d ℓ := Rat.num_pos.1 (numGe_le (pos ℓ l).2)
  refine ⟨fun f a => Rat.num_nonneg.1 (numGe_le (k := 0) (by cases f; /-> a : Letter  ⊢ numGe 0 (u.A d false a) = true -/ exacts [(hA a).1, (hA a).2])),
    List.forall_mem_cons.2 ⟨⟨g0, g⟩, List.forall_mem_singleton.2 ⟨h0, h⟩⟩, fun ℓ l k => le_of_abs_le ?_, hs, hr, fun ℓ l => ?_⟩
  --> ℓ : ℕ;  l : ℓ < E.D (side E d);  k : ℓ ≠ 0  ⊢ |u.h d (ℓ + 1)| ≤ u.h d ℓ
  · simpa only [Fr.val_of, abs_of_pos (h ℓ l.le)] using Fr.val_le ((if_neg k).symm.trans (mono ℓ l))
  --> ℓ : ℕ;  l : ℓ ≤ E.D (side E d)
  refine l.eq_or_lt.imp (fun e => by rwa [e]) fun l => ⟨l.ne, le_of_abs_le ?_⟩
  --> l : ℓ < E.D (side E d)  ⊢ |u.g d ℓ| ≤ u.h d ℓ + u.s d * u.r d ^ ℓ
  simpa only [Fr.val_mul, Fr.val_pow, Fr.val_of, abs_of_pos (h ℓ l.le), abs_of_nonneg hs, abs_of_nonneg hr] using Fr.val_le_add (le ℓ l)

namespace AutOK
variable (h : AutOK E u)
include h

lemma t_pos (s) : (0 : ℝ) < E.t s := mod_cast (h.2.1 s).1
lemma D_pos (s) : 0 < E.D s := (h.2.1 s).2
lemma A_nonneg (d f a) : (0 : ℝ) ≤ u.A d f a := mod_cast (h.2.2 d).1 f a

lemma slow : AutOK E u.slow := ⟨h.1, h.2.1, fun d =>
  have ⟨h1, h2, h3, h4, h5, _⟩ := h.2.2 d
  ⟨h1, by simpa [Aut.slow] using h2 u.h (by simp), h3, h4, h5, fun _ _ => .inl le_rfl⟩⟩

lemma G_pos (d ℓ) : (0 : ℝ) < G E u d ℓ := by
  have k := ((h.2.2 d).2.1 _ (.head _)).2
  --> k : ∀ ℓ ≤ E.D (side E d), 0 < u.g d ℓ
  have := k _ le_rfl
  --> this : 0 < u.g d (E.D (side E d))
  have := h.D_pos (side E d)
  --> this : 0 < E.D (side E d)
  rw [Rat.cast_pos, G]
  --> ⊢ 0 < if ℓ ≤ E.D (side E d) then u.g d ℓ else u.g d (E.D (side E d)) * if side E d = Side.P then (↑(E.D (side E d)) / ↑ℓ) ^ 2 else 1
  split
  --> h✝ : ℓ ≤ E.D (side E d)  ⊢ 0 < u.g d ℓ
  · exact k _ ‹_›
  --> h✝ : ¬ℓ ≤ E.D (side E d)
  --> ⊢ 0 < u.g d (E.D (side E d)) * if side E d = Side.P then (↑(E.D (side E d)) / ↑ℓ) ^ 2 else 1
  · have : 0 < ℓ := by omega
    positivity

lemma F_pos (d ℓ) : (0 : ℝ) < F E u d ℓ := by
  simpa [F] using mul_pos (pow_pos (h.t_pos _) _) (h.G_pos d ℓ)

lemma F_zero (d) : F E u d 0 = 1 := by simp [F, G, (h.2.2 d).2.1 _ (.head _)]

lemma G_add (d j) (l : m ≠ 0) : (G E u.slow d (j + m) : ℝ) ≤ G E u.slow d m := by
  induction j with
  --> ⊢ ↑(G E u.slow d (0 + m)) ≤ ↑(G E u.slow d m)
  | zero => simp
  | succ j ih =>
    --> ih : ↑(G E u.slow d (j + m)) ≤ ↑(G E u.slow d m)  ⊢ ↑(G E u.slow d (j + 1 + m)) ≤ ↑(G E u.slow d m)
    grw [← ih, add_right_comm, Rat.cast_le]
    --> ⊢ G E u.slow d (j + m + 1) ≤ G E u.slow d (j + m)
    rcases lt_or_ge (j + m) (E.D (side E d)) with k | k
    --> k : j + m < E.D (side E d)
    · simpa [G, k, k.le, Aut.slow] using (h.2.2 d).2.2.1 _ k (by omega)
    --> k : E.D (side E d) ≤ j + m
    · have := Rat.cast_pos.1 (h.slow.G_pos d (E.D (side E d)))
      --> this : 0 < G E u.slow d (E.D (side E d))
      rw [G_tail (h.D_pos _) k, G_tail (ℓ := _ + 1) (h.D_pos _) (by omega)]
      --> ⊢ (G E u.slow d (E.D (side E d)) * if side E d = Side.P then (↑(E.D (side E d)) / ↑(j + m + 1)) ^ 2 else 1) ≤ G E u.slow d (E.D (side E d)) * if side E d = Side.P then (↑(E.D (side E d)) / ↑(j + m)) ^ 2 else 1
      split_ifs
      --> h✝ : side E d = Side.P
      --> ⊢ G E u.slow d (E.D (side E d)) * … ≤ G E u.slow d (E.D (side E d)) * (↑(E.D (side E d)) / ↑(j + m)) ^ 2
      · gcongr _ * (_ / Nat.cast ?_) ^ 2; /-> ⊢ j + m ≤ j + m + 1 -/ omega
      --> h✝ : ¬side E d = Side.P  ⊢ G E u.slow d (E.D (side E d)) * 1 ≤ G E u.slow d (E.D (side E d)) * 1
      · rfl

lemma G_le (d ℓ) : (G E u d ℓ : ℝ) ≤ G E u.slow d ℓ + u.s d * u.r d ^ ℓ := by
  obtain ⟨hs, hr, k⟩ := (h.2.2 d).2.2.2
  --> hs : 0 ≤ u.s d;  hr : 0 ≤ u.r d
  --> k : ∀ ℓ ≤ E.D (side E d), u.g d ℓ ≤ u.h d ℓ ∨ ℓ ≠ E.D (side E d) ∧ u.g d ℓ ≤ u.h d ℓ + u.s d * u.r d ^ ℓ
  norm_cast
  --> ⊢ G E u d ℓ ≤ G E u.slow d ℓ + u.s d * u.r d ^ ℓ
  by_cases l : ℓ ≤ E.D (side E d) <;> simp only [G, l, ↓reduceIte]
  --> l : ℓ ≤ E.D (side E d)  ⊢ u.g d ℓ ≤ u.slow.g d ℓ + u.s d * u.r d ^ ℓ
  · exact (k ℓ l).elim (le_add_of_le_of_nonneg · (by positivity)) (·.2)
  --> l : ¬ℓ ≤ E.D (side E d)
  --> ⊢ (u.g d (E.D (side E d)) * if side E d = Side.P then (↑(E.D (side E d)) / ↑ℓ) ^ 2 else 1) ≤ (u.slow.g d (E.D (side E d)) * if side E d = Side.P then (↑(E.D (side E d)) / ↑ℓ) ^ 2 else 1) + u.s d * u.r d ^ ℓ
  · exact le_add_of_le_of_nonneg (mul_le_mul_of_nonneg_right ((k _ le_rfl).resolve_right (·.1 rfl)) (by positivity)) (by positivity)

lemma val_nonneg (hg : ∀ j, 0 ≤ g j) (τ) : 0 ≤ val E u d f g τ := by
  induction τ generalizing d f g with
  --> ⊢ 0 ≤ val E u d f g []
  | nil => exact mul_nonneg (hg 0) (h.A_nonneg ..)
  | cons a τ ih =>
    --> a : Letter;  τ : List Letter
    --> ih : ∀ {d : Fin (n + 1)} {f : Bool} {g : ℕ → ℝ}, (∀ (j : ℕ), 0 ≤ g j) → 0 ≤ val E u d f g τ
    --> ⊢ 0 ≤ val E u d f g (a :: τ)
    exact ite_nonneg (ih fun _ => hg _) (mul_nonneg (mul_nonneg (hg 0) (h.A_nonneg ..)) (ih fun _ => (h.F_pos ..).le))

lemma val_le {k l : ℝ} (hg : ∀ j, g j ≤ k * g' j + l * g'' j) (τ) :
    val E u d f g τ ≤ k * val E u d f g' τ + l * val E u d f g'' τ := by
  induction τ generalizing f g g' g'' with
  --> ⊢ val E u d f g [] ≤ k * val E u d f g' [] + l * val E u d f g'' []
  | nil => simpa [val, add_mul, mul_assoc] using mul_le_mul_of_nonneg_right (hg 0) (h.A_nonneg d f .e)
  | cons a τ ih =>
    --> a : Letter;  τ : List Letter
    --> ih : ∀ {f : Bool} {g g' g'' : ℕ → ℝ}, (∀ (j : ℕ), g j ≤ k * g' j + l * g'' j) → val E u d f g τ ≤ k * val E u d f g' τ + l * val E u d f g'' τ
    --> ⊢ val E u d f g (a :: τ) ≤ k * val E u d f g' (a :: τ) + l * val E u d f g'' (a :: τ)
    simp only [val]
    split_ifs
    --> h✝ : a = Letter.e
    --> ⊢ val E u d true (fun j => g (j + 1)) τ ≤ k * val E u d true (fun j => g' (j + 1)) τ + l * val E u d true (fun j => g'' (j + 1)) τ
    · exact ih fun j => hg _
    --> h✝ : ¬a = Letter.e
    --> ⊢ g 0 * ↑(u.A d f a) * val E u (E.next d a) false (fun j => ↑(F E u (E.next d a) j)) τ ≤ k * (g' 0 * ↑(u.A d f a) * val E u (E.next d a) false (fun j => ↑(F E u (E.next d a) j)) τ) + l * (g'' 0 * ↑(u.A d f a) * val E u (E.next d a) false (fun j => ↑(F E u (E.next d a) j)) τ)
    · simp only [← mul_assoc, ← add_mul]
      --> ⊢ … ≤ (k * g' 0 + l * g'' 0) * ↑(u.A d f a) * …
      exact mul_le_mul_of_nonneg_right (mul_le_mul_of_nonneg_right (hg 0) (h.A_nonneg ..)) (h.val_nonneg (fun _ => (h.F_pos ..).le) _)

lemma val_mono {k : ℝ} (hg : ∀ j, g j ≤ k * g' j) (τ) : val E u d f g τ ≤ k * val E u d f g' τ := by
  simpa using h.val_le (l := 0) (g'' := 0) (by simpa using hg) τ

lemma lrun_phi : 0 ≤ lrun E.z y (phi E u x d f q) σ := lrun_nonneg h.1 <| h.val_nonneg fun j => by
  --> ⊢ 0 ≤ ↑(E.t (side E d)) ^ j * ↑(rest E u x d f q j)
  have := h.t_pos (side E d)
  --> this : 0 < ↑(E.t (side E d))
  have := (h.2.2 d).2.2.2.2.1
  --> this : 0 ≤ u.r d
  have := Rat.cast_pos.1 (h.G_pos d j)
  --> this : 0 < G E u d j
  have := Rat.cast_pos.1 (h.slow.G_pos d (j + 1))
  --> this : 0 < G E u.slow d (j + 1)
  unfold rest; /-> ⊢ 0 ≤ ↑(E.t (side E d)) ^ j * ↑(if q = true then u.r d ^ j else if (!f) = true then G E u d j else if free x = true then 1 else G E u.slow d (j + 1)) -/ positivity

lemma X_nonneg (σ i) : 0 ≤ X E u σ i := ite_nonneg le_rfl h.lrun_phi

lemma phi_cons (k : b = .e → free x → free y) (τ) : phi E u x d f q (b :: τ) ≤
    old E u x d f q b y * phi E u y (E.step d b) (b = .e) false τ + (if b = .e then toFast E u d f q else 0 : ℝ) * phi E u y d true true τ := by
  obtain hb | rfl := ne_or_eq b .e
  --> hb : b ≠ Letter.e
  · rw [phi, val]; /-> ⊢ (if b = Letter.e then val E u d true (fun j => ↑(E.t (side E d)) ^ (j + 1) * ↑(rest E u x d f q (j + 1))) τ else ↑(E.t (side E d)) ^ 0 * ↑(rest E u x d f q 0) * ↑(u.A d f b) * val E u (E.next d b) false (fun j => ↑(F E u (E.next d b) j)) τ) ≤ … -/ simp [old, hb, phi, Env.step, F, show rest E u y (E.next d b) false false = G E u _ from rfl]
  --> k : Letter.e = Letter.e → free x = true → free y = true
  --> ⊢ phi E u x d f q (Letter.e :: τ) ≤ ↑(old E u x d f q Letter.e y) * phi E u y (E.step d Letter.e) (decide (Letter.e = Letter.e)) false τ + (if Letter.e = Letter.e then ↑(toFast E u d f q) else 0) * phi E u y d true true τ
  refine h.val_le (fun j => ?_) τ
  --> j : ℕ
  --> ⊢ (fun j => ↑(E.t (side E d)) ^ j * ↑(rest E u x d f q j)) (j + 1) ≤ ↑(old E u x d f q Letter.e y) * (↑(E.t (side E (E.step d Letter.e))) ^ j * ↑(rest E u y (E.step d Letter.e) (decide (Letter.e = Letter.e)) false j)) + … * (↑(E.t (side E d)) ^ j * ↑(rest E u y d true true j))
  have := h.t_pos (side E d)
  --> this : 0 < ↑(E.t (side E d))
  have h1 := h.G_add d 1 j.add_one_ne_zero
  --> h1 : ↑(G E u.slow d (1 + (j + 1))) ≤ ↑(G E u.slow d (j + 1))
  have h2 := h.G_add d j one_ne_zero
  --> h2 : ↑(G E u.slow d (j + 1)) ≤ ↑(G E u.slow d 1)
  have h3 := h.G_le d (j + 1)
  --> h3 : ↑(G E u d (j + 1)) ≤ ↑(G E u.slow d (j + 1)) + ↑(u.s d) * ↑(u.r d) ^ (j + 1)
  simp only [rest, old, toFast, Env.step, ↓reduceIte, add_comm 1, pow_succ] at h1 h3 ⊢
  --> h1 : ↑(G E u.slow d (j + 1 + 1)) ≤ ↑(G E u.slow d (j + 1))
  --> h3 : ↑(G E u d (j + 1)) ≤ ↑(G E u.slow d (j + 1)) + ↑(u.s d) * (↑(u.r d) ^ j * ↑(u.r d))  ⊢ (long)
  generalize free x = a, free y = b at k
  --> a b : Bool;  k : Letter.e = Letter.e → a = true → b = true  ⊢ (long)
  cases q <;> cases f <;> cases a <;> cases b <;> simp at k ⊢ <;> field_simp <;> linarith

lemma lrun_cons {k : ℝ} {r : ℚ} (hk : 0 ≤ k) (hr : (0 : ℝ) < r) (l : ∀ τ, φ τ ≤ k * phi E u (st i) (dfa i) (far i) (fast i) τ) :
    lrun E.z (st i) φ (t :: σ) ≤ k * r / S * linR (X E u σ) (rowOf E u t r i) + if t = .e ∧ zero (st i) = .P0p then
      lrun E.z .P0p (fun τ => φ (.e :: τ)) σ - k * toFast E u (dfa i) (far i) (fast i) * lrun E.z .P0p (phi E u .P0p (dfa i) true true) σ
      else 0 := by
  rw [lrun_step, rowOf_eq, rowAt]
  have spec := fun k => succ_spec (x := st i) (t := t) (k := k) h.1
  --> spec : ∀ k ∈ succ E.z (st i) t, 0 ≤ k.1 ∧ k.2.2 ≠ St.P0p ∧ (k.2.1 = Letter.e → free (st i) = true → free k.2.2 = true)
  --> ⊢ (long)
  have := S_pos
  --> this : 0 < ↑S  ⊢ (long)
  generalize succ E.z (st i) t = L at spec
  --> L : List (ℚ × Letter × St)
  --> spec : ∀ k ∈ L, 0 ≤ k.1 ∧ k.2.2 ≠ St.P0p ∧ (k.2.1 = Letter.e → free (st i) = true → free k.2.2 = true)
  --> ⊢ (long)
  induction L with
  | nil =>
    --> spec : ∀ k ∈ [], 0 ≤ k.1 ∧ k.2.2 ≠ St.P0p ∧ (k.2.1 = Letter.e → free (st i) = true → free k.2.2 = true)
    --> ⊢ (long)
    simp [linR, X, code_spec]
    --> ⊢ (if t = Letter.e ∧ zero (st i) = St.P0p then … else 0) ≤ k * ↑r / ↑S * (↑(up (if t = Letter.e ∧ zero (st i) = St.P0p then toFast E u (dfa i) (far i) (fast i) / r else 0)) * …) + if t = Letter.e ∧ zero (st i) = St.P0p then lrun E.z St.P0p (fun τ => φ (Letter.e :: τ)) σ - k * ↑(toFast E u (dfa i) (far i) (fast i)) * lrun E.z St.P0p (phi E u St.P0p (dfa i) true true) σ else 0
    grw [← le_up]
    --> ⊢ … ≤ k * ↑r / ↑S * (↑… * ↑S * …) + …
    · split_ifs <;> apply le_of_eq <;> push_cast <;> field
    --> ⊢ 0 ≤ lrun E.z St.P0p (phi E u St.P0p (dfa i) true true) σ
    · exact h.lrun_phi
  | cons p L ih =>
    --> p : ℚ × Letter × St
    --> spec : ∀ k ∈ p :: L, 0 ≤ k.1 ∧ k.2.2 ≠ St.P0p ∧ (k.2.1 = Letter.e → free (st i) = true → free k.2.2 = true)
    --> ⊢ (long)
    obtain ⟨⟨h1, h2, h3⟩, spec⟩ := List.forall_mem_cons.1 spec
    --> spec : ∀ x ∈ L, 0 ≤ x.1 ∧ x.2.2 ≠ St.P0p ∧ (x.2.1 = Letter.e → free (st i) = true → free x.2.2 = true)
    --> h1 : 0 ≤ p.1;  h2 : p.2.2 ≠ St.P0p;  h3 : p.2.1 = Letter.e → free (st i) = true → free p.2.2 = true
    --> ⊢ (long)
    grw [List.map_cons, List.sum_cons, add_assoc, ih spec, lrun_le h.1 fun τ => l (p.2.1 :: τ), lrun_lin h.1 (h.phi_cons h3)]
    simp only [List.foldr_cons, linR_push, X, code_spec, h2, Bool.not_true, Bool.false_eq_true, false_and, ↓reduceIte]
    grw [← le_up, ← le_up]
    · apply le_of_eq; split_ifs <;> push_cast <;> field
    --> ⊢ 0 ≤ lrun E.z p.2.2 (phi E u p.2.2 (dfa i) true true) σ
    all_goals exact h.lrun_phi

lemma X_cons (ht : t ≠ .e) : S * X E u (t :: σ) i ≤ linR (X E u σ) (rowOf E u t 1 i) := by
  rw [← le_inv_mul_iff₀ S_pos]
  --> ⊢ X E u (t :: σ) i ≤ (↑S)⁻¹ * linR (X E u σ) (rowOf E u t 1 i)
  simpa [ht, X] using h.lrun_cons (t := t) (σ := σ) (i := i) (r := 1) zero_le_one (by simp) fun _ => (one_mul _).ge

omit h in
lemma X_nil : S * (2 * X E u [] i) ≤ last E u i := by
  grw [last, ← le_up]
  --> ⊢ ↑S * (2 * X E u [] i) ≤ ↑(if st i = St.R0r then 2 * rest E u St.R0r (dfa i) (far i) (fast i) 0 * u.A (dfa i) (far i) Letter.e else 0) * ↑S
  by_cases k : st i = .R0r
  --> k : st i = St.R0r
  · simp [X, k, lrun, run, zero, St.contact, phi, val]; /-> ⊢ ↑S * (2 * (↑(rest E u St.R0r (dfa i) (far i) (fast i) 0) * ↑(u.A (dfa i) (far i) Letter.e))) ≤ 2 * ↑(rest E u St.R0r (dfa i) (far i) (fast i) 0) * ↑(u.A (dfa i) (far i) Letter.e) * ↑S -/ linarith
  --> k : ¬st i = St.R0r
  · have : zero (st i) ≠ .R0r := by revert k; /-> ⊢ ¬st i = St.R0r → zero (st i) ≠ St.R0r -/ cases st i <;> decide
    simp [X, k, lrun, run, this]

lemma X_e (s) : X E u (.e :: σ) i ≤
    E.t s / S * linR (X E u σ) (rowOf E u .e (E.t s) i) + if enters i then stay E u (dfa i) 1 σ else 0 := by
  have := h.t_pos s
  --> this : 0 < ↑(E.t s)
  rw [X]
  --> ⊢ (if st i = St.P0p ∧ (!fast i) = true ∧ (Letter.e :: σ).head? = some Letter.e then 0 else lrun E.z (st i) (phi E u (st i) (dfa i) (far i) (fast i)) (Letter.e :: σ)) ≤ …
  split
  --> h✝ : st i = St.P0p ∧ (!fast i) = true ∧ (Letter.e :: σ).head? = some Letter.e
  --> ⊢ 0 ≤ ↑(E.t s) / ↑S * linR (X E u σ) (rowOf E u Letter.e (E.t s) i) + if enters i = true then stay E u (dfa i) 1 σ else 0
  · simp_all [enters]
    --> this : 0 < E.t s;  h✝ : st i = St.P0p ∧ fast i = false
    --> ⊢ 0 ≤ ↑(E.t s) / ↑S * linR (X E u σ) (rowOf E u Letter.e (E.t s) i)
    exact mul_nonneg (by positivity) (linR_nonneg (h.X_nonneg σ) _)
  --> h✝ : ¬(st i = St.P0p ∧ (!fast i) = true ∧ (Letter.e :: σ).head? = some Letter.e)
  --> ⊢ lrun E.z (st i) (phi E u (st i) (dfa i) (far i) (fast i)) (Letter.e :: σ) ≤ ↑(E.t s) / ↑S * linR (X E u σ) (rowOf E u Letter.e (E.t s) i) + if enters i = true then stay E u (dfa i) 1 σ else 0
  grw [h.lrun_cons zero_le_one this fun _ => (one_mul _).ge, one_mul, one_mul, add_le_add_iff_left]
  --> ⊢ (if Letter.e = Letter.e ∧ zero (st i) = St.P0p then lrun E.z St.P0p (fun τ => phi E u (st i) (dfa i) (far i) (fast i) (Letter.e :: τ)) σ - ↑(toFast E u (dfa i) (far i) (fast i)) * lrun E.z St.P0p (phi E u St.P0p (dfa i) true true) σ else 0) ≤ …
  have e : zero (st i) = .P0p ↔ st i = .P0p ∨ st i = .Pcp := by cases st i <;> decide
  split; swap
  --> h✝ : ¬(Letter.e = Letter.e ∧ zero (st i) = St.P0p)
  --> ⊢ 0 ≤ if enters i = true then stay E u (dfa i) 1 σ else 0
  · simp_all [enters]
  --> h✝ : Letter.e = Letter.e ∧ zero (st i) = St.P0p
  --> ⊢ lrun E.z St.P0p (fun τ => phi E u (st i) (dfa i) (far i) (fast i) (Letter.e :: τ)) σ - ↑(toFast E u (dfa i) (far i) (fast i)) * lrun E.z St.P0p (phi E u St.P0p (dfa i) true true) σ ≤ if enters i = true then stay E u (dfa i) 1 σ else 0
  grw [lrun_lin h.1 (h.phi_cons (b := .e) fun _ => id), if_pos rfl, show phi E u (st i) _ true true = phi E u .P0p _ true true from rfl,
    add_sub_cancel_right]
  --> ⊢ ↑(old E u (st i) (dfa i) (far i) (fast i) Letter.e (st i)) * lrun E.z St.P0p (phi E u (st i) (E.step (dfa i) Letter.e) (decide (Letter.e = Letter.e)) false) σ ≤ …
  cases q : fast i; swap
  --> q : fast i = true  ⊢ ↑(old E u (st i) (dfa i) (far i) true Letter.e (st i)) * … ≤ …
  · simp [old, enters, q]
  --> q : fast i = false  ⊢ ↑(old E u (st i) (dfa i) (far i) false Letter.e (st i)) * … ≤ …
  have := h.t_pos (side E (dfa i))
  --> this : 0 < ↑(E.t (side E (dfa i)))
  simp [old, enters, q, show st i = .Pcp by simp_all, free, Env.step, ← le_inv_mul_iff₀ this]
  --> ⊢ lrun E.z St.P0p (phi E u St.Pcp (dfa i) true false) σ ≤ (↑(E.t (side E (dfa i))))⁻¹ * stay E u (dfa i) 1 σ
  exact lrun_le h.1 (h.val_mono fun j => le_of_eq (by simp [rest, free, F]; /-> j : ℕ  ⊢ ↑(E.t (side E (dfa i))) ^ j * ↑(G E u.slow (dfa i) (j + 1)) = (↑(E.t (side E (dfa i))))⁻¹ * (↑(E.t (side E (dfa i))) ^ (j + 1) * ↑(G E u.slow (dfa i) (j + 1))) -/ field))

lemma later_le (l : m ≠ 0) (τ) : later E u d m τ ≤ F E u.slow d m * phi E u .P0p d true false τ := h.val_mono (fun j => by
  --> ⊢ ↑(F E u.slow d (j + m)) ≤ ↑(F E u.slow d m) * (↑(E.t (side E d)) ^ j * ↑(rest E u St.P0p d true false j))
  have := h.t_pos (side E d)
  --> this : 0 < ↑(E.t (side E d))
  simp [F, rest, free]; grw [h.G_add d j l]; exact le_of_eq (by ring)) τ

lemma stay_le (l : m ≠ 0) (k : σ.head? ≠ some .e) : stay E u (dfa i) m σ ≤ F E u.slow (dfa i) m * X E u σ (exit n i) := by
  simp only [X, exit, code_spec, k, and_false, ↓reduceIte]
  --> ⊢ stay E u (dfa i) m σ ≤ ↑(F E u.slow (dfa i) m) * lrun E.z St.P0p (phi E u St.P0p (dfa i) true false) σ
  exact lrun_le h.1 (h.later_le l)

lemma stay_e (s) (l : m ≠ 0) : stay E u (dfa i) m (.e :: σ) ≤
    F E u.slow (dfa i) m * E.t s / S * linR (X E u σ) (rowOf E u .e (E.t s) (exit n i)) + stay E u (dfa i) (m + 1) σ := by
  have := h.lrun_cons (i := exit n i) (t := .e) (σ := σ) (φ := later E u (dfa i) m) (h.slow.F_pos (dfa i) m).le (h.t_pos s)
  simp only [exit, code_spec] at this
  simpa [stay, later, toFast, zero, val, add_assoc, add_comm 1 m, exit] using this (h.later_le l)

end AutOK
end
end Poly.Apr
end

section -- Apriori.Chain
/-! Runs of `e`: the soundness of `checkSide`. -/

namespace Poly.Apr
open Gap Finset
noncomputable section

/-! ### The convolution of two sequences that decay like `1 / k²` -/

section
variable {D L m k : ℕ} {a b : ℕ → ℝ} {U V : ℝ}

def share (D : ℕ) (a : ℕ → ℝ) (U : ℝ) (k : ℕ) : ℝ := if k ≤ D then stretch D k * a k else 2 * U / k ^ 2

lemma sum_share (hD : 0 < D) (hU : 0 ≤ U) (l : D ≤ L) :
    ∑ k ∈ range (L + 1), share D a U k ≤ ∑ k ∈ range (D + 1), stretch D k * a k + 2 * U / D := by
  refine le_of_add_le_of_nonneg_left (b := 2 * U / L) ?_ (by positivity)
  --> ⊢ ∑ k ∈ range (L + 1), share D a U k + 2 * U / ↑L ≤ ∑ k ∈ range (D + 1), ↑(stretch D k) * a k + 2 * U / ↑D
  induction L, l using Nat.le_induction with
  --> ⊢ ∑ k ∈ range (D + 1), share D a U k + 2 * U / ↑D ≤ ∑ k ∈ range (D + 1), ↑(stretch D k) * a k + 2 * U / ↑D
  | base => gcongr with k hk; /-> k : ℕ;  hk : k ∈ range (D + 1)  ⊢ share D a U k ≤ ↑(stretch D k) * a k -/ exact (if_pos (mem_range_succ_iff.1 hk)).le
  | succ L l ih =>
    --> ih : ∑ k ∈ range (L + 1), share D a U k + 2 * U / ↑L ≤ ∑ k ∈ range (D + 1), ↑(stretch D k) * a k + 2 * U / ↑D
    --> ⊢ ∑ k ∈ range (L + 1 + 1), share D a U k + 2 * U / ↑(L + 1) ≤ …
    have : 0 < L := by omega
    grw [← ih, sum_range_succ, add_assoc, add_le_add_iff_left, share, if_neg (by omega)]
    --> ⊢ 2 * U / ↑(L + 1) ^ 2 + 2 * U / ↑(L + 1) ≤ 2 * U / ↑L
    push_cast; field_simp; /-> ⊢ U * ↑L * (1 + (↑L + 1)) ≤ U * (↑L + 1) ^ 2 -/ linarith

lemma le_share (hD : 0 < D) (l : 2 * D < m + k) (hU : 0 ≤ U) (hV : 0 ≤ V) (ha : 0 ≤ a m) (hb : 0 ≤ b k)
    (la : D < m → m ^ 2 * a m ≤ U) (lb : D < k → k ^ 2 * b k ≤ V) :
    (m + k) ^ 2 * (a m * b k) ≤ U * share D b V k + V * share D a U m := by
  wlog o : k ≤ m
  --> this : ∀ {D m k : ℕ} {a b : ℕ → ℝ} {U V : ℝ}, 0 < D → 2 * D < m + k → 0 ≤ U → 0 ≤ V → 0 ≤ a m → 0 ≤ b k → (D < m → ↑m ^ 2 * a m ≤ U) → (D < k → ↑k ^ 2 * b k ≤ V) → k ≤ m → (↑m + ↑k) ^ 2 * (a m * b k) ≤ U * share D b V k + V * share D a U m
  --> o : ¬k ≤ m
  · linarith [this hD (by omega) hV hU hb ha lb la (by omega)]
  --> o : k ≤ m
  have hm : D < m := by omega
  rw [share, share, if_neg hm.not_ge]
  --> ⊢ (↑m + ↑k) ^ 2 * (a m * b k) ≤ (U * if k ≤ D then ↑(stretch D k) * b k else 2 * V / ↑k ^ 2) + V * (2 * U / ↑m ^ 2)
  split_ifs with hk
  --> hk : k ≤ D  ⊢ (↑m + ↑k) ^ 2 * (a m * b k) ≤ U * (↑(stretch D k) * b k) + V * (2 * U / ↑m ^ 2)
  · refine le_add_of_le_of_nonneg ?_ (by positivity)
    --> ⊢ (↑m + ↑k) ^ 2 * (a m * b k) ≤ U * (↑(stretch D k) * b k)
    have : (m + k : ℝ) ≤ m * (2 * D / (2 * D - k)) := by
      rify at l hk hD
      --> l : 2 * ↑D < ↑m + ↑k;  hk : ↑k ≤ ↑D;  hD : 0 < ↑D
      rw [← mul_div_assoc, le_div_iff₀ (by linarith)]
      --> ⊢ (↑m + ↑k) * (2 * ↑D - ↑k) ≤ ↑m * (2 * ↑D)
      linarith [mul_le_mul_of_nonneg_left l.le k.cast_nonneg]
    push_cast [stretch]
    --> ⊢ (↑m + ↑k) ^ 2 * (a m * b k) ≤ U * ((2 * ↑D / (2 * ↑D - ↑k)) ^ 2 * b k)
    grw [← la hm, this]; /-> ⊢ (↑m * (2 * ↑D / (2 * ↑D - ↑k))) ^ 2 * (a m * b k) ≤ ↑m ^ 2 * a m * ((2 * ↑D / (2 * ↑D - ↑k)) ^ 2 * b k) -/ exact le_of_eq (by ring)
  --> hk : ¬k ≤ D  ⊢ (↑m + ↑k) ^ 2 * (a m * b k) ≤ U * (2 * V / ↑k ^ 2) + V * (2 * U / ↑m ^ 2)
  · have : 0 < m := by omega
    have : 0 < k := by omega
    grw [← la hm, ← lb (by omega), add_sq_le]; /-> ⊢ 2 * (↑m ^ 2 + ↑k ^ 2) * (a m * b k) ≤ ↑m ^ 2 * a m * (2 * (↑k ^ 2 * b k) / ↑k ^ 2) + ↑k ^ 2 * b k * (2 * (↑m ^ 2 * a m) / ↑m ^ 2) -/ exact le_of_eq (by field_simp)

lemma conv_tail (hD : 0 < D) (l : 2 * D < L) (hU : 0 ≤ U) (hV : 0 ≤ V) (ha : ∀ m, 0 ≤ a m) (hb : ∀ k, 0 ≤ b k)
    (la : ∀ m, D < m → m ^ 2 * a m ≤ U) (lb : ∀ k < L, D < k → k ^ 2 * b k ≤ V) :
    L ^ 2 * ∑ k ∈ range L, a (L - k) * b k ≤ U * ∑ k ∈ range (D + 1), stretch D k * b k +
      V * (∑ k ∈ range (D + 1), stretch D k * a k + 4 * U / D) := by
  have pos {a U k} (_ : 0 ≤ U) (_ : 0 ≤ a k) : 0 ≤ share D a U k := by unfold share stretch; /-> ⊢ 0 ≤ if k ≤ D then ↑((2 * ↑D / (2 * ↑D - ↑k)) ^ 2) * a k else 2 * U / ↑k ^ 2 -/ positivity
  have h1 := sum_share (a := a) (L := L) hD hU (by omega)
  --> h1 : ∑ k ∈ range (L + 1), share D a U k ≤ ∑ k ∈ range (D + 1), ↑(stretch D k) * a k + 2 * U / ↑D
  have h2 := sum_share (a := b) (L := L) hD hV (by omega)
  --> h2 : ∑ k ∈ range (L + 1), share D b V k ≤ ∑ k ∈ range (D + 1), ↑(stretch D k) * b k + 2 * V / ↑D
  rw [← sum_flip] at h1
  --> h1 : ∑ r ∈ range (L + 1), share D a U (L - r) ≤ ∑ k ∈ range (D + 1), ↑(stretch D k) * a k + 2 * U / ↑D
  grw [sum_range_succ, ← pos hU (ha (L - L)), add_zero] at h1
  --> h1 : ∑ x ∈ range L, share D a U (L - x) ≤ ∑ k ∈ range (D + 1), ↑(stretch D k) * a k + 2 * U / ↑D
  grw [sum_range_succ, ← pos hV (hb L), add_zero] at h2
  --> h2 : ∑ x ∈ range L, share D b V x ≤ ∑ k ∈ range (D + 1), ↑(stretch D k) * b k + 2 * V / ↑D
  rw [mul_sum]
  --> ⊢ ∑ i ∈ range L, ↑L ^ 2 * (a (L - i) * b i) ≤ …
  refine (sum_le_sum (g := fun k => U * share D b V k + V * share D a U (L - k)) fun k hk => ?_).trans ?_
  --> k : ℕ;  hk : k ∈ range L  ⊢ ↑L ^ 2 * (a (L - k) * b k) ≤ U * share D b V k + V * share D a U (L - k)
  · rw [mem_range] at hk
    --> hk : k < L
    simpa [hk.le] using le_share hD (by omega) hU hV (ha (L - k)) (hb k) (la _) (lb k hk)
  --> ⊢ ∑ i ∈ range L, (U * share D b V i + V * share D a U (L - i)) ≤ …
  · grw [sum_add_distrib, ← mul_sum, ← mul_sum, h1, h2]; /-> ⊢ U * (… + 2 * V / ↑D) + V * (… + 2 * U / ↑D) ≤ U * ∑ k ∈ range (D + 1), ↑(stretch D k) * b k + V * (∑ k ∈ range (D + 1), ↑(stretch D k) * a k + 4 * U / ↑D) -/ exact le_of_eq (by ring)
end

variable {n : ℕ} (E : Env n) (u : Aut n) (s : Side) (σ : Word)

def lanesOf (j : ℕ) : NNReal := (X E u σ (E.atom j)).toNNReal

/-- What `hist` computes, without its rounding. -/
def chain : ℕ → ℕ → ℝ
  | 0, i => S * X E u σ i
  | ℓ + 1, i => linR (chain ℓ) (rowOf E u .e (E.t s) i) / S +
    if enters i then ∑ k : Fin (ℓ + 1), G E u.slow (dfa i) (ℓ + 1 - k) * chain k (exit n i) else 0

def Closed : Prop := ∀ i, ok E s i → (∀ k ∈ rowOf E u .e (E.t s) i, k.2 ≠ 0 → ok E s k.1) ∧ (enters i → ok E s (exit n i))

variable {E u s σ} {v : Aut n} {c : Step n} {ℓ m i : ℕ} {d : Fin (n + 1)}

lemma chain_succ : chain E u s σ (ℓ + 1) i = linR (chain E u s σ ℓ) (rowOf E u .e (E.t s) i) / S +
    if enters i then ∑ k ∈ range (ℓ + 1), G E u.slow (dfa i) (ℓ + 1 - k) * chain E u s σ k (exit n i) else 0 := by
  rw [chain, sum_range]

lemma of_allAtoms {p} (h : allAtoms E s p) (k : ok E s i) : p i := by
  have : E.lane i < E.lanes ∧ E.atom (E.lane i) = i := by simp_all [ok, known]
  refine List.all_eq_true.1 ((allIn_eq ..).symm.trans h) i ?_
  --> ⊢ i ∈ atoms E s
  obtain ⟨l, e⟩ := this
  --> l : E.lane i < E.lanes;  e : E.atom (E.lane i) = i
  unfold atoms; generalize E.lanes = m at l
  --> m : ℕ;  l : E.lane i < m
  --> ⊢ i ∈ Nat.rec [] (fun j r => force (E.atom j) fun i => sel (ok E s i) (i :: r) r) m
  induction l
  --> ⊢ i ∈ Nat.rec [] (fun j r => force (E.atom j) fun i => sel (ok E s i) (i :: r) r) (E.lane i).succ
  · simp [e, k]
  --> a✝ : (E.lane i).succ.le m✝
  --> a_ih✝ : i ∈ Nat.rec [] (fun j r => force (E.atom j) fun i => sel (ok E s i) (i :: r) r) m✝
  --> ⊢ i ∈ Nat.rec [] (fun j r => force (E.atom j) fun i => sel (ok E s i) (i :: r) r) m✝.succ
  · simp only [force_eq, sel_eq] at *; /-> a_ih✝ : i ∈ Nat.rec [] (fun j r => if ok E s (E.atom j) = true then E.atom j :: r else r) m✝  ⊢ i ∈ if ok E s (E.atom m✝) = true then E.atom m✝ :: Nat.rec [] (fun j r => if ok E s (E.atom j) = true then E.atom j :: r else r) m✝ else Nat.rec [] (fun j r => if ok E s (E.atom j) = true then E.atom j :: r else r) m✝ -/ split <;> simp [*]

lemma ok_enters (k : ok E s i) (l : enters i) : side E (dfa i) = s ∧ s = .P := by
  change sel ((st i).top = s) _ _ = true at k
  --> k : sel (decide ((st i).top = s)) (sel (known E i) (sel (enters i) (decide (side E (dfa i) = Side.P)) true) false) false = true
  simp_all [enters, St.top]

lemma boxOf_eq (k) : boxOf E c d k i = bif ok E (side E d) i && E.near d i then pack E (items (c.box d i k)) else inf E.lanes := by
  rw [boxOf, sel_eq, linItems_eq, Bool.cond_eq_ite, pack]

lemma tailConv_eq (D o) : tailConv E u c s D o = sumN (D + 1) (fun k => up (G E u.slow (dfa o) D * D ^ 2 * stretch D k) * hist E u s k k o) +
    (sumN (D + 1) (fun k => up (stretch D k * if k = 0 then 0 else G E u.slow (dfa o) k)) + up (4 * G E u.slow (dfa o) D * D)) * pack E (c.P o) := by
  simp only [tailConv, up, Fr.up_eq_ceil, sel_eq, decide_eq_true_eq, Fr.val_mul, Fr.val_of, Fr.val_ite, val_G', abs_mul, apply_ite abs]

namespace AutOK
variable (h : AutOK E u)
include h

lemma val_unit (σ i) : Val E.lanes (lanesOf E u σ) (unit E i) (X E u σ i) := by
  unfold unit
  --> ⊢ Val E.lanes (lanesOf E u σ) (sel (known E i) ((B.pow (E.lane i)).add (B ^ E.lanes)) (inf E.lanes)) (X E u σ i)
  cases k : known E i
  --> k : known E i = false
  --> ⊢ Val E.lanes (lanesOf E u σ) (sel false ((B.pow (E.lane i)).add (B ^ E.lanes)) (inf E.lanes)) (X E u σ i)
  · exact val_inf
  --> k : known E i = true
  --> ⊢ Val E.lanes (lanesOf E u σ) (sel true ((B.pow (E.lane i)).add (B ^ E.lanes)) (inf E.lanes)) (X E u σ i)
  simp [known] at k
  --> k : E.lane i < E.lanes ∧ E.atom (E.lane i) = i
  exact fun _ => ⟨1, by simpa [lanesOf, k, h.X_nonneg] using lanes_unit (x := lanesOf E u σ) k.1⟩

lemma val_pack (σ y) : Val E.lanes (lanesOf E u σ) (pack E y) (linR (X E u σ) y) := val_lin (h.val_unit σ) y

lemma chain_nonneg (s σ ℓ i) : 0 ≤ chain E u s σ ℓ i := by
  induction ℓ using Nat.case_strong_induction_on generalizing i with
  --> ⊢ 0 ≤ chain E u s σ 0 i
  | hz => rw [chain]; /-> ⊢ 0 ≤ ↑S * X E u σ i -/ exact mul_nonneg S_pos.le (h.X_nonneg ..)
  | hi ℓ ih =>
    --> ih : ∀ m ≤ ℓ, ∀ (i : ℕ), 0 ≤ chain E u s σ m i  ⊢ 0 ≤ chain E u s σ (ℓ + 1) i
    rw [chain]
    --> ⊢ 0 ≤ linR (chain E u s σ ℓ) (rowOf E u Letter.e (E.t s) i) / ↑S + if enters i = true then ∑ k, ↑(G E u.slow (dfa i) (ℓ + 1 - ↑k)) * chain E u s σ (↑k) (exit n i) else 0
    exact add_nonneg (div_nonneg (linR_nonneg (ih ℓ le_rfl) _) S_pos.le)
      (ite_nonneg (sum_nonneg fun k _ => mul_nonneg (h.slow.G_pos ..).le (ih _ k.is_le _)) le_rfl)

lemma le_chain (cl : Closed E u s) (hσ : σ.head? ≠ some .e) (ℓ) (k : ok E s i) :
    X E u (.replicate ℓ .e ++ σ) i ≤ E.t s ^ ℓ / S * chain E u s σ ℓ i ∧ (enters i → ∀ m ≠ 0,
      stay E u (dfa i) m (.replicate ℓ .e ++ σ) ≤
        E.t s ^ (ℓ + m) / S * ∑ k ∈ range (ℓ + 1), G E u.slow (dfa i) (ℓ + m - k) * chain E u s σ k (exit n i)) := by
  have := S_pos
  --> this : 0 < ↑S
  have := h.t_pos s
  --> this : 0 < ↑(E.t s)
  induction ℓ generalizing i with
  | zero =>
    --> ⊢ X E u (List.replicate 0 Letter.e ++ σ) i ≤ ↑(E.t s) ^ 0 / ↑S * chain E u s σ 0 i ∧ (enters i = true → ∀ (m : ℕ), m ≠ 0 → stay E u (dfa i) m (List.replicate 0 Letter.e ++ σ) ≤ ↑(E.t s) ^ (0 + m) / ↑S * ∑ k ∈ range (0 + 1), ↑(G E u.slow (dfa i) (0 + m - k)) * chain E u s σ k (exit n i))
    refine ⟨by simp [chain, S_pos.ne'], fun e m hm => (h.stay_le hm hσ).trans_eq ?_⟩
    --> e : enters i = true;  m : ℕ;  hm : m ≠ 0  ⊢ ↑(F E u.slow (dfa i) m) * X E u σ (exit n i) = …
    simp [chain, F, (ok_enters k e).1]; /-> ⊢ ↑(E.t s) ^ m * ↑(G E u.slow (dfa i) m) * X E u σ (exit n i) = ↑(E.t s) ^ m / ↑S * (↑(G E u.slow (dfa i) m) * (↑S * X E u σ (exit n i))) -/ field_simp
  | succ ℓ ih =>
    --> ih : ∀ {i : ℕ}, ok E s i = true → X E u (List.replicate ℓ Letter.e ++ σ) i ≤ ↑(E.t s) ^ ℓ / ↑S * chain E u s σ ℓ i ∧ (enters i = true → ∀ (m : ℕ), m ≠ 0 → stay E u (dfa i) m (List.replicate ℓ Letter.e ++ σ) ≤ ↑(E.t s) ^ (ℓ + m) / ↑S * ∑ k ∈ range (ℓ + 1), ↑(G E u.slow (dfa i) (ℓ + m - k)) * chain E u s σ k (exit n i))
    --> ⊢ X E u (List.replicate (ℓ + 1) Letter.e ++ σ) i ≤ ↑(E.t s) ^ (ℓ + 1) / ↑S * chain E u s σ (ℓ + 1) i ∧ (enters i = true → ∀ (m : ℕ), m ≠ 0 → stay E u (dfa i) m (List.replicate (ℓ + 1) Letter.e ++ σ) ≤ ↑(E.t s) ^ (ℓ + 1 + m) / ↑S * ∑ k ∈ range (ℓ + 1 + 1), ↑(G E u.slow (dfa i) (ℓ + 1 + m - k)) * chain E u s σ k (exit n i))
    have row {i} (k : ok E s i) := (linR_mono fun p a b => (ih ((cl i k).1 p a b)).1).trans_eq
      (linR_mul (E.t s ^ ℓ / S) (chain E u s σ ℓ) _)
    --> row : ∀ {i : ℕ}, ok E s i = true → linR (X E u (List.replicate ℓ Letter.e ++ σ)) (rowOf E u Letter.e (E.t s) i) ≤ ↑(E.t s) ^ ℓ / ↑S * linR (chain E u s σ ℓ) (rowOf E u Letter.e (E.t s) i)
    rw [List.replicate_succ, List.cons_append]
    --> ⊢ X E u (Letter.e :: (List.replicate ℓ Letter.e ++ σ)) i ≤ … ∧ (enters i = true → ∀ (m : ℕ), m ≠ 0 → stay E u (dfa i) m (Letter.e :: (List.replicate ℓ Letter.e ++ σ)) ≤ …)
    refine ⟨?_, fun e m hm => ?_⟩
    --> ⊢ X E u (Letter.e :: (List.replicate ℓ Letter.e ++ σ)) i ≤ ↑(E.t s) ^ (ℓ + 1) / ↑S * chain E u s σ (ℓ + 1) i
    · grw [h.X_e s, row k, chain_succ]
      --> ⊢ (↑(E.t s) / ↑S * (↑(E.t s) ^ ℓ / ↑S * linR (chain E u s σ ℓ) (rowOf E u Letter.e (E.t s) i)) + if enters i = true then stay E u (dfa i) 1 (List.replicate ℓ Letter.e ++ σ) else 0) ≤ ↑(E.t s) ^ (ℓ + 1) / ↑S * (linR (chain E u s σ ℓ) (rowOf E u Letter.e (E.t s) i) / ↑S + if enters i = true then ∑ k ∈ range (ℓ + 1), ↑(G E u.slow (dfa i) (ℓ + 1 - k)) * chain E u s σ k (exit n i) else 0)
      split_ifs with e
      --> e : enters i = true  ⊢ … + … ≤ ↑(E.t s) ^ (ℓ + 1) / ↑S * (… + …)
      · grw [(ih k).2 e 1 (by simp)]; /-> ⊢ … + ↑(E.t s) ^ (ℓ + 1) / ↑S * … ≤ ↑(E.t s) ^ (ℓ + 1) / ↑S * (linR (chain E u s σ ℓ) (rowOf E u Letter.e (E.t s) i) / ↑S + ∑ k ∈ range (ℓ + 1), ↑(G E u.slow (dfa i) (ℓ + 1 - k)) * chain E u s σ k (exit n i)) -/ exact le_of_eq (by ring)
      --> e : ¬enters i = true  ⊢ … + 0 ≤ ↑(E.t s) ^ (ℓ + 1) / ↑S * (… + 0)
      · exact le_of_eq (by ring)
    --> e : enters i = true;  m : ℕ;  hm : m ≠ 0
    --> ⊢ stay E u (dfa i) m (Letter.e :: (List.replicate ℓ Letter.e ++ σ)) ≤ ↑(E.t s) ^ (ℓ + 1 + m) / ↑S * ∑ k ∈ range (ℓ + 1 + 1), ↑(G E u.slow (dfa i) (ℓ + 1 + m - k)) * chain E u s σ k (exit n i)
    · have := h.slow.F_pos (dfa i) m
      --> this : 0 < ↑(F E u.slow (dfa i) m)
      grw [h.stay_e s hm, row ((cl i k).2 e), (ih k).2 e _ (by simp), sum_range_succ _ (ℓ + 1), chain_succ,
        if_neg (by simp [enters, exit, code_spec]), F, (ok_enters k e).1, Nat.add_sub_cancel_left,
        show ℓ + (m + 1) = ℓ + 1 + m by omega]
      --> ⊢ ↑(E.t s ^ m * G E u.slow (dfa i) m) * ↑(E.t s) / ↑S * (↑(E.t s) ^ ℓ / ↑S * linR (chain E u s σ ℓ) (rowOf E u Letter.e (E.t s) (exit n i))) + ↑(E.t s) ^ (ℓ + 1 + m) / ↑S * ∑ k ∈ range (ℓ + 1), … ≤ ↑(E.t s) ^ (ℓ + 1 + m) / ↑S * (∑ x ∈ range (ℓ + 1), ↑(G E u.slow (dfa i) (ℓ + 1 + m - x)) * chain E u s σ x (exit n i) + ↑(G E u.slow (dfa i) m) * (linR (chain E u s σ ℓ) (rowOf E u Letter.e (E.t s) (exit n i)) / ↑S + 0))
      exact le_of_eq (by push_cast; /-> ⊢ ↑(E.t s) ^ m * ↑(G E u.slow (dfa i) m) * ↑(E.t s) / ↑S * … + … = ↑(E.t s) ^ (ℓ + 1 + m) / ↑S * (∑ k ∈ range (ℓ + 1), ↑(G E u.slow (dfa i) (ℓ + 1 + m - k)) * chain E u s σ k (exit n i) + …) -/ ring)

lemma ub_hist (s σ) (l : m ≤ ℓ) (i) : Ub E.lanes (lanesOf E u σ) (hist E u s ℓ m i) (chain E u s σ m i) := by
  induction ℓ generalizing m i with
  --> l : m ≤ 0  ⊢ Ub E.lanes (lanesOf E u σ) (hist E u s 0 m i) (chain E u s σ m i)
  | zero => rw [Nat.le_zero.1 l, chain]; /-> ⊢ Ub E.lanes (lanesOf E u σ) (hist E u s 0 0 i) (↑S * X E u σ i) -/ exact ((h.val_unit σ i).mul S).ub
  | succ ℓ ih =>
    --> ih : ∀ {m : ℕ}, m ≤ ℓ → ∀ (i : ℕ), Ub E.lanes (lanesOf E u σ) (hist E u s ℓ m i) (chain E u s σ m i)
    --> l : m ≤ ℓ + 1  ⊢ Ub E.lanes (lanesOf E u σ) (hist E u s (ℓ + 1) m i) (chain E u s σ m i)
    change Ub _ _ (sel (m.ble ℓ) (hist E u s ℓ m i) (histLast E u s ℓ (hist E u s ℓ) i)) _
    --> ⊢ Ub E.lanes (lanesOf E u σ) (sel (m.ble ℓ) (hist E u s ℓ m i) (histLast E u s ℓ (hist E u s ℓ) i)) (chain E u s σ m i)
    unfold histLast
    --> ⊢ Ub E.lanes (lanesOf E u σ) (sel (m.ble ℓ) (hist E u s ℓ m i) (sel (ok E s i) ((scale E.lanes (histNew E u s ℓ (hist E u s ℓ) i)).add 0) (inf E.lanes))) (chain E u s σ m i)
    cases k : m.ble ℓ; swap
    --> k : m.ble ℓ = true  ⊢ Ub E.lanes (lanesOf E u σ) (sel true (hist E u s ℓ m i) …) (chain E u s σ m i)
    · exact ih (by simpa using k) i
    --> k : m.ble ℓ = false
    --> ⊢ Ub E.lanes (lanesOf E u σ) (sel false (hist E u s ℓ m i) …) (chain E u s σ m i)
    obtain rfl : m = ℓ + 1 := by simp [← Bool.not_eq_true] at k; /-> k : ℓ < m -/ omega
    --> ⊢ Ub E.lanes (lanesOf E u σ) (sel false (hist E u s ℓ (ℓ + 1) i) …) (chain E u s σ (ℓ + 1) i)
    cases ok E s i
    --> ⊢ Ub E.lanes (lanesOf E u σ) (sel false (hist E u s ℓ (ℓ + 1) i) (sel false … (inf E.lanes))) (chain E u s σ (ℓ + 1) i)
    · exact val_inf.ub
    --> ⊢ Ub E.lanes (lanesOf E u σ) (sel false (hist E u s ℓ (ℓ + 1) i) (sel true … (inf E.lanes))) (chain E u s σ (ℓ + 1) i)
    refine Ub.scale ?_
    --> ⊢ Ub E.lanes (lanesOf E u σ) (histNew E u s ℓ (hist E u s ℓ) i) (↑S * chain E u s σ (ℓ + 1) i)
    rw [chain_succ, mul_add, mul_div_cancel₀ _ S_pos.ne']
    --> ⊢ Ub E.lanes (lanesOf E u σ) (histNew E u s ℓ (hist E u s ℓ) i) (linR (chain E u s σ ℓ) (rowOf E u Letter.e (E.t s) i) + ↑S * if enters i = true then ∑ k ∈ range (ℓ + 1), ↑(G E u.slow (dfa i) (ℓ + 1 - k)) * chain E u s σ k (exit n i) else 0)
    refine (ub_lin (ih le_rfl) _).add ?_
    --> ⊢ Ub E.lanes (lanesOf E u σ) (sel (enters i) (force (exit n i) fun o => (conv E u ℓ o (hist E u s ℓ)).add 0) 0) (↑S * …)
    cases enters i
    --> ⊢ Ub E.lanes (lanesOf E u σ) (sel false … 0) (↑S * if false = true then … else 0)
    · simpa using val_zero.ub
    --> ⊢ Ub E.lanes (lanesOf E u σ) (sel true … 0) (↑S * if true = true then … else 0)
    rw [if_pos rfl, mul_sum]
    --> ⊢ Ub E.lanes (lanesOf E u σ) … (∑ i_1 ∈ range (ℓ + 1), ↑S * (↑(G E u.slow (dfa i) (ℓ + 1 - i_1)) * chain E u s σ i_1 (exit n i)))
    refine ub_sum fun k hk => ((ih (Nat.le_of_lt_succ hk) (exit n i)).mul (upG E u (exit n i) (ℓ + 1 - k))).mono ?_
    --> k : ℕ;  hk : k < ℓ.succ
    --> ⊢ ↑S * (↑(G E u.slow (dfa i) (ℓ + 1 - k)) * chain E u s σ k (exit n i)) ≤ ↑(upG E u (exit n i) (ℓ + 1 - k)) * chain E u s σ k (exit n i)
    grw [upG, Fr.up_eq val_G', dfa_exit, ← le_up]
    --> ⊢ … ≤ ↑(G E u.slow (dfa i) (ℓ + 1 - k)) * ↑S * chain E u s σ k (exit n i)
    exacts [le_of_eq (by ring), h.chain_nonneg ..]

lemma ub_tailConv (hs : side E (dfa i) = .P) (l : 2 * E.D .P < ℓ) {o} (e : (dfa o : Fin (n + 1)) = dfa i)
    (ih : ∀ k < ℓ, E.D .P < k → k ^ 2 * chain E u .P σ k o ≤ linR (X E u σ) (c.P o)) :
    Ub E.lanes (lanesOf E u σ) (tailConv E u c .P (E.D .P) o)
      (S * (ℓ ^ 2 * ∑ k ∈ range ℓ, G E u.slow (dfa i) (ℓ - k) * chain E u .P σ k o)) := by
  rw [tailConv_eq, e]
  --> ⊢ Ub E.lanes (lanesOf E u σ) ((sumN (E.D Side.P + 1) fun k => up (G E u.slow (dfa i) (E.D Side.P) * ↑(E.D Side.P) ^ 2 * stretch (E.D Side.P) k) * hist E u Side.P k k o) + ((sumN (E.D Side.P + 1) fun k => up (stretch (E.D Side.P) k * if k = 0 then 0 else G E u.slow (dfa i) k)) + up (4 * G E u.slow (dfa i) (E.D Side.P) * ↑(E.D Side.P))) * pack E (c.P o)) …
  refine ((ub_sum fun k _ => (h.ub_hist .P σ le_rfl o).mul _).add ((h.val_pack σ _).mul _).ub).mono ?_
  --> ⊢ ↑S * … ≤ ∑ i_1 ∈ range (E.D Side.P + 1), ↑(up (G E u.slow (dfa i) (E.D Side.P) * ↑(E.D Side.P) ^ 2 * stretch (E.D Side.P) i_1)) * chain E u Side.P σ i_1 o + ↑((sumN (E.D Side.P + 1) fun k => up (stretch (E.D Side.P) k * if k = 0 then 0 else G E u.slow (dfa i) k)) + up (4 * G E u.slow (dfa i) (E.D Side.P) * ↑(E.D Side.P))) * linR (X E u σ) (c.P o)
  have hD := h.D_pos .P
  --> hD : 0 < E.D Side.P
  have hG := h.slow.G_pos (dfa i) (E.D .P)
  --> hG : 0 < ↑(G E u.slow (dfa i) (E.D Side.P))
  have hV := linR_nonneg (h.X_nonneg σ) (c.P o)
  --> hV : 0 ≤ linR (X E u σ) (c.P o)
  have key := conv_tail (a := fun k => (if k = 0 then 0 else G E u.slow (dfa i) k : ℚ)) (U := G E u.slow (dfa i) (E.D .P) * E.D .P ^ 2)
    hD l (by positivity) hV (fun k => by split_ifs; simp; exact (h.slow.G_pos ..).le) (h.chain_nonneg .P σ · o) (fun k hk => by
      --> k : ℕ;  hk : E.D Side.P < k
      --> ⊢ ↑k ^ 2 * ↑(if k = 0 then 0 else G E u.slow (dfa i) k) ≤ ↑(G E u.slow (dfa i) (E.D Side.P)) * ↑(E.D Side.P) ^ 2
      have : k ≠ 0 := by omega
      rw [if_neg this, G_tail (h.D_pos _) (hs ▸ hk.le)]; simp [hs]; field_simp; rfl) ih
  rw [sum_congr rfl fun k hk => by rw [if_neg (by simp at hk; omega)]] at key
  grw [key, sumN_eq, mul_add, mul_sum, mul_sum]
  push_cast
  grw [← le_up, ← le_up, ← le_up, ← sum_mul]
  · exact le_of_eq (congrArg₂ _ (sum_congr rfl fun _ _ => by push_cast; ring) (by push_cast; /-> ⊢ ↑S * (linR (X E u σ) (c.P o) * (∑ k ∈ range (E.D Side.P + 1), ↑(stretch (E.D Side.P) k) * ↑(if k = 0 then 0 else G E u.slow (dfa i) k) + 4 * (↑(G E u.slow (dfa i) (E.D Side.P)) * ↑(E.D Side.P) ^ 2) / ↑(E.D Side.P))) = ((∑ x ∈ range (E.D Side.P + 1), ↑(stretch (E.D Side.P) x) * ↑(if x = 0 then 0 else G E u.slow (dfa i) x)) * ↑S + 4 * ↑(G E u.slow (dfa i) (E.D Side.P)) * ↑(E.D Side.P) * ↑S) * linR (X E u σ) (c.P o) -/ field_simp))
  --> hs : side E (dfa i✝) = Side.P;  e : dfa o = dfa i✝;  hG : 0 < ↑(G E u.slow (dfa i✝) (E.D Side.P))
  --> a✝ : i ∈ range (E.D Side.P + 1)  ⊢ 0 ≤ chain E u Side.P σ i o
  · exact h.chain_nonneg ..

lemma tail (H : checkTail E u c s) : Closed E u s ∧ ∀ ℓ, E.D s ≤ ℓ → ∀ i, ok E s i →
    ℓ ^ 2 * chain E u s σ ℓ i ≤ linR (X E u σ) (c.P i) + ℓ ^ 2 * linR (X E u σ) (tailV c s i 1) +
      ℓ * (ℓ - E.D s) * linR (X E u σ) (tailV c s i 2) := by
  obtain ⟨H1, H2⟩ := Bool.and_eq_true_iff.1 H
  --> H1 : (allN (2 * E.D s + 1) fun ℓ => decide (ℓ < E.D s) || allAtoms E s fun i => le E.lanes ((ℓ ^ 2).mul (hist E u s ℓ ℓ i)) (((pack E (c.P i)).add ((ℓ ^ 2).mul (pack E (tailV c s i 1)))).add ((ℓ * (ℓ - E.D s)).mul (pack E (tailV c s i 2))))) = true
  replace H2 := fun i k => of_allAtoms (i := i) H2 k
  simp only [Bool.and_eq_true, and_assoc] at H2
  have cl : Closed E u s := fun i k => ⟨by simpa [or_iff_not_imp_left] using (H2 i k).1, fun e => by simpa [e] using (H2 i k).2.1⟩
  refine ⟨cl, fun ℓ => ?_⟩
  --> ℓ : ℕ
  have vp := h.val_pack σ
  --> vp : ∀ (y : SV), Val E.lanes (lanesOf E u σ) (pack E y) (linR (X E u σ) y)
  have pos := linR_nonneg (h.X_nonneg σ)
  --> pos : ∀ (s : SV), 0 ≤ linR (X E u σ) s
  induction ℓ using Nat.strong_induction_on with | _ ℓ ih => ?_
  --> ih : ∀ m < ℓ, E.D s ≤ m → ∀ (i : ℕ), ok E s i = true → ↑m ^ 2 * chain E u s σ m i ≤ linR (X E u σ) (c.P i) + ↑m ^ 2 * linR (X E u σ) (tailV c s i 1) + ↑m * (↑m - ↑(E.D s)) * linR (X E u σ) (tailV c s i 2)
  intro l i k
  --> l : E.D s ≤ ℓ;  i : ℕ;  k : ok E s i = true
  rcases le_or_gt ℓ (2 * E.D s) with l2 | l2
  --> l2 : ℓ ≤ 2 * E.D s
  · have H := allN_iff.1 H1 ℓ (by omega)
    --> H : (decide (ℓ < E.D s) || allAtoms E s fun i => le E.lanes ((ℓ ^ 2).mul (hist E u s ℓ ℓ i)) (((pack E (c.P i)).add ((ℓ ^ 2).mul (pack E (tailV c s i 1)))).add ((ℓ * (ℓ - E.D s)).mul (pack E (tailV c s i 2))))) = true
    rw [decide_eq_false l.not_gt, Bool.false_or] at H
    --> H : (allAtoms E s …) = true
    replace H := of_allAtoms H k
    --> H : le E.lanes ((ℓ ^ 2).mul (hist E u s ℓ ℓ i)) (((pack E (c.P i)).add ((ℓ ^ 2).mul (pack E (tailV c s i 1)))).add ((ℓ * (ℓ - E.D s)).mul (pack E (tailV c s i 2)))) = true
    simpa [l] using
      ((h.ub_hist s σ le_rfl i).mul _).le (((vp _).add ((vp _).mul _)).add ((vp _).mul _)) H
  --> l2 : 2 * E.D s < ℓ
  obtain ⟨ℓ, rfl⟩ : ∃ k, ℓ = k + 1 := ⟨ℓ - 1, by omega⟩
  --> ⊢ ↑(ℓ + 1) ^ 2 * chain E u s σ (ℓ + 1) i ≤ linR (X E u σ) (c.P i) + ↑(ℓ + 1) ^ 2 * linR (X E u σ) (tailV c s i 1) + ↑(ℓ + 1) * (↑(ℓ + 1) - ↑(E.D s)) * linR (X E u σ) (tailV c s i 2)
  obtain ⟨-, -, hV, hP⟩ := H2 i k
  --> hV : ([1, 2].all fun k => le E.lanes (lin (fun j => pack E (tailV c s j k)) (rowOf E u Letter.e (E.t s) i)) (S * pack E (tailV c s i k))) = true
  --> hP : le E.lanes ((2 * E.D s + 1) ^ 2 * lin (fun j => pack E (c.P j)) (rowOf E u Letter.e (E.t s) i) + (2 * E.D s) ^ 2 * bif enters i then force (exit n i) (tailConv E u c s (E.D s)) else 0) ((2 * E.D s) ^ 2 * S * (pack E (c.P i) + E.D s * pack E (tailV c s i 2))) = true
  rw [chain_succ]
  --> ⊢ ↑(ℓ + 1) ^ 2 * (linR (chain E u s σ ℓ) (rowOf E u Letter.e (E.t s) i) / ↑S + if enters i = true then ∑ k ∈ range (ℓ + 1), ↑(G E u.slow (dfa i) (ℓ + 1 - k)) * chain E u s σ k (exit n i) else 0) ≤ …
  generalize hy : (if enters i then _ else _ : ℝ) = y
  --> y : ℝ
  --> hy : (if enters i = true then ∑ k ∈ range (ℓ + 1), ↑(G E u.slow (dfa i) (ℓ + 1 - k)) * chain E u s σ k (exit n i) else 0) = y
  --> ⊢ ↑(ℓ + 1) ^ 2 * (… + y) ≤ …
  replace hV := fun k hk => (val_lin (fun j => vp (tailV c s j k)) _).le ((vp _).mul _) (List.all_eq_true.1 hV k hk)
  --> hV : ∀ k ∈ [1, 2], linR (fun j => linR (X E u σ) (tailV c s j k)) (rowOf E u Letter.e (E.t s) i) ≤ ↑S * linR (X E u σ) (tailV c s i k)
  replace hP := (((val_lin (fun _ => vp _) _).mul _).ub.add (.mul (y := S * ((ℓ + 1 : ℕ) ^ 2 * y)) _ (by
    --> ⊢ Ub E.lanes (lanesOf E u σ) (bif enters i then force (exit n i) (tailConv E u c s (E.D s)) else 0) (↑S * (↑(ℓ + 1) ^ 2 * y))
    subst hy
    --> ⊢ Ub E.lanes (lanesOf E u σ) … (↑S * (↑(ℓ + 1) ^ 2 * if enters i = true then ∑ k ∈ range (ℓ + 1), ↑(G E u.slow (dfa i) (ℓ + 1 - k)) * chain E u s σ k (exit n i) else 0))
    cases e : enters i
    --> e : enters i = false
    --> ⊢ Ub E.lanes (lanesOf E u σ) (bif false then … else 0) (↑S * (↑(ℓ + 1) ^ 2 * if false = true then … else 0))
    · simpa using val_zero.ub
    --> e : enters i = true
    --> ⊢ Ub E.lanes (lanesOf E u σ) (bif true then … else 0) (↑S * (↑(ℓ + 1) ^ 2 * if true = true then … else 0))
    obtain ⟨hs, rfl⟩ := ok_enters k e
    --> H : checkTail E u c Side.P = true
    --> H1 : (allN (2 * E.D Side.P + 1) fun ℓ => decide (ℓ < E.D Side.P) || allAtoms E Side.P fun i => le E.lanes ((ℓ ^ 2).mul (hist E u Side.P ℓ ℓ i)) (((pack E (c.P i)).add ((ℓ ^ 2).mul (pack E (tailV c Side.P i 1)))).add ((ℓ * (ℓ - E.D Side.P)).mul (pack E (tailV c Side.P i 2))))) = true
    --> cl : Closed E u Side.P;  k : ok E Side.P i = true
    --> ih : ∀ m < ℓ + 1, E.D Side.P ≤ m → ∀ (i : ℕ), ok E Side.P i = true → ↑m ^ 2 * chain E u Side.P σ m i ≤ linR (X E u σ) (c.P i) + ↑m ^ 2 * linR (X E u σ) (tailV c Side.P i 1) + ↑m * (↑m - ↑(E.D Side.P)) * linR (X E u σ) (tailV c Side.P i 2)
    --> l : E.D Side.P ≤ ℓ + 1;  l2 : 2 * E.D Side.P < ℓ + 1
    --> hP : le E.lanes ((2 * E.D Side.P + 1) ^ 2 * lin (fun j => pack E (c.P j)) (rowOf E u Letter.e (E.t Side.P) i) + (2 * E.D Side.P) ^ 2 * bif enters i then force (exit n i) (tailConv E u c Side.P (E.D Side.P)) else 0) ((2 * E.D Side.P) ^ 2 * S * (pack E (c.P i) + E.D Side.P * pack E (tailV c Side.P i 2))) = true
    --> hV : ∀ k ∈ [1, 2], linR (fun j => linR (X E u σ) (tailV c Side.P j k)) (rowOf E u Letter.e (E.t Side.P) i) ≤ ↑S * linR (X E u σ) (tailV c Side.P i k)
    --> hs : side E (dfa i) = Side.P
    --> ⊢ Ub E.lanes (lanesOf E u σ) (bif true then force (exit n i) (tailConv E u c Side.P (E.D Side.P)) else 0) (↑S * (↑(ℓ + 1) ^ 2 * if true = true then ∑ k ∈ range (ℓ + 1), ↑(G E u.slow (dfa i) (ℓ + 1 - k)) * chain E u Side.P σ k (exit n i) else 0))
    exact h.ub_tailConv hs l2 dfa_exit fun j a b => by simpa [tailV, linR] using ih j a b.le _ ((cl i k).2 e)))).le
      (((vp _).add ((vp _).mul _)).mul _) hP
  --> hP : ↑((2 * E.D s + 1) ^ 2) * linR (fun x => linR (X E u σ) (c.P x)) (rowOf E u Letter.e (E.t s) i) + ↑((2 * E.D s) ^ 2) * (↑S * (↑(ℓ + 1) ^ 2 * y)) ≤ ↑((2 * E.D s) ^ 2 * S) * (linR (X E u σ) (c.P i) + ↑(E.D s) * linR (X E u σ) (tailV c s i 2))
  have row := linR_mono (f := fun i => ℓ ^ 2 * chain E u s σ ℓ i)
    (g := fun i => linR (X E u σ) (c.P i) + ℓ ^ 2 * linR (X E u σ) (tailV c s i 1) +
      ℓ * (ℓ - E.D s) * linR (X E u σ) (tailV c s i 2))
    fun p a b => ih ℓ (by omega) (by omega) _ ((cl i k).1 p a b)
  --> row : linR (fun i => ↑ℓ ^ 2 * chain E u s σ ℓ i) (rowOf E u Letter.e (E.t s) i) ≤ linR (fun i => linR (X E u σ) (c.P i) + ↑ℓ ^ 2 * linR (X E u σ) (tailV c s i 1) + ↑ℓ * (↑ℓ - ↑(E.D s)) * linR (X E u σ) (tailV c s i 2)) (rowOf E u Letter.e (E.t s) i)
  simp only [linR_add, linR_mul] at row
  --> row : ↑ℓ ^ 2 * linR (chain E u s σ ℓ) (rowOf E u Letter.e (E.t s) i) ≤ linR (fun i => linR (X E u σ) (c.P i)) (rowOf E u Letter.e (E.t s) i) + ↑ℓ ^ 2 * linR (fun i => linR (X E u σ) (tailV c s i 1)) (rowOf E u Letter.e (E.t s) i) + ↑ℓ * (↑ℓ - ↑(E.D s)) * linR (fun i => linR (X E u σ) (tailV c s i 2)) (rowOf E u Letter.e (E.t s) i)
  have hp := linR_nonneg (fun i => pos (c.P i)) (rowOf E u .e (E.t s) i)
  --> hp : 0 ≤ linR (fun i => linR (X E u σ) (c.P i)) (rowOf E u Letter.e (E.t s) i)
  have hq := pos (tailV c s i 2)
  --> hq : 0 ≤ linR (X E u σ) (tailV c s i 2)
  have : (0 : ℝ) ≤ ℓ - E.D s := by simp; /-> ⊢ E.D s ≤ ℓ -/ omega
  grw [hV 1 (by simp), hV 2 (by simp)] at row
  --> row : … ≤ … + ↑ℓ ^ 2 * (↑S * linR (X E u σ) (tailV c s i 1)) + ↑ℓ * (↑ℓ - ↑(E.D s)) * (↑S * linR (X E u σ) (tailV c s i 2))
  generalize linR (fun i => linR _ (c.P i)) _ = p, linR _ (tailV c s i 2) = q, linR (chain E u s σ ℓ) _ = r at *
  --> p q r : ℝ
  --> hP : ↑((2 * E.D s + 1) ^ 2) * p + … ≤ ↑((2 * E.D s) ^ 2 * S) * (linR (X E u σ) (c.P i) + ↑(E.D s) * q)
  --> row : ↑ℓ ^ 2 * r ≤ p + ↑ℓ ^ 2 * (↑S * linR (X E u σ) (tailV c s i 1)) + ↑ℓ * (↑ℓ - ↑(E.D s)) * (↑S * q)
  --> hp : 0 ≤ p;  hq : 0 ≤ q  ⊢ ↑(ℓ + 1) ^ 2 * (r / ↑S + y) ≤ … + ↑(ℓ + 1) * (↑(ℓ + 1) - ↑(E.D s)) * q
  have hD := h.D_pos s
  --> hD : 0 < E.D s
  have hS := S_pos
  --> hS : 0 < ↑S
  have l1 : (1 : ℝ) ≤ ℓ := by norm_cast; /-> ⊢ 1 ≤ ℓ -/ omega
  have l3 : (ℓ + 1 : ℝ) / ℓ ≤ (2 * E.D s + 1) / (2 * E.D s) := by field_simp; norm_cast; /-> ⊢ (ℓ + 1) * 2 * E.D s ≤ ℓ * (2 * E.D s + 1) -/ linarith
  push_cast at hP ⊢
  --> hP : (2 * ↑(E.D s) + 1) ^ 2 * p + (2 * ↑(E.D s)) ^ 2 * (↑S * ((↑ℓ + 1) ^ 2 * y)) ≤ (2 * ↑(E.D s)) ^ 2 * ↑S * …
  --> ⊢ (↑ℓ + 1) ^ 2 * (r / ↑S + y) ≤ linR (X E u σ) (c.P i) + (↑ℓ + 1) ^ 2 * linR (X E u σ) (tailV c s i 1) + (↑ℓ + 1) * (↑ℓ + 1 - ↑(E.D s)) * q
  have key : ((ℓ + 1) / ℓ) ^ 2 * p / S + (ℓ + 1) ^ 2 * y - E.D s * q ≤ linR (X E u σ) (c.P i) := by
    grw [l3]; field_simp; /-> ⊢ (2 * ↑(E.D s) + 1) ^ 2 * p + 2 ^ 2 * ↑(E.D s) ^ 2 * ↑S * (↑ℓ + 1) ^ 2 * y - 2 ^ 2 * ↑(E.D s) ^ 3 * ↑S * q ≤ 2 ^ 2 * ↑(E.D s) ^ 2 * ↑S * linR (X E u σ) (c.P i) -/ linarith
  grw [← key, (le_div_iff₀' (by positivity)).2 row]
  --> ⊢ (↑ℓ + 1) ^ 2 * ((p + ↑ℓ ^ 2 * (↑S * linR (X E u σ) (tailV c s i 1)) + ↑ℓ * (↑ℓ - ↑(E.D s)) * (↑S * q)) / ↑ℓ ^ 2 / ↑S + y) ≤ ((↑ℓ + 1) / ↑ℓ) ^ 2 * p / ↑S + (↑ℓ + 1) ^ 2 * y - ↑(E.D s) * q + … + (↑ℓ + 1) * (↑ℓ + 1 - ↑(E.D s)) * q
  field_simp
  --> ⊢ (↑ℓ + 1) ^ 2 * (p + ↑ℓ ^ 2 * ↑S * linR (X E u σ) (tailV c s i 1) + ↑ℓ * ↑S * (↑ℓ - ↑(E.D s)) * q + ↑ℓ ^ 2 * ↑S * y) ≤ (↑ℓ + 1) ^ 2 * (p + ↑ℓ ^ 2 * ↑S * y) - ↑ℓ ^ 2 * ↑S * ↑(E.D s) * q + ↑ℓ ^ 2 * (↑ℓ + 1) ^ 2 * ↑S * linR (X E u σ) (tailV c s i 1) + ↑ℓ ^ 2 * (↑ℓ + 1) * ↑S * q * (↑ℓ + 1 - ↑(E.D s))
  linarith [show 0 ≤ ℓ * S * E.D s * q by positivity]

lemma ub_box (hv : AutOK E v) (H : checkSide E u v c (side E d)) (hσ : σ.head? ≠ some .e) (l : ℓ ≠ 0) :
    ∃ k ≤ E.cls (side E d) (E.D (side E d)), ∀ i,
      Ub E.lanes (lanesOf E u σ) (boxOf E c d k i) (S / F E v d ℓ * X E u (.replicate ℓ .e ++ σ) i) := by
  obtain ⟨H1, H2⟩ := Bool.and_eq_true_iff.1 H
  --> H1 : (allN (n + 1) fun d_1 => decide (side E (Fin.ofNat (n + 1) d_1) ≠ side E d) || checkBox E u v c (side E d) (Fin.ofNat (n + 1) d_1)) = true
  --> H2 : checkTail E u c (side E d) = true
  obtain ⟨cl, H2⟩ := h.tail (σ := σ) H2
  --> cl : Closed E u (side E d)
  --> H2 : ∀ (ℓ : ℕ), E.D (side E d) ≤ ℓ → ∀ (i : ℕ), ok E (side E d) i = true → ↑ℓ ^ 2 * chain E u (side E d) σ ℓ i ≤ linR (X E u σ) (c.P i) + ↑ℓ ^ 2 * linR (X E u σ) (tailV c (side E d) i 1) + ↑ℓ * (↑ℓ - ↑(E.D (side E d))) * linR (X E u σ) (tailV c (side E d) i 2)
  replace H1 : checkBox E u v c (side E d) d := by simpa using allN_iff.1 H1 d d.2
  have hG := G_tail (u := v) (d := d) (ℓ := ℓ) (h.D_pos _)
  --> hG : E.D (side E d) ≤ ℓ → G E v d ℓ = G E v d (E.D (side E d)) * if side E d = Side.P then (↑(E.D (side E d)) / ↑ℓ) ^ 2 else 1
  rw [F]
  --> ⊢ ∃ k ≤ E.cls (side E d) (E.D (side E d)), ∀ (i : ℕ), Ub E.lanes (lanesOf E u σ) (boxOf E c d k i) (↑S / ↑(E.t (side E d) ^ ℓ * G E v d ℓ) * …)
  generalize hs : side E d = s at *
  --> s : Side;  hs : side E d = s;  H : checkSide E u v c s = true;  H2✝ : checkTail E u c s = true
  --> cl : Closed E u s
  --> H2 : ∀ (ℓ : ℕ), E.D s ≤ ℓ → ∀ (i : ℕ), ok E s i = true → ↑ℓ ^ 2 * chain E u s σ ℓ i ≤ linR (X E u σ) (c.P i) + ↑ℓ ^ 2 * linR (X E u σ) (tailV c s i 1) + ↑ℓ * (↑ℓ - ↑(E.D s)) * linR (X E u σ) (tailV c s i 2)
  --> H1 : checkBox E u v c s d = true
  --> hG : E.D s ≤ ℓ → G E v d ℓ = G E v d (E.D s) * if s = Side.P then (↑(E.D s) / ↑ℓ) ^ 2 else 1
  --> ⊢ ∃ k ≤ E.cls s (E.D s), ∀ (i : ℕ), Ub E.lanes (lanesOf E u σ) (boxOf E c d k i) (↑S / ↑(E.t s ^ ℓ * G E v d ℓ) * …)
  refine ⟨_, min_le_right (E.cls s (min ℓ (E.D s))) _, fun i => ?_⟩
  --> i : ℕ
  --> ⊢ Ub E.lanes (lanesOf E u σ) (boxOf E c d (min (E.cls s (min ℓ (E.D s))) (E.cls s (E.D s))) i) …
  rw [boxOf_eq, hs]
  --> ⊢ Ub E.lanes (lanesOf E u σ) (bif ok E s i && E.near d i then pack E (items (c.box d i …)) else inf E.lanes) …
  cases k : ok E s i && E.near d i
  --> k : (ok E s i && E.near d i) = false
  --> ⊢ Ub E.lanes (lanesOf E u σ) (bif false then … else inf E.lanes) …
  · exact val_inf.ub
  --> k : (ok E s i && E.near d i) = true
  --> ⊢ Ub E.lanes (lanesOf E u σ) (bif true then … else inf E.lanes) …
  rw [Bool.and_eq_true] at k
  --> k : ok E s i = true ∧ E.near d i = true
  have hD := h.D_pos s
  --> hD : 0 < E.D s
  replace H1 := allN_iff.1 H1 (min ℓ (E.D s)) (by omega)
  --> H1 : (decide (min ℓ (E.D s) = 0) || force (E.cls s (min ℓ (E.D s))) fun k => k.ble (E.cls s (E.D s)) && allAtoms E s fun i => sel (E.near d i) (le E.lanes (sel (decide (min ℓ (E.D s) < E.D s)) (S.mul (hist E u s (min ℓ (E.D s)) (min ℓ (E.D s)) i)) (beyond E c s (min ℓ (E.D s)) i)) ((G' E v d (min ℓ (E.D s))).dn.mul (boxOf E c d k i))) true) = true
  rw [decide_eq_false (by omega), Bool.false_or, force_eq, Bool.and_eq_true, Nat.ble_eq] at H1
  --> H1 : E.cls s (min ℓ (E.D s)) ≤ E.cls s (E.D s) ∧ (allAtoms E s fun i => sel (E.near d i) (le E.lanes … ((G' E v d (min ℓ (E.D s))).dn.mul (boxOf E c d (E.cls s (min ℓ (E.D s))) i))) true) = true
  rw [min_eq_left H1.1]
  --> ⊢ Ub E.lanes (lanesOf E u σ) (bif true then pack E (items (c.box d i (E.cls s (min ℓ (E.D s))))) else inf E.lanes) …
  replace H1 := of_allAtoms H1.2 k.1
  --> H1 : sel (E.near d i) (le E.lanes (sel (decide (min ℓ (E.D s) < E.D s)) (S.mul (hist E u s (min ℓ (E.D s)) (min ℓ (E.D s)) i)) (beyond E c s (min ℓ (E.D s)) i)) ((G' E v d (min ℓ (E.D s))).dn.mul (boxOf E c d (E.cls s (min ℓ (E.D s))) i))) true = true
  rw [boxOf_eq, hs, k.1, k.2, Fr.dn_eq val_G', beyond] at H1
  --> H1 : sel true (le E.lanes (sel (decide (min ℓ (E.D s) < E.D s)) … (up (1 / ↑(min ℓ (E.D s)) ^ 2) * pack E (c.P i) + S * (pack E (tailV c s i 1) + pack E (tailV c s i 2)))) ((dn (G E v d (min ℓ (E.D s)))).mul (bif true && true then pack E (items (c.box d i (E.cls s (min ℓ (E.D s))))) else inf E.lanes))) true = true
  generalize items (c.box d i _) = y at *
  --> y : SV
  --> H1 : sel true (le E.lanes … ((dn (G E v d (min ℓ (E.D s)))).mul (bif true && true then pack E y else inf E.lanes))) true = true
  --> ⊢ Ub E.lanes (lanesOf E u σ) (bif true then pack E y else inf E.lanes) …
  have vp := h.val_pack σ
  --> vp : ∀ (y : SV), Val E.lanes (lanesOf E u σ) (pack E y) (linR (X E u σ) y)
  have pos := linR_nonneg (h.X_nonneg σ)
  --> pos : ∀ (s : SV), 0 ≤ linR (X E u σ) s
  have := S_pos
  --> this : 0 < ↑S
  have := h.t_pos s
  --> this : 0 < ↑(E.t s)
  have := hv.G_pos d ℓ
  --> this : 0 < ↑(G E v d ℓ)
  have := pos y
  --> this : 0 ≤ linR (X E u σ) y
  suffices key : chain E u s σ ℓ i ≤ G E v d ℓ * linR (X E u σ) y by
    --> key : chain E u s σ ℓ i ≤ ↑(G E v d ℓ) * linR (X E u σ) y
    refine ⟨_, vp y, ?_⟩
    --> ⊢ ↑S / ↑(E.t s ^ ℓ * G E v d ℓ) * X E u (List.replicate ℓ Letter.e ++ σ) i ≤ linR (X E u σ) y
    push_cast
    --> ⊢ ↑S / (↑(E.t s) ^ ℓ * ↑(G E v d ℓ)) * X E u (List.replicate ℓ Letter.e ++ σ) i ≤ linR (X E u σ) y
    grw [(h.le_chain cl hσ ℓ k.1).1, key]; /-> ⊢ ↑S / (↑(E.t s) ^ ℓ * ↑(G E v d ℓ)) * (↑(E.t s) ^ ℓ / ↑S * (↑(G E v d ℓ) * linR (X E u σ) y)) ≤ linR (X E u σ) y -/ exact le_of_eq (by field_simp)
  rcases lt_or_ge ℓ (E.D s) with o | o
  --> o : ℓ < E.D s
  · rw [min_eq_left o.le, decide_eq_true o] at H1
    --> H1 : sel true (le E.lanes (sel true (S.mul (hist E u s ℓ ℓ i)) (up (1 / ↑ℓ ^ 2) * pack E (c.P i) + …)) ((dn (G E v d ℓ)).mul …)) true = true
    have key := ((h.ub_hist s σ le_rfl i).mul _).le ((vp _).mul _) H1
    --> key : ↑S * chain E u s σ ℓ i ≤ ↑(dn (G E v d ℓ)) * linR (X E u σ) y
    grw [dn_le (hv.G_pos ..).le] at key
    --> key : ↑S * chain E u s σ ℓ i ≤ ↑(G E v d ℓ) * ↑S * linR (X E u σ) y
    exact le_of_mul_le_mul_left (key.trans_eq (by ring)) S_pos
  --> o : E.D s ≤ ℓ
  rw [min_eq_right o, decide_eq_false (lt_irrefl _)] at H1
  --> H1 : sel true (le E.lanes (sel false (S.mul (hist E u s (E.D s) (E.D s) i)) (up (1 / ↑(E.D s) ^ 2) * pack E (c.P i) + …)) ((dn (G E v d (E.D s))).mul …)) true = true
  have key := (((vp _).mul _).add (((vp _).add (vp _)).mul _)).le ((vp _).mul _) H1
  --> key : ↑(up (1 / ↑(E.D s) ^ 2)) * linR (X E u σ) (c.P i) + ↑S * (linR (X E u σ) (tailV c s i 1) + linR (X E u σ) (tailV c s i 2)) ≤ ↑(dn (G E v d (E.D s))) * linR (X E u σ) y
  have := pos (c.P i)
  --> this : 0 ≤ linR (X E u σ) (c.P i)
  have := pos (tailV c s i 2)
  --> this : 0 ≤ linR (X E u σ) (tailV c s i 2)
  grw [dn_le (hv.G_pos ..).le, ← le_up] at key
  --> key : ↑(1 / ↑(E.D s) ^ 2) * ↑S * linR (X E u σ) (c.P i) + … ≤ ↑(G E v d (E.D s)) * ↑S * linR (X E u σ) y
  push_cast at key
  --> key : 1 / ↑(E.D s) ^ 2 * ↑S * linR (X E u σ) (c.P i) + … ≤ …
  replace key : linR (X E u σ) (c.P i) / E.D s ^ 2 + (linR (X E u σ) (tailV c s i 1) + linR (X E u σ) (tailV c s i 2)) ≤
      G E v d (E.D s) * linR (X E u σ) y := by field_simp at key ⊢; /-> key : linR (X E u σ) (c.P i) + ↑(E.D s) ^ 2 * … ≤ ↑(E.D s) ^ 2 * ↑(G E v d (E.D s)) * linR (X E u σ) y  ⊢ linR (X E u σ) (c.P i) + ↑(E.D s) ^ 2 * … ≤ ↑(E.D s) ^ 2 * ↑(G E v d (E.D s)) * linR (X E u σ) y -/ exact key
  grw [(le_div_iff₀' (by positivity)).2 (H2 ℓ o i k.1), hG o, Rat.cast_mul, mul_right_comm (G E v d _ : ℝ), ← key]
  --> ⊢ (linR (X E u σ) (c.P i) + ↑ℓ ^ 2 * linR (X E u σ) (tailV c s i 1) + ↑ℓ * (↑ℓ - ↑(E.D s)) * linR (X E u σ) (tailV c s i 2)) / ↑ℓ ^ 2 ≤ (linR (X E u σ) (c.P i) / ↑(E.D s) ^ 2 + (linR (X E u σ) (tailV c s i 1) + linR (X E u σ) (tailV c s i 2))) * ↑(if s = Side.P then (↑(E.D s) / ↑ℓ) ^ 2 else 1)
  split_ifs with e
  --> e : s = Side.P  ⊢ … ≤ … * ↑((↑(E.D s) / ↑ℓ) ^ 2)
  · subst e; simp [tailV, linR]; field_simp; rfl
  --> e : ¬s = Side.P
  --> ⊢ (linR (X E u σ) (c.P i) + ↑ℓ ^ 2 * linR (X E u σ) (tailV c s i 1) + ↑ℓ * (↑ℓ - ↑(E.D s)) * linR (X E u σ) (tailV c s i 2)) / ↑ℓ ^ 2 ≤ (linR (X E u σ) (c.P i) / ↑(E.D s) ^ 2 + (linR (X E u σ) (tailV c s i 1) + linR (X E u σ) (tailV c s i 2))) * ↑1
  · grw [sub_le_self _ (E.D s).cast_nonneg, o]; simp; field_simp; /-> ⊢ … + ↑ℓ ^ 2 * linR (X E u σ) (tailV c s i 2) ≤ linR (X E u σ) (c.P i) + ↑ℓ ^ 2 * … -/ linarith

end AutOK
end
end Poly.Apr
end

section -- Apriori.Polytope
/-! The soundness of `checkPoly`: one row maps `u` below `θ v`. -/

namespace Poly.Apr
open Gap
noncomputable section

variable {n : ℕ} (E : Env n) (u v : Aut n)

def Accepts (d : Fin (n + 1)) : Word → Prop
  | [] => E.base d = (.R, true)
  | a :: σ => (baseNext (E.base d) a).isSome ∧ Accepts (E.step d a) σ

def fn (d : Fin (n + 1)) (f : Bool) : Word → ℝ := val E u d f fun j => F E u d j

def Steps (θ : ℚ) : Prop :=
  ∃ c, checkStart c θ ∧ (∀ s, checkSide E u v c s) ∧ ∀ d : Fin (n + 1), force d (fun d => checkPoly E u v c θ (Fin.ofNat _ d)) = true

variable {E u v} {c : Step n} {d : Fin (n + 1)} {f : Bool} {σ : Word} {θ : ℚ} {g : ℕ → ℝ} {ℓ : ℕ} {w : ℝ}

lemma exists_run (σ : Word) : ∃ ℓ τ, σ = .replicate ℓ .e ++ τ ∧ τ.head? ≠ some .e := by
  induction σ with
  --> ⊢ ∃ ℓ τ, [] = List.replicate ℓ Letter.e ++ τ ∧ List.head? τ ≠ some Letter.e
  | nil => exact ⟨0, [], rfl, by simp⟩
  | cons a σ ih =>
    --> a : Letter;  σ : List Letter
    --> ih : ∃ ℓ τ, σ = List.replicate ℓ Letter.e ++ τ ∧ List.head? τ ≠ some Letter.e
    --> ⊢ ∃ ℓ τ, a :: σ = List.replicate ℓ Letter.e ++ τ ∧ List.head? τ ≠ some Letter.e
    rcases eq_or_ne a .e with rfl | k
    --> ⊢ ∃ ℓ τ, Letter.e :: σ = List.replicate ℓ Letter.e ++ τ ∧ List.head? τ ≠ some Letter.e
    · obtain ⟨ℓ, τ, rfl, k⟩ := ih
      --> ℓ : ℕ;  τ : Word;  k : List.head? τ ≠ some Letter.e
      --> ⊢ ∃ ℓ_1 τ_1, Letter.e :: (List.replicate ℓ Letter.e ++ τ) = List.replicate ℓ_1 Letter.e ++ τ_1 ∧ List.head? τ_1 ≠ some Letter.e
      exact ⟨ℓ + 1, τ, rfl, k⟩
    --> k : a ≠ Letter.e
    · exact ⟨0, _, rfl, by simpa⟩

lemma Accepts.run (h : Accepts E d (.replicate ℓ .e ++ σ)) : Accepts E d σ := by
  induction ℓ with
  --> h : Accepts E d (List.replicate 0 Letter.e ++ σ)
  | zero => exact h
  --> ih : Accepts E d (List.replicate ℓ Letter.e ++ σ) → Accepts E d σ
  --> h : Accepts E d (List.replicate (ℓ + 1) Letter.e ++ σ)
  | succ ℓ ih => exact ih h.2

lemma val_run : val E u d true g (.replicate ℓ .e ++ σ) = val E u d true (fun j => g (j + ℓ)) σ := by
  induction ℓ generalizing g with
  --> ⊢ val E u d true g (List.replicate 0 Letter.e ++ σ) = val E u d true (fun j => g (j + 0)) σ
  | zero => rfl
  --> ih : ∀ {g : ℕ → ℝ}, val E u d true g (List.replicate ℓ Letter.e ++ σ) = val E u d true (fun j => g (j + ℓ)) σ
  --> ⊢ val E u d true g (List.replicate (ℓ + 1) Letter.e ++ σ) = val E u d true (fun j => g (j + (ℓ + 1))) σ
  | succ ℓ ih => exact ih

namespace AutOK
variable (h : AutOK E u)
include h

lemma fn_nonneg (d f σ) : 0 ≤ fn E u d f σ := h.val_nonneg (fun _ => (h.F_pos ..).le) _

lemma fn_run (hσ : σ.head? ≠ some .e) : fn E u d f (.e :: (.replicate ℓ .e ++ σ)) = F E u d (ℓ + 1) * fn E u d true σ := by
  rw [fn, val, if_pos rfl, val_run]
  --> ⊢ val E u d true (fun j => ↑(F E u d (j + ℓ + 1))) σ = ↑(F E u d (ℓ + 1)) * fn E u d true σ
  cases σ <;> simp_all [fn, val, h.F_zero, mul_assoc]

lemma of_cover {M e f' k cap r} (H : covers E c M e f' k d f cap) (hr : r < c.size e f') (hM : ∀ i, Ub E.lanes (lanesOf E u σ) (M i) (g i))
    (hw : 0 ≤ w) (ih : ∀ r < c.size d f, linR (X E u σ) (items (c.vtx d f r)) ≤ w) : linR g (items (c.vtx e f' r)) ≤ cap * w := by
  simp only [covers, force_eq, Nat.beq_eq, sumN_eq, Fin.ofNat_val_eq_self] at H
  let V (r) : ℕ := Bool.rec (linItems (unit E) (c.vtx d f r)) (inf E.lanes) (Nat.ble (c.size d f) r)
  have key (r) : ∃ y ≤ w, Val E.lanes (lanesOf E u σ) (V r) y := by
    simp only [V, linItems_eq]
    --> ⊢ ∃ y ≤ w, Val E.lanes (lanesOf E u σ) (Bool.rec (lin (unit E) (items (c.vtx d f r))) (inf E.lanes) ((c.size d f).ble r)) y
    cases k : Nat.ble ..
    --> k : (c.size d f).ble r = false
    --> ⊢ ∃ y ≤ w, Val E.lanes (lanesOf E u σ) (Bool.rec (lin (unit E) (items (c.vtx d f r))) (inf E.lanes) false) y
    exacts [⟨_, ih r (not_le.1 fun l => by simp [Nat.ble_eq_true_of_le l] at k), h.val_pack _ _⟩, ⟨w, le_rfl, val_inf⟩]
  choose x h1 h2 using key
  --> x : ℕ → ℝ;  h1 : ∀ (r : ℕ), x r ≤ w;  h2 : ∀ (r : ℕ), Val E.lanes (lanesOf E u σ) (V r) (x r)
  obtain ⟨b, l, (e : dot (vertex E c d f) _ = _)⟩ := dot_eq V (c.mix e f' r k)
  --> hr : r < c.size e✝ f';  b : SV;  l : lin (fun x => 1) b < B
  --> e : dot (vertex E c d f) (c.mix e✝ f' r k) = B * lin V b + lin (fun x => 1) b
  --> ⊢ linR g (items (c.vtx e✝ f' r)) ≤ ↑cap * w
  obtain ⟨H1, H2⟩ := Nat.add_eq_zero_iff.1 (Finset.sum_eq_zero_iff.1 H.symm r (by simpa))
  --> H1 : ((dot (vertex E c d f) (c.6 e✝ f' r k)).mod B).div S = 0
  change _ % B / S = 0 at H1
  --> H1 : dot (vertex E c d f) (c.6 e✝ f' r k) % B / S = 0
  change defect _ (S * linItems M _) (cap * (_ / B)) = 0 at H2
  --> H2 : defect E.lanes (S * linItems M (c.vtx e✝ f' r)) (cap * (dot (vertex E c d f) (c.6 e✝ f' r k) / B)) = 0
  rw [e, Nat.mul_add_mod, Nat.mod_eq_of_lt l, Nat.div_eq_zero_iff_lt (by decide)] at H1
  --> H1 : lin (fun x => 1) b < S
  rw [e, Nat.mul_add_div l.pos, Nat.div_eq_of_lt l, linItems_eq] at H2
  --> H2 : defect E.lanes (S * lin M (items (c.vtx e✝ f' r))) (cap * (lin V b + 0)) = 0
  refine le_of_mul_le_mul_left ((((ub_lin hM _).mul S).le ((val_lin h2 b).mul cap) (Nat.beq_eq ▸ H2)).trans ?_) S_pos
  --> ⊢ ↑cap * linR x b ≤ ↑S * (↑cap * w)
  grw [mul_left_comm, ← H1.le, cast_lin, mul_comm _ w, ← linR_mul w]
  --> ⊢ ↑cap * linR x b ≤ ↑cap * linR (fun i => w * ↑1) b
  exact mul_le_mul_of_nonneg_left (linR_mono (by simp [h1])) (by simp)

lemma vertex_le (hv : AutOK E v) (hs : ∀ s, checkSide E u v c s) (hθ : 0 ≤ θ) (H : ∀ d, checkPoly E u v c θ d)
    (a : Accepts E d σ) (hf : f → σ.head? ≠ some .e) :
    ∀ r < c.size d f, linR (X E u σ) (items (c.vtx d f r)) ≤ S * θ / 2 * fn E v d f σ := by
  simp only [checkPoly, Bool.and_eq_true, allN_iff] at H
  --> H : ∀ (d : Fin (n + 1)), (checkClass E u v c θ d false = true ∧ checkClass E u v c θ d true = true) ∧ ∀ i < E.cls (side E d) (E.D (side E d)) + 1, covers E c (boxOf E c d i) d false (i + 5) d true S = true
  have := S_pos
  --> this : 0 < ↑S
  induction hn : σ.length using Nat.strong_induction_on generalizing σ d f with | _ N ih => ?_
  --> N : ℕ
  --> ih : ∀ m < N, ∀ {d : Fin (n + 1)} {f : Bool} {σ : Word}, Accepts E d σ → (f = true → List.head? σ ≠ some Letter.e) → List.length σ = m → ∀ r < c.size d f, linR (X E u σ) (items (c.vtx d f r)) ≤ ↑S * ↑θ / 2 * fn E v d f σ
  --> hn : List.length σ = N
  subst hn
  --> ih : ∀ m < List.length σ, …
  obtain ⟨H1, H2⟩ := H d
  --> H1 : checkClass E u v c θ d false = true ∧ checkClass E u v c θ d true = true
  --> H2 : ∀ i < E.cls (side E d) (E.D (side E d)) + 1, covers E c (boxOf E c d i) d false (i + 5) d true S = true
  replace H1 : checkClass E u v c θ d f := by cases f; /-> hf : false = true → List.head? σ ≠ some Letter.e  ⊢ checkClass E u v c θ d false = true -/ exacts [H1.1, H1.2]
  rw [checkClass, Bool.and_eq_true, List.all_eq_true] at H1
  --> H1 : (∀ x ∈ [Letter.c, Letter.p, Letter.m, Letter.o], checkLetter E u v c d f x = true) ∧ (decide (E.base d ≠ (Side.R, true)) || allN (c.size d f) fun r => (linItems (last E u) (c.vtx d f r)).ble (S * dn (θ * v.A d f Letter.e))) = true
  intro r hr
  --> r : ℕ;  hr : r < c.size d f
  rcases σ with _ | ⟨t, σ⟩
  --> a : Accepts E d [];  hf : f = true → [].head? ≠ some Letter.e;  ih : ∀ m < [].length, …
  --> ⊢ linR (X E u []) (items (c.vtx d f r)) ≤ ↑S * ↑θ / 2 * fn E v d f []
  · replace H1 := H1.2
    --> H1 : (decide (E.base d ≠ (Side.R, true)) || allN (c.size d f) fun r => (linItems (last E u) (c.vtx d f r)).ble (S * dn (θ * v.A d f Letter.e))) = true
    simp [show E.base d = _ from a, linItems_eq] at H1
    --> H1 : ∀ i < c.size d f, lin (last E u) (items (c.vtx d f i)) ≤ S * dn (θ * v.A d f Letter.e)
    have key := linR_mono (f := fun i => S * (2 * X E u [] i)) (g := fun i => last E u i) (s := items (c.vtx d f r)) fun _ _ _ => X_nil
    --> key : linR (fun i => ↑S * (2 * X E u [] i)) (items (c.vtx d f r)) ≤ linR (fun i => ↑(last E u i)) (items (c.vtx d f r))
    have := hv.A_nonneg d f .e
    --> this : 0 ≤ ↑(v.A d f Letter.e)
    grw [linR_mul, linR_mul, ← cast_lin, H1 r hr, Nat.cast_mul, dn_le (by push_cast; positivity)] at key
    --> key : ↑S * (2 * linR (X E u []) (items (c.vtx d f r))) ≤ ↑S * (↑(θ * v.A d f Letter.e) * ↑S)
    simp [fn, val, hv.F_zero] at key ⊢
    --> key : ↑S * (2 * linR (X E u []) (items (c.vtx d f r))) ≤ ↑S * (↑θ * ↑(v.A d f Letter.e) * ↑S)
    --> ⊢ linR (X E u []) (items (c.vtx d f r)) ≤ ↑S * ↑θ / 2 * ↑(v.A d f Letter.e)
    field_simp at key
    --> key : 2 * linR (X E u []) (items (c.vtx d f r)) ≤ ↑S * ↑θ * ↑(v.A d f Letter.e)
    linarith
  --> t : Letter;  σ : List Letter;  a : Accepts E d (t :: σ)
  --> hf : f = true → (t :: σ).head? ≠ some Letter.e;  ih : ∀ m < (t :: σ).length, …
  --> ⊢ linR (X E u (t :: σ)) (items (c.vtx d f r)) ≤ ↑S * ↑θ / 2 * fn E v d f (t :: σ)
  rcases eq_or_ne t .e with rfl | ht
  --> a : Accepts E d (Letter.e :: σ);  hf : f = true → (Letter.e :: σ).head? ≠ some Letter.e
  --> ih : ∀ m < (Letter.e :: σ).length, …
  --> ⊢ linR (X E u (Letter.e :: σ)) (items (c.vtx d f r)) ≤ ↑S * ↑θ / 2 * fn E v d f (Letter.e :: σ)
  · obtain rfl : f = false := by simpa using hf
    --> ⊢ linR (X E u (Letter.e :: σ)) (items (c.vtx d false r)) ≤ ↑S * ↑θ / 2 * fn E v d false (Letter.e :: σ)
    obtain ⟨ℓ, σ, rfl, hσ⟩ := exists_run σ
    --> ℓ : ℕ;  σ : Word;  hσ : List.head? σ ≠ some Letter.e
    --> a : Accepts E d (Letter.e :: (List.replicate ℓ Letter.e ++ σ))
    --> ih : ∀ m < (Letter.e :: (List.replicate ℓ Letter.e ++ σ)).length, …
    --> hf : false = true → (Letter.e :: (List.replicate ℓ Letter.e ++ σ)).head? ≠ some Letter.e
    --> ⊢ linR (X E u (Letter.e :: (List.replicate ℓ Letter.e ++ σ))) (items (c.vtx d false r)) ≤ ↑S * ↑θ / 2 * fn E v d false (Letter.e :: (List.replicate ℓ Letter.e ++ σ))
    obtain ⟨k, hk, box⟩ := h.ub_box (d := d) hv (hs _) hσ ℓ.add_one_ne_zero
    --> k : ℕ;  hk : k ≤ E.cls (side E d) (E.D (side E d))
    --> box : ∀ (i : ℕ), Ub E.lanes (lanesOf E u σ) (boxOf E c d k i) (↑S / ↑(F E v d (ℓ + 1)) * X E u (List.replicate (ℓ + 1) Letter.e ++ σ) i)
    have := hv.fn_nonneg d true σ
    --> this : 0 ≤ fn E v d true σ
    have := hv.F_pos d (ℓ + 1)
    --> this : 0 < ↑(F E v d (ℓ + 1))
    have key := h.of_cover (H2 k (by omega)) hr box (by positivity) (ih _ (by simp) a.2.run (fun _ => hσ) rfl)
    --> key : linR (fun i => ↑S / ↑(F E v d (ℓ + 1)) * X E u (List.replicate (ℓ + 1) Letter.e ++ σ) i) (items (c.vtx d false r)) ≤ ↑S * (↑S * ↑θ / 2 * fn E v d true σ)
    rw [linR_mul, List.replicate_succ, List.cons_append] at key
    --> key : ↑S / ↑(F E v d (ℓ + 1)) * linR (X E u (Letter.e :: (List.replicate ℓ Letter.e ++ σ))) (items (c.vtx d false r)) ≤ …
    rw [hv.fn_run hσ]
    --> ⊢ … ≤ ↑S * ↑θ / 2 * (↑(F E v d (ℓ + 1)) * fn E v d true σ)
    field_simp at key
    --> key : … * 2 ≤ ↑S * ↑(F E v d (ℓ + 1)) * ↑θ * fn E v d true σ
    linarith
  --> ht : t ≠ Letter.e
  · replace H1 := H1.1 t (by cases t <;> simp at ht ⊢)
    --> H1 : checkLetter E u v c d f t = true
    simp [checkLetter, Option.isSome_iff_ne_none.1 a.1] at H1
    --> H1 : covers E c (letter E u t) d f t.ctorIdx (E.next d t) false (dn (v.A d f t)) = true
    have := hv.fn_nonneg (E.next d t) false σ
    --> this : 0 ≤ fn E v (E.next d t) false σ
    have key := h.of_cover H1 hr (fun i => (h.val_pack σ _).ub.mono (h.X_cons ht)) (by positivity)
      (ih _ (by simp) (by simpa [Env.step, ht] using a.2) (by simp) rfl)
    --> key : linR (fun i => ↑S * X E u (t :: σ) i) (items (c.vtx d f r)) ≤ ↑(dn (v.A d f t)) * (↑S * ↑θ / 2 * fn E v (E.next d t) false σ)
    grw [linR_mul, dn_le (hv.A_nonneg ..)] at key
    --> key : ↑S * linR (X E u (t :: σ)) (items (c.vtx d f r)) ≤ ↑(v.A d f t) * ↑S * …
    simp [fn, val, hv.F_zero, ht] at key ⊢
    --> key : … ≤ ↑(v.A d f t) * ↑S * (↑S * ↑θ / 2 * val E v (E.next d t) false (fun j => ↑(F E v (E.next d t) j)) σ)
    --> ⊢ … ≤ ↑S * ↑θ / 2 * (↑(v.A d f t) * val E v (E.next d t) false (fun j => ↑(F E v (E.next d t) j)) σ)
    field_simp at key
    --> key : … * 2 ≤ ↑S * ↑(v.A d f t) * ↑θ * …
    linarith

theorem rowOp_le (hv : AutOK E v) (H : Steps E u v θ) (a : Accepts E 0 σ) :
    rowOp E.z (fn E u 0 false) σ ≤ θ * fn E v 0 false σ := by
  obtain ⟨c, h0, hs, H⟩ := H
  --> c : Step n;  h0 : checkStart c θ = true;  hs : ∀ (s : Side), checkSide E u v c s = true
  --> H : ∀ (d : Fin (n + 1)), (force ↑d fun d => checkPoly E u v c θ (Fin.ofNat (n + 1) d)) = true
  simp only [checkStart, Bool.and_eq_true, decide_eq_true_eq, force_eq, Fin.ofNat_val_eq_self] at h0 H
  --> h0 : (0 ≤ θ ∧ 0 < c.size 0 false) ∧ items (c.vtx 0 false 0) = [(code St.L0l 0 false false, S)]
  --> H : ∀ (d : Fin (n + 1)), checkPoly E u v c θ d = true
  have key := h.vertex_le (f := false) hv hs h0.1.1 H a (by simp) 0
  --> key : 0 < c.size 0 false → linR (X E u σ) (items (c.vtx 0 false 0)) ≤ ↑S * ↑θ / 2 * fn E v 0 false σ
  simp [h0, linR, X, code_spec, lrun, zero, St.contact, phi, rest] at key
  --> key : ↑S * run (↑E.z) St.L0l (val E u 0 false fun j => ↑(E.t (side E 0)) ^ j * ↑(G E u 0 j)) σ ≤ ↑S * ↑θ / 2 * fn E v 0 false σ
  push_cast [rowOp, fn, F] at key ⊢
  --> key : … ≤ ↑S * ↑θ / 2 * val E v 0 false (fun j => ↑(E.t (side E 0)) ^ j * ↑(G E v 0 j)) σ
  --> ⊢ 2 * run (↑E.z) St.L0l (val E u 0 false fun j => ↑(E.t (side E 0)) ^ j * ↑(G E u 0 j)) σ ≤ ↑θ * val E v 0 false (fun j => ↑(E.t (side E 0)) ^ j * ↑(G E v 0 j)) σ
  exact le_of_mul_le_mul_left (by linarith) S_pos

end AutOK
end
end Poly.Apr
end

section -- Apriori.Schur
/-! The Schur test for a power of `opM`. -/

namespace Poly.Apr
open Gap
open scoped ENNReal

variable {z : ℝ} {ω ω₁ ω₂ f g : Word → ℝ} {x y v : Word → ℝ≥0∞} {a b c : ℝ≥0∞}

lemma iterate_le (h : ∀ τ, Inner τ → a * x τ ≤ b * y τ + c * v τ) (k) :
    ∀ σ, Inner σ → a * (opM z)^[k] x σ ≤ b * (opM z)^[k] y σ + c * (opM z)^[k] v σ := by
  induction k generalizing x y v with
  --> ⊢ ∀ (σ : Word), Gap.Inner σ → a * (opM z)^[0] x σ ≤ b * (opM z)^[0] y σ + c * (opM z)^[0] v σ
  | zero => exact h
  | succ k ih =>
    --> ih : ∀ {x y v : Word → ℝ≥0∞}, (∀ (τ : Word), Gap.Inner τ → a * x τ ≤ b * y τ + c * v τ) → ∀ (σ : Word), Gap.Inner σ → a * (opM z)^[k] x σ ≤ b * (opM z)^[k] y σ + c * (opM z)^[k] v σ
    --> ⊢ ∀ (σ : Word), Gap.Inner σ → a * (opM z)^[k + 1] x σ ≤ b * (opM z)^[k + 1] y σ + c * (opM z)^[k + 1] v σ
    refine ih fun σ _ => ?_
    --> σ : Word;  x✝ : Gap.Inner σ  ⊢ a * opM z x σ ≤ b * opM z y σ + c * opM z v σ
    simp only [opM, ← ENNReal.tsum_mul_left, ← ENNReal.tsum_add]
    --> ⊢ ∑' (i : Word), a * (kerM z σ i * x i) ≤ ∑' (a : Word), (b * (kerM z σ a * y a) + c * (kerM z σ a * v a))
    gcongr with τ
    --> τ : Word  ⊢ a * (kerM z σ τ * x τ) ≤ b * (kerM z σ τ * y τ) + c * (kerM z σ τ * v τ)
    by_cases hτ : Inner τ
    --> hτ : Gap.Inner τ
    · grw [mul_left_comm, h τ hτ]; /-> ⊢ kerM z σ τ * (b * y τ + c * v τ) ≤ b * (kerM z σ τ * y τ) + c * (kerM z σ τ * v τ) -/ exact le_of_eq (by ring)
    --> hτ : ¬Gap.Inner τ
    · simp [kerM, hτ]

lemma pairE_iterate (hz : 0 ≤ z) (k) : pairE x ((opM z)^[k] y) = pairE ((opM z)^[k] x) y := by
  induction k generalizing x with
  --> ⊢ pairE x ((opM z)^[0] y) = pairE ((opM z)^[0] x) y
  | zero => rfl
  --> ih : ∀ {x : Word → ℝ≥0∞}, pairE x ((opM z)^[k] y) = pairE ((opM z)^[k] x) y
  --> ⊢ pairE x ((opM z)^[k + 1] y) = pairE ((opM z)^[k + 1] x) y
  | succ k ih => rw [Function.iterate_succ_apply', pairE_opM hz, ih]; /-> ⊢ pairE ((opM z)^[k] (opM z x)) y = pairE ((opM z)^[k + 1] x) y -/ rfl

lemma am_gm {p q : NNReal} (hp : p ≠ 0) (hq : q ≠ 0) : 2 * a * b ≤ p * (b ^ 2 / q) + a ^ 2 / p * q := by
  cases a
  --> ⊢ 2 * ∞ * b ≤ ↑p * (b ^ 2 / ↑q) + ∞ ^ 2 / ↑p * ↑q
  · simp [ENNReal.top_div, hq]
  --> ⊢ 2 * ↑x✝ * b ≤ ↑p * (b ^ 2 / ↑q) + ↑x✝ ^ 2 / ↑p * ↑q
  cases b
  --> ⊢ 2 * ↑x✝ * ∞ ≤ ↑p * (∞ ^ 2 / ↑q) + ↑x✝ ^ 2 / ↑p * ↑q
  · simp [ENNReal.top_div, hp]
  --> ⊢ 2 * ↑x✝¹ * ↑x✝ ≤ ↑p * (↑x✝ ^ 2 / ↑q) + ↑x✝¹ ^ 2 / ↑p * ↑q
  rename_i a b
  --> a b : NNReal  ⊢ 2 * ↑a * ↑b ≤ ↑p * (↑b ^ 2 / ↑q) + ↑a ^ 2 / ↑p * ↑q
  rw [← ENNReal.coe_pow, ← ENNReal.coe_pow, ← ENNReal.coe_div hp, ← ENNReal.coe_div hq]
  --> ⊢ 2 * ↑a * ↑b ≤ ↑p * ↑(b ^ 2 / q) + ↑(a ^ 2 / p) * ↑q
  norm_cast
  --> ⊢ 2 * a * b ≤ p * (b ^ 2 / q) + a ^ 2 / p * q
  field_simp
  --> ⊢ 2 * a * b * p * q ≤ b ^ 2 * p ^ 2 + a ^ 2 * q ^ 2
  convert two_mul_le_add_sq (p * b) (a * q) using 1 <;> ring

def Mirror (f g ω : Word → ℝ) : Prop := ∀ σ, Inner σ → 0 < f σ ∧ 2 ^ σ.count .c * g (bar σ) ≤ ω σ * f σ

def Maps (z : ℝ) (k : ℕ) (f g : Word → ℝ) (a : ℝ≥0∞) : Prop :=
  ∀ σ, Inner σ → (opM z)^[k] (fun τ => .ofReal (f τ)) σ ≤ a * .ofReal (g σ)

lemma Maps.refl : Maps z 0 f f 1 := fun _ _ => (one_mul _).ge

lemma Maps.trans {k g'} (h : Maps z k f g a) (h' : Maps z 1 g g' b) : Maps z (k + 1) f g' (a * b) := fun σ i => by
  --> ⊢ (opM z)^[k + 1] (fun τ => ENNReal.ofReal (f τ)) σ ≤ a * b * ENNReal.ofReal (g' σ)
  grw [mul_assoc, ← h' σ i, Function.iterate_succ_apply']
  --> ⊢ opM z ((opM z)^[k] fun τ => ENNReal.ofReal (f τ)) σ ≤ a * (opM z)^[1] (fun τ => ENNReal.ofReal (g τ)) σ
  simpa using iterate_le (z := z) (a := 1) (c := 0) (v := 0) (fun σ i => (one_mul _).trans_le (le_add_right (h σ i))) 1 σ i

theorem Mirror.schur (m : Mirror f g ω) (hz : 0 ≤ z) {k} (h : Maps z k f g a) : pairE x ((opM z)^[k] x) ≤ a * normE ω x := by
  have hf σ i := (m σ i).1
  --> hf : ∀ (σ : Word), Gap.Inner σ → 0 < f σ
  set v := fun τ => ENNReal.ofReal (f τ)
  let y τ := x τ ^ 2 / v τ
  have key : 2 * pairE x ((opM z)^[k] x) ≤ pairE v ((opM z)^[k] y) + pairE y ((opM z)^[k] v) := by
    simp only [pairE, ← ENNReal.tsum_mul_left, ← ENNReal.tsum_add]
    --> ⊢ (∑' (i : Word), 2 * if Gap.Inner i then 2 ^ List.count Letter.c i * x (bar i) * (opM z)^[k] x i else 0) ≤ ∑' (a : Word), ((if Gap.Inner a then 2 ^ List.count Letter.c a * v (bar a) * (opM z)^[k] y a else 0) + if Gap.Inner a then 2 ^ List.count Letter.c a * y (bar a) * (opM z)^[k] v a else 0)
    gcongr with σ
    --> σ : Word
    --> ⊢ (2 * if Gap.Inner σ then 2 ^ List.count Letter.c σ * x (bar σ) * (opM z)^[k] x σ else 0) ≤ (if Gap.Inner σ then 2 ^ List.count Letter.c σ * v (bar σ) * (opM z)^[k] y σ else 0) + if Gap.Inner σ then 2 ^ List.count Letter.c σ * y (bar σ) * (opM z)^[k] v σ else 0
    split_ifs with hσ
    --> hσ : Gap.Inner σ  ⊢ 2 * (… * (opM z)^[k] x σ) ≤ … + …
    · rw [mul_assoc, mul_assoc, mul_assoc, ← mul_add, mul_left_comm, ← mul_assoc 2]
      --> ⊢ 2 ^ List.count Letter.c σ * (2 * x (bar σ) * (opM z)^[k] x σ) ≤ 2 ^ List.count Letter.c σ * (v (bar σ) * (opM z)^[k] y σ + y (bar σ) * (opM z)^[k] v σ)
      gcongr
      --> ⊢ 2 * x (bar σ) * (opM z)^[k] x σ ≤ v (bar σ) * (opM z)^[k] y σ + y (bar σ) * (opM z)^[k] v σ
      exact iterate_le (fun τ hτ => am_gm (by simp [hf, hσ]) (by simp [hf, hτ])) k σ hσ
    --> hσ : ¬Gap.Inner σ  ⊢ 2 * 0 ≤ 0 + 0
    · simp
  rw [pairE_iterate (x := v) hz, pairE_comm y, ← two_mul, ENNReal.mul_le_mul_iff_right (by simp) (by simp)] at key
  --> key : pairE x ((opM z)^[k] x) ≤ pairE ((opM z)^[k] v) y
  grw [key, pairE, normE, ← ENNReal.tsum_mul_left]
  --> ⊢ (∑' (σ : Word), if Gap.Inner σ then 2 ^ List.count Letter.c σ * (opM z)^[k] v (bar σ) * y σ else 0) ≤ ∑' (i : Word), a * if Gap.Inner i then ENNReal.ofReal (ω i) * x i ^ 2 else 0
  gcongr with σ
  --> σ : Word
  --> ⊢ (if Gap.Inner σ then … else 0) ≤ a * if Gap.Inner σ then ENNReal.ofReal (ω σ) * x σ ^ 2 else 0
  split_ifs with hσ
  --> hσ : Gap.Inner σ
  --> ⊢ 2 ^ List.count Letter.c σ * (opM z)^[k] v (bar σ) * y σ ≤ a * (ENNReal.ofReal (ω σ) * x σ ^ 2)
  · grw [h _ (inner_bar.2 hσ), mul_left_comm, mul_assoc, ← ENNReal.mul_div_le (a := v σ) (b := x σ ^ 2), ← mul_assoc _ (v σ),
      ← ENNReal.ofReal_mul' (hf σ hσ).le, ← (m σ hσ).2]
    --> ⊢ a * (2 ^ List.count Letter.c σ * ENNReal.ofReal (g (bar σ)) * y σ) ≤ a * (ENNReal.ofReal (2 ^ List.count Letter.c σ * g (bar σ)) * (x σ ^ 2 / v σ))
    simp [y]
  --> hσ : ¬Gap.Inner σ  ⊢ 0 ≤ a * 0
  · simp

lemma normE_lin (h : ∀ σ, a * (.ofReal (ω₁ σ) + .ofReal (ω₂ σ)) ≤ b * .ofReal (ω σ)) :
    a * (normE ω₁ x + normE ω₂ x) ≤ b * normE ω x := by
  simp only [normE, ← ENNReal.tsum_mul_left, ← ENNReal.tsum_add]
  --> ⊢ ∑' (i : Word), a * ((if Gap.Inner i then ENNReal.ofReal (ω₁ i) * x i ^ 2 else 0) + if Gap.Inner i then ENNReal.ofReal (ω₂ i) * x i ^ 2 else 0) ≤ ∑' (i : Word), b * if Gap.Inner i then ENNReal.ofReal (ω i) * x i ^ 2 else 0
  refine ENNReal.tsum_le_tsum fun σ => ?_
  --> σ : Word
  --> ⊢ a * ((if Gap.Inner σ then ENNReal.ofReal (ω₁ σ) * x σ ^ 2 else 0) + if Gap.Inner σ then ENNReal.ofReal (ω₂ σ) * x σ ^ 2 else 0) ≤ b * if Gap.Inner σ then ENNReal.ofReal (ω σ) * x σ ^ 2 else 0
  split_ifs
  --> h✝ : Gap.Inner σ
  --> ⊢ a * (ENNReal.ofReal (ω₁ σ) * x σ ^ 2 + ENNReal.ofReal (ω₂ σ) * x σ ^ 2) ≤ b * (ENNReal.ofReal (ω σ) * x σ ^ 2)
  · grw [← mul_assoc b, ← h, mul_assoc, add_mul]
  --> h✝ : ¬Gap.Inner σ  ⊢ a * (0 + 0) ≤ b * 0
  · simp

theorem tsum_le {f ω C : ℕ → Word → ℝ} {θ : ℕ → ℝ≥0∞} (hz : 0 ≤ z) (maps : ∀ k, Maps z 1 (f k) (f (k + 1)) (θ k))
    (m : ∀ k, Mirror (f 0) (f (k + 1)) (ω k)) (h : ∀ k, θ k * (normE (ω k) x + normE (C (k + 1)) x) ≤ normE (C k) x) :
    ∑' k, pairE x ((opM z)^[k + 1] x) ≤ normE (C 0) x := by
  suffices ∀ N k a, Maps z k (f 0) (f k) a → ∑ j ∈ .range N, pairE x ((opM z)^[j + (k + 1)] x) ≤ a * normE (C k) x from
    ENNReal.tsum_le_of_sum_range_le fun N => (this N 0 1 .refl).trans_eq (one_mul _)
  --> ⊢ ∀ (N k : ℕ) (a : ℝ≥0∞), Maps z k (f 0) (f k) a → ∑ j ∈ Finset.range N, pairE x ((opM z)^[j + (k + 1)] x) ≤ a * normE (C k) x
  intro N
  --> N : ℕ  ⊢ ∀ (k : ℕ) (a : ℝ≥0∞), …
  induction N with
  --> ⊢ ∀ (k : ℕ) (a : ℝ≥0∞), Maps z k (f 0) (f k) a → ∑ j ∈ Finset.range 0, pairE x ((opM z)^[j + (k + 1)] x) ≤ a * normE (C k) x
  | zero => simp
  | succ N ih =>
    --> ih : ∀ (k : ℕ) (a : ℝ≥0∞), Maps z k (f 0) (f k) a → ∑ j ∈ Finset.range N, pairE x ((opM z)^[j + (k + 1)] x) ≤ a * normE (C k) x
    --> ⊢ ∀ (k : ℕ) (a : ℝ≥0∞), Maps z k (f 0) (f k) a → ∑ j ∈ Finset.range (N + 1), pairE x ((opM z)^[j + (k + 1)] x) ≤ a * normE (C k) x
    intro k a p
    --> k : ℕ;  a : ℝ≥0∞;  p : Maps z k (f 0) (f k) a
    replace p := p.trans (maps k)
    --> p : Maps z (k + 1) (f 0) (f (k + 1)) (a * θ k)
    grw [← h, ← mul_assoc, mul_add, ← ih _ _ p, ← (m k).schur hz p, Finset.sum_range_succ', add_comm]
    --> ⊢ pairE x ((opM z)^[0 + (k + 1)] x) + ∑ k_1 ∈ Finset.range N, pairE x ((opM z)^[k_1 + 1 + (k + 1)] x) ≤ pairE x ((opM z)^[k + 1] x) + ∑ j ∈ Finset.range N, pairE x ((opM z)^[j + (k + 1 + 1)] x)
    simp only [add_assoc, add_comm 1, zero_add, le_refl]

end Poly.Apr
end

section -- Apriori.Sound
/-! A checked step bounds `opM`. -/

namespace Poly.Apr
open Gap
open scoped ENNReal
noncomputable section

variable {n : ℕ} (E : Env n) (u v : Aut n)

def EnvOK : Prop :=
  E.base 0 = (.L, false) ∧ E.flip 0 = 0 ∧ ∀ d a, E.next (E.flip d) a.bar = E.flip (E.next d a) ∧
    ((baseNext (E.base d) a).isSome → baseNext (E.base d) a = some (E.base (E.step d a)))
deriving Decidable

def Flat : Prop :=
  ∀ d, d = 0 ∨ E.base d = (.R, true) →
    side E d ≠ .P ∧ E.t (side E d) = 1 ∧ (∀ ℓ ≤ E.D (side E d), u.g d ℓ = 1) ∧
      ∀ a, d = 0 ∨ a = .e → u.A d true a = u.A d false a
deriving Decidable

def Positive : Prop :=
  ∀ d f, (E.base d = (.R, true) → 0 < u.A d f .e) ∧ ∀ a ≠ .e, (baseNext (E.base d) a).isSome → 0 < u.A d f a
deriving Decidable

/-- This does not change the value of a valid word. -/
def Aut.gauge (l : ℚ) : Aut n := { u with A d f a := u.A d f a / l ^ a.sign }

variable {E u v} {d : Fin (n + 1)} {f : Bool} {σ : Word} {a : Letter}

lemma two_le_countP (h : Inner σ) : 2 ≤ σ.countP (· ≠ .e) := by
  obtain ⟨⟨h1, h2, h3⟩, h4⟩ := h
  --> h4 : σ ≠ [Letter.o];  h1 : Valid σ;  h2 : List.head? σ ≠ some Letter.e
  --> h3 : List.getLast? σ ≠ some Letter.e
  induction σ using List.bidirectionalRec with
  --> h4 : [] ≠ [Letter.o];  h1 : Valid [];  h2 : [].head? ≠ some Letter.e
  --> h3 : [].getLast? ≠ some Letter.e  ⊢ 2 ≤ List.countP (fun x => decide (x ≠ Letter.e)) []
  | nil => cases h1
  --> a : Letter;  h4 : [a] ≠ [Letter.o];  h1 : Valid [a];  h2 : [a].head? ≠ some Letter.e
  --> h3 : [a].getLast? ≠ some Letter.e  ⊢ 2 ≤ List.countP (fun x => decide (x ≠ Letter.e)) [a]
  | singleton a => cases a <;> contradiction
  --> a : Letter;  σ : List Letter;  b : Letter
  --> a✝ : σ ≠ [Letter.o] → Valid σ → σ.head? ≠ some Letter.e → σ.getLast? ≠ some Letter.e → 2 ≤ List.countP (fun x => decide (x ≠ Letter.e)) σ
  --> h4 : a :: (σ ++ [b]) ≠ [Letter.o];  h1 : Valid (a :: (σ ++ [b]))
  --> h2 : (a :: (σ ++ [b])).head? ≠ some Letter.e;  h3 : (a :: (σ ++ [b])).getLast? ≠ some Letter.e
  --> ⊢ 2 ≤ List.countP (fun x => decide (x ≠ Letter.e)) (a :: (σ ++ [b]))
  | cons_append a σ b _ => rw [← List.cons_append, List.getLast?_concat] at h3; /-> h3 : some b ≠ some Letter.e -/ simp_all

lemma EnvOK.side_step (h : EnvOK E) (k : (baseNext (E.base d) a).isSome) : side E (E.step d a) = (side E d).next a :=
  of_decide_eq_true <| (Option.all_eq_true ..).1 ((by decide : ∀ b a, (baseNext b a).all (·.1 = b.1.next a)) _ _) _ ((h.2.2 d a).2 k)

/-- What is known in a DFA state about the label and the number of nonempty letters to come. -/
def Pending (k : ℤ) (m : ℕ) : Side × Bool → Prop
  | (_, true) => True
  | (.L, _) => k = 0 ∧ 2 ≤ m
  | (.P, _) => 0 < k
  | (.M, _) => k < 0
  | (.R, _) => 1 ≤ m

lemma EnvOK.accepts_aux (h : EnvOK E) {k} (hv : ValidAt (side E d) k σ) (p : Pending k (σ.countP (· ≠ .e)) (E.base d)) :
    Accepts E d σ := by
  induction σ generalizing d k with
  | nil =>
    --> hv : ValidAt (side E d) k []
    --> p : Pending k (List.countP (fun x => decide (x ≠ Letter.e)) []) (E.base d)  ⊢ Accepts E d []
    rw [validAt_nil, side] at hv
    --> hv : (E.base d).1 = Side.R ∧ k = 0
    rw [Accepts]
    --> ⊢ E.base d = (Side.R, true)
    generalize E.base d = b at *
    --> b : Side × Bool;  hv : b.1 = Side.R ∧ k = 0
    --> p : Pending k (List.countP (fun x => decide (x ≠ Letter.e)) []) b  ⊢ b = (Side.R, true)
    rcases b with ⟨s, _ | _⟩ <;> simp_all [Pending]
  | cons a σ ih =>
    --> a : Letter;  σ : List Letter
    --> ih : ∀ {d : Fin (n + 1)} {k : ℤ}, ValidAt (side E d) k σ → Pending k (List.countP (fun x => decide (x ≠ Letter.e)) σ) (E.base d) → Accepts E d σ
    --> hv : ValidAt (side E d) k (a :: σ)
    --> p : Pending k (List.countP (fun x => decide (x ≠ Letter.e)) (a :: σ)) (E.base d)
    --> ⊢ Accepts E d (a :: σ)
    obtain ⟨h1, h2⟩ := validAt_cons.1 hv
    --> h1 : side E d = Side.R → ¬a.bond = true;  h2 : ValidAt ((side E d).next a) (k + a.sign) σ
    have h3 : a = .o → k = 0 := by rintro rfl; /-> hv : ValidAt (side E d) k (Letter.o :: σ);  p : Pending k (List.countP (fun x => decide (x ≠ Letter.e)) (Letter.o :: σ)) (E.base d);  h1 : side E d = Side.R → ¬Letter.o.bond = true;  h2 : ValidAt ((side E d).next Letter.o) (k + Letter.o.sign) σ -/ simp_all [ValidAt, Side.next, Letter.sign]
    obtain ⟨b, e, p⟩ : ∃ b, baseNext (E.base d) a = some b ∧ Pending (k + a.sign) (σ.countP (· ≠ .e)) b := by
      rw [List.countP_cons] at p
      --> p : Pending k (List.countP (fun x => decide (x ≠ Letter.e)) σ + if decide (a ≠ Letter.e) = true then 1 else 0) (E.base d)
      rw [side] at h1
      --> h1 : (E.base d).1 = Side.R → ¬a.bond = true
      generalize E.base d = b, σ.countP _ = m at h1 p
      --> b : Side × Bool;  m : ℕ;  h1 : b.1 = Side.R → ¬a.bond = true
      --> p : Pending k (m + if decide (a ≠ Letter.e) = true then 1 else 0) b
      --> ⊢ ∃ b_1, baseNext b a = some b_1 ∧ Pending (k + a.sign) m b_1
      clear * - h1 h3 p
      rcases b with ⟨s, _ | _⟩ <;> cases s <;> cases a <;> first
        | exact ⟨_, rfl, trivial⟩
        | exact (h1 rfl rfl).elim
        | cases h3 rfl; exact (Int.lt_irrefl 0 p).elim
        | refine ⟨_, rfl, ?_⟩; simp +decide only [Pending, Side.next, Letter.sign, ↓reduceIte] at p ⊢; omega
    have l : (baseNext (E.base d) a).isSome := by simp [e]
    cases e.symm.trans ((h.2.2 d a).2 l)
    --> e : baseNext (E.base d) a = some (E.base (E.step d a))
    --> p : Pending (k + a.sign) (List.countP (fun x => decide (x ≠ Letter.e)) σ) (E.base (E.step d a))
    exact ⟨l, ih (h.side_step l ▸ h2) p⟩

lemma EnvOK.accepts_pad (h : EnvOK E) (k : Inner σ) (i j) : Accepts E 0 (pad i j σ) := by
  refine h.accepts_aux (k := 0) ?_ ?_
  --> ⊢ ValidAt (side E 0) 0 (pad i j σ)
  · simpa [side, h.1, validAt_start, Valid] using k.1.1
  --> ⊢ Pending 0 (List.countP (fun x => decide (x ≠ Letter.e)) (pad i j σ)) (E.base 0)
  · simpa [h.1, Pending, pad, List.countP_replicate] using two_le_countP k

lemma EnvOK.accepts (h : EnvOK E) (k : Inner σ) : Accepts E 0 σ := by simpa using h.accepts_pad k 0 0

lemma Flat.fn_e (h : Flat E u) : fn E u 0 f (.e :: σ) = fn E u 0 f σ := by
  obtain ⟨h1, h2, h3, h4⟩ := h 0 (.inl rfl)
  --> h1 : side E 0 ≠ Side.P;  h2 : E.t (side E 0) = 1;  h3 : ∀ ℓ ≤ E.D (side E 0), u.g 0 ℓ = 1
  --> h4 : ∀ (a : Letter), 0 = 0 ∨ a = Letter.e → u.A 0 true a = u.A 0 false a
  have (ℓ : ℕ) : F E u 0 ℓ = 1 := by simp +contextual [F, G, *]
  cases σ <;> cases f <;> simp [fn, val, *]

lemma Flat.val_concat (h : Flat E u) (k : Accepts E d σ) (m) :
    val E u d f (fun j => F E u d (j + m)) (σ ++ [Letter.e]) = val E u d f (fun j => F E u d (j + m)) σ := by
  induction σ generalizing d f m with
  | nil =>
    --> k : Accepts E d []
    --> ⊢ val E u d f (fun j => ↑(F E u d (j + m))) ([] ++ [Letter.e]) = val E u d f (fun j => ↑(F E u d (j + m))) []
    obtain ⟨h1, h2, h3, h4⟩ := h d (.inr k)
    --> h1 : side E d ≠ Side.P;  h2 : E.t (side E d) = 1;  h3 : ∀ ℓ ≤ E.D (side E d), u.g d ℓ = 1
    --> h4 : ∀ (a : Letter), d = 0 ∨ a = Letter.e → u.A d true a = u.A d false a
    cases f <;> simp +contextual [val, F, G, *]
  | cons a σ ih =>
    --> a : Letter;  σ : List Letter
    --> ih : ∀ {d : Fin (n + 1)} {f : Bool}, Accepts E d σ → ∀ (m : ℕ), val E u d f (fun j => ↑(F E u d (j + m))) (σ ++ [Letter.e]) = val E u d f (fun j => ↑(F E u d (j + m))) σ
    --> k : Accepts E d (a :: σ)
    --> ⊢ val E u d f (fun j => ↑(F E u d (j + m))) (a :: σ ++ [Letter.e]) = val E u d f (fun j => ↑(F E u d (j + m))) (a :: σ)
    rw [List.cons_append, val, val]
    --> ⊢ (if a = Letter.e then val E u d true (fun j => ↑(F E u d (j + 1 + m))) (σ ++ [Letter.e]) else ↑(F E u d (0 + m)) * ↑(u.A d f a) * val E u (E.next d a) false (fun j => ↑(F E u (E.next d a) j)) (σ ++ [Letter.e])) = if a = Letter.e then val E u d true (fun j => ↑(F E u d (j + 1 + m))) σ else ↑(F E u d (0 + m)) * ↑(u.A d f a) * val E u (E.next d a) false (fun j => ↑(F E u (E.next d a) j)) σ
    have := k.2
    --> this : Accepts E (E.step d a) σ
    rw [Env.step] at this
    --> this : Accepts E (if a = Letter.e then d else E.next d a) σ
    split_ifs at this ⊢
    --> h✝ : a = Letter.e;  this : Accepts E d σ
    --> ⊢ val E u d true (fun j => ↑(F E u d (j + 1 + m))) (σ ++ [Letter.e]) = val E u d true (fun j => ↑(F E u d (j + 1 + m))) σ
    · simpa only [add_assoc] using ih this _
    --> h✝ : ¬a = Letter.e;  this : Accepts E (E.next d a) σ
    --> ⊢ ↑(F E u d (0 + m)) * ↑(u.A d f a) * val E u (E.next d a) false (fun j => ↑(F E u (E.next d a) j)) (σ ++ [Letter.e]) = ↑(F E u d (0 + m)) * ↑(u.A d f a) * val E u (E.next d a) false (fun j => ↑(F E u (E.next d a) j)) σ
    · exact congrArg _ (ih this 0)

lemma Flat.fn_pad (h : Flat E u) (hE : EnvOK E) (k : Inner σ) (i j) : fn E u 0 false (pad i j σ) = fn E u 0 false σ := by
  induction j with
  --> ⊢ fn E u 0 false (pad i 0 σ) = fn E u 0 false σ
  | zero => induction i <;> simp [pad_succ_left, h.fn_e, *]
  --> ih : fn E u 0 false (pad i j σ) = fn E u 0 false σ
  --> ⊢ fn E u 0 false (pad i (j + 1) σ) = fn E u 0 false σ
  | succ j ih => rw [pad_succ_right, ← ih]; /-> ⊢ fn E u 0 false (pad i j σ ++ [Letter.e]) = fn E u 0 false (pad i j σ) -/ exact h.val_concat (hE.accepts_pad k ..) 0

lemma Positive.val_pos (p : Positive E u) (h : AutOK E u) (k : Accepts E d σ) {g} (hg : ∀ j, 0 < g j) : 0 < val E u d f g σ := by
  induction σ generalizing d f g with
  --> k : Accepts E d []  ⊢ 0 < val E u d f g []
  | nil => exact mul_pos (hg 0) (mod_cast (p d f).1 k)
  | cons a σ ih =>
    --> a : Letter;  σ : List Letter
    --> ih : ∀ {d : Fin (n + 1)} {f : Bool}, Accepts E d σ → ∀ {g : ℕ → ℝ}, (∀ (j : ℕ), 0 < g j) → 0 < val E u d f g σ
    --> k : Accepts E d (a :: σ)  ⊢ 0 < val E u d f g (a :: σ)
    have := k.2
    --> this : Accepts E (E.step d a) σ
    rw [Env.step] at this
    --> this : Accepts E (if a = Letter.e then d else E.next d a) σ
    rw [val]
    --> ⊢ 0 < if a = Letter.e then val E u d true (fun j => g (j + 1)) σ else g 0 * ↑(u.A d f a) * val E u (E.next d a) false (fun j => ↑(F E u (E.next d a) j)) σ
    split_ifs at this ⊢ with e
    --> e : a = Letter.e;  this : Accepts E d σ  ⊢ 0 < val E u d true (fun j => g (j + 1)) σ
    · exact ih this fun _ => hg _
    --> e : ¬a = Letter.e;  this : Accepts E (E.next d a) σ
    --> ⊢ 0 < g 0 * ↑(u.A d f a) * val E u (E.next d a) false (fun j => ↑(F E u (E.next d a) j)) σ
    · exact mul_pos (mul_pos (hg 0) (mod_cast (p d f).2 a e k.1)) (ih this (h.F_pos _))

lemma val_gauge {l s k g} (hl : l ≠ 0) (h : ValidAt s k σ) : val E (u.gauge l) d f g σ = l ^ k * val E u d f g σ := by
  induction σ generalizing d f g s k with
  --> h : ValidAt s k []  ⊢ val E (u.gauge l) d f g [] = ↑l ^ k * val E u d f g []
  | nil => simp [val, Aut.gauge, Letter.sign, validAt_nil.1 h]
  | cons a σ ih =>
    --> a : Letter;  σ : List Letter
    --> ih : ∀ {d : Fin (n + 1)} {f : Bool} {s : Side} {k : ℤ} {g : ℕ → ℝ}, ValidAt s k σ → val E (u.gauge l) d f g σ = ↑l ^ k * val E u d f g σ
    --> h : ValidAt s k (a :: σ)  ⊢ val E (u.gauge l) d f g (a :: σ) = ↑l ^ k * val E u d f g (a :: σ)
    simp only [val, ih (validAt_cons.1 h).2, show F E (u.gauge l) = F E u from rfl]
    --> ⊢ (if a = Letter.e then ↑l ^ (k + a.sign) * val E u d true (fun j => g (j + 1)) σ else g 0 * ↑((u.gauge l).A d f a) * (↑l ^ (k + a.sign) * val E u (E.next d a) false (fun j => ↑(F E u (E.next d a) j)) σ)) = ↑l ^ k * if a = Letter.e then val E u d true (fun j => g (j + 1)) σ else g 0 * ↑(u.A d f a) * val E u (E.next d a) false (fun j => ↑(F E u (E.next d a) j)) σ
    split_ifs with e
    --> e : a = Letter.e
    --> ⊢ ↑l ^ (k + a.sign) * val E u d true (fun j => g (j + 1)) σ = ↑l ^ k * val E u d true (fun j => g (j + 1)) σ
    · simp [e, Letter.sign]
    --> e : ¬a = Letter.e  ⊢ … = ↑l ^ k * (g 0 * ↑(u.A d f a) * …)
    · simp [Aut.gauge, zpow_add₀, hl]; /-> ⊢ g 0 * (↑(u.A d f a) / ↑l ^ a.sign) * (↑l ^ k * ↑l ^ a.sign * …) = … -/ field_simp

lemma AutOK.gauge {l} (h : AutOK E u) (hl : 0 < l) : AutOK E (u.gauge l) :=
  ⟨h.1, h.2.1, fun d => ⟨fun f a => div_nonneg ((h.2.2 d).1 f a) (by positivity), (h.2.2 d).2⟩⟩

theorem Steps.maps {l θ} (H : Steps E u (v.gauge l) θ) (hE : EnvOK E) (hu : AutOK E u ∧ Flat E u) (hv : AutOK E v ∧ Flat E v)
    (hl : 0 < l) : Maps E.z 1 (fn E u 0 false) (fn E v 0 false) (.ofReal θ) := fun σ i => by
  --> ⊢ (opM ↑E.z)^[1] (fun τ => ENNReal.ofReal (fn E u 0 false τ)) σ ≤ ENNReal.ofReal ↑θ * ENNReal.ofReal (fn E v 0 false σ)
  grw [Function.iterate_one, opM_le (mod_cast hu.1.1) (hu.1.fn_nonneg 0 false) fun τ i j k => by rw [hu.2.fn_pad hE k]]
  --> ⊢ ⨆ n_1, ENNReal.ofReal (rowOp (↑E.z) (fn E u 0 false) (pad n_1 n_1 σ)) ≤ …
  refine iSup_le fun m => ?_
  --> m : ℕ  ⊢ ENNReal.ofReal (rowOp (↑E.z) (fn E u 0 false) (pad m m σ)) ≤ …
  grw [hu.1.rowOp_le (hv.1.gauge hl) H (hE.accepts_pad i m m), fn, val_gauge hl.ne' (validAt_start.2 (by simpa [Valid] using i.1.1)),
    zpow_zero, one_mul, ← ENNReal.ofReal_mul' (hv.1.fn_nonneg ..), ← hv.2.fn_pad hE i m m]
  --> ⊢ ENNReal.ofReal (↑θ * val E v 0 false (fun j => ↑(F E (v.gauge l) 0 j)) (pad m m σ)) ≤ ENNReal.ofReal (↑θ * fn E v 0 false (pad m m σ))
  rfl

end
end Poly.Apr
end

section -- Apriori.Mirror
/-! Tables over the length of a word bound the mirror image of `v` by `u`. With the steps, they give `Apriori`. -/

namespace Poly.Apr
open Gap
noncomputable section

variable {n : ℕ} (E : Env n) (ω : Side → Letter → ℚ) (L : ℕ) (u v : Aut n) (ψ : Fin (n + 1) → Bool → ℕ → ℕ) (p q : ℕ → ℕ)

/-- What the table `p` says about words of length `m`. -/
def level (m : ℕ) : ℝ := p (min m L) / (max m 5 : ℕ) / S

def levelN (m : ℕ) : ℕ := p (min m L) / max m 5

/-- The sum over `m < k` of what `r * a m` exceeds `b (m + ℓ)` by. -/
def excess (ℓ k : ℕ) : Once (ℕ → (ℕ → ℕ) → (ℕ → ℕ) → ℕ) :=
  Nat.rec ⟨fun _ _ _ => 0⟩ (fun m e => force (Nat.add m ℓ) fun j =>
    ⟨fun r a b => Nat.add (delta% e.ap r a b) (Nat.sub (Nat.mul r (a m)) (b j))⟩) k

def levelAbove (m : ℕ) : ℕ := Nat.add (levelN L p m) 1

def levelBelow (m : ℕ) : ℕ := Nat.mul S (levelN L p m)

def hop (r ℓ : ℕ) : Bool := force r fun r => Nat.beq ((excess ℓ (L + 1)).ap r (levelAbove L p) (levelBelow L q)) 0

def ratio (d : Fin (n + 1)) (ℓ : ℕ) : ℚ := F E v (E.flip d) ℓ / (ω (side E d) .e ^ ℓ * F E u d ℓ)

def ratio' (d : Fin (n + 1)) (ℓ : ℕ) : Fr := (F' E v (E.flip d) ℓ).div (((Fr.of (ω (side E d) .e)).pow ℓ).mul (F' E u d ℓ))

def letterRatio (d : Fin (n + 1)) (f : Bool) (a : Letter) : Fr :=
  ((Fr.of (if a = .c then 2 else 1)).mul (.of (v.A (E.flip d) f a.bar))).div ((Fr.of (ω (side E d) a)).mul (.of (u.A d f a)))

def Tables : Prop :=
  Positive E u ∧ ∀ d, allN L (fun ℓ => hop L (ψ d true) (ψ d false) (ratio' E ω u v d (ℓ + 1)).up (ℓ + 1)) ∧ ∀ f,
    (E.base d = (.R, true) → 5 * up (v.A (E.flip d) f .e / u.A d f .e) ≤ ψ d f 0) ∧
    ∀ a ≠ .e, (baseNext (E.base d) a).isSome →
      hop L (ψ (E.next d a) false) (ψ d f) (letterRatio E ω u v d f a).up 1
deriving Decidable

def tableOf (n : ℕ) (l : List (List ℕ)) (d : Fin (n + 1)) (f : Bool) : ℕ → ℕ := field 64 (nth l 0 (slot d f))

/-- Beyond `L`, `ratio` decays like `1 / ℓ`. -/
def Decays : Prop :=
  5 ≤ L ∧ (∀ s a, 0 < ω s a) ∧ (∀ s, E.D s ≤ L) ∧ ∀ d, let s := side E d; let s' := side E (E.flip d)
    E.t s' * (1 + 1 / L) ^ (if s = .P then 3 else if s' = .P then 0 else 1) ≤ ω s .e * E.t s
deriving Decidable

variable {E ω L u v ψ p q} {d : Fin (n + 1)} {f : Bool} {σ : Word} {r : ℚ} {ℓ : ℕ}

lemma level_far {m} (h : 5 ≤ L) (l : L ≤ m) : level L p m = p L / m / S := by simp [level, l, h.trans l]

lemma excess_eq (k r a b) : (excess ℓ k).ap r a b = ∑ m ∈ Finset.range k, (r * a m - b (m + ℓ)) := by
  induction k with
  --> ⊢ (excess ℓ 0).ap r a b = ∑ m ∈ Finset.range 0, (r * a m - b (m + ℓ))
  | zero => rfl
  --> ih : (excess ℓ k).ap r a b = ∑ m ∈ Finset.range k, (r * a m - b (m + ℓ))
  --> ⊢ (excess ℓ (k + 1)).ap r a b = ∑ m ∈ Finset.range (k + 1), (r * a m - b (m + ℓ))
  | succ k ih => rw [Finset.sum_range_succ, ← ih]; /-> ⊢ (excess ℓ (k + 1)).ap r a b = (excess ℓ k).ap r a b + (r * a k - b (k + ℓ)) -/ rfl

lemma hop_le {x : Fr} (H : hop L p q x.up ℓ) (e : x.val = |r|) (h : 5 ≤ L) (m) : r * level L p m ≤ level L q (m + ℓ) := by
  have := S_pos
  --> this : 0 < ↑S
  wlog l : m ≤ L generalizing m with k
  --> k : ∀ m ≤ L, ↑r * level L p m ≤ level L q (m + ℓ);  l : ¬m ≤ L
  · replace k := k L le_rfl
    --> k : ↑r * level L p L ≤ level L q (L + ℓ)
    have : (L : ℝ) ≤ m := mod_cast le_of_not_ge l
    have : 0 < m := by omega
    simp (disch := omega) only [level_far] at k ⊢
    --> k : ↑r * (↑(p L) / ↑L / ↑S) ≤ ↑(q L) / ↑(L + ℓ) / ↑S
    --> ⊢ ↑r * (↑(p L) / ↑m / ↑S) ≤ ↑(q L) / ↑(m + ℓ) / ↑S
    push_cast at k ⊢
    --> k : ↑r * (↑(p L) / ↑L / ↑S) ≤ ↑(q L) / (↑L + ↑ℓ) / ↑S
    --> ⊢ ↑r * (↑(p L) / ↑m / ↑S) ≤ ↑(q L) / (↑m + ↑ℓ) / ↑S
    field_simp at k ⊢
    --> k : ↑r * ↑(p L) * (↑L + ↑ℓ) ≤ ↑L * ↑(q L)  ⊢ ↑r * ↑(p L) * (↑m + ↑ℓ) ≤ ↑(q L) * ↑m
    linarith [mul_le_mul_of_nonneg_right ‹(L : ℝ) ≤ m› (show (0 : ℝ) ≤ q L - r * p L from nonneg_of_mul_nonneg_left
      (by linarith [show (0 : ℝ) ≤ q L * ℓ by positivity]) (show (0 : ℝ) < L + ℓ by positivity))]
  --> l : m ≤ L
  simp only [hop, force_eq, Fr.up_eq e, excess_eq, Nat.beq_eq, Finset.sum_eq_zero_iff, Finset.mem_range, Nat.sub_eq_zero_iff_le,
    levelAbove, levelBelow, Nat.add_eq, Nat.mul_eq] at H
  --> H : ∀ i < L + 1, up r * (levelN L p i + 1) ≤ S * levelN L q (i + ℓ)
  have k : (up r * (levelN L p m + 1) : ℝ) ≤ S * levelN L q (m + ℓ) := mod_cast H m (by omega)
  grw [levelN, ← Nat.floor_div_eq_div (K := ℝ), ← (Nat.lt_floor_add_one _).le, ← le_up, levelN, Nat.cast_div_le, mul_right_comm, mul_comm] at k
  --> k : ↑S * (↑r * (↑(p (min m L)) / ↑(max m 5))) ≤ ↑S * (↑(q (min (m + ℓ) L)) / ↑(max (m + ℓ) 5))
  grw [level, level, ← le_of_mul_le_mul_left k this, mul_div_assoc]

lemma AutOK.F_tail (h : AutOK E u) (l : E.D (side E d) ≤ ℓ) :
    F E u d (ℓ + 1) = F E u d ℓ * E.t (side E d) / if side E d = .P then (1 + 1 / ℓ : ℚ) ^ 2 else 1 := by
  have := (h.D_pos _).trans_le l
  --> this : 0 < ℓ
  rw [F, F, G_tail (h.D_pos _) l, G_tail (h.D_pos _) (l.trans (ℓ.le_add_right 1))]
  --> ⊢ E.t (side E d) ^ (ℓ + 1) * (G E u d (E.D (side E d)) * if side E d = Side.P then (↑(E.D (side E d)) / ↑(ℓ + 1)) ^ 2 else 1) = E.t (side E d) ^ ℓ * (G E u d (E.D (side E d)) * if side E d = Side.P then (↑(E.D (side E d)) / ↑ℓ) ^ 2 else 1) * E.t (side E d) / …
  split_ifs <;> push_cast <;> field

variable (hω : Decays E ω L) (hu : AutOK E u) (hv : AutOK E v) (H : Tables E ω L u v ψ)
include hω hu hv

lemma ratio_le (l : L ≤ ℓ) : ratio E ω u v d ℓ * ℓ ≤ ratio E ω u v d L * L := by
  obtain ⟨h1, h2, h3, h4⟩ := hω
  --> h1 : 5 ≤ L;  h2 : ∀ (s : Side) (a : Letter), 0 < ω s a;  h3 : ∀ (s : Side), E.D s ≤ L
  --> h4 : ∀ (d : Fin (n + 1)), have s := side E d; have s' := side E (E.flip d); (E.t s' * (1 + 1 / ↑L) ^ if s = Side.P then 3 else if s' = Side.P then 0 else 1) ≤ ω s Letter.e * E.t s
  induction ℓ, l using Nat.le_induction with
  --> ⊢ ratio E ω u v d L * ↑L ≤ ratio E ω u v d L * ↑L
  | base => rfl
  | succ ℓ l ih =>
    --> ih : ratio E ω u v d ℓ * ↑ℓ ≤ ratio E ω u v d L * ↑L
    --> ⊢ ratio E ω u v d (ℓ + 1) * ↑(ℓ + 1) ≤ ratio E ω u v d L * ↑L
    have : 0 < ℓ := by omega
    have := Rat.cast_pos.1 (hu.F_pos d ℓ)
    --> this : 0 < F E u d ℓ
    have := Rat.cast_pos.1 (hv.F_pos (E.flip d) ℓ)
    --> this : 0 < F E v (E.flip d) ℓ
    have := h2 (side E d) .e
    --> this : 0 < ω (side E d) Letter.e
    have := (hu.2.1 (side E d)).1
    --> this : 0 < E.t (side E d)
    have := (hu.2.1 (side E (E.flip d))).1
    --> this : 0 < E.t (side E (E.flip d))
    have x : (1 : ℚ) ≤ 1 + 1 / ℓ := by simp
    have k : _ * _ ≤ _ := h4 d
    --> k : (E.t (side E (E.flip d)) * (1 + 1 / ↑L) ^ if side E d = Side.P then 3 else if side E (E.flip d) = Side.P then 0 else 1) ≤ ω (side E d) Letter.e * E.t (side E d)
    grw [l] at k
    --> k : (E.t (side E (E.flip d)) * (1 + 1 / ↑ℓ) ^ …) ≤ …
    grw [← ih, ratio, ratio, hu.F_tail ((h3 _).trans l), hv.F_tail ((h3 _).trans l), pow_succ _ ℓ,
      show ((ℓ + 1 : ℕ) : ℚ) = (1 + 1 / ℓ) * ℓ by push_cast; /-> ⊢ ↑ℓ + 1 = (1 + 1 / ↑ℓ) * ↑ℓ -/ field_simp]
    --> ⊢ (F E v (E.flip d) ℓ * E.t (side E (E.flip d)) / if side E (E.flip d) = Side.P then (1 + 1 / ↑ℓ) ^ 2 else 1) / (ω (side E d) Letter.e ^ ℓ * ω (side E d) Letter.e * (F E u d ℓ * E.t (side E d) / if side E d = Side.P then (1 + 1 / ↑ℓ) ^ 2 else 1)) * ((1 + 1 / ↑ℓ) * ↑ℓ) ≤ F E v (E.flip d) ℓ / (ω (side E d) Letter.e ^ ℓ * F E u d ℓ) * ↑ℓ
    generalize (1 + 1 / ℓ : ℚ) = t at *
    --> t : ℚ;  x : 1 ≤ t;  k : (E.t (side E (E.flip d)) * t ^ …) ≤ …
    --> ⊢ (… / if side E (E.flip d) = Side.P then t ^ 2 else 1) / (… * (F E u d ℓ * E.t (side E d) / if side E d = Side.P then t ^ 2 else 1)) * (t * ↑ℓ) ≤ …
    have a := mul_le_mul_of_nonneg_left (le_self_pow₀ x three_ne_zero) this.le
    --> a : E.t (side E (E.flip d)) * t ≤ E.t (side E (E.flip d)) * t ^ 3
    have b := le_mul_of_one_le_left (mul_pos (h2 (side E d) .e) (hu.2.1 (side E d)).1).le x
    --> b : ω (side E d) Letter.e * E.t (side E d) ≤ t * (ω (side E d) Letter.e * E.t (side E d))
    split_ifs at k ⊢ <;> field_simp <;> linarith only [k, a, b]

include H

lemma Tables.run (m) : ratio E ω u v d (ℓ + 1) * level L (ψ d true) m ≤ level L (ψ d false) (m + (ℓ + 1)) := by
  have h := hω.1
  --> h : 5 ≤ L
  have k ℓ l := hop_le (r := ratio E ω u v d (ℓ + 1)) (allN_iff.1 (H.2 d).1 ℓ l) (by simp [ratio', ratio, abs_div]) h m
  --> k : ∀ ℓ < L, ↑(ratio E ω u v d (ℓ + 1)) * level L (ψ d true) m ≤ level L (ψ d false) (m + (ℓ + 1))
  obtain l | l := lt_or_ge ℓ L
  --> l : ℓ < L
  · exact k ℓ l
  --> l : L ≤ ℓ
  replace k := k (L - 1) (by omega)
  --> k : ↑(ratio E ω u v d (L - 1 + 1)) * level L (ψ d true) m ≤ level L (ψ d false) (m + (L - 1 + 1))
  rw [Nat.sub_add_cancel (by omega)] at k
  --> k : ↑(ratio E ω u v d L) * level L (ψ d true) m ≤ level L (ψ d false) (m + L)
  have := S_pos
  --> this : 0 < ↑S
  have : 0 ≤ level L (ψ d true) m := by unfold level; /-> ⊢ 0 ≤ ↑(ψ d true (min m L)) / ↑(max m 5) / ↑S -/ positivity
  grw [(le_div_iff₀ (by positivity)).2 (ratio_le hω hu hv (l.trans (ℓ.le_add_right 1))), mul_div_assoc, Rat.cast_mul, mul_right_comm, k]
  --> ⊢ level L (ψ d false) (m + L) * ↑(↑L / ↑(ℓ + 1)) ≤ level L (ψ d false) (m + (ℓ + 1))
  simp (disch := omega) only [level_far]
  --> ⊢ ↑(ψ d false L) / ↑(m + L) / ↑S * ↑(↑L / ↑(ℓ + 1)) ≤ ↑(ψ d false L) / ↑(m + (ℓ + 1)) / ↑S
  push_cast
  --> ⊢ ↑(ψ d false L) / (↑m + ↑L) / ↑S * (↑L / (↑ℓ + 1)) ≤ ↑(ψ d false L) / (↑m + (↑ℓ + 1)) / ↑S
  field_simp
  --> ⊢ ↑(ψ d false L) * ↑L * (↑m + (↑ℓ + 1)) ≤ ↑(ψ d false L) * (↑m + ↑L) * (↑ℓ + 1)
  norm_cast
  --> ⊢ ψ d false L * L * (m + (ℓ + 1)) ≤ ψ d false L * (m + L) * (ℓ + 1)
  linarith [Nat.mul_le_mul_left (ψ d false L * m) (l.trans (ℓ.le_add_right 1))]

lemma Tables.fn_le (hE : EnvOK E) (acc : Accepts E d σ) (hf : f → σ.head? ≠ some .e) :
    2 ^ σ.count .c * fn E v (E.flip d) f (bar σ) / (weight (ω · ·) (side E d) σ * fn E u d f σ) ≤ level L (ψ d f) σ.length := by
  induction hn : σ.length using Nat.strong_induction_on generalizing σ d f with | _ N ih => ?_
  --> N : ℕ
  --> ih : ∀ m < N, ∀ {d : Fin (n + 1)} {f : Bool} {σ : Word}, Accepts E d σ → (f = true → List.head? σ ≠ some Letter.e) → List.length σ = m → 2 ^ List.count Letter.c σ * fn E v (E.flip d) f (bar σ) / (weight (fun x1 x2 => ↑(ω x1 x2)) (side E d) σ * fn E u d f σ) ≤ level L (ψ d f) m
  --> hn : List.length σ = N  ⊢ … ≤ level L (ψ d f) N
  subst hn
  --> ih : ∀ m < List.length σ, …  ⊢ … ≤ level L (ψ d f) (List.length σ)
  obtain ⟨nil, cons⟩ := (H.2 d).2 f
  --> nil : E.base d = (Side.R, true) → 5 * up (v.A (E.flip d) f Letter.e / u.A d f Letter.e) ≤ ψ d f 0
  --> cons : ∀ (a : Letter), a ≠ Letter.e → (baseNext (E.base d) a).isSome = true → hop L (ψ (E.next d a) false) (ψ d f) (letterRatio E ω u v d f a).up 1 = true
  rcases σ with _ | ⟨a, σ⟩
  --> acc : Accepts E d [];  hf : f = true → [].head? ≠ some Letter.e;  ih : ∀ m < [].length, …
  --> ⊢ 2 ^ List.count Letter.c [] * fn E v (E.flip d) f (bar []) / (weight (fun x1 x2 => ↑(ω x1 x2)) (side E d) [] * fn E u d f []) ≤ level L (ψ d f) [].length
  · simp [level]
    --> ⊢ fn E v (E.flip d) f [] / … ≤ ↑(ψ d f 0) / 5 / ↑S
    grw [← nil acc, Nat.cast_mul, ← le_up]
    --> ⊢ … ≤ ↑5 * (↑(v.A (E.flip d) f Letter.e / u.A d f Letter.e) * ↑S) / 5 / ↑S
    simp [fn, val, weight, hu.F_zero, hv.F_zero, S_pos.ne']
  --> a : Letter;  σ : List Letter;  acc : Accepts E d (a :: σ)
  --> hf : f = true → (a :: σ).head? ≠ some Letter.e;  ih : ∀ m < (a :: σ).length, …
  --> ⊢ 2 ^ List.count Letter.c (a :: σ) * fn E v (E.flip d) f (bar (a :: σ)) / (weight (fun x1 x2 => ↑(ω x1 x2)) (side E d) (a :: σ) * fn E u d f (a :: σ)) ≤ level L (ψ d f) (a :: σ).length
  have := hω.2.1 (side E d) a
  --> this : 0 < ω (side E d) a
  rcases eq_or_ne a .e with rfl | e
  --> acc : Accepts E d (Letter.e :: σ);  hf : f = true → (Letter.e :: σ).head? ≠ some Letter.e
  --> ih : ∀ m < (Letter.e :: σ).length, …;  this : 0 < ω (side E d) Letter.e
  --> ⊢ 2 ^ List.count Letter.c (Letter.e :: σ) * fn E v (E.flip d) f (bar (Letter.e :: σ)) / (weight (fun x1 x2 => ↑(ω x1 x2)) (side E d) (Letter.e :: σ) * fn E u d f (Letter.e :: σ)) ≤ level L (ψ d f) (Letter.e :: σ).length
  · obtain rfl : f = false := by simpa using hf
    --> ⊢ … * fn E v (E.flip d) false (bar (Letter.e :: σ)) / (… * fn E u d false (Letter.e :: σ)) ≤ level L (ψ d false) (Letter.e :: σ).length
    obtain ⟨ℓ, σ, rfl, hσ⟩ := exists_run σ
    --> ℓ : ℕ;  σ : Word;  hσ : List.head? σ ≠ some Letter.e
    --> acc : Accepts E d (Letter.e :: (List.replicate ℓ Letter.e ++ σ))
    --> ih : ∀ m < (Letter.e :: (List.replicate ℓ Letter.e ++ σ)).length, …
    --> hf : false = true → (Letter.e :: (List.replicate ℓ Letter.e ++ σ)).head? ≠ some Letter.e
    --> ⊢ 2 ^ List.count Letter.c (Letter.e :: (List.replicate ℓ Letter.e ++ σ)) * fn E v (E.flip d) false (bar (Letter.e :: (List.replicate ℓ Letter.e ++ σ))) / (weight (fun x1 x2 => ↑(ω x1 x2)) (side E d) (Letter.e :: (List.replicate ℓ Letter.e ++ σ)) * fn E u d false (Letter.e :: (List.replicate ℓ Letter.e ++ σ))) ≤ level L (ψ d false) (Letter.e :: (List.replicate ℓ Letter.e ++ σ)).length
    have := Rat.cast_pos.1 (hu.F_pos d (ℓ + 1))
    --> this : 0 < F E u d (ℓ + 1)
    have := Rat.cast_pos.1 (hv.F_pos (E.flip d) (ℓ + 1))
    --> this : 0 < F E v (E.flip d) (ℓ + 1)
    have w (s ℓ) : weight (ω · ·) s (.replicate ℓ .e ++ σ) = ω s .e ^ ℓ * weight (ω · ·) s σ := by
      clear * -; induction ℓ <;> simp [List.replicate, weight, Side.next, pow_succ', mul_assoc, *]
    convert! (mul_le_mul_of_nonneg_left (ih _ (by simp) acc.2.run (f := true) (fun _ => hσ) rfl)
      (by unfold ratio; positivity)).trans (H.run hω hu hv (d := d) (ℓ := ℓ) _) using 1
    --> ⊢ … = ↑(ratio E ω u v d (ℓ + 1)) * (2 ^ List.count Letter.c σ * fn E v (E.flip (E.step d Letter.e)) true (bar σ) / (weight (fun x1 x2 => ↑(ω x1 x2)) (side E (E.step d Letter.e)) σ * fn E u (E.step d Letter.e) true σ))
    · rw [show bar (.e :: (.replicate ℓ .e ++ σ)) = .e :: (.replicate ℓ .e ++ bar σ) by simp [bar], hu.fn_run hσ, hv.fn_run (by simpa [bar])]
      --> ⊢ … * (↑(F E v (E.flip d) (ℓ + 1)) * fn E v (E.flip d) true (bar σ)) / (… * (↑(F E u d (ℓ + 1)) * fn E u d true σ)) = …
      simp [weight, Side.next, w, ratio, Env.step, List.count_replicate]; /-> ⊢ 2 ^ List.count Letter.c σ * … / (↑(ω (side E d) Letter.e) * (↑(ω (side E d) Letter.e) ^ ℓ * weight (fun x1 x2 => ↑(ω x1 x2)) (side E d) σ) * …) = ↑(F E v (E.flip d) (ℓ + 1)) / (↑(ω (side E d) Letter.e) ^ (ℓ + 1) * ↑(F E u d (ℓ + 1))) * (2 ^ List.count Letter.c σ * fn E v (E.flip d) true (bar σ) / (weight (fun x1 x2 => ↑(ω x1 x2)) (side E d) σ * fn E u d true σ)) -/ ring
    --> ⊢ … = level L (ψ d false) (List.length σ + (ℓ + 1))
    · simp; /-> ⊢ level L (ψ d false) (ℓ + List.length σ + 1) = level L (ψ d false) (List.length σ + (ℓ + 1)) -/ ring_nf
  --> e : a ≠ Letter.e
  · have := (hu.2.2 d).1 f a
    --> this : 0 ≤ u.A d f a
    have := (hv.2.2 (E.flip d)).1 f a.bar
    --> this : 0 ≤ v.A (E.flip d) f a.bar
    have k := hop_le (r := (if a = .c then 2 else 1) * v.A (E.flip d) f a.bar / (ω (side E d) a * u.A d f a)) (cons a e acc.1)
      (by simp only [letterRatio, Fr.val_div, Fr.val_mul, Fr.val_of, abs_div, abs_mul]) hω.1
    --> k : ∀ (m : ℕ), ↑((if a = Letter.c then 2 else 1) * v.A (E.flip d) f a.bar / (ω (side E d) a * u.A d f a)) * level L (ψ (E.next d a) false) m ≤ level L (ψ d f) (m + 1)
    grw [List.length_cons, ← k, ← ih _ (by simp) (by simpa [Env.step, e] using acc.2) (by simp) rfl,
      weight, ← hE.side_step acc.1]
    --> ⊢ … / (↑(ω (side E d) a) * weight (fun x1 x2 => ↑(ω x1 x2)) (side E (E.step d a)) σ * fn E u d f (a :: σ)) ≤ ↑((if a = Letter.c then 2 else 1) * v.A (E.flip d) f a.bar / (ω (side E d) a * u.A d f a)) * (2 ^ List.count Letter.c σ * fn E v (E.flip (E.next d a)) false (bar σ) / (weight (fun x1 x2 => ↑(ω x1 x2)) (side E (E.next d a)) σ * fn E u (E.next d a) false σ))
    apply le_of_eq
    by_cases c : a = .c <;> simp [fn, val, hu.F_zero, hv.F_zero, Env.step, e, c, (hE.2.2 d _).1] <;> ring

theorem Tables.mirror (hE : EnvOK E) :
    Mirror (fn E u 0 false) (fn E v 0 false) fun σ => ψ 0 false (min σ.length L) / S * perLetter (ω · ·) σ := fun σ i => by
  --> ⊢ 0 < fn E u 0 false σ ∧ 2 ^ List.count Letter.c σ * fn E v 0 false (bar σ) ≤ (fun σ => ↑(ψ 0 false (min (List.length σ) L)) / ↑S * perLetter (fun x1 x2 => ↑(ω x1 x2)) σ) σ * fn E u 0 false σ
  have pos : 0 < fn E u 0 false σ := H.1.val_pos hu (hE.accepts i) (hu.F_pos _)
  have k := H.fn_le hω hu hv hE (f := false) (hE.accepts i) nofun
  --> k : 2 ^ List.count Letter.c σ * fn E v (E.flip 0) false (bar σ) / (weight (fun x1 x2 => ↑(ω x1 x2)) (side E 0) σ * fn E u 0 false σ) ≤ level L (ψ 0 false) (List.length σ)
  rw [hE.2.1, side, hE.1, div_le_iff₀ (mul_pos (weight_pos (mod_cast hω.2.1) ..) pos), level] at k
  --> k : 2 ^ List.count Letter.c σ * fn E v 0 false (bar σ) ≤ ↑(ψ 0 false (min (List.length σ) L)) / ↑(max (List.length σ) 5) / ↑S * (weight (fun x1 x2 => ↑(ω x1 x2)) (Side.L, false).1 σ * fn E u 0 false σ)
  exact ⟨pos, k.trans_eq (by unfold perLetter; /-> ⊢ … / ↑(max (List.length σ) 5) / ↑S * (weight (fun x1 x2 => ↑(ω x1 x2)) (Side.L, false).1 σ * fn E u 0 false σ) = (fun σ => ↑(ψ 0 false (min (List.length σ) L)) / ↑S * (weight (fun x1 x2 => ↑(ω x1 x2)) Side.L σ / ↑(max (List.length σ) 5))) σ * fn E u 0 false σ -/ ring)⟩

omit hω hu hv H

/-- `w` is the test function for the power 0 of `opM`, and `u 0` for the others. The table `C k` bounds the powers above `k`. -/
def checkAll (E : Env n) (ω : Side → Letter → ℚ) (L K : ℕ) (w : Aut n) (u : ℕ → Aut n) (l θ : ℕ → ℚ)
    (ψ : ℕ → Fin (n + 1) → Bool → ℕ → ℕ) (C : ℕ → ℕ → ℕ) (c : ℚ) : Bool :=
  EnvOK E ∧ Decays E ω L ∧ 0 < K ∧ (0 ≤ E.z ∧ ∀ s, 0 < E.t s ∧ 0 < E.D s) ∧ (∀ d, checkAut E w d) ∧
    (∀ m ≤ L, 1 * (ψ 0 0 false m + C 0 m) ≤ c * S) ∧ ∀ k ≤ K,
    ((∀ d, checkAut E (u k) d) ∧ Flat E (u k)) ∧ 0 < l k ∧ ∀ m ≤ L, θ k * (ψ (min (k + 1) K) 0 false m + C (min (k + 1) K) m) ≤ C k m

theorem apriori {K w u l θ ψ C c} (H : checkAll E ω L K w u l θ ψ C c)
    (stages : ∀ k ≤ K, Steps E (u k) ((u (min (k + 1) K)).gauge (l k)) (θ k) ∧
      if k = 0 then Tables E ω L w w (ψ 0) else Tables E ω L (u 0) (u k) (ψ k)) : Apriori E.z (perLetter (ω · ·)) c := fun x => by
  --> ⊢ ∑' (k : ℕ), pairE x ((opM ↑E.z)^[k] x) ≤ ENNReal.ofReal ↑c * normE (perLetter fun x1 x2 => ↑(ω x1 x2)) x
  obtain ⟨hE, hω, hK, ht, hw, hc, H⟩ := of_decide_eq_true H
  --> hE : EnvOK E;  hω : Decays E ω L;  hK : 0 < K;  ht : 0 ≤ E.z ∧ ∀ (s : Side), 0 < E.t s ∧ 0 < E.D s
  --> hw : ∀ (d : Fin (n + 1)), checkAut E w d = true
  --> hc : ∀ m ≤ L, 1 * (↑(ψ 0 0 false m) + ↑(C 0 m)) ≤ c * ↑S
  --> H : ∀ k ≤ K, ((∀ (d : Fin (n + 1)), checkAut E (u k) d = true) ∧ Flat E (u k)) ∧ 0 < l k ∧ ∀ m ≤ L, θ k * (↑(ψ (min (k + 1) K) 0 false m) + ↑(C (min (k + 1) K) m)) ≤ ↑(C k m)
  replace hw := AutOK.of_check ht hw
  --> hw : AutOK E w
  replace H k := (H _ (min_le_right k K)).imp_left (And.imp_left (AutOK.of_check ht))
  --> H : ∀ (k : ℕ), (AutOK E (u (min k K)) ∧ Flat E (u (min k K))) ∧ 0 < l (min k K) ∧ ∀ m ≤ L, θ (min k K) * (↑(ψ (min (min k K + 1) K) 0 false m) + ↑(C (min (min k K + 1) K) m)) ≤ ↑(C (min k K) m)
  replace stages k := stages _ (min_le_right k K)
  --> stages : ∀ (k : ℕ), Steps E (u (min k K)) ((u (min (min k K + 1) K)).gauge (l (min k K))) (θ (min k K)) ∧ if min k K = 0 then Tables E ω L w w (ψ 0) else Tables E ω L (u 0) (u (min k K)) (ψ (min k K))
  simp only [show ∀ k, min (min k K + 1) K = min (k + 1) K by omega] at H stages
  --> H : ∀ (k : ℕ), … ∧ 0 < l (min k K) ∧ ∀ m ≤ L, θ (min k K) * (↑(ψ (min (k + 1) K) 0 false m) + ↑(C (min (k + 1) K) m)) ≤ ↑(C (min k K) m)
  --> stages : ∀ (k : ℕ), Steps E (u (min k K)) ((u (min (k + 1) K)).gauge (l (min k K))) (θ (min k K)) ∧ …
  have hz : (0 : ℝ) ≤ E.z := mod_cast hw.1
  let W (p : ℕ → ℕ) σ := p (min σ.length L) / S * perLetter (ω · ·) σ
  have lin {p q : ℕ → ℕ} {a b : ℚ} {σ : Word} (h : a * (p (min σ.length L) + q (min σ.length L)) ≤ b) :
      .ofReal a * (.ofReal (W p σ) + .ofReal (W q σ)) ≤ ENNReal.ofReal (b / S) * .ofReal (perLetter (ω · ·) σ) := by
    have := weight_pos (ω := (ω · ·)) (mod_cast hω.2.1) .L σ
    --> this : 0 < weight (fun x1 x2 => ↑(ω x1 x2)) Side.L σ
    simp (disch := positivity) only [W, perLetter, ← ENNReal.ofReal_add, ← ENNReal.ofReal_mul']
    --> ⊢ ENNReal.ofReal (↑a * (↑(p (min (List.length σ) L)) / ↑S * (weight (fun x1 x2 => ↑(ω x1 x2)) Side.L σ / ↑(max (List.length σ) 5)) + ↑(q (min (List.length σ) L)) / ↑S * (weight (fun x1 x2 => ↑(ω x1 x2)) Side.L σ / ↑(max (List.length σ) 5)))) ≤ ENNReal.ofReal (↑b / ↑S * (weight (fun x1 x2 => ↑(ω x1 x2)) Side.L σ / ↑(max (List.length σ) 5)))
    grw [← h]
    --> ⊢ … ≤ ENNReal.ofReal (↑(a * (↑(p (min (List.length σ) L)) + ↑(q (min (List.length σ) L)))) / ↑S * …)
    exact le_of_eq (by push_cast; /-> ⊢ ENNReal.ofReal (↑a * (↑(p (min (List.length σ) L)) / ↑S * (… / max (↑(List.length σ)) 5) + ↑(q (min (List.length σ) L)) / ↑S * (… / max (↑(List.length σ)) 5))) = ENNReal.ofReal (↑a * … / ↑S * (… / max (↑(List.length σ)) 5)) -/ ring_nf)
  grw [tsum_eq_zero_add' ENNReal.summable, (Tables.mirror hω hw hw (by simpa using (stages 0).2) hE).schur hz .refl,
    tsum_le (f := fun k => fn E (u (min k K)) 0 false) (C := fun k => W (C (min k K))) hz
      (fun k => (stages k).1.maps hE (H k).1 (H _).1 (H k).2.1)
      (fun k => Tables.mirror hω (H 0).1.1 (H _).1.1 (by simpa [hK.ne'] using (stages (k + 1)).2) hE)
      fun k => (normE_lin fun σ => (lin ((H k).2.2 _ (min_le_right ..))).trans (by simp [W, ENNReal.ofReal_mul, div_nonneg])).trans_eq (one_mul _)]
  --> ⊢ 1 * normE (fun σ => ↑(ψ 0 0 false (min (List.length σ) L)) / ↑S * perLetter (fun x1 x2 => ↑(ω x1 x2)) σ) x + normE (W (C (min 0 K))) x ≤ …
  rw [one_mul, ← one_mul (_ + _)]
  --> ⊢ 1 * (… + normE (W (C (min 0 K))) x) ≤ …
  exact normE_lin fun σ => by simpa [S_pos.ne'] using lin (hc _ (min_le_right σ.length L))

end
end Poly.Apr
end

section -- Rand.Basic
/-! Events of probability over 10⁻⁹. -/

namespace Poly.Rand
open MeasureTheory ProbabilityTheory Chance Real Set
noncomputable section

/-- The last conjunct of `Facts` is `Likely Passes`. -/
def Likely (P : Draw → Prop) : Prop := (1 : ℝ) / 10 ^ 9 < law.real {d | P d}

variable {P Q : Draw → Prop}

theorem Likely.mono (h : Likely P) (k : ∀ d, P d → Q d) : Likely Q := h.trans_le (measureReal_mono k)

theorem Likely.of_part (i : ℕ) (h : Likely fun d => P (part d i)) : Likely P :=
  h.trans_le (ENNReal.toReal_mono (by finiteness) ((law_part i).measure_preimage_le {d | P d}))

theorem Likely.exists (h : Likely P) : ∃ d, P d := by
  by_contra! k
  norm_num [Likely, k] at h

/-- Markov's inequality for a product over independent parts. -/
theorem Likely.lt_prod {S : Finset ℕ} {f : ℕ → Draw → ℝ} (hm : ∀ i, Measurable (f i))
    (h0 : ∀ i ∈ S, ∀ d, f i d ∈ Icc 0 1) {a : ℝ} (ha : 0 < a) (h : Likely fun d => a ≤ ∏ i ∈ S, f i (part d i)) :
    a * (1 / 10 ^ 9) < ∫ d, ∏ i ∈ S, f i (part d i) ∂law := by
  have k (d) : ∏ i ∈ S, f i (part d i) ∈ Icc 0 1 :=
    ⟨Finset.prod_nonneg fun i h => (h0 i h _).1, Finset.prod_le_one (fun i h => (h0 i h _).1) fun i h => (h0 i h _).2⟩
  exact (mul_lt_mul_of_pos_left h ha).trans_le (mul_meas_ge_le_integral_of_nonneg (.of_forall fun d => (k d).1)
    (.of_mem_Icc 0 1 (Measurable.aemeasurable (by fun_prop)) (.of_forall k)) a)

theorem integral_prod_part (S : Finset ℕ) {f : ℕ → Draw → ℝ} (hm : ∀ i, Measurable (f i)) :
    ∫ d, ∏ i ∈ S, f i (part d i) ∂law = ∏ i ∈ S, ∫ d, f i d ∂law := by
  simp only [← S.prod_coe_sort]
  rw [(indep_part.precomp Subtype.val_injective).integral_fun_prod_comp (f := fun i : S => f i)
    (fun i => (measurable_part i).aemeasurable) fun i => (hm i).aestronglyMeasurable]
  refine Finset.prod_congr rfl fun i _ => ?_
  … (left out)

/-- Independent repetitions. -/
theorem Likely.lt_pow {k : ℕ} (h : Likely fun d => ∀ t < k, P (part d t)) :
    (1 : ℝ) / 10 ^ 9 < law.real {d | P d} ^ k := by
  have hm := measurableSet_toMeasurable law {d | P d}
  --> hm : MeasurableSet (toMeasurable law {d | P d})
  have := indep_part.measure_inter_preimage_eq_mul (.range k) fun _ _ => hm
  --> this : law (⋂ i ∈ Finset.range k, (fun d => part d i) ⁻¹' toMeasurable law {d | P d}) = ∏ i ∈ Finset.range k, law ((fun d => part d i) ⁻¹' toMeasurable law {d | P d})
  simp only [(law_part _).measure_preimage hm.nullMeasurableSet, measure_toMeasurable, Finset.prod_const,
    Finset.card_range] at this
  --> this : law (⋂ i ∈ Finset.range k, (fun d => part d i) ⁻¹' toMeasurable law {d | P d}) = law {d | P d} ^ k
  rw [Measure.real, ← ENNReal.toReal_pow, ← this]
  --> ⊢ 1 / 10 ^ 9 < (law (⋂ i ∈ Finset.range k, (fun d => part d i) ⁻¹' toMeasurable law {d | P d})).toReal
  exact h.mono fun d h => mem_iInter₂.2 fun t ht => subset_toMeasurable _ _ (h t (by simpa using ht))

end
end Poly.Rand
end

section -- Sym.Poly
/-! Identity testing for noncommutative polynomials.
A symbol is replaced by a random number that depends on how many symbols have been applied. -/

namespace Poly.Sym
open MeasureTheory ProbabilityTheory Chance Finset Poly.Rand
noncomputable section

lemma law_tuple {n K : ℕ} (hK : 0 < K) {f : Fin n → ℕ × ℕ} (hf : f.Injective) (P : (Fin n → ℕ) → ℕ → Prop)
    [DecidableRel P] : law.real {d | P (fun v => randint (part d (f v).1) (f v).2 K) (randint d 0 K)} ≤
      (∑ x ∈ Fintype.piFinset fun _ => range K, #{i ∈ range K | P x i} : ℕ) * (1 / K) ^ (n + 1) := by
  let e (v : Option (Fin n)) : List ℕ × ℕ := v.elim ([], 0) fun v => ([(f v).1], (f v).2)
  have he : e.Injective := by rintro (_ | a) (_ | b) <;> simp [e, ← Prod.ext_iff, hf.eq_iff]
  let S (k : ℕ) := (fun u : unitInterval => ⌊K * (u : ℝ)⌋₊ % K) ⁻¹' {k}
  have hm (k) : MeasurableSet (S k) :=
    (measurable_from_nat (f := … (left out)
  rw [← card_sigma, ← nsmul_eq_mul]
  --> ⊢ … ≤ #((Fintype.piFinset fun x => range K).sigma fun x => {i ∈ range K | P x i}) • (1 / ↑K) ^ (n + 1)
  refine (measureReal_mono (fun d h => ?_) (measure_ne_top _ _)).trans ((measureReal_biUnion_finset_le _
    fun x => (fun (d : Draw) v => d (e v)) ⁻¹' Set.univ.pi fun v => S (v.elim x.2 x.1)).trans
    (sum_le_card_nsmul _ _ _ fun x hx => ?_))
  --> d : Draw;  h : d ∈ {d | P (fun v => randint (part d (f v).1) (f v).2 K) (randint d 0 K)}
  --> ⊢ d ∈ ⋃ b ∈ … fun x => {i ∈ range K | P x i}, (fun d v => d (e v)) ⁻¹' Set.univ.pi fun v => S (v.elim b.snd b.fst)
  · exact Set.mem_iUnion₂.2 ⟨⟨fun v => randint (part d (f v).1) (f v).2 K, randint d 0 K⟩,
      mem_sigma.2 ⟨by simp [randint_lt, hK], mem_filter.2 ⟨by simp [randint_lt, hK], h⟩⟩,
      by rintro (_ | v) - <;> rfl⟩
  --> x : (_ : Fin n → ℕ) × ℕ
  --> hx : x ∈ (Fintype.piFinset fun x => range K).sigma fun x => {i ∈ range K | P x i}
  --> ⊢ law.real ((fun d v => d (e v)) ⁻¹' Set.univ.pi fun v => S (v.elim x.snd x.fst)) ≤ (1 / ↑K) ^ (n + 1)
  simp only [mem_sigma, Fintype.mem_piFinset, mem_filter, mem_range] at hx
  --> hx : (∀ (a : Fin n), x.fst a < K) ∧ x.snd < K ∧ P x.fst x.snd
  rw [Measure.real, ← Measure.map_apply (by fun_prop) (.univ_pi fun _ => hm _), law,
    Measure.map_infinitePi_infinitePi_of_inj he, Measure.infinitePi_eq_pi, Measure.pi_pi, ENNReal.toReal_prod,
    prod_eq_pow_card (b := (1 / K : ℝ)) fun v _ => ?_]
  --> ⊢ (1 / ↑K) ^ #univ ≤ (1 / ↑K) ^ (n + 1)
  · simp
  --> v : Option (Fin n);  x✝ : v ∈ univ  ⊢ (ℙ (S (v.elim x.snd x.fst))).toReal = 1 / ↑K
  rw [← law_randint 0 (show v.elim x.2 x.1 < K by cases v <;> simp [hx])]
  --> ⊢ (ℙ (S (v.elim x.snd x.fst))).toReal = law.real {d | randint d 0 K = v.elim x.snd x.fst}
  … (left out)
    ([], 0)).measureReal_preimage (hm _).nullMeasurableSet).symm

/-- Schwartz-Zippel modulo a random prime. -/
lemma law_dvd_eval {prime : ℕ → ℕ} {K N m : ℕ} (inj : prime.Injective) (hK : 0 < K) (hN : 1 < N)
    (hp : ∀ i, N ≤ prime i) {g : MvPolynomial (ℕ × ℕ) ℤ} (hg : g ≠ 0)
    (hb : ∀ x : ℕ × ℕ → ℕ, (∀ v, x v < K) → |g.eval fun v => (x v : ℤ)| ≤ N ^ m) :
    law.real {d | (prime (randint d 0 K)).Prime ∧
      (prime (randint d 0 K) : ℤ) ∣ g.eval fun v : ℕ × ℕ => (randint (part d v.1) v.2 K : ℤ)} ≤ (g.totalDegree + m) / K := by
  obtain ⟨n, f, hf, g, rfl⟩ := g.exists_fin_rename
  --> n : ℕ;  f : Fin n → ℕ × ℕ;  hf : Function.Injective f;  g : MvPolynomial (Fin n) ℤ
  --> hg : (MvPolynomial.rename f) g ≠ 0
  --> hb : ∀ (x : ℕ × ℕ → ℕ), (∀ (v : ℕ × ℕ), x v < K) → |(MvPolynomial.eval fun v => ↑(x v)) ((MvPolynomial.rename f) g)| ≤ ↑N ^ m
  --> ⊢ law.real {d | Nat.Prime (prime (randint d 0 K)) ∧ ↑(prime (randint d 0 K)) ∣ … ((MvPolynomial.rename f) g)} ≤ (↑((MvPolynomial.rename f) g).totalDegree + ↑m) / ↑K
  have deg : g.totalDegree ≤ (g.rename f).totalDegree := Finset.sup_le fun s h => by
    --> s : Fin n →₀ ℕ;  h : s ∈ g.support  ⊢ (s.sum fun x e => e) ≤ ((MvPolynomial.rename f) g).totalDegree
    simpa [Finsupp.sum_mapDomain_index_inj hf] using MvPolynomial.le_totalDegree (p := g.rename f)
      (s := s.mapDomain f) (by simpa [hf] using h)
  simp only [MvPolynomial.eval_rename, Function.comp_def] at hb ⊢
  --> hb : ∀ (x : ℕ × ℕ → ℕ), (∀ (v : ℕ × ℕ), x v < K) → |(MvPolynomial.eval fun x_1 => ↑(x (f x_1))) g| ≤ ↑N ^ m
  --> ⊢ law.real {d | Nat.Prime (prime (randint d 0 K)) ∧ ↑(prime (randint d 0 K)) ∣ (MvPolynomial.eval fun x => ↑(randint (part d (f x).1) (f x).2 K)) g} ≤ …
  refine (law_tuple hK hf fun x i => (prime i).Prime ∧ (prime i : ℤ) ∣ g.eval fun v => (x v : ℤ)).trans ?_
  --> ⊢ ↑(∑ x ∈ Fintype.piFinset fun x => range K, #({i ∈ range K | Nat.Prime (prime i) ∧ ↑(prime i) ∣ (MvPolynomial.eval fun v => ↑(x v)) g})) * (1 / ↑K) ^ (n + 1) ≤ …
  grw [sum_le_sum (g := fun x : Fin n → ℕ => (if g.eval (fun v => (x v : ℤ)) = 0 then K else 0) + m) fun x hx => ?_, ← deg]
  --> ⊢ ↑(∑ i ∈ Fintype.piFinset fun x => range K, ((if (MvPolynomial.eval fun v => ↑(i v)) g = 0 then K else 0) + m)) * (1 / ↑K) ^ (n + 1) ≤ (↑g.totalDegree + ↑m) / ↑K
  · have sz := MvPolynomial.schwartz_zippel_totalDegree (ne_zero_of_map hg) ((range K).map Nat.castEmbedding)
    --> sz : ↑(#({f ∈ Fintype.piFinset fun x => Finset.map Nat.castEmbedding (range K) | (MvPolynomial.eval f) g = 0})) / ↑(#(Finset.map Nat.castEmbedding (range K))) ^ n ≤ ↑g.totalDegree / ↑(#(Finset.map Nat.castEmbedding (range K)))
    rw [card_map, card_range, div_le_iff₀ (by positivity), ← NNRat.cast_le (K := ℝ)] at sz
    --> sz : ↑… ≤ ↑(↑g.totalDegree / ↑K * ↑K ^ n)
    simp only [sum_add_distrib, ← sum_filter, sum_const, smul_eq_mul, Fintype.card_piFinset_const, card_range]
    --> ⊢ ↑(#({a ∈ Fintype.piFinset fun x => range K | (MvPolynomial.eval fun v => ↑(a v)) g = 0}) * K + K ^ n * m) * (1 / ↑K) ^ (n + 1) ≤ (↑g.totalDegree + ↑m) / ↑K
    push_cast at sz ⊢
    --> sz : … ≤ ↑g.totalDegree / ↑K * ↑K ^ n
    --> ⊢ (↑(#…) * ↑K + ↑K ^ n * ↑m) * (1 / ↑K) ^ (n + 1) ≤ (↑g.totalDegree + ↑m) / ↑K
    refine (mul_le_mul_of_nonneg_right (add_le_add (mul_le_mul_of_nonneg_right (le_trans (Nat.cast_le.2
      (card_le_card_of_injOn (fun (x : Fin n → ℕ) v => (x v : ℤ)) (fun x => by simp) fun x _ y _ => by simp [funext_iff])) sz)
      (by simp)) le_rfl) (by positivity)).trans_eq ?_
    --> ⊢ (↑g.totalDegree / ↑K * ↑K ^ n * ↑K + ↑K ^ n * ↑m) * (1 / ↑K) ^ (n + 1) = (↑g.totalDegree + ↑m) / ↑K
    rw [one_div_pow]; /-> ⊢ (↑g.totalDegree / ↑K * ↑K ^ n * ↑K + ↑K ^ n * ↑m) * (1 / ↑K ^ (n + 1)) = (↑g.totalDegree + ↑m) / ↑K -/ field
  --> x : Fin n → ℕ;  hx : x ∈ Fintype.piFinset fun x => range K
  --> ⊢ … ≤ (if (MvPolynomial.eval fun v => ↑(x v)) g = 0 then K else 0) + m
  split_ifs with h
  --> h : (MvPolynomial.eval fun v => ↑(x v)) g = 0
  --> ⊢ #({i ∈ range K | Nat.Prime (prime i) ∧ ↑(prime i) ∣ (MvPolynomial.eval fun v => ↑(x v)) g}) ≤ K + m
  · exact (card_filter_le ..).trans (by simp)
  --> h : ¬(MvPolynomial.eval fun v => ↑(x v)) g = 0
  --> ⊢ #({i ∈ range K | Nat.Prime (prime i) ∧ ↑(prime i) ∣ (MvPolynomial.eval fun v => ↑(x v)) g}) ≤ 0 + m
  have h2 := hb (f.extend x 0) fun v => by unfold Function.extend; /-> v : ℕ × ℕ  ⊢ (if h : ∃ a, f a = v then x (Classical.choose h) else 0 v) < K -/ split_ifs <;> simp_all
  --> h2 : |(MvPolynomial.eval fun x_1 => ↑(Function.extend f x 0 (f x_1))) g| ≤ ↑N ^ m
  simp only [hf.extend_apply, Int.abs_eq_natAbs] at h2
  --> h2 : ↑((MvPolynomial.eval fun x_1 => ↑(x x_1)) g).natAbs ≤ ↑N ^ m
  refine le_add_left <| (Nat.pow_le_pow_iff_right hN).1 ((pow_card_le_prod _ prime N fun i _ => hp i).trans
    ((Nat.le_of_dvd (Int.natAbs_pos.2 h) ?_).trans (mod_cast h2)))
  --> ⊢ {i ∈ range K | …}.prod prime ∣ ((MvPolynomial.eval fun v => ↑(x v)) g).natAbs
  rw [← prod_image (f := fun p => p) inj.injOn]
  --> ⊢ ∏ x ∈ image prime ({i ∈ range K | …}), x ∣ …
  exact prod_primes_dvd _ (forall_mem_image.2 fun i h => (mem_filter.1 h).2.1.prime)
    (forall_mem_image.2 fun i h => Int.natCast_dvd.1 (mem_filter.1 h).2.2)

@[simp] def mono {R : Type*} [CommSemiring R] (x : ℕ → ℕ → R) : List ℕ → R
  | [] => 1
  | b :: w => x (w.length + 1) b * mono x w

lemma map_mono {R S : Type*} [CommSemiring R] [CommSemiring S] (f : R →+* S) (x w) :
    f (mono x w) = mono (fun l b => f (x l b)) w := by induction w <;> simp [*]

variable {ι : Type*} [Fintype ι] [DecidableEq ι] (X : ℕ → Matrix ι ι ℝ)

/-- The sum of `F` over the index paths from `j` to `i`. -/
def paths : ℕ → ((ℕ → ℕ → ℝ) → ℝ) → ι → ι → ℝ
  | 0, F, i, j => if i = j then F 0 else 0
  | d + 1, F, i, j => ∑ k, paths d (fun x => F (Function.update x (d + 1) fun b => X b i k)) k j

lemma paths_smul (c d F i j) : paths X d (fun x => c * F x) i j = c * paths X d F i j := by
  induction d generalizing F i <;> simp [paths, mul_sum, *]

lemma paths_sum {I : Type*} (S : Finset I) (F : I → (ℕ → ℕ → ℝ) → ℝ) (d i j) :
    paths X d (fun x => ∑ a ∈ S, F a x) i j = ∑ a ∈ S, paths X d (F a) i j := by
  induction d generalizing F i <;> simp [paths, sum_comm (s := S), *]

lemma paths_mono (w i j) : paths X (List.length w) (mono · w) i j = (w.map X).prod i j := by
  have h (x : ℕ → ℕ → ℝ) (y n w) (h : List.length w < n) : mono (Function.update x n y) w = mono x w := by
    induction w with
    --> h : [].length < n  ⊢ mono (Function.update x n y) [] = mono x []
    | nil => rfl
    --> b : ℕ;  ih : w.length < n → mono (Function.update x n y) w = mono x w;  h : (b :: w).length < n
    --> ⊢ mono (Function.update x n y) (b :: w) = mono x (b :: w)
    | cons b w ih => rw [mono, mono, ih (Nat.lt_of_succ_lt h), Function.update_of_ne (by exact h.ne)]
  induction w generalizing i with
  --> ⊢ paths X [].length (fun x => mono x []) i j = (List.map X []).prod i j
  | nil => rfl
  --> b : ℕ;  ih : ∀ (i : ι), paths X w.length (fun x => mono x w) i j = (List.map X w).prod i j
  --> ⊢ paths X (b :: w).length (fun x => mono x (b :: w)) i j = (List.map X (b :: w)).prod i j
  | cons b w ih => simp [paths, paths_smul, h, ih, Matrix.mul_apply]

structure Ctx where
  /-- A common denominator of the scalars. -/
  Q : ℕ
  K : ℕ
  prime : ℕ → ℕ
  good : Draw → Prop

def Ctx.p (Γ : Ctx) (d : Draw) : ℕ := Γ.prime (randint d 0 Γ.K)

def Ctx.x (Γ : Ctx) (d : Draw) (l b : ℕ) : ZMod (Γ.p d) := randint (part d l) b Γ.K

/-- `a = f(X)`, and `t d e` is the test value of the part of `f` of degree `e`,
for a polynomial `f` with degrees in `S`, denominator `Q ^ h` and height `H`. -/
def Rel (Γ : Ctx) (h H : ℕ) (S : ℕ → Prop) (a : Matrix ι ι ℝ) (t : Draw → ℕ → ℕ) : Prop :=
  ∃ (I : Type) (_ : Fintype I) (c : I → ℤ) (w : I → List ℕ), ∑ i, (c i).natAbs ≤ H ∧
    (∀ i, (w i).length ≤ h ∧ S (w i).length) ∧ (Γ.Q ^ h : ℝ) • a = ∑ i, (c i : ℝ) • ((w i).map X).prod ∧
    ∀ d, Γ.good d → ∀ e, (Γ.Q ^ h * t d e : ZMod (Γ.p d)) = ∑ i, (if (w i).length = e then c i else 0 : ℤ) * mono (Γ.x d) (w i)

variable {X} {Γ : Ctx} {h H H' : ℕ} {S S' : ℕ → Prop} {a : Matrix ι ι ℝ} {t t' : Draw → ℕ → ℕ}

lemma Rel.one : Rel X Γ 0 1 (· = 0) 1 fun _ e => if 0 = e then 1 else 0 := ⟨Unit, inferInstance, 1, fun _ => [], by simp⟩

/-- Symbol 0 is the identity. -/
lemma Rel.step {c : ℝ} {Z : ℤ} {y : Draw → ℕ} (s n : ℕ) (h0 : X 0 = 1) (h1 : Γ.Q * c = Z)
    (h2 : ∀ d, Γ.good d → (Γ.Q * y d : ZMod (Γ.p d)) = Z) (hS : ∀ e, S e → S' (min s 1 + e)) : Rel X Γ h H S a t →
    Rel X Γ (h + n + 1) (Γ.Q ^ n * Z.natAbs * H) S' (c • (X s * a))
      fun d e => y d * if s = 0 then t d e else if e = 0 then 0 else randint (part d e) s Γ.K * t d (e - 1) := by
  rintro ⟨I, _, c, w, a1, a2, a3, a4⟩
  --> h1 : ↑Γ.Q * c✝ = ↑Z;  I : Type;  w✝ : Fintype I;  c : I → ℤ;  w : I → List ℕ
  --> a1 : ∑ i, (c i).natAbs ≤ H;  a2 : ∀ (i : I), (w i).length ≤ h ∧ S (w i).length
  --> a3 : ↑Γ.Q ^ h • a = ∑ i, ↑(c i) • (List.map X (w i)).prod
  --> a4 : ∀ (d : Draw), Γ.good d → ∀ (e : ℕ), ↑Γ.Q ^ h * ↑(t d e) = ∑ i, ↑(if (w i).length = e then c i else 0) * mono (Γ.x d) (w i)
  --> ⊢ Rel X Γ (h + n + 1) (Γ.Q ^ n * Z.natAbs * H) S' (c✝ • (X s * a)) …
  refine ⟨I, ‹_›, (Γ.Q ^ n * Z * c ·), fun i => if s = 0 then w i else s :: w i, ?_, fun i => ?_, ?_, fun d hd e => ?_⟩
  --> ⊢ ∑ i, ((fun x => ↑Γ.Q ^ n * Z * c x) i).natAbs ≤ Γ.Q ^ n * Z.natAbs * H
  · simp only [Int.natAbs_mul, ← mul_sum, Int.natAbs_pow, Int.natAbs_natCast]; /-> ⊢ Γ.Q ^ n * Z.natAbs * ∑ i, (c i).natAbs ≤ Γ.Q ^ n * Z.natAbs * H -/ gcongr
  --> i : I
  --> ⊢ ((fun i => if s = 0 then w i else s :: w i) i).length ≤ h + n + 1 ∧ S' ((fun i => if s = 0 then w i else s :: w i) i).length
  · rw [show List.length _ = min s 1 + (w i).length by cases s <;> simp [add_comm]]
    --> ⊢ min s 1 + (w i).length ≤ h + n + 1 ∧ S' (min s 1 + (w i).length)
    exact ⟨by have := a2 i; omega, hS _ (a2 i).2⟩
  --> ⊢ ↑Γ.Q ^ (h + n + 1) • c✝ • (X s * a) = ∑ i, ↑((fun x => ↑Γ.Q ^ n * Z * c x) i) • (List.map X ((fun i => if s = 0 then w i else s :: w i) i)).prod
  · rw [pow_succ, pow_add, smul_smul, mul_assoc, h1, mul_rotate, mul_smul, ← mul_smul_comm, a3]
    --> ⊢ (↑Γ.Q ^ n * ↑Z) • (X s * ∑ i, ↑(c i) • (List.map X (w i)).prod) = …
    split <;> simp [*, mul_sum, smul_sum, mul_smul]
  --> d : Draw;  hd : Γ.good d;  e : ℕ
  --> ⊢ ↑Γ.Q ^ (h + n + 1) * ↑((fun d e => …) d e) = ∑ i, ↑(if ((fun i => if s = 0 then w i else s :: w i) i).length = e then (fun x => ↑Γ.Q ^ n * Z * c x) i else 0) * mono (Γ.x d) ((fun i => if s = 0 then w i else s :: w i) i)
  · rw [pow_succ, pow_add, Nat.cast_mul, ← mul_assoc, mul_assoc _ _ (y d : ZMod (Γ.p d)), h2 d hd, mul_rotate (_ ^ h), mul_assoc _ (_ ^ h)]
    --> ⊢ ↑Γ.Q ^ n * ↑Z * (↑Γ.Q ^ h * ↑(if s = 0 then t d e else …)) = …
    by_cases k : s = 0
    --> k : s = 0
    · simp [k, a4 d hd, mul_sum, mul_assoc]
    --> k : ¬s = 0
    cases e <;> simp +contextual [k, mul_left_comm _ (randint _ _ _ : ZMod (Γ.p d)), a4 d hd, mul_sum, mul_assoc, Ctx.x]

lemma Rel.mono (k : H ≤ H') : Rel X Γ h H S a t → Rel X Γ h H' S a t := fun ⟨I, i, c, w, a, b⟩ => ⟨I, i, c, w, a.trans k, b⟩

lemma Rel.congr [DecidablePred S] (k : ∀ d e, S e → (t' d e : ZMod (Γ.p d)) = t d e) :
    Rel X Γ h H S a t → Rel X Γ h H S a fun d e => if S e then t' d e else 0 := by
  rintro ⟨I, _, c, w, a1, a2, a3, a4⟩
  --> I : Type;  w✝ : Fintype I;  c : I → ℤ;  w : I → List ℕ;  a1 : ∑ i, (c i).natAbs ≤ H
  --> a2 : ∀ (i : I), (w i).length ≤ h ∧ S (w i).length
  --> a3 : ↑Γ.Q ^ h • a = ∑ i, ↑(c i) • (List.map X (w i)).prod
  --> a4 : ∀ (d : Draw), Γ.good d → ∀ (e : ℕ), ↑Γ.Q ^ h * ↑(t d e) = ∑ i, ↑(if (w i).length = e then c i else 0) * Sym.mono (Γ.x d) (w i)
  refine ⟨I, ‹_›, c, w, a1, a2, a3, fun d hd e => ?_⟩
  --> d : Draw;  hd : Γ.good d;  e : ℕ
  --> ⊢ ↑Γ.Q ^ h * ↑((fun d e => if S e then t' d e else 0) d e) = ∑ i, ↑(if (w i).length = e then c i else 0) * Sym.mono (Γ.x d) (w i)
  by_cases s : S e
  --> s : S e
  · simp only [if_pos s, k d e s, a4 d hd]
  --> s : ¬S e
  · simp [s, fun i => show (w i).length ≠ e from fun k => s (k ▸ (a2 i).2)]

lemma Rel.sum {n : ℕ} {a : ℕ → _} {t : ℕ → _} (r : ∀ k < n, Rel X Γ h H S (a k) (t k)) :
    Rel X Γ h (n * H) S (∑ k ∈ range n, a k) fun d e => ∑ k ∈ range n, t k d e := by
  choose I _ c w a1 a2 a3 a4 using fun k : Fin n => r k k.2
  --> I : Fin n → Type;  x✝ : (k : Fin n) → Fintype (I k);  c : (k : Fin n) → I k → ℤ
  --> w : (k : Fin n) → I k → List ℕ;  a1 : ∀ (k : Fin n), ∑ i, (c k i).natAbs ≤ H
  --> a2 : ∀ (k : Fin n) (i : I k), (w k i).length ≤ h ∧ S (w k i).length
  --> a3 : ∀ (k : Fin n), ↑Γ.Q ^ h • a ↑k = ∑ i, ↑(c k i) • (List.map X (w k i)).prod
  --> a4 : ∀ (k : Fin n) (d : Draw), Γ.good d → ∀ (e : ℕ), ↑Γ.Q ^ h * ↑(t (↑k) d e) = ∑ i, ↑(if (w k i).length = e then c k i else 0) * Sym.mono (Γ.x d) (w k i)
  refine ⟨Sigma I, inferInstance, fun i => c _ i.2, fun i => w _ i.2, ?_, fun i => a2 _ _, ?_, fun d hd e => ?_⟩ <;>
    rw [Fintype.sum_sigma]
  --> ⊢ ∑ x, ∑ y, ((fun i => c i.fst i.snd) ⟨x, y⟩).natAbs ≤ n * H
  · exact (sum_le_sum fun k _ => a1 k).trans (by simp)
  --> ⊢ ↑Γ.Q ^ h • ∑ k ∈ range n, a k = ∑ x, ∑ y, ↑((fun i => c i.fst i.snd) ⟨x, y⟩) • (List.map X ((fun i => w i.fst i.snd) ⟨x, y⟩)).prod
  · simp only [sum_range, smul_sum, a3]
  --> d : Draw;  hd : Γ.good d;  e : ℕ
  --> ⊢ ↑Γ.Q ^ h * ↑((fun d e => ∑ k ∈ range n, t k d e) d e) = ∑ x, ∑ y, ↑(if ((fun i => w i.fst i.snd) ⟨x, y⟩).length = e then (fun i => c i.fst i.snd) ⟨x, y⟩ else 0) * Sym.mono (Γ.x d) ((fun i => w i.fst i.snd) ⟨x, y⟩)
  · simp only [sum_range, Nat.cast_sum, mul_sum, a4 _ d hd]

theorem Rel.eq_zero {N m k : ℕ} (hQ : 0 < Γ.Q) (hK : 0 < Γ.K) (inj : Γ.prime.Injective) (hN : 1 < N)
    (hp : ∀ i, N ≤ Γ.prime i) (hH : H * Γ.K ^ h ≤ N ^ m) (hk : ((h + m) / Γ.K : ℝ) ^ k ≤ 1 / 10 ^ 9)
    (hL : Likely fun d => ∀ j < k, let d := part d j; (Γ.p d).Prime ∧ Γ.good d ∧ ∀ e, t d e = 0) :
    Rel X Γ h H S a t → a = 0 := by
  rintro ⟨I, _, c, w, a1, a2, a3, a4⟩
  --> I : Type;  w✝ : Fintype I;  c : I → ℤ;  w : I → List ℕ;  a1 : ∑ i, (c i).natAbs ≤ H
  --> a2 : ∀ (i : I), (w i).length ≤ h ∧ S (w i).length
  --> a3 : ↑Γ.Q ^ h • a = ∑ i, ↑(c i) • (List.map X (w i)).prod
  --> a4 : ∀ (d : Draw), Γ.good d → ∀ (e : ℕ), ↑Γ.Q ^ h * ↑(t d e) = ∑ i, ↑(if (w i).length = e then c i else 0) * Sym.mono (Γ.x d) (w i)
  let g (e) : MvPolynomial (ℕ × ℕ) ℤ := ∑ i, .C (if (w i).length = e then c i else 0) * Sym.mono (fun l b => .X (l, b)) (w i)
  have ev {R : Type} [CommRing R] (x : ℕ × ℕ → R) (e) : MvPolynomial.eval₂Hom (Int.castRingHom R) x (g e) =
      ∑ i, (if (w i).length = e then c i else 0 : ℤ) * Sym.mono (fun l b => x (l, b)) (w i) := by
    simp only [g, map_sum, map_mul, map_mono, MvPolynomial.eval₂Hom_C, MvPolynomial.eval₂Hom_X']; /-> ⊢ ∑ x_1, (Int.castRingHom R) (if (w x_1).length = e then c x_1 else 0) * Sym.mono (fun l b => x (l, b)) (w x_1) = … -/ rfl
  have g0 (e) : g e = 0 := by
    by_contra hg
    --> hg : ¬g e = 0  ⊢ False
    refine (Likely.lt_pow (P := fun d => (Γ.p d).Prime ∧ Γ.good d ∧ ∀ e, t d e = 0) hL).not_ge (le_trans ?_ hk)
    --> ⊢ law.real {d | Nat.Prime (Γ.p d) ∧ Γ.good d ∧ ∀ (e : ℕ), t d e = 0} ^ k ≤ ((↑h + ↑m) / ↑Γ.K) ^ k
    gcongr
    --> ⊢ law.real {d | Nat.Prime (Γ.p d) ∧ Γ.good d ∧ ∀ (e : ℕ), t d e = 0} ≤ (↑h + ↑m) / ↑Γ.K
    refine le_trans ?_ ((law_dvd_eval (m := m) inj hK hN hp hg fun x hx => ?_).trans ?_)
    --> ⊢ … ≤ law.real {d | Nat.Prime (Γ.prime (randint d 0 Γ.K)) ∧ ↑(Γ.prime (randint d 0 Γ.K)) ∣ (MvPolynomial.eval fun v => ↑(randint (part d v.1) v.2 Γ.K)) (g e)}
    · refine measureReal_mono fun d ⟨h1, h2, h3⟩ => ⟨h1, ?_⟩
      --> d : Draw;  x✝ : d ∈ {d | Nat.Prime (Γ.p d) ∧ Γ.good d ∧ ∀ (e : ℕ), t d e = 0};  h1 : Nat.Prime (Γ.p d)
      --> h2 : Γ.good d;  h3 : ∀ (e : ℕ), t d e = 0
      --> ⊢ ↑(Γ.prime (randint d 0 Γ.K)) ∣ (MvPolynomial.eval fun v => ↑(randint (part d v.1) v.2 Γ.K)) (g e)
      have := a4 d h2 e
      --> this : ↑Γ.Q ^ h * ↑(t d e) = ∑ i, ↑(if (w i).length = e then c i else 0) * Sym.mono (Γ.x d) (w i)
      rw [h3, Nat.cast_zero, mul_zero] at this
      --> this : 0 = ∑ i, ↑(if (w i).length = e then c i else 0) * Sym.mono (Γ.x d) (w i)
      rw [← ev fun v => Γ.x d v.1 v.2] at this
      --> this : 0 = (MvPolynomial.eval₂Hom (Int.castRingHom (ZMod (Γ.p d))) fun v => Γ.x d v.1 v.2) (g e)
      rw [← Ctx.p, ← ZMod.intCast_zmod_eq_zero_iff_dvd, ← eq_intCast (Int.castRingHom (ZMod (Γ.p d))), MvPolynomial.eval₂_comp]
      --> ⊢ MvPolynomial.eval₂ (Int.castRingHom (ZMod (Γ.p d))) (⇑(Int.castRingHom (ZMod (Γ.p d))) ∘ …) (g e) = 0
      simpa [Function.comp_def, Ctx.x] using this.symm
    --> x : ℕ × ℕ → ℕ;  hx : ∀ (v : ℕ × ℕ), x v < Γ.K  ⊢ |(MvPolynomial.eval fun v => ↑(x v)) (g e)| ≤ ↑N ^ m
    · zify at hH a1
      --> hH : ↑H * ↑Γ.K ^ h ≤ ↑N ^ m;  a1 : ∑ x, |c x| ≤ ↑H
      grw [← hH, ← a1, show (g e).eval _ = _ from ev _ e, abs_sum_le_sum_abs, sum_mul]
      --> ⊢ ∑ i, |↑(if (w i).length = e then c i else 0) * Sym.mono (fun l b => ↑(x (l, b))) (w i)| ≤ ∑ i, |c i| * ↑Γ.K ^ h
      gcongr 1 with i
      --> i : I;  a✝ : i ∈ univ
      --> ⊢ |↑(if (w i).length = e then c i else 0) * Sym.mono (fun l b => ↑(x (l, b))) (w i)| ≤ |c i| * ↑Γ.K ^ h
      rw [abs_mul]
      --> ⊢ |↑(if (w i).length = e then c i else 0)| * |Sym.mono (fun l b => ↑(x (l, b))) (w i)| ≤ |c i| * ↑Γ.K ^ h
      gcongr ?_ * ?_
      --> ⊢ |↑(if (w i).length = e then c i else 0)| ≤ |c i|
      · split_ifs <;> simp
      --> ⊢ |Sym.mono (fun l b => ↑(x (l, b))) (w i)| ≤ ↑Γ.K ^ h
      refine le_trans ?_ (pow_le_pow_right₀ (by omega) (a2 i).1)
      --> ⊢ |Sym.mono (fun l b => ↑(x (l, b))) (w i)| ≤ ↑Γ.K ^ (w i).length
      induction w i with
      --> ⊢ |Sym.mono (fun l b => ↑(x (l, b))) []| ≤ ↑Γ.K ^ [].length
      | nil => simp
      --> a2 : ∀ (i : I), (w✝ i).length ≤ h ∧ S (w✝ i).length
      --> a3 : ↑Γ.Q ^ h • a = ∑ i, ↑(c i) • (List.map X (w✝ i)).prod
      --> a4 : ∀ (d : Draw), Γ.good d → ∀ (e : ℕ), ↑Γ.Q ^ h * ↑(t d e) = ∑ i, ↑(if (w✝ i).length = e then c i else 0) * Sym.mono (Γ.x d) (w✝ i)
      --> ev : ∀ {R : Type} [inst : CommRing R] (x : ℕ × ℕ → R) (e : ℕ), … = ∑ i, ↑(if (w✝ i).length = e then c i else 0) * Sym.mono (fun l b => x (l, b)) (w✝ i)
      --> b : ℕ;  w : List ℕ;  ih : |Sym.mono (fun l b => ↑(x (l, b))) w| ≤ ↑Γ.K ^ w.length
      --> ⊢ |Sym.mono (fun l b => ↑(x (l, b))) (b :: w)| ≤ ↑Γ.K ^ (b :: w).length
      | cons b w ih => grw [Sym.mono, abs_mul, ih, Nat.abs_cast, hx, List.length_cons, pow_succ']
    --> ⊢ (↑(g e).totalDegree + ↑m) / ↑Γ.K ≤ (↑h + ↑m) / ↑Γ.K
    · gcongr
      --> ⊢ (g e).totalDegree ≤ h
      refine MvPolynomial.totalDegree_finsetSum_le fun i _ => ?_
      --> i : I;  x✝ : i ∈ univ
      --> ⊢ (MvPolynomial.C (if (w i).length = e then c i else 0) * Sym.mono (fun l b => MvPolynomial.X (l, b)) (w i)).totalDegree ≤ h
      grw [MvPolynomial.totalDegree_mul, MvPolynomial.totalDegree_C, ← (a2 i).1, zero_add]
      --> ⊢ (Sym.mono (fun l b => MvPolynomial.X (l, b)) (w i)).totalDegree ≤ (w i).length
      induction w i with
      --> ⊢ (Sym.mono (fun l b => MvPolynomial.X (l, b)) []).totalDegree ≤ [].length
      | nil => simp
      --> a2 : ∀ (i : I), (w✝ i).length ≤ h ∧ S (w✝ i).length
      --> a3 : ↑Γ.Q ^ h • a = ∑ i, ↑(c i) • (List.map X (w✝ i)).prod
      --> a4 : ∀ (d : Draw), Γ.good d → ∀ (e : ℕ), ↑Γ.Q ^ h * ↑(t d e) = ∑ i, ↑(if (w✝ i).length = e then c i else 0) * Sym.mono (Γ.x d) (w✝ i)
      --> ev : ∀ {R : Type} [inst : CommRing R] (x : ℕ × ℕ → R) (e : ℕ), … = ∑ i, ↑(if (w✝ i).length = e then c i else 0) * Sym.mono (fun l b => x (l, b)) (w✝ i)
      --> b : ℕ;  w : List ℕ;  ih : (Sym.mono (fun l b => MvPolynomial.X (l, b)) w).totalDegree ≤ w.length
      --> ⊢ (Sym.mono (fun l b => MvPolynomial.X (l, b)) (b :: w)).totalDegree ≤ (b :: w).length
      | cons b w ih => grw [Sym.mono, MvPolynomial.totalDegree_mul, ih]; /-> ⊢ (MvPolynomial.X (w.length + 1, b)).totalDegree + w.length ≤ (b :: w).length -/ simp [add_comm]
  suffices ∑ i, (c i : ℝ) • ((w i).map X).prod = 0 by simpa [this, hQ.ne'] using a3
  rw [← sum_fiberwise_of_maps_to fun i _ => mem_Iic.2 (a2 i).1]
  --> ⊢ ∑ j ≤ h, ∑ i with (w i).length = j, ↑(c i) • (List.map X (w i)).prod = 0
  refine sum_eq_zero fun e he => Matrix.ext fun u v => ?_
  --> e : ℕ;  he : e ∈ Iic h;  u v : ι
  --> ⊢ (∑ i with (w i).length = e, ↑(c i) • (List.map X (w i)).prod) u v = 0 u v
  have := congr(paths X e (fun x => $(ev (fun v => x v.1 v.2) e)) u v)
  --> this : paths X e (fun x => (MvPolynomial.eval₂Hom (Int.castRingHom ℝ) fun v => x v.1 v.2) (g e)) u v = paths X e (fun x => ∑ i, ↑(if (w i).length = e then c i else 0) * Sym.mono (fun l b => x (l, b).1 (l, b).2) (w i)) u v
  simp only [g0, map_zero, paths_sum, paths_smul] at this
  --> this : paths X e (fun x => 0) u v = ∑ x, ↑(if (w x).length = e then c x else 0) * paths X e (fun x_1 => Sym.mono (fun l b => x_1 l b) (w x)) u v
  rw [sum_filter, Matrix.sum_apply]
  --> ⊢ ∑ c_1, (if (w c_1).length = e then ↑(c c_1) • (List.map X (w c_1)).prod else 0) u v = 0 u v
  refine Eq.trans ?_ (this.symm.trans (by simpa using paths_smul X 0 e 0 u v))
  --> ⊢ … = ∑ x, ↑(if (w x).length = e then c x else 0) * paths X e (fun x_1 => Sym.mono (fun l b => x_1 l b) (w x)) u v
  refine sum_congr rfl fun i _ => ?_
  --> i : I;  x✝ : i ∈ univ
  --> ⊢ (if (w i).length = e then ↑(c i) • (List.map X (w i)).prod else 0) u v = ↑(if (w i).length = e then c i else 0) * paths X e (fun x => Sym.mono (fun l b => x l b) (w i)) u v
  split_ifs with k
  --> hk : ((↑h + ↑m) / ↑Γ.K) ^ k✝ ≤ 1 / 10 ^ 9
  --> hL : Likely fun d => ∀ j < k✝, let d := part d j; Nat.Prime (Γ.p d) ∧ Γ.good d ∧ ∀ (e : ℕ), t d e = 0
  --> k : (w i).length = e
  --> ⊢ (↑(c i) • (List.map X (w i)).prod) u v = ↑(c i) * paths X e (fun x => Sym.mono (fun l b => x l b) (w i)) u v
  · simp [← k, paths_mono]
  --> hk : ((↑h + ↑m) / ↑Γ.K) ^ k✝ ≤ 1 / 10 ^ 9
  --> hL : Likely fun d => ∀ j < k✝, let d := part d j; Nat.Prime (Γ.p d) ∧ Γ.good d ∧ ∀ (e : ℕ), t d e = 0
  --> k : ¬(w i).length = e  ⊢ 0 u v = ↑0 * paths X e (fun x => Sym.mono (fun l b => x l b) (w i)) u v
  · simp

end
end Poly.Sym
end

section -- Engine.Circuit
/-! Linear circuits over shared blocks, and what the interpreter guarantees about them. See docs/ENGINE.md. -/

namespace Poly.Engine
open Finset
noncomputable section

/-- `X b i j` is entry `(i, j)` of block `b`. -/
abbrev Blocks := ℕ → ℕ → ℕ → ℝ

/-- The matrix on a wire. Kind 0 is the scalar `X 0 b 0`, kind 1 the diagonal `X b · 0`, kind 2 the block `X b`. -/
def wire (X : Blocks) (kind b i j : ℕ) : ℝ :=
  if 2 ≤ kind then X b i j else if j = i then (if kind = 0 then X 0 b 0 else X b i 0) else 0

/-- Node `n < size` is a vector of length `dim n`: the sum over `t < deg n` of a wire applied to the node `src n t`.
The first `nin` nodes are the inputs and the last `nout` the outputs. -/
structure Circuit where
  size : ℕ
  nin : ℕ
  nout : ℕ
  dim : ℕ → ℕ
  deg : ℕ → ℕ
  kind : ℕ → ℕ → ℕ
  blk : ℕ → ℕ → ℕ
  src : ℕ → ℕ → ℕ

namespace Circuit
variable (C : Circuit) (X : Blocks)

structure WF : Prop where
  nin_le : C.nin ≤ C.size
  nout_le : C.nout ≤ C.size
  dim_lt : ∀ n < C.size, C.dim n < 65536
  deg_in : ∀ n < C.nin, C.deg n = 0
  src_lt : ∀ n < C.size, ∀ t < C.deg n, C.src n t < n

def out (k : ℕ) : ℕ := C.size - C.nout + k

/-- The number of entries in the nodes before `n`. -/
def pos (n : ℕ) : ℕ := ∑ m ∈ range n, C.dim m

def rhs (v : ℕ → ℕ → ℝ) (n i : ℕ) : ℝ :=
  ∑ t ∈ range (C.deg n), ∑ j ∈ range (C.dim (C.src n t)), wire X (C.kind n t) (C.blk n t) i j * v (C.src n t) j

/-- `v` are the values when `f n i` is injected at entry `i` of node `n`. -/
def IsRun (f v : ℕ → ℕ → ℝ) : Prop := ∀ n < C.size, ∀ i < C.dim n, v n i = f n i + C.rhs X v n i

def eval (f : ℕ → ℕ → ℝ) (n : ℕ) : ℕ → ℝ :=
  fun i => f n i + C.rhs X (fun m => if _ : m < n then eval f m else 0) n i

/-- The response of entry `(n, i)` to a unit injected at `(m, j)`. The circuit's matrix is `green (out k) i m j`. -/
def green (n i m j : ℕ) : ℝ := C.eval X (fun m' j' => if m' = m ∧ j' = j then 1 else 0) n i

/-- Squared Frobenius norm of the circuit's matrix. -/
def frob : ℝ :=
  ∑ k ∈ range C.nout, ∑ i ∈ range (C.dim (C.out k)), ∑ m ∈ range C.nin, ∑ j ∈ range (C.dim m),
    C.green X (C.out k) i m j ^ 2

def Square : Prop := C.nout = C.nin ∧ ∀ k < C.nin, C.dim (C.out k) = C.dim k

def trace : ℝ := ∑ k ∈ range C.nin, ∑ i ∈ range (C.dim k), C.green X (C.out k) i k i

/-- Inputs get `g` (a Gaussian), and every other entry gets a uniform dither. -/
def noise (g : Chance.Draw → ℕ → ℝ) (d : Chance.Draw) (m j : ℕ) : ℝ :=
  if m < C.nin then g d (65536 * m + j) else Chance.uniform d (65536 * m + j) - 1 / 2

/-- What one fixed-point run with result `r` means. The amplitudes `s` don't depend on the draw, and are 1 on inputs.
All rounding errors are in `δ`. -/
def FixRun (s ξ : ℕ → ℕ → ℝ) (ε r : ℝ) : Prop :=
  ∃ δ : ℕ → ℕ → ℝ, (∀ m j, |δ m j| ≤ ε) ∧
    r = ∑ k ∈ range C.nout, ∑ i ∈ range (C.dim (C.out k)),
      (∑ m ∈ range C.size, ∑ j ∈ range (C.dim m), C.green X (C.out k) i m j * s m j * (ξ m j + δ m j)) ^ 2

/-- The guarantee for `run d = Numerics.eRun d job`, which is huge if a number leaves its range. -/
def FixSpec (g : Chance.Draw → ℕ → ℝ) (ε : ℝ) (run : Chance.Draw → ℝ) : Prop :=
  ∃ s : ℕ → ℕ → ℝ, (∀ m < C.nin, ∀ j, s m j = 1) ∧
    ∀ d, 0 ≤ run d ∧ (run d < 2 ^ 200 → C.FixRun X s (C.noise g d) ε (run d))

/-- The guarantee for `run p x y = Numerics.eRunP job p x y`: `2 ^ S` times the circuit's matrix is an integer matrix `Z`
of height `2 ^ H`, and `run` evaluates it between the vectors of powers of `y` and of `x`. -/
def ModSpec (S H : ℕ) (run : ℕ → ℕ → ℕ → ℕ) : Prop :=
  ∃ Z : ℕ → ℕ → ℕ → ℕ → ℤ,
    (∀ k < C.nout, ∀ i < C.dim (C.out k), ∀ m < C.nin, ∀ j < C.dim m,
      2 ^ S * C.green X (C.out k) i m j = Z k i m j ∧ |Z k i m j| ≤ 2 ^ H) ∧
    ∀ p x y : ℕ, p % 2 = 1 → p < 2 ^ 27 →
      (2 ^ S * run p x y : ZMod p) = ∑ k ∈ range C.nout, ∑ i ∈ range (C.dim (C.out k)),
        ∑ m ∈ range C.nin, ∑ j ∈ range (C.dim m),
          (y : ZMod p) ^ (C.pos k + i) * Z k i m j * (x : ZMod p) ^ (C.pos m + j)

variable {C X}

theorem rhs_congr {v w : ℕ → ℕ → ℝ} {n : ℕ}
    (h : ∀ t < C.deg n, ∀ j < C.dim (C.src n t), v (C.src n t) j = w (C.src n t) j) (i : ℕ) :
    C.rhs X v n i = C.rhs X w n i :=
  sum_congr rfl fun t ht => sum_congr rfl fun j hj => by rw [h t (mem_range.1 ht) j (mem_range.1 hj)]

theorem WF.isRun_eval (h : C.WF) (f : ℕ → ℕ → ℝ) : C.IsRun X f (C.eval X f) := by
  intro n hn i _
  --> n : ℕ;  hn : n < C.size;  i : ℕ;  a✝ : i < C.dim n
  --> ⊢ C.eval X f n i = f n i + C.rhs X (C.eval X f) n i
  rw [eval]
  --> ⊢ f n i + C.rhs X (fun m => if x : m < n then C.eval X f m else 0) n i = f n i + C.rhs X (C.eval X f) n i
  exact congrArg _ (rhs_congr (fun t ht j _ => by simp [h.src_lt n hn t ht]) i)

theorem WF.eq_eval (h : C.WF) {f v : ℕ → ℕ → ℝ} (hv : C.IsRun X f v) :
    ∀ n < C.size, ∀ i < C.dim n, v n i = C.eval X f n i := by
  intro n
  --> n : ℕ  ⊢ n < C.size → ∀ i < C.dim n, v n i = C.eval X f n i
  induction n using Nat.strong_induction_on with | _ n ih => ?_
  --> ih : ∀ m < n, m < C.size → ∀ i < C.dim m, v m i = C.eval X f m i
  intro hn i hi
  --> hn : n < C.size;  i : ℕ;  hi : i < C.dim n
  rw [hv n hn i hi, h.isRun_eval f n hn i hi]
  --> ⊢ f n i + C.rhs X v n i = f n i + C.rhs X (C.eval X f) n i
  exact congrArg _ (rhs_congr (fun t ht => ih _ (h.src_lt n hn t ht) ((h.src_lt n hn t ht).trans hn)) i)

theorem rhs_sum {ι : Type*} (s : Finset ι) (v : ι → ℕ → ℕ → ℝ) (n i : ℕ) :
    C.rhs X (fun m j => ∑ a ∈ s, v a m j) n i = ∑ a ∈ s, C.rhs X (v a) n i := by
  simp only [rhs, mul_sum]
  --> ⊢ ∑ x ∈ range (C.deg n), ∑ x_1 ∈ range (C.dim (C.src n x)), ∑ i_1 ∈ s, wire X (C.kind n x) (C.blk n x) i x_1 * v i_1 (C.src n x) x_1 = ∑ a ∈ s, ∑ t ∈ range (C.deg n), ∑ j ∈ range (C.dim (C.src n t)), wire X (C.kind n t) (C.blk n t) i j * v a (C.src n t) j
  rw [sum_comm (s := s)]
  --> ⊢ … = ∑ y ∈ range (C.deg n), ∑ x ∈ s, ∑ j ∈ range (C.dim (C.src n y)), wire X (C.kind n y) (C.blk n y) i j * v x (C.src n y) j
  exact sum_congr rfl fun _ _ => sum_comm

theorem rhs_mul (v : ℕ → ℕ → ℝ) (c : ℝ) (n i : ℕ) : C.rhs X (fun m j => v m j * c) n i = C.rhs X v n i * c := by
  simp only [rhs, sum_mul, mul_assoc]

theorem WF.green_eq (h : C.WF) {n i : ℕ} (hn : n < C.size) (hi : i < C.dim n) (m j : ℕ) :
    C.green X n i m j = (if n = m ∧ i = j then 1 else 0) + C.rhs X (fun a b => C.green X a b m j) n i :=
  h.isRun_eval _ n hn i hi

/-- Superposition. -/
theorem WF.eq_sum_green (h : C.WF) {f v : ℕ → ℕ → ℝ} (hv : C.IsRun X f v) {n i : ℕ} (hn : n < C.size)
    (hi : i < C.dim n) : v n i = ∑ m ∈ range C.size, ∑ j ∈ range (C.dim m), C.green X n i m j * f m j := by
  rw [h.eq_eval hv n hn i hi]
  --> ⊢ C.eval X f n i = ∑ m ∈ range C.size, ∑ j ∈ range (C.dim m), C.green X n i m j * f m j
  refine (h.eq_eval (v := fun n i => ∑ m ∈ range C.size, ∑ j ∈ range (C.dim m), C.green X n i m j * f m j)
    (fun n hn i hi => ?_) n hn i hi).symm
  --> hn✝ : n✝ < C.size;  hi✝ : i✝ < C.dim n✝
  --> ⊢ (fun n i => …) n i = f n i + C.rhs X (fun n i => ∑ m ∈ range C.size, ∑ j ∈ range (C.dim m), C.green X n i m j * f m j) n i
  simp only [rhs_sum, rhs_mul]
  --> ⊢ … = f n i + ∑ x ∈ range C.size, ∑ x_1 ∈ range (C.dim x), C.rhs X (fun m j => C.green X m j x x_1) n i * f x x_1
  simp only [h.green_eq hn hi, add_mul, sum_add_distrib]
  --> ⊢ ∑ x ∈ range C.size, ∑ x_1 ∈ range (C.dim x), (if n = x ∧ i = x_1 then 1 else 0) * f x x_1 + ∑ x ∈ range C.size, ∑ x_1 ∈ range (C.dim x), C.rhs X (fun a b => C.green X a b x x_1) n i * f x x_1 = f n i + ∑ x ∈ range C.size, ∑ x_1 ∈ range (C.dim x), C.rhs X (fun a b => C.green X a b x x_1) n i * f x x_1
  simp [ite_and, hn, hi]

end Circuit
end
end Poly.Engine
end

section -- Machine.Net
/-! Circuits that feed each other, and what the machine guarantees about them. See docs/MACHINE.md. -/

namespace Poly.Machine
open Finset Engine
noncomputable section

/-- `count` nodes of `job` from `first` on, fed to the inputs from `dst` on. White noise if `job` is not an earlier job. -/
structure Term where
  job : ℕ
  first : ℕ
  count : ℕ
  dst : ℕ
  weight : ℝ

/-- Jobs and claims are numbered together. Only jobs have circuits. -/
structure Net where
  circ : ℕ → Circuit
  deg : ℕ → ℕ
  term : ℕ → ℕ → Term

/-- The entries `⟨k, i⟩` of the nodes `a + k`, `k < n`. -/
def span (C : Circuit) (a n : ℕ) : Finset (Σ _ : ℕ, ℕ) := (range n).sigma fun k => range (C.dim (a + k))

namespace Net
variable (N : Net) (X : Blocks)

/-- The covariance of the entries `(n, i)` and `(n', i')` of job `b`. -/
def cov (b n i n' i' : ℕ) : ℝ :=
  ∑ t ∈ range (N.deg b), let T := N.term b t; let C := N.circ b
    T.weight * ∑ x ∈ span C T.dst T.count, ∑ y ∈ span C T.dst T.count,
      C.green X n i (T.dst + x.1) x.2 * C.green X n' i' (T.dst + y.1) y.2 *
        if _ : T.job < b then cov T.job (T.first + x.1) x.2 (T.first + y.1) y.2 else if x = y then 1 else 0

/-- The number that claim `c` bounds. -/
def trace (c : ℕ) : ℝ :=
  ∑ t ∈ range (N.deg c), let T := N.term c t
    T.weight * ∑ x ∈ span (N.circ T.job) T.first T.count, N.cov X T.job (T.first + x.1) x.2 (T.first + x.1) x.2

end Net

/-- Of independent tests, only one can be lucky. -/
def Tested (B : Finset ℕ) (F lo hi : ℕ → ℝ) : Prop :=
  ∀ A ⊆ B, ∀ (w : ℕ → ℝ) (m : ℝ), 0 ≤ m → (∀ b ∈ A, 0 ≤ w b ∧ w b * (hi b - lo b) ≤ m) →
    ∑ b ∈ A, w b * F b ≤ ∑ b ∈ A, w b * lo b + m

/-- `2 ^ S` times the circuit's matrix is an integer matrix `Z` of height `2 ^ H`.
Unless it fails, which makes it huge, `run p x y` evaluates that between the vectors of powers of `y` and of `x`. -/
def ModSpec (C : Circuit) (X : Blocks) (S H : ℕ) (run : ℕ → ℕ → ℕ → ℕ) : Prop :=
  ∃ Z : ℕ → ℕ → ℕ → ℕ → ℤ,
    (∀ k < C.nout, ∀ i < C.dim (C.out k), ∀ m < C.nin, ∀ j < C.dim m,
      2 ^ S * C.green X (C.out k) i m j = Z k i m j ∧ |Z k i m j| ≤ 2 ^ H) ∧
    ∀ p x y : ℕ, p % 2 = 1 → p < 2 ^ 53 → run p x y < 2 ^ 64 →
      (2 ^ S * run p x y : ZMod p) = ∑ k ∈ range C.nout, ∑ i ∈ range (C.dim (C.out k)),
        ∑ m ∈ range C.nin, ∑ j ∈ range (C.dim m),
          (y : ZMod p) ^ (C.pos k + i) * Z k i m j * (x : ZMod p) ^ (C.pos m + j)

/-- The program's functions that its users see. -/
structure Public where
  (eNB eNJ eNFix eNC eNT : ℕ)
  (eRows eCols eTr eNd eTm : ℕ → ℕ)
  (eJob eTerm : ℕ → ℕ → ℕ)
  (eWt eLo eHi : ℕ → ℝ)
  eX : Blocks
  eRunP : ℕ → ℕ → ℕ → ℕ → ℕ

namespace Public
variable (P : Public)

def circ (b : ℕ) : Circuit :=
  let nd n := P.eNd (P.eJob b 0 + n)
  let tm n t := P.eTm (nd n / 68719476736 + t)
  { size := P.eJob b 1, nin := P.eJob b 2, nout := P.eJob b 3, dim n := nd n % 65536, deg n := nd n / 2097152 % 128
    kind n t := tm n t % 4, blk n t := tm n t / 4 % 16777216, src n t := n - tm n t / 67108864 }

def net : Net where
  circ := P.circ
  deg b := P.eJob b 5
  term b t := let f := P.eTerm (P.eJob b 4 + t); ⟨f 0, f 1, f 2, f 3, P.eWt (P.eJob b 4 + t)⟩

/-- What follows from `eStaticOk() == 1` and `eFixTest(d) == 1`. -/
structure Correct : Prop where
  supp : ∀ b i j, P.eX b i j ≠ 0 → i < P.eRows b ∧ j < P.eCols b
  tr : ∀ b < P.eNB, P.eTr b ≠ 0 → ∀ i j, P.eX (P.eTr b) j i = P.eX b i j
  wf : ∀ b < P.eNJ, (P.circ b).WF
  mod : ∀ b < P.eNJ, P.eNFix ≤ b → ModSpec (P.circ b) P.eX (P.eJob b 6) (P.eJob b 7) (P.eRunP b)
  single : ∀ c < P.eNC, P.net.trace P.eX (P.eNJ + c) ≤ P.eHi c
  family : Tested (range P.eNT) (fun c => P.net.trace P.eX (P.eNJ + c)) P.eLo P.eHi

end Public
end
end Poly.Machine
end

section -- Sym.Val
/-! The real matrices that the registers stand for. -/

namespace Poly.Sym
open Numerics Finset Matrix Poly.Rand Poly.Engine
noncomputable section

@[simps] def circ (job : ℕ) : Circuit where
  size := eJob job 1
  nin := eJob job 2
  nout := eJob job 3
  dim := sJDim job
  deg := sJDeg job
  kind n t := sJWire job n t % 4
  blk n t := sJWire job n t / 4 % 16777216
  src n t := n - sJWire job n t / 67108864

@[simps] def machine : Machine.Net where
  circ := circ
  deg b := eJob b 5
  term b t := let f := eTerm (eJob b 4 + t); ⟨f 0, f 1, f 2, f 3, eWt (eJob b 4 + t)⟩

/-- What is needed from `Facts` and from the machine. -/
class Ok : Prop where
  supp : ∀ b i j, eX b i j ≠ 0 → i < eRows b ∧ j < eCols b
  tr : ∀ b < eNB, eTr b ≠ 0 → ∀ i j, eX (eTr b) j i = eX b i j
  wf : ∀ job < eNJ, (circ job).WF
  single : ∀ c < eNC, machine.trace eX (eNJ + c) ≤ eHi c
  family : Machine.Tested (range eNT) (fun c => machine.trace eX (eNJ + c)) eLo eHi
  static : StaticOk
  test : Likely SymTest

def engine : Machine.Public := ⟨eNB, eNJ, eNFix, eNC, eNT, eRows, eCols, eTr, eNd, eTm, eJob, eTerm, eWt, eLo, eHi, eX, eRunP⟩

lemma Ok.of_correct (m : engine.Correct) : StaticOk → Likely SymTest → Ok := Ok.mk m.supp m.tr m.wf m.single m.family

lemma mod_spec (m : engine.Correct) : ∀ b < eNJ, eNFix ≤ b → Machine.ModSpec (circ b) eX (eJob b 6) (eJob b 7) (eRunP b) := m.mod

def big : ℕ := (exists_gt 65536).choose

lemma lt_big {n} (h : n < 65536) : n < big := h.trans (exists_gt 65536).choose_spec

abbrev Blk := Matrix (Fin big) (Fin big) ℝ

/-- An index is (small state, index in the block). -/
abbrev Ix := Fin big × Fin big

abbrev Mat := Matrix Ix Ix ℝ

abbrev Row := Matrix (Fin big) Ix ℝ

variable {r u v w x y i j m n s t : ℕ} {κ : Type}

@[simp] lemma sTr_div (r) : sTr r / 2 = r / 2 := by unfold sTr; /-> ⊢ (r + 1 - 2 * (r % 2)) / 2 = r / 2 -/ omega
@[simp] lemma sTr_sTr (r) : sTr (sTr r) = r := by unfold sTr; /-> ⊢ r + 1 - 2 * (r % 2) + 1 - 2 * ((r + 1 - 2 * (r % 2)) % 2) = r -/ omega
@[simp] lemma sRight_sTr : sRight (sTr r) t = sTr (sLeft r t) := by simp [sRight]
@[simp] lemma sCoef_sTr : sCoef (sTr r) t = sCoef r t := by simp [sCoef]

lemma sRows_lt (r) : sRows r < 1024 := Nat.mod_lt _ (by simp)
lemma row_lt (h : i < sRows r) : i < big := lt_big (by have := sRows_lt r; /-> this : sRows r < 1024  ⊢ i < 65536 -/ omega)
lemma sRows_congr (h : sSp u = sSp v) : sRows u = sRows v := by simp [sRows, h]
lemma sDim_congr (h : sSp u = sSp v) : sDim u = sDim v := by ext; /-> ⊢ sDim u x✝ = sDim v x✝ -/ rw [sDim, sRows_congr h, h, sDim]
lemma sDim_zero (h : sRows r ≤ i) : sDim r i = 0 := if_neg h.not_gt

lemma sum_big {M : Type*} [AddCommMonoid M] {n} (hn : n < 65536) (f : ℕ → M) (h : ∀ k, n ≤ k → f k = 0) :
    ∑ k ∈ range n, f k = ∑ k : Fin big, f k := by
  rw [← sum_range, eventually_constant_sum h (lt_big hn).le]

def pr (n : ℕ) : Blk := diagonal fun x => if x.1 < n then 1 else 0

@[simp] lemma pr_zero : pr 0 = 0 := by simp [pr]
@[simp] lemma pr_tr (n) : (pr n)ᵀ = pr n := diagonal_transpose _

/-- The identity of the row space of a register. -/
def one (r : ℕ) : Mat := diagonal fun x => if x.2 < sDim r x.1 then 1 else 0

lemma one_congr (h : sSp u = sSp v) : one u = one v := by rw [one, sDim_congr h, one]
@[simp] lemma one_tr (r) : (one r)ᵀ = one r := diagonal_transpose _
@[simp] lemma one_one (r) : one r * one r = one r := by simp +contextual [one]

def sel (i : ℕ) : Row := of fun k y => if k = y.2 ∧ y.1 = i then 1 else 0

lemma sel_mul (M : Matrix Ix κ ℝ) (i : Fin big) (k y) : (sel i * M) k y = M (i, k) y := by
  simp [Matrix.mul_apply, sel, Fintype.sum_prod_type, ite_and, Fin.val_inj]

lemma mul_sel (M : Matrix κ (Fin big) ℝ) (i k y) : (M * sel i) k y = if y.1 = i then M k y.2 else 0 := by
  simp [Matrix.mul_apply, sel, ite_and]

lemma sel_one (r i) : sel i * one r = pr (sDim r i) * sel i := by ext; simp [one, pr, sel]; /-> i✝ : Fin big;  j✝ : Ix  ⊢ (if ↑j✝.2 < sDim r ↑j✝.1 then if i✝ = j✝.2 ∧ ↑j✝.1 = i then 1 else 0 else 0) = if i✝ = j✝.2 ∧ ↑j✝.1 = i then if ↑i✝ < sDim r i then 1 else 0 else 0 -/ grind

lemma sel_sel (h : i < big) (j) (M : Matrix (Fin big) κ ℝ) : sel i * ((sel j)ᵀ * M) = if j = i then M else 0 := by
  ext; rw [sel_mul _ ⟨i, h⟩]; /-> i✝ : Fin big;  j✝ : κ  ⊢ ((sel j)ᵀ * M) (⟨i, h⟩, i✝) j✝ = (if j = i then M else 0) i✝ j✝ -/ split <;> simp [Matrix.mul_apply, sel, eq_comm (a := i), *]

lemma one_eq (r) : ∑ i ∈ range (sRows r), (sel i)ᵀ * (sel i * one r) = one r := by
  ext x y
  --> x y : Ix  ⊢ (∑ i ∈ range (sRows r), (sel i)ᵀ * (sel i * one r)) x y = one r x y
  have := @sDim_zero r y.1
  --> this : sRows r ≤ ↑y.1 → sDim r ↑y.1 = 0
  simp only [Matrix.sum_apply, ← Matrix.mul_assoc, one, mul_diagonal, mul_sel]
  --> ⊢ (∑ x_1 ∈ range (sRows r), (if ↑y.1 = x_1 then (sel x_1)ᵀ x y.2 else 0) * if ↑y.2 < sDim r ↑y.1 then 1 else 0) = diagonal (fun x => if ↑x.2 < sDim r ↑x.1 then 1 else 0) x y
  simp [sel, diagonal_apply]; /-> ⊢ (if ↑y.2 < sDim r ↑y.1 then if ↑y.1 < sRows r then if y.2 = x.2 ∧ ↑x.1 = ↑y.1 then 1 else 0 else 0 else 0) = if x = y then if ↑x.2 < sDim r ↑x.1 then 1 else 0 else 0 -/ grind

def symb (s : ℕ) : Blk := if s = 0 then 1 else of fun x y => wire eX (s % 4) (s / 4) x y

def turn (r n : ℕ) (M : Matrix κ κ ℝ) : Matrix κ κ ℝ := if (r + n) % 2 = 0 then M else Mᵀ

lemma turn_tr (M : Matrix κ κ ℝ) : turn (sTr r) n M = (turn r n M)ᵀ := by
  unfold turn sTr; /-> ⊢ (if (r + 1 - 2 * (r % 2) + n) % 2 = 0 then M else Mᵀ) = (if (r + n) % 2 = 0 then M else Mᵀ)ᵀ -/ split_ifs <;> first | omega | rfl

def entry (r t : ℕ) : Blk := turn r (sBlk (r / 2) t) (if sBlk (r / 2) t = 0 then 1 else of fun x y => eX (sBlk (r / 2) t / 2) x y)

/-- The response of the nodes from `a` on to those from `b` on. -/
def resp (C : Circuit) (a b : ℕ) : Mat := of fun x y => C.green eX (a + x.1) x.2 (b + y.1) y.2

/-- Values for the free variables. Every claim holds for all of them. -/
class Vars where ξ : ℕ → Mat

/-- The value of a register. -/
def mat [Vars] (r : ℕ) : Mat := one r * (
  if sKind (r / 2) = 0 then ∑ t ∈ range (sDeg (r / 2)),
    if _ : sLeft r t / 2 < r / 2 ∧ sRight r t / 2 < r / 2 then sCoef r t • (mat (sLeft r t) * mat (sRight r t)) else 0
  else if sKind (r / 2) = 1 then ∑ t ∈ range (sDeg (r / 2)), sCoef r t • ((sel (sLeft r t))ᵀ * entry r t * sel (sLeft (sTr r) t))
  else turn r 0 (if sKind (r / 2) = 2 then resp (circ (sLeft (r / 2 * 2) 0)) (sLeft (r / 2 * 2) 1) 0
    else if sVar ≤ r / 2 then Vars.ξ (sLeft (r / 2 * 2) 0) else 0)) * one (sTr r)
termination_by r
decreasing_by all_goals omega

lemma mat_const (V V') (h : r / 2 < sVar) : @mat V r = @mat V' r := by
  induction r using Nat.strong_induction_on with | _ r ih => ?_
  --> ih : ∀ m < r, m / 2 < sVar → mat m = mat m
  replace ih (u) (k : u / 2 < r / 2) := ih u (by omega) (by omega)
  --> ih : ∀ (u : ℕ), u / 2 < r / 2 → mat u = mat u
  rw [@mat.eq_1 V, mat]
  simp +contextual only [h.not_ge, ih, if_false]

lemma Fit.mul [Ok] (h : Fit s m n) : pr m * symb s * pr n = pr m * symb s := by
  ext x y
  --> x y : Fin big  ⊢ (pr m * symb s * pr n) x y = (pr m * symb s) x y
  have := h.le
  --> this : (if s % 4 < 2 then m else eCols (s / 4)) ≤ n
  have := Ok.supp (s / 4) x y
  --> this : eX (s / 4) ↑x ↑y ≠ 0 → ↑x < eRows (s / 4) ∧ ↑y < eCols (s / 4)
  by_cases k : s = 0 <;> simp [pr, symb, wire, k, diagonal_apply, Matrix.one_apply] <;> grind

variable [Vars]

@[simp] theorem mat_tr (r) : mat (sTr r) = (mat r)ᵀ := by
  induction r using Nat.strong_induction_on with | _ r ih => ?_
  --> ih : ∀ m < r, mat (sTr m) = (mat m)ᵀ
  replace ih (u) (k : u / 2 < r / 2) := ih u (by omega)
  --> ih : ∀ (u : ℕ), u / 2 < r / 2 → mat (sTr u) = (mat u)ᵀ
  rw [mat, mat]
  simp +contextual only [transpose_mul, one_tr, sTr_sTr, sTr_div, sCoef_sTr, sRight, Matrix.mul_assoc, apply_ite transpose,
    dite_eq_ite, transpose_sum, transpose_smul, transpose_zero, transpose_transpose, entry, turn_tr, ih, and_comm]

@[simp] lemma one_mat (r) : one r * mat r = mat r := by rw [mat]; simp only [← mul_assoc, one_one]
@[simp] lemma mat_one (r) : mat r * one (sTr r) = mat r := by rw [mat]; simp only [mul_assoc, one_one]

theorem IsSum.mat (h : IsSum r n) : mat r = ∑ t ∈ range n, sCoef r t • (mat (sLeft r t) * mat (sRight r t)) := by
  rw [Sym.mat, if_pos h.kind, h.deg, Finset.mul_sum, Finset.sum_mul]
  --> ⊢ ∑ i ∈ range n, (one r * if x : sLeft r i / 2 < r / 2 ∧ sRight r i / 2 < r / 2 then sCoef r i • (Sym.mat (sLeft r i) * Sym.mat (sRight r i)) else 0) * one (sTr r) = …
  refine sum_congr rfl fun t ht => ?_
  --> t : ℕ;  ht : t ∈ range n
  --> ⊢ (one r * if x : sLeft r t / 2 < r / 2 ∧ sRight r t / 2 < r / 2 then … else 0) * one (sTr r) = sCoef r t • (Sym.mat (sLeft r t) * Sym.mat (sRight r t))
  have k := h.typed t (mem_range.1 ht)
  --> k : Typed r (sLeft r t) (sRight r t)
  rw [dif_pos k.lt, ← one_congr k.l, ← one_congr k.r, mul_smul_comm, ← mul_assoc, one_mat, smul_mul_assoc, mul_assoc, mat_one]

theorem IsMul.mat (h : IsMul r u v) : mat r = mat u * mat v := by simp [h.sum.mat, h.term.eq]

lemma IsTerm.typed {c} (h : IsTerm r t c u v) (k : IsSum r n) (ht : t < n := by decide) : Typed r u v := by
  simpa only [h.eq] using k.typed t ht

lemma IsMul.typed (h : IsMul r u v) : Typed r u v := h.term.typed h.sum

theorem IsConj.mat (h : IsConj r u m) : mat r = mat u * mat m * (mat u)ᵀ := by rw [h.l.mat, h.r.mat, mat_tr, mul_assoc]

theorem IsSlab.mat (h : IsSlab r j i n) : mat r = one r * resp (circ j) i 0 * one (sTr r) := by
  obtain ⟨a, b, c, d⟩ := h.eq
  --> a : sKind (r / 2) = 2;  b : r % 2 = 0;  c : sLeft r 1 = i;  d : ∀ k < 4, eJob (sLeft r 0) k = eJob j k
  have : circ (sLeft r 0) = circ j := by unfold circ sJDim sJDeg sJWire; simp [d]
  rw [Sym.mat]; simp [a, b, c, turn, show r / 2 * 2 = r by omega, this]

variable [Ok]

theorem IsShift.mat (h : IsShift r i n) : mat r = one r * ∑ t ∈ range n, (sel (i + t))ᵀ * (sel t * one (sTr r)) := by
  rw [Sym.mat]
  simp [h.eq, sum_range, h.at, sCoef, Ok.static.one, entry, turn, Matrix.mul_assoc, Finset.sum_mul]

lemma isId (r) : IsId (sId r) (sSp r) := Ok.static.id _ (Nat.lt_succ_of_le (min_le_right ..))

@[simp] theorem mat_id (r) : mat (sId r) = one r := by
  have h := isId r
  --> h : IsId (sId r) (sSp r)
  simp [h.shift.mat, one_congr h.sp.1, one_congr h.sp.2, sRows_congr h.sp.1, one_eq]

theorem LeafOk.mat (h : LeafOk r) (hi : i < sRows r) : sel i * mat r = ∑ t ∈ range (sCnt r i),
    sCoef r (sIdx r i t) • (pr (sDim r i) * symb (sSym r (sIdx r i t)) * sel (sLeft (sTr r) (sIdx r i t)) * one (sTr r)) := by
  rw [Sym.mat, ← Matrix.mul_assoc, ← Matrix.mul_assoc, sel_one]
  simp [h.kind, Matrix.mul_sum, Matrix.sum_mul, Matrix.mul_assoc, sel_sel (row_lt hi), apply_ite fun M : Row => pr (sDim r i) * M, ← sum_filter]
  --> ⊢ ∑ x ∈ range (sDeg (r / 2)) with sLeft r x = i, sCoef r x • (pr (sDim r i) * (Sym.entry r x * (sel (sLeft (sTr r) x) * one (sTr r)))) = ∑ x ∈ range (sCnt r i), sCoef r (sIdx r i x) • (pr (sDim r i) * (symb (sSym r (sIdx r i x)) * (sel (sLeft (sTr r) (sIdx r i x)) * one (sTr r))))
  have a := h.pos
  --> a : ∀ k < sDeg (r / 2), sPos r k < sCnt r (sLeft r k) ∧ sIdx r (sLeft r k) (sPos r k) = k
  have b := (h.entry · · · · |>.idx)
  --> b : ∀ x1 < sRows r, ∀ x3 < sCnt r x1, sIdx r x1 x3 < sDeg (r / 2) ∧ sLeft r (sIdx r x1 x3) = x1 ∧ sPos r (sIdx r x1 x3) = x3
  refine (sum_nbij' (sIdx r i) (sPos r) (by grind) (by grind) (by grind) (by grind) fun t ht => ?_).symm
  --> t : ℕ;  ht : t ∈ range (sCnt r i)
  --> ⊢ sCoef r (sIdx r i t) • (pr (sDim r i) * (symb (sSym r (sIdx r i t)) * (sel (sLeft (sTr r) (sIdx r i t)) * one (sTr r)))) = sCoef r (sIdx r i t) • (pr (sDim r i) * (Sym.entry r (sIdx r i t) * (sel (sLeft (sTr r) (sIdx r i t)) * one (sTr r))))
  have := h.blk _ (b i hi t (mem_range.1 ht)).1
  --> this : sBlk (r / 2) (sIdx r i t) = 0 ∨ sBlk (r / 2) (sIdx r i t) / 2 < eNB ∧ eTr (sBlk (r / 2) (sIdx r i t) / 2) ≠ 0
  congr 3
  --> ⊢ symb (sSym r (sIdx r i t)) = Sym.entry r (sIdx r i t)
  unfold sSym Sym.entry turn
  split_ifs with k <;> simp [k] at this <;> simp [symb, wire, Nat.mul_add_div, Ok.tr, this]
  --> k : ¬sBlk (r / 2) (sIdx r i t) = 0;  h✝ : ¬(r + sBlk (r / 2) (sIdx r i t)) % 2 = 0
  --> this : sBlk (r / 2) (sIdx r i t) / 2 < eNB ∧ ¬eTr (sBlk (r / 2) (sIdx r i t) / 2) = 0
  --> ⊢ (of fun x y => eX (sBlk (r / 2) (sIdx r i t) / 2) ↑y ↑x) = (of fun x y => eX (sBlk (r / 2) (sIdx r i t) / 2) ↑x ↑y)ᵀ
  rfl

end
end Poly.Sym
end

section -- Sym.Eval
/-! The random substitution test proves the claimed identities between registers. -/

namespace Poly.Sym
open Numerics Finset Matrix Poly.Rand Chance
noncomputable section

@[simp] lemma cast_sPow (x n p) : (sPow n x p : ZMod p) = x ^ n := by
  fun_induction sPow with
  --> ⊢ ↑1 = ↑x✝ ^ 0
  | case1 => simp
  --> h : ¬n = 0;  ih : ↑(sPow (n / 2) (x * x % p) p) = ↑(x * x % p) ^ (n / 2)
  --> ⊢ ↑(sPow (n / 2) (x * x % p) p * x ^ (n % 2) % p) = ↑x ^ n
  | case2 n x h ih => simp [ih, mul_pow, ← pow_add, ← two_mul, Nat.div_add_mod]

def digits (i : ℕ) : ℕ → ℤ
  | 0 => 0
  | n + 1 => sByte i - 256 * digits (i + 1) n

lemma sVal_eq (i n) : sVal n i = digits i n := by
  induction n generalizing i <;> rw [sVal] <;> simp [digits, *]

lemma cast_sRes {p} (h : 256 ≤ p) (i n) : (sRes n i p : ZMod p) = digits i n := by
  induction n generalizing i <;> rw [sRes] <;> simp [digits, sub_eq_add_neg, *]

lemma sPrime_injective (lo) : (sPrime lo).Injective := fun a b h => by unfold sPrime at h; /-> h : lo + 1 + 336 * a + sSeek (lo + 1 + 336 * a) 335 % 336 = lo + 1 + 336 * b + sSeek (lo + 1 + 336 * b) 335 % 336  ⊢ a = b -/ omega

lemma sPrime_mem (lo i) : lo < sPrime lo i ∧ sPrime lo i ≤ lo + 336 * (i + 1) := by unfold sPrime; /-> ⊢ lo < lo + 1 + 336 * i + sSeek (lo + 1 + 336 * i) 335 % 336 ∧ lo + 1 + 336 * i + sSeek (lo + 1 + 336 * i) 335 % 336 ≤ lo + 336 * (i + 1) -/ omega

lemma prime_of_sFactors {p} (h : sFactors p = 0) (h1 : 2 ≤ p) (h2 : p < 65536 * 65536) : p.Prime := by
  refine Nat.prime_def_le_sqrt.2 ⟨h1, fun m a b c => ?_⟩
  --> m : ℕ;  a : 2 ≤ m;  b : m ≤ p.sqrt;  c : m ∣ p  ⊢ False
  have := Nat.sqrt_lt.2 h2
  --> this : p.sqrt < 65536
  rw [sFactors, sum_eq_zero_iff] at h
  --> h : ∀ i ∈ range 65534, 1 - p % (i + 2) = 0
  simpa [a, Nat.mod_eq_zero_of_dvd c] using h (m - 2) (mem_range.2 (by omega))

def modulus (d : Draw) : ℕ := sPrime 2147483648 (randint d 0 6391320)

def scalar (d : Draw) (c : ℕ) : ℕ :=
  let p := modulus d
  sRes (sCLen c) (sCAt c) p * sPow (p - 2) (sPow (sCExp c) 2 p * (sCDen c % p) % p) p % p

def heap (d : Draw) : ℕ → ℕ := sTrial.H d (modulus d) (scalar d) fun g s => randint (part d g) s 6391320

abbrev Within (v i e : ℕ) : Prop := i < sWidth v ∧ sLo v ≤ e ∧ e ≤ sHi v

lemma Within.lt {v i e} (h : Within v i e) : sWidth v * (e - sLo v) + i < sCells v :=
  (Nat.add_lt_add_left h.1 _).trans_le (Nat.mul_le_mul_left _ (show e - sLo v + 1 ≤ _ by omega))

def cell (v i : ℕ) (d : Draw) (e : ℕ) : ℕ := if Within v i e then heap d (sOff v + (sWidth v * (e - sLo v) + i)) else 0

@[irreducible] def power (n : ℕ) : ℕ := 2 ^ n

def ctx : Ctx where
  Q := power 1024 * sQ
  K := 6391320
  prime := sPrime 2147483648
  good d := ∀ c < sNC, scalar d c * sPow (sCExp c) 2 (modulus d) % modulus d * (sCDen c % modulus d) % modulus d =
    sRes (sCLen c) (sCAt c) (modulus d)

lemma cast_mod (d a) : ((a % modulus d : ℕ) : ZMod (ctx.p d)) = a := ZMod.natCast_mod ..

variable [Vars] {a b c i j k m n op r s u v w x y : ℕ} {M : Mat} {f : ℕ → Mat}

def aux (m i : ℕ) : Mat :=
  if m = 0 then (sel 0)ᵀ * sel i else if m = 1 then (sel i)ᵀ * sel 0 else (sel 0)ᵀ * sel i * mat (m - 2)

def valn (s : ℕ) : Mat :=
  if s = 0 then 1 else if s % 4 = 0 then aux ((s / 4 - 1) / 1024) ((s / 4 - 1) % 1024) else (sel 0)ᵀ * symb s * sel 0

lemma valn_aux (h : i < sRows r) (m) : valn (sAux m i) = aux m i := by
  have := sRows_lt r
  --> this : sRows r < 1024
  rw [valn, sAux, if_neg (by omega), if_pos (by omega)]; /-> ⊢ aux (((4 * (1024 * m + i) + 4) / 4 - 1) / 1024) (((4 * (1024 * m + i) + 4) / 4 - 1) % 1024) = aux m i -/ congr 1 <;> omega

@[simp] lemma sel_zero (X : Row) : sel 0 * ((sel 0)ᵀ * X) = X := sel_sel (lt_big (by simp)) ..

@[simp] lemma valn_zero : valn 0 = 1 := rfl

def act (op : ℕ) (f : ℕ → Mat) (i : ℕ) : Mat := ∑ k ∈ range (sWords op (sRow op i) (sStart (sRow op i))),
  let w := sWord op i (sStart (sRow op i)) k; sC (sTimes w) • (valn (sVia w) * f (sCol w))

def val (a i : ℕ) : Mat := if i < sWidth (sSpan a) then if a = 0 then valn (sAux 0 i) else
  ∑ t ∈ range (sFan a), sC (sBy (sLink a t)) • act (sOp (sLink a t)) (fun j => if _ : sSrc (sLink a t) < a then val (sSrc (sLink a t)) j else 0) i else 0
termination_by a

lemma word_eq (h : i < 1024) (s) (e : w = i + 67108864 * s) : sCol w = i ∧ sTimes w = 0 ∧ sVia w = s := by
  rw [sCol, sTimes, sVia, ← Nat.mod_mul_right_div_self, show w % _ = i by omega]; /-> ⊢ i = i ∧ w % (1024 * 65536) / 1024 = 0 ∧ w / 67108864 = s -/ omega

variable [Ok]

@[simp] lemma sC_zero : sC 0 = 1 := Ok.static.one

lemma IsNode.val (h : IsNode a n m) (hi : i < n) :
    val a i = ∑ t ∈ range m, sC (sBy (sLink a t)) • act (sOp (sLink a t)) (val (sSrc (sLink a t))) i := by
  rw [Sym.val, h.eq.1, if_pos hi, if_neg h.lt.1, ← h.eq.2]
  --> ⊢ ∑ t ∈ range (sFan a), sC (sBy (sLink a t)) • act (sOp (sLink a t)) (fun j => if x : sSrc (sLink a t) < a then Sym.val (sSrc (sLink a t)) j else 0) i = ∑ t ∈ range (sFan a), …
  exact sum_congr rfl fun t ht => by simp only [dif_pos (((if_neg h.lt.1).mp (Ok.static.node a h.lt.2).1.links).2 t (mem_range.1 ht)).lt]

lemma LinkOk.leafOk (h : LinkOk a v w op u) (k : op % 8 = 1) : LeafOk (op / 8) :=
  have a := h.leaf.neg_resolve_left k; (Ok.static.leaf _ a.1).neg_resolve_left a.2.1

lemma LinkOk.word (h : LinkOk a v w op u) (hi : i < sWidth v) (hk : k < sWords op (sRow op i) (sStart (sRow op i))) :
    k < 1024 ∧ WordOk (sWord op i (sStart (sRow op i)) k) (sOpGrade op) := by
  by_cases e : op % 8 = 1 <;> simp only [sWords, sRow, sWord, sOpGrade, e, if_true, if_false] at hk ⊢
  --> e : op % 8 = 1;  hk : k < sStart (sLine (op / 8) + i + 1) - sStart (sLine (op / 8) + i)
  --> ⊢ k < 1024 ∧ WordOk (sEntry (sStart (sLine (op / 8) + i) + k)) (sGrade (op / 8 / 2))
  · exact ((h.leafOk e).entry i (hi.trans_le (h.leaf.neg_resolve_left e).2.2) k hk).word
  --> e : ¬op % 8 = 1
  --> hk : k < if op % 8 = 5 then op / 8 % 1024 else if op % 8 = 2 ∧ i ≠ op / 8 then 0 else 1
  --> ⊢ k < 1024 ∧ WordOk (if op % 8 = 0 then i + 67108864 * (op / 8) else if op % 8 = 5 then k + 67108864 * sAux 1 k else if op % 8 = 3 ∨ op % 8 = 7 then 67108864 * sAux (op / 8 + 2) i else if op % 8 = 4 then op / 8 % 1024 else 0) (2 * if op % 8 = 0 then min (op / 8) 1 else op % 2)
  have := h.co
  --> this : sBy w < sNC
  have a : k < 1024 := by split_ifs at hk <;> omega
  have b := word_eq (hi.trans (Nat.mod_lt _ a.pos)) (op / 8) rfl
  --> b : sCol (i + 67108864 * (op / 8)) = i ∧ sTimes (i + 67108864 * (op / 8)) = 0 ∧ sVia (i + 67108864 * (op / 8)) = op / 8
  refine ⟨a, if_pos ?_⟩
  clear hk
  split_ifs <;> simp [this.pos, b, word_eq a _ rfl, word_eq a.pos _ (zero_add _).symm, word_eq (w := 0) a.pos 0 rfl,
    word_eq (w := op / 8 % 1024) (Nat.mod_lt _ a.pos) 0 rfl, sAux] <;> omega

lemma q_pos : 0 < ctx.Q := Nat.mul_pos (by decide +kernel) Ok.static.q.1

lemma q_le : ctx.Q * power 512 ≤ power 1599 :=
  (Nat.mul_le_mul_right _ (Nat.mul_le_mul_left _ Ok.static.q.2)).trans (by decide +kernel)

lemma q_le' : ctx.Q ≤ 65536 * power 1599 := (Nat.le_mul_of_pos_right _ (by decide +kernel)).trans (q_le.trans (by omega))

lemma coef (hc : c < sNC) : ∃ Z : ℤ, ctx.Q * sC c = Z ∧ Z.natAbs ≤ power 1599 ∧
    ∀ d, ctx.good d → (ctx.Q * scalar d c : ZMod (ctx.p d)) = Z := by
  have h := Ok.static.co c hc
  --> h : CoOk c
  obtain ⟨k, hk⟩ : 2 ^ sCExp c * sCDen c ∣ ctx.Q := mul_dvd_mul ((pow_dvd_pow 2 h.exp).trans (power.eq_1 1024).symm.dvd) (Nat.dvd_of_mod_eq_zero h.den)
  have : sCDen c ≠ 0 := fun h => q_pos.ne' (by simp [hk, h])
  have e : ctx.Q * sC c = (k * digits (sCAt c) (sCLen c) : ℤ) := by rw [hk, sC, sVal_eq]; push_cast; /-> ⊢ 2 ^ sCExp c * ↑(sCDen c) * ↑k * (↑(digits (sCAt c) (sCLen c)) / (2 ^ sCExp c * ↑(sCDen c))) = ↑k * ↑(digits (sCAt c) (sCLen c)) -/ field
  refine ⟨_, e, le_trans ?_ q_le, fun d hd => ?_⟩
  --> ⊢ (↑k * digits (sCAt c) (sCLen c)).natAbs ≤ ctx.Q * power 512
  · have := h.abs
    --> this : |sC c| ≤ 2 ^ 512
    generalize 512 = n at *
    --> n : ℕ;  this : |sC c| ≤ 2 ^ n  ⊢ (↑k * digits (sCAt c) (sCLen c)).natAbs ≤ ctx.Q * power n
    rw [← Nat.cast_le (α := ℝ), Nat.cast_natAbs, Int.cast_abs, ← e]
    --> ⊢ |↑ctx.Q * sC c| ≤ ↑(ctx.Q * power n)
    grw [abs_mul, this]; /-> ⊢ |↑ctx.Q| * 2 ^ n ≤ ↑(ctx.Q * power n) -/ simp [power]
  --> d : Draw;  hd : ctx.good d  ⊢ ↑ctx.Q * ↑(scalar d c) = ↑(↑k * digits (sCAt c) (sCLen c))
  · have := congrArg (Nat.cast (R := ZMod (ctx.p d))) (hd c hc)
    --> this : ↑(scalar d c * sPow (sCExp c) 2 (modulus d) % modulus d * (sCDen c % modulus d) % modulus d) = ↑(sRes (sCLen c) (sCAt c) (modulus d))
    simp [show modulus d = ctx.p d from rfl, cast_sRes (p := ctx.p d) (le_trans (by simp) (sPrime_mem ..).1.le)] at this
    --> this : ↑(scalar d c) * 2 ^ sCExp c * ↑(sCDen c) = ↑(digits (sCAt c) (sCLen c))
    push_cast [hk, ← this]; /-> ⊢ 2 ^ sCExp c * ↑(sCDen c) * ↑k * ↑(scalar d c) = ↑k * (↑(scalar d c) * 2 ^ sCExp c * ↑(sCDen c)) -/ ring

def Tracks (h : ℕ) := Rel valn ctx h ((65536 * power 1599) ^ h)

lemma Tracks.term {S S' t} (h : Tracks m S M t) (s) (le : m ≤ n) (hc : c < sNC) (hS : ∀ e, S e → S' (min s 1 + e)) :
    Rel valn ctx (n + 1) (power 1599 * (65536 * power 1599) ^ n) S' (sC c • (valn s * M))
      fun d e => scalar d c * if s = 0 then t d e else if e = 0 then 0 else randint (part d e) s 6391320 * t d (e - 1) := by
  obtain ⟨Z, a, b, c⟩ := coef hc
  --> hc : c✝ < sNC;  Z : ℤ;  a : ↑ctx.Q * sC c✝ = ↑Z;  b : Z.natAbs ≤ power 1599
  --> c : ∀ (d : Draw), ctx.good d → ↑ctx.Q * ↑(scalar d c✝) = ↑Z
  --> ⊢ Rel valn ctx (n + 1) … S' (sC c✝ • (valn s * M)) fun d e => scalar d c✝ * …
  obtain ⟨j, rfl⟩ := Nat.exists_eq_add_of_le le
  --> j : ℕ;  le : m ≤ m + j
  --> ⊢ Rel valn ctx (m + j + 1) (power 1599 * (65536 * power 1599) ^ (m + j)) S' (sC c✝ • (valn s * M)) …
  refine (h.step s j valn_zero a c hS).mono ?_
  --> ⊢ ctx.Q ^ j * Z.natAbs * (65536 * power 1599) ^ m ≤ power 1599 * (65536 * power 1599) ^ (m + j)
  grw [q_le', b]
  --> ⊢ (65536 * power 1599) ^ j * power 1599 * (65536 * power 1599) ^ m ≤ power 1599 * (65536 * power 1599) ^ (m + j)
  exact le_of_eq (by ring)

lemma Tracks.sum {S} {t : ℕ → _} (le : m ≤ 65536) (h : ∀ k < m, Rel valn ctx (n + 1) (power 1599 * (65536 * power 1599) ^ n) S (f k) (t k)) :
    Tracks (n + 1) S (∑ k ∈ range m, f k) fun d e => ∑ k ∈ range m, t k d e :=
  (Rel.sum h).mono (by grw [le, pow_succ', mul_assoc])

theorem tracks (ha : a < sNNode) (i) : Tracks (sH a) (Within (sSpan a) i) (val a i) (cell (sSpan a) i) := by
  induction a using Nat.strong_induction_on generalizing i with | _ a ih => ?_
  --> ih : ∀ m < a, m < sNNode → ∀ (i : ℕ), Tracks (sH m) (Within (sSpan m) i) (val m i) (cell (sSpan m) i)
  have h := (Ok.static.node a ha).1
  --> h : NodeOk a (sSpan a)
  have l := h.links
  --> l : if a = 0 then sLo (sSpan a) = 1 ∧ sHi (sSpan a) = 1 else sFan a < 65536 ∧ ∀ t < sFan a, LinkOk a (sSpan a) (sLink a t) (sOp (sLink a t)) (sSpan (sSrc (sLink a t)))
  obtain ⟨n, hn⟩ := Nat.exists_eq_add_of_le' h.h.1
  --> n : ℕ;  hn : sH a = n + 2
  rw [hn]
  --> ⊢ Tracks (n + 2) (Within (sSpan a) i) (val a i) (cell (sSpan a) i)
  by_cases hi : i < sWidth (sSpan a); swap
  --> hi : ¬i < sWidth (sSpan a)
  · rw [val, if_neg hi]
    --> ⊢ Tracks (n + 2) (Within (sSpan a) i) 0 (cell (sSpan a) i)
    exact Rel.congr (by simp [hi]) (Tracks.sum (m := 0) (f := 0) (t := 0) (by simp) nofun)
  --> hi : i < sWidth (sSpan a)
  split_ifs at l with k
  --> k : a = 0;  l : sLo (sSpan a) = 1 ∧ sHi (sSpan a) = 1
  · have := Rel.one.step (Γ := ctx) (S' := Within (sSpan a) i) (c := 1) (y := 1) (Z := ctx.Q) (sAux 0 i) (n + 1) valn_zero
      (by simp) (by simp) (by simp [Within, l, hi, sAux])
    --> this : Rel valn ctx (0 + (n + 1) + 1) (ctx.Q ^ (n + 1) * (↑ctx.Q).natAbs * 1) (Within (sSpan a) i) (1 • (valn (sAux 0 i) * 1)) fun d e => 1 d * if sAux 0 i = 0 then if 0 = e then 1 else 0 else if e = 0 then 0 else randint (part d e) (sAux 0 i) ctx.K * if 0 = e - 1 then 1 else 0
    rw [one_smul, mul_one (valn _), zero_add] at this
    --> this : Rel valn ctx (n + 1 + 1) … (Within (sSpan a) i) (valn (sAux 0 i)) …
    rw [val, if_pos hi, if_pos k]
    --> ⊢ Tracks (n + 2) (Within (sSpan a) i) (valn (sAux 0 i)) (cell (sSpan a) i)
    refine (this.mono ?_).congr fun d e he => ?_
    --> ⊢ ctx.Q ^ (n + 1) * (↑ctx.Q).natAbs * 1 ≤ (65536 * power 1599) ^ (n + 2)
    · grw [pow_succ _ (n + 1), ← q_le']; /-> ⊢ ctx.Q ^ (n + 1) * (↑ctx.Q).natAbs * 1 ≤ ctx.Q ^ (n + 1) * ctx.Q -/ simp
    --> d : Draw;  e : ℕ;  he : Within (sSpan a) i e
    --> ⊢ ↑(heap d (sOff (sSpan a) + (sWidth (sSpan a) * (e - sLo (sSpan a)) + i))) = ↑(1 d * if sAux 0 i = 0 then if 0 = e then 1 else 0 else if e = 0 then 0 else randint (part d e) (sAux 0 i) ctx.K * if 0 = e - 1 then 1 else 0)
    · rw [heap, sTrial.H]
      simp only [h.own _ he.lt, if_pos k]
      --> ⊢ ↑(randint (part d 1) (sAux 0 ((sOff (sSpan a) + … - sOff (sSpan a)) % sWidth (sSpan a))) 6391320) = …
      simp [show e = 1 by omega, sAux, Nat.mod_eq_of_lt hi]; /-> ⊢ ↑(randint (part d 1) (4 * i + 4) 6391320) = ↑(randint (part d 1) (4 * i + 4) ctx.K) -/ rfl
  --> k : ¬a = 0
  --> l : sFan a < 65536 ∧ ∀ t < sFan a, LinkOk a (sSpan a) (sLink a t) (sOp (sLink a t)) (sSpan (sSrc (sLink a t)))
  rw [IsNode.val (if_pos ⟨⟨k, ha⟩, rfl, rfl⟩) hi]
  --> ⊢ Tracks (n + 2) (Within (sSpan a) i) (∑ t ∈ range (sFan a), sC (sBy (sLink a t)) • act (sOp (sLink a t)) (val (sSrc (sLink a t))) i) (cell (sSpan a) i)
  refine Rel.congr (fun d e he => ?_) (Tracks.sum (t := fun t d e =>
    let op := sOp (sLink a t); let y := sRow op i
    scalar d (sBy (sLink a t)) * ∑ k ∈ range (sWords op y (sStart y)),
      let w := sWord op i (sStart y) k; let x := cell (sSpan (sSrc (sLink a t))) (sCol w) d
      scalar d (sTimes w) * if sVia w = 0 then x e else if e = 0 then 0 else randint (part d e) (sVia w) 6391320 * x (e - 1))
    l.1.le fun t ht => ?_)
  swap
  --> t : ℕ;  ht : t < sFan a  ⊢ (long)
  · replace l := l.2 t ht
    --> l : LinkOk a (sSpan a) (sLink a t) (sOp (sLink a t)) (sSpan (sSrc (sLink a t)))  ⊢ (long)
    rw [← one_mul (act _ _ i)]
    exact (Tracks.sum (not_lt.1 fun h => by simpa using (l.word hi h).1) fun k hk =>
      (ih _ l.lt (l.lt.trans ha) _).term _ (by have := l.le; omega) (l.word hi hk).2.co
        (S' := Within (sSpan a) i) (by have := l.deg; have := (l.word hi hk).2.deg; unfold Within; omega)).term 0 le_rfl l.co (by simp)
  --> d : Draw;  e : ℕ;  he : Within (sSpan a) i e  ⊢ (long)
  have times (c h) : ((if h = 0 then 0 else c * (h % modulus d) % modulus d : ℕ) : ZMod (ctx.p d)) = c * h := by
    split <;> simp [cast_mod, *]
  rw [heap, sTrial.H, ← heap]
  simp only [h.own _ he.lt, if_neg k, Nat.add_sub_cancel_left, Nat.mul_add_div hi.pos, Nat.mul_add_mod, Nat.div_eq_of_lt hi, Nat.mod_eq_of_lt hi,
    add_zero, Nat.add_sub_cancel' he.2.1, cast_mod, Nat.cast_sum, Nat.cast_mul, times, ← sLink.eq_1]
  refine sum_congr rfl fun t ht => congrArg _ (sum_congr rfl fun k _ => congrArg _ ?_)
  --> t : ℕ;  ht : t ∈ range (sFan a);  k : ℕ
  --> x✝ : k ∈ range (sWords (sOp (sLink a t)) (sRow (sOp (sLink a t)) i) (sStart (sRow (sOp (sLink a t)) i)))
  --> ⊢ (long)
  have := (l.2 t (mem_range.1 ht)).le.1
  --> this : sOff (sSpan (sSrc (sLink a t))) + sCells (sSpan (sSrc (sLink a t))) ≤ sOff (sSpan a)  ⊢ (long)
  generalize sSpan (sSrc _) = v, sVia _ = s, sCol _ = j at this ⊢
  --> v s j : ℕ;  this : sOff v + sCells v ≤ sOff (sSpan a)  ⊢ (long)
  replace this (g x) : (if j < sWidth v ∧ sLo v ≤ g ∧ g ≤ sHi v then if sOff v + (sWidth v * (g - sLo v) + j) < sOff (sSpan a) + x then _ else 0 else 0) =
    cell v j d g := ite_congr rfl (fun k => if_pos (by have := Within.lt k; omega)) fun _ => rfl
  --> this : ∀ (g x : ℕ), (if j < sWidth v ∧ sLo v ≤ g ∧ g ≤ sHi v then if sOff v + (sWidth v * (g - sLo v) + j) < sOff (sSpan a) + x then heap d (sOff v + (sWidth v * (g - sLo v) + j)) else 0 else 0) = cell v j d g
  --> ⊢ (long)
  simp only [this]
  --> ⊢ ↑(if cell v j d (e - min s 1) = 0 ∨ s = 0 then cell v j d (e - min s 1) else if e = 0 then 0 else (if e < 32 ∧ s < 8200 then randint (part d e) s 6391320 else randint (part d e) s 6391320) * cell v j d (e - min s 1)) = ↑(if s = 0 then cell v j d e else if e = 0 then 0 else randint (part d e) s 6391320 * cell v j d (e - 1))
  clear * -
  cases s <;> simp +contextual

/-- The `f i` hold the blocks of `M`, in the row space of `r`. -/
def Holds (f : ℕ → Mat) (r : ℕ) (M : Mat) : Prop := ∀ i < sRows r, pr (sDim r i) * (sel 0 * f i) = sel i * (one r * M)

lemma Holds.all (h : Holds f r M) (i) : pr (sDim r i) * (sel 0 * f i) = sel i * (one r * M) :=
  (lt_or_ge ..).elim (h i) fun k => by simp [← Matrix.mul_assoc, sel_one, sDim_zero k]

lemma Holds.congr (h : Holds f u M) (e : sSp v = sSp u) : Holds f v M := by
  rwa [Holds, one_congr e, sDim_congr e, sRows_congr e]

lemma Fit.valn (h : Fit s m n) (k : s % 4 = 0 → s = 0) (M : Mat) :
    pr m * (sel 0 * (valn s * M)) = pr m * symb s * (pr n * (sel 0 * M)) := by
  rw [← Matrix.mul_assoc (_ * _), h.mul]
  --> ⊢ pr m * (sel 0 * (Sym.valn s * M)) = pr m * symb s * (sel 0 * M)
  by_cases z : s = 0
  --> z : s = 0
  · simp [z, symb]
  --> z : ¬s = 0
  · simp [Sym.valn, z, mt k z, Matrix.mul_assoc]

lemma act_eq (hi : i < 1024) (r j) : act (8 * r) f i = valn r * f i ∧ (act (8 * r + 2) f j = if j = r then f 0 else 0) ∧
    act (8 * r + 3) f j = valn (sAux (r + 2) j) * f 0 ∧ act (8 * i + 4) f j = f i ∧ act (8 * i + 5) f j = ∑ k ∈ range i, valn (sAux 1 k) * f k := by
  simp [act, sWords, sWord, sRow, Nat.mul_add_div, Nat.mod_eq_of_lt hi, word_eq hi _ rfl, word_eq hi.pos _ (zero_add _).symm,
    word_eq (w := 0) hi.pos 0 rfl, word_eq (w := i) hi 0 rfl]
  --> ⊢ ∑ x ∈ range i, sC (sTimes (x + 67108864 * sAux 1 x)) • (valn (sVia (x + 67108864 * sAux 1 x)) * f (sCol (x + 67108864 * sAux 1 x))) = …
  exact sum_congr rfl fun k h => by simp [word_eq ((mem_range.1 h).trans hi) _ rfl]

lemma Applies.holds (h : Applies op b r x) (l : LinkOk a v w op u) (H : Holds (val x) (sTr r) M) : Holds (act op (val b)) r (mat r * M) := by
  intro i hi
  --> i : ℕ;  hi : i < sRows r
  --> ⊢ pr (sDim r i) * (sel 0 * act op (val b) i) = sel i * (one r * (mat r * M))
  rw [← mul_assoc, one_mat]
  --> ⊢ pr (sDim r i) * (sel 0 * act op (val b) i) = sel i * (mat r * M)
  obtain ⟨rfl, rfl⟩ | ⟨rfl, n, k⟩ := h.why
  --> l : LinkOk a v w (8 * r + 1) u;  H : Holds (val b) (sTr r) M;  h : Applies (8 * r + 1) b r b
  --> ⊢ pr (sDim r i) * (sel 0 * act (8 * r + 1) (val b) i) = sel i * (mat r * M)
  · have a : LeafOk r := by simpa [Nat.mul_add_div] using l.leafOk
    rw [← Matrix.mul_assoc (sel i), a.mat hi]
    --> ⊢ … = (∑ t ∈ range (sCnt r i), sCoef r (sIdx r i t) • (pr (sDim r i) * symb (sSym r (sIdx r i t)) * sel (sLeft (sTr r) (sIdx r i t)) * one (sTr r))) * M
    simp [act, sWords, sWord, sRow, Nat.mul_add_div, Matrix.mul_sum, Matrix.sum_mul]
    --> ⊢ ∑ x ∈ range (sStart (sLine r + i + 1) - sStart (sLine r + i)), sC (sTimes (sEntry (sStart (sLine r + i) + x))) • (pr (sDim r i) * (sel 0 * (valn (sVia (sEntry (sStart (sLine r + i) + x))) * val b (sCol (sEntry (sStart (sLine r + i) + x)))))) = ∑ x ∈ range (sCnt r i), sCoef r (sIdx r i x) • (pr (sDim r i) * symb (sSym r (sIdx r i x)) * sel (sLeft (sTr r) (sIdx r i x)) * one (sTr r) * M)
    refine sum_congr rfl fun t ht => ?_
    --> t : ℕ;  ht : t ∈ range (sCnt r i)
    --> ⊢ sC (sTimes (sEntry (sStart (sLine r + i) + t))) • (pr (sDim r i) * (sel 0 * (valn (sVia (sEntry (sStart (sLine r + i) + t))) * val b (sCol (sEntry (sStart (sLine r + i) + t)))))) = sCoef r (sIdx r i t) • (pr (sDim r i) * symb (sSym r (sIdx r i t)) * sel (sLeft (sTr r) (sIdx r i t)) * one (sTr r) * M)
    have b := a.entry i hi t (mem_range.1 ht)
    --> H : Holds (val b✝) (sTr r) M;  h : Applies (8 * r + 1) b✝ r b✝
    --> b : EntryOk r i t (sIdx r i t) (sEntry (sStart (sLine r + i) + t))
    --> ⊢ … • (pr (sDim r i) * (sel 0 * (… * val b✝ …))) = …
    simp only [b.eq, Matrix.mul_assoc]
    --> ⊢ sC (sCo (r / 2) (sIdx r i t)) • (pr (sDim r i) * (sel 0 * (valn (sSym r (sIdx r i t)) * val b✝ (sLeft (sTr r) (sIdx r i t))))) = sCoef r (sIdx r i t) • (pr (sDim r i) * (symb (sSym r (sIdx r i t)) * (sel (sLeft (sTr r) (sIdx r i t)) * (one (sTr r) * M))))
    rw [Fit.valn (by simpa only [b.idx] using a.fit _ b.idx.1) (by unfold sSym; split <;> omega), H.all, Matrix.mul_assoc, sCoef]
  --> h : Applies (8 * r + 3) b r x;  l : LinkOk a v w (8 * r + 3) u;  n : IsNode b 1 1
  --> k : IsLink (sLink b 0) 0 (8 * sRows (sTr r) + 5) x
  --> ⊢ pr (sDim r i) * (sel 0 * act (8 * r + 3) (val b) i) = sel i * (mat r * M)
  simp [(act_eq (sRows_lt r) r i).2.2.1, valn_aux hi, aux, Matrix.mul_assoc]
  --> ⊢ pr (sDim r i) * (sel i * (mat r * val b 0)) = sel i * (mat r * M)
  suffices one (sTr r) * val b 0 = one (sTr r) * M by
    --> this : one (sTr r) * val b 0 = one (sTr r) * M
    rw [← mat_one, mul_assoc, this]; /-> ⊢ pr (sDim r i) * (sel i * (mat r * (one (sTr r) * M))) = sel i * (mat r * one (sTr r) * M) -/ simp [← Matrix.mul_assoc (pr _), ← sel_one, Matrix.mul_assoc (sel i), ← mul_assoc]
  nth_rw 2 [← one_eq]
  --> ⊢ one (sTr r) * val b 0 = (∑ i ∈ range (sRows (sTr r)), (sel i)ᵀ * (sel i * one (sTr r))) * M
  simp [n.val one_pos, k.eq, act_eq (sRows_lt _) 0 0, Finset.mul_sum, Finset.sum_mul]
  --> ⊢ ∑ i ∈ range (sRows (sTr r)), one (sTr r) * (valn (sAux 1 i) * val x i) = ∑ i ∈ range (sRows (sTr r)), (sel i)ᵀ * (sel i * one (sTr r)) * M
  refine sum_congr rfl fun t ht => ?_
  --> t : ℕ;  ht : t ∈ range (sRows (sTr r))
  --> ⊢ one (sTr r) * (valn (sAux 1 t) * val x t) = (sel t)ᵀ * (sel t * one (sTr r)) * M
  simp [valn_aux (mem_range.1 ht), aux, Matrix.mul_assoc, ← H.all]
  --> ⊢ one (sTr r) * ((sel t)ᵀ * (sel 0 * val x t)) = (sel t)ᵀ * (pr (sDim (sTr r) t) * (sel 0 * val x t))
  simpa [Matrix.mul_assoc] using congr($(sel_one (sTr r) t)ᵀ * (sel 0 * val x t))

def node (j n : ℕ) : Row := pr (sJDim j n) * (of fun k y => (circ j).green eX n k y.1 y.2 : Row)

lemma node_eq (hj : j < eNJ) (hn : n < eJob j 1) : node j n = pr (sJDim j n) * sel n + ∑ t ∈ range (sJDeg j n),
    sC (sJCo (sJWire j n t)) • (pr (sJDim j n) * symb (sJSym (sJWire j n t)) * node j (n - sJWire j n t / 67108864)) := by
  ext x y
  --> x : Fin big;  y : Ix  ⊢ node j n x y = (pr (sJDim j n) * sel n + …) x y
  simp only [node, Matrix.add_apply, Matrix.sum_apply, Matrix.smul_apply, Matrix.mul_assoc, pr, diagonal_mul]
  split_ifs with hx; swap; /-> hx : ¬↑x < sJDim j n  ⊢ 0 * of (fun k y => (circ j).green eX n ↑k ↑y.1 ↑y.2) x y = 0 * sel n x y + ∑ x_1 ∈ range (sJDeg j n), sC (sJCo (sJWire j n x_1)) • (0 * (symb (sJSym (sJWire j n x_1)) * ((diagonal fun x => if ↑x < sJDim j (n - sJWire j n x_1 / 67108864) then 1 else 0) * of fun k y => (circ j).green eX (n - sJWire j n x_1 / 67108864) ↑k ↑y.1 ↑y.2)) x y) -/ simp
  --> hx : ↑x < sJDim j n
  --> ⊢ 1 * of (fun k y => (circ j).green eX n ↑k ↑y.1 ↑y.2) x y = 1 * sel n x y + ∑ x_1 ∈ range (sJDeg j n), sC (sJCo (sJWire j n x_1)) • (1 * (symb (sJSym (sJWire j n x_1)) * ((diagonal fun x => if ↑x < sJDim j (n - sJWire j n x_1 / 67108864) then 1 else 0) * of fun k y => (circ j).green eX (n - sJWire j n x_1 / 67108864) ↑k ↑y.1 ↑y.2)) x y)
  simp only [one_mul, of_apply, (Ok.wf j hj).green_eq hn hx]
  --> ⊢ (if n = ↑y.1 ∧ ↑x = ↑y.2 then 1 else 0) + (circ j).rhs eX (fun a b => (circ j).green eX a b ↑y.1 ↑y.2) n ↑x = sel n x y + ∑ x_1 ∈ range (sJDeg j n), sC (sJCo (sJWire j n x_1)) • …
  refine congrArg₂ _ (if_congr (by omega) rfl rfl) (sum_congr rfl fun t ht => ?_)
  --> t : ℕ;  ht : t ∈ range (sJDeg j n)
  --> ⊢ ∑ j_1 ∈ range ((circ j).dim ((circ j).src n t)), Engine.wire eX ((circ j).kind n t) ((circ j).blk n t) (↑x) j_1 * … ((circ j).src n t) j_1 = sC (sJCo (sJWire j n t)) • (symb (sJSym (sJWire j n t)) * ((diagonal fun x => if ↑x < sJDim j (n - sJWire j n t / 67108864) then 1 else 0) * of fun k y => (circ j).green eX (n - sJWire j n t / 67108864) ↑k ↑y.1 ↑y.2)) x y
  have := (Ok.static.wire j hj n hn t (mem_range.1 ht)).co
  --> this : sJWire j n t % 4 ≠ 0 ∨ sJWire j n t / 4 % 16777216 < eRows 0
  simp only [circ_kind, circ_blk, circ_src, circ_dim]
  --> ⊢ ∑ x_1 ∈ range (sJDim j (n - sJWire j n t / 67108864)), Engine.wire eX (sJWire j n t % 4) (sJWire j n t / 4 % 16777216) (↑x) x_1 * (circ j).green eX (n - sJWire j n t / 67108864) x_1 ↑y.1 ↑y.2 = …
  generalize sJWire j n t = w at *
  --> w : ℕ;  this : w % 4 ≠ 0 ∨ w / 4 % 16777216 < eRows 0
  --> ⊢ ∑ x_1 ∈ range (sJDim j (n - w / 67108864)), Engine.wire eX (w % 4) (w / 4 % 16777216) (↑x) x_1 * (circ j).green eX (n - w / 67108864) x_1 ↑y.1 ↑y.2 = sC (sJCo w) • (symb (sJSym w) * ((diagonal fun x => if ↑x < sJDim j (n - w / 67108864) then 1 else 0) * of fun k y => (circ j).green eX (n - w / 67108864) ↑k ↑y.1 ↑y.2)) x y
  generalize n - _ = s
  --> s : ℕ
  --> ⊢ ∑ x_1 ∈ range (sJDim j s), … * (circ j).green eX s x_1 ↑y.1 ↑y.2 = sC (sJCo w) • (symb (sJSym w) * ((diagonal fun x => if ↑x < sJDim j s then 1 else 0) * of fun k y => (circ j).green eX s ↑k ↑y.1 ↑y.2)) x y
  rw [Matrix.mul_apply, smul_sum]
  --> ⊢ … = ∑ x_1, sC (sJCo w) • (symb (sJSym w) x x_1 * … x_1 y)
  refine Eq.trans (sum_congr rfl fun _ h => by simp [mem_range.1 h]) <| (sum_big (n := sJDim j s) (Nat.mod_lt _ (by simp))
    (fun k => Engine.wire eX (w % 4) (w / 4 % 16777216) x k * if k < sJDim j s then (circ j).green eX s k y.1 y.2 else 0)
    fun k h => by simp [h.not_gt]).trans (sum_congr rfl fun k _ => ?_)
  --> k : Fin big;  x✝ : k ∈ univ
  --> ⊢ (Engine.wire eX (w % 4) (w / 4 % 16777216) ↑x ↑k * if ↑k < sJDim j s then (circ j).green eX s ↑k ↑y.1 ↑y.2 else 0) = sC (sJCo w) • (symb (sJSym w) x k * … k y)
  by_cases z : w % 4 = 0
  --> z : w % 4 = 0
  · simp [sJCo, sJSym, z, symb, Engine.wire, Ok.static.scalar _ (this.neg_resolve_left z), Matrix.one_apply, Fin.ext_iff, eq_comm]
  --> z : ¬w % 4 = 0
  · simp [sJCo, sJSym, z, symb, show w % 67108864 ≠ 0 ∧ w % 67108864 / 4 = w / 4 % 16777216 by omega]

lemma SlabOk.holds (h : SlabOk c r j k b) (H : Holds (val (sArg c)) (sTr r) M) : Holds (fun i => val (b + (k + i)) 0) r (mat r * M) := by
  have a := h.slab
  --> a : IsSlab r j k (sRows r)
  have key (n) (hn : n < k + sRows r) : pr (sJDim j n) * (sel 0 * val (b + n) 0) = node j n * (one (sTr r) * M) := by
    induction n using Nat.strong_induction_on with | _ n ih => ?_
    --> ih : ∀ m < n, m < k + sRows r → pr (sJDim j m) * (sel 0 * val (b + m) 0) = node j m * (one (sTr r) * M)
    have lt := hn.trans_le a.le
    --> lt : n < eJob j 1
    have e := (h.gate n hn).link
    --> e : if n < eJob j 2 then IsLink (sLink (b + n) 0) 0 (8 * n + 4) (sArg c) else ∀ t < sJDeg j n, IsLink (sLink (b + n) t) (sJCo (sJWire j n t)) (8 * sJSym (sJWire j n t)) (b + (n - sJWire j n t / 67108864))
    rw [(h.gate n hn).node.val one_pos, node_eq a.lt lt]
    --> ⊢ pr (sJDim j n) * (sel 0 * ∑ t ∈ range (if n < eJob j 2 then 1 else sJDeg j n), sC (sBy (sLink (b + n) t)) • act (sOp (sLink (b + n) t)) (val (sSrc (sLink (b + n) t))) 0) = (pr (sJDim j n) * sel n + ∑ t ∈ range (sJDeg j n), sC (sJCo (sJWire j n t)) • (pr (sJDim j n) * symb (sJSym (sJWire j n t)) * node j (n - sJWire j n t / 67108864))) * (one (sTr r) * M)
    split_ifs at e ⊢ with l
    --> l : n < eJob j 2;  e : IsLink (sLink (b + n) 0) 0 (8 * n + 4) (sArg c)
    --> ⊢ pr (sJDim j n) * (sel 0 * ∑ x ∈ range 1, sC (sBy (sLink (b + n) x)) • act (sOp (sLink (b + n) x)) (val (sSrc (sLink (b + n) x))) 0) = …
    · have l' := a.r.rows ▸ l
      --> l' : n < sRows (sTr r)
      simp [e.eq, act_eq (l'.trans (sRows_lt _)) 0 0, show sJDeg _ n = 0 from (Ok.wf _ a.lt).deg_in n l, ← a.r.dim n l |>.trans (congrArg _ (zero_add n)),
        H n l', ← sel_one, Matrix.mul_assoc (sel n), ← mul_assoc]
    --> l : ¬n < eJob j 2
    --> e : ∀ t < sJDeg j n, IsLink (sLink (b + n) t) (sJCo (sJWire j n t)) (8 * sJSym (sJWire j n t)) (b + (n - sJWire j n t / 67108864))
    --> ⊢ pr (sJDim j n) * (sel 0 * ∑ x ∈ range (sJDeg j n), sC (sBy (sLink (b + n) x)) • act (sOp (sLink (b + n) x)) (val (sSrc (sLink (b + n) x))) 0) = …
    rw [Matrix.add_mul, Matrix.mul_assoc, ← Matrix.mul_assoc (sel n), sel_one, sDim_zero (a.r.rows ▸ not_lt.1 l)]
    --> ⊢ … = pr (sJDim j n) * (pr 0 * sel n * M) + (∑ t ∈ range (sJDeg j n), …) * (one (sTr r) * M)
    simp [Matrix.mul_sum, Matrix.sum_mul]
    --> ⊢ ∑ x ∈ range (sJDeg j n), sC (sBy (sLink (b + n) x)) • (pr (sJDim j n) * (sel 0 * …)) = ∑ x ∈ range (sJDeg j n), sC (sJCo (sJWire j n x)) • (pr (sJDim j n) * symb (sJSym (sJWire j n x)) * node j (n - sJWire j n x / 67108864) * (one (sTr r) * M))
    refine sum_congr rfl fun t ht => ?_
    --> t : ℕ;  ht : t ∈ range (sJDeg j n)
    --> ⊢ sC (sBy (sLink (b + n) t)) • (pr (sJDim j n) * (sel 0 * act (sOp (sLink (b + n) t)) (val (sSrc (sLink (b + n) t))) 0)) = sC (sJCo (sJWire j n t)) • (pr (sJDim j n) * symb (sJSym (sJWire j n t)) * node j (n - sJWire j n t / 67108864) * (one (sTr r) * M))
    rw [mem_range] at ht
    --> ht : t < sJDeg j n
    have : n - sJWire _ n t / _ < n := (Ok.wf _ a.lt).src_lt n lt t ht
    --> this : n - sJWire j n t / 67108864 < n
    simp only [(e t ht).eq, (act_eq (sRows_lt 0).pos _ 0).1]
    --> ⊢ sC (sJCo (sJWire j n t)) • (pr (sJDim j n) * (sel 0 * (valn (sJSym (sJWire j n t)) * val (b + (n - sJWire j n t / 67108864)) 0))) = …
    rw [(Ok.static.wire _ a.lt n lt t ht).fit.valn (by unfold sJSym; split <;> omega), ih _ this (this.trans hn), ← Matrix.mul_assoc]
  intro i hi
  --> i : ℕ;  hi : i < sRows r
  --> ⊢ pr (sDim r i) * (sel 0 * (fun i => val (b + (k + i)) 0) i) = sel i * (one r * (mat r * M))
  rw [← mul_assoc, one_mat, a.l.dim i hi, key _ (by omega), a.mat, mul_assoc, ← Matrix.mul_assoc (sel i)]
  --> ⊢ node j (k + i) * (one (sTr r) * M) = sel i * (one r * resp (circ j) k 0) * (one (sTr r) * M)
  congr 1; ext
  --> i✝ : Fin big;  j✝ : Ix  ⊢ node j (k + i) i✝ j✝ = (sel i * (one r * resp (circ j) k 0)) i✝ j✝
  simp [sel_mul _ ⟨i, row_lt hi⟩, node, one, pr, resp, a.l.dim i hi]

theorem Gives.holds (h : Gives a r x) (H : Holds (val x) (sTr r) M) : Holds (val a) r (mat r * M) := by
  induction r using Nat.strong_induction_on generalizing a x M with | _ r ih => ?_
  --> ih : ∀ m < r, ∀ {a x : ℕ} {M : Mat}, Gives a m x → Holds (val x) (sTr m) M → Holds (val a) m (mat m * M)
  obtain ⟨rfl, e⟩ | h := h.why
  --> e : sId r = r ∨ sId r = sTr r;  h : Gives a r a;  H : Holds (val a) (sTr r) M
  · have : sSp r = sSp (sTr r) ∧ mat r = one r := by
      have a := (isId r).sp
      --> h : Gives a✝ r a✝;  H : Holds (val a✝) (sTr r) M;  a : sSp (sId r) = sSp r ∧ sSp (sTr (sId r)) = sSp r
      have b := mat_id r
      --> b : mat (sId r) = one r
      obtain e | e := e <;> rw [e] at a b
      --> a : sSp r = sSp r ∧ sSp (sTr r) = sSp r;  b : mat r = one r;  e : sId r = r
      exacts [⟨a.2.symm, b⟩, ⟨a.1.symm, by simpa using congr($bᵀ)⟩]
    simpa only [Holds, this.2, ← mul_assoc, one_one] using H.congr this.1
  --> h : Calls a r x
  obtain ⟨a0, a1, a2⟩ := h.lt
  --> a0 : a ≠ 0;  a1 : a < sNNode;  a2 : sHow a < 4
  obtain ⟨e, rfl⟩ := h.eq
  --> e : sReg a = r;  h✝ : Gives a r (sArg a);  H : Holds (val (sArg a)) (sTr r) M;  h : Calls a r (sArg a)
  have c := e ▸ ((Ok.static.node a a1).2.resolve_left a0).resolve_left a2.not_ge
  --> c : CallOk a r
  have l := ((if_neg a0).mp (Ok.static.node a a1).1.links).2
  --> l : ∀ t < sFan a, LinkOk a (sSpan a) (sLink a t) (sOp (sLink a t)) (sSpan (sSrc (sLink a t)))
  have w := c.why
  --> w : if sHow a = 0 then IsSum r (sFan a) ∧ ∀ t < sFan a, TermOk (sLink a t) r t (sArg a) (sInner a t) else if sHow a = 2 then SlabOk a r (sLeft r 0) (sLeft r 1) (a - sLeft r 1 - sRows r) else sFan a = 1 ∧ sBy (sLink a 0) = 0 ∧ Applies (sOp (sLink a 0)) (sSrc (sLink a 0)) r (sArg a)
  intro i hi
  --> i : ℕ;  hi : i < sRows r  ⊢ pr (sDim r i) * (sel 0 * val a i) = sel i * (one r * (mat r * M))
  rw [IsNode.val (if_pos ⟨⟨a0, a1⟩, c.width, rfl⟩) hi]
  --> ⊢ pr (sDim r i) * (sel 0 * ∑ t ∈ range (sFan a), sC (sBy (sLink a t)) • act (sOp (sLink a t)) (val (sSrc (sLink a t))) i) = sel i * (one r * (mat r * M))
  split_ifs at w
  --> h✝ : sHow a = 0;  w : IsSum r (sFan a) ∧ ∀ t < sFan a, TermOk (sLink a t) r t (sArg a) (sInner a t)
  · rw [← mul_assoc, one_mat]
    --> ⊢ … = sel i * (mat r * M)
    simp [w.1.mat, Matrix.mul_sum, Finset.sum_mul]
    --> ⊢ ∑ x ∈ range (sFan a), sC (sBy (sLink a x)) • (pr (sDim r i) * (sel 0 * act (sOp (sLink a x)) (val (sSrc (sLink a x))) i)) = ∑ x ∈ range (sFan a), sCoef r x • (sel i * (mat (sLeft r x) * mat (sRight r x) * M))
    refine sum_congr rfl fun t ht => ?_
    --> t : ℕ;  ht : t ∈ range (sFan a)
    --> ⊢ sC (sBy (sLink a t)) • (pr (sDim r i) * (sel 0 * act (sOp (sLink a t)) (val (sSrc (sLink a t))) i)) = sCoef r t • (sel i * (mat (sLeft r t) * mat (sRight r t) * M))
    have T := w.1.typed t (mem_range.1 ht)
    --> T : Typed r (sLeft r t) (sRight r t)
    have := T.lt
    --> this : sLeft r t / 2 < r / 2 ∧ sRight r t / 2 < r / 2
    have b := w.2 t (mem_range.1 ht)
    --> b : TermOk (sLink a t) r t (sArg a) (sInner a t)
    have R := (ih _ (by omega) b.r (H.congr T.r)).congr T.m
    --> R : Holds (val (sInner a t)) (sTr (sLeft r t)) (mat (sRight r t) * M)
    suffices Holds (act (sOp (sLink a t)) (val (sSrc (sLink a t)))) (sLeft r t) (mat (sLeft r t) * (mat (sRight r t) * M)) by
      --> this : Holds (act (sOp (sLink a t)) (val (sSrc (sLink a t)))) (sLeft r t) (mat (sLeft r t) * (mat (sRight r t) * M))
      simp only [← sDim_congr T.l, this.all, ← mul_assoc, one_mat, b.co, sCoef]
    have L := b.l
    --> L : if sOp (sLink a t) = 0 then Gives (sSrc (sLink a t)) (sLeft r t) (sInner a t) else Applies (sOp (sLink a t)) (sSrc (sLink a t)) (sLeft r t) (sInner a t)
    split_ifs at L with k
    --> k : sOp (sLink a t) = 0;  L : Gives (sSrc (sLink a t)) (sLeft r t) (sInner a t)
    · exact fun i hi => by simpa [k, show act 0 _ i = _ from (act_eq (hi.trans (sRows_lt _)) 0 0).1] using ih _ (by omega) L R i hi
    --> k : ¬sOp (sLink a t) = 0;  L : Applies (sOp (sLink a t)) (sSrc (sLink a t)) (sLeft r t) (sInner a t)
    · exact L.holds (l t (mem_range.1 ht)) R
  --> h✝¹ : ¬sHow a = 0;  h✝ : sHow a = 2;  w : SlabOk a r (sLeft r 0) (sLeft r 1) (a - sLeft r 1 - sRows r)
  · rw [w.link.1, sum_congr rfl (g := fun t => if i = t then val (a - sLeft r 1 - sRows r + (sLeft r 1 + t)) 0 else 0) fun t ht => by
      --> t : ℕ;  ht : t ∈ range (sRows r)
      --> ⊢ … = if i = t then val (a - sLeft r 1 - sRows r + (sLeft r 1 + t)) 0 else 0
      simp [(w.link.2 t (mem_range.1 ht)).eq, (act_eq (sRows_lt 0) t i).2.1]]
    --> ⊢ pr (sDim r i) * (sel 0 * ∑ t ∈ range (sRows r), if i = t then val (a - sLeft r 1 - sRows r + (sLeft r 1 + t)) 0 else 0) = sel i * (one r * (mat r * M))
    simpa [hi] using w.holds H i hi
  --> h✝¹ : ¬sHow a = 0;  h✝ : ¬sHow a = 2
  --> w : sFan a = 1 ∧ sBy (sLink a 0) = 0 ∧ Applies (sOp (sLink a 0)) (sSrc (sLink a 0)) r (sArg a)
  · simpa [w.1, w.2.1] using w.2.2.holds (l 0 (by omega)) H i hi

theorem IsZero.mat (h : IsZero r) : mat r = 0 := by
  have H := Gives.holds (M := 1) (if_pos (.inr h.call)) fun i hi => by
    --> i : ℕ;  hi : i < sRows (sTr r)  ⊢ pr (sDim (sTr r) i) * (sel 0 * val 0 i) = sel i * (one (sTr r) * 1)
    simp [val, Ok.static.input, hi.trans_le (Nat.le_of_lt_succ (sRows_lt _)), valn_aux hi, aux, sel_one]
  --> H : Holds (val (sZero r)) r (Sym.mat r * 1)
  suffices ∀ i, sel i * Sym.mat r = 0 by ext x y; rw [← sel_mul (Sym.mat r), this]; /-> this : ∀ (i : ℕ), sel i * Sym.mat r = 0;  x y : Ix  ⊢ 0 x.2 y = 0 x y -/ rfl
  intro i
  --> i : ℕ
  rw [← one_mat, ← mul_one (Sym.mat r), ← H.all]
  --> ⊢ pr (sDim r i) * (sel 0 * val (sZero r) i) = 0
  have lt := h.call.lt.2.1
  --> lt : sZero r < sNNode
  rw [(tracks lt i).eq_zero (N := 2147483648) (m := 55 * sH (sZero r)) (k := 4) q_pos (by simp [ctx])
    (sPrime_injective _) (by simp) (fun _ => (sPrime_mem ..).1.le) ?_ ?_ (Ok.test.mono fun d k j hj => ?_)]
  --> ⊢ pr (sDim r i) * (sel 0 * 0) = 0
  · simp
  --> ⊢ (65536 * power 1599) ^ sH (sZero r) * ctx.K ^ sH (sZero r) ≤ 2147483648 ^ (55 * sH (sZero r))
  · rw [← mul_pow, pow_mul]
    --> ⊢ (65536 * power 1599 * ctx.K) ^ sH (sZero r) ≤ (2147483648 ^ 55) ^ sH (sZero r)
    exact Nat.pow_le_pow_left (show _ * 6391320 ≤ _ by decide +kernel) _
  --> ⊢ ((↑(sH (sZero r)) + ↑(55 * sH (sZero r))) / ↑ctx.K) ^ 4 ≤ 1 / 10 ^ 9
  · grw [(Ok.static.node _ lt).1.h.2]
    --> ⊢ ((↑640 + ↑(55 * 640)) / ↑ctx.K) ^ 4 ≤ 1 / 10 ^ 9
    norm_num [ctx]
  --> d : Draw;  k : SymTest d;  j : ℕ;  hj : j < 4
  --> ⊢ have d := part d j; Nat.Prime (ctx.p d) ∧ ctx.good d ∧ ∀ (e : ℕ), cell (sSpan (sZero r)) i d e = 0
  replace k := (k.trial j (by omega)).resolve_left hj.not_ge
  --> k : sTrial (part d j) = 1
  have := sPrime_mem 2147483648 (randint (part d j) 0 6391320)
  --> this : 2147483648 < sPrime 2147483648 (randint (part d j) 0 6391320) ∧ sPrime 2147483648 (randint (part d j) 0 6391320) ≤ 2147483648 + 336 * (randint (part d j) 0 6391320 + 1)
  have := randint_lt (part d j) 0 (n := 6391320)
  --> this : 0 < 6391320 → randint (part d j) 0 6391320 < 6391320
  dsimp only [sTrial] at k
  exact ⟨prime_of_sFactors (p := sPrime 2147483648 (randint _ 0 6391320)) (ok k).1 (by omega) (by omega), (ok k).2.1,
    fun e => ite_eq_right_iff.2 fun w => ((ok k).2.2 r h.lt).neg_resolve_left h _ w.lt⟩

theorem IsEq.mat (h : IsEq w u v x y) : mat u * mat v = mat x * mat y := by
  simpa [h.sum.mat, sum_range_succ, h.l.eq, h.r.eq, add_neg_eq_zero] using h.zero.mat

theorem Same.mat (h : Same w u v) : mat u = mat v := by simpa using h.eq.mat

end
end Poly.Sym
end

section -- Sym.Psd
/-! Positive matrices without the spectral theorem, which is slow to replay. -/

namespace Poly.Sym
open Finset Matrix
open scoped MatrixOrder

variable {ι : Type} [Fintype ι] {X : Matrix ι ι ℝ}

lemma psd_sq_le (h : X.PosSemidef) (u v) : (u ⬝ᵥ X *ᵥ v) ^ 2 ≤ u ⬝ᵥ X *ᵥ u * v ⬝ᵥ X *ᵥ v := by
  have e : v ⬝ᵥ X *ᵥ u = u ⬝ᵥ X *ᵥ v := by rw [dotProduct_mulVec, ← mulVec_transpose, show Xᵀ = X from h.1, dotProduct_comm]
  have : _ - _ ≤ _ := discrim_le_zero (a := u ⬝ᵥ X *ᵥ u) (b := 2 * u ⬝ᵥ X *ᵥ v) (c := v ⬝ᵥ X *ᵥ v) fun t =>
    (h.dotProduct_mulVec_nonneg (t • u + v)).trans_eq (by simp [mulVec_add, mulVec_smul, e]; ring)
  linarith

lemma psd_factor (h : 0 ≤ X) : ∃ L : Matrix ι ι ℝ, X = L * Lᵀ := by
  classical
  suffices ∀ S : Finset ι, X.PosSemidef → (∀ i ∉ S, ∀ j, X i j = 0) → ∃ L : ι → ι → ℝ, ∀ i j, X i j = ∑ k ∈ S, L i k * L j k from
    (this univ h.posSemidef (by simp)).imp fun _ => Matrix.ext
  --> ⊢ ∀ (S : Finset ι), X.PosSemidef → (∀ i ∉ S, ∀ (j : ι), X i j = 0) → ∃ L, ∀ (i j : ι), X i j = ∑ k ∈ S, L i k * L j k
  clear h; intro S h z
  --> S : Finset ι;  h : X.PosSemidef;  z : ∀ i ∉ S, ∀ (j : ι), X i j = 0
  induction S using cons_induction generalizing X with
  --> z : ∀ i ∉ ∅, ∀ (j : ι), X i j = 0  ⊢ ∃ L, ∀ (i j : ι), X i j = ∑ k ∈ ∅, L i k * L j k
  | empty => exact ⟨0, by simpa using z⟩
  | cons k S hk ih => ?_
  --> k : ι;  hk : k ∉ S
  --> ih : ∀ {X : Matrix ι ι ℝ}, X.PosSemidef → (∀ i ∉ S, ∀ (j : ι), X i j = 0) → ∃ L, ∀ (i j : ι), X i j = ∑ k ∈ S, L i k * L j k
  --> z : ∀ i ∉ cons k S hk, ∀ (j : ι), X i j = 0
  --> ⊢ ∃ L, ∀ (i j : ι), X i j = ∑ k ∈ cons k S hk, L i k * L j k
  have cs (u) : (X k ⬝ᵥ u) ^ 2 ≤ X k k * u ⬝ᵥ X *ᵥ u := by simpa using! psd_sq_le h (Pi.single k 1) u
  have p := h.diag_nonneg (i := k)
  --> p : 0 ≤ X k k
  refine (@ih (X - (X k k)⁻¹ • vecMulVec (X k) (X k)) (.of_dotProduct_mulVec_nonneg (h.1.sub (by simp [IsHermitian])) fun u => ?_) fun i hi j => ?_).elim
    fun L e => ⟨fun i => Function.update (L i) k (X k i / √(X k k)), fun i j => ?_⟩
  --> u : ι → ℝ  ⊢ 0 ≤ star u ⬝ᵥ (X - (X k k)⁻¹ • vecMulVec (X k) (X k)) *ᵥ u
  · simpa [sub_mulVec, smul_mulVec, vecMulVec_mulVec, dotProduct_comm u (X k), sq] using inv_mul_le_of_le_mul₀ p (h.dotProduct_mulVec_nonneg u) (cs u)
  --> i : ι;  hi : i ∉ S;  j : ι  ⊢ (X - (X k k)⁻¹ • vecMulVec (X k) (X k)) i j = 0
  · suffices X i j = (X k k)⁻¹ * (X k i * X k j) from sub_eq_zero.2 this
    obtain rfl | e := eq_or_ne i k
    --> hk : i ∉ S;  z : ∀ i_1 ∉ cons i S hk, ∀ (j : ι), X i_1 j = 0
    --> cs : ∀ (u : ι → ℝ), (X i ⬝ᵥ u) ^ 2 ≤ X i i * u ⬝ᵥ X *ᵥ u;  p : 0 ≤ X i i
    --> ⊢ X i j = (X i i)⁻¹ * (X i i * X i j)
    · by_cases e : X i i = 0
      --> e : X i i = 0
      exacts [by simpa [e] using cs (Pi.single j 1), by simp [e]]
    --> e : i ≠ k
    · simp [← h.1.apply k i, z i (by simp [e, hi])]
  --> L : ι → ι → ℝ;  e : ∀ (i j : ι), (X - (X k k)⁻¹ • vecMulVec (X k) (X k)) i j = ∑ k ∈ S, L i k * L j k
  --> i j : ι
  --> ⊢ X i j = ∑ k_1 ∈ cons k S hk, (fun i => Function.update (L i) k (X k i / √(X k k))) i k_1 * (fun i => Function.update (L i) k (X k i / √(X k k))) j k_1
  · have this (i l) (hl : l ∈ S) (x) := Function.update_of_ne (ne_of_mem_of_not_mem hl hk) x (L i)
    --> this : ∀ (i l : ι), l ∈ S → ∀ (x : ℝ), Function.update (L i) k x l = L i l
    simp +contextual only [sum_cons, this, ← e]
    --> ⊢ X i j = Function.update (L i) k (X k i / √(X k k)) k * Function.update (L j) k (X k j / √(X k k)) k + (X - (X k k)⁻¹ • vecMulVec (X k) (X k)) i j
    simp [div_mul_div_comm, p, vecMulVec_apply, inv_mul_eq_div]

lemma psd_factor' (h : 0 ≤ X) : ∃ L, X = star L * L := (psd_factor h).imp' (·ᵀ) fun _ => id

instance (priority := high) starOrdered : StarOrderedRing (Matrix ι ι ℝ) :=
  .of_nonneg_iff' add_le_add_right fun _ => ⟨psd_factor', fun ⟨L, e⟩ => e ▸ (posSemidef_conjTranspose_mul_self L).nonneg⟩

lemma posDef_of_unit [DecidableEq ι] (h : 0 ≤ X) (u : IsUnit X) : X.PosDef := by
  obtain ⟨L, rfl⟩ := psd_factor h
  --> L : Matrix ι ι ℝ;  h : 0 ≤ L * Lᵀ;  u : IsUnit (L * Lᵀ)  ⊢ (L * Lᵀ).PosDef
  exact .mul_conjTranspose_self L fun x y e => vecMul_injective_of_isUnit u (by simpa using congr($e ᵥ* Lᵀ))

lemma posDef_of_eigen (H : X.IsHermitian) (h : ∀ v (l : ℝ), v ≠ 0 → X *ᵥ v = l • v → 0 < l) : X.PosDef := by
  classical
  refine .of_dotProduct_mulVec_pos H fun u hu => ?_
  --> u : ι → ℝ;  hu : u ≠ 0  ⊢ 0 < star u ⬝ᵥ X *ᵥ u
  have pos {u : ι → ℝ} (h : u ≠ 0) : 0 < u ⬝ᵥ u := dotProduct_star_self_pos_iff.2 h
  have mem {u : ι → ℝ} (h : u ≠ 0) : ‖u‖⁻¹ • u ∈ Metric.sphere 0 1 := by simp [norm_smul, h]
  obtain ⟨v, hv, le⟩ := (isCompact_sphere 0 1).exists_isMinOn ⟨_, mem hu⟩ (f := fun v => v ⬝ᵥ X *ᵥ v / v ⬝ᵥ v)
    (.div (by fun_prop) (by fun_prop) fun v h => (pos (Metric.ne_of_mem_sphere h one_ne_zero)).ne')
  --> v : ι → ℝ;  hv : v ∈ Metric.sphere 0 1
  --> le : IsMinOn (fun v => v ⬝ᵥ X *ᵥ v / v ⬝ᵥ v) (Metric.sphere 0 1) v
  replace hv := Metric.ne_of_mem_sphere hv one_ne_zero
  --> hv : v ≠ 0
  rw [isMinOn_iff] at le
  --> le : ∀ x ∈ Metric.sphere 0 1, v ⬝ᵥ X *ᵥ v / v ⬝ᵥ v ≤ x ⬝ᵥ X *ᵥ x / x ⬝ᵥ x
  generalize e : v ⬝ᵥ X *ᵥ v / _ = l at le
  --> l : ℝ;  e : v ⬝ᵥ X *ᵥ v / v ⬝ᵥ v = l;  le : ∀ x ∈ Metric.sphere 0 1, l ≤ x ⬝ᵥ X *ᵥ x / x ⬝ᵥ x
  replace le (u) : l * u ⬝ᵥ u ≤ u ⬝ᵥ X *ᵥ u := by
    by_cases hu : u = 0; /-> hu : u = 0 -/ · simp [hu]
    --> hu : ¬u = 0
    simpa [mulVec_smul, mul_div_mul_left, hu, le_div_iff₀ (pos hu)] using le _ (mem hu)
  have := psd_sq_le (X := X - l • 1) (.of_dotProduct_mulVec_nonneg (H.sub (by simp [IsHermitian])) (by simpa [sub_mulVec, smul_mulVec])) ((X - l • 1) *ᵥ v) v
  --> this : ((X - l • 1) *ᵥ v ⬝ᵥ (X - l • 1) *ᵥ v) ^ 2 ≤ (X - l • 1) *ᵥ v ⬝ᵥ (X - l • 1) *ᵥ (X - l • 1) *ᵥ v * v ⬝ᵥ (X - l • 1) *ᵥ v
  rw [show v ⬝ᵥ _ = 0 by simp [sub_mulVec, smul_mulVec, ← e, hv], mul_zero, sq_nonpos_iff, dotProduct_self_eq_zero] at this
  --> this : (X - l • 1) *ᵥ v = 0
  exact (mul_pos (h v l hv (by simpa [sub_mulVec, smul_mulVec, sub_eq_zero] using this)) (pos hu)).trans_le (le u)

end Poly.Sym
end

section -- Sym.Job
/-! Positivity and traces, from the machine's claims. -/

namespace Poly.Sym
open Numerics Finset Matrix Poly.Engine
open scoped MatrixOrder
noncomputable section

variable {a b c e j k m n r s t u v w x y : ℕ} {X N K P : Mat}

lemma conj_le (K : Mat) (h : X ≤ N) : K * X * Kᵀ ≤ K * N * Kᵀ := star_right_conjugate_le_conjugate h K

lemma conj_nonneg (K : Mat) (h : 0 ≤ X) : 0 ≤ K * X * Kᵀ := star_right_conjugate_nonneg h K

lemma le_trace (h : 0 ≤ X) : X ≤ X.trace • 1 := by
  refine PosSemidef.of_dotProduct_mulVec_nonneg ((isHermitian_one.smul (.all _)).sub h.posSemidef.1) fun u => ?_
  --> u : Ix → ℝ  ⊢ 0 ≤ star u ⬝ᵥ (trace X • 1 - X) *ᵥ u
  obtain ⟨L, rfl : X = L * Lᵀ⟩ := psd_factor h
  --> L : Matrix Ix Ix ℝ;  h : 0 ≤ L * Lᵀ  ⊢ 0 ≤ star u ⬝ᵥ ((L * Lᵀ).trace • 1 - L * Lᵀ) *ᵥ u
  simp only [sub_mulVec, dotProduct_sub, sub_nonneg, smul_mulVec, one_mulVec, dotProduct_smul, ← mulVec_mulVec,
    dotProduct_mulVec _ L, mulVec_transpose, star_trivial, trace_mul_comm L]
  --> ⊢ u ᵥ* L ⬝ᵥ u ᵥ* L ≤ (Lᵀ * L).trace • (u ⬝ᵥ u)
  rw [trace, sum_smul]
  --> ⊢ u ᵥ* L ⬝ᵥ u ᵥ* L ≤ ∑ i, (Lᵀ * L).diag i • (u ⬝ᵥ u)
  exact sum_le_sum fun j _ => by simpa [sq] using! (sum_mul_sq_le_sq_mul_sq univ u (L · j)).trans_eq (mul_comm ..)

lemma psd_of_eigen (hP : P * P = P ∧ Pᵀ = P) (hN : P * N = N ∧ N * P = N ∧ Nᵀ = N) (hK : P * K = K ∧ K * P = K)
    (h : ∀ v (l : ℝ), v ≠ 0 → v ᵥ* P = v → v ᵥ* (K * N * Kᵀ) = l • v → ¬l ≤ 0) : 0 ≤ N := by
  have hT : Kᵀ * P = Kᵀ ∧ P * Kᵀ = Kᵀ := by rw [← hP.2]; /-> ⊢ Kᵀ * Pᵀ = Kᵀ ∧ Pᵀ * Kᵀ = Kᵀ -/ simp only [← transpose_mul, hK, and_self]
  have e : (K + (1 - P)) * (N + (1 - P)) * (K + (1 - P))ᵀ = K * N * Kᵀ + (1 - P) := by
    simp [mul_add, add_mul, mul_sub, sub_mul, mul_assoc, hP, hN, hK, hT]
  have H : (K * N * Kᵀ + (1 - P)).IsHermitian := by simp [IsHermitian, hP, hN, mul_assoc]
  have pd := posDef_of_eigen H fun v l b a => not_le.1 fun hl => ?_
  --> pd : (K * N * Kᵀ + (1 - P)).PosDef
  · rw [← e] at pd
    --> pd : ((K + (1 - P)) * (N + (1 - P)) * (K + (1 - P))ᵀ).PosDef
    simpa [mul_add, mul_sub, hP, hN] using conj_nonneg P
      ((isUnit_of_mul_isUnit_left (isUnit_of_mul_isUnit_left pd.isUnit)).posDef_star_right_conjugate_iff.1 pd).posSemidef.nonneg
  --> v : Ix → ℝ;  l : ℝ;  b : v ≠ 0;  a : (K * N * Kᵀ + (1 - P)) *ᵥ v = l • v;  hl : l ≤ 0  ⊢ False
  replace a := (congrArg _ H.symm).trans ((vecMul_transpose ..).trans a)
  --> a : v ᵥ* (K * N * Kᵀ + (1 - P)) = l • v
  have c : v ᵥ* (1 - P) = l • v ᵥ* (1 - P) := by
    rw [← smul_vecMul, ← a, vecMul_vecMul]; /-> ⊢ v ᵥ* (1 - P) = v ᵥ* ((K * N * Kᵀ + (1 - P)) * (1 - P)) -/ simp [add_mul, mul_sub, sub_mul, mul_assoc, hP, hT]
  replace c : v ᵥ* (1 - P) = 0 := (smul_eq_zero_iff_right (r := 1 - l) (by linarith)).1 (by rw [sub_smul, ← c]; /-> ⊢ 1 • v ᵥ* (1 - P) - v ᵥ* (1 - P) = 0 -/ simp)
  exact h v l b (by simpa [vecMul_sub, sub_eq_zero, eq_comm (a := v)] using c) (by simpa [vecMul_add, c] using a) hl

lemma Fits.congr (h : Fits u j a n) (e : sSp v = sSp u) : Fits v j a n := by
  rwa [Fits, sFits, sRows_congr e, sDim_congr e]

lemma Fits.sum (h : Fits r j a n) (f : (Σ _ : ℕ, ℕ) → ℝ) :
    ∑ x ∈ Machine.span (circ j) a n, f x = ∑ x : Ix, if x.2 < sDim r x.1 then f ⟨x.1, x.2⟩ else 0 := by
  rw [Machine.span, sum_sigma, Fintype.sum_prod_type, ← h.rows]
  --> ⊢ ∑ a_1 ∈ range (sRows r), ∑ s ∈ range ((circ j).dim (a + a_1)), f ⟨a_1, s⟩ = ∑ x, ∑ y, if ↑(x, y).2 < sDim r ↑(x, y).1 then f ⟨↑(x, y).1, ↑(x, y).2⟩ else 0
  refine Eq.trans (sum_congr rfl fun i hi => ?_) (sum_big ((sRows_lt r).trans (by simp))
    (fun i => ∑ k : Fin big, if k < sDim r i then f ⟨i, k⟩ else 0) fun i hi => by simp [sDim_zero hi])
  --> i : ℕ;  hi : i ∈ range (sRows r)
  --> ⊢ ∑ s ∈ range ((circ j).dim (a + i)), f ⟨i, s⟩ = ∑ k, if ↑k < sDim r i then f ⟨i, ↑k⟩ else 0
  rw [h.dim i (h.rows ▸ mem_range.1 hi)]
  --> ⊢ ∑ s ∈ range ((circ j).dim (a + i)), f ⟨i, s⟩ = ∑ k, if ↑k < sJDim j (a + i) then f ⟨i, ↑k⟩ else 0
  exact Eq.trans (sum_congr rfl fun k hk => (if_pos (mem_range.1 hk)).symm) (sum_big (Nat.mod_lt _ (by simp)) _ fun k hk => if_neg hk.not_gt)

def cov (j a : ℕ) : Mat := of fun x y => machine.cov eX j (a + x.1) x.2 (a + y.1) y.2

lemma cov_eq {e : ℕ → ℕ} (h : ∀ t < eJob b 5, Fits (e t) b (eTerm (eJob b 4 + t) 3) (eTerm (eJob b 4 + t) 2)) :
    cov b a = ∑ t ∈ range (eJob b 5), let f := eTerm (eJob b 4 + t); let A := resp (circ b) a (f 3) * one (e t)
      eWt (eJob b 4 + t) • (A * (if f 0 < b then cov (f 0) (f 1) else 1) * Aᵀ) := by
  ext p q
  --> p q : Ix  ⊢ cov b a p q = (∑ t ∈ range (eJob b 5), …) p q
  rw [cov, of_apply, Machine.Net.cov, Matrix.sum_apply]
  refine sum_congr rfl fun t ht => congrArg (eWt _ * ·) ?_
  --> t : ℕ;  ht : t ∈ range (eJob b 5)  ⊢ (long)
  rw [mul_assoc, Matrix.mul_apply]
  simp only [machine_circ, machine_term_job, machine_term_dst, machine_term_count, (h t (mem_range.1 ht)).sum, Matrix.mul_apply (N := _ᵀ), Finset.mul_sum, ite_sum_zero]
  congr! 2 with x _ y
  --> x : Ix;  a✝¹ : x ∈ univ;  y : Ix;  a✝ : y ∈ univ  ⊢ (long)
  simp only [one, transpose_apply, mul_diagonal, Sigma.mk.injEq, heq_eq_eq, Fin.val_inj, ← Prod.ext_iff]
  split_ifs <;> simp [resp, cov, mul_assoc, mul_comm (machine.cov ..), Matrix.one_apply, *, -h]

variable [Ok] [Vars]

lemma IsShift.apply (h : IsShift r a n) (x y : Ix) : Sym.mat r x y =
    if (x.1 = a + y.1 ∧ y.2 = x.2) ∧ y.1 < n ∧ x.2 < sDim r x.1 ∧ y.2 < sDim (sTr r) y.1 then 1 else 0 := by
  simp only [h.mat, Matrix.sum_apply, ← Matrix.mul_assoc, one, mul_diagonal, diagonal_mul, mul_sel]
  --> ⊢ ((if ↑x.2 < sDim r ↑x.1 then 1 else 0) * ∑ x_1 ∈ range n, (if ↑y.1 = x_1 then (sel (a + x_1))ᵀ x y.2 else 0) * if ↑y.2 < sDim (sTr r) ↑y.1 then 1 else 0) = …
  simp [sel]; /-> ⊢ (if ↑y.2 < sDim (sTr r) ↑y.1 then if ↑y.1 < n then if y.2 = x.2 ∧ ↑x.1 = a + ↑y.1 then if ↑x.2 < sDim r ↑x.1 then 1 else 0 else 0 else 0 else 0) = … -/ grind

lemma IsShift.resp (h : IsShift e s n) (h1 : Fits e b 0 m) (h2 : Fits (sTr e) b s n) (le : s + n ≤ m) (C) :
    resp C a 0 * Sym.mat e = resp C a s * one (sTr e) := by
  ext x y
  --> x y : Ix  ⊢ (Sym.resp C a 0 * Sym.mat e) x y = (Sym.resp C a s * one (sTr e)) x y
  rw [one, mul_diagonal, Matrix.mul_apply]
  --> ⊢ ∑ j, Sym.resp C a 0 x j * Sym.mat e j y = Sym.resp C a s x y * if ↑y.2 < sDim (sTr e) ↑y.1 then 1 else 0
  by_cases! k : n ≤ y.1; /-> k : n ≤ ↑y.1 -/ simp [h.apply, k.not_gt, sDim_zero (h2.rows ▸ k)]
  --> k : ↑y.1 < n
  have l : s + y.1 < m := by omega
  rw [Fintype.sum_eq_single (⟨_, row_lt (h1.rows ▸ l)⟩, y.2) fun z hz => by rw [h.apply, if_neg (by grind), mul_zero]]
  --> ⊢ Sym.resp C a 0 x (⟨s + ↑y.1, ⋯⟩, y.2) * Sym.mat e (⟨s + ↑y.1, ⋯⟩, y.2) y = …
  simp [h.apply, k, h1.dim _ l, h2.dim _ k, Sym.resp]

lemma IsEq.sp (h : IsEq w u v (sId x) y) : sSp (sTr u) = sSp v ∧ sSp x = sSp y ∧ sSp (sTr v) = sSp (sTr y) :=
  have a := h.l.typed h.sum; have b := h.r.typed h.sum; ⟨a.m, (isId x).sp.2.symm.trans b.m, a.r.trans b.r.symm⟩

lemma PortOk.sp (h : PortOk t u v) : sSp u = sSp (sRight (sFeed t) 1) := h.eq.sp.2.1

theorem PortOk.le (h : PortOk t u v) : mat u * mat v ∈ Set.Icc 0 (one u * cov (eTerm t 0) (eTerm t 1) * (one u)ᵀ) := by
  induction t using (measure (eTerm · 0)).wf.induction generalizing u v with | _ t ih => ?_
  --> ih : ∀ (y : ℕ), WellFoundedRelation.rel y t → ∀ {u v : ℕ}, PortOk y u v → mat u * mat v ∈ Set.Icc 0 (one u * cov (eTerm y 0) (eTerm y 1) * (one u)ᵀ)
  have J := Ok.static.job _ h.slab.lt
  --> J : JobOk (eTerm t 0) (sJob (eTerm t 0) 0)
  rw [h.mul.mat, J.sum.mat, cov_eq fun k hk => (J.feed k hk).fits]
  simp only [Finset.sum_mul, Finset.mul_sum]
  refine (fun H : ∀ k ∈ _, _ ∧ _ => ⟨sum_nonneg (H · · |>.1), sum_le_sum (H · · |>.2)⟩) fun k hk => ?_
  --> k : ℕ;  hk : k ∈ range (eJob (eTerm t 0) 5)  ⊢ (long)
  have F := J.feed k (mem_range.1 hk)
  --> F : FeedOk (eTerm t 0) (eJob (eTerm t 0) 4 + k) (sCoef (sJob (eTerm t 0) 0) k) (sLeft (sJob (eTerm t 0) 0) k) (sRight (sJob (eTerm t 0) 0) k) (sRight (sLeg (eJob (eTerm t 0) 4 + k)) 0) (sLeft (sRight (sJob (eTerm t 0) 0) k) 0)
  --> ⊢ (long)
  generalize eJob _ 4 + k = s, sRight (sLeg _) 0 = e, sLeft (sRight _ k) 0 = m at F ⊢
  --> s e m : ℕ
  --> F : FeedOk (eTerm t 0) s (sCoef (sJob (eTerm t 0) 0) k) (sLeft (sJob (eTerm t 0) 0) k) (sRight (sJob (eTerm t 0) 0) k) e m
  --> ⊢ (long)
  have sp : sSp m = sSp (sTr e) := by rw [F.r.typed.l, ← (J.sum.typed k (mem_range.1 hk)).m, F.l.sp.2.2]
  have sp' : sSp e = sSp (sTr (sRight (sFeed t) 1)) := F.l.sp.1.symm.trans h.eq.sp.2.2
  have A : mat u * mat (sLeft (sJob (eTerm t 0) 0) k) = one u * (resp (circ (eTerm t 0)) (eTerm t 1) (eTerm s 3) * one (sTr e)) := by
    rw [← one_mat (sLeft _ k), ← mat_id, ← F.l.mat, ← mul_assoc, h.eq.mat, mat_id, one_congr h.sp, one_mat, h.slab.mat, ← one_congr sp', mul_assoc, one_mat, mul_assoc,
      F.shift.resp (h.slab.r.congr sp') F.fits F.le]
  generalize hX : ite (eTerm s 0 < _) _ (1 : Mat) = X
  --> X : Mat;  hX : (if eTerm s 0 < eTerm t 0 then cov (eTerm s 0) (eTerm s 1) else 1) = X  ⊢ (long)
  have R : mat m ∈ Set.Icc 0 (one m * X * (one m)ᵀ) := by
    have S := F.src
    --> S : if eTerm s 0 < eTerm t 0 then IsMul m (sLeft m 0) (sRight m 0) ∧ PortOk s (sLeft m 0) (sRight m 0) else m = sId m
    subst X
    --> ⊢ mat m ∈ Set.Icc 0 ((one m * if eTerm s 0 < eTerm t 0 then cov (eTerm s 0) (eTerm s 1) else 1) * (one m)ᵀ)
    split_ifs at S ⊢ with lt
    --> lt : eTerm s 0 < eTerm t 0;  S : IsMul m (sLeft m 0) (sRight m 0) ∧ PortOk s (sLeft m 0) (sRight m 0)
    --> ⊢ mat m ∈ Set.Icc 0 (one m * cov (eTerm s 0) (eTerm s 1) * (one m)ᵀ)
    · rw [S.1.mat, ← one_congr S.1.typed.l]; /-> ⊢ mat (sLeft m 0) * mat (sRight m 0) ∈ Set.Icc 0 (one (sLeft m 0) * cov (eTerm s 0) (eTerm s 1) * (one (sLeft m 0))ᵀ) -/ exact ih _ lt S.2
    --> lt : ¬eTerm s 0 < eTerm t 0;  S : m = sId m  ⊢ mat m ∈ Set.Icc 0 (one m * 1 * (one m)ᵀ)
    · simpa [congrArg mat S] using conj_nonneg (one m) zero_le_one
  have a := conj_nonneg (mat u * mat (sLeft (sJob (eTerm t 0) 0) k)) R.1
  --> a : 0 ≤ mat u * mat (sLeft (sJob (eTerm t 0) 0) k) * mat m * (mat u * mat (sLeft (sJob (eTerm t 0) 0) k))ᵀ
  --> ⊢ (long)
  rw [show mat u * _ = _ from ?_]
  --> ⊢ 0 ≤ ?m.541 ∧ ?m.541 ≤ one u * eWt s • (resp (circ (eTerm t 0)) (eTerm t 1) (eTerm s 3) * one (sTr e) * X * (resp (circ (eTerm t 0)) (eTerm t 1) (eTerm s 3) * one (sTr e))ᵀ) * (one u)ᵀ
  · refine ⟨smul_nonneg F.co.1 a, (smul_le_smul' F.co.2 (conj_le _ R.2) (F.co.1.trans F.co.2) a).trans_eq ?_⟩
    --> ⊢ eWt s • (mat u * mat (sLeft (sJob (eTerm t 0) 0) k) * (one m * X * (one m)ᵀ) * (mat u * mat (sLeft (sJob (eTerm t 0) 0) k))ᵀ) = …
    simp [A, one_congr sp, ← mul_assoc, mul_assoc _ (one (sTr e)) (one (sTr e))]
  --> ⊢ mat u * (sCoef (sJob (eTerm t 0) 0) k • (mat (sLeft (sJob (eTerm t 0) 0) k) * mat (sRight (sJob (eTerm t 0) 0) k)) * mat (sTr u)) = sCoef (sJob (eTerm t 0) 0) k • (mat u * mat (sLeft (sJob (eTerm t 0) 0) k) * mat m * (mat u * mat (sLeft (sJob (eTerm t 0) 0) k))ᵀ)
  · simp [F.r.mat, mul_assoc]

/-- The trace of a sum that need not be typed. -/
def total (r : ℕ) : ℝ := ∑ t ∈ range (sDeg (r / 2)), sCoef r t * (mat (sLeft r t) * mat (sRight r t)).trace

lemma IsSum.trace (h : IsSum r n) : (Sym.mat r).trace = total r := by simp [h.mat, total, h.deg]

lemma IsClaim.le (h : IsClaim r c) : total r ≤ machine.trace eX (eNJ + c) := by
  rw [total, h.deg]
  --> ⊢ ∑ t ∈ range (eJob (eNJ + c) 5), sCoef r t * (mat (sLeft r t) * mat (sRight r t)).trace ≤ machine.trace eX (eNJ + c)
  refine sum_le_sum fun t ht => ?_
  --> t : ℕ;  ht : t ∈ range (eJob (eNJ + c) 5)
  --> ⊢ … ≤ have T := machine.term (eNJ + c) t; T.weight * ∑ x ∈ Machine.span (machine.circ T.job) T.first T.count, machine.cov eX T.job (T.first + x.fst) x.snd (T.first + x.fst) x.snd
  obtain ⟨a, b, p⟩ := h.term t (mem_range.1 ht)
  --> a : 0 ≤ sCoef r t;  b : sCoef r t ≤ eWt (eJob (eNJ + c) 4 + t)
  --> p : PortOk (eJob (eNJ + c) 4 + t) (sLeft r t) (sRight r t)
  refine mul_le_mul b ((sub_nonneg.1 ((le_iff.1 p.le.2).trace_nonneg.trans_eq (trace_sub ..))).trans_eq ?_)
    p.le.1.posSemidef.trace_nonneg (a.trans b)
  --> ⊢ (one (sLeft r t) * cov (eTerm (eJob (eNJ + c) 4 + t) 0) (eTerm (eJob (eNJ + c) 4 + t) 1) * (one (sLeft r t))ᵀ).trace = ∑ x ∈ Machine.span (machine.circ (machine.term (eNJ + c) t).job) (machine.term (eNJ + c) t).first (machine.term (eNJ + c) t).count, machine.cov eX (machine.term (eNJ + c) t).job ((machine.term (eNJ + c) t).first + x.fst) x.snd ((machine.term (eNJ + c) t).first + x.fst) x.snd
  simp +contextual [(p.slab.l.congr p.sp).sum, trace, one, cov]

lemma IsClaim.bound (h : IsClaim r c) (k : IsSum r n) : mat r ≤ eHi c • 1 := by
  refine (le_trace ?_).trans (smul_le_smul_of_nonneg_right (k.trace ▸ h.le.trans (Ok.single c h.lt)) zero_le_one)
  --> ⊢ 0 ≤ mat r
  rw [k.mat, ← k.deg, h.deg]
  --> ⊢ 0 ≤ ∑ t ∈ range (eJob (eNJ + c) 5), sCoef r t • (mat (sLeft r t) * mat (sRight r t))
  exact sum_nonneg fun t ht => have p := h.term t (mem_range.1 ht); smul_nonneg p.1 p.2.2.le.1

lemma TraceOk.psd (h : TraceOk r c x) : 0 ≤ mat r := by
  have e : sSp (sTr x) = sSp x := by rw [(h.r.typed h.sum).r, ← (h.sum.typed 0 two_pos).r, h.l.2, (isId x).sp.2]
  simpa [h.sum.mat, sum_range_succ, h.l, h.r.eq, one_congr e ▸ mat_one x] using
    conj_le (one x) ((h.claim.bound h.x).trans (smul_le_smul_of_nonneg_right h.le zero_le_one))

lemma mat_chain (h : sChain n m u s x = 1) : mat m = (mat u * mat s) ^ n * mat x * ((mat u * mat s) ^ n * mat x)ᵀ := by
  induction n generalizing m <;> rw [sChain] at h
  --> h : (if 0 = 0 then if sIsConj m x (sId (sTr x)) = 1 then 1 else 0 else if sIsConj m u (sMid m) = 1 ∧ sIsConj (sMid m) s (sMid (sMid m)) = 1 then sChain (0 - 1) (sMid (sMid m)) u s x else 0) = 1
  --> ⊢ mat m = (mat u * mat s) ^ 0 * mat x * ((mat u * mat s) ^ 0 * mat x)ᵀ
  · simp [IsConj.mat (ok ((if_pos rfl).symm.trans h))]
  --> a✝ : ∀ {m : ℕ}, sChain n✝ m u s x = 1 → mat m = (mat u * mat s) ^ n✝ * mat x * ((mat u * mat s) ^ n✝ * mat x)ᵀ
  --> h : (if n✝ + 1 = 0 then if sIsConj m x (sId (sTr x)) = 1 then 1 else 0 else if sIsConj m u (sMid m) = 1 ∧ sIsConj (sMid m) s (sMid (sMid m)) = 1 then sChain (n✝ + 1 - 1) (sMid (sMid m)) u s x else 0) = 1
  --> ⊢ mat m = (mat u * mat s) ^ (n✝ + 1) * mat x * ((mat u * mat s) ^ (n✝ + 1) * mat x)ᵀ
  next n ih =>
    --> ih : ∀ {m : ℕ}, sChain n m u s x = 1 → mat m = (mat u * mat s) ^ n * mat x * ((mat u * mat s) ^ n * mat x)ᵀ
    --> h : (if n + 1 = 0 then … else if … then sChain (n + 1 - 1) (sMid (sMid m)) u s x else 0) = 1
    --> ⊢ mat m = (mat u * mat s) ^ (n + 1) * mat x * ((mat u * mat s) ^ (n + 1) * mat x)ᵀ
    rw [if_neg n.succ_ne_zero] at h
    --> h : (if … then … else 0) = 1
    split_ifs at h with k
    --> k : sIsConj m u (sMid m) = 1 ∧ sIsConj (sMid m) s (sMid (sMid m)) = 1
    --> h : sChain (n + 1 - 1) (sMid (sMid m)) u s x = 1
    simp only [IsConj.mat k.1, IsConj.mat k.2, ih h, pow_succ', transpose_mul, mul_assoc]

lemma StepOk.mat {c} (h : StepOk k x c v w) : mat x * mat (sCheb k 4) = c • one (sCheb k 0) ∧ mat x * mat (sCheb k 3) =
    c • mat (sCheb k 1) + (sCoef w 2 • mat (sCheb k 2) + sCoef w 3 • (mat (sCheb k 0) * mat (sCheb k 1))) := by
  simpa [h.v.2.mat, h.w.2.mat, sum_range_succ, h.v0.eq, h.v1.eq, h.w0.eq, h.w1.eq, h.w2, add_assoc, neg_add_eq_zero] using
    And.intro h.v.1.mat h.w.1.mat

lemma ChebOk.psd (h : ChebOk r k (sCheb k 3) x) : 0 ≤ mat r := by
  have sy := mat_tr r ▸ h.sym.mat
  --> sy : (mat r)ᵀ = mat r
  refine psd_of_eigen (P := one r) (K := mat (sLeft (sCheb k 0) 0)) (by simp) ⟨one_mat r, by simpa [sy, -one_mat] using congr($(one_mat r)ᵀ), sy⟩
    ⟨?_, ?_⟩ fun v l v0 v1 v2 hl => ?_
  --> ⊢ one r * mat (sLeft (sCheb k 0) 0) = mat (sLeft (sCheb k 0) 0)
  · rw [← one_congr (h.conj.l.typed.l.trans h.sp), one_mat]
  --> ⊢ mat (sLeft (sCheb k 0) 0) * one r = mat (sLeft (sCheb k 0) 0)
  · rw [← one_congr (h.conj.l.typed.m.trans h.conj.r.typed.l.symm), mat_one]
  --> v : Ix → ℝ;  l : ℝ;  v0 : v ≠ 0;  v1 : v ᵥ* one r = v
  --> v2 : v ᵥ* (mat (sLeft (sCheb k 0) 0) * mat r * (mat (sLeft (sCheb k 0) 0))ᵀ) = l • v;  hl : l ≤ 0
  --> ⊢ False
  rw [← h.conj.mat] at v2
  --> v2 : v ᵥ* mat (sCheb k 0) = l • v
  have this (n : ℕ) : ∃ a b : ℝ, v ᵥ* (mat (sCheb k 1) * mat (sCheb k 3) ^ n * mat (sCheb k 4)) = a • v ∧
      v ᵥ* (mat (sCheb k 2) * mat (sCheb k 3) ^ n * mat (sCheb k 4)) = b • v ∧ 1 ≤ a ∧ 0 ≤ b := by
    induction n with
    --> ⊢ ∃ a b, v ᵥ* (mat (sCheb k 1) * mat (sCheb k 3) ^ 0 * mat (sCheb k 4)) = a • v ∧ v ᵥ* (mat (sCheb k 2) * mat (sCheb k 3) ^ 0 * mat (sCheb k 4)) = b • v ∧ 1 ≤ a ∧ 0 ≤ b
    | zero => exact ⟨1, 0, by simp [h.p.mat, h.q.mat, one_congr h.sp, v1]⟩
    | succ n ih =>
      --> ih : ∃ a b, v ᵥ* (mat (sCheb k 1) * mat (sCheb k 3) ^ n * mat (sCheb k 4)) = a • v ∧ v ᵥ* (mat (sCheb k 2) * mat (sCheb k 3) ^ n * mat (sCheb k 4)) = b • v ∧ 1 ≤ a ∧ 0 ≤ b
      --> ⊢ ∃ a b, v ᵥ* (mat (sCheb k 1) * mat (sCheb k 3) ^ (n + 1) * mat (sCheb k 4)) = a • v ∧ v ᵥ* (mat (sCheb k 2) * mat (sCheb k 3) ^ (n + 1) * mat (sCheb k 4)) = b • v ∧ 1 ≤ a ∧ 0 ≤ b
      obtain ⟨a, b, h1, h2, h3, h4⟩ := ih
      --> a b : ℝ;  h1 : v ᵥ* (mat (sCheb k 1) * mat (sCheb k 3) ^ n * mat (sCheb k 4)) = a • v
      --> h2 : v ᵥ* (mat (sCheb k 2) * mat (sCheb k 3) ^ n * mat (sCheb k 4)) = b • v;  h3 : 1 ≤ a;  h4 : 0 ≤ b
      have step {x c u w} (s : StepOk k x c u w) : ∃ d ≥ c * a, v ᵥ* (mat x * mat (sCheb k 3) ^ (n + 1) * mat (sCheb k 4)) = d • v := by
        refine ⟨c * a + (sCoef w 2 * b + sCoef w 3 * l * a), le_add_of_nonneg_right
          (add_nonneg (mul_nonneg s.co.1 h4) (mul_nonneg (mul_nonneg_of_nonpos_of_nonpos s.co.2 hl) (by linarith))), ?_⟩
        --> ⊢ v ᵥ* (mat x * mat (sCheb k 3) ^ (n + 1) * mat (sCheb k 4)) = (c * a + (sCoef w 2 * b + sCoef w 3 * l * a)) • v
        rw [pow_succ', ← mul_assoc, s.mat.2]
        --> ⊢ v ᵥ* ((c • mat (sCheb k 1) + (sCoef w 2 • mat (sCheb k 2) + sCoef w 3 • (mat (sCheb k 0) * mat (sCheb k 1)))) * mat (sCheb k 3) ^ n * mat (sCheb k 4)) = …
        simp only [← vecMul_vecMul] at h1 h2 ⊢
        --> h1 : v ᵥ* mat (sCheb k 1) ᵥ* mat (sCheb k 3) ^ n ᵥ* mat (sCheb k 4) = a • v
        --> h2 : v ᵥ* mat (sCheb k 2) ᵥ* mat (sCheb k 3) ^ n ᵥ* mat (sCheb k 4) = b • v
        --> ⊢ v ᵥ* … ᵥ* mat (sCheb k 3) ^ n ᵥ* mat (sCheb k 4) = …
        simp only [← vecMul_vecMul, vecMul_add, add_vecMul, vecMul_smul, smul_vecMul, v2, h1, h2, add_smul, mul_smul]
      obtain ⟨a, a1, a2⟩ := step h.p
      --> h1 : v ᵥ* (mat (sCheb k 1) * mat (sCheb k 3) ^ n * mat (sCheb k 4)) = a✝ • v;  h3 : 1 ≤ a✝
      --> step : ∀ {x : ℕ} {c : ℝ} {u w : ℕ}, StepOk k x c u w → ∃ d ≥ c * a✝, …;  a1 : a ≥ 1 * a✝
      --> a2 : v ᵥ* (mat (sCheb k 1) * mat (sCheb k 3) ^ (n + 1) * mat (sCheb k 4)) = a • v
      obtain ⟨b, b1, b2⟩ := step h.q
      --> h2 : v ᵥ* (mat (sCheb k 2) * mat (sCheb k 3) ^ n * mat (sCheb k 4)) = b✝ • v;  h4 : 0 ≤ b✝
      --> b1 : b ≥ 0 * a✝;  b2 : v ᵥ* (mat (sCheb k 2) * mat (sCheb k 3) ^ (n + 1) * mat (sCheb k 4)) = b • v
      exact ⟨a, b, a2, b2, by linarith, by linarith⟩
  obtain ⟨a, -, h1, -, h2, -⟩ := this (sCheb k 7 + 1)
  --> a : ℝ;  h1 : v ᵥ* (mat (sCheb k 1) * mat (sCheb k 3) ^ (sCheb k 7 + 1) * mat (sCheb k 4)) = a • v
  --> h2 : 1 ≤ a
  generalize e : _ * mat (sCheb k 4) = X at h1
  --> X : Matrix Ix Ix ℝ;  e : mat (sCheb k 1) * mat (sCheb k 3) ^ (sCheb k 7 + 1) * mat (sCheb k 4) = X
  --> h1 : v ᵥ* X = a • v
  replace e : mat x = X * Xᵀ := by simp only [← e, h.x.mat, h.last.mat, h.t.mat, mat_chain h.chain, pow_succ', transpose_mul, mul_assoc]
  have := (le_iff.1 (h.claim.bound h.x.l.sum)).dotProduct_mulVec_nonneg v
  --> this : 0 ≤ star v ⬝ᵥ (eHi (sCheb k 6) • 1 - mat x) *ᵥ v
  simp only [e, sub_mulVec, dotProduct_sub, smul_mulVec, one_mulVec, dotProduct_smul, ← mulVec_mulVec,
    dotProduct_mulVec _ X, mulVec_transpose, star_trivial, h1, smul_dotProduct, smul_smul, sub_nonneg] at this
  --> this : (a * a) • (v ⬝ᵥ v) ≤ eHi (sCheb k 6) • (v ⬝ᵥ v)
  exact this.not_gt (mul_lt_mul_of_pos_right (by nlinarith [h.lt]) (dotProduct_star_self_pos_iff.2 v0))

theorem IsPsd.mat (h : IsPsd r n) : 0 ≤ mat r := by
  induction n using Nat.strong_induction_on generalizing r with | _ n ih => ?_
  --> ih : ∀ m < n, ∀ {r : ℕ}, IsPsd r m → 0 ≤ Sym.mat r
  replace ih {u} := @ih _ h.rank.2.2 u
  --> ih : ∀ {u : ℕ}, IsPsd u (sRank r) → 0 ≤ Sym.mat u
  obtain ⟨-, a⟩ | ⟨-, a, b⟩ | ⟨-, a⟩ | ⟨-, a⟩ | a := ((Ok.static.psd r h.rank.1).resolve_left h.rank.2.1.ne').why
  --> a : SosOk r (sDeg (r / 2))
  · rw [a.sum.mat]
    --> ⊢ 0 ≤ ∑ t ∈ range (sDeg (r / 2)), sCoef r t • (Sym.mat (sLeft r t) * Sym.mat (sRight r t))
    refine sum_nonneg fun t ht => ?_
    --> t : ℕ;  ht : t ∈ range (sDeg (r / 2))  ⊢ 0 ≤ sCoef r t • (Sym.mat (sLeft r t) * Sym.mat (sRight r t))
    obtain ⟨b, c | ⟨c, d⟩⟩ := a.term t (mem_range.1 ht) <;> refine smul_nonneg b ?_
    --> b : 0 ≤ sCoef r t;  c : sRight r t = sTr (sLeft r t)
    --> ⊢ 0 ≤ Sym.mat (sLeft r t) * Sym.mat (sRight r t)
    · rw [c, mat_tr]; /-> ⊢ 0 ≤ Sym.mat (sLeft r t) * (Sym.mat (sLeft r t))ᵀ -/ exact mul_star_self_nonneg _
    --> b : 0 ≤ sCoef r t;  c : IsMul (sRight r t) (sLeft (sRight r t) 0) (sTr (sLeft r t))
    --> d : IsPsd (sLeft (sRight r t) 0) (sRank r)  ⊢ 0 ≤ Sym.mat (sLeft r t) * Sym.mat (sRight r t)
    · rw [c.mat, mat_tr, ← mul_assoc]; /-> ⊢ 0 ≤ Sym.mat (sLeft r t) * Sym.mat (sLeft (sRight r t) 0) * (Sym.mat (sLeft r t))ᵀ -/ exact conj_nonneg _ (ih d)
  --> a : Same (r + sWit r) r (sRight (r + sWit r) 1);  b : IsPsd (sRight (r + sWit r) 1) (sRank r)
  exacts [a.mat ▸ ih b, a.mat.ge, a.psd, a.psd]

lemma MateOk.nonneg (h : MateOk a t b s) :
    let f r t := sCoef r t * (mat (sLeft r t) * mat (sRight r t)).trace; -f (sGroup a) t ≤ f (sGroup b) s := by
  have w := h.why
  --> w : if b = a ∧ s = t then 0 ≤ sCoef (sGroup a) t ∧ IsPsd (sLeft (sGroup a) t) sNR ∧ IsPsd (sRight (sGroup a) t) sNR else sCoef (sGroup b) s = -sCoef (sGroup a) t ∧ Mates (sLeft (sGroup a) t) (sRight (sGroup a) t) (sLeft (sGroup b) s) (sRight (sGroup b) s)
  dsimp only
  --> ⊢ -(sCoef (sGroup a) t * (mat (sLeft (sGroup a) t) * mat (sRight (sGroup a) t)).trace) ≤ sCoef (sGroup b) s * (mat (sLeft (sGroup b) s) * mat (sRight (sGroup b) s)).trace
  split_ifs at w with e
  --> e : b = a ∧ s = t
  --> w : 0 ≤ sCoef (sGroup a) t ∧ IsPsd (sLeft (sGroup a) t) sNR ∧ IsPsd (sRight (sGroup a) t) sNR
  · obtain ⟨L, hL : _ = Lᵀ * L⟩ := psd_factor' w.2.1.mat
    --> L : Matrix Ix Ix ℝ;  hL : mat (sLeft (sGroup a) t) = Lᵀ * L
    rw [e.1, e.2, neg_le_self_iff, hL, ← trace_mul_cycle]
    --> ⊢ 0 ≤ sCoef (sGroup a) t * (L * mat (sRight (sGroup a) t) * Lᵀ).trace
    exact mul_nonneg w.1 (conj_nonneg L w.2.2.mat).posSemidef.trace_nonneg
  --> e : ¬(b = a ∧ s = t)
  --> w : sCoef (sGroup b) s = -sCoef (sGroup a) t ∧ Mates (sLeft (sGroup a) t) (sRight (sGroup a) t) (sLeft (sGroup b) s) (sRight (sGroup b) s)
  rw [w.1, neg_mul]
  --> ⊢ … ≤ -(sCoef (sGroup a) t * …)
  obtain e | e | e | e := w.2.eq <;>
    simp only [e.1, e.2, mat_tr, ← transpose_mul, trace_transpose, trace_mul_comm (mat (sRight ..)), le_rfl]

lemma ledger_nonneg : 0 ≤ ∑ g ∈ range (sTarget + 2), total (sGroup g) := by
  have h := Ok.static
  --> h : StaticOk
  rw [sum_subset (range_mono h.target) fun g a b => by
    --> g : ℕ;  a : g ∈ range sNG;  b : g ∉ range (sTarget + 2)  ⊢ total (sGroup g) = 0
    obtain ⟨a, b⟩ := (h.zero g (mem_range.1 a)).resolve_left (mt mem_range.2 b)
    --> a : IsZero (sGroup g);  b : IsSum (sGroup g) (sDeg (sGroup g / 2))
    rw [← b.trace, a.mat, trace_zero]]
  --> ⊢ 0 ≤ ∑ x ∈ range sNG, total (sGroup x)
  simp only [total, sum_sigma']
  --> ⊢ 0 ≤ ∑ x ∈ (range sNG).sigma fun a => range (sDeg (sGroup a / 2)), sCoef (sGroup x.fst) x.snd * (mat (sLeft (sGroup x.fst) x.snd) * mat (sRight (sGroup x.fst) x.snd)).trace
  generalize hS : (range _).sigma _ = S
  --> S : Finset ((_ : ℕ) × ℕ);  hS : ((range sNG).sigma fun a => range (sDeg (sGroup a / 2))) = S
  --> ⊢ 0 ≤ ∑ x ∈ S, …
  have M (x) (hx : x ∈ S) := have a := mem_sigma.1 (hS ▸ hx); h.mate x.1 (mem_range.1 a.1) x.2 (mem_range.1 a.2)
  --> M : ∀ x ∈ S, MateOk x.fst x.snd (sMate x.fst x.snd 0) (sMate x.fst x.snd 1)
  let f (x : Σ _ : ℕ, ℕ) : Σ _ : ℕ, ℕ := ⟨sMate x.1 x.2 0, sMate x.1 x.2 1⟩
  have a (x) (hx : x ∈ S) : f x ∈ S := by simpa [← hS] using (M x hx).lt
  have b (x) (hx : x ∈ S) : f (f x) = x := by simp [f, (M x hx).inv]
  rw [← neg_le_self_iff, ← sum_neg_distrib]
  --> ⊢ ∑ x ∈ S, -(sCoef (sGroup x.fst) x.snd * …) ≤ ∑ x ∈ S, sCoef (sGroup x.fst) x.snd * (mat (sLeft (sGroup x.fst) x.snd) * mat (sRight (sGroup x.fst) x.snd)).trace
  exact (sum_le_sum fun x hx => (M x hx).nonneg).trans_eq (sum_nbij' f f a a b b fun _ _ => rfl)

def exactSum : ℝ := ∑ b ∈ Ico eNFix eNJ, (circ b).trace eX

lemma exact_eq : ∑ g ∈ range sTarget, total (sGroup g) = ∑ g ∈ range eNT, total (sGroup g) + exactSum := by
  rw [sTarget, sum_range_add, exactSum, sum_Ico_eq_sum_range]
  --> ⊢ ∑ x ∈ range eNT, total (sGroup x) + ∑ x ∈ range (eNJ - eNFix), total (sGroup (eNT + x)) = ∑ g ∈ range eNT, total (sGroup g) + ∑ k ∈ range (eNJ - eNFix), (circ (eNFix + k)).trace eX
  refine congrArg _ (sum_congr rfl fun g hg => .symm ?_)
  --> g : ℕ;  hg : g ∈ range (eNJ - eNFix)  ⊢ (circ (eNFix + g)).trace eX = total (sGroup (eNT + g))
  have h := Ok.static.exact g (mem_range.1 hg)
  --> h : ExactOk (eNFix + g) (sGroup (eNT + g)) (sRight (sGroup (eNT + g)) 0)
  simp [total, h.deg, h.term.eq]
  --> ⊢ (circ (eNFix + g)).trace eX = trace (mat (sRight (sGroup (eNT + g)) 0))
  rw [h.slab.mat, one_congr h.sp]
  --> ⊢ (circ (eNFix + g)).trace eX = (one (sTr (sRight (sGroup (eNT + g)) 0)) * resp (circ (eNFix + g)) (eJob (eNFix + g) 1 - eJob (eNFix + g) 3) 0 * one (sTr (sRight (sGroup (eNT + g)) 0))).trace
  simpa +contextual [Machine.span, sum_sigma, Circuit.trace, trace, one, resp, Circuit.out] using
    h.slab.r.sum fun x => (circ (eNFix + g)).green eX ((circ (eNFix + g)).out x.1) x.2 x.1 x.2

theorem ledger_le : -total (sGroup sTarget) + -total (sGroup (sTarget + 1)) ≤ exactSum + sUp := by
  have a := ledger_nonneg
  --> a : 0 ≤ ∑ g ∈ range (sTarget + 2), total (sGroup g)
  rw [sum_range_succ, sum_range_succ, exact_eq] at a
  --> a : 0 ≤ ∑ g ∈ range eNT, total (sGroup g) + exactSum + total (sGroup sTarget) + total (sGroup (sTarget + 1))
  have C (c) (h : c ∈ {c ∈ range eNT | sDeg (sGroup c / 2) ≠ 0}) :=
    have h := mem_filter.1 h; (Ok.static.claim c (mem_range.1 h.1)).resolve_left h.2
  --> C : ∀ c ∈ {c ∈ range eNT | sDeg (sGroup c / 2) ≠ 0}, IsClaim (sGroup c) c ∧ eHi c - eLo c ≤ sExtra
  have b := Ok.family _ (filter_subset ..) 1 _ Ok.static.extra fun c h => by simpa using (C c h).2
  --> b : ∑ b ∈ range eNT with sDeg (sGroup b / 2) ≠ 0, 1 b * (fun c => machine.trace eX (eNJ + c)) b ≤ ∑ b ∈ range eNT with sDeg (sGroup b / 2) ≠ 0, 1 b * eLo b + sExtra
  have c := sum_le_sum fun c h => (C c h).1.le
  --> c : ∑ i ∈ range eNT with sDeg (sGroup i / 2) ≠ 0, total (sGroup i) ≤ ∑ i ∈ range eNT with sDeg (sGroup i / 2) ≠ 0, machine.trace eX (eNJ + i)
  rw [sum_filter_of_ne fun c _ => mt fun h => by simp [total, h]] at c
  --> c : ∑ x ∈ range eNT, total (sGroup x) ≤ ∑ i ∈ range eNT with sDeg (sGroup i / 2) ≠ 0, machine.trace eX (eNJ + i)
  simp only [Pi.one_apply, one_mul, sum_filter, sUp] at b c ⊢
  --> b : (∑ a ∈ range eNT, if sDeg (sGroup a / 2) ≠ 0 then machine.trace eX (eNJ + a) else 0) ≤ (∑ a ∈ range eNT, if sDeg (sGroup a / 2) ≠ 0 then eLo a else 0) + sExtra
  --> c : ∑ x ∈ range eNT, total (sGroup x) ≤ ∑ a ∈ range eNT, if sDeg (sGroup a / 2) ≠ 0 then machine.trace eX (eNJ + a) else 0
  --> ⊢ … ≤ exactSum + ((∑ c ∈ range eNT, if sDeg (sGroup c / 2) ≠ 0 then eLo c else 0) + sExtra)
  linarith

end
end Poly.Sym
end

section -- Aut.Graph
/-! Graphs with a matrix on each edge, and their transfer operators. -/

namespace Poly.Aut
open Finset Matrix Poly.Gap
open scoped MatrixOrder
noncomputable section

/-- The matrix `[[x, z], [z, y]]` is positive semidefinite. -/
structure Dom (x y z : ℝ) : Prop where
  left : 0 ≤ x
  right : 0 ≤ y
  sq : z ^ 2 ≤ x * y

section
variable {x y z x' y' c s t : ℝ}

lemma Dom.mul (x y : ℝ) : Dom (x * x) (y * y) (x * y) := ⟨mul_self_nonneg _, mul_self_nonneg _, le_of_eq (by ring)⟩

lemma Dom.mono (h : Dom x y z) (a : x ≤ x') (b : y ≤ y') : Dom x' y' z :=
  ⟨h.1.trans a, h.2.trans b, h.3.trans (mul_le_mul a b h.2 (h.1.trans a))⟩

lemma Dom.scale (k : Dom s t c) (h : Dom x y z) : Dom (s * x) (t * y) (c * z) :=
  ⟨mul_nonneg k.1 h.1, mul_nonneg k.2 h.2, by linarith [mul_le_mul k.3 h.3 (sq_nonneg _) (mul_nonneg k.1 k.2)]⟩

lemma Dom.sum {I : Type} {S : Finset I} {x y z : I → ℝ} (h : ∀ i ∈ S, Dom (x i) (y i) (z i)) :
    Dom (∑ i ∈ S, x i) (∑ i ∈ S, y i) (∑ i ∈ S, z i) :=
  ⟨sum_nonneg (h · · |>.1), sum_nonneg (h · · |>.2),
    sum_sq_le_sum_mul_sum_of_sq_le_mul S (h · · |>.1) (h · · |>.2) (h · · |>.3)⟩

lemma Dom.abs (h : Dom x y z) : |z| ≤ (x + y) / 2 :=
  abs_le_of_sq_le_sq (by linarith [h.3, sq_nonneg (x - y)]) (by linarith [h.1, h.2])

end

variable {ι V E : Type} [Fintype ι] [DecidableEq ι] [Fintype V] [DecidableEq V] [Fintype E]

abbrev Sq (ι : Type) := Matrix ι ι ℝ

def frob (P R X Y : Sq ι) : ℝ := (Xᵀ * P * (Y * R)).trace

lemma frob_dom {P R : Sq ι} (hP : 0 ≤ P) (hR : 0 ≤ R) (X Y) : Dom (frob P R X X) (frob P R Y Y) (frob P R X Y) := by
  obtain ⟨L, rfl⟩ := Sym.psd_factor' hP
  --> L : Matrix ι ι ℝ;  hP : 0 ≤ star L * L
  --> ⊢ Dom (frob (star L * L) R X X) (frob (star L * L) R Y Y) (frob (star L * L) R X Y)
  obtain ⟨M, rfl⟩ := Sym.psd_factor' hR
  --> M : Matrix ι ι ℝ;  hR : 0 ≤ star M * M
  --> ⊢ Dom (frob (star L * L) (star M * M) X X) (frob (star L * L) (star M * M) Y Y) (frob (star L * L) (star M * M) X Y)
  have this (X Y) : frob (star L * L) (star M * M) X Y = ((L * X * Mᵀ)ᵀ * (L * Y * Mᵀ)).trace := by
    simp only [transpose_mul, transpose_transpose, mul_assoc, trace_mul_comm M, frob]; /-> ⊢ (Xᵀ * (star L * (L * (Y * (star M * M))))).trace = (Xᵀ * (Lᵀ * (L * (Y * (Mᵀ * M))))).trace -/ rfl
  rw [this, this, this]
  --> ⊢ Dom ((L * X * Mᵀ)ᵀ * (L * X * Mᵀ)).trace ((L * Y * Mᵀ)ᵀ * (L * Y * Mᵀ)).trace ((L * X * Mᵀ)ᵀ * (L * Y * Mᵀ)).trace
  exact .sum fun _ _ => .sum fun _ _ => .mul ..

lemma trace_mono {P X Y : Sq ι} (hP : 0 ≤ P) (h : X ≤ Y) : (P * X).trace ≤ (P * Y).trace := by
  simpa [frob, mul_sub] using (frob_dom hP (sub_nonneg.2 h) 1 1).1

lemma frob_mono {P R P' R' X : Sq ι} (hP : 0 ≤ P) (hR : 0 ≤ R) (a : P ≤ P') (b : R ≤ R') :
    frob P R X X ≤ frob P' R' X X := by
  have h1 := (frob_dom hP (sub_nonneg.2 b) X X).1
  --> h1 : 0 ≤ frob P (R' - R) X X
  have h2 := (frob_dom (sub_nonneg.2 a) (hR.trans b) X X).1
  --> h2 : 0 ≤ frob (P' - P) R' X X
  simp only [frob, mul_sub, sub_mul, trace_sub] at *; /-> h1 : 0 ≤ (Xᵀ * P * (X * R')).trace - (Xᵀ * P * (X * R)).trace;  h2 : 0 ≤ (Xᵀ * P' * (X * R')).trace - (Xᵀ * P * (X * R')).trace  ⊢ (Xᵀ * P * (X * R)).trace ≤ (Xᵀ * P' * (X * R')).trace -/ linarith

lemma tr_eq {P : Sq ι} (h : 0 ≤ P) : Pᵀ = P := h.posSemidef.1

lemma quad_mono {P R : Sq ι} (h : P ≤ R) (u) : u ⬝ᵥ P *ᵥ u ≤ u ⬝ᵥ R *ᵥ u := by
  simpa [sub_mulVec] using (le_iff.1 h).dotProduct_mulVec_nonneg u

def outer (x y : V → ι → ℝ) (v : V) : Sq ι := vecMulVec (x v) (y v)

lemma outer_nonneg (x : V → ι → ℝ) : 0 ≤ outer x x := fun v => (posSemidef_vecMulVec_self_star (x v)).nonneg

lemma dot_outer (x y : V → ι → ℝ) (v u u') : u ⬝ᵥ outer x y v *ᵥ u' = u ⬝ᵥ x v * u' ⬝ᵥ y v := by
  simp [outer, vecMulVec_mulVec, dotProduct_comm u', mul_comm]

def ip (X Y : V → Sq ι) : ℝ := ∑ v, ((X v)ᵀ * Y v).trace

lemma ip_comm (X Y : V → Sq ι) : ip X Y = ip Y X := sum_congr rfl fun _ _ => by rw [← trace_transpose, transpose_mul]; /-> ⊢ ((Y x✝¹)ᵀ * (X x✝¹)ᵀᵀ).trace = ((Y x✝¹)ᵀ * X x✝¹).trace -/ rfl

lemma ip_add (X Y Z : V → Sq ι) : ip X (Y + Z) = ip X Y + ip X Z := by simp [ip, mul_add, sum_add_distrib]

lemma ip_sub (X Y Z : V → Sq ι) : ip X (Y - Z) = ip X Y - ip X Z := by simp [ip, mul_sub]

lemma ip_outer (x y) (Y : V → Sq ι) : ip (outer x y) Y = ∑ v, x v ⬝ᵥ Y v *ᵥ y v := by
  simp [ip, outer, vecMulVec_mul, dotProduct_mulVec, dotProduct_comm (y _)]

lemma ip_single (v x y) (Y : V → Sq ι) : ip (outer (Pi.single v x) (Pi.single v y)) Y = x ⬝ᵥ Y v *ᵥ y := by
  rw [ip_outer, Fintype.sum_eq_single v] <;> simp +contextual

structure Graph (V E : Type) where
  (src dst : E → V)
  lab : E → Letter

namespace Graph
variable (G : Graph V E) (c : E → ℝ) (B K : E → Sq ι)

@[simps] def rev : Graph V E := ⟨G.dst, G.src, G.lab⟩

def pull : Module.End ℝ (V → Sq ι) where
  toFun Y v := ∑ e with G.src e = v, c e • (B e * Y (G.dst e) * (K e)ᵀ)
  map_add' _ _ := funext fun _ => by simp [mul_add, add_mul, sum_add_distrib]
  map_smul' a _ := funext fun _ => by simp [smul_sum, smul_comm a]

lemma pull_apply (Y v) : G.pull c B K Y v = ∑ e with G.src e = v, c e • (B e * Y (G.dst e) * (K e)ᵀ) := rfl

abbrev push := G.rev.pull c (fun e => (B e)ᵀ) fun e => (K e)ᵀ

lemma dot_pull (Y v u u') :
    u ⬝ᵥ G.pull c B K Y v *ᵥ u' = ∑ e with G.src e = v, c e * (u ᵥ* B e ⬝ᵥ Y (G.dst e) *ᵥ (u' ᵥ* K e)) := by
  simp [pull_apply, sum_mulVec, dotProduct_sum, smul_mulVec, ← mulVec_mulVec, mulVec_transpose, dotProduct_mulVec u (B _)]

lemma ip_pull (X Y) : ip X (G.pull c B K Y) = ∑ e, c e * ((X (G.src e))ᵀ * (B e * Y (G.dst e) * (K e)ᵀ)).trace := by
  rw [← sum_fiberwise _ G.src]
  --> ⊢ ip X ((G.pull c B K) Y) = ∑ j, ∑ i with G.src i = j, c i * ((X (G.src i))ᵀ * (B i * Y (G.dst i) * (K i)ᵀ)).trace
  simp only [ip, pull_apply, Finset.mul_sum, trace_sum]
  --> ⊢ ∑ x, ∑ i with G.src i = x, ((X x)ᵀ * c i • (B i * Y (G.dst i) * (K i)ᵀ)).trace = …
  simp +contextual [sum_filter]

lemma ip_push (X Y) : ip X (G.pull c B K Y) = ip Y (G.push c B K X) := by
  rw [ip_pull, ip_pull]
  --> ⊢ ∑ e, c e * ((X (G.src e))ᵀ * (B e * Y (G.dst e) * (K e)ᵀ)).trace = ∑ e, c e * ((Y (G.rev.src e))ᵀ * ((B e)ᵀ * X (G.rev.dst e) * (K e)ᵀᵀ)).trace
  congr! 2 with e
  --> e : E;  a✝ : e ∈ univ
  --> ⊢ ((X (G.src e))ᵀ * (B e * Y (G.dst e) * (K e)ᵀ)).trace = ((Y (G.rev.src e))ᵀ * ((B e)ᵀ * X (G.rev.dst e) * (K e)ᵀᵀ)).trace
  rw [← trace_transpose]
  --> ⊢ …ᵀ.trace = …
  simp only [transpose_mul, transpose_transpose, mul_assoc, trace_mul_comm (K e), rev]

variable {c} in
lemma pull_mono (hc : ∀ e, 0 ≤ c e) {X Y v} (h : ∀ e, G.src e = v → X (G.dst e) ≤ Y (G.dst e)) :
    G.pull c K K X v ≤ G.pull c K K Y v :=
  sum_le_sum fun e he => smul_le_smul_of_nonneg_left (star_right_conjugate_le_conjugate (h e (mem_filter.1 he).2) _) (hc e)

variable {c} in
lemma pull_nonneg (hc : ∀ e, 0 ≤ c e) {Y} (h : 0 ≤ Y) : 0 ≤ G.pull c K K Y := fun v => by
  --> ⊢ 0 v ≤ (G.pull c K K) Y v
  simpa using G.pull_mono K hc (v := v) fun _ _ => h _

def flow (b : V → Sq ι) : Word → V → Sq ι
  | [] => b
  | a :: w => G.pull (fun e => if G.lab e = a then c e else 0) B K (flow b w)

lemma dot_flow (b a w v u u') : u ⬝ᵥ G.flow c B K b (a :: w) v *ᵥ u' =
    ∑ e with G.src e = v ∧ G.lab e = a, c e * (u ᵥ* B e ⬝ᵥ G.flow c B K b w (G.dst e) *ᵥ (u' ᵥ* K e)) := by
  simp only [flow, dot_pull, ite_zero_mul, ← sum_filter, filter_filter]

lemma sum_flow (b n) : ∑ w ∈ words n, G.flow c B K b w = (G.pull c B K ^ n) b := by
  induction n with
  --> ⊢ ∑ w ∈ words 0, G.flow c B K b w = (G.pull c B K ^ 0) b
  | zero => simp [flow]
  | succ n ih =>
    --> ih : ∑ w ∈ words n, G.flow c B K b w = (G.pull c B K ^ n) b
    --> ⊢ ∑ w ∈ words (n + 1), G.flow c B K b w = (G.pull c B K ^ (n + 1)) b
    simp only [sum_words_succ, flow, ← map_sum, ih, pow_succ', Module.End.mul_apply]
    --> ⊢ ∑ a, (G.pull (fun e => if G.lab e = a then c e else 0) B K) ((G.pull c B K ^ n) b) = (G.pull c B K) ((G.pull c B K ^ n) b)
    funext v
    --> v : V  ⊢ (∑ a, …) v = (G.pull c B K) ((G.pull c B K ^ n) b) v
    simp only [Finset.sum_apply, pull_apply]
    --> ⊢ ∑ c_1, ∑ e with G.src e = v, (if G.lab e = c_1 then c e else 0) • (B e * (G.pull c B K ^ n) b (G.dst e) * (K e)ᵀ) = ∑ e with G.src e = v, c e • (B e * (G.pull c B K ^ n) b (G.dst e) * (K e)ᵀ)
    rw [sum_comm]; /-> ⊢ ∑ y with G.src y = v, ∑ x, (if G.lab y = x then c y else 0) • (B y * (G.pull c B K ^ n) b (G.dst y) * (K y)ᵀ) = … -/ simp

variable {c} in
lemma flow_nonneg (hc : ∀ e, 0 ≤ c e) (x) : ∀ w, 0 ≤ G.flow c K K (outer x x) w
  | [] => outer_nonneg x
  | _ :: w => G.pull_nonneg K (fun e => ite_nonneg (hc e) le_rfl) (flow_nonneg hc x w)

def op (a : Letter) : Module.End ℝ (V → ι → ℝ) where
  toFun x v := ∑ e with G.src e = v ∧ G.lab e = a, K e *ᵥ x (G.dst e)
  map_add' _ _ := funext fun _ => by simp [mulVec_add, sum_add_distrib]
  map_smul' a _ := funext fun _ => by simp [smul_sum, mulVec_smul]

lemma op_apply (a x v) : G.op K a x v = ∑ e with G.src e = v ∧ G.lab e = a, K e *ᵥ x (G.dst e) := rfl

def ser (w : Word) : Module.End ℝ (V → ι → ℝ) := (w.map (G.op K)).prod

@[simp] lemma ser_nil (x) : G.ser K [] x = x := rfl

lemma ser_cons (a w x) : G.ser K (a :: w) x = G.op K a (G.ser K w x) := rfl

lemma dot_ser (a w x v u) :
    u ⬝ᵥ G.ser K (a :: w) x v = ∑ e with G.src e = v ∧ G.lab e = a, u ᵥ* K e ⬝ᵥ G.ser K w x (G.dst e) := by
  simp [ser_cons, op_apply, dotProduct_sum, dotProduct_mulVec]

end Graph

structure Net (ι V E : Type) extends Graph V E where
  K : E → Sq ι
  side : V → Side
  (root fin : V)
  β : ι → ℝ
  side_root : side root = .L
  side_fin : side fin = .R
  side_dst : ∀ e, side (dst e) = (side (src e)).next (lab e)
  dst_ne : ∀ e, dst e ≠ root
  src_ne : ∀ e, src e ≠ fin

def Net.amp (A : Net ι V E) (w : Word) : V → ι → ℝ := A.ser A.K w (Pi.single A.fin A.β)

def Net.Computes (A : Net ι V E) (α : ι → ℝ) (r : Word → ℝ) : Prop :=
  ∀ σ, Reduced σ → HasSum (fun p : ℕ × ℕ => α ⬝ᵥ A.amp (pad p.1 p.2 σ) A.root) (r σ)

lemma hasSum_mul {f g : ℕ → ℝ} {a b} (hf : HasSum f a) (hg : HasSum g b) : HasSum (fun p : ℕ × ℕ => f p.1 * g p.2) (a * b) :=
  hf.mul hg (summable_mul_of_summable_norm (f := f) (g := g) hf.summable.norm hg.summable.norm)

lemma pad_inj {σ τ : Word} {p q : ℕ × ℕ} (a : Reduced σ) (b : Reduced τ) (h : pad p.1 p.2 σ = pad q.1 q.2 τ) :
    σ = τ ∧ p = q := by
  obtain rfl : σ = τ := by simpa [a.trim_eq, b.trim_eq] using congrArg trim h
  --> ⊢ σ = σ ∧ p = q
  exact ⟨rfl, a.pad_injective h⟩

lemma sum_le_words {f : Word → ℝ} (h : ∀ w, 0 ≤ f w) {B} (k : ∀ N, ∑ n ∈ range N, ∑ w ∈ words n, f w ≤ B)
    (S : Finset Word) : ∑ w ∈ S, f w ≤ B := by
  rw [← sum_fiberwise_of_maps_to fun w h => mem_range_succ_iff.2 (le_sup (f := List.length) h)]
  --> ⊢ ∑ j ∈ range (S.sup List.length).succ, ∑ i ∈ S with i.length = j, f i ≤ B
  exact (sum_le_sum fun n _ => sum_le_sum_of_subset_of_nonneg (fun _ => by simp) fun w _ _ => h w).trans (k _)

end
end Poly.Aut
end

section -- Aut.Pad
/-! The limit of infinite padding. -/

namespace Poly.Aut
open Finset Matrix Poly.Gap Filter Topology
open scoped MatrixOrder

variable {ι V E : Type} [Fintype ι] [DecidableEq ι] [DecidableEq V] [Fintype E] {D : Sq ι}

def Stable (D : Sq ι) : Prop := Summable (D ^ · : ℕ → Sq ι)

lemma Stable.summable (h : Stable D) (i j) : Summable fun n : ℕ => (D ^ n) i j := Pi.summable.1 (Pi.summable.1 h i) j

lemma Stable.forced (h : Stable D) {x : ℕ → ι → ℝ} (k : Summable fun n => x (n + 1) - D *ᵥ x n) : Summable x := by
  let u (n) := if n = 0 then x 0 else x n - D *ᵥ x (n - 1)
  have hu : Summable u := (summable_nat_add_iff 1).1 k
  refine .congr (f := fun n => ∑ k ∈ range (n + 1), D ^ k *ᵥ u (n - k)) (Pi.summable.2 fun i => ?_) fun n => ?_
  --> i : ι  ⊢ Summable fun i_1 => (∑ k ∈ range (i_1 + 1), D ^ k *ᵥ u (i_1 - k)) i
  · simp only [Finset.sum_apply, mulVec, dotProduct, sum_comm (s := range _)]
    --> ⊢ Summable fun i_1 => ∑ y, ∑ x ∈ range (i_1 + 1), (D ^ x) i y * u (i_1 - x) y
    exact summable_sum fun j _ =>
      (summable_norm_sum_mul_range_of_summable_norm (h.summable i j).norm (Pi.summable.1 hu j).norm).of_norm
  --> n : ℕ  ⊢ ∑ k ∈ range (n + 1), D ^ k *ᵥ u (n - k) = x n
  induction n with
  --> ⊢ ∑ k ∈ range (0 + 1), D ^ k *ᵥ u (0 - k) = x 0
  | zero => simp [u]
  --> ih : ∑ k ∈ range (n + 1), D ^ k *ᵥ u (n - k) = x n
  --> ⊢ ∑ k ∈ range (n + 1 + 1), D ^ k *ᵥ u (n + 1 - k) = x (n + 1)
  | succ n ih => rw [sum_range_succ']; simp only [pow_succ', ← mulVec_mulVec, ← mulVec_sum, Nat.add_sub_add_right, ih]; /-> ⊢ D *ᵥ x n + D ^ 0 *ᵥ u (n + 1 - 0) = x (n + 1) -/ simp [u]

lemma Stable.twice (h : Stable D) {x : ℕ → ι → ℝ} (k : Summable fun n => x (n + 2) - (D * D) *ᵥ x n) : Summable x :=
  have inj (i : ℕ) : (2 * · + i).Injective := fun _ _ => by simp
  have h : Stable (D * D) := (h.comp_injective (inj 0)).congr (by simp [pow_mul, sq])
  have this (i) := h.forced (x := fun n => x (2 * n + i)) ((k.comp_injective (inj i)).congr (by simp [mul_add, add_right_comm]))
  .even_add_odd (this 0) (this 1)

def Net.Decays (A : Net ι V E) : Prop :=
  ∀ x v, A.side v = .L ∨ A.side v = .R → Summable fun n : ℕ => (A.op A.K .e ^ n) x v

variable {A : Net ι V E}

theorem Net.decays (rank : V → ℕ) (h : ∀ e, A.lab e = .e → A.side (A.src e) = .L ∨ A.side (A.src e) = .R →
    rank (A.src e) ≤ rank (A.dst e) → ∃ f D, A.src f = A.dst e ∧ A.dst f = A.src e ∧ A.lab f = .e ∧ Stable D ∧ A.K e * A.K f = D * D ∧
      ∀ g, g = e ∨ g = f → ∀ n, A.src n = A.src g ∧ A.lab n = .e → n ≠ g → rank (A.dst n) < rank (A.src e)) : A.Decays := by
  intro x v
  --> x : V → ι → ℝ;  v : V
  --> ⊢ A.side v = Side.L ∨ A.side v = Side.R → Summable fun n => (A.op A.K Letter.e ^ n) x v
  induction v using (measure rank).wf.induction with | _ v ih => ?_
  --> ih : ∀ (y : V), WellFoundedRelation.rel y v → A.side y = Side.L ∨ A.side y = Side.R → Summable fun n => (A.op A.K Letter.e ^ n) x y
  intro hv
  --> hv : A.side v = Side.L ∨ A.side v = Side.R
  have mul (K : Sq ι) {y : ℕ → ι → ℝ} (h : Summable y) : Summable fun n => K *ᵥ y n :=
    Pi.summable.2 fun i => summable_sum fun j _ => (Pi.summable.1 h j).mul_left _
  have key (e) (hv : A.side (A.src e) = A.side v) (l : A.lab e = .e) (k) := mul (A.K e) (ih (A.dst e) k (by simpa [A.side_dst, hv, l, Side.next]))
  --> key : ∀ (e : E), A.side (A.src e) = A.side v → A.lab e = Letter.e → WellFoundedRelation.rel (A.dst e) v → Summable fun n => A.K e *ᵥ (A.op A.K Letter.e ^ n) x (A.dst e)
  by_cases! k : ∀ e ∈ ({e | A.src e = v ∧ A.lab e = .e} : Finset E), rank (A.dst e) < rank v
  --> k : ∀ e ∈ {e | A.src e = v ∧ A.lab e = Letter.e}, rank (A.dst e) < rank v
  · rw [← summable_nat_add_iff 1]
    --> ⊢ Summable fun n => (A.op A.K Letter.e ^ (n + 1)) x v
    simp only [pow_succ']
    --> ⊢ Summable fun n => (A.op A.K Letter.e * A.op A.K Letter.e ^ n) x v
    exact summable_sum fun e he => have h := (mem_filter.1 he).2; key e (by rw [h.1]) h.2 (k e he)
  --> k : ∃ e ∈ {e | A.src e = v ∧ A.lab e = Letter.e}, rank v ≤ rank (A.dst e)
  obtain ⟨e, he, k⟩ := k
  --> e : E;  he : e ∈ {e | A.src e = v ∧ A.lab e = Letter.e};  k : rank v ≤ rank (A.dst e)
  obtain ⟨-, rfl, l⟩ := mem_filter.1 he
  --> l : A.lab e = Letter.e;  ih : ∀ (y : V), WellFoundedRelation.rel y (A.src e) → …
  --> hv : A.side (A.src e) = Side.L ∨ A.side (A.src e) = Side.R
  --> key : ∀ (e_1 : E), A.side (A.src e_1) = A.side (A.src e) → A.lab e_1 = Letter.e → WellFoundedRelation.rel (A.dst e_1) (A.src e) → Summable fun n => A.K e_1 *ᵥ (A.op A.K Letter.e ^ n) x (A.dst e_1)
  --> he : e ∈ {e_1 | A.src e_1 = A.src e ∧ A.lab e_1 = Letter.e};  k : rank (A.src e) ≤ rank (A.dst e)
  --> ⊢ Summable fun n => (A.op A.K Letter.e ^ n) x (A.src e)
  obtain ⟨f, D, a, b, m, s, d, c⟩ := h e l hv k
  --> f : E;  D : Sq ι;  a : A.src f = A.dst e;  b : A.dst f = A.src e;  m : A.lab f = Letter.e
  --> s : Stable D;  d : A.K e * A.K f = D * D
  --> c : ∀ (g : E), g = e ∨ g = f → ∀ (n : E), A.src n = A.src g ∧ A.lab n = Letter.e → n ≠ g → rank (A.dst n) < rank (A.src e)
  have step (g) (hg : g = e ∨ g = f) : Summable fun n : ℕ => (A.op A.K .e ^ (n + 1)) x (A.src g) - A.K g *ᵥ (A.op A.K .e ^ n) x (A.dst g) := by
    have := Classical.decEq E
    --> this : DecidableEq E
    have i : A.lab g = .e ∧ A.side (A.src g) = A.side (A.src e) := by rcases hg with rfl | rfl <;> simp [l, m, a, A.side_dst, Side.next]
    have he : g ∈ ({e | A.src e = A.src g ∧ A.lab e = .e} : Finset E) := by simp [i]
    simp only [pow_succ', Module.End.mul_apply, Graph.op_apply, ← add_sum_erase _ _ he, add_sub_cancel_left]
    --> ⊢ Summable fun n => ∑ e ∈ {e | A.src e = A.src g ∧ A.lab e = Letter.e}.erase g, A.K e *ᵥ (A.op A.K Letter.e ^ n) x (A.dst e)
    exact summable_sum fun n h => have h := mem_erase.1 h; have j := (mem_filter.1 h.2).2; key n (j.1 ▸ i.2) j.2 (c g hg n j h.1)
  refine s.twice ((((summable_nat_add_iff 1).2 (step e (.inl rfl))).add (mul (A.K e) (step f (.inr rfl)))).congr ?_)
  --> ⊢ ∀ (b : ℕ), (A.op A.K Letter.e ^ (b + 1 + 1)) x (A.src e) - A.K e *ᵥ (A.op A.K Letter.e ^ (b + 1)) x (A.dst e) + A.K e *ᵥ ((A.op A.K Letter.e ^ (b + 1)) x (A.src f) - A.K f *ᵥ (A.op A.K Letter.e ^ b) x (A.dst f)) = (A.op A.K Letter.e ^ (b + 2)) x (A.src e) - (D * D) *ᵥ (A.op A.K Letter.e ^ b) x (A.src e)
  simp [a, b, mulVec_sub, d]

lemma lim_bilin {W : Type} [NormedAddCommGroup W] [NormedSpace ℝ W] [FiniteDimensional ℝ W] (φ : ℕ → W →ₗ[ℝ] ℝ)
    (h : ∀ x, Summable (φ · x)) {x y : ℕ → W} {Y} (hy : HasSum y Y) (hx : Tendsto x atTop (𝓝 Y)) :
    ∃ r, HasSum (fun p : ℕ × ℕ => φ p.1 (y p.2)) r ∧ Tendsto (fun n => ∑ i ∈ range n, φ i (x n)) atTop (𝓝 r) ∧
      Tendsto (fun n => φ n (x n)) atTop (𝓝 0) := by
  have := Module.Free.of_divisionRing ℝ W
  --> this : Module.Free ℝ W
  let b := Module.finBasis ℝ W
  have c (k) := (b.coord k).continuous_of_finiteDimensional
  --> c : ∀ (k : Fin (Module.finrank ℝ W)), Continuous[PseudoMetricSpace.toUniformSpace.toTopologicalSpace, _] ⇑(b.coord k)
  have e (i x) : φ i x = ∑ k, φ i (b k) * b.coord k x := by
    conv_lhs => rw [← b.sum_repr x, map_sum]
    --> ⊢ ∑ x_1, (φ i) ((b.repr x) x_1 • b x_1) = ∑ k, (φ i) (b k) * (b.coord k) x
    simp [mul_comm]
  have t (k) := ((c k).tendsto _).comp hx
  --> t : ∀ (k : Fin (Module.finrank ℝ W)), Tendsto (⇑(b.coord k) ∘ x) atTop (𝓝 ((b.coord k) Y))
  simp only [e _ (x _), e _ (y _), sum_comm (s := range _), ← Finset.sum_mul]
  --> ⊢ ∃ r, HasSum (fun p => ∑ k, (φ p.1) (b k) * (b.coord k) (y p.2)) r ∧ Tendsto (fun n => ∑ x_1, (∑ i ∈ range n, (φ i) (b x_1)) * (b.coord x_1) (x n)) atTop (𝓝 r) ∧ Tendsto (fun n => ∑ k, (φ n) (b k) * (b.coord k) (x n)) atTop (𝓝 0)
  exact ⟨_, hasSum_sum fun k _ => (hasSum_mul (h (b k)).hasSum (hy.map _ (c k)) :),
    tendsto_finsetSum _ fun k _ => (h _).hasSum.tendsto_sum_nat.mul (t k),
    by simpa using tendsto_finsetSum univ fun k _ => (h (b k)).tendsto_atTop_zero.mul (t k)⟩

/-- `F` obeys the equations of `A` with unit loops added at both ends. -/
structure Net.Solves (A : Net ι V E) (F : Word → V → ι → ℝ) : Prop where
  cons : ∀ a w v, F (a :: w) v = A.op A.K a (F w) v + if a = .e ∧ (v = A.root ∨ v = A.fin) then F w v else 0
  nil : ∀ v, A.side v ≠ .R → F [] v = 0
  fin : F [] A.fin = A.β


theorem Net.Solves.lim [Fintype V] {F σ v} (h : A.Solves F) (hA : A.Decays) (hσ : Reduced σ) (hv : A.side v = .L) (α) :
    ∃ r, HasSum (fun p : ℕ × ℕ => α ⬝ᵥ A.amp (pad p.1 p.2 σ) v) r ∧
      Tendsto (fun n => α ⬝ᵥ F (pad n (n + 1) σ) v) atTop (𝓝 (if v = A.root then r else 0)) := by
  let T := A.op A.K .e
  have ne : A.root ≠ A.fin := fun h => by simpa [A.side_root, A.side_fin] using congrArg A.side h
  have f0 (a x) : A.op A.K a x A.fin = 0 := by simp [Graph.op_apply, A.src_ne]
  have r0 (x) : T (Pi.single A.root x) = 0 := funext fun _ => by simp [T, Graph.op_apply, A.dst_ne]
  let R (x : V → ι → ℝ) := ∀ v, A.side v ≠ .R → x v = 0
  have supp {x} (h : R x) : R (T x) := fun v k => sum_eq_zero fun e he => by
    --> hv : A.side v✝ = Side.L;  x : V → ι → ℝ;  h : R x;  k : A.side v ≠ Side.R;  e : E
    --> he : e ∈ {e | A.src e = v ∧ A.lab e = Letter.e}  ⊢ A.K e *ᵥ x (A.dst e) = 0
    rw [h, mulVec_zero]; /-> ⊢ A.side (A.dst e) ≠ Side.R -/ simpa [A.side_dst, mem_filter.1 he, Side.next]
  have supps {x} (h : R x) (n : ℕ) : R ((T ^ n) x) := by induction n <;> simp [pow_succ', *]
  have sum {x} (h : R x) : Summable fun n : ℕ => (T ^ n) x := Pi.summable.2 fun v =>
    if k : _ then hA x v (.inr k) else by simp [supps h _ v k]
  have Rβ : R (Pi.single A.fin A.β) := fun v k => Pi.single_eq_of_ne (by rintro rfl; exact k A.side_fin) _
  have iter {x : ℕ → V → ι → ℝ} {b} (h : ∀ n, x (n + 1) = T (x n) + b) (n) :
      x n = (T ^ n) (x 0) + ∑ j ∈ range n, (T ^ j) b := by
    induction n <;> simp [sum_range_succ', pow_succ', add_assoc, *]
  have inv (n) : F (.replicate n .e) A.fin = A.β ∧ R (F (.replicate n .e)) := by
    induction n with
    --> ⊢ F (List.replicate 0 Letter.e) A.fin = A.β ∧ R (F (List.replicate 0 Letter.e))
    | zero => exact ⟨h.fin, h.nil⟩
    --> ih : F (List.replicate n Letter.e) A.fin = A.β ∧ R (F (List.replicate n Letter.e))
    --> ⊢ F (List.replicate (n + 1) Letter.e) A.fin = A.β ∧ R (F (List.replicate (n + 1) Letter.e))
    | succ n ih => simp +contextual [R, List.replicate, h.cons, f0, ih.1, ih.2 _, supp ih.2 _, T]
  have right := iter (x := fun n => F (.replicate n .e)) (b := Pi.single A.fin A.β) fun n => funext fun v => by
    --> hv : A.side v✝ = Side.L;  n : ℕ
    --> ⊢ F (List.replicate (n + 1) Letter.e) v = (T (F (List.replicate n Letter.e)) + Pi.single A.fin A.β) v
    have := (inv n).2 A.root (by simp [A.side_root])
    --> this : F (List.replicate n Letter.e) A.root = 0
    by_cases a : v = A.root <;> simp +contextual [List.replicate, h.cons, T, Pi.single_apply, a, ne, this, inv]
  --> right : ∀ (n : ℕ), F (List.replicate n Letter.e) = (T ^ n) (F (List.replicate 0 Letter.e)) + ∑ j ∈ range n, (T ^ j) (Pi.single A.fin A.β)
  have mid (τ w v) (a : v = A.root → List.head? w ≠ some .e) (b : w.getLast? ≠ some .e) :
      F (w ++ τ) v = A.ser A.K w (F τ) v := by
    induction w generalizing v with
    --> a : v = A.root → [].head? ≠ some Letter.e;  b : [].getLast? ≠ some Letter.e
    --> ⊢ F ([] ++ τ) v = (A.ser A.K []) (F τ) v
    | nil => rfl
    | cons l w ih =>
      --> l : Letter
      --> ih : ∀ (v : V), (v = A.root → w.head? ≠ some Letter.e) → w.getLast? ≠ some Letter.e → F (w ++ τ) v = (A.ser A.K w) (F τ) v
      --> a : v = A.root → (l :: w).head? ≠ some Letter.e;  b : (l :: w).getLast? ≠ some Letter.e
      --> ⊢ F (l :: w ++ τ) v = (A.ser A.K (l :: w)) (F τ) v
      replace ih (v) (k : v ≠ A.root) := ih v k.elim (by cases w; simp; /-> hv : A.side v✝¹ = Side.L;  k : v ≠ A.root;  ih : ∀ (v : V), (v = A.root → (head✝ :: tail✝).head? ≠ some Letter.e) → (head✝ :: tail✝).getLast? ≠ some Letter.e → F (head✝ :: tail✝ ++ τ) v = (A.ser A.K (head✝ :: tail✝)) (F τ) v;  a : v✝ = A.root → (l :: head✝ :: tail✝).head? ≠ some Letter.e;  b : (l :: head✝ :: tail✝).getLast? ≠ some Letter.e  ⊢ (head✝ :: tail✝).getLast? ≠ some Letter.e -/ exact b)
      --> ih : ∀ (v : V), v ≠ A.root → F (w ++ τ) v = (A.ser A.K w) (F τ) v
      rw [List.cons_append, h.cons, Graph.ser_cons, ite_eq_right_iff.2]
      --> ⊢ (A.op A.K l) (F (w ++ τ)) v + 0 = (A.op A.K l) ((A.ser A.K w) (F τ)) v
      · simp [Graph.op_apply, ih, A.dst_ne]
      --> ⊢ l = Letter.e ∧ (v = A.root ∨ v = A.fin) → F (w ++ τ) v = 0
      rintro ⟨rfl, rfl | rfl⟩; /-> hv : A.side v = Side.L;  b : (Letter.e :: w).getLast? ≠ some Letter.e;  a : A.root = A.root → (Letter.e :: w).head? ≠ some Letter.e  ⊢ F (w ++ τ) A.root = 0 -/ cases a rfl rfl
      --> hv : A.side v = Side.L;  b : (Letter.e :: w).getLast? ≠ some Letter.e
      --> a : A.fin = A.root → (Letter.e :: w).head? ≠ some Letter.e  ⊢ F (w ++ τ) A.fin = 0
      rw [ih _ ne.symm]
      --> ⊢ (A.ser A.K w) (F τ) A.fin = 0
      cases w; cases b rfl; /-> ih : ∀ (v : V), v ≠ A.root → F (head✝ :: tail✝ ++ τ) v = (A.ser A.K (head✝ :: tail✝)) (F τ) v;  b : (Letter.e :: head✝ :: tail✝).getLast? ≠ some Letter.e;  a : A.fin = A.root → (Letter.e :: head✝ :: tail✝).head? ≠ some Letter.e  ⊢ (A.ser A.K (head✝ :: tail✝)) (F τ) A.fin = 0 -/ exact f0 ..
  replace mid (τ) := funext fun v => mid τ σ v (fun _ => hσ.2.1) hσ.2.2
  --> mid : ∀ (τ : Word), F (σ ++ τ) = (A.ser A.K σ) (F τ)
  have left (w) (k : F w A.fin = 0) (n) :
      F (.replicate n .e ++ w) = (T ^ n) (F w) + Pi.single A.root (∑ i ∈ range n, (T ^ i) (F w) A.root) := by
    induction n with
    --> ⊢ F (List.replicate 0 Letter.e ++ w) = (T ^ 0) (F w) + Pi.single A.root (∑ i ∈ range 0, (T ^ i) (F w) A.root)
    | zero => simp
    | succ n ih =>
      --> ih : F (List.replicate n Letter.e ++ w) = (T ^ n) (F w) + Pi.single A.root (∑ i ∈ range n, (T ^ i) (F w) A.root)
      --> ⊢ F (List.replicate (n + 1) Letter.e ++ w) = (T ^ (n + 1)) (F w) + Pi.single A.root (∑ i ∈ range (n + 1), (T ^ i) (F w) A.root)
      funext v
      --> hv : A.side v✝ = Side.L  ⊢ F … v = ((T ^ (n + 1)) (F w) + …) v
      have : (T ^ n) (F w) A.fin = 0 := by cases n <;> simp [pow_succ', k, T, f0]
      simp [List.replicate, h.cons, ih, r0, pow_succ', T, Pi.single_apply, sum_range_succ_comm]
      --> ⊢ (if v = A.root ∨ v = A.fin then (A.op A.K Letter.e ^ n) (F w) v + if v = A.root then ∑ x ∈ range n, (A.op A.K Letter.e ^ x) (F w) A.root else 0 else 0) = if v = A.root then (A.op A.K Letter.e ^ n) (F w) A.root + ∑ x ∈ range n, (A.op A.K Letter.e ^ x) (F w) A.root else 0
      by_cases a : v = A.root <;> simp +contextual [a, this, T, ne.symm]
  have lim := ((sum h.nil).tendsto_atTop_zero.add (sum Rβ).hasSum.tendsto_sum_nat).congr fun n => (right n).symm
  --> lim : Tendsto (fun n => F (List.replicate n Letter.e)) atTop (𝓝 (0 + ∑' (b : ℕ), (T ^ b) (Pi.single A.fin A.β)))
  rw [zero_add] at lim
  --> lim : Tendsto (fun n => F (List.replicate n Letter.e)) atTop (𝓝 (∑' (b : ℕ), (T ^ b) (Pi.single A.fin A.β)))
  obtain ⟨r, a, b, c⟩ := lim_bilin (fun i => dotProductBilin ℝ ℝ α ∘ₗ .proj v ∘ₗ (T ^ i * A.ser A.K σ))
    (fun x => summable_sum fun i _ => (Pi.summable.1 (hA (A.ser A.K σ x) v (.inl hv)) i).mul_left _) (sum Rβ).hasSum
    (lim.comp (tendsto_add_atTop_nat 1))
  --> r : ℝ
  --> a : HasSum (fun p => ((dotProductBilin ℝ ℝ) α ∘ₗ LinearMap.proj v ∘ₗ (T ^ p.1 * A.ser A.K σ)) ((T ^ p.2) (Pi.single A.fin A.β))) r
  --> b : Tendsto (fun n => ∑ i ∈ range n, ((dotProductBilin ℝ ℝ) α ∘ₗ LinearMap.proj v ∘ₗ (T ^ i * A.ser A.K σ)) (((fun n => F (List.replicate n Letter.e)) ∘ fun a => a + 1) n)) atTop (𝓝 r)
  --> c : Tendsto (fun n => ((dotProductBilin ℝ ℝ) α ∘ₗ LinearMap.proj v ∘ₗ (T ^ n * A.ser A.K σ)) (((fun n => F (List.replicate n Letter.e)) ∘ fun a => a + 1) n)) atTop (𝓝 0)
  refine ⟨r, by simpa [amp, Graph.ser, pad] using a, ?_⟩
  --> ⊢ Tendsto (fun n => α ⬝ᵥ F (pad n (n + 1) σ) v) atTop (𝓝 (if v = A.root then r else 0))
  simp only [pad, List.append_assoc, fun τ => left (σ ++ τ) (by rw [mid]; cases σ; cases hσ.1; exact f0 ..), mid]
  --> ⊢ Tendsto (fun n => α ⬝ᵥ ((T ^ n) ((A.ser A.K σ) (F (List.replicate (n + 1) Letter.e))) + Pi.single A.root (∑ x ∈ range n, (T ^ x) ((A.ser A.K σ) (F (List.replicate (n + 1) Letter.e))) A.root)) v) atTop (𝓝 (if v = A.root then r else 0))
  split_ifs with k
  --> k : v = A.root  ⊢ Tendsto … atTop (𝓝 r)
  · simpa [k, dotProduct_sum] using c.add b
  --> k : ¬v = A.root  ⊢ Tendsto … atTop (𝓝 0)
  · simpa [k] using c

end Poly.Aut
end

section -- Aut.Base
/-! The trial vector, the row applied to it, and what the small register checks mean. -/

namespace Poly.Aut
open Numerics Finset Matrix Poly.Gap Poly.Sym
open scoped MatrixOrder
noncomputable section

/-- A state of the row transducer or of the identity. -/
abbrev State := St ⊕ Side

def State.idx : State → ℕ := Sum.elim St.ctorIdx (35 + ·.ctorIdx)
def State.bot : State → Side := Sum.elim St.bot id
def State.off : State → ℤ := Sum.elim St.off 0

def State.next (a b : Letter) : State → List State
  | .inl x => x.edges.filterMap fun k => if k.1 = a ∧ k.2.1 = b then some (.inl k.2.2) else none
  | .inr s => if b = a then [.inr (s.next a)] else []

lemma map_idx : univ.1.map State.idx = .range 39 := by decide +kernel

lemma idx_lt : ∀ x : State, x.idx < 39 := by decide

lemma idx_inj : State.idx.Injective := fun x y =>
  Multiset.inj_on_of_nodup_map (map_idx ▸ Multiset.nodup_range _) x (mem_univ_val x) y (mem_univ_val y)

lemma field_attr : ∀ x : State, aField x.idx 25 % 4 = x.bot.ctorIdx ∧ x.off = 1 - (aField x.idx 25 / 4 % 4 : ℕ) := by
  decide +kernel

lemma field_kind : ∀ x : St, ¬35 ≤ x.ctorIdx ∧ (aField x.ctorIdx 25 / 16 = 1 ↔ x.empty) ∧
    (aField x.ctorIdx 25 / 16 = 2 ↔ x.contact) := by decide +kernel

lemma field_next : ∀ (x : State) (a b : Letter), let n := aField x.idx (5 * a.ctorIdx + b.ctorIdx)
    (x.next a b).map State.idx = if n = 126 then [] else .range' (n / 2) (1 + n % 2) := by
  -- The kernels' caches then share the words and the first filter.
  have e (s f) : aField s f = (Nat.rec 0 (fun i _ => aWord i) (3 * s + f / 9).succ : ℕ) / 128 ^ (f % 9) % 128 := by rw [aField]
  --> e : ∀ (s f : ℕ), aField s f = Nat.rec 0 (fun i x => aWord i) (3 * s + f / 9).succ / 128 ^ (f % 9) % 128
  have k (x a b) : State.next a b (.inl x) = (x.edges.filter (·.1 = a)).filterMap fun k => if k.2.1 = b then some (.inl k.2.2) else none := by
    simp [State.next, List.filterMap_filter, ite_and]
  simp only [e, Sum.forall, k]
  decide +kernel

lemma mem_next (x y : State) (a b : Letter) : aField x.idx (5 * a.ctorIdx + b.ctorIdx) ≤ 2 * y.idx + 1 ∧
    2 * y.idx ≤ aField x.idx (5 * a.ctorIdx + b.ctorIdx) + 1 ↔ y ∈ x.next a b := by
  have := idx_lt y
  --> this : y.idx < 39
  rw [← List.mem_map_of_injective idx_inj, field_next]
  --> ⊢ … ↔ y.idx ∈ if aField x.idx (5 * a.ctorIdx + b.ctorIdx) = 126 then [] else List.range' (aField x.idx (5 * a.ctorIdx + b.ctorIdx) / 2) (1 + aField x.idx (5 * a.ctorIdx + b.ctorIdx) % 2)
  simp; /-> ⊢ … ↔ ¬… ∧ … / 2 ≤ y.idx ∧ y.idx < … / 2 + (1 + aField x.idx (5 * a.ctorIdx + b.ctorIdx) % 2) -/ omega

@[simp] lemma idx_eq : Side.L.ctorIdx = 0 ∧ Side.R.ctorIdx = 3 ∧ Letter.e.ctorIdx = 0 ∧ Letter.p.ctorIdx = 2 ∧
    Letter.m.ctorIdx = 3 ∧ Letter.o.ctorIdx = 4 ∧ St.R0r.ctorIdx = 17 := by decide

lemma letter_lt : ∀ a : Letter, a.ctorIdx < 5 := by decide
lemma side_lt : ∀ a : Side, a.ctorIdx < 4 := by decide
lemma letter_idx : ∀ a : Letter, (a.ctorIdx = 0 ↔ a = .e) ∧ (a.ctorIdx = 1 ↔ a = .c) := by decide
lemma sign_idx : ∀ a : Letter, a.sign = aSign a.ctorIdx - 1 := by decide
lemma next_idx : ∀ (s : Side) (a : Letter), (s.next a).ctorIdx = aNext s.ctorIdx a.ctorIdx := by decide

lemma sum_states {M : Type} [AddCommMonoid M] (f : ℕ → ℕ → M) :
    ∑ n : Fin 195, f (n.1 / 5) (n.1 % 5) = ∑ x : State, ∑ b : Letter, f x.idx b.ctorIdx := by
  have : univ.1.map (fun x : State × Letter => (x.1.idx, x.2.ctorIdx)) = (range 195).1.map fun n => (n / 5, n % 5) :=
    congrArg Multiset.ofList (by decide +kernel)
  have := congr((($this).map fun x => f x.1 x.2).sum)
  --> this : (Multiset.map (fun x => f x.1 x.2) (Multiset.map (fun x => (x.1.idx, x.2.ctorIdx)) univ.val)).sum = (Multiset.map (fun x => f x.1 x.2) (Multiset.map (fun n => (n / 5, n % 5)) (range 195).val)).sum
  rw [Multiset.map_map, Multiset.map_map] at this
  --> this : (Multiset.map ((fun x => f x.1 x.2) ∘ fun x => (x.1.idx, x.2.ctorIdx)) univ.val).sum = (Multiset.map ((fun x => f x.1 x.2) ∘ fun n => (n / 5, n % 5)) (range 195).val).sum
  rw [← Fintype.sum_prod_type', ← sum_range fun n => f (n / 5) (n % 5)]
  --> ⊢ ∑ i ∈ range 195, f (i / 5) (i % 5) = ∑ x, f x.1.idx x.2.ctorIdx
  exact this.symm

def origin : Ix := (⟨0, lt_big (by simp)⟩, ⟨0, lt_big (by simp)⟩)

def unit : Ix → ℝ := Pi.single origin 1

@[simp] lemma unit_dot : unit ⬝ᵥ unit = 1 := by simp [unit]

class Checked : Prop extends Ok where
  all : Aut.StaticOk

variable [Vars] {r u v w : ℕ} {c d : ℝ}

def base (s : Side) (n : ℤ) (a : Letter) : Mat := mat (aA s.ctorIdx (n + 32).toNat a.ctorIdx)

def geom (e : ℕ) : Mat := ∑' n : ℕ, mat (aB 0 0 e) ^ n

def finish : Ix → ℝ := geom (aCount 0 0) *ᵥ unit

def start : Ix → ℝ := unit ᵥ* geom (aCount 0 0 + 1)

def ket (s : Side) (n : ℤ) : Word → Ix → ℝ
  | [] => if s = .R ∧ n = 0 then finish else 0
  | a :: w => base s n a *ᵥ ket (s.next a) (n + a.sign) w

def trial (w : Word) : ℝ := start ⬝ᵥ ket .L 0 w

def series (n : ℤ) (w : Word) : State → Ix → ℝ
  | .inl x => ∑ τ ∈ words w.length, (Gap.row (aPar 0) x w τ * 2) • ket x.bot (n - x.off) τ
  | .inr s => -ket s n w

open Classical in
lemma series_cons (n a w) (x : State) : series n (a :: w) x = ∑ b, ∑ y, (if y ∈ x.next a b
    then aWt x.idx a.ctorIdx b.ctorIdx y.idx else 0) • base x.bot (n - x.off) b *ᵥ series (n + a.sign) w y := by
  rcases x with x | s; swap
  --> s : Side
  --> ⊢ series n (a :: w) (Sum.inr s) = ∑ b, ∑ y, (if y ∈ State.next a b (Sum.inr s) then aWt (State.idx (Sum.inr s)) a.ctorIdx b.ctorIdx y.idx else 0) • base (State.bot (Sum.inr s)) (n - State.off (Sum.inr s)) b *ᵥ series (n + a.sign) w y
  · simp [State.next, series, ket, ite_and, aWt, State.idx, State.bot, State.off, mulVec_neg]
  --> x : St
  --> ⊢ series n (a :: w) (Sum.inl x) = ∑ b, ∑ y, (if y ∈ State.next a b (Sum.inl x) then aWt (State.idx (Sum.inl x)) a.ctorIdx b.ctorIdx y.idx else 0) • base (State.bot (Sum.inl x)) (n - State.off (Sum.inl x)) b *ᵥ series (n + a.sign) w y
  rw [series, List.length_cons, sum_words_succ]
  --> ⊢ ∑ a_1, ∑ σ ∈ words w.length, (Gap.row (aPar 0) x (a :: w) (a_1 :: σ) * 2) • ket x.bot (n - x.off) (a_1 :: σ) = …
  congr! 1 with b
  --> b : Letter;  a✝ : b ∈ univ
  --> ⊢ ∑ σ ∈ words w.length, (Gap.row (aPar 0) x (a :: w) (b :: σ) * 2) • ket x.bot (n - x.off) (b :: σ) = …
  simp only [Gap.row, Finset.sum_mul, sum_smul, Fintype.sum_sum_type]
  rw [sum_comm, Fintype.sum_eq_zero (α := Side) _ (by simp [State.next]), add_zero]
  --> ⊢ ∑ y, ∑ x_1 ∈ words w.length, (gate (aPar 0) x a b y * Gap.row (aPar 0) y w x_1 * 2) • ket x.bot (n - x.off) (b :: x_1) = ∑ a₁, (if Sum.inl a₁ ∈ State.next a b (Sum.inl x) then aWt (State.idx (Sum.inl x)) a.ctorIdx b.ctorIdx (State.idx (Sum.inl a₁)) else 0) • … *ᵥ series (n + a.sign) w (Sum.inl a₁)
  congr! 1 with y
  --> y : St;  a✝ : y ∈ univ
  --> ⊢ … = (if Sum.inl y ∈ State.next a b (Sum.inl x) then aWt (State.idx (Sum.inl x)) a.ctorIdx b.ctorIdx (State.idx (Sum.inl y)) else 0) • … *ᵥ series (n + a.sign) w (Sum.inl y)
  have : .inl y ∈ State.next a b (.inl x) ↔ (a, b, y) ∈ x.edges := by simp [State.next]
  simp only [this, gate]
  --> ⊢ ∑ x_1 ∈ words w.length, ((if (a, b, y) ∈ x.edges then wt (aPar 0) x a b y else 0) * Gap.row (aPar 0) y w x_1 * 2) • ket x.bot (n - x.off) (b :: x_1) = (if (a, b, y) ∈ x.edges then … else 0) • …
  split_ifs with k; swap; /-> k : (a, b, y) ∉ x.edges  ⊢ ∑ x_1 ∈ words w.length, (0 * Gap.row (aPar 0) y w x_1 * 2) • ket x.bot (n - x.off) (b :: x_1) = 0 • … -/ simp
  --> k : (a, b, y) ∈ x.edges
  --> ⊢ ∑ x_1 ∈ words w.length, (wt (aPar 0) x a b y * Gap.row (aPar 0) y w x_1 * 2) • ket x.bot (n - x.off) (b :: x_1) = … • …
  obtain ⟨-, h1, h2, -⟩ := edges_attr x _ k
  --> h1 : (a, b, y).2.2.bot = x.bot.next (a, b, y).2.1
  --> h2 : (a, b, y).2.1.sign + (a, b, y).2.2.off = x.off + (a, b, y).1.sign
  dsimp only at h1 h2
  --> h1 : y.bot = x.bot.next b;  h2 : b.sign + y.off = x.off + a.sign
  rw [show aWt _ _ _ _ = wt (aPar 0) x a b y by norm_num [aWt, wt, State.idx, field_kind, letter_idx]]
  --> ⊢ … = wt (aPar 0) x a b y • …
  simp [series, ket, mulVec_sum, mulVec_smul, smul_sum, mul_smul, h1, State.bot, State.off,
    show n - x.off + b.sign = n + a.sign - y.off by omega]

lemma ket_valid {s n w} (h : ¬ValidAt s n w) (z : mat 0 = 0) : ket s n w = 0 := by
  induction w generalizing s n with
  --> h : ¬ValidAt s n []  ⊢ ket s n [] = 0
  | nil => exact if_neg (mt validAt_nil.2 h)
  | cons a w ih =>
    --> a : Letter;  w : List Letter;  ih : ∀ {s : Side} {n : ℤ}, ¬ValidAt s n w → ket s n w = 0
    --> h : ¬ValidAt s n (a :: w)  ⊢ ket s n (a :: w) = 0
    obtain k | k := not_and_or.1 (mt validAt_cons.2 h)
    --> k : ¬(s = Side.R → ¬a.bond = true)
    · cases a <;> simp [Letter.bond] at k <;> simp [ket, base, aA, aReg, k, z]
    --> k : ¬ValidAt (s.next a) (n + a.sign) w
    · simp [ket, ih k]

lemma series_dead {n w} {x : State} (hn : n ≠ 0) (h : x.idx / 3 = 5 ∨ (x.idx + 1) / 3 = 10 ∨ x.idx = 38) (z : mat 0 = 0) :
    series n w x = 0 := by
  have : x.elim St.top id = .R := by revert x; /-> ⊢ ∀ {x : State}, x.idx / 3 = 5 ∨ (x.idx + 1) / 3 = 10 ∨ x.idx = 38 → (St.top ⊕ᵥ id) x = Side.R -/ decide
  rcases x with x | s <;> dsimp at this
  --> x : St
  --> h : State.idx (Sum.inl x) / 3 = 5 ∨ (State.idx (Sum.inl x) + 1) / 3 = 10 ∨ State.idx (Sum.inl x) = 38
  --> this : x.top = Side.R  ⊢ series n w (Sum.inl x) = 0
  · exact sum_eq_zero fun τ _ => smul_eq_zero.2 <| or_iff_not_imp_left.2 fun k =>
      ket_valid (by rw [(row_support (left_ne_zero_of_mul k)).2]; simp [ValidAt, this, hn]) z
  --> s : Side
  --> h : State.idx (Sum.inr s) / 3 = 5 ∨ (State.idx (Sum.inr s) + 1) / 3 = 10 ∨ State.idx (Sum.inr s) = 38
  --> this : s = Side.R  ⊢ series n w (Sum.inr s) = 0
  · simp [series, ket_valid _ z, ValidAt, this, hn]

variable [Checked]

@[simp] lemma mat_zero : mat 0 = 0 := Checked.all.zero.1.mat

lemma IsCorner.mat (h : IsCorner r) : mat r = vecMulVec unit unit := by
  ext x y
  --> x y : Ix  ⊢ Sym.mat r x y = vecMulVec unit unit x y
  have := h.dim
  --> this : sDim r 0 = 1 ∧ sDim (sTr r) 0 = 1
  simp [h.shift.apply, vecMulVec, unit, origin, Pi.single_apply, Prod.ext_iff, Fin.ext_iff]
  --> ⊢ (if (↑x.1 = ↑y.1 ∧ ↑y.2 = ↑x.2) ∧ ↑y.1 = 0 ∧ ↑x.2 < sDim r ↑x.1 ∧ ↑y.2 < sDim (sTr r) ↑y.1 then 1 else 0) = if ↑y.1 = 0 ∧ ↑y.2 = 0 then if ↑x.1 = 0 ∧ ↑x.2 = 0 then 1 else 0 else 0
  grind

lemma IsLin.mat (h : IsLin r c u d v w) : mat r = c • mat u + d • (mat v + mat w) := by
  obtain ⟨e, k⟩ | ⟨k, e⟩ := h.w
  --> e : w = 0;  k : IsSum r 2
  · simp [k.mat, sum_range_succ, h.u.eq, h.v.eq, e]
  --> k : IsSum r 3;  e : IsTerm r 2 d (sId w) w
  · simp [k.mat, sum_range_succ, h.u.eq, h.v.eq, e.eq, add_assoc]

lemma IsScan.mat {k g f a y n} (h : IsScan r k g f v a y n) : mat r = ∑ i ∈ range n,
    aC k g f a y i • (mat (aU k g f v a y i) * mat (aV k g f v a y i) * if 0 < f then mat (aW k g f i) else 1) := by
  rw [h.sum.mat]
  --> ⊢ ∑ t ∈ range (sDeg (r / 2)), sCoef r t • (Sym.mat (sLeft r t) * Sym.mat (sRight r t)) = …
  replace h := h.scan
  --> h : aScan n r k g f v a y (sDeg (r / 2)) = 1
  generalize sDeg _ = t at *
  --> t : ℕ;  h : aScan n r k g f v a y t = 1  ⊢ ∑ t ∈ range t, … = …
  induction n generalizing t <;> rw [aScan] at h
  --> h : (if 0 = 0 then 1 - t else if aU k g f v a y (0 - 1) = 0 ∨ aV k g f v a y (0 - 1) = 0 then aScan (0 - 1) r k g f v a y t else if aMatch r t (aC k g f a y (0 - 1)) (aU k g f v a y (0 - 1)) (aV k g f v a y (0 - 1)) k g f (0 - 1) = 1 then aScan (0 - 1) r k g f v a y (t - 1) else 0) = 1
  --> ⊢ … = ∑ i ∈ range 0, …
  · simp [show t = 0 by simp at h; /-> h : 1 - t = 1 -/ omega]
  --> a✝ : ∀ (t : ℕ), aScan n✝ r k g f v a y t = 1 → ∑ t ∈ range t, sCoef r t • (Sym.mat (sLeft r t) * Sym.mat (sRight r t)) = ∑ i ∈ range n✝, aC k g f a y i • (Sym.mat (aU k g f v a y i) * Sym.mat (aV k g f v a y i) * if 0 < f then Sym.mat (aW k g f i) else 1)
  --> h : (if n✝ + 1 = 0 then 1 - t else if aU k g f v a y (n✝ + 1 - 1) = 0 ∨ aV k g f v a y (n✝ + 1 - 1) = 0 then aScan (n✝ + 1 - 1) r k g f v a y t else if aMatch r t (aC k g f a y (n✝ + 1 - 1)) (aU k g f v a y (n✝ + 1 - 1)) (aV k g f v a y (n✝ + 1 - 1)) k g f (n✝ + 1 - 1) = 1 then aScan (n✝ + 1 - 1) r k g f v a y (t - 1) else 0) = 1
  --> ⊢ … = ∑ i ∈ range (n✝ + 1), …
  next n ih =>
    --> ih : ∀ (t : ℕ), aScan n r k g f v a y t = 1 → ∑ t ∈ range t, sCoef r t • (Sym.mat (sLeft r t) * Sym.mat (sRight r t)) = ∑ i ∈ range n, aC k g f a y i • (Sym.mat (aU k g f v a y i) * Sym.mat (aV k g f v a y i) * if 0 < f then Sym.mat (aW k g f i) else 1)
    --> h : (if n + 1 = 0 then 1 - t else if aU k g f v a y (n + 1 - 1) = 0 ∨ aV k g f v a y (n + 1 - 1) = 0 then aScan (n + 1 - 1) r k g f v a y t else if aMatch r t (aC k g f a y (n + 1 - 1)) (aU k g f v a y (n + 1 - 1)) (aV k g f v a y (n + 1 - 1)) k g f (n + 1 - 1) = 1 then aScan (n + 1 - 1) r k g f v a y (t - 1) else 0) = 1
    --> ⊢ … = ∑ i ∈ range (n + 1), …
    rw [if_neg n.succ_ne_zero, Nat.add_sub_cancel] at h
    --> h : (if aU k g f v a y n = 0 ∨ aV k g f v a y n = 0 then aScan n r k g f v a y t else if aMatch r t (aC k g f a y n) (aU k g f v a y n) (aV k g f v a y n) k g f n = 1 then aScan n r k g f v a y (t - 1) else 0) = 1
    rw [sum_range_succ]
    --> ⊢ … = ∑ x ∈ range n, aC k g f a y x • (Sym.mat (aU k g f v a y x) * Sym.mat (aV k g f v a y x) * if 0 < f then Sym.mat (aW k g f x) else 1) + aC k g f a y n • (Sym.mat (aU k g f v a y n) * Sym.mat (aV k g f v a y n) * if 0 < f then Sym.mat (aW k g f n) else 1)
    split_ifs at h with b c
    --> b : aU k g f v a y n = 0 ∨ aV k g f v a y n = 0;  h : aScan n r k g f v a y t = 1
    · rcases b with b | b <;> simp only [ih _ h, b, mat_zero, zero_mul, mul_zero, smul_zero, add_zero]
    --> b : ¬(aU k g f v a y n = 0 ∨ aV k g f v a y n = 0)
    --> c : aMatch r t (aC k g f a y n) (aU k g f v a y n) (aV k g f v a y n) k g f n = 1
    --> h : aScan n r k g f v a y (t - 1) = 1
    obtain ⟨c1, ⟨c2, c3⟩, c4⟩ := ok c
    --> c1 : 0 < t
    --> c4 : if 0 < f then sIsMul (sRight r (t - 1)) (aV k g f v a y n) (aW k g f n) = 1 else sRight r (t - 1) = aV k g f v a y n
    --> c2 : sCoef r (t - 1) = aC k g f a y n;  c3 : sLeft r (t - 1) = aU k g f v a y n
    rw [← Nat.sub_add_cancel c1, sum_range_succ, ih _ h, c2, c3, mul_assoc]
    --> ⊢ ∑ i ∈ range n, aC k g f a y i • (Sym.mat (aU k g f v a y i) * Sym.mat (aV k g f v a y i) * if 0 < f then Sym.mat (aW k g f i) else 1) + aC k g f a y n • (Sym.mat (aU k g f v a y n) * Sym.mat (sRight r (t - Nat.succ 0))) = … + aC k g f a y n • (Sym.mat (aU k g f v a y n) * (Sym.mat (aV k g f v a y n) * …))
    split_ifs at c4 ⊢
    --> h✝ : 0 < f;  c4 : sIsMul (sRight r (t - 1)) (aV k g f v a y n) (aW k g f n) = 1
    --> ⊢ ∑ x ∈ range n, aC k g f a y x • (… * Sym.mat (aW k g f x)) + aC k g f a y n • (Sym.mat (aU k g f v a y n) * Sym.mat (sRight r (t - Nat.succ 0))) = ∑ x ∈ range n, aC k g f a y x • (Sym.mat (aU k g f v a y x) * Sym.mat (aV k g f v a y x) * Sym.mat (aW k g f x)) + aC k g f a y n • (Sym.mat (aU k g f v a y n) * (Sym.mat (aV k g f v a y n) * Sym.mat (aW k g f n)))
    · rw [IsMul.mat c4]
    --> h✝ : ¬0 < f;  c4 : sRight r (t - 1) = aV k g f v a y n
    --> ⊢ ∑ x ∈ range n, aC k g f a y x • (… * 1) + aC k g f a y n • (Sym.mat (aU k g f v a y n) * Sym.mat (sRight r (t - Nat.succ 0))) = ∑ x ∈ range n, aC k g f a y x • (Sym.mat (aU k g f v a y x) * Sym.mat (aV k g f v a y x) * 1) + aC k g f a y n • (Sym.mat (aU k g f v a y n) * (Sym.mat (aV k g f v a y n) * 1))
    · rw [c4, mul_one]

end
end Poly.Aut
end

section -- Aut.Norm
/-! Lyapunov inequalities bound the weighted norm. -/

namespace Poly.Aut
open Finset Matrix Poly.Gap
open scoped MatrixOrder
noncomputable section

variable {ι V E : Type} [Fintype ι] [DecidableEq ι] [Fintype V] [DecidableEq V] [Fintype E]
  {ω : Side → Letter → ℝ} {X : ℝ} {c p : E → ℝ} {a b : V → ℝ}

lemma weight_pad {σ} (h : Valid σ) (i j) : weight ω .L (pad i j σ) = ω .L .e ^ i * (weight ω .L σ * ω .R .e ^ j) := by
  induction i with
  --> ih : weight ω Side.L (pad i j σ) = ω Side.L Letter.e ^ i * (weight ω Side.L σ * ω Side.R Letter.e ^ j)
  --> ⊢ weight ω Side.L (pad (i + 1) j σ) = ω Side.L Letter.e ^ (i + 1) * (weight ω Side.L σ * ω Side.R Letter.e ^ j)
  | succ i ih => simp [pad_succ_left, weight, Side.next, ih, pow_succ', mul_assoc]
  | zero =>
    --> ⊢ weight ω Side.L (pad 0 j σ) = ω Side.L Letter.e ^ 0 * (weight ω Side.L σ * ω Side.R Letter.e ^ j)
    suffices ∀ s n, ValidAt s n σ → weight ω s (σ ++ .replicate j .e) = weight ω s σ * ω .R .e ^ j by
      --> this : ∀ (s : Side) (n : ℤ), ValidAt s n σ → weight ω s (σ ++ List.replicate j Letter.e) = weight ω s σ * ω Side.R Letter.e ^ j
      simpa [pad] using this _ _ (validAt_start.2 h)
    clear h
    induction σ <;> intro s n h
    --> s : Side;  n : ℤ;  h : ValidAt s n []
    --> ⊢ weight ω s ([] ++ List.replicate j Letter.e) = weight ω s [] * ω Side.R Letter.e ^ j
    · rw [(validAt_nil.1 h).1]
      --> ⊢ weight ω Side.R ([] ++ List.replicate j Letter.e) = weight ω Side.R [] * ω Side.R Letter.e ^ j
      induction j <;> simp_all [weight, List.replicate, Side.next, pow_succ']
    --> head✝ : Letter;  tail✝ : List Letter
    --> tail_ih✝ : ∀ (s : Side) (n : ℤ), ValidAt s n tail✝ → weight ω s (tail✝ ++ List.replicate j Letter.e) = weight ω s tail✝ * ω Side.R Letter.e ^ j
    --> s : Side;  n : ℤ;  h : ValidAt s n (head✝ :: tail✝)
    --> ⊢ weight ω s (head✝ :: tail✝ ++ List.replicate j Letter.e) = weight ω s (head✝ :: tail✝) * ω Side.R Letter.e ^ j
    next ih => simp [weight, ih _ _ (validAt_cons.1 h).2, mul_assoc]

/-- Cauchy-Schwarz weights. -/
structure Net.Split (A : Net ι V E) (ω : Side → Letter → ℝ) (X : ℝ) (c p : E → ℝ) (a b : V → ℝ) : Prop where
  hω : ∀ s l, 0 < ω s l
  hX : 1 ≤ X
  out : 1 < ω .L .e ∧ 1 < ω .R .e
  hc : ∀ e, 0 < c e
  hp : ∀ e, p e = ω (A.side (A.src e)) (A.lab e) *
    (if A.src e = A.root ∧ A.lab e = .e then X else 1) * (if A.dst e = A.fin ∧ A.lab e = .e then X else 1) / c e
  ends : a A.root = 0 ∧ b A.root = 1 ∧ a A.fin = 1
  a0 : ∀ v, 0 ≤ a v
  ha : ∀ v l (w : Word), ∑ e with A.src e = v ∧ A.lab e = l, (if A.dst e = A.fin ↔ w = [] then p e else 0) * a (A.dst e) ≤ a v + b v
  hb : ∀ v l (w : Word), ∑ e with A.src e = v ∧ A.lab e = l, (if A.dst e = A.fin ↔ w = [] then p e else 0) * b (A.dst e) ≤ b v

def spot (v : V) (x y : ι → ℝ) : V → Sq ι := outer (Pi.single v x) (Pi.single v y)

variable {A : Net ι V E}

lemma Net.Split.dom (h : A.Split ω X c p a b) (w v u) : Dom (a v + b v * w.length)
    (u ⬝ᵥ A.flow c A.K A.K (spot A.fin A.β A.β) w v *ᵥ u / (weight ω (A.side v) w *
      (if v = A.root ∧ w.head? = some .e then X else 1) * if w.getLast? = some .e then X else 1)) (u ⬝ᵥ A.amp w v) := by
  have hX := h.hX
  --> hX : 1 ≤ X
  induction w generalizing v u with
  | nil =>
    --> ⊢ Dom (a v + b v * ↑[].length) (u ⬝ᵥ A.flow c A.K A.K (spot A.fin A.β A.β) [] v *ᵥ u / ((weight ω (A.side v) [] * if v = A.root ∧ [].head? = some Letter.e then X else 1) * if [].getLast? = some Letter.e then X else 1)) (u ⬝ᵥ A.amp [] v)
    rw [Graph.flow, spot, dot_outer]
    --> ⊢ Dom (a v + b v * ↑[].length) (u ⬝ᵥ Pi.single A.fin A.β v * u ⬝ᵥ Pi.single A.fin A.β v / …) (u ⬝ᵥ A.amp [] v)
    by_cases k : v = A.fin <;> constructor <;> simp [weight, amp, k, h.ends, h.a0, mul_self_nonneg, sq]
  | cons l w ih =>
    --> l : Letter;  w : List Letter
    --> ih : ∀ (v : V) (u : ι → ℝ), Dom (a v + b v * ↑w.length) (u ⬝ᵥ A.flow c A.K A.K (spot A.fin A.β A.β) w v *ᵥ u / ((weight ω (A.side v) w * if v = A.root ∧ w.head? = some Letter.e then X else 1) * if w.getLast? = some Letter.e then X else 1)) (u ⬝ᵥ A.amp w v)
    --> ⊢ Dom (a v + b v * ↑(l :: w).length) (u ⬝ᵥ A.flow c A.K A.K (spot A.fin A.β A.β) (l :: w) v *ᵥ u / ((weight ω (A.side v) (l :: w) * if v = A.root ∧ (l :: w).head? = some Letter.e then X else 1) * if (l :: w).getLast? = some Letter.e then X else 1)) (u ⬝ᵥ A.amp (l :: w) v)
    rw [amp, Graph.dot_ser, Graph.dot_flow, sum_div]
    --> ⊢ Dom (a v + b v * ↑(l :: w).length) (∑ i with A.src i = v ∧ A.lab i = l, c i * u ᵥ* A.K i ⬝ᵥ A.flow c A.K A.K (spot A.fin A.β A.β) w (A.dst i) *ᵥ u ᵥ* A.K i / …) (∑ e with A.src e = v ∧ A.lab e = l, u ᵥ* A.K e ⬝ᵥ (A.ser A.K w) (Pi.single A.fin A.β) (A.dst e))
    refine (Dom.sum (x := fun e => (if A.dst e = A.fin ↔ w = [] then p e else 0) *
      (a (A.dst e) + b (A.dst e) * w.length)) fun e he => ?_).mono ?_ le_rfl
    --> e : E;  he : e ∈ {e | A.src e = v ∧ A.lab e = l}
    --> ⊢ Dom ((if A.dst e = A.fin ↔ w = [] then p e else 0) * (a (A.dst e) + b (A.dst e) * ↑w.length)) (c e * u ᵥ* A.K e ⬝ᵥ A.flow c A.K A.K (spot A.fin A.β A.β) w (A.dst e) *ᵥ u ᵥ* A.K e / …) (u ᵥ* A.K e ⬝ᵥ …)
    · by_cases k : A.dst e = A.fin ↔ w = []; swap
      --> k : ¬(A.dst e = A.fin ↔ w = [])
      · cases w <;> simp at k <;> constructor <;> simp [k, Graph.flow, spot, dot_outer, Graph.dot_ser, Graph.dot_pull, A.src_ne]
      --> k : A.dst e = A.fin ↔ w = []
      rw [if_pos k]
      --> ⊢ Dom (p e * …) … …
      obtain ⟨-, rfl, rfl⟩ := mem_filter.1 he
      --> he : e ∈ {e_1 | A.src e_1 = A.src e ∧ A.lab e_1 = A.lab e}
      --> ⊢ Dom … (… / ((weight ω (A.side (A.src e)) (A.lab e :: w) * if A.src e = A.root ∧ (A.lab e :: w).head? = some Letter.e then X else 1) * if (A.lab e :: w).getLast? = some Letter.e then X else 1)) …
      have h1 := h.hω (A.side (A.src e)) (A.lab e)
      --> h1 : 0 < ω (A.side (A.src e)) (A.lab e)
      have h2 := h.hc e
      --> h2 : 0 < c e
      have h3 := weight_pos h.hω (A.side (A.dst e)) w
      --> h3 : 0 < weight ω (A.side (A.dst e)) w
      have hp : 0 < p e := by rw [h.hp]; /-> ⊢ 0 < ((ω (A.side (A.src e)) (A.lab e) * if A.src e = A.root ∧ A.lab e = Letter.e then X else 1) * if A.dst e = A.fin ∧ A.lab e = Letter.e then X else 1) / c e -/ positivity
      simp only [weight, ← A.side_dst]
      --> ⊢ Dom … (… / ((ω (A.side (A.src e)) (A.lab e) * weight ω (A.side (A.dst e)) w * …) * …)) …
      have := Dom.scale (c := 1) ⟨hp.le, inv_nonneg.2 hp.le, by simp [hp.ne']⟩ (ih (A.dst e) (u ᵥ* A.K e))
      --> this : Dom (p e * (a (A.dst e) + b (A.dst e) * ↑w.length)) ((p e)⁻¹ * (u ᵥ* A.K e ⬝ᵥ A.flow c A.K A.K (spot A.fin A.β A.β) w (A.dst e) *ᵥ u ᵥ* A.K e / ((weight ω (A.side (A.dst e)) w * if A.dst e = A.root ∧ w.head? = some Letter.e then X else 1) * if w.getLast? = some Letter.e then X else 1))) (1 * u ᵥ* A.K e ⬝ᵥ A.amp w (A.dst e))
      rw [one_mul] at this
      --> this : Dom … … (u ᵥ* A.K e ⬝ᵥ A.amp w (A.dst e))
      refine this.mono le_rfl ?_
      --> ⊢ (p e)⁻¹ * (… / ((weight ω (A.side (A.dst e)) w * if A.dst e = A.root ∧ w.head? = some Letter.e then X else 1) * if w.getLast? = some Letter.e then X else 1)) ≤ c e * u ᵥ* A.K e ⬝ᵥ A.flow c A.K A.K (spot A.fin A.β A.β) w (A.dst e) *ᵥ u ᵥ* A.K e / …
      have q := (A.flow_nonneg A.K (h.hc · |>.le) (Pi.single A.fin A.β) w (A.dst e)).posSemidef.dotProduct_mulVec_nonneg
        (u ᵥ* A.K e)
      --> q : 0 ≤ star (u ᵥ* A.K e) ⬝ᵥ A.flow c A.K A.K (outer (Pi.single A.fin A.β) (Pi.single A.fin A.β)) w (A.dst e) *ᵥ u ᵥ* A.K e
      grw [show (if (A.lab e :: w).getLast? = some .e then X else 1) ≤
        (if A.dst e = A.fin ∧ A.lab e = .e then X else 1) * if w.getLast? = some .e then X else 1 from ?_]
      --> ⊢ … ≤ … / (… * ((if A.dst e = A.fin ∧ A.lab e = Letter.e then X else 1) * if w.getLast? = some Letter.e then X else 1))
      · simp only [h.hp, A.dst_ne, false_and, if_false, inv_div, List.head?_cons, Option.some_inj]
        exact le_of_eq (by ring)
      --> ⊢ 0 ≤ c e * u ᵥ* A.K e ⬝ᵥ A.flow c A.K A.K (spot A.fin A.β A.β) w (A.dst e) *ᵥ u ᵥ* A.K e
      · exact mul_nonneg h2.le q
      --> ⊢ (if … then X else 1) ≤ (if A.dst e = A.fin ∧ A.lab e = Letter.e then X else 1) * if w.getLast? = some Letter.e then X else 1
      cases w
      --> ih : ∀ (v : V) (u : ι → ℝ), Dom (a v + b v * ↑[].length) (u ⬝ᵥ A.flow c A.K A.K (spot A.fin A.β A.β) [] v *ᵥ u / ((weight ω (A.side v) [] * if v = A.root ∧ [].head? = some Letter.e then X else 1) * if [].getLast? = some Letter.e then X else 1)) (u ⬝ᵥ A.amp [] v)
      --> k : A.dst e = A.fin ↔ [] = [];  h3 : 0 < weight ω (A.side (A.dst e)) []
      --> this : Dom (p e * (a (A.dst e) + b (A.dst e) * ↑[].length)) ((p e)⁻¹ * (u ᵥ* A.K e ⬝ᵥ A.flow c A.K A.K (spot A.fin A.β A.β) [] (A.dst e) *ᵥ u ᵥ* A.K e / ((weight ω (A.side (A.dst e)) [] * if A.dst e = A.root ∧ [].head? = some Letter.e then X else 1) * if [].getLast? = some Letter.e then X else 1))) (u ᵥ* A.K e ⬝ᵥ A.amp [] (A.dst e))
      --> q : 0 ≤ star (u ᵥ* A.K e) ⬝ᵥ A.flow c A.K A.K … [] (A.dst e) *ᵥ u ᵥ* A.K e
      --> ⊢ (if [A.lab e].getLast? = some Letter.e then X else 1) ≤ … * if [].getLast? = some Letter.e then X else 1
      · simp at k; /-> k : A.dst e = A.fin -/ simp [k]
      --> ih : ∀ (v : V) (u : ι → ℝ), Dom (a v + b v * ↑(head✝ :: tail✝).length) (u ⬝ᵥ A.flow c A.K A.K (spot A.fin A.β A.β) (head✝ :: tail✝) v *ᵥ u / ((weight ω (A.side v) (head✝ :: tail✝) * if v = A.root ∧ (head✝ :: tail✝).head? = some Letter.e then X else 1) * if (head✝ :: tail✝).getLast? = some Letter.e then X else 1)) (u ⬝ᵥ A.amp (head✝ :: tail✝) v)
      --> k : A.dst e = A.fin ↔ head✝ :: tail✝ = [];  h3 : 0 < weight ω (A.side (A.dst e)) (head✝ :: tail✝)
      --> this : Dom (p e * (a (A.dst e) + b (A.dst e) * ↑(head✝ :: tail✝).length)) ((p e)⁻¹ * (u ᵥ* A.K e ⬝ᵥ A.flow c A.K A.K (spot A.fin A.β A.β) (head✝ :: tail✝) (A.dst e) *ᵥ u ᵥ* A.K e / ((weight ω (A.side (A.dst e)) (head✝ :: tail✝) * if A.dst e = A.root ∧ (head✝ :: tail✝).head? = some Letter.e then X else 1) * if (head✝ :: tail✝).getLast? = some Letter.e then X else 1))) (u ᵥ* A.K e ⬝ᵥ A.amp (head✝ :: tail✝) (A.dst e))
      --> q : 0 ≤ star (u ᵥ* A.K e) ⬝ᵥ A.flow c A.K A.K … (head✝ :: tail✝) (A.dst e) *ᵥ u ᵥ* A.K e
      --> ⊢ (if (A.lab e :: head✝ :: tail✝).getLast? = some Letter.e then X else 1) ≤ … * if (head✝ :: tail✝).getLast? = some Letter.e then X else 1
      · exact le_mul_of_one_le_left (by positivity) (by split <;> simp [hX])
    --> ⊢ ∑ i with A.src i = v ∧ A.lab i = l, (if A.dst i = A.fin ↔ w = [] then p i else 0) * (a (A.dst i) + b (A.dst i) * ↑w.length) ≤ a v + b v * ↑(l :: w).length
    · simp only [mul_add, ← mul_assoc, sum_add_distrib, ← Finset.sum_mul, List.length_cons, Nat.cast_succ]
      --> ⊢ ∑ x with A.src x = v ∧ A.lab x = l, (if A.dst x = A.fin ↔ w = [] then p x else 0) * a (A.dst x) + (∑ i with A.src i = v ∧ A.lab i = l, … * b (A.dst i)) * ↑w.length ≤ a v + (b v * ↑w.length + b v * 1)
      grw [h.ha v l w, h.hb v l w]; /-> ⊢ a v + b v + b v * ↑w.length ≤ a v + (b v * ↑w.length + b v * 1) -/ linarith

def padding (X s : ℝ) : ℝ := 1 + (1 + s / (s - 1) / 5) / (X * (s - 1))

lemma hasSum_pad {s : ℝ} (h : 1 < s) : HasSum (fun i : ℕ => (1 + i / 5) / (s ^ i * if i = 0 then 1 else X)) (padding X s) := by
  have l : ‖s⁻¹‖ < 1 := norm_inv s ▸ inv_lt_one_of_one_lt₀ (h.trans_le (le_abs_self s))
  have := sub_pos.2 h
  --> this : 0 < s - 1
  convert! (((hasSum_geometric_of_norm_lt_one l).add ((hasSum_coe_mul_geometric_of_norm_lt_one l).div_const 5)).div_const X).update 0 1 using 1
  --> ⊢ … = Function.update (fun i => (s⁻¹ ^ i + ↑i * s⁻¹ ^ i / 5) / X) 0 1
  · ext (_ | i) <;> simp; /-> i : ℕ  ⊢ (1 + (↑i + 1) / 5) / (s ^ (i + 1) * X) = ((s ^ (i + 1))⁻¹ + (↑i + 1) * (s ^ (i + 1))⁻¹ / 5) / X -/ ring
  --> ⊢ padding X s = 1 - (s⁻¹ ^ 0 + ↑0 * s⁻¹ ^ 0 / 5) / X + ((1 - s⁻¹)⁻¹ + s⁻¹ / (1 - s⁻¹) ^ 2 / 5) / X
  · simp [padding]; /-> ⊢ 1 + (1 + s / (s - 1) / 5) / (X * (s - 1)) = 1 - X⁻¹ + ((1 - s⁻¹)⁻¹ + s⁻¹ / (1 - s⁻¹) ^ 2 / 5) / X -/ field

theorem Net.Split.bound (h : A.Split ω X c p a b) {α r B} (hr : A.Computes α r)
    (hB : ∀ S : Finset Word, ∑ w ∈ S, α ⬝ᵥ A.flow c A.K A.K (spot A.fin A.β A.β) w A.root *ᵥ α ≤ B)
    (S : Finset Word) (hS : ∀ σ ∈ S, Inner σ) : ∑ σ ∈ S, perLetter ω σ * r σ ^ 2 ≤ padding X (ω .L .e) * padding X (ω .R .e) * B := by
  have hX := h.hX
  --> hX : 1 ≤ X
  obtain ⟨hL, hR⟩ := h.out
  --> hL : 1 < ω Side.L Letter.e;  hR : 1 < ω Side.R Letter.e
  have s1 := hasSum_pad (X := X) hL
  --> s1 : HasSum (fun i => (1 + ↑i / 5) / (ω Side.L Letter.e ^ i * if i = 0 then 1 else X)) (padding X (ω Side.L Letter.e))
  have s2 := hasSum_pad (X := X) hR
  --> s2 : HasSum (fun i => (1 + ↑i / 5) / (ω Side.R Letter.e ^ i * if i = 0 then 1 else X)) (padding X (ω Side.R Letter.e))
  have s := hasSum_mul s1 s2
  --> s : HasSum (fun p => (1 + ↑p.1 / 5) / (ω Side.L Letter.e ^ p.1 * if p.1 = 0 then 1 else X) * ((1 + ↑p.2 / 5) / (ω Side.R Letter.e ^ p.2 * if p.2 = 0 then 1 else X))) (padding X (ω Side.L Letter.e) * padding X (ω Side.R Letter.e))
  generalize padding .. * _ = C at *
  --> C : ℝ;  s : HasSum … C  ⊢ ∑ σ ∈ S, perLetter ω σ * r σ ^ 2 ≤ C * B
  have hC := s.nonneg fun _ => by positivity
  --> hC : 0 ≤ C
  refine le_of_tendsto' (tendsto_finsetSum _ fun σ k => (Filter.Tendsto.pow (hr σ (hS σ k).1) 2).const_mul _) fun T => ?_
  --> T : Finset (ℕ × ℕ)
  --> ⊢ ∑ c ∈ S, perLetter ω c * (∑ b ∈ T, (fun p => α ⬝ᵥ A.amp (pad p.1 p.2 c) A.root) b) ^ 2 ≤ C * B
  grw [← hB ((S ×ˢ T).image fun x => pad x.2.1 x.2.2 x.1)]
  --> ⊢ … ≤ C * ∑ w ∈ image (fun x => pad x.2.1 x.2.2 x.1) (S ×ˢ T), α ⬝ᵥ A.flow c A.K A.K (spot A.fin A.β A.β) w A.root *ᵥ α
  rw [sum_image fun x a y b k => Prod.ext_iff.2 (pad_inj (hS _ (mem_product.1 a).1).1 (hS _ (mem_product.1 b).1).1 k),
    sum_product, Finset.mul_sum]
  --> ⊢ … ≤ ∑ i ∈ S, C * ∑ y ∈ T, α ⬝ᵥ A.flow c A.K A.K (spot A.fin A.β A.β) (pad (i, y).2.1 (i, y).2.2 (i, y).1) A.root *ᵥ α
  refine sum_le_sum fun σ hσ => ?_
  --> σ : Word;  hσ : σ ∈ S
  --> ⊢ perLetter ω σ * (∑ b ∈ T, (fun p => α ⬝ᵥ A.amp (pad p.1 p.2 σ) A.root) b) ^ 2 ≤ C * ∑ y ∈ T, α ⬝ᵥ A.flow c A.K A.K (spot A.fin A.β A.β) (pad (σ, y).2.1 (σ, y).2.2 (σ, y).1) A.root *ᵥ α
  obtain ⟨a1, a2, a3⟩ := (hS σ hσ).1
  --> a1 : Valid σ;  a2 : List.head? σ ≠ some Letter.e;  a3 : List.getLast? σ ≠ some Letter.e
  have a0 : σ ≠ [] := by rintro rfl; /-> hσ : [] ∈ S;  a1 : Valid [];  a2 : [].head? ≠ some Letter.e;  a3 : [].getLast? ≠ some Letter.e  ⊢ False -/ cases a1
  have h1 := weight_pos h.hω .L σ
  --> h1 : 0 < weight ω Side.L σ
  rw [perLetter, ← le_div_iff₀' (by positivity), mul_div_assoc, sum_div]
  --> ⊢ … ≤ C * ∑ i ∈ T, α ⬝ᵥ A.flow c A.K A.K (spot A.fin A.β A.β) (pad (σ, i).2.1 (σ, i).2.2 (σ, i).1) A.root *ᵥ α / (weight ω Side.L σ / ↑(max (List.length σ) 5))
  refine ((Dom.sum fun (i, j) _ => ?_).mono (sum_le_hasSum T (fun _ _ => by positivity) s) le_rfl).sq
  --> x✝¹ : ℕ × ℕ;  i j : ℕ;  x✝ : (i, j) ∈ T
  --> ⊢ Dom ((1 + ↑(i, j).1 / 5) / (ω Side.L Letter.e ^ (i, j).1 * if (i, j).1 = 0 then 1 else X) * ((1 + ↑(i, j).2 / 5) / (ω Side.R Letter.e ^ (i, j).2 * if (i, j).2 = 0 then 1 else X))) (α ⬝ᵥ A.flow c A.K A.K (spot A.fin A.β A.β) (pad (σ, i, j).2.1 (σ, i, j).2.2 (σ, i, j).1) A.root *ᵥ α / …) (α ⬝ᵥ A.amp (pad (i, j).1 (i, j).2 σ) A.root)
  have d := h.dom (pad i j σ) A.root α
  --> d : Dom (a A.root + b A.root * ↑(List.length (pad i j σ))) (α ⬝ᵥ A.flow c A.K A.K (spot A.fin A.β A.β) (pad i j σ) A.root *ᵥ α / ((weight ω (A.side A.root) (pad i j σ) * if A.root = A.root ∧ List.head? (pad i j σ) = some Letter.e then X else 1) * if List.getLast? (pad i j σ) = some Letter.e then X else 1)) (α ⬝ᵥ A.amp (pad i j σ) A.root)
  have e1 : (pad i j σ).head? = some .e ↔ ¬i = 0 := by cases i <;> cases σ <;> simp [pad, List.replicate] at a0 a2 ⊢; /-> x✝ : (0, j) ∈ T;  head✝ : Letter;  tail✝ : List Letter;  hσ : head✝ :: tail✝ ∈ S;  a1 : Valid (head✝ :: tail✝);  a3 : (head✝ :: tail✝).getLast? ≠ some Letter.e;  h1 : 0 < weight ω Side.L (head✝ :: tail✝);  a0 : True;  a2 : ¬head✝ = Letter.e  ⊢ ¬head✝ = Letter.e -/ exact a2
  have e2 : (pad i j σ).getLast? = some .e ↔ ¬j = 0 := by
    cases j
    --> x✝ : (i, 0) ∈ T
    --> d : Dom (a A.root + b A.root * ↑(List.length (pad i 0 σ))) (α ⬝ᵥ A.flow c A.K A.K (spot A.fin A.β A.β) (pad i 0 σ) A.root *ᵥ α / ((weight ω (A.side A.root) (pad i 0 σ) * if A.root = A.root ∧ List.head? (pad i 0 σ) = some Letter.e then X else 1) * if List.getLast? (pad i 0 σ) = some Letter.e then X else 1)) (α ⬝ᵥ A.amp (pad i 0 σ) A.root)
    --> e1 : List.head? (pad i 0 σ) = some Letter.e ↔ ¬i = 0
    --> ⊢ List.getLast? (pad i 0 σ) = some Letter.e ↔ ¬0 = 0
    · simpa [pad, List.getLast?_eq_some_getLast a0] using a3
    --> x✝ : (i, n✝ + 1) ∈ T
    --> d : Dom (a A.root + b A.root * ↑(List.length (pad i (n✝ + 1) σ))) (α ⬝ᵥ A.flow c A.K A.K (spot A.fin A.β A.β) (pad i (n✝ + 1) σ) A.root *ᵥ α / ((weight ω (A.side A.root) (pad i (n✝ + 1) σ) * if A.root = A.root ∧ List.head? (pad i (n✝ + 1) σ) = some Letter.e then X else 1) * if List.getLast? (pad i (n✝ + 1) σ) = some Letter.e then X else 1)) (α ⬝ᵥ A.amp (pad i (n✝ + 1) σ) A.root)
    --> e1 : List.head? (pad i (n✝ + 1) σ) = some Letter.e ↔ ¬i = 0
    --> ⊢ List.getLast? (pad i (n✝ + 1) σ) = some Letter.e ↔ ¬n✝ + 1 = 0
    · simp [pad_succ_right]
  simp only [h.ends, A.side_root, weight_pad a1, e1, e2, true_and, ite_not, zero_add, one_mul] at d
  --> d : Dom (↑(List.length (pad i j σ))) (… / ((ω Side.L Letter.e ^ i * (weight ω Side.L σ * ω Side.R Letter.e ^ j) * if i = 0 then 1 else X) * if j = 0 then 1 else X)) (α ⬝ᵥ A.amp (pad i j σ) A.root)
  have l : (pad i j σ).length ≤ (1 + i / 5 : ℝ) * (1 + j / 5) * (max σ.length 5 : ℕ) := by
    field_simp; norm_cast; rw [length_pad]; /-> ⊢ (i + List.length σ + j) * 5 ^ 2 ≤ (5 + i) * (5 + j) * max (List.length σ) 5 -/ nlinarith [le_max_left σ.length 5, le_max_right σ.length 5, (i * j * max σ.length 5).zero_le]
  refine ⟨by positivity, div_nonneg ((A.flow_nonneg A.K (h.hc · |>.le) _ _ _).posSemidef.dotProduct_mulVec_nonneg α)
    (by positivity), (d.mono l le_rfl).sq.trans_eq (by field)⟩

structure Graph.Lyap (G : Graph V E) (c : E → ℝ) (K : E → Sq ι) (L : V → Prop) (P x y : V → Sq ι) : Prop where
  pos : 0 ≤ P
  edge : ∀ e, L (G.dst e) → L (G.src e)
  left : ∀ v, L v → x v + G.push c K K P v ≤ P v ∧ y v = 0
  right : ∀ v, ¬L v → y v + G.pull c K K P v ≤ P v ∧ x v = 0

theorem Graph.Lyap.bound {G : Graph V E} {K L P v v'} [DecidablePred L] {α β : ι → ℝ} (hc : ∀ e, 0 ≤ c e)
    (h : G.Lyap c K L P (spot v α α) (spot v' β β)) (S : Finset Word) :
    ∑ w ∈ S, α ⬝ᵥ G.flow c K K (spot v' β β) w v *ᵥ α ≤
      ∑ e, c e * if L (G.src e) ∧ ¬L (G.dst e) then (P (G.src e) * (K e * P (G.dst e) * (K e)ᵀ)).trace else 0 := by
  refine sum_le_words (fun w => (G.flow_nonneg K hc _ w v).posSemidef.dotProduct_mulVec_nonneg α) (fun N => ?_) S
  --> N : ℕ
  --> ⊢ ∑ n ∈ range N, ∑ w ∈ words n, star α ⬝ᵥ G.flow c K K (outer (Pi.single v' β) (Pi.single v' β)) w v *ᵥ α ≤ …
  simp only [← dotProduct_sum, ← sum_mulVec, ← Finset.sum_apply v, sum_flow, star_trivial]
  --> ⊢ α ⬝ᵥ (∑ c_1 ∈ range N, (G.pull c K K ^ c_1) …) v *ᵥ α ≤ …
  rw [← ip_single, ← spot, ← spot]
  --> ⊢ ip (spot v α α) (∑ c_1 ∈ range N, (G.pull c K K ^ c_1) (spot v' β β)) ≤ …
  have y0 : 0 ≤ spot v' β β := outer_nonneg _
  generalize spot v α α = x, spot v' β β = y at *
  --> x y : V → Sq ι;  h : G.Lyap c K L P x y;  y0 : 0 ≤ y
  --> ⊢ ip x (∑ c_1 ∈ range N, (G.pull c K K ^ c_1) y) ≤ …
  let Y N := ∑ n ∈ range N, (G.pull c K K ^ n) y
  have pos (n : ℕ) : 0 ≤ (G.pull c K K ^ n) y := by induction n <;> simp [pow_succ', pull_nonneg, *]
  have step (N) : Y (N + 1) = y + G.pull c K K (Y N) := by simp [Y, sum_range_succ', pow_succ', add_comm y]
  have right (N v) (k : ¬L v) : Y N v ≤ P v := by
    induction N generalizing v with
    --> ⊢ Y 0 v ≤ P v
    | zero => exact h.pos v
    --> ih : ∀ (v : V), ¬L v → Y N v ≤ P v  ⊢ Y (N + 1) v ≤ P v
    | succ N ih => grw [step, Pi.add_apply, G.pull_mono K hc fun e he => ih _ (mt (h.edge e) (he ▸ k)), (h.right v k).1]
  let Λ v := if L v then P v else 0
  have Λ0 : 0 ≤ Λ := fun v => ite_nonneg (h.pos v) le_rfl
  have mono {X Y Z : V → Sq ι} (a : 0 ≤ X) (b : Y ≤ Z) : ip X Y ≤ ip X Z :=
    sum_le_sum fun v _ => (tr_eq (a v)).symm ▸ trace_mono (a v) (b v)
  have h1 := mono Λ0 (show Y N ≤ Y (N + 1) by simp [Y, sum_range_succ, pos])
  --> h1 : ip Λ (Y N) ≤ ip Λ (Y (N + 1))
  have h2 : ip (Y N) (x + G.push (fun e => if L (G.dst e) then c e else 0) K K P) ≤ ip (Y N) Λ := by
    refine mono (sum_nonneg' pos) fun v => ?_
    --> ⊢ (x + (G.push (fun e => if L (G.dst e) then c e else 0) K K) P) v ≤ Λ v
    by_cases k : L v
    --> k : L v
    · simpa +contextual [Λ, k, pull_apply, sum_filter] using (h.left v k).1
    --> k : ¬L v
    · simp +contextual [Λ, k, pull_apply, sum_filter, h.right v k]
  rw [step, ip_add, show ip Λ y = 0 from sum_eq_zero fun v _ => by simp +contextual [Λ, apply_ite, h.left], ip_pull] at h1
  --> h1 : ip Λ (Y N) ≤ 0 + ∑ e, c e * ((Λ (G.src e))ᵀ * (K e * Y N (G.dst e) * (K e)ᵀ)).trace
  rw [ip_add, ← ip_push, ip_pull, ip_comm _ x, ip_comm _ Λ] at h2
  --> h2 : ip x (Y N) + ∑ e, (if L (G.dst e) then c e else 0) * ((P (G.src e))ᵀ * (K e * Y N (G.dst e) * (K e)ᵀ)).trace ≤ ip Λ (Y N)
  refine (le_sub_iff_add_le.2 (h2.trans h1)).trans ?_
  --> ⊢ 0 + ∑ e, c e * ((Λ (G.src e))ᵀ * (K e * Y N (G.dst e) * (K e)ᵀ)).trace - ∑ e, (if L (G.dst e) then c e else 0) * ((P (G.src e))ᵀ * (K e * Y N (G.dst e) * (K e)ᵀ)).trace ≤ …
  rw [zero_add, ← sum_sub_distrib]
  --> ⊢ ∑ x, (c x * ((Λ (G.src x))ᵀ * (K x * Y N (G.dst x) * (K x)ᵀ)).trace - (if L (G.dst x) then c x else 0) * ((P (G.src x))ᵀ * (K x * Y N (G.dst x) * (K x)ᵀ)).trace) ≤ …
  refine sum_le_sum fun e _ => ?_
  --> e : E;  x✝ : e ∈ univ
  --> ⊢ c e * ((Λ (G.src e))ᵀ * (K e * Y N (G.dst e) * (K e)ᵀ)).trace - (if L (G.dst e) then c e else 0) * ((P (G.src e))ᵀ * (K e * Y N (G.dst e) * (K e)ᵀ)).trace ≤ …
  by_cases a : L (G.dst e); /-> a : L (G.dst e) -/ simp [Λ, a, h.edge]
  --> a : ¬L (G.dst e)
  by_cases b : L (G.src e) <;> simp [Λ, a, b, tr_eq (h.pos _)]
  --> b : L (G.src e)  ⊢ c e * (P (G.src e) * (K e * Y N (G.dst e) * (K e)ᵀ)).trace ≤ c e * …
  exact mul_le_mul_of_nonneg_left (trace_mono (h.pos _) (star_right_conjugate_le_conjugate (right N _ a) _)) (hc e)

end
end Poly.Aut
end

section -- Aut.Pair
/-! The pairing of two automata, from approximate environments. -/

namespace Poly.Aut
open Finset Matrix Poly.Gap
open scoped MatrixOrder
noncomputable section

variable {ι V E : Type} [Fintype ι] [DecidableEq ι] [Fintype V] [DecidableEq V] [Fintype E]

lemma quad_nonneg {P : Sq ι} (h : 0 ≤ P) (u) : 0 ≤ u ⬝ᵥ P *ᵥ u := by simpa using quad_mono h u

/-- The matrix `[[P, X], [Xᵀ, R]]` is positive semidefinite. -/
def Block (P R X : Sq ι) : Prop := ∀ u v, Dom (u ⬝ᵥ P *ᵥ u) (v ⬝ᵥ R *ᵥ v) (u ⬝ᵥ X *ᵥ v)

lemma block_inv {M : Sq ι} (h : M.PosDef) (Y) : Block (Y * M * Yᵀ) M⁻¹ Y := fun u v => by
  --> ⊢ Dom (u ⬝ᵥ (Y * M * Yᵀ) *ᵥ u) (v ⬝ᵥ M⁻¹ *ᵥ v) (u ⬝ᵥ Y *ᵥ v)
  have := h.isUnit.invertible
  --> this : Invertible M
  obtain ⟨L, e : _ = L * Lᵀ⟩ := Sym.psd_factor h.posSemidef.nonneg
  --> L : Matrix ι ι ℝ;  e : M = L * Lᵀ
  have key (u v) (X Y : Sq ι) : ∑ i, (u ᵥ* (X * L)) i * ((Y * L)ᵀ *ᵥ v) i = u ⬝ᵥ (X * M * Yᵀ) *ᵥ v := by
    rw [← dotProduct]; /-> ⊢ u ᵥ* (X * L) ⬝ᵥ (Y * L)ᵀ *ᵥ v = u ⬝ᵥ (X * M * Yᵀ) *ᵥ v -/ simp [e, dotProduct_mulVec, mul_assoc]
  suffices Dom (u ⬝ᵥ (Y * M * Yᵀ) *ᵥ u) (v ⬝ᵥ (M⁻¹ * M * M⁻¹ᵀ) *ᵥ v) (u ⬝ᵥ (Y * M * M⁻¹ᵀ) *ᵥ v) by
    --> this : Dom (u ⬝ᵥ (Y * M * Yᵀ) *ᵥ u) (v ⬝ᵥ (M⁻¹ * M * M⁻¹ᵀ) *ᵥ v) (u ⬝ᵥ (Y * M * M⁻¹ᵀ) *ᵥ v)
    simpa [tr_eq h.inv.posSemidef.nonneg] using this
  simp only [← key, mulVec_transpose]
  --> ⊢ Dom (∑ x, (u ᵥ* (Y * L)) x * (u ᵥ* (Y * L)) x) (∑ x, (v ᵥ* (M⁻¹ * L)) x * (v ᵥ* (M⁻¹ * L)) x) (∑ x, (u ᵥ* (Y * L)) x * (v ᵥ* (M⁻¹ * L)) x)
  exact .sum fun _ _ => .mul ..

lemma Block.pair {P R Y M : Sq ι} (b : Block P R Y) (h : M.PosDef) (X : Sq ι) :
    Dom (M⁻¹ᵀ * P).trace ((Xᵀ * M * X)ᵀ * R).trace (Xᵀ * Y).trace := by
  have := h.isUnit.invertible
  --> this : Invertible M
  obtain ⟨L, e⟩ : ∃ L : Sq ι, M = Lᵀ * L := (Sym.psd_factor h.posSemidef.nonneg).imp' transpose fun _ => id
  have key (X Y P : Sq ι) : ((Xᵀ * M * Y)ᵀ * P).trace = ∑ i, (L * X) i ⬝ᵥ P *ᵥ (L * Y) i := by
    change _ = (L * X * (P * (L * Y)ᵀ)).trace
    --> ⊢ ((Xᵀ * M * Y)ᵀ * P).trace = (L * X * (P * (L * Y)ᵀ)).trace
    rw [← mul_assoc, trace_mul_comm _ (L * Y)ᵀ]; /-> ⊢ ((Xᵀ * M * Y)ᵀ * P).trace = ((L * Y)ᵀ * (L * X * P)).trace -/ simp [e, mul_assoc]
  suffices Dom ((M⁻¹ᵀ * M * M⁻¹)ᵀ * P).trace ((Xᵀ * M * X)ᵀ * R).trace ((M⁻¹ᵀ * M * X)ᵀ * Y).trace by
    --> this : Dom ((M⁻¹ᵀ * M * M⁻¹)ᵀ * P).trace ((Xᵀ * M * X)ᵀ * R).trace ((M⁻¹ᵀ * M * X)ᵀ * Y).trace
    simpa [tr_eq h.inv.posSemidef.nonneg] using this
  simp only [key]
  --> ⊢ Dom (∑ i, (L * M⁻¹) i ⬝ᵥ P *ᵥ (L * M⁻¹) i) (∑ i, (L * X) i ⬝ᵥ R *ᵥ (L * X) i) (∑ i, (L * M⁻¹) i ⬝ᵥ Y *ᵥ (L * X) i)
  exact .sum fun _ _ => b ..

variable {G : Graph V E} {c t t' : E → ℝ} {B K : E → Sq ι} {ν ν' η η' : V → Sq ι}

lemma ip_pow (n : ℕ) (X Y) : ip X ((G.pull c B K ^ n) Y) = ip Y ((G.push c B K ^ n) X) := by
  induction n generalizing X with
  --> ⊢ ip X ((G.pull c B K ^ 0) Y) = ip Y ((G.push c B K ^ 0) X)
  | zero => exact ip_comm ..
  --> ih : ∀ (X : V → Sq ι), ip X ((G.pull c B K ^ n) Y) = ip Y ((G.push c B K ^ n) X)
  --> ⊢ ip X ((G.pull c B K ^ (n + 1)) Y) = ip Y ((G.push c B K ^ (n + 1)) X)
  | succ n ih => rw [pow_succ', Module.End.mul_apply, G.ip_push, ip_comm, ih]; /-> ⊢ ip Y ((G.push c B K ^ n) ((G.push c B K) X)) = ip Y ((G.push c B K ^ (n + 1)) X) -/ rfl

variable (G c K η η') in
structure Shrinks : Prop where
  hc : ∀ e, 0 ≤ c e
  pos : 0 ≤ η
  gap : ∀ v, (η' v).PosDef
  le : η'⁻¹ + G.pull c K K η ≤ η

namespace Shrinks
variable (h : Shrinks G c K η η')
include h

lemma series {X} {C : ℝ} (hC : 0 ≤ C) (hX : X ≤ C • η'⁻¹) (N) : ∑ n ∈ range N, (G.pull c K K ^ n) X ≤ C • η := by
  induction N with
  --> ⊢ ∑ n ∈ range 0, (G.pull c K K ^ n) X ≤ C • η
  | zero => exact smul_nonneg hC h.pos
  | succ N ih =>
    --> ih : ∑ n ∈ range N, (G.pull c K K ^ n) X ≤ C • η  ⊢ ∑ n ∈ range (N + 1), (G.pull c K K ^ n) X ≤ C • η
    refine le_trans ?_ (smul_le_smul_of_nonneg_left h.le hC)
    --> ⊢ ∑ n ∈ range (N + 1), (G.pull c K K ^ n) X ≤ C • (η'⁻¹ + (G.pull c K K) η)
    rw [sum_range_succ', add_comm, smul_add, ← map_smul]
    --> ⊢ (G.pull c K K ^ 0) X + ∑ k ∈ range N, (G.pull c K K ^ (k + 1)) X ≤ C • η'⁻¹ + (G.pull c K K) (C • η)
    simp only [pow_succ', Module.End.mul_apply, ← map_sum]
    --> ⊢ (G.pull c K K ^ 0) X + (G.pull c K K) (∑ x ∈ range N, (G.pull c K K ^ x) X) ≤ C • η'⁻¹ + (G.pull c K K) (C • η)
    exact add_le_add hX fun v => G.pull_mono K h.hc fun _ _ => ih _

lemma ip_le {W} (hW : 0 ≤ W) (N) : ∑ n ∈ range N, ip W ((G.pull c K K ^ n) η'⁻¹) ≤ ip W η :=
  sum_comm.trans_le (sum_le_sum fun v _ => by
    --> ⊢ ∑ x ∈ range N, ((W v)ᵀ * (G.pull c K K ^ x) η'⁻¹ v).trace ≤ ((W v)ᵀ * η v).trace
    simpa [tr_eq (hW v), Finset.mul_sum] using trace_mono (hW v) (h.series zero_le_one le_rfl N v))

omit [Fintype V] in
lemma sq (v u x) : (u ⬝ᵥ x) ^ 2 ≤ x ⬝ᵥ η' v *ᵥ x * u ⬝ᵥ (η' v)⁻¹ *ᵥ u := by
  simpa [dotProduct_comm u x] using (block_inv (h.gap v) 1 x u).sq

lemma summable (x v u) : Summable fun n : ℕ => u ⬝ᵥ (G.pull c K K ^ n) (outer x x) v *ᵥ u := by
  obtain ⟨C, hC⟩ := Finite.exists_le fun v => x v ⬝ᵥ η' v *ᵥ x v
  --> C : ℝ;  hC : ∀ (i : V), x i ⬝ᵥ η' i *ᵥ x i ≤ C
  have p (v) := (h.gap v).posSemidef
  --> p : ∀ (v : V), PosSemidef (η' v)
  have C0 := (quad_nonneg (p v).nonneg _).trans (hC v)
  --> C0 : 0 ≤ C
  have pos (n : ℕ) : 0 ≤ (G.pull c K K ^ n) (outer x x) := by
    induction n <;> simp [pow_succ', outer_nonneg, G.pull_nonneg K h.hc, *]
  have le := h.series (X := outer x x) C0 fun v => PosSemidef.of_dotProduct_mulVec_nonneg
    (((p v).inv.smul C0).1.sub (outer_nonneg x v).posSemidef.1) fun u => by
      --> ⊢ 0 ≤ star u ⬝ᵥ ((C • η'⁻¹) v - outer x x v) *ᵥ u
      simp [sub_mulVec, smul_mulVec, dot_outer]
      --> ⊢ u ⬝ᵥ x v * u ⬝ᵥ x v ≤ C * u ⬝ᵥ (η' v)⁻¹ *ᵥ u
      nlinarith [h.sq v u (x v), hC v, quad_nonneg (p v).inv.nonneg u]
  --> le : ∀ (N : ℕ), ∑ n ∈ range N, (G.pull c K K ^ n) (outer x x) ≤ C • η
  exact summable_of_sum_range_le (fun n => quad_nonneg (pos n v) u) fun N =>
    le_of_eq_of_le (by simp [sum_mulVec, dotProduct_sum]) (quad_mono (le N v) u)

lemma stable (e) (he : G.src e = G.dst e) (gt : 1 < c e) : Stable (K e) := by
  have pos := one_pos.trans gt
  --> pos : 0 < c e
  have p := (h.gap (G.dst e)).posSemidef
  --> p : PosSemidef (η' (G.dst e))
  have key (n : ℕ) (u) : u ᵥ* K e ^ n ⬝ᵥ η (G.dst e) *ᵥ (u ᵥ* K e ^ n) ≤ (1 / c e) ^ n * u ⬝ᵥ η (G.dst e) *ᵥ u := by
    induction n with
    --> ⊢ u ᵥ* K e ^ 0 ⬝ᵥ η (G.dst e) *ᵥ u ᵥ* K e ^ 0 ≤ (1 / c e) ^ 0 * u ⬝ᵥ η (G.dst e) *ᵥ u
    | zero => simp
    | succ n ih =>
      --> ih : u ᵥ* K e ^ n ⬝ᵥ η (G.dst e) *ᵥ u ᵥ* K e ^ n ≤ (1 / c e) ^ n * u ⬝ᵥ η (G.dst e) *ᵥ u
      --> ⊢ u ᵥ* K e ^ (n + 1) ⬝ᵥ η (G.dst e) *ᵥ u ᵥ* K e ^ (n + 1) ≤ (1 / c e) ^ (n + 1) * u ⬝ᵥ η (G.dst e) *ᵥ u
      grw [pow_succ, pow_succ', mul_assoc, ← ih, div_mul_eq_mul_div, le_div_iff₀' pos, ← vecMul_vecMul, one_mul]
      --> ⊢ c e * u ᵥ* K e ^ n ᵥ* K e ⬝ᵥ η (G.dst e) *ᵥ u ᵥ* K e ^ n ᵥ* K e ≤ u ᵥ* K e ^ n ⬝ᵥ η (G.dst e) *ᵥ u ᵥ* K e ^ n
      have := quad_mono (le_of_add_le_of_nonneg_right (h.le _) p.inv.nonneg) (u ᵥ* K e ^ n)
      --> this : u ᵥ* K e ^ n ⬝ᵥ (G.pull c K K) η (G.dst e) *ᵥ u ᵥ* K e ^ n ≤ u ᵥ* K e ^ n ⬝ᵥ η (G.dst e) *ᵥ u ᵥ* K e ^ n
      rw [G.dot_pull] at this
      --> this : ∑ e_1 with G.src e_1 = G.dst e, c e_1 * u ᵥ* K e ^ n ᵥ* K e_1 ⬝ᵥ η (G.dst e_1) *ᵥ u ᵥ* K e ^ n ᵥ* K e_1 ≤ …
      exact this.trans' (single_le_sum (a := e) (fun e _ => mul_nonneg (h.hc e) (quad_nonneg (h.pos (G.dst e)) (_ ᵥ* K e))) (by simpa))
  refine Pi.summable.2 fun i => Pi.summable.2 fun j => .of_norm_bounded ((summable_geometric_of_lt_one (Real.sqrt_nonneg (1 / c e))
    (by rwa [Real.sqrt_lt' one_pos, one_pow, div_lt_one pos])).mul_right √(η (G.dst e) i i * η' (G.dst e) j j)) fun n => ?_
  --> i j : ι;  n : ℕ  ⊢ ‖(K e ^ n) i j‖ ≤ √(1 / c e) ^ n * √(η (G.dst e) i i * η' (G.dst e) j j)
  have := h.sq (G.dst e) (Pi.single i 1 ᵥ* K e ^ n) (Pi.single j 1)
  --> this : (Pi.single i 1 ᵥ* K e ^ n ⬝ᵥ Pi.single j 1) ^ 2 ≤ Pi.single j 1 ⬝ᵥ η' (G.dst e) *ᵥ Pi.single j 1 * Pi.single i 1 ᵥ* K e ^ n ⬝ᵥ (η' (G.dst e))⁻¹ *ᵥ Pi.single i 1 ᵥ* K e ^ n
  have le : (η' (G.dst e))⁻¹ ≤ _ := le_of_add_le_of_nonneg_left (h.le _) (G.pull_nonneg K h.hc h.pos _)
  --> le : (η' (G.dst e))⁻¹ ≤ η (G.dst e)
  have q := quad_nonneg p.nonneg (Pi.single j 1)
  --> q : 0 ≤ Pi.single j 1 ⬝ᵥ η' (G.dst e) *ᵥ Pi.single j 1
  grw [mul_comm, quad_mono le, key, ← Real.sq_sqrt (one_div_pos.2 pos).le, pow_right_comm, mul_assoc] at this
  --> this : … ≤ (√(1 / c e) ^ n) ^ 2 * (Pi.single i 1 ⬝ᵥ η (G.dst e) *ᵥ Pi.single i 1 * …)
  refine le_of_eq_of_le (by simp) ((Real.abs_le_sqrt this).trans_eq ?_)
  --> ⊢ √((√(1 / c e) ^ n) ^ 2 * (Pi.single i 1 ⬝ᵥ η (G.dst e) *ᵥ Pi.single i 1 * Pi.single j 1 ⬝ᵥ η' (G.dst e) *ᵥ Pi.single j 1)) = …
  rw [Real.sqrt_mul (sq_nonneg _), Real.sqrt_sq (by positivity)]; /-> ⊢ √(1 / c e) ^ n * √… = … -/ simp

end Shrinks

lemma summable_flow (hc : ∀ e, 0 ≤ c e) {x v u} (h : Summable fun n : ℕ => u ⬝ᵥ (G.pull c K K ^ n) (outer x x) v *ᵥ u) :
    Summable fun w => u ⬝ᵥ G.flow c K K (outer x x) w v *ᵥ u := by
  have k (w) := quad_nonneg (G.flow_nonneg K hc x w v) u
  --> k : ∀ (w : Word), 0 ≤ u ⬝ᵥ G.flow c K K (outer x x) w v *ᵥ u
  simp only [← G.sum_flow, Finset.sum_apply, sum_mulVec, dotProduct_sum] at h
  --> h : Summable fun n => ∑ i ∈ words n, u ⬝ᵥ G.flow c K K (outer x x) i v *ᵥ u
  exact summable_of_sum_le k (sum_le_words k fun N => h.sum_le_tsum _ fun _ _ => sum_nonneg' k)

variable (G c t t' B K ν ν' η η') in
structure Contract : Prop where
  hc : ∀ e, Dom (t e) (t' e) (c e)
  left : Shrinks G.rev t (fun e => (B e)ᵀ) ν ν'
  right : Shrinks G t' K η η'

def energy (P R X : V → Sq ι) : ℝ := ∑ v, frob (P v) (R v) (X v) (X v)

/-- `w` does not see the orbit of `u`. -/
def Blind (T : Module.End ℝ (V → Sq ι)) (u w : V → Sq ι) : Prop :=
  ∃ S : Submodule ℝ (V → Sq ι), u ∈ S ∧ ∀ Y ∈ S, T Y ∈ S ∧ ip Y w = 0

omit [DecidableEq ι] [DecidableEq V] in
lemma Blind.solve {T} {u w : V → Sq ι} (h : Blind T u w) (inj : ∀ Y, Y = T Y → Y = 0) : ∃ D, D - T D = u ∧ ip D w = 0 := by
  obtain ⟨S, hu, h⟩ := h
  --> S : Submodule ℝ (V → Sq ι);  hu : u ∈ S;  h : ∀ Y ∈ S, T Y ∈ S ∧ ip Y w = 0
  obtain ⟨D, k⟩ := ((1 - T).restrict fun Y k => S.sub_mem k (h Y k).1).surjective_of_injective
    ((injective_iff_map_eq_zero _).2 fun Y k => Subtype.ext (inj _ (sub_eq_zero.1 congr($k.1)))) ⟨u, hu⟩
  --> D : ↥S;  k : (LinearMap.restrict (1 - T) ⋯) D = ⟨u, hu⟩
  exact ⟨D, congr($k.1), (h D D.2).2⟩

namespace Contract
variable (h : Contract G c t t' B K ν ν' η η')
include h

lemma summable (x y) : Summable (G.flow c B K (outer x y)) := by
  have dom (w v u u') : Dom (u ⬝ᵥ G.flow t B B (outer x x) w v *ᵥ u) (u' ⬝ᵥ G.flow t' K K (outer y y) w v *ᵥ u')
      (u ⬝ᵥ G.flow c B K (outer x y) w v *ᵥ u') := by
    induction w generalizing v u u' with
    --> ⊢ Dom (u ⬝ᵥ G.flow t B B (outer x x) [] v *ᵥ u) (u' ⬝ᵥ G.flow t' K K (outer y y) [] v *ᵥ u') (u ⬝ᵥ G.flow c B K (outer x y) [] v *ᵥ u')
    | nil => simp only [Graph.flow, dot_outer, Dom.mul]
    --> a : Letter;  w : List Letter
    --> ih : ∀ (v : V) (u u' : ι → ℝ), Dom (u ⬝ᵥ G.flow t B B (outer x x) w v *ᵥ u) (u' ⬝ᵥ G.flow t' K K (outer y y) w v *ᵥ u') (u ⬝ᵥ G.flow c B K (outer x y) w v *ᵥ u')
    --> ⊢ Dom (u ⬝ᵥ G.flow t B B (outer x x) (a :: w) v *ᵥ u) (u' ⬝ᵥ G.flow t' K K (outer y y) (a :: w) v *ᵥ u') (u ⬝ᵥ G.flow c B K (outer x y) (a :: w) v *ᵥ u')
    | cons a w ih => simp only [G.dot_flow]; /-> ⊢ Dom (∑ e with G.src e = v ∧ G.lab e = a, t e * u ᵥ* B e ⬝ᵥ G.flow t B B (outer x x) w (G.dst e) *ᵥ u ᵥ* B e) (∑ e with G.src e = v ∧ G.lab e = a, t' e * u' ᵥ* K e ⬝ᵥ G.flow t' K K (outer y y) w (G.dst e) *ᵥ u' ᵥ* K e) (∑ e with G.src e = v ∧ G.lab e = a, c e * u ᵥ* B e ⬝ᵥ G.flow c B K (outer x y) w (G.dst e) *ᵥ u' ᵥ* K e) -/ exact .sum fun e _ => (h.hc e).scale (ih ..)
  refine Pi.summable.2 fun v => Pi.summable.2 fun i => Pi.summable.2 fun j => ?_
  --> v : V;  i j : ι  ⊢ Summable fun i_1 => G.flow c B K (outer x y) i_1 v i j
  suffices Summable fun w => Pi.single i 1 ⬝ᵥ G.flow c B K (outer x y) w v *ᵥ Pi.single j 1 by simpa using this
  refine .of_norm_bounded (((summable_flow h.left.hc ?_).add (summable_flow h.right.hc (h.right.summable ..))).div_const 2) fun w => (dom w ..).abs
  --> ⊢ Summable fun n => Pi.single i 1 ⬝ᵥ (G.pull t B B ^ n) (outer x x) v *ᵥ Pi.single i 1
  simp only [← ip_single, ip_pow (G := G)]
  --> ⊢ Summable fun n => ip (outer x x) ((G.push t B B ^ n) (outer (Pi.single v (Pi.single i 1)) (Pi.single v (Pi.single i 1))))
  simp only [ip_outer]
  --> ⊢ Summable fun n => ∑ v_1, x v_1 ⬝ᵥ (G.push t B B ^ n) … v_1 *ᵥ x v_1
  exact summable_sum fun _ _ => h.left.summable ..

lemma series (X Y N) : ∑ n ∈ range N, |ip X ((G.pull c B K ^ n) Y)| ≤ (energy ν η' Y + energy ν' η X) / 2 := by
  let P (v) := Y v * η' v * (Y v)ᵀ
  let R (v) := (X v)ᵀ * ν' v * X v
  have block (n : ℕ) (v) : Block ((G.pull t B B ^ n) P v) ((G.pull t' K K ^ n) η'⁻¹ v) ((G.pull c B K ^ n) Y v) := by
    induction n generalizing v with
    --> ⊢ Block ((G.pull t B B ^ 0) P v) ((G.pull t' K K ^ 0) η'⁻¹ v) ((G.pull c B K ^ 0) Y v)
    | zero => exact block_inv (h.right.gap v) _
    --> ih : ∀ (v : V), Block ((G.pull t B B ^ n) P v) ((G.pull t' K K ^ n) η'⁻¹ v) ((G.pull c B K ^ n) Y v)
    --> ⊢ Block ((G.pull t B B ^ (n + 1)) P v) ((G.pull t' K K ^ (n + 1)) η'⁻¹ v) ((G.pull c B K ^ (n + 1)) Y v)
    | succ n ih => intro _ _; simp only [pow_succ', Module.End.mul_apply, G.dot_pull]; /-> u✝ v✝ : ι → ℝ  ⊢ Dom (∑ e with G.src e = v, t e * u✝ ᵥ* B e ⬝ᵥ (G.pull t B B ^ n) P (G.dst e) *ᵥ u✝ ᵥ* B e) (∑ e with G.src e = v, t' e * v✝ ᵥ* K e ⬝ᵥ (G.pull t' K K ^ n) η'⁻¹ (G.dst e) *ᵥ v✝ ᵥ* K e) (∑ e with G.src e = v, c e * u✝ ᵥ* B e ⬝ᵥ (G.pull c B K ^ n) Y (G.dst e) *ᵥ v✝ ᵥ* K e) -/ exact .sum fun e _ => (h.hc e).scale (ih _ _ _)
  have dom (n : ℕ) : Dom (ip ν'⁻¹ _) (ip R _) (ip X _) := .sum fun v _ => (block n v).pair (h.left.gap v) (X v)
  --> dom : ∀ (n : ℕ), Dom (ip ν'⁻¹ ((G.pull t B B ^ n) P)) (ip R ((G.pull t' K K ^ n) η'⁻¹)) (ip X ((G.pull c B K ^ n) Y))
  simp only [ip_pow _ ν'⁻¹] at dom
  --> dom : ∀ (n : ℕ), Dom (ip P ((G.push t B B ^ n) ν'⁻¹)) (ip R ((G.pull t' K K ^ n) η'⁻¹)) (ip X ((G.pull c B K ^ n) Y))
  grw [sum_le_sum fun n _ => (dom n).abs, ← sum_div, sum_add_distrib,
    h.left.ip_le (W := P) fun v => star_right_conjugate_nonneg (h.right.gap v).posSemidef.nonneg _,
    h.right.ip_le (W := R) fun v => star_left_conjugate_nonneg (h.left.gap v).posSemidef.nonneg _]
  --> ⊢ (ip P ν + ip R η) / 2 ≤ (energy ν η' Y + energy ν' η X) / 2
  simp [ip, P, R, energy, frob, tr_eq (h.left.gap _).posSemidef.nonneg, tr_eq (h.right.gap _).posSemidef.nonneg, mul_assoc,
    trace_mul_comm (Y _), trace_mul_comm (η' _)]

lemma bound (X D) : |ip X D| ≤ (energy ν η' (D - G.pull c B K D) + energy ν' η X) / 2 := by
  have lim := ((summable_of_sum_range_le (by simp) (h.series X D)).of_abs.tendsto_atTop_zero.const_sub (ip X D)).abs
  --> lim : Filter.Tendsto (fun x => |ip X D - ip X ((G.pull c B K ^ x) D)|) Filter.atTop (nhds |ip X D - 0|)
  rw [sub_zero] at lim
  --> lim : Filter.Tendsto (fun x => |ip X D - ip X ((G.pull c B K ^ x) D)|) Filter.atTop (nhds |ip X D|)
  refine le_of_tendsto' lim fun N => le_of_eq_of_le (congrArg _ ?_) ((abs_sum_le_sum_abs ..).trans (h.series X _ N))
  --> N : ℕ
  --> ⊢ ip X D - ip X ((G.pull c B K ^ N) D) = ∑ i ∈ range N, ip X ((G.pull c B K ^ i) (D - (G.pull c B K) D))
  simp only [map_sub, ip_sub]
  --> ⊢ … = ∑ x ∈ range N, (ip X ((G.pull c B K ^ x) D) - ip X ((G.pull c B K ^ x) ((G.pull c B K) D)))
  exact (sum_range_sub' (fun n => ip X ((G.pull c B K ^ n) D)) N).symm

lemma hasSum (b b') : ∃ Y, HasSum (G.flow c B K (outer b b')) Y ∧ G.pull c B K Y = Y - outer b b' := by
  obtain ⟨Y, hY⟩ := h.summable b b'
  --> Y : V → Sq ι;  hY : HasSum (G.flow c B K (outer b b')) Y
  have sY : HasSum (fun n : ℕ => (G.pull c B K ^ n) (outer b b')) Y :=
    ((Equiv.sigmaFiberEquiv List.length).hasSum_iff.2 hY).sigma fun n => G.sum_flow c B K _ n ▸
      (Equiv.subtypeEquivRight fun _ => mem_words).hasSum_iff.1 ((words n).hasSum _)
  exact ⟨Y, hY, (sY.map _ (G.pull c B K).continuous_of_finiteDimensional).unique
    (by simpa [pow_succ', Function.comp_def] using (hasSum_nat_add_iff' 1).2 sY)⟩

omit h [DecidableEq ι] [DecidableEq V] in
lemma definite {X : V → Sq ι} (k : ip X X = 0) : X = 0 := funext fun v => trace_conjTranspose_mul_self_eq_zero_iff.1
  ((sum_eq_zero_iff_of_nonneg fun v _ => (posSemidef_conjTranspose_mul_self (X v)).trace_nonneg).1 k v (mem_univ _))

lemma inj (D) (k : D = G.pull c B K D) : D = 0 := definite (by
  --> ⊢ ip D D = 0
  simpa [Module.End.pow_apply, Function.iterate_fixed k.symm, summable_const_iff] using summable_of_sum_range_le (by simp) (h.series D D))

theorem main {a b x y rx ry Y : V → Sq ι} (eY : G.pull c B K Y = Y - b)
    (hx : Blind (G.push c B K) a (b - y + G.pull c B K y - ry)) (hy : Blind (G.pull c B K) ry (a - x + G.push c B K x - rx)) :
    |ip a Y - (ip a y + ip x ry)| ≤ (energy ν η' ry + energy ν' η rx) / 2 := by
  have inj := h.inj
  --> inj : ∀ (D : V → Sq ι), D = (G.pull c B K) D → D = 0
  obtain ⟨X, rfl, hX⟩ := hx.solve fun X k => definite (by
    --> X : V → Sq ι;  k : X = (G.push c B K) X  ⊢ ip X X = 0
    obtain ⟨D, e, -⟩ := Blind.solve (u := X) (w := 0) ⟨⊤, by simp [ip]⟩ inj
    --> D : V → Sq ι;  e : D - (G.pull c B K) D = X
    rw [← congrArg (ip X) e, ip_sub, G.ip_push, ← k, ip_comm, sub_self])
  --> X : V → Sq ι;  hX : ip X (b - y + (G.pull c B K) y - ry) = 0
  --> hx : Blind (G.push c B K) (X - (G.push c B K) X) (b - y + (G.pull c B K) y - ry)
  --> hy : Blind (G.pull c B K) ry (X - (G.push c B K) X - x + (G.push c B K) x - rx)
  --> ⊢ |ip (X - (G.push c B K) X) Y - (ip (X - (G.push c B K) X) y + ip x ry)| ≤ …
  obtain ⟨D, rfl, hD⟩ := hy.solve inj
  --> D : V → Sq ι;  hD : ip D (X - (G.push c B K) X - x + (G.push c B K) x - rx) = 0
  --> hX : ip X (b - y + (G.pull c B K) y - (D - (G.pull c B K) D)) = 0
  --> hx : Blind (G.push c B K) (X - (G.push c B K) X) (b - y + (G.pull c B K) y - (D - (G.pull c B K) D))
  --> hy : Blind (G.pull c B K) (D - (G.pull c B K) D) (X - (G.push c B K) X - x + (G.push c B K) x - rx)
  --> ⊢ |ip (X - (G.push c B K) X) Y - (ip (X - (G.push c B K) X) y + ip x (D - (G.pull c B K) D))| ≤ (energy ν η' (D - (G.pull c B K) D) + energy ν' η rx) / 2
  refine le_of_eq_of_le (congrArg _ ?_) (h.bound rx D)
  --> ⊢ ip (X - (G.push c B K) X) Y - (ip (X - (G.push c B K) X) y + ip x (D - (G.pull c B K) D)) = ip rx D
  simp only [ip_comm (_ - _), ip_add, ip_sub, ← G.ip_push, eY, ip_comm _ X] at hX hD ⊢
  --> hX : ip X b - ip X y + ip X ((G.pull c B K) y) - (ip X D - ip X ((G.pull c B K) D)) = 0
  --> hD : ip X D - ip X ((G.pull c B K) D) - ip D x + ip x ((G.pull c B K) D) - ip D rx = 0
  --> ⊢ ip X Y - (ip X Y - ip X b) - (ip X y - ip X ((G.pull c B K) y) + (ip x D - ip x ((G.pull c B K) D))) = ip rx D
  linarith [ip_comm D x, ip_comm D rx]

end Contract
end
end Poly.Aut
end

section -- Aut.Ends
/-! The pair graph contracts, so the trial vector ignores padding. -/

namespace Poly.Aut
open Numerics Finset Matrix Poly.Gap Poly.Sym Filter Topology
open scoped MatrixOrder
noncomputable section

def letter (k g e : ℕ) : Letter := .ofNat (aLet k g e)

def sideOf (k v : ℕ) : Side := .ofNat (aSide k v)

def label (k v : ℕ) : ℤ := aNode k v 1 - 32

lemma aLet_eq (k g e) : aLet k g e = (letter k g e).ctorIdx :=
  (by decide : ∀ n < 5, n = (Letter.ofNat n).ctorIdx) _ (Nat.mod_lt _ (by simp))

lemma aSide_eq (k v) : aSide k v = (sideOf k v).ctorIdx :=
  (by decide : ∀ n < 4, n = (Side.ofNat n).ctorIdx) _ (Nat.mod_lt _ (by simp))

lemma letter_inj : ∀ {a b : Letter}, a.ctorIdx = b.ctorIdx ↔ a = b := by decide
lemma side_inj : ∀ {a b : Side}, a.ctorIdx = b.ctorIdx ↔ a = b := by decide

abbrev Node (k : ℕ) := Fin (aRoot k + 1)

@[simps src_val dst_val lab] def graph (k g n : ℕ) : Graph (Node k) (Fin n) where
  src e := ⟨aSrc k g e, Nat.lt_succ_of_le (min_le_right ..)⟩
  dst e := ⟨aDst k g e, Nat.lt_succ_of_le (min_le_right ..)⟩
  lab e := letter k g e

lemma compl_nonneg (r) : 0 ≤ 1 - one r := by simpa [mul_sub, sub_mul] using conj_nonneg (1 - one r) zero_le_one

variable [Vars] {e f g i j k n r u v w x y : ℕ}

def fam (k i : ℕ) (v : Node k) : Mat := mat (aR k i v)
def ketM (k g : ℕ) (e : Fin n) : Mat := mat (aK k g e)
def braM (k g : ℕ) (e : Fin n) : Mat := mat (aB k g e)

def transfer (k g n f : ℕ) : Module.End ℝ (Node k → Mat) :=
  (if f % 2 = 0 then Graph.pull else Graph.push) (graph k g n) (aC k g f 0 0 ·) (if f < 4 then ketM k g else braM k g)
    (if f < 6 then ketM k g else braM k g)

def full (r : ℕ) : Mat := mat r + (1 - one r)

lemma mul_full (e : sSp (sTr u) = sSp v) : mat u * full v = mat u * mat v := by simp [full, mul_add, mul_sub, ← one_congr e]

variable [Checked]

lemma PullOk.mat {v : Node k} (h : PullOk k g n f i j v) : fam k j v = transfer k g n f (fam k i) v := by
  have dir (f r) : Sym.mat (aDir f r) = if f % 2 = 0 then Sym.mat r else (Sym.mat r)ᵀ := by
    by_cases h : r = 0 <;> simp [aDir, h, apply_ite Sym.mat]
  have c (e) : aC k g f i 0 e = aC k g f 0 0 e := by simp [aC, h.f]
  simp only [fam, h.scan.mat, sum_range, transfer, if_pos h.f, c]
  --> ⊢ ∑ i_1, aC k g f 0 0 ↑i_1 • (Sym.mat (aU k g f (↑v) i 0 ↑i_1) * Sym.mat (aV k g f (↑v) i 0 ↑i_1) * Sym.mat (aW k g f ↑i_1)) = ((if f % 2 = 0 then Graph.pull else Graph.push) (graph k g n) (fun x => aC k g f 0 0 ↑x) (if f < 4 then ketM k g else braM k g) (if f < 6 then ketM k g else braM k g)) (fam k i) v
  clear c
  split_ifs <;> rw [Graph.pull_apply, sum_filter] <;>
    simp [aU, aV, aW, aEnd, ketM, braM, fam, apply_ite Sym.mat, Fin.ext_iff, Nat.succ_mod_two_eq_zero_iff,
      ← Nat.mod_two_ne_zero, -Nat.mod_two_not_eq_zero, h.f, *]

lemma StepOk.mat {v : Node k} {c d} (h : StepOk k n f i v c d w) :
    fam k (i + 2) v = c • fam k i v + d • (mat w + transfer k 0 n f (fam k i) v) := by
  rw [← h.pull.mat, add_comm (Sym.mat w)]; /-> ⊢ fam k (i + 2) v = c • fam k i v + d • (fam k (i + 1) v + Sym.mat w) -/ exact h.lin.mat

lemma LyapOk.le {v : Node k} (h : LyapOk k n f i v w) : mat w + transfer k 0 n f (fam k i) v ≤ fam k i v := by
  rw [← sub_nonneg, sub_eq_add_neg, ← neg_one_smul ℝ, ← one_smul ℝ (fam k i v), ← h.step.mat]; /-> ⊢ 0 ≤ fam k (i + 2) v -/ exact h.psd.mat

lemma MetricOk.spec {v : Node 0} (h : MetricOk f i v x) : 0 ≤ full (aR 0 i v) ∧ (full (aR 0 (i + 3) v)).PosDef ∧
    (full (aR 0 (i + 3) v))⁻¹ + transfer 0 0 (aCount 0 0 + 2) f (fam 0 i) v ≤ full (aR 0 i v) := by
  have e : (mat x + (1 - one (aR 0 (i + 3) v))) * full (aR 0 (i + 3) v) = 1 := by
    rw [add_mul, mul_full h.sp.2, h.inv.mat]; /-> ⊢ mat (sId (aR 0 (i + 3) ↑v)) * mat (sId (aR 0 (i + 3) ↑v)) + (1 - Sym.one (aR 0 (i + 3) ↑v)) * full (aR 0 (i + 3) ↑v) = 1 -/ simp [full, sub_mul, mul_add, mul_sub]
  refine ⟨add_nonneg h.psd.1.mat (compl_nonneg _),
    posDef_of_unit (add_nonneg h.psd.2.mat (compl_nonneg _)) (.of_mul_eq_one_right _ e), ?_⟩
  --> ⊢ (full (aR 0 (i + 3) ↑v))⁻¹ + (transfer 0 0 (aCount 0 0 + 2) f) (fam 0 i) v ≤ full (aR 0 i ↑v)
  rw [inv_eq_left_inv e, add_right_comm, one_congr h.sp.1]
  --> ⊢ mat x + (transfer 0 0 (aCount 0 0 + 2) f) (fam 0 i) v + (1 - Sym.one (aR 0 i ↑v)) ≤ full (aR 0 i ↑v)
  exact add_le_add h.lyap.le le_rfl

lemma contract (hn : n ≤ aCount 0 0 + 2) : Contract (graph 0 0 n) (aC 0 0 4 0 0 ·) (aEdgeNum 0 1 ·) (aEdgeNum 0 0 ·)
    (braM 0 0) (ketM 0 0) (full <| aR 0 5 ·) (full <| aR 0 8 ·) (full <| aR 0 0 ·) (full <| aR 0 3 ·) := by
  have h := Checked.all.pair
  --> h : PairOk
  choose c1 c2 using fun v : Node 0 => h.metric v v.2
  --> c1 : ∀ (v : Node 0), MetricOk 7 5 (↑v) (sLeft (aR 0 9 ↑v) 0)
  --> c2 : ∀ (v : Node 0), MetricOk 2 0 (↑v) (sLeft (aR 0 4 ↑v) 0)
  induction hn using Nat.decreasingInduction with
  | of_succ n _ ih =>
    --> h✝ : n < aCount 0 0 + 2
    --> ih : Contract (graph 0 0 (n + 1)) (fun x => aC 0 0 4 0 0 ↑x) (fun x => aEdgeNum 0 1 ↑x) (fun x => aEdgeNum 0 0 ↑x) (braM 0 0) (ketM 0 0) (fun x => full (aR 0 5 ↑x)) (fun x => full (aR 0 8 ↑x)) (fun x => full (aR 0 0 ↑x)) fun x => full (aR 0 3 ↑x)
    obtain ⟨d, l, r⟩ := ih
    --> d : ∀ (e : Fin (n + 1)), Dom (aEdgeNum 0 1 ↑e) (aEdgeNum 0 0 ↑e) (aC 0 0 4 0 0 ↑e)
    --> l : Shrinks (graph 0 0 (n + 1)).rev (fun x => aEdgeNum 0 1 ↑x) (fun e => (braM 0 0 e)ᵀ) (fun x => full (aR 0 5 ↑x)) fun x => full (aR 0 8 ↑x)
    --> r : Shrinks (graph 0 0 (n + 1)) (fun x => aEdgeNum 0 0 ↑x) (ketM 0 0) (fun x => full (aR 0 0 ↑x)) fun x => full (aR 0 3 ↑x)
    refine ⟨(d ·.castSucc), ⟨(l.1 ·.castSucc), l.2, l.3, l.4.trans' fun v => add_le_add le_rfl ?_⟩,
      (r.1 ·.castSucc), r.2, r.3, r.4.trans' fun v => add_le_add le_rfl ?_⟩ <;>
      simp only [Graph.pull_apply, sum_filter, Fin.sum_univ_castSucc] <;>
      refine le_add_of_nonneg_right (ite_nonneg (smul_nonneg ?_ (conj_nonneg _ ?_)) le_rfl)
    --> v : Node 0  ⊢ 0 ≤ aEdgeNum 0 1 ↑(Fin.last n)
    exacts [l.1 _, l.2 _, r.1 _, r.2 _]
  | self => ?_
  --> ⊢ Contract (graph 0 0 (aCount 0 0 + 2)) (fun x => aC 0 0 4 0 0 ↑x) (fun x => aEdgeNum 0 1 ↑x) (fun x => aEdgeNum 0 0 ↑x) (braM 0 0) (ketM 0 0) (fun x => full (aR 0 5 ↑x)) (fun x => full (aR 0 8 ↑x)) (fun x => full (aR 0 0 ↑x)) fun x => full (aR 0 3 ↑x)
  choose a b c using fun e : Fin _ => h.dom e e.2
  --> a : ∀ (e : Fin (aCount 0 0 + 2)), 0 ≤ aEdgeNum 0 1 ↑e
  --> b : ∀ (e : Fin (aCount 0 0 + 2)), 0 ≤ aEdgeNum 0 0 ↑e
  --> c : ∀ (e : Fin (aCount 0 0 + 2)), aC 0 0 4 0 0 ↑e ^ 2 ≤ aEdgeNum 0 1 ↑e * aEdgeNum 0 0 ↑e
  refine ⟨fun e => ⟨a e, b e, c e⟩, ⟨a, (c1 · |>.spec.1), (c1 · |>.spec.2.1), fun v => le_of_eq_of_le ?_ (c1 v).spec.2.2⟩,
    b, (c2 · |>.spec.1), (c2 · |>.spec.2.1), fun v => le_of_eq_of_le ?_ (c2 v).spec.2.2⟩ <;>
    simp [transfer, Graph.pull_apply, aC] <;> congr! 3 with e
  --> v : Node 0;  e : Fin (aCount 0 0 + 2);  a✝ : e ∈ {x | (graph 0 0 (aCount 0 0 + 2)).dst x = v}
  --> ⊢ (braM 0 0 e)ᵀ * full (aR 0 5 (aSrc 0 0 ↑e)) = (braM 0 0 e)ᵀ * fam 0 5 ((graph 0 0 (aCount 0 0 + 2)).src e)
  · obtain z | z := (h.sp e e.2).2
    --> z : aB 0 0 ↑e = 0
    · simp [braM, z]
    --> z : sSp (aB 0 0 ↑e) = sSp (aR 0 5 (aSrc 0 0 ↑e))
    · simpa [braM, fam] using mul_full (u := sTr (aB 0 0 e)) (by simpa using z)
  --> v : Node 0;  e : Fin (aCount 0 0 + 2);  a✝ : e ∈ {e | (graph 0 0 (aCount 0 0 + 2)).src e = v}
  --> ⊢ ketM 0 0 e * full (aR 0 0 (aDst 0 0 ↑e)) = ketM 0 0 e * fam 0 0 ((graph 0 0 (aCount 0 0 + 2)).dst e)
  · exact mul_full (h.sp e e.2).1

omit [Vars] in
lemma netOk : NetOk 0 := Checked.all.net 0 (by simp)

lemma StableOk.stable (h : StableOk e) : Stable (mat (aK 0 0 e)) :=
  (contract le_self_add).right.stable ⟨e, h.lt⟩ (Fin.ext h.loop) h.gt

lemma EndOk.inv (h : EndOk e r u w x y) (l : LoopOk 0 e v) (lt : e < aCount 0 0 + 2) : geom e * (1 - mat (aB 0 0 e)) = 1 := by
  apply Summable.tsum_pow_mul_one_sub
  --> ⊢ Summable fun x => mat (aB 0 0 e) ^ x
  simpa [Stable, braM, ← transpose_pow] using
    (contract le_rfl).left.stable ⟨e, lt⟩ (by simp [Fin.ext_iff, l.eq]) h.gt

lemma finish_spec : unit ⬝ᵥ finish = 1 ∧ mat (aA 3 32 0) *ᵥ finish = finish := by
  have h := Checked.all.pair.fin
  --> h : EndOk (aCount 0 0) (aA 3 32 0) (aInfo 0) (aInfo 1) (aInfo 0) (aA 3 32 0)
  have a := congr($(mul_eq_one_comm.1 (h.inv netOk.fin (by simp))) *ᵥ unit)
  --> a : ((1 - mat (aB 0 0 (aCount 0 0))) * geom (aCount 0 0)) *ᵥ unit = 1 *ᵥ unit
  have b := congr(unit ᵥ* $(h.eq.mat))
  --> b : unit ᵥ* (mat (aInfo 0) * mat (aA 3 32 0)) = unit ᵥ* (mat (aInfo 0) * mat (aInfo 0))
  rw [← mulVec_mulVec, ← finish] at a
  --> a : (1 - mat (aB 0 0 (aCount 0 0))) *ᵥ finish = 1 *ᵥ unit
  simp [h.lin.mat, h.unit.mat, sub_mulVec, add_mulVec, neg_mulVec, vecMulVec_mulVec, vecMulVec_mul, vecMul_vecMulVec] at a b
  --> a : finish - (mat (aA 3 32 0) *ᵥ finish + -((unit ⬝ᵥ finish) • unit)) = unit
  --> b : unit ᵥ* mat (aA 3 32 0) = unit
  have c : unit ⬝ᵥ finish = 1 := by simpa [dotProduct_mulVec, b] using congr(unit ⬝ᵥ $a)
  rw [c, one_smul] at a
  --> a : finish - (mat (aA 3 32 0) *ᵥ finish + -unit) = unit
  exact ⟨c, by linear_combination -a⟩

lemma start_inv : start ᵥ* (1 - mat (aB 0 0 (aCount 0 0 + 1))) = unit := by
  simp [start, Checked.all.pair.root.inv netOk.root]

lemma start_spec : start ⬝ᵥ unit = 1 ∧ start ᵥ* mat (aA 0 32 0) = start := by
  have h := Checked.all.pair.root
  --> h : EndOk (aCount 0 0 + 1) (aA 0 32 0) (aInfo 2) (aInfo 3) (aA 0 32 0) (aInfo 2)
  have a := start_inv
  --> a : start ᵥ* (1 - mat (aB 0 0 (aCount 0 0 + 1))) = unit
  have b := congr($(h.eq.mat) *ᵥ unit)
  --> b : (mat (aA 0 32 0) * mat (aInfo 2)) *ᵥ unit = (mat (aInfo 2) * mat (aInfo 2)) *ᵥ unit
  simp [h.lin.mat, h.unit.mat, vecMul_sub, vecMul_add, vecMul_neg, vecMulVec_mulVec, mul_vecMulVec, vecMul_vecMulVec] at a b
  --> a : start - (start ᵥ* mat (aA 0 32 0) + -((start ⬝ᵥ unit) • unit)) = unit
  --> b : mat (aA 0 32 0) *ᵥ unit = unit
  have c : start ⬝ᵥ unit = 1 := by simpa [← dotProduct_mulVec, b] using congr($a ⬝ᵥ unit)
  rw [c, one_smul] at a
  --> a : start - (start ᵥ* mat (aA 0 32 0) + -unit) = unit
  exact ⟨c, by linear_combination -a⟩

lemma trial_pad (i j w) : trial (pad i j w) = trial w := by
  have right (w s n) : ket s n (w ++ [.e]) = ket s n w := by
    induction w generalizing s n with
    --> ⊢ ket s n ([] ++ [Letter.e]) = ket s n []
    | nil => by_cases k : s = .R ∧ n = 0 <;> simp [ket, base, Side.next, Letter.sign, k, finish_spec]
    --> a : Letter;  w : List Letter;  ih : ∀ (s : Side) (n : ℤ), ket s n (w ++ [Letter.e]) = ket s n w
    --> ⊢ ket s n (a :: w ++ [Letter.e]) = ket s n (a :: w)
    | cons a w ih => simp [ket, ih]
  induction i with
  --> ⊢ trial (pad 0 j w) = trial w
  | zero => induction j <;> simp_all only [trial, pad_succ_right, pad_zero]
  --> ih : trial (pad i j w) = trial w  ⊢ trial (pad (i + 1) j w) = trial w
  | succ i ih => simpa [pad_succ_left, trial, ket, base, Side.next, Letter.sign, dotProduct_mulVec, start_spec] using ih

end
end Poly.Aut
end

section -- Aut.Net
/-! The three automata of the certificate compute the residual (`k < 2`) and minus the trial vector. -/

namespace Poly.Aut
open Numerics Finset Matrix Poly.Gap Poly.Sym Filter Topology
open scoped MatrixOrder
noncomputable section

variable [Vars] {k v g n e : ℕ}

def meaning (k : ℕ) (w : Word) (v : ℕ) : Ix → ℝ := ∑ x : State, mat (aMean k v x.idx) *ᵥ series (label k v) w x

lemma meaning_nil : meaning k [] v = if label k v = 0 then ((2 : ℝ) • mat (aMean k v 17) - mat (aMean k v 38)) *ᵥ finish else 0 := by
  simp [meaning, series, Gap.row, apply_ite (mulVec _)]
  --> ⊢ mat (aMean k v (State.idx (Sum.inl St.R0r))) *ᵥ 2 • ket St.R0r.bot (label k v - St.R0r.off) [] + ∑ x, mat (aMean k v (State.idx (Sum.inr x))) *ᵥ -ket x (label k v) [] = …
  by_cases h : label k v = 0 <;> simp [ket, apply_ite (mulVec _), h, St.bot, St.off, State.idx,
    sub_eq_add_neg, add_mulVec, neg_mulVec, smul_mulVec, mulVec_smul, mulVec_neg]

variable [Checked]

lemma SimOk.meaning {a : Letter} (h : SimOk k g n v a.ctorIdx)
    (hl : ∀ e < n, aSrc k g e = v ∧ letter k g e = a → label k (aDst k g e) = label k (v + g) + a.sign) (w) :
    meaning k (a :: w) (v + g) =
      ∑ e ∈ range n, if aSrc k g e = v ∧ letter k g e = a then mat (aK k g e) *ᵥ meaning k w (aDst k g e) else 0 := by
  have key {A B : Mat} {x} (h : x ≠ 0 → A = B) : A *ᵥ x = B *ᵥ x := by by_cases k : x = 0 <;> simp [k, h]
  have z (y : State) (hy : series (label k (v + g) + a.sign) w y ≠ 0) :=
    have t := (h.at y.idx (idx_lt y)).resolve_left fun t =>
      hy (series_dead (by simp [sign_idx, aSign, label, t.1]; omega) t.2.2 mat_zero)
    t.2.mat.symm.trans t.1.mat
  --> z : ∀ (y : State), series (label k (v + g) + a.sign) w y ≠ 0 → ∑ i ∈ range (195 + n), aC k g 0 a.ctorIdx y.idx i • (mat (aU k g 0 v a.ctorIdx y.idx i) * mat (aV k g 0 v a.ctorIdx y.idx i) * if 0 < 0 then mat (aW k g 0 i) else 1) = 0
  simp only [sum_range_add _ 195, add_eq_zero_iff_eq_neg, sum_range (n := 195)] at z
  --> z : ∀ (y : State), … → ∑ i, aC k g 0 a.ctorIdx y.idx ↑i • (mat (aU k g 0 v a.ctorIdx y.idx ↑i) * mat (aV k g 0 v a.ctorIdx y.idx ↑i) * if 0 < 0 then mat (aW k g 0 ↑i) else 1) = -∑ x ∈ range n, aC k g 0 a.ctorIdx y.idx (195 + x) • (mat (aU k g 0 v a.ctorIdx y.idx (195 + x)) * mat (aV k g 0 v a.ctorIdx y.idx (195 + x)) * if 0 < 0 then mat (aW k g 0 (195 + x)) else 1)
  refine Eq.trans ?_ ((sum_congr (s₁ := univ) rfl fun y _ => key (z y)).trans ?_)
  --> ⊢ Aut.meaning k (a :: w) (v + g) = ∑ y, (∑ i, aC k g 0 a.ctorIdx y.idx ↑i • (mat (aU k g 0 v a.ctorIdx y.idx ↑i) * mat (aV k g 0 v a.ctorIdx y.idx ↑i) * if 0 < 0 then mat (aW k g 0 ↑i) else 1)) *ᵥ series (label k (v + g) + a.sign) w y
  · simp only [aU, aV, aC, lt_irrefl, if_false, Fin.is_lt, if_true, sum_mulVec]
    --> ⊢ Aut.meaning k (a :: w) (v + g) = ∑ x, ∑ i, (aWt (↑i / 5) a.ctorIdx (↑i % 5) x.idx • (mat (if aField (↑i / 5) (5 * a.ctorIdx + ↑i % 5) ≤ 2 * x.idx + 1 ∧ 2 * x.idx ≤ aField (↑i / 5) (5 * a.ctorIdx + ↑i % 5) + 1 then aMean k (v + g) (↑i / 5) else 0) * mat (aA (aField (↑i / 5) 25 % 4) (aNode k (v + g) 1 + aField (↑i / 5) 25 / 4 % 4 - 1) (↑i % 5)) * 1)) *ᵥ series (label k (v + g) + a.sign) w x
    rw [sum_comm]
    --> ⊢ Aut.meaning k (a :: w) (v + g) = ∑ y, ∑ x, (aWt (↑y / 5) a.ctorIdx (↑y % 5) x.idx • (mat (if aField (↑y / 5) (5 * a.ctorIdx + ↑y % 5) ≤ 2 * x.idx + 1 ∧ 2 * x.idx ≤ aField (↑y / 5) (5 * a.ctorIdx + ↑y % 5) + 1 then aMean k (v + g) (↑y / 5) else 0) * mat (aA (aField (↑y / 5) 25 % 4) (aNode k (v + g) 1 + aField (↑y / 5) 25 / 4 % 4 - 1) (↑y % 5)) * 1)) *ᵥ …
    refine Eq.trans ?_ (sum_states fun s b => ∑ y : State, (aWt s _ b y.idx • (mat (if aField s (5 * a.ctorIdx + b) ≤
      2 * y.idx + 1 ∧ 2 * y.idx ≤ aField s (5 * a.ctorIdx + b) + 1 then aMean k (v + g) s else 0) *
      mat (aA (aField s 25 % 4) (aNode k (v + g) 1 + aField s 25 / 4 % 4 - 1) b) * 1)) *ᵥ series _ w y).symm
    --> ⊢ Aut.meaning k (a :: w) (v + g) = ∑ x, ∑ b, ∑ y, (aWt x.idx a.ctorIdx b.ctorIdx y.idx • (mat (if aField x.idx (5 * a.ctorIdx + b.ctorIdx) ≤ 2 * y.idx + 1 ∧ 2 * y.idx ≤ aField x.idx (5 * a.ctorIdx + b.ctorIdx) + 1 then aMean k (v + g) x.idx else 0) * mat (aA (aField x.idx 25 % 4) (aNode k (v + g) 1 + aField x.idx 25 / 4 % 4 - 1) b.ctorIdx) * 1)) *ᵥ series (label k (v + g) + a.sign) w y
    simp only [Aut.meaning, series_cons, mulVec_sum]
    --> ⊢ ∑ x, ∑ x_1, ∑ i, mat (aMean k (v + g) x.idx) *ᵥ (if i ∈ State.next a x_1 x then aWt x.idx a.ctorIdx x_1.ctorIdx i.idx else 0) • base x.bot (label k (v + g) - x.off) x_1 *ᵥ series (label k (v + g) + a.sign) w i = …
    congr! 3 with x _ b _ y
    --> x : State;  a✝² : x ∈ univ;  b : Letter;  a✝¹ : b ∈ univ;  y : State;  a✝ : y ∈ univ  ⊢ (long)
    have e := field_attr x
    --> e : aField x.idx 25 % 4 = x.bot.ctorIdx ∧ x.off = 1 - ↑(aField x.idx 25 / 4 % 4)  ⊢ (long)
    by_cases m : y ∈ x.next a b <;> simp [mem_next, m, mulVec_smul, smul_mulVec, base, e.1, show (label k (v + g) - x.off + 32).toNat =
      aNode k (v + g) 1 + aField x.idx 25 / 4 % 4 - 1 by unfold label; omega]
  --> ⊢ ∑ y, (-∑ x ∈ range n, aC k g 0 a.ctorIdx y.idx (195 + x) • (mat (aU k g 0 v a.ctorIdx y.idx (195 + x)) * mat (aV k g 0 v a.ctorIdx y.idx (195 + x)) * if 0 < 0 then mat (aW k g 0 (195 + x)) else 1)) *ᵥ series (label k (v + g) + a.sign) w y = …
  simp only [lt_irrefl, if_false, ← sum_neg_distrib, sum_mulVec]
  --> ⊢ ∑ x, ∑ i ∈ range n, -(aC k g 0 a.ctorIdx x.idx (195 + i) • (mat (aU k g 0 v a.ctorIdx x.idx (195 + i)) * mat (aV k g 0 v a.ctorIdx x.idx (195 + i)) * 1)) *ᵥ series (label k (v + g) + a.sign) w x = …
  rw [sum_comm]
  --> ⊢ ∑ y ∈ range n, ∑ x, -(aC k g 0 a.ctorIdx x.idx (195 + y) • (mat (aU k g 0 v a.ctorIdx x.idx (195 + y)) * mat (aV k g 0 v a.ctorIdx x.idx (195 + y)) * 1)) *ᵥ … = …
  refine sum_congr rfl fun e he => ?_
  --> e : ℕ;  he : e ∈ range n
  --> ⊢ ∑ x, -(aC k g 0 a.ctorIdx x.idx (195 + e) • (mat (aU k g 0 v a.ctorIdx x.idx (195 + e)) * mat (aV k g 0 v a.ctorIdx x.idx (195 + e)) * 1)) *ᵥ … = …
  split_ifs with m <;> simp [aU, aV, aC, aLet_eq, letter_inj, m, Aut.meaning, mulVec_sum, mulVec_add, hl e (mem_range.1 he)]

lemma LoopOk.one (h : LoopOk k e v) : mat (aK k 0 e) = one (aK k 0 e) := by rw [← mat_id, ← h.id]

lemma LoopOk.fixes (h : LoopOk k e v) (w) : letter k 0 e = .e ∧ mat (aK k 0 e) *ᵥ meaning k w v = meaning k w v := by
  refine ⟨congrArg Letter.ofNat h.eq.2.2, (mulVec_sum ..).trans (sum_congr rfl fun x _ => ?_)⟩
  --> x : State;  x✝ : x ∈ univ
  --> ⊢ mat (aK k 0 e) *ᵥ mat (aMean k v x.idx) *ᵥ series (label k v) w x = mat (aMean k v x.idx) *ᵥ series (label k v) w x
  obtain m | m := h.mean _ (idx_lt x)
  --> m : aMean k v x.idx = 0
  · simp [m]
  --> m : sSp (aMean k v x.idx) = sSp (aK k 0 e)
  · simp [h.one, ← one_congr m]

variable (h : NetOk k)
include h

omit [Vars] [Checked] in
lemma edge_spec (he : e < aCount k 0 + 2) : sideOf k (aDst k 0 e) = (sideOf k (aSrc k 0 e)).next (letter k 0 e) ∧
    label k (aDst k 0 e) = label k (aSrc k 0 e) + (letter k 0 e).sign := by
  have := (h.arrow e he).eq
  --> this : aNode k (aDst k 0 e) 1 + 1 = aNode k (aSrc k 0 e) 1 + aSign (aLet k 0 e) ∧ aSide k (aDst k 0 e) = aNext (aSide k (aSrc k 0 e)) (aLet k 0 e)
  simp only [← side_inj, next_idx, sign_idx, ← aLet_eq, ← aSide_eq, label]; /-> ⊢ aSide k (aDst k 0 e) = aNext (aSide k (aSrc k 0 e)) (aLet k 0 e) ∧ ↑(aNode k (aDst k 0 e) 1) - 32 = ↑(aNode k (aSrc k 0 e) 1) - 32 + (↑(aSign (aLet k 0 e)) - 1) -/ omega

omit [Vars] [Checked] in
lemma ends_spec : sideOf k 0 = .R ∧ sideOf k (aRoot k) = .L ∧ label k 0 = 0 ∧ label k (aRoot k) = 0 ∧ label k (aRoot k + 1) = 0 := by
  simp only [sideOf, label, h.ends]; /-> ⊢ Side.ofNat 3 = Side.R ∧ Side.ofNat 0 = Side.L ∧ ↑32 - 32 = 0 ∧ ↑32 - 32 = 0 ∧ ↑32 - 32 = 0 -/ decide

def net : Net Ix (Node k) (Fin (aCount k 0)) where
  toGraph := graph k 0 _
  K := ketM k 0
  side v := sideOf k v
  root := .last _
  fin := 0
  β := mat (sTr (aAut k 1)) *ᵥ unit
  side_root := (ends_spec h).2.1
  side_fin := (ends_spec h).1
  side_dst e := (edge_spec h (by omega)).1
  dst_ne e := Fin.ne_of_val_ne (h.edge e e.2).ne.2
  src_ne e := Fin.ne_of_val_ne (h.edge e e.2).ne.1

omit [Checked] in
@[simp] lemma net_toGraph : (net h).toGraph = graph k 0 (aCount k 0) := rfl
omit [Checked] in
@[simp] lemma net_K (e) : (net h).K e = ketM k 0 e := rfl
omit [Checked] in
@[simp] lemma net_side (v) : (net h).side v = sideOf k v := rfl
omit [Checked] in
@[simp] lemma net_root : (net h).root = Fin.last (aRoot k) := rfl
omit [Checked] in
@[simp] lemma net_fin : (net h).fin = 0 := rfl

lemma mat_fin : mat (sTr (aAut k 1)) = vecMulVec (net h).β unit := by
  rw [← one_mat, ← mat_id, h.reads.2.mat, h.reads.1.mat, mul_vecMulVec]; /-> ⊢ vecMulVec (mat (sTr (aAut k 1)) *ᵥ unit) unit = vecMulVec (net h).β unit -/ rfl

lemma solves : (net h).Solves fun w v => meaning k w v where
  cons a w v := by
    --> ⊢ meaning k (a :: w) ↑v = ((net h).op (net h).K a) (fun v => meaning k w ↑v) v + if a = Letter.e ∧ (v = (net h).root ∨ v = (net h).fin) then meaning k w ↑v else 0
    refine ((h.sim v v.2 _ (letter_lt a)).meaning (by simp +contextual [edge_spec h]) w).trans ?_
    --> ⊢ (∑ e ∈ range (aCount k 0 + 2), if aSrc k 0 e = ↑v ∧ letter k 0 e = a then mat (aK k 0 e) *ᵥ meaning k w (aDst k 0 e) else 0) = …
    rw [sum_range_succ, sum_range_succ, add_assoc]
    refine congrArg₂ _ (by simp [Graph.op_apply, sum_filter, sum_range, Fin.ext_iff, ketM]) ?_
    --> ⊢ ((if aSrc k 0 (aCount k 0) = ↑v ∧ letter k 0 (aCount k 0) = a then mat (aK k 0 (aCount k 0)) *ᵥ meaning k w (aDst k 0 (aCount k 0)) else 0) + if aSrc k 0 (aCount k 0 + 1) = ↑v ∧ letter k 0 (aCount k 0 + 1) = a then mat (aK k 0 (aCount k 0 + 1)) *ᵥ meaning k w (aDst k 0 (aCount k 0 + 1)) else 0) = …
    have : aRoot k ≠ 0 := Nat.succ_ne_zero _
    simp only [h.fin.eq, h.root.eq, h.fin.fixes w, h.root.fixes w, net_root, net_fin, Fin.ext_iff, Fin.val_last, Fin.val_zero]
    --> ⊢ ((if 0 = ↑v ∧ Letter.e = a then meaning k w 0 else 0) + if aRoot k = ↑v ∧ Letter.e = a then meaning k w (aRoot k) else 0) = if a = Letter.e ∧ (↑v = aRoot k ∨ ↑v = 0) then meaning k w ↑v else 0
    generalize v.1 = m
    --> m : ℕ
    --> ⊢ ((if 0 = m ∧ Letter.e = a then meaning k w 0 else 0) + if aRoot k = m ∧ Letter.e = a then meaning k w (aRoot k) else 0) = if a = Letter.e ∧ (m = aRoot k ∨ m = 0) then meaning k w m else 0
    by_cases a : m = 0 <;> by_cases b : m = aRoot k <;> simp only [@eq_comm _ _ m, @eq_comm _ Letter.e] <;>
      simp only [a, b, this, this.symm, true_and, false_and, and_true, and_false, if_false, add_zero, zero_add, or_true, or_false]
  nil v hv := by simp [meaning_nil, (h.nil v v.2).resolve_left fun e => hv (congrArg Side.ofNat e)]
  fin := by simpa [meaning_nil, ends_spec h, mat_fin h, sub_eq_add_neg, vecMulVec_mulVec, finish_spec, -mat_tr] using congr($(h.lin.mat.symm) *ᵥ finish)

lemma decays : (net h).Decays := Net.decays Fin.val fun e h1 h2 h3 => by
  --> ⊢ ∃ f D, (net h).src f = (net h).dst e ∧ (net h).dst f = (net h).src e ∧ (net h).lab f = Letter.e ∧ Stable D ∧ (net h).K e * (net h).K f = D * D ∧ ∀ (g : Fin (aCount k 0)), g = e ∨ g = f → ∀ (n : Fin (aCount k 0)), (net h).src n = (net h).src g ∧ (net h).lab n = Letter.e → n ≠ g → ↑((net h).dst n) < ↑((net h).src e)
  obtain a | a | a | a := (h.edge e e.2).order
  --> a : 0 < aLet k 0 ↑e
  · simp at h1; /-> h1 : letter k 0 ↑e = Letter.e -/ simp [aLet_eq, h1] at a
  --> a : 0 < aSide k (aSrc k 0 ↑e) % 3
  · rcases h2 with h2 | h2 <;> simp at h2 <;> simp [aSide_eq, h2] at a
  --> a : aDst k 0 ↑e < aSrc k 0 ↑e
  · exact (a.not_ge h3).elim
  --> a : CycleOk k (↑e) (aSrc k 0 ↑e) (aDst k 0 ↑e) (aNode k (aSrc k 0 ↑e) 3) (aNode k (aSrc k 0 ↑e) 4)
  obtain ⟨b, c, d, l⟩ := a.back
  --> b : aNode k (aSrc k 0 ↑e) 4 < aCount k 0;  c : aSrc k 0 (aNode k (aSrc k 0 ↑e) 4) = aDst k 0 ↑e
  --> d : aDst k 0 (aNode k (aSrc k 0 ↑e) 4) = aSrc k 0 ↑e;  l : aLet k 0 (aNode k (aSrc k 0 ↑e) 4) = 0
  refine ⟨⟨_, b⟩, _, Fin.ext c, Fin.ext d, congrArg Letter.ofNat l, a.stable.stable, a.eq.mat, ?_⟩
  --> ⊢ ∀ (g : Fin (aCount k 0)), g = e ∨ g = ⟨aNode k (aSrc k 0 ↑e) 4, b⟩ → …
  rintro g (rfl | rfl) n <;> have := a.rest n n.2 <;> simp [Fin.ext_iff, ← letter_inj, ← aLet_eq] <;> omega

theorem net_lim : ∃ r, (net h).Computes unit r ∧ ∀ σ, Reduced σ →
    Tendsto (fun n => if k < 2 then rowOp (aPar 0) trial (pad n n σ) else 0) atTop (𝓝 (trial σ + r σ)) := by
  choose! r h1 h2 using fun σ (hσ : Reduced σ) => (solves h).lim (decays h) hσ (net h).side_root unit
  --> r : Word → ℝ
  --> h1 : ∀ (σ : Word), Reduced σ → HasSum (fun p => unit ⬝ᵥ (net h).amp (pad p.1 p.2 σ) (net h).root) (r σ)
  --> h2 : ∀ (σ : Word), Reduced σ → Tendsto (fun n => unit ⬝ᵥ meaning k (pad n (n + 1) σ) ↑(net h).root) atTop (𝓝 (if (net h).root = (net h).root then r σ else 0))
  refine ⟨r, h1, fun σ hσ => (tendsto_add_atTop_iff_nat 1).1 ?_⟩
  --> σ : Word;  hσ : Reduced σ
  --> ⊢ Tendsto (fun n => if k < 2 then rowOp (aPar 0) trial (pad (n + 1) (n + 1) σ) else 0) atTop (𝓝 (trial σ + r σ))
  have top (w) : (if k < 2 then rowOp (aPar 0) trial w else 0) = trial w + start ⬝ᵥ meaning k w (aRoot k + 1) := by
    have e (x : State) : start ᵥ* mat (aMean k (aRoot k + 1) x.idx) = if x = .inr .L ∨ x = .inl .L0l ∧ k < 2 then start else 0 := by
      have b := h.mean _ (idx_lt x)
      --> b : if x.idx = 35 ∨ x.idx = 2 ∧ k < 2 then aMean k (aRoot k + 1) x.idx = sId (sTr (aA 0 32 0)) else aMean k (aRoot k + 1) x.idx = 0
      simp only [show x.idx = 35 ↔ _ from idx_inj.eq_iff (b := .inr .L), show x.idx = 2 ↔ _ from idx_inj.eq_iff (b := .inl .L0l)] at b
      --> b : if x = Sum.inr Side.L ∨ x = Sum.inl St.L0l ∧ k < 2 then … else aMean k (aRoot k + 1) x.idx = 0
      rw [← start_spec.2]
      --> ⊢ start ᵥ* mat (aA 0 32 0) ᵥ* mat (aMean k (aRoot k + 1) x.idx) = if … then start ᵥ* mat (aA 0 32 0) else 0
      split_ifs at b ⊢ <;> simp [b]
    simp only [meaning, dotProduct_sum, dotProduct_mulVec, e, ends_spec h]
    --> ⊢ … = trial w + ∑ x, (if x = Sum.inr Side.L ∨ x = Sum.inl St.L0l ∧ k < 2 then start else 0) ⬝ᵥ series 0 w x
    by_cases m : k < 2 <;> simp [m, series, trial, rowOp_eq_sum, dotProduct_sum, St.bot, St.off, mul_comm (2 : ℝ),
      fun y : Ix → ℝ => apply_ite (· ⬝ᵥ y)]
  simp only [top, trial_pad]
  --> ⊢ Tendsto (fun n => trial σ + start ⬝ᵥ meaning k (pad (n + 1) (n + 1) σ) (aRoot k + 1)) atTop (𝓝 (trial σ + r σ))
  simp only [pad_succ_left, h.top.meaning (a := .e) fun e he _ => by simp [label, h.entry e he, h.ends, Letter.sign],
    sum_range_succ', dotProduct_add, dotProduct_sum]
  --> ⊢ Tendsto (fun n => trial σ + ((∑ i ∈ range (aCount k 1), start ⬝ᵥ if aSrc k 1 (i + 1) = aRoot k ∧ letter k 1 (i + 1) = Letter.e then mat (aK k 1 (i + 1)) *ᵥ meaning k (pad n (n + 1) σ) (aDst k 1 (i + 1)) else 0) + start ⬝ᵥ if aSrc k 1 0 = aRoot k ∧ letter k 1 0 = Letter.e then mat (aK k 1 0) *ᵥ meaning k (pad n (n + 1) σ) (aDst k 1 0) else 0)) atTop (𝓝 (trial σ + r σ))
  rw [← zero_add (r σ), ← sum_const_zero (M := ℝ) (s := range (aCount k 1))]
  --> ⊢ Tendsto … atTop (𝓝 (trial σ + (∑ _x ∈ range (aCount k 1), 0 + r σ)))
  refine .const_add _ (.add (tendsto_finsetSum _ fun e he => ?_) ?_)
  --> e : ℕ;  he : e ∈ range (aCount k 1)
  --> ⊢ Tendsto (fun n => start ⬝ᵥ if aSrc k 1 (e + 1) = aRoot k ∧ letter k 1 (e + 1) = Letter.e then mat (aK k 1 (e + 1)) *ᵥ meaning k (pad n (n + 1) σ) (aDst k 1 (e + 1)) else 0) atTop (𝓝 0)
  · rw [mem_range] at he
    --> he : e < aCount k 1
    split_ifs with m; swap; /-> m : ¬(aSrc k 1 (e + 1) = aRoot k ∧ letter k 1 (e + 1) = Letter.e)  ⊢ Tendsto (fun n => start ⬝ᵥ 0) atTop (𝓝 0) -/ simp
    --> m : aSrc k 1 (e + 1) = aRoot k ∧ letter k 1 (e + 1) = Letter.e
    --> ⊢ Tendsto (fun n => start ⬝ᵥ mat (aK k 1 (e + 1)) *ᵥ meaning k (pad n (n + 1) σ) (aDst k 1 (e + 1))) atTop (𝓝 0)
    obtain ⟨_, -, t⟩ := (solves h).lim (decays h) hσ (v := (graph k 1 _).dst (.last (e + 1)))
      (congrArg Side.ofNat (h.entry _ (Nat.succ_lt_succ he)).2.2.1) (start ᵥ* mat (aK k 1 (e + 1)))
    --> w✝ : ℝ
    --> t : Tendsto (fun n => start ᵥ* mat (aK k 1 (e + 1)) ⬝ᵥ meaning k (pad n (n + 1) σ) ↑((graph k 1 (e + 1 + 1)).dst (Fin.last (e + 1)))) atTop (𝓝 (if (graph k 1 (e + 1 + 1)).dst (Fin.last (e + 1)) = (net h).root then w✝ else 0))
    simpa [Fin.ext_iff, h.rest e he, dotProduct_mulVec] using t
  --> ⊢ Tendsto (fun n => …) atTop (𝓝 (r σ))
  · simpa [← letter_inj, ← aLet_eq, h.entry 0 (by simp), h.first.1, h.first.2.mat, vecMulVec_mulVec, start_spec] using h2 σ hσ

end
end Poly.Aut
end

section -- Bound.Renewal
/-! Renewal theory: `Transient z` iff the irreducible bridges have total weight below 1. -/

namespace Poly.Gap
open Finset
open scoped ENNReal
noncomputable section

section Kernel
variable {α : Type*} (K : α → α → ℝ≥0∞) (u v : α → ℝ≥0∞)

def kop (σ : α) : ℝ≥0∞ := ∑' τ, K σ τ * u τ

def green (σ : α) : ℝ≥0∞ := ∑' k, (kop K)^[k] u σ

lemma kop_add : kop K (u + v) = kop K u + kop K v := by ext; /-> x✝ : α  ⊢ kop K (u + v) x✝ = (kop K u + kop K v) x✝ -/ simp [kop, mul_add, ENNReal.tsum_add]

lemma kop_smul (c : ℝ≥0∞) (σ) : kop K (fun τ => c * u τ) σ = c * kop K u σ := by
  simp only [kop, mul_left_comm _ c, ENNReal.tsum_mul_left]

lemma green_eq (σ) : green K u σ = u σ + kop K (green K u) σ := by
  rw [green, tsum_eq_zero_add' ENNReal.summable]
  --> ⊢ (kop K)^[0] u σ + ∑' (b : ℕ), (kop K)^[b + 1] u σ = u σ + kop K (green K u) σ
  simp only [Function.iterate_succ_apply', kop, green, ← ENNReal.tsum_mul_left]
  --> ⊢ (kop K)^[0] u σ + ∑' (b : ℕ) (τ : α), K σ τ * (kop K)^[b] u τ = u σ + ∑' (τ : α) (i : ℕ), K σ τ * (kop K)^[i] u τ
  rw [ENNReal.tsum_comm]; /-> ⊢ (kop K)^[0] u σ + ∑' (b : α) (a : ℕ), K σ b * (kop K)^[a] u b = … -/ rfl

lemma green_le (c : ℝ≥0∞) (h : ∀ σ, c * u σ + kop K v σ ≤ v σ) (σ) : c * green K u σ ≤ v σ := by
  rw [green, ← ENNReal.tsum_mul_left]
  --> ⊢ ∑' (i : ℕ), c * (kop K)^[i] u σ ≤ v σ
  refine ENNReal.tsum_le_of_sum_range_le fun n => ?_
  --> n : ℕ  ⊢ ∑ i ∈ range n, c * (kop K)^[i] u σ ≤ v σ
  induction n generalizing σ with
  --> ⊢ ∑ i ∈ range 0, c * (kop K)^[i] u σ ≤ v σ
  | zero => simp
  | succ n ih =>
    --> ih : ∀ (σ : α), ∑ i ∈ range n, c * (kop K)^[i] u σ ≤ v σ
    --> ⊢ ∑ i ∈ range (n + 1), c * (kop K)^[i] u σ ≤ v σ
    rw [sum_range_succ', add_comm]
    --> ⊢ c * (kop K)^[0] u σ + ∑ k ∈ range n, c * (kop K)^[k + 1] u σ ≤ v σ
    refine (add_le_add le_rfl ?_).trans (h σ)
    --> ⊢ ∑ k ∈ range n, c * (kop K)^[k + 1] u σ ≤ kop K v σ
    simp only [Function.iterate_succ_apply', ← kop_smul]
    --> ⊢ ∑ x ∈ range n, kop K (fun τ => c * (kop K)^[x] u τ) σ ≤ kop K v σ
    simp only [kop]
    --> ⊢ ∑ x ∈ range n, ∑' (τ : α), K σ τ * (c * (kop K)^[x] u τ) ≤ ∑' (τ : α), K σ τ * v τ
    rw [← Summable.tsum_finsetSum fun _ _ => ENNReal.summable]
    --> ⊢ ∑' (b : α), ∑ i ∈ range n, K σ b * (c * (kop K)^[i] u b) ≤ ∑' (τ : α), K σ τ * v τ
    exact ENNReal.tsum_le_tsum fun τ => by grw [← mul_sum, ih]

end Kernel

variable {z : ℝ} {σ : Word} {f : Word → ℝ} {u v w : Word → ℝ≥0∞}

lemma opM_eq_kop : opM z = kop (kerM z) := rfl

lemma pairE_add : pairE u (v + w) = pairE u v + pairE u w := by
  simp [pairE, ← ENNReal.tsum_add, ite_add_ite, mul_add]

lemma pairE_smul (c) : pairE u (fun σ => c * v σ) = c * pairE u v := by
  simp [pairE, ← ENNReal.tsum_mul_left, mul_left_comm c]

def energy (z : ℝ) (u v : Word → ℝ≥0∞) : ℝ≥0∞ := ∑' k, pairE u ((opM z)^[k] v)

lemma energy_eq : energy z u v = pairE u (green (kerM z) v) := by
  simp only [energy, pairE]
  --> ⊢ (∑' (k : ℕ) (σ : Word), if Inner σ then 2 ^ List.count Letter.c σ * u (bar σ) * (opM z)^[k] v σ else 0) = ∑' (σ : Word), if Inner σ then 2 ^ List.count Letter.c σ * u (bar σ) * green (kerM z) v σ else 0
  rw [ENNReal.tsum_comm]
  --> ⊢ (∑' (b : Word) (a : ℕ), if Inner b then 2 ^ List.count Letter.c b * u (bar b) * (opM z)^[a] v b else 0) = …
  exact tsum_congr fun σ => by split_ifs <;> simp [ENNReal.tsum_mul_left, green, opM_eq_kop]

lemma energy_add : energy z u (v + w) = energy z u v + energy z u w := by
  simp only [energy, opM_eq_kop, Function.Semiconj₂.iterate (kop_add _) _ v w, pairE_add, ENNReal.tsum_add]

lemma energy_smul (c) : energy z u (fun σ => c * v σ) = c * energy z u v := by
  simp only [energy, ← ENNReal.tsum_mul_left, ← pairE_smul]
  --> ⊢ ∑' (k : ℕ), pairE u ((opM z)^[k] fun σ => c * v σ) = ∑' (i : ℕ), pairE u fun σ => c * (opM z)^[i] v σ
  congr! 3 with k
  --> k : ℕ  ⊢ ((opM z)^[k] fun σ => c * v σ) = fun σ => c * (opM z)^[k] v σ
  exact Function.Commute.iterate_left (f := opM z) (g := fun v σ => c * v σ) (fun _ => funext (kop_smul _ _ c)) k v

lemma energy_comm (hz : 0 ≤ z) (u v) : energy z u v = energy z v u := tsum_congr fun k => by
  --> ⊢ pairE u ((opM z)^[k] v) = pairE v ((opM z)^[k] u)
  induction k generalizing u with
  --> ⊢ pairE u ((opM z)^[0] v) = pairE v ((opM z)^[0] u)
  | zero => exact pairE_comm u v
  --> ih : ∀ (u : Word → ℝ≥0∞), pairE u ((opM z)^[k] v) = pairE v ((opM z)^[k] u)
  --> ⊢ pairE u ((opM z)^[k + 1] v) = pairE v ((opM z)^[k + 1] u)
  | succ k ih => rw [Function.iterate_succ_apply', pairE_opM hz, ih]; /-> ⊢ pairE v ((opM z)^[k] (opM z u)) = pairE v ((opM z)^[k + 1] u) -/ rfl

lemma energy_succ (z u v) : energy z u v = pairE u v + energy z u (opM z v) :=
  tsum_eq_zero_add' ENNReal.summable

lemma energy_mono (h : ∀ σ, Inner σ → v σ ≤ w σ) : energy z u v ≤ energy z u w := by
  refine ENNReal.tsum_le_tsum fun k => pairE_mono (fun _ _ => le_rfl) ?_
  --> k : ℕ  ⊢ ∀ (σ : Word), Inner σ → (opM z)^[k] v σ ≤ (opM z)^[k] w σ
  induction k generalizing v w with
  --> ⊢ ∀ (σ : Word), Inner σ → (opM z)^[0] v σ ≤ (opM z)^[0] w σ
  | zero => exact h
  --> ih : ∀ {v w : Word → ℝ≥0∞}, (∀ (σ : Word), Inner σ → v σ ≤ w σ) → ∀ (σ : Word), Inner σ → (opM z)^[k] v σ ≤ (opM z)^[k] w σ
  --> ⊢ ∀ (σ : Word), Inner σ → (opM z)^[k + 1] v σ ≤ (opM z)^[k + 1] w σ
  | succ k ih => exact ih fun σ _ => opM_mono h σ

def src (z : ℝ) (σ : Word) : ℝ≥0∞ := kerT z σ [.o]

/-- The total weight of the irreducible bridges. -/
def Ftot (z : ℝ) : ℝ≥0∞ := src z [.o] + energy z (src z) (src z)

open Classical in
lemma opT_split (u σ) : opT z u σ = src z σ * u [.o] + ∑' τ, (if Inner τ then kerT z σ τ else 0) * u τ := by
  rw [opT, ENNReal.tsum_eq_add_tsum_ite [Letter.o], if_pos reduced_o]
  --> ⊢ (kerT z σ [Letter.o] * u [Letter.o] + ∑' (x : List Letter), if x = [Letter.o] then 0 else (if Reduced x then kerT z σ x else 0) * u x) = …
  congr 2; ext τ
  --> τ : List Letter  ⊢ (if τ = [Letter.o] then 0 else (if Reduced τ then kerT z σ τ else 0) * u τ) = …
  by_cases h : τ = [.o] <;> simp [Inner, h]

lemma opT_inner (h : Inner σ) (u) : opT z u σ = src z σ * u [.o] + opM z u σ := by
  classical simp [opT_split, opM, kerM, h]

lemma opT_o (hz : 0 ≤ z) (u) : opT z u [.o] = src z [.o] * u [.o] + pairE (src z) u := by
  rw [opT_split, pairE]
  --> ⊢ src z [Letter.o] * u [Letter.o] + ∑' (τ : Word), (if Inner τ then kerT z [Letter.o] τ else 0) * u τ = src z [Letter.o] * u [Letter.o] + ∑' (σ : Word), if Inner σ then 2 ^ List.count Letter.c σ * src z (bar σ) * u σ else 0
  congr 2; ext τ
  --> τ : Word  ⊢ … = if Inner τ then 2 ^ List.count Letter.c τ * src z (bar τ) * u τ else 0
  split_ifs with h
  --> h : Inner τ  ⊢ kerT z [Letter.o] τ * u τ = 2 ^ List.count Letter.c τ * src z (bar τ) * u τ
  · congr 1; /-> ⊢ kerT z [Letter.o] τ = 2 ^ List.count Letter.c τ * src z (bar τ) -/ exact (one_mul _).symm.trans (kerT_symm hz reduced_o h.1)
  --> h : ¬Inner τ  ⊢ 0 * u τ = 0
  · simp

def wide (f : Word → ℝ) (σ : Word) : ℝ≥0∞ := ⨆ n, .ofReal (f (pad n n σ))

lemma wide_rowOp (hz : 0 ≤ z) (hf : ∀ τ, 0 ≤ f τ) (hp : ∀ i j τ, f τ ≤ f (pad i j τ)) (hσ : Valid σ) :
    wide (rowOp z f) σ = opT z (wide f) σ := by
  rw [opT_eq hz hσ]
  --> ⊢ wide (rowOp z f) σ = ⨆ n, ∑' (τ : Word), ENNReal.ofReal (2 * row z St.L0l (pad n n σ) τ) * wide f (trim τ)
  refine le_antisymm (iSup_mono fun n => ?_) (iSup_le fun n => ?_)
  --> n : ℕ  ⊢ ENNReal.ofReal (rowOp z f (pad n n σ)) ≤ …
  · rw [ofReal_rowOp hz hf]
    --> ⊢ ∑' (τ : Word), … * ENNReal.ofReal (f τ) ≤ ∑' (τ : Word), ENNReal.ofReal (2 * row z St.L0l (pad n n σ) τ) * wide f (trim τ)
    refine ENNReal.tsum_le_tsum fun τ => mul_le_mul' le_rfl ?_
    --> τ : Word  ⊢ ENNReal.ofReal (f τ) ≤ wide f (trim τ)
    obtain ⟨i, j, h⟩ := exists_pad τ
    --> i j : ℕ;  h : τ = pad i j (trim τ)
    refine le_iSup_of_le (i + j) (ENNReal.ofReal_le_ofReal ((hp j i τ).trans_eq ?_))
    --> ⊢ f (pad j i τ) = f (pad (i + j) (i + j) (trim τ))
    nth_rw 1 [h, pad_pad, add_comm j]
  --> n : ℕ
  --> ⊢ ∑' (τ : Word), ENNReal.ofReal (2 * row z St.L0l (pad n n σ) τ) * wide f (trim τ) ≤ wide (rowOp z f) σ
  · have h (τ) : wide f (trim τ) ≤ wide f τ := by
      obtain ⟨i, j, h⟩ := exists_pad τ
      --> i j : ℕ;  h : τ = pad i j (trim τ)
      refine iSup_mono fun m => ENNReal.ofReal_le_ofReal ((hp i j _).trans_eq ?_)
      --> m : ℕ  ⊢ f (pad i j (pad m m (trim τ))) = f (pad m m τ)
      rw [pad_pad, add_comm m, add_comm m, ← pad_pad, ← h]
    refine (ENNReal.tsum_le_tsum fun τ => mul_le_mul' le_rfl (h τ)).trans ?_
    --> ⊢ ∑' (a : Word), ENNReal.ofReal (2 * row z St.L0l (pad n n σ) a) * wide f a ≤ wide (rowOp z f) σ
    simp only [wide, ENNReal.mul_iSup]
    --> ⊢ ∑' (a : Word), ⨆ i, … * ENNReal.ofReal (f (pad i i a)) ≤ ⨆ n, ENNReal.ofReal (rowOp z f (pad n n σ))
    rw [tsum_iSup_of_monotone fun τ => monotone_nat_of_le_succ fun m => by grw [hp 1 1 (pad m m τ), pad_pad]]
    --> ⊢ ⨆ n_1, ∑' (a : Word), … * ENNReal.ofReal (f (pad n_1 n_1 a)) ≤ …
    refine iSup_le fun m => le_iSup_of_le (n + m) ?_
    --> m : ℕ
    --> ⊢ ∑' (a : Word), … * ENNReal.ofReal (f (pad m m a)) ≤ ENNReal.ofReal (rowOp z f (pad (n + m) (n + m) σ))
    grw [← ofReal_rowOp hz fun _ => hf _, rowOp_le_pad hz hf, pad_pad]

lemma opT_mono (h : ∀ τ, Reduced τ → u τ ≤ v τ) (σ) : opT z u σ ≤ opT z v σ :=
  ENNReal.tsum_le_tsum fun τ => by
    --> ⊢ (if Reduced τ then kerT z σ τ else 0) * u τ ≤ (if Reduced τ then kerT z σ τ else 0) * v τ
    split_ifs with k
    --> k : Reduced τ  ⊢ kerT z σ τ * u τ ≤ kerT z σ τ * v τ
    · grw [h τ k]
    --> k : ¬Reduced τ  ⊢ 0 * u τ ≤ 0 * v τ
    · simp

lemma iterate_rowOp (hz : 0 ≤ z) (k) : let f := (rowOp z)^[k] (delta [.o])
    (∀ τ, 0 ≤ f τ) ∧ (∀ i j τ, f τ ≤ f (pad i j τ)) ∧
      ∀ σ, Reduced σ → wide f σ = (opT z)^[k] (Pi.single [.o] 1) σ := by
  induction k with
  | zero =>
    --> ⊢ let f := (rowOp z)^[0] (delta [Letter.o]); (∀ (τ : Word), 0 ≤ f τ) ∧ … ∧ ∀ (σ : Word), Reduced σ → wide f σ = (opT z)^[0] (Pi.single [Letter.o] 1) σ
    refine ⟨delta_nonneg _, by simp [delta], fun σ h => ?_⟩
    --> σ : Word;  h : Reduced σ
    --> ⊢ wide ((rowOp z)^[0] (delta [Letter.o])) σ = (opT z)^[0] (Pi.single [Letter.o] 1) σ
    simp [wide, delta, h.trim_eq, Pi.single_apply, apply_ite ENNReal.ofReal]
  | succ k ih =>
    --> ih : let f := (rowOp z)^[k] (delta [Letter.o]); (∀ (τ : Word), 0 ≤ f τ) ∧ (∀ (i j : ℕ) (τ : Word), f τ ≤ f (pad i j τ)) ∧ ∀ (σ : Word), Reduced σ → wide f σ = (opT z)^[k] (Pi.single [Letter.o] 1) σ
    --> ⊢ let f := (rowOp z)^[k + 1] (delta [Letter.o]); (∀ (τ : Word), 0 ≤ f τ) ∧ … ∧ ∀ (σ : Word), Reduced σ → wide f σ = (opT z)^[k + 1] (Pi.single [Letter.o] 1) σ
    obtain ⟨h1, h2, h3⟩ := ih
    --> h1 : ∀ (τ : Word), 0 ≤ (rowOp z)^[k] (delta [Letter.o]) τ
    --> h2 : ∀ (i j : ℕ) (τ : Word), (rowOp z)^[k] (delta [Letter.o]) τ ≤ (rowOp z)^[k] (delta [Letter.o]) (pad i j τ)
    --> h3 : ∀ (σ : Word), Reduced σ → wide ((rowOp z)^[k] (delta [Letter.o])) σ = (opT z)^[k] (Pi.single [Letter.o] 1) σ
    simp only [Function.iterate_succ_apply']
    --> ⊢ (∀ (τ : Word), 0 ≤ rowOp z ((rowOp z)^[k] (delta [Letter.o])) τ) ∧ (∀ (i j : ℕ) (τ : Word), rowOp z ((rowOp z)^[k] (delta [Letter.o])) τ ≤ rowOp z ((rowOp z)^[k] (delta [Letter.o])) (pad i j τ)) ∧ ∀ (σ : Word), Reduced σ → wide (rowOp z ((rowOp z)^[k] (delta [Letter.o]))) σ = opT z ((opT z)^[k] (Pi.single [Letter.o] 1)) σ
    refine ⟨rowOp_nonneg hz h1, fun i j τ => ?_, fun σ h => ?_⟩
    --> i j : ℕ;  τ : Word
    --> ⊢ rowOp z ((rowOp z)^[k] (delta [Letter.o])) τ ≤ rowOp z ((rowOp z)^[k] (delta [Letter.o])) (pad i j τ)
    · exact (rowOp_mono' hz fun τ _ _ => h2 i j τ).trans (rowOp_le_pad hz h1 i j τ)
    --> σ : Word;  h : Reduced σ
    · rw [wide_rowOp hz h1 h2 h.1]
      --> ⊢ opT z (wide ((rowOp z)^[k] (delta [Letter.o]))) σ = opT z ((opT z)^[k] (Pi.single [Letter.o] 1)) σ
      exact (opT_mono (fun τ h => (h3 τ h).le) σ).antisymm (opT_mono (fun τ h => (h3 τ h).ge) σ)

lemma transient_iff_green (hz : 0 ≤ z) : Transient z ↔ ∑' k, (opT z)^[k] (Pi.single [.o] 1) [.o] ≠ ⊤ := by
  have h : ∑' k, (opT z)^[k] (Pi.single [.o] 1) [.o] = ⨆ (N) (n), .ofReal (∑ k ∈ range N, ret z k n) := by
    rw [ENNReal.tsum_eq_iSup_nat]
    --> ⊢ ⨆ i, ∑ a ∈ range i, (opT z)^[a] (Pi.single [Letter.o] 1) [Letter.o] = …
    refine iSup_congr fun N => ?_
    --> N : ℕ  ⊢ ∑ a ∈ range N, … = …
    simp only [← (iterate_rowOp hz _).2.2 _ reduced_o, wide, ret,
      ENNReal.ofReal_sum_of_nonneg fun k _ => (iterate_rowOp hz k).1 _]
    --> ⊢ ∑ a ∈ range N, ⨆ n, ENNReal.ofReal ((rowOp z)^[a] (delta [Letter.o]) (pad n n [Letter.o])) = ⨆ n, ∑ i ∈ range N, ENNReal.ofReal ((rowOp z)^[i] (delta [Letter.o]) (pad n n [Letter.o]))
    refine ENNReal.finsetSum_iSup_of_monotone fun k => monotone_nat_of_le_succ fun n => ?_
    --> k n : ℕ
    --> ⊢ ENNReal.ofReal ((rowOp z)^[k] (delta [Letter.o]) (pad n n [Letter.o])) ≤ ENNReal.ofReal ((rowOp z)^[k] (delta [Letter.o]) (pad (n + 1) (n + 1) [Letter.o]))
    grw [(iterate_rowOp hz k).2.1 1 1 (pad n n _), pad_pad]
  rw [h]
  --> ⊢ Transient z ↔ ⨆ N, ⨆ n, ENNReal.ofReal (∑ k ∈ range N, ret z k n) ≠ ∞
  refine ⟨fun ⟨C, h⟩ => ?_, fun h => ⟨_, fun N n => (ENNReal.ofReal_le_iff_le_toReal h).1 (le_iSup₂_of_le N n le_rfl)⟩⟩
  --> x✝ : Transient z;  C : ℝ;  h : ∀ (N n : ℕ), ∑ k ∈ range N, ret z k n ≤ C
  --> ⊢ ⨆ N, ⨆ n, ENNReal.ofReal (∑ k ∈ range N, ret z k n) ≠ ∞
  exact ne_top_of_le_ne_top ENNReal.ofReal_ne_top (iSup₂_le fun N n => ENNReal.ofReal_le_ofReal (h N n))

theorem transient_iff_Ftot (hz : 0 ≤ z) : Transient z ↔ Ftot z < 1 := by
  classical
  obtain ⟨K, hK⟩ : ∃ K, opT z = kop K := ⟨_, rfl⟩
  rw [transient_iff_green hz, hK, ← green]
  --> ⊢ green K (Pi.single [Letter.o] 1) [Letter.o] ≠ ∞ ↔ Ftot z < 1
  constructor
  --> ⊢ green K (Pi.single [Letter.o] 1) [Letter.o] ≠ ∞ → Ftot z < 1
  · have hU := green_eq K (Pi.single [.o] 1)
    --> hU : ∀ (σ : Word), green K (Pi.single [Letter.o] 1) σ = Pi.single [Letter.o] 1 σ + kop K (green K (Pi.single [Letter.o] 1)) σ
    generalize green K _ = U at *
    --> U : Word → ℝ≥0∞;  hU : ∀ (σ : Word), U σ = Pi.single [Letter.o] 1 σ + kop K U σ
    --> ⊢ U [Letter.o] ≠ ∞ → Ftot z < 1
    rw [← hK] at hU
    --> hU : ∀ (σ : Word), U σ = Pi.single [Letter.o] 1 σ + opT z U σ
    have h1 := green_le (kerM z) (src z) (fun σ => if Inner σ then U σ else ⊤) (U [.o]) fun σ => by
      --> σ : Word
      --> ⊢ U [Letter.o] * src z σ + kop (kerM z) (fun σ => if Inner σ then U σ else ∞) σ ≤ if Inner σ then U σ else ∞
      split_ifs with h
      --> h : Inner σ  ⊢ U [Letter.o] * src z σ + kop (kerM z) (fun σ => if Inner σ then U σ else ∞) σ ≤ U σ
      · rw [hU σ, opT_inner h, mul_comm]
        --> ⊢ src z σ * U [Letter.o] + … ≤ Pi.single [Letter.o] 1 σ + (src z σ * U [Letter.o] + opM z U σ)
        exact le_add_left (add_le_add le_rfl (opM_mono (by simp +contextual) σ))
      --> h : ¬Inner σ  ⊢ U [Letter.o] * src z σ + kop (kerM z) (fun σ => if Inner σ then U σ else ∞) σ ≤ ∞
      · simp
    --> h1 : ∀ (σ : Word), U [Letter.o] * green (kerM z) (src z) σ ≤ if Inner σ then U σ else ∞
    have h2 : U [.o] * energy z (src z) (src z) ≤ pairE (src z) U := by
      rw [energy_eq, ← pairE_smul]
      --> ⊢ (pairE (src z) fun σ => U [Letter.o] * green (kerM z) (src z) σ) ≤ pairE (src z) U
      exact pairE_mono (fun _ _ => le_rfl) fun σ h => by simpa [h] using h1 σ
    intro h
    --> h : U [Letter.o] ≠ ∞
    by_contra! k
    --> k : 1 ≤ Ftot z  ⊢ False
    refine (ENNReal.lt_add_right h one_ne_zero).not_ge ?_
    --> ⊢ U [Letter.o] + 1 ≤ U [Letter.o]
    nth_rw 2 [hU]
    --> ⊢ U [Letter.o] + 1 ≤ Pi.single [Letter.o] 1 [Letter.o] + opT z U [Letter.o]
    grw [opT_o hz, ← h2, mul_comm, ← mul_add, ← Ftot, ← k]
    --> ⊢ U [Letter.o] + 1 ≤ Pi.single [Letter.o] 1 [Letter.o] + U [Letter.o] * 1
    simp [add_comm]
  --> ⊢ Ftot z < 1 → green K (Pi.single [Letter.o] 1) [Letter.o] ≠ ∞
  · intro h
    --> h : Ftot z < 1
    obtain ⟨c, h1, h2⟩ : ∃ c, c ≠ ⊤ ∧ 1 + c * Ftot z = c := by
      have h0 := (tsub_pos_of_lt h).ne'
      --> h0 : 1 - Ftot z ≠ 0
      refine ⟨(1 - Ftot z)⁻¹, by simpa using h0, ?_⟩
      --> ⊢ 1 + (1 - Ftot z)⁻¹ * Ftot z = (1 - Ftot z)⁻¹
      nth_rw 1 [← ENNReal.inv_mul_cancel h0 (by simp), ← mul_add, tsub_add_cancel_of_le h.le, mul_one]
    refine ne_top_of_le_ne_top h1 ?_
    --> ⊢ green K (Pi.single [Letter.o] 1) [Letter.o] ≤ c
    let v σ := if σ = [.o] then c else if Inner σ then c * green (kerM z) (src z) σ else ⊤
    have hv (σ) (h : Inner σ) : v σ = c * green (kerM z) (src z) σ := by simp [v, h, h.2]
    have hc : v [.o] = c := if_pos rfl
    refine (one_mul _).ge.trans ((green_le K _ v 1 (fun σ => ?_) [.o]).trans_eq hc)
    --> σ : Word  ⊢ 1 * Pi.single [Letter.o] 1 σ + kop K v σ ≤ v σ
    rw [← hK]
    --> ⊢ 1 * Pi.single [Letter.o] 1 σ + opT z v σ ≤ v σ
    by_cases k : σ = [.o]
    --> k : σ = [Letter.o]
    · grw [k, opT_o hz, pairE_mono (fun _ _ => le_rfl) fun σ h => (hv σ h).le, pairE_smul, ← energy_eq, hc,
        mul_comm _ c, ← mul_add, ← Ftot]
      --> ⊢ 1 * Pi.single [Letter.o] 1 [Letter.o] + c * Ftot z ≤ c
      simp [h2]
    --> k : ¬σ = [Letter.o]
    by_cases h : Inner σ
    --> h : Inner σ
    · grw [opT_inner h, opM_mono fun σ h => (hv σ h).le, hc, hv σ h, green_eq]
      --> ⊢ 1 * Pi.single [Letter.o] 1 σ + (src z σ * c + opM z (fun σ => c * green (kerM z) (src z) σ) σ) ≤ c * (src z σ + kop (kerM z) (green (kerM z) (src z)) σ)
      simp [k, opM_eq_kop, kop_smul, mul_add, mul_comm _ c]
    --> h : ¬Inner σ
    · simp [v, h, k]

end
end Poly.Gap
end

section -- Bound.Enclosure
/-! The second-order enclosure of `Ftot` by an approximate eigenvector. -/

namespace Poly.Gap
open Finset Filter Topology ENNReal
noncomputable section

variable {z C ε main : ℝ} {σ : Word} {ω ψ r : Word → ℝ} {u v : Word → ℝ≥0∞}

def posE (ψ : Word → ℝ) (σ : Word) : ℝ≥0∞ := .ofReal (ψ σ)

lemma posE_add_neg (ψ) : posE ψ + posE (-ψ) = fun σ => .ofReal |ψ σ| := by
  ext σ
  --> σ : Word  ⊢ (posE ψ + posE (-ψ)) σ = ENNReal.ofReal |ψ σ|
  rcases le_total 0 (ψ σ) with h | h
  --> h : 0 ≤ ψ σ
  · simp [posE, abs_of_nonneg h, ofReal_of_nonpos (neg_nonpos.2 h)]
  --> h : ψ σ ≤ 0
  · simp [posE, abs_of_nonpos h, ofReal_of_nonpos h]

@[simp] lemma posE_ne_top : posE ψ σ ≠ ⊤ := ofReal_ne_top

lemma toReal_posE (ψ σ) : (posE ψ σ).toReal = ψ σ + (posE (-ψ) σ).toReal := by
  simp only [posE, toReal_ofReal', Pi.neg_apply]; /-> ⊢ max (ψ σ) 0 = ψ σ + max (-ψ σ) 0 -/ grind

lemma normE_mono (h : u ≤ v) : normE ω u ≤ normE ω v :=
  ENNReal.tsum_le_tsum fun σ => by split_ifs; grw [h σ]; /-> h✝ : ¬Inner σ  ⊢ 0 ≤ 0 -/ rfl

lemma normE_add (hu : normE ω u ≠ ⊤) (hv : normE ω v ≠ ⊤) : normE ω (u + v) ≠ ⊤ := by
  refine ne_top_of_le_ne_top (b := 2 ^ 2 * (normE ω u + normE ω v)) (by finiteness) ?_
  --> ⊢ normE ω (u + v) ≤ 2 ^ 2 * (normE ω u + normE ω v)
  simp only [normE, ← ENNReal.tsum_add, ← ENNReal.tsum_mul_left]
  --> ⊢ (∑' (σ : Word), if Inner σ then ENNReal.ofReal (ω σ) * (u + v) σ ^ 2 else 0) ≤ ∑' (i : Word), 2 ^ 2 * ((if Inner i then ENNReal.ofReal (ω i) * u i ^ 2 else 0) + if Inner i then ENNReal.ofReal (ω i) * v i ^ 2 else 0)
  refine ENNReal.tsum_le_tsum fun σ => ?_
  --> σ : Word
  --> ⊢ (if Inner σ then … else 0) ≤ 2 ^ 2 * ((if Inner σ then ENNReal.ofReal (ω σ) * u σ ^ 2 else 0) + if Inner σ then ENNReal.ofReal (ω σ) * v σ ^ 2 else 0)
  split_ifs
  --> h✝ : Inner σ  ⊢ … ≤ 2 ^ 2 * (ENNReal.ofReal (ω σ) * u σ ^ 2 + ENNReal.ofReal (ω σ) * v σ ^ 2)
  · rw [← mul_add, mul_left_comm, mul_add, ← mul_pow, ← mul_pow, two_mul, two_mul, Pi.add_apply]
    --> ⊢ ENNReal.ofReal (ω σ) * (u σ + v σ) ^ 2 ≤ ENNReal.ofReal (ω σ) * ((u σ + u σ) ^ 2 + (v σ + v σ) ^ 2)
    gcongr
    --> ⊢ (u σ + v σ) ^ 2 ≤ (u σ + u σ) ^ 2 + (v σ + v σ) ^ 2
    rcases le_total (u σ) (v σ) with h | h
    --> h : u σ ≤ v σ
    exacts [le_add_left (by gcongr), le_add_right (by gcongr)]
  --> h✝ : ¬Inner σ  ⊢ 0 ≤ 2 ^ 2 * (0 + 0)
  · simp

lemma Apriori.finite (h : Apriori z ω C) (hz : 0 ≤ z) (hu : normE ω u ≠ ⊤) (v) (hv : normE ω v ≠ ⊤) :
    energy z u v ≠ ⊤ := by
  refine ne_top_of_le_ne_top (mul_ne_top ofReal_ne_top (normE_add hu hv)) (le_trans ?_ (h _))
  --> ⊢ energy z u v ≤ ∑' (k : ℕ), pairE (u + v) ((opM z)^[k] (u + v))
  rw [← energy, energy_add, energy_comm hz _ v, energy_comm hz _ v, energy_add]
  --> ⊢ energy z v u ≤ energy z (u + v) u + (energy z v u + energy z v v)
  exact le_add_left le_self_add

lemma Apriori.opM_ne_top (h : Apriori z ω C) (hz : 0 ≤ z) (hv : normE ω v ≠ ⊤) (hσ : Inner σ) :
    opM z v σ ≠ ⊤ := by
  refine ne_top_of_le_ne_top (h.finite hz (u := Pi.single (bar σ) 1) ?_ v hv)
    (le_trans (le_trans ?_ (ENNReal.le_tsum σ)) (ENNReal.le_tsum 1))
  --> ⊢ normE ω (Pi.single (bar σ) 1) ≠ ∞
  · rw [normE, tsum_eq_single (bar σ) (by simp +contextual)]
    --> ⊢ (if Inner (bar σ) then ENNReal.ofReal (ω (bar σ)) * Pi.single (bar σ) 1 (bar σ) ^ 2 else 0) ≠ ∞
    split_ifs <;> simp
  --> ⊢ opM z v σ ≤ if Inner σ then 2 ^ List.count Letter.c σ * Pi.single (bar σ) 1 (bar σ) * (opM z)^[1] v σ else 0
  · simpa [hσ] using le_mul_of_one_le_left' (one_le_pow₀ one_le_two)

lemma opT_posE (hz : 0 ≤ z) (hσ : Valid σ) {s : ℝ}
    (h : Tendsto (fun n => rowOp z (fun τ => ψ (trim τ)) (pad n n σ)) atTop (𝓝 s))
    (hn : opT z (posE (-ψ)) σ ≠ ⊤) :
    opT z (posE ψ) σ ≠ ⊤ ∧ (opT z (posE ψ) σ).toReal = s + (opT z (posE (-ψ)) σ).toReal := by
  have k (ψ) : Tendsto (fun n => .ofReal (rowOp z (fun τ => (posE ψ (trim τ)).toReal) (pad n n σ))) atTop
      (𝓝 (opT z (posE ψ) σ)) := by
    have := opT_ofReal hz (fun τ => (posE ψ τ).toReal_nonneg) hσ
    --> this : opT z (fun τ => ENNReal.ofReal (posE ψ τ).toReal) σ = ⨆ n, ENNReal.ofReal (rowOp z (fun τ => (posE ψ (trim τ)).toReal) (pad n n σ))
    simp only [ofReal_toReal posE_ne_top] at this
    --> this : opT z (fun τ => posE ψ τ) σ = ⨆ n, ENNReal.ofReal (rowOp z (fun τ => (posE ψ (trim τ)).toReal) (pad n n σ))
    exact this ▸ tendsto_atTop_iSup (ofReal_mono.comp (monotone_rowOp hz (by simp) (by simp) σ))
  have h0 (ψ) := rowOp_nonneg hz fun τ => (posE ψ (trim τ)).toReal_nonneg
  --> h0 : ∀ (ψ : Word → ℝ) (σ : Word), 0 ≤ rowOp z (fun τ => (posE ψ (trim τ)).toReal) σ
  have h1 := h.add ((tendsto_toReal hn).comp (k _))
  --> h1 : Tendsto (fun x => rowOp z (fun τ => ψ (trim τ)) (pad x x σ) + (ENNReal.toReal ∘ fun n => ENNReal.ofReal (rowOp z (fun τ => (posE (-ψ) (trim τ)).toReal) (pad n n σ))) x) atTop (𝓝 (s + (opT z (posE (-ψ)) σ).toReal))
  simp only [Function.comp, toReal_ofReal (h0 _ _), ← rowOp_add, ← toReal_posE] at h1
  --> h1 : Tendsto (fun x => rowOp z (fun τ => (posE ψ (trim τ)).toReal) (pad x x σ)) atTop …
  rw [tendsto_nhds_unique (k ψ) (tendsto_ofReal h1)]
  --> ⊢ ENNReal.ofReal (s + (opT z (posE (-ψ)) σ).toReal) ≠ ∞ ∧ (ENNReal.ofReal (s + (opT z (posE (-ψ)) σ).toReal)).toReal = s + (opT z (posE (-ψ)) σ).toReal
  exact ⟨ofReal_ne_top, toReal_ofReal (ge_of_tendsto' h1 fun _ => h0 _ _)⟩

open Classical in
lemma hasSum_pairE (h : pairE u v ≠ ⊤) :
    HasSum (fun σ => if Inner σ then 2 ^ σ.count .c * (v (bar σ)).toReal * (u σ).toReal else 0)
      (pairE u v).toReal := by
  rw [pairE_comm] at *
  --> h : pairE v u ≠ ∞  ⊢ HasSum … (pairE v u).toReal
  have := hasSum_toReal h
  --> this : HasSum (fun x => (if Inner x then 2 ^ List.count Letter.c x * v (bar x) * u x else 0).toReal) (∑' (x : Word), (if Inner x then 2 ^ List.count Letter.c x * v (bar x) * u x else 0).toReal)
  rw [← tsum_toReal_eq (ENNReal.ne_top_of_tsum_ne_top h)] at this
  --> this : HasSum … (∑' (a : Word), if Inner a then 2 ^ List.count Letter.c a * v (bar a) * u a else 0).toReal
  simpa [apply_ite ENNReal.toReal, pairE] using this

open Classical in
/-- What has to be known about an approximate eigenvector `ψ` with residual `r`. -/
structure Approx (z : ℝ) (ω ψ r : Word → ℝ) (ε main : ℝ) : Prop where
  lim : ∀ σ, Reduced σ → Tendsto (fun n => rowOp z (fun τ => ψ (trim τ)) (pad n n σ)) atTop (𝓝 (ψ σ + r σ))
  fin : ∃ B, ∀ S : Finset Word, (∀ σ ∈ S, Inner σ) → ∑ σ ∈ S, ω σ * ψ σ ^ 2 ≤ B
  res : ∀ S : Finset Word, (∀ σ ∈ S, Inner σ) → ∑ σ ∈ S, ω σ * r σ ^ 2 ≤ ε
  main : ∑' σ, (if Reduced σ then 2 ^ σ.count .c * ψ (bar σ) * r σ else 0) = main

lemma normE_le (h : ∀ S : Finset Word, (∀ σ ∈ S, Inner σ) → ∑ σ ∈ S, ω σ * r σ ^ 2 ≤ ε) :
    normE ω (posE r + posE (-r)) ≤ .ofReal ε := by
  classical
  refine ENNReal.summable.tsum_le_of_sum_le fun S =>
    le_trans ?_ (ofReal_le_ofReal (h {σ ∈ S | Inner σ ∧ 0 ≤ ω σ} (by simp +contextual)))
  --> S : Finset Word
  --> ⊢ (∑ i ∈ S, if Inner i then ENNReal.ofReal (ω i) * (posE r + posE (-r)) i ^ 2 else 0) ≤ ENNReal.ofReal (∑ σ ∈ S with Inner σ ∧ 0 ≤ ω σ, ω σ * r σ ^ 2)
  rw [ofReal_sum_of_nonneg fun σ h => mul_nonneg (mem_filter.1 h).2.2 (sq_nonneg _), sum_filter, posE_add_neg]
  --> ⊢ (∑ i ∈ S, if Inner i then ENNReal.ofReal (ω i) * (fun σ => ENNReal.ofReal |r σ|) i ^ 2 else 0) ≤ ∑ a ∈ S, if Inner a ∧ 0 ≤ ω a then ENNReal.ofReal (ω a * r a ^ 2) else 0
  refine sum_le_sum fun σ _ => ?_
  --> σ : Word;  x✝ : σ ∈ S
  --> ⊢ (if Inner σ then ENNReal.ofReal (ω σ) * (fun σ => ENNReal.ofReal |r σ|) σ ^ 2 else 0) ≤ if Inner σ ∧ 0 ≤ ω σ then ENNReal.ofReal (ω σ * r σ ^ 2) else 0
  by_cases k : 0 ≤ ω σ
  --> k : 0 ≤ ω σ
  · simp [k, ← ofReal_pow]
  --> k : ¬0 ≤ ω σ
  · simp [ofReal_of_nonpos (not_le.1 k).le]

theorem Approx.enclosure (H : Approx z ω ψ r ε main) (hA : Apriori z ω C) (hz : 0 ≤ z) (hC : 0 ≤ C) :
    (ψ [.o] ≠ 0 → Ftot z ≠ ⊤) ∧ |ψ [.o] ^ 2 * ((Ftot z).toReal - 1) - main| ≤ C * ε := by
  wlog h0 : 0 ≤ ψ [.o] generalizing ψ r
  --> this : ∀ {ψ r : Word → ℝ}, Approx z ω ψ r ε main → 0 ≤ ψ [Letter.o] → (ψ [Letter.o] ≠ 0 → Ftot z ≠ ∞) ∧ |ψ [Letter.o] ^ 2 * ((Ftot z).toReal - 1) - main| ≤ C * ε
  --> h0 : ¬0 ≤ ψ [Letter.o]
  · simpa using @this (-ψ) (-r) ⟨fun σ h => by simpa [rowOp_eq_sum, add_comm] using (H.lim σ h).neg,
      by simpa using H.fin, by simpa using H.res, by simpa using H.main⟩ (neg_nonneg.2 (le_of_not_ge h0))
  --> h0 : 0 ≤ ψ [Letter.o]
  have parts {r ε} (h : normE ω (posE r + posE (-r)) ≤ .ofReal ε) :
      normE ω (posE r) ≠ ⊤ ∧ normE ω (posE (-r)) ≠ ⊤ :=
    ⟨ne_top_of_le_ne_top ofReal_ne_top ((normE_mono le_self_add).trans h),
      ne_top_of_le_ne_top ofReal_ne_top ((normE_mono le_add_self).trans h)⟩
  obtain ⟨ψp, ψn⟩ := parts (normE_le H.fin.choose_spec)
  --> ψp : normE ω (posE ψ) ≠ ∞;  ψn : normE ω (posE (-ψ)) ≠ ∞
  obtain ⟨rp, rn⟩ := parts (normE_le H.res)
  --> rp : normE ω (posE r) ≠ ∞;  rn : normE ω (posE (-r)) ≠ ∞
  have op : (posE ψ [.o]).toReal = ψ [.o] := toReal_ofReal h0
  have on : posE (-ψ) [.o] = 0 := by simp [posE, h0]
  obtain ⟨s, hs⟩ : ∃ s, s = fun σ => posE ψ [.o] * src z σ := ⟨_, rfl⟩
  have eq (σ) (h : Inner σ) : (s + opM z (posE ψ) + posE (-ψ) + posE (-r)) σ =
      (opM z (posE (-ψ)) + posE ψ + posE r) σ := by
    have h1 := hA.opM_ne_top hz ψn h
    --> h1 : opM z (posE (-ψ)) σ ≠ ∞
    have := opT_posE hz h.1.1 (H.lim σ h.1)
    --> this : opT z (posE (-ψ)) σ ≠ ∞ → opT z (posE ψ) σ ≠ ∞ ∧ (opT z (posE ψ) σ).toReal = ψ σ + r σ + (opT z (posE (-ψ)) σ).toReal
    simp only [opT_inner h, hs, on, mul_comm (posE ψ _), mul_zero, zero_add, Pi.add_apply] at this ⊢
    --> this : opM z (posE (-ψ)) σ ≠ ∞ → src z σ * posE ψ [Letter.o] + opM z (posE ψ) σ ≠ ∞ ∧ (src z σ * posE ψ [Letter.o] + opM z (posE ψ) σ).toReal = ψ σ + r σ + (opM z (posE (-ψ)) σ).toReal
    --> ⊢ src z σ * posE ψ [Letter.o] + opM z (posE ψ) σ + posE (-ψ) σ + posE (-r) σ = opM z (posE (-ψ)) σ + posE ψ σ + posE r σ
    generalize src z σ * _ + _ = s at *
    --> hs : s✝ = fun σ => posE ψ [Letter.o] * src z σ;  s : ℝ≥0∞
    --> this : opM z (posE (-ψ)) σ ≠ ∞ → s ≠ ∞ ∧ s.toReal = ψ σ + r σ + (opM z (posE (-ψ)) σ).toReal
    --> ⊢ s + posE (-ψ) σ + posE (-r) σ = opM z (posE (-ψ)) σ + posE ψ σ + posE r σ
    obtain ⟨h2, h3⟩ := this h1
    --> h2 : s ≠ ∞;  h3 : s.toReal = ψ σ + r σ + (opM z (posE (-ψ)) σ).toReal
    rw [← toReal_eq_toReal_iff' (by simp [h2]) (by simp [h1])]
    --> ⊢ (s + posE (-ψ) σ + posE (-r) σ).toReal = (opM z (posE (-ψ)) σ + posE ψ σ + posE r σ).toReal
    simp [toReal_add, h1, h2]
    --> ⊢ s.toReal + (posE (-ψ) σ).toReal + (posE (-r) σ).toReal = (opM z (posE (-ψ)) σ).toReal + (posE ψ σ).toReal + (posE r σ).toReal
    linarith [toReal_posE ψ σ, toReal_posE r σ]
  have key (u) (hu : ∀ v, normE ω v ≠ ⊤ → energy z u v ≠ ⊤) :
      energy z u s ≠ ⊤ ∧ pairE u (posE ψ) ≠ ⊤ ∧ pairE u (posE (-ψ)) ≠ ⊤ ∧
      (energy z u s).toReal = (energy z u (posE r)).toReal - (energy z u (posE (-r))).toReal +
        (pairE u (posE ψ)).toReal - (pairE u (posE (-ψ))).toReal := by
    have h : energy z u _ = _ := (energy_mono fun σ h => (eq σ h).le).antisymm (energy_mono fun σ h => (eq σ h).ge)
    --> h : energy z u (s + opM z (posE ψ) + posE (-ψ) + posE (-r)) = energy z u (opM z (posE (-ψ)) + posE ψ + posE r)
    simp only [energy_add, energy_succ z u (posE ψ), energy_succ z u (posE (-ψ))] at h
    --> h : energy z u s + energy z u (opM z (posE ψ)) + (pairE u (posE (-ψ)) + energy z u (opM z (posE (-ψ)))) + energy z u (posE (-r)) = energy z u (opM z (posE (-ψ))) + (pairE u (posE ψ) + energy z u (opM z (posE ψ))) + energy z u (posE r)
    obtain ⟨h1, h2⟩ := add_ne_top.1 (energy_succ .. ▸ hu _ ψp)
    --> h1 : pairE u (posE ψ) ≠ ∞;  h2 : energy z u (opM z (posE ψ)) ≠ ∞
    obtain ⟨h3, h4⟩ := add_ne_top.1 (energy_succ .. ▸ hu _ ψn)
    --> h3 : pairE u (posE (-ψ)) ≠ ∞;  h4 : energy z u (opM z (posE (-ψ))) ≠ ∞
    have h5 : energy z u s ≠ ⊤ := fun k => by simpa [k, h1, h2, h4, hu _ rp] using h.symm
    refine ⟨h5, h1, h3, ?_⟩
    --> ⊢ (energy z u s).toReal = (energy z u (posE r)).toReal - (energy z u (posE (-r))).toReal + (pairE u (posE ψ)).toReal - (pairE u (posE (-ψ))).toReal
    have := congrArg ENNReal.toReal h
    --> this : (energy z u s + energy z u (opM z (posE ψ)) + (pairE u (posE (-ψ)) + energy z u (opM z (posE (-ψ)))) + energy z u (posE (-r))).toReal = (energy z u (opM z (posE (-ψ))) + (pairE u (posE ψ) + energy z u (opM z (posE ψ))) + energy z u (posE r)).toReal
    simp [toReal_add, h1, h2, h3, h4, h5, hu _ rp, hu _ rn] at this
    --> this : (energy z u s).toReal + (energy z u (opM z (posE ψ))).toReal + ((pairE u (posE (-ψ))).toReal + (energy z u (opM z (posE (-ψ)))).toReal) + (energy z u (posE (-r))).toReal = (energy z u (opM z (posE (-ψ)))).toReal + ((pairE u (posE ψ)).toReal + (energy z u (opM z (posE ψ))).toReal) + (energy z u (posE r)).toReal
    linarith
  obtain ⟨-, a1, a2, a3⟩ := key _ (hA.finite hz rp)
  --> a1 : pairE (posE r) (posE ψ) ≠ ∞;  a2 : pairE (posE r) (posE (-ψ)) ≠ ∞
  --> a3 : (energy z (posE r) s).toReal = (energy z (posE r) (posE r)).toReal - (energy z (posE r) (posE (-r))).toReal + (pairE (posE r) (posE ψ)).toReal - (pairE (posE r) (posE (-ψ))).toReal
  obtain ⟨-, b1, b2, b3⟩ := key _ (hA.finite hz rn)
  --> b1 : pairE (posE (-r)) (posE ψ) ≠ ∞;  b2 : pairE (posE (-r)) (posE (-ψ)) ≠ ∞
  --> b3 : (energy z (posE (-r)) s).toReal = (energy z (posE (-r)) (posE r)).toReal - (energy z (posE (-r)) (posE (-r))).toReal + (pairE (posE (-r)) (posE ψ)).toReal - (pairE (posE (-r)) (posE (-ψ))).toReal
  obtain ⟨c0, c1, c2, c3⟩ := key s fun v hv => energy_comm hz .. ▸ (key v (hA.finite hz hv)).1
  --> c0 : energy z s s ≠ ∞;  c1 : pairE s (posE ψ) ≠ ∞;  c2 : pairE s (posE (-ψ)) ≠ ∞
  --> c3 : (energy z s s).toReal = (energy z s (posE r)).toReal - (energy z s (posE (-r))).toReal + (pairE s (posE ψ)).toReal - (pairE s (posE (-ψ))).toReal
  have d : (ψ [.o] ≠ 0 → Ftot z ≠ ⊤) ∧ ψ [.o] ^ 2 * (Ftot z).toReal + (pairE s (posE ψ)).toReal =
      ψ [.o] * (ψ [.o] + r [.o]) + (pairE s (posE (-ψ))).toReal + (energy z s s).toReal := by
    simp only [pairE_comm s] at c1 c2 ⊢
    --> c1 : pairE (posE ψ) s ≠ ∞;  c2 : pairE (posE (-ψ)) s ≠ ∞
    --> ⊢ (ψ [Letter.o] ≠ 0 → Ftot z ≠ ∞) ∧ ψ [Letter.o] ^ 2 * (Ftot z).toReal + (pairE (posE ψ) s).toReal = … + (pairE (posE (-ψ)) s).toReal + (energy z s s).toReal
    simp only [hs, pairE_smul, energy_smul, energy_comm hz (fun _ => _ * _) (src z)] at c0 c1 c2 ⊢
    --> c0 : posE ψ [Letter.o] * (posE ψ [Letter.o] * energy z (src z) (src z)) ≠ ∞
    --> c1 : posE ψ [Letter.o] * pairE (posE ψ) (src z) ≠ ∞
    --> c2 : posE ψ [Letter.o] * pairE (posE (-ψ)) (src z) ≠ ∞
    --> ⊢ (ψ [Letter.o] ≠ 0 → Ftot z ≠ ∞) ∧ ψ [Letter.o] ^ 2 * (Ftot z).toReal + (posE ψ [Letter.o] * pairE (posE ψ) (src z)).toReal = … + (posE ψ [Letter.o] * pairE (posE (-ψ)) (src z)).toReal + (posE ψ [Letter.o] * (posE ψ [Letter.o] * energy z (src z) (src z))).toReal
    obtain k | k := h0.eq_or_lt'; /-> k : ψ [Letter.o] = 0 -/ simp [op, k]
    --> k : 0 < ψ [Letter.o]
    have := opT_posE hz reduced_o.1 (H.lim _ reduced_o)
    --> this : opT z (posE (-ψ)) [Letter.o] ≠ ∞ → opT z (posE ψ) [Letter.o] ≠ ∞ ∧ (opT z (posE ψ) [Letter.o]).toReal = ψ [Letter.o] + r [Letter.o] + (opT z (posE (-ψ)) [Letter.o]).toReal
    simp [mul_eq_top, show posE ψ [.o] ≠ 0 from (ofReal_pos.2 k).ne', opT_o hz, on, pairE_comm (src z)] at c0 c1 c2 this
    --> c0 : ¬energy z (src z) (src z) = ∞;  c1 : ¬pairE (posE ψ) (src z) = ∞
    --> c2 : ¬pairE (posE (-ψ)) (src z) = ∞
    --> this : ¬pairE (posE (-ψ)) (src z) = ∞ → (¬src z [Letter.o] = ∞ ∧ ¬pairE (posE ψ) (src z) = ∞) ∧ (src z [Letter.o] * posE ψ [Letter.o] + pairE (posE ψ) (src z)).toReal = ψ [Letter.o] + r [Letter.o] + (pairE (posE (-ψ)) (src z)).toReal
    obtain ⟨⟨d1, -⟩, d2⟩ := this c2
    --> d2 : (src z [Letter.o] * posE ψ [Letter.o] + pairE (posE ψ) (src z)).toReal = ψ [Letter.o] + r [Letter.o] + (pairE (posE (-ψ)) (src z)).toReal
    --> d1 : ¬src z [Letter.o] = ∞
    simp [Ftot, toReal_add, mul_eq_top, op, d1, c0, c1] at d2 ⊢
    --> d2 : (src z [Letter.o]).toReal * ψ [Letter.o] + (pairE (posE ψ) (src z)).toReal = …
    --> ⊢ ψ [Letter.o] ^ 2 * ((src z [Letter.o]).toReal + (energy z (src z) (src z)).toReal) + ψ [Letter.o] * (pairE (posE ψ) (src z)).toReal = … + ψ [Letter.o] * (pairE (posE (-ψ)) (src z)).toReal + ψ [Letter.o] * (ψ [Letter.o] * (energy z (src z) (src z)).toReal)
    linear_combination ψ [.o] * d2
  have e := (((((hasSum_pairE a1).sub (hasSum_pairE a2)).sub (hasSum_pairE b1)).add (hasSum_pairE b2)).add
    (hasSum_ite_eq [Letter.o] (ψ [.o] * r [.o]))).tsum_eq
  replace e := H.main.symm.trans (Eq.trans (tsum_congr fun σ => by
    --> σ : Word  ⊢ (long)
    by_cases h : σ = [.o]
    --> h : σ = [Letter.o]  ⊢ (long)
    · simp [Inner, h, reduced_o, Letter.bar]
    --> h : ¬σ = [Letter.o]  ⊢ (long)
    by_cases k : Reduced σ <;> simp [Inner, h, k]
    --> k : Reduced σ
    --> ⊢ 2 ^ List.count Letter.c σ * ψ (bar σ) * r σ = 2 ^ List.count Letter.c σ * (posE ψ (bar σ)).toReal * (posE r σ).toReal - 2 ^ List.count Letter.c σ * (posE (-ψ) (bar σ)).toReal * (posE r σ).toReal - 2 ^ List.count Letter.c σ * (posE ψ (bar σ)).toReal * (posE (-r) σ).toReal + 2 ^ List.count Letter.c σ * (posE (-ψ) (bar σ)).toReal * (posE (-r) σ).toReal
    rw [toReal_posE ψ, toReal_posE r]; ring) e)
  --> e : main = (pairE (posE r) (posE ψ)).toReal - (pairE (posE r) (posE (-ψ))).toReal - (pairE (posE (-r)) (posE ψ)).toReal + (pairE (posE (-r)) (posE (-ψ))).toReal + ψ [Letter.o] * r [Letter.o]
  have f := (hA _).trans (mul_le_mul' le_rfl (normE_le H.res))
  --> f : ∑' (k : ℕ), pairE (posE r + posE (-r)) ((opM z)^[k] (posE r + posE (-r))) ≤ ENNReal.ofReal C * ENNReal.ofReal ε
  rw [← ofReal_mul hC, ← energy, energy_add, energy_comm hz, energy_comm hz (_ + _), energy_add, energy_add] at f
  --> f : energy z (posE r) (posE r) + energy z (posE r) (posE (-r)) + (energy z (posE (-r)) (posE r) + energy z (posE (-r)) (posE (-r))) ≤ ENNReal.ofReal (C * ε)
  replace f := toReal_le_of_le_ofReal (mul_nonneg hC (H.res ∅ (by simp))) f
  --> f : (… + …).toReal ≤ C * ε
  simp [toReal_add, hA.finite hz, rp, rn] at f
  --> f : (energy z (posE r) (posE r)).toReal + (energy z (posE r) (posE (-r))).toReal + ((energy z (posE (-r)) (posE r)).toReal + (energy z (posE (-r)) (posE (-r))).toReal) ≤ C * ε
  rw [energy_comm hz] at a3 b3
  --> a3 : (energy z s (posE r)).toReal = …;  b3 : (energy z s (posE (-r))).toReal = …
  have n (u v) := (energy z (posE u) (posE v)).toReal_nonneg
  --> n : ∀ (u v : Word → ℝ), 0 ≤ (energy z (posE u) (posE v)).toReal
  refine ⟨d.1, abs_le.2 ⟨?_, ?_⟩⟩ <;> linarith [n r r, n r (-r), n (-r) r, n (-r) (-r)]

theorem Approx.decide (H : Approx z ω ψ r ε main) (hA : Apriori z ω C) (hz : 0 ≤ z) (hC : 0 ≤ C) :
    (main + C * ε < 0 → Transient z) ∧ (C * ε < main → ¬Transient z) := by
  obtain ⟨h1, h2⟩ := H.enclosure hA hz hC
  --> h1 : ψ [Letter.o] ≠ 0 → Ftot z ≠ ∞;  h2 : |ψ [Letter.o] ^ 2 * ((Ftot z).toReal - 1) - main| ≤ C * ε
  rw [abs_le] at h2
  --> h2 : -(C * ε) ≤ … ∧ ψ [Letter.o] ^ 2 * ((Ftot z).toReal - 1) - main ≤ C * ε
  by_cases k : ψ [.o] = 0
  --> k : ψ [Letter.o] = 0
  · rw [k] at h2; /-> h2 : -(C * ε) ≤ 0 ^ 2 * ((Ftot z).toReal - 1) - main ∧ 0 ^ 2 * ((Ftot z).toReal - 1) - main ≤ C * ε -/ constructor <;> intro <;> linarith
  --> k : ¬ψ [Letter.o] = 0
  rw [transient_iff_Ftot hz, ← toReal_lt_toReal (h1 k) one_ne_top, toReal_one, ← mul_lt_mul_iff_right₀ (sq_pos_of_ne_zero k) (c := 1)]
  --> ⊢ (main + C * ε < 0 → ψ [Letter.o] ^ 2 * (Ftot z).toReal < ψ [Letter.o] ^ 2 * 1) ∧ (C * ε < main → ¬ψ [Letter.o] ^ 2 * (Ftot z).toReal < ψ [Letter.o] ^ 2 * 1)
  constructor <;> intro <;> linarith

end
end Poly.Gap
end

section -- Aut.Final
/-! The certificate decides transience. -/

namespace Poly.Aut
open Numerics Finset Matrix Poly.Gap Poly.Sym
open scoped MatrixOrder
noncomputable section

def om (s : Side) (a : Letter) : ℝ := aOm s.ctorIdx a.ctorIdx

lemma tsum_reduced {g r : Word → ℝ} {m} (h : HasSum g m) (h0 : ∀ w, ¬Valid w → g w = 0)
    (hr : ∀ σ, Reduced σ → HasSum (fun p : ℕ × ℕ => g (pad p.1 p.2 σ)) (r σ)) : ∑' σ, {σ | Reduced σ}.indicator r σ = m := by
  have inj : Function.Injective fun x : {σ | Reduced σ} × ℕ × ℕ => pad x.2.1 x.2.2 x.1 := fun x y k =>
    have k := pad_inj x.1.2 y.1.2 k; Prod.ext (Subtype.ext k.1) k.2
  refine (hasSum_subtype_iff_indicator.1 (((inj.hasSum_iff fun w k => h0 w fun v => k ?_).2 h).prod_fiberwise
    fun σ => hr σ σ.2)).tsum_eq
  --> w : Word;  k : w ∉ Set.range fun x => pad x.2.1 x.2.2 ↑x.1;  v : Valid w
  --> ⊢ w ∈ Set.range fun x => pad x.2.1 x.2.2 ↑x.1
  obtain ⟨i, j, e⟩ := exists_pad w
  --> i j : ℕ;  e : w = pad i j (trim w)
  exact ⟨(⟨_, reduced_trim.2 v⟩, i, j), e.symm⟩

variable [Checked]

section
variable [V : Vars] {f g i k t u v w : ℕ}

lemma mat_source (h : NetOk k) (v : Node k) : mat (aSource k v 1) = spot 0 unit (net h).β v ∧
    mat (aSource k v 2) = spot (.last _) unit unit v ∧ mat (aSource k v 3) = spot 0 (net h).β (net h).β v := by
  have e := congr($(mat_fin h)ᵀ)
  --> e : (mat (sTr (aAut k 1)))ᵀ = (vecMulVec (net h).β unit)ᵀ
  rw [mat_tr, transpose_transpose] at e
  --> e : mat (aAut k 1) = (vecMulVec (net h).β unit)ᵀ
  simp +contextual [aSource, spot, outer, apply_ite mat, Pi.single_apply, apply_ite₂ vecMulVec, h.source.1.mat, h.source.2.mat, e,
    mul_vecMulVec, vecMulVec_mulVec, ← Fin.val_inj (b := .last _)]

def cutSum (k : ℕ) : ℝ := ∑ e : Fin (aCount k 0), aEdgeNum k 0 e * if 0 < aNode k (aSrc k 0 e) 2 ∧ ¬0 < aNode k (aDst k 0 e) 2
  then frob (mat (aR k 0 (aSrc k 0 e))) (mat (aR k 0 (aDst k 0 e))) (ketM k 0 e) (ketM k 0 e) else 0

theorem norm_le {h : NetOk k} (hn : NormOk k) {r} (hr : (net h).Computes unit r) (S : Finset Word)
    (hS : ∀ σ ∈ S, Inner σ) : ∑ σ ∈ S, perLetter om σ * r σ ^ 2 ≤ aFactor * cutSum k := by
  have b (s a) := hn.pos _ (side_lt s) _ (letter_lt a)
  --> b : ∀ (s : Side) (a : Letter), 0 < aOm s.ctorIdx a.ctorIdx
  have c := hn.edge
  --> c : ∀ e < aCount k 0, 0 < aEdgeNum k 0 e ∧ aNode k (aDst k 0 e) 2 ≤ aNode k (aSrc k 0 e) 2
  have d := hn.mass
  --> d : ∀ v < aRoot k + 1, 0 ≤ aNodeNum k v 0 ∧ ∀ a < 5, ∀ q < 2, aMass k v a 0 q ≤ aNodeNum k v 0 + aNodeNum k v 1 ∧ aMass k v a 1 q ≤ aNodeNum k v 1
  have mass (v : Node k) (l i) (w : Word) : ∑ e with (net h).src e = v ∧ (net h).lab e = l,
      (if (net h).dst e = 0 ↔ w = [] then aProb k e else 0) * aNodeNum k (aDst k 0 e) i = aMass k v l.ctorIdx i (min w.length 1) := by
    cases w <;> simp [aMass, sum_filter, sum_range, Fin.ext_iff, aLet_eq, letter_inj, ite_and, Nat.one_le_iff_ne_zero, -Fin.val_eq_zero_iff]
  have sp : (net h).Split om (aPar 1) (aEdgeNum k 0 ·) (aProb k ·) (aNodeNum k · 0) (aNodeNum k · 1) :=
    ⟨b, hn.par.1, hn.par.2, fun e => (c e e.2).1, fun e => by
      --> e : Fin (aCount k 0)
      --> ⊢ aProb k ↑e = ((om ((net h).side ((net h).src e)) ((net h).lab e) * if (net h).src e = (net h).root ∧ (net h).lab e = Letter.e then aPar 1 else 1) * if (net h).dst e = (net h).fin ∧ (net h).lab e = Letter.e then aPar 1 else 1) / aEdgeNum k 0 ↑e
      simp [aProb, om, aLet_eq, aSide_eq, letter_idx, Fin.ext_iff, -Fin.val_eq_zero_iff], by simpa using hn.ends, fun v => (d v v.2).1,
      fun v l _ => (mass ..).trans_le ((d v v.2).2 _ (letter_lt l) _ (by omega)).1,
      fun v l _ => (mass ..).trans_le ((d v v.2).2 _ (letter_lt l) _ (by omega)).2⟩
  suffices ly : (net h).Lyap (aEdgeNum k 0 ·) (ketM k 0) (0 < aNode k · 2) (fam k 0) (spot (.last _) unit unit)
      (spot 0 (net h).β (net h).β) by
    --> ly : (net h).Lyap (fun x => aEdgeNum k 0 ↑x) (ketM k 0) (fun x => 0 < aNode k (↑x) 2) (fam k 0) (spot (Fin.last (aRoot k)) unit unit) (spot 0 (net h).β (net h).β)
    simpa [cutSum, frob, fam, mul_assoc, trace_mul_comm (ketM k 0 _)ᵀ, aFactor, padding, sq, om, aOm] using
      sp.bound hr (ly.bound fun e => (c e e.2).1.le) S hS
  --> ⊢ (net h).Lyap (fun x => aEdgeNum k 0 ↑x) (ketM k 0) (fun x => 0 < aNode k (↑x) 2) (fam k 0) (spot (Fin.last (aRoot k)) unit unit) (spot 0 (net h).β (net h).β)
  refine ⟨fun v => (hn.psd v v.2).mat, fun e k => k.trans_le (c e e.2).2, fun v l => ?_, fun v l => ?_⟩
  --> v : Node k;  l : 0 < aNode k (↑v) 2
  --> ⊢ spot (Fin.last (aRoot k)) unit unit v + ((net h).push (fun x => aEdgeNum k 0 ↑x) (ketM k 0) (ketM k 0)) (fam k 0) v ≤ fam k 0 v ∧ spot 0 (net h).β (net h).β v = 0
  · obtain ⟨x, y⟩ := (if_pos l).mp (hn.lyap v v.2)
    --> x : LyapOk k (aCount k 0) 3 0 (↑v) (aSource k (↑v) 2);  y : ↑v ≠ 0
    exact ⟨by simpa [mat_source h, transfer, aC] using x.le, by simp [spot, outer, Fin.val_ne_zero_iff.1 y]⟩
  --> v : Node k;  l : ¬0 < aNode k (↑v) 2
  --> ⊢ spot 0 (net h).β (net h).β v + ((net h).pull (fun x => aEdgeNum k 0 ↑x) (ketM k 0) (ketM k 0)) (fam k 0) v ≤ fam k 0 v ∧ spot (Fin.last (aRoot k)) unit unit v = 0
  · obtain ⟨x, y⟩ := (if_neg l).mp (hn.lyap v v.2)
    --> x : LyapOk k (aCount k 0) 2 0 (↑v) (aSource k (↑v) 3);  y : ↑v ≠ aRoot k
    exact ⟨by simpa [mat_source h, transfer, aC] using x.le, by simp [spot, outer, Fin.ext_iff, y]⟩

lemma blind (h : ∀ v : Node 0, BlindOk g f i u w v) : Blind (transfer 0 0 (aCount 0 0 + 2) f) (fam 0 u) (fam 0 w) := by
  let P := LinearMap.mulLeftRight ℝ (fun v : Node 0 => one (aR 0 i v), fun v : Node 0 => one (sTr (aR 0 i v)))
  have mem [Vars] {j} (e : ∀ v : Node 0, sSp (aR 0 i v) = sSp (aR 0 j v) ∧ sSp (sTr (aR 0 i v)) = sSp (sTr (aR 0 j v))) :
    P (fam 0 j) = fam 0 j := funext fun v => by simp [P, fam, one_congr (e v).1, one_congr (e v).2]
  refine ⟨(transfer 0 g (aCount 0 g) 4 ∘ₗ P).range, ⟨fam 0 u, funext fun v => ?_⟩, ?_⟩
  --> v : Node 0  ⊢ (transfer 0 g (aCount 0 g) 4 ∘ₗ P) (fam 0 u) v = fam 0 u v
  · rw [LinearMap.comp_apply, mem (h · |>.sp), ← (h v).mem.1.mat]; /-> ⊢ fam 0 (i + 4) v = fam 0 u v -/ exact (h v).mem.2.mat
  --> ⊢ ∀ Y ∈ (transfer 0 g (aCount 0 g) 4 ∘ₗ P).range, (transfer 0 0 (aCount 0 0 + 2) f) Y ∈ (transfer 0 g (aCount 0 g) 4 ∘ₗ P).range ∧ ip Y (fam 0 w) = 0
  rintro _ ⟨ξ, rfl⟩
  --> ξ : Node 0 → Mat
  --> ⊢ (transfer 0 0 (aCount 0 0 + 2) f) ((transfer 0 g (aCount 0 g) 4 ∘ₗ P) ξ) ∈ … ∧ ip ((transfer 0 g (aCount 0 g) 4 ∘ₗ P) ξ) (fam 0 w) = 0
  constructor; swap
  --> ⊢ ip ((transfer 0 g (aCount 0 g) 4 ∘ₗ P) ξ) (fam 0 w) = 0
  · have z : transfer 0 g (aCount 0 g) 5 (fam 0 w) = 0 := funext fun v => (h v).perp.1.mat.symm.trans (h v).perp.2.mat
    simp [transfer, aC] at z ⊢
    --> z : ((graph 0 g (aCount 0 g)).push (fun x => if aLet 0 g ↑x = 1 then 2 else 1) (braM 0 g) (ketM 0 g)) (fam 0 w) = 0
    --> ⊢ ip (((graph 0 g (aCount 0 g)).pull (fun x => if aLet 0 g ↑x = 1 then 2 else 1) (braM 0 g) (ketM 0 g)) (P ξ)) (fam 0 w) = 0
    rw [ip_comm, Graph.ip_push, z]; /-> ⊢ ip (P ξ) 0 = 0 -/ simp [ip]
  --> ⊢ (transfer 0 0 (aCount 0 0 + 2) f) ((transfer 0 g (aCount 0 g) 4 ∘ₗ P) ξ) ∈ (transfer 0 g (aCount 0 g) 4 ∘ₗ P).range
  let V' : Vars := ⟨fun v => ξ (.ofNat _ v)⟩
  have same (r) : @mat V (aReg r) = mat (aReg r) := mat_const V V' (by have := Checked.all.zero.2; unfold aReg; /-> r : ℕ;  this : 0 < sVar  ⊢ (if r / 2 < sVar then r else 0) / 2 < sVar -/ split <;> assumption)
  replace same (g n f) : @transfer V 0 g n f = transfer 0 g n f := by unfold transfer ketM braM aK aB; simp only [same]
  have e : P ξ = fam 0 i := funext fun v => by
    --> v : Node 0  ⊢ P ξ v = fam 0 i v
    have := (h v).var
    --> this : sKind (aR 0 i ↑v / 2) = 3 ∧ aR 0 i ↑v % 2 = 0 ∧ sVar ≤ aR 0 i ↑v / 2 ∧ sLeft (aR 0 i ↑v) 0 = ↑v
    rw [fam, mat]; simp +instances [P, V', this, turn, show aR 0 i v / 2 * 2 = aR 0 i v by omega]
  choose a b c d using fun v => (h v).inv
  --> a : ∀ (v : Node 0), PullOk 0 g (aCount 0 g) 4 i (i + 1) ↑v
  --> b : ∀ (v : Node 0), PullOk 0 0 (aCount 0 0 + 2) f (i + 1) (i + 2) ↑v
  --> c : ∀ (v : Node 0), PullOk 0 g (aCount 0 g) 4 (i + 2) (i + 3) ↑v
  --> d : ∀ (v : Node 0), Same (aR 0 (i + 6) ↑v) (aR 0 (i + 3) ↑v) (aR 0 (i + 2) ↑v)
  refine ⟨fam 0 (i + 2), funext fun v => ?_⟩
  --> v : Node 0
  --> ⊢ (transfer 0 g (aCount 0 g) 4 ∘ₗ P) (fam 0 (i + 2)) v = (transfer 0 0 (aCount 0 0 + 2) f) … v
  simp only [LinearMap.comp_apply, same, e, mem (h · |>.next), ← funext (a · |>.mat), ← funext (b · |>.mat), ← (c v).mat]
  --> ⊢ fam 0 (i + 3) v = fam 0 (i + 2) v
  exact (d v).mat

def barSide (s : Side) : Side := .ofNat (aBar (s.ctorIdx + 1) - 1)

lemma flow_eq (h : NetOk 0) (w v x y) :
    x ⬝ᵥ (graph 0 0 (aCount 0 0)).flow (aC 0 0 4 0 0 ·) (braM 0 0) (ketM 0 0) (spot 0 finish (net h).β) w v *ᵥ y =
    2 ^ w.count .c * x ⬝ᵥ ket (barSide (sideOf 0 v)) (-label 0 v) (bar w) * y ⬝ᵥ (net h).amp w v := by
  have fin : ∀ s a, (barSide s).ctorIdx = aBar (s.ctorIdx + 1) - 1 ∧ barSide (s.next a) = (barSide s).next a.bar ∧
    a.bar.ctorIdx = aBar a.ctorIdx ∧ a.bar.sign = -a.sign := by decide
  induction w generalizing v x y with
  | nil =>
    --> ⊢ x ⬝ᵥ (graph 0 0 (aCount 0 0)).flow (fun x => aC 0 0 4 0 0 ↑x) (braM 0 0) (ketM 0 0) (spot 0 finish (net h).β) [] v *ᵥ y = 2 ^ List.count Letter.c [] * x ⬝ᵥ ket (barSide (sideOf 0 ↑v)) (-label 0 ↑v) (bar []) * y ⬝ᵥ (net h).amp [] v
    rw [Graph.flow, spot, dot_outer]
    --> ⊢ x ⬝ᵥ Pi.single 0 finish v * y ⬝ᵥ Pi.single 0 (net h).β v = …
    by_cases k : v = 0 <;> simp [Net.amp, k, ket, ends_spec h, show barSide .R = .R from rfl]
  | cons a w ih =>
    --> a : Letter;  w : List Letter
    --> ih : ∀ (v : Node 0) (x y : Ix → ℝ), x ⬝ᵥ (graph 0 0 (aCount 0 0)).flow (fun x => aC 0 0 4 0 0 ↑x) (braM 0 0) (ketM 0 0) (spot 0 finish (net h).β) w v *ᵥ y = 2 ^ List.count Letter.c w * x ⬝ᵥ ket (barSide (sideOf 0 ↑v)) (-label 0 ↑v) (bar w) * y ⬝ᵥ (net h).amp w v
    --> ⊢ x ⬝ᵥ (graph 0 0 (aCount 0 0)).flow (fun x => aC 0 0 4 0 0 ↑x) (braM 0 0) (ketM 0 0) (spot 0 finish (net h).β) (a :: w) v *ᵥ y = 2 ^ List.count Letter.c (a :: w) * x ⬝ᵥ ket (barSide (sideOf 0 ↑v)) (-label 0 ↑v) (bar (a :: w)) * y ⬝ᵥ (net h).amp (a :: w) v
    rw [Graph.dot_flow, Net.amp, Graph.dot_ser, Finset.mul_sum]
    refine sum_congr rfl fun e he => ?_
    --> e : Fin (aCount 0 0);  he : e ∈ {e | (net h).src e = v ∧ (net h).lab e = a}
    --> ⊢ aC 0 0 4 0 0 ↑e * x ᵥ* braM 0 0 e ⬝ᵥ (graph 0 0 (aCount 0 0)).flow (fun x => aC 0 0 4 0 0 ↑x) (braM 0 0) (ketM 0 0) (spot 0 finish (net h).β) w ((graph 0 0 (aCount 0 0)).dst e) *ᵥ y ᵥ* ketM 0 0 e = … * y ᵥ* (net h).K e ⬝ᵥ ((net h).ser (net h).K w) (Pi.single (net h).fin (net h).β) ((net h).dst e)
    obtain ⟨-, rfl, rfl⟩ := mem_filter.1 he
    --> he : e ∈ {e_1 | (net h).src e_1 = (net h).src e ∧ (net h).lab e_1 = (net h).lab e}
    --> ⊢ … = 2 ^ List.count Letter.c ((net h).lab e :: w) * x ⬝ᵥ ket (barSide (sideOf 0 ↑((net h).src e))) (-label 0 ↑((net h).src e)) (bar ((net h).lab e :: w)) * …
    have l (v) : (32 + -label 0 v).toNat = 64 - aNode 0 v 1 := by unfold label; /-> ⊢ (32 + -(↑(aNode 0 v 1) - 32)).toNat = 64 - aNode 0 v 1 -/ omega
    rw [ih]
    --> ⊢ aC 0 0 4 0 0 ↑e * (2 ^ List.count Letter.c w * x ᵥ* braM 0 0 e ⬝ᵥ ket (barSide (sideOf 0 ↑((graph 0 0 (aCount 0 0)).dst e))) (-label 0 ↑((graph 0 0 (aCount 0 0)).dst e)) (bar w) * y ᵥ* ketM 0 0 e ⬝ᵥ (net h).amp w ((graph 0 0 (aCount 0 0)).dst e)) = …
    simp [ket, base, l, fin (sideOf 0 (aSrc 0 0 e)) (letter 0 0 e), edge_spec h (e := e) (by omega), braM, Checked.all.pair.bra e e.2, aC, aLet_eq, aSide_eq,
      letter_idx, List.count_cons, pow_add, dotProduct_mulVec, Net.amp, add_comm (-label ..), mul_assoc, mul_left_comm (2 : ℝ)]

/-- The loops at the ends sum the series for `start` and `finish`. -/
lemma unloop (h : NetOk 0) {X Y} (hX : transfer 0 0 (aCount 0 0 + 2) 4 X = X - spot 0 unit (net h).β)
    (hY : transfer 0 0 (aCount 0 0) 4 Y = Y - spot 0 finish (net h).β) :
    start ⬝ᵥ Y (.last _) *ᵥ unit = unit ⬝ᵥ X (.last _) *ᵥ unit := by
  let T := transfer 0 0 (aCount 0 0) 4
  let L (e v) : Node 0 → Mat := Pi.single v (mat (aB 0 0 e) * X v * (mat (aK 0 0 e))ᵀ)
  have ne : (0 : Node 0) ≠ .last _ := Fin.ne_of_lt (Nat.succ_pos _)
  --> ne : 0 ≠ Fin.last (aRoot 0)
  have p := Checked.all.pair
  --> p : PairOk
  replace hX : X = spot 0 unit (net h).β + (T X + L (aCount 0 0) 0 + L (aCount 0 0 + 1) (.last _)) := by
    rw [← sub_eq_iff_eq_add', ← hX]; funext v
    --> v : Node 0
    --> ⊢ (transfer 0 0 (aCount 0 0 + 2) 4) X v = (T X + L (aCount 0 0) 0 + L (aCount 0 0 + 1) (Fin.last (aRoot 0))) v
    simp [T, L, transfer, Graph.pull_apply, sum_filter, Fin.sum_univ_castSucc, Pi.single_apply, eq_comm (a := v), graph, aC,
      braM, ketM, h.fin.eq, h.root.eq, Fin.last]
  --> hX : X = spot 0 unit (net h).β + (T X + L (aCount 0 0) 0 + L (aCount 0 0 + 1) (Fin.last (aRoot 0)))
  have fin : spot 0 finish (net h).β = spot 0 unit (net h).β + L (aCount 0 0) 0 := funext fun v => by
    --> v : Node 0  ⊢ spot 0 finish (net h).β v = (spot 0 unit (net h).β + L (aCount 0 0) 0) v
    by_cases k : v = 0 <;> simp [spot, outer, L, k]
    --> k : v = 0
    --> ⊢ vecMulVec finish (net h).β = vecMulVec unit (net h).β + mat (aB 0 0 (aCount 0 0)) * X 0 * (mat (aK 0 0 (aCount 0 0)))ᵀ
    have a := congrFun hX 0
    --> a : X 0 = (spot 0 unit (net h).β + (T X + L (aCount 0 0) 0 + L (aCount 0 0 + 1) (Fin.last (aRoot 0)))) 0
    simp [T, L, transfer, Graph.pull_apply, show ∀ e, (graph 0 0 _).src e ≠ 0 from (net h).src_ne, ne, spot, outer] at a
    --> a : X 0 = vecMulVec unit (net h).β + mat (aB 0 0 (aCount 0 0)) * X 0 * (mat (aK 0 0 (aCount 0 0)))ᵀ
    have b : X 0 * (mat (aK 0 0 (aCount 0 0)))ᵀ = X 0 := by
      rw [a, add_mul, vecMulVec_mul, vecMul_transpose]; /-> ⊢ vecMulVec unit (mat (aK 0 0 (aCount 0 0)) *ᵥ (net h).β) + mat (aB 0 0 (aCount 0 0)) * X 0 * (mat (aK 0 0 (aCount 0 0)))ᵀ * (mat (aK 0 0 (aCount 0 0)))ᵀ = vecMulVec unit (net h).β + mat (aB 0 0 (aCount 0 0)) * X 0 * (mat (aK 0 0 (aCount 0 0)))ᵀ -/ simp [h.fin.one, mul_assoc, net, one_congr p.loops.1, -mat_tr]
    rw [← a, finish, ← mul_vecMulVec, ← sub_eq_of_eq_add a, mul_assoc, b, ← one_sub_mul, ← mul_assoc, p.fin.inv h.fin (by simp), one_mul]
  have root : T (L (aCount 0 0 + 1) (.last _)) = 0 := funext fun v => by
    --> v : Node 0  ⊢ T (L (aCount 0 0 + 1) (Fin.last (aRoot 0))) v = 0 v
    simp [T, L, transfer, Graph.pull_apply, show ∀ e, (graph 0 0 _).dst e ≠ .last _ from (net h).dst_ne]
  --> root : T (L (aCount 0 0 + 1) (Fin.last (aRoot 0))) = 0
  rw [← sub_eq_zero.1 ((contract le_self_add).inj (X - L (aCount 0 0 + 1) (.last _) - Y) (show _ = T _ by
    rw [map_sub, map_sub, root, hY, fin]; nth_rw 1 [hX]; abel)), ← congrArg (· ⬝ᵥ X _ *ᵥ unit) start_inv, ← dotProduct_mulVec]
  --> ⊢ start ⬝ᵥ (X - L (aCount 0 0 + 1) (Fin.last (aRoot 0))) (Fin.last (aRoot 0)) *ᵥ unit = start ⬝ᵥ (1 - mat (aB 0 0 (aCount 0 0 + 1))) *ᵥ X (Fin.last (aRoot 0)) *ᵥ unit
  simp [L, sub_mulVec, ← mulVec_mulVec, p.loops.2.mat, vecMulVec_mulVec]

def energySum : ℝ := energy (full <| aR 0 5 ·.1) (full <| aR 0 3 ·.1) (fam 0 14) +
  energy (full <| aR 0 8 ·.1) (full <| aR 0 0 ·.1) (fam 0 19)

lemma IsFrob.trace {c} (h : IsFrob t c u v w) : let r := sGroup sTarget;
    -(sCoef r t * (mat (sLeft r t) * mat (sRight r t)).trace) = c * frob (mat u) (mat v) (mat w) (mat w) ∧
      frob (full u) (full v) (mat w) (mat w) = frob (mat u) (mat v) (mat w) (mat w) :=
  ⟨by simp [h.term, h.conj.mat, frob, mul_assoc], by rw [frob, frob, ← mat_tr, mul_full h.sp.1, mul_full (by simp [h.sp])]⟩

lemma error_eq : -total (sGroup sTarget) = cutSum 1 + aPar 3 * energySum := by
  have h := Checked.all.items
  --> h : ItemsOk (aCount 1 0) (aRoot 0 + 1)
  rw [total, h.deg.1, ← sum_neg_distrib, sum_range_add, sum_range_add]
  simp only [sum_range, cutSum, energySum, energy, mul_add, Finset.mul_sum, ← add_assoc]
  refine congrArg₂ _ (congrArg₂ _ ?_ ?_) ?_ <;> refine sum_congr rfl fun e _ => ?_
  --> e : Fin (aCount 1 0);  x✝ : e ∈ univ
  --> ⊢ -(sCoef (sGroup sTarget) ↑e * (mat (sLeft (sGroup sTarget) ↑e) * mat (sRight (sGroup sTarget) ↑e)).trace) = aEdgeNum 1 0 ↑e * if 0 < aNode 1 (aSrc 1 0 ↑e) 2 ∧ ¬0 < aNode 1 (aDst 1 0 ↑e) 2 then frob (mat (aR 1 0 (aSrc 1 0 ↑e))) (mat (aR 1 0 (aDst 1 0 ↑e))) (ketM 1 0 e) (ketM 1 0 e) else 0
  · have k := h.cut e e.2
    --> k : if 0 < aNode 1 (aSrc 1 0 ↑e) 2 ∧ ¬0 < aNode 1 (aDst 1 0 ↑e) 2 then IsFrob (↑e) (aEdgeNum 1 0 ↑e) (aR 1 0 (aSrc 1 0 ↑e)) (aR 1 0 (aDst 1 0 ↑e)) (aK 1 0 ↑e) else sLeft (sGroup sTarget) ↑e = 0
    split_ifs at k ⊢
    --> h✝ : 0 < aNode 1 (aSrc 1 0 ↑e) 2 ∧ ¬0 < aNode 1 (aDst 1 0 ↑e) 2
    --> k : IsFrob (↑e) (aEdgeNum 1 0 ↑e) (aR 1 0 (aSrc 1 0 ↑e)) (aR 1 0 (aDst 1 0 ↑e)) (aK 1 0 ↑e)
    --> ⊢ … = aEdgeNum 1 0 ↑e * …
    · exact k.trace.1
    --> h✝ : ¬(0 < aNode 1 (aSrc 1 0 ↑e) 2 ∧ ¬0 < aNode 1 (aDst 1 0 ↑e) 2);  k : sLeft (sGroup sTarget) ↑e = 0
    --> ⊢ … = aEdgeNum 1 0 ↑e * 0
    · simp [k]
  --> e : Fin (aRoot 0 + 1);  x✝ : e ∈ univ
  --> ⊢ -(sCoef (sGroup sTarget) (aCount 1 0 + ↑e) * (mat (sLeft (sGroup sTarget) (aCount 1 0 + ↑e)) * mat (sRight (sGroup sTarget) (aCount 1 0 + ↑e))).trace) = aPar 3 * frob (full (aR 0 5 ↑e)) (full (aR 0 3 ↑e)) (fam 0 14 e) (fam 0 14 e)
  · simp only [fam, (h.energy e e.2).1.trace.1, (h.energy e e.2).1.trace.2]
  --> e : Fin (aRoot 0 + 1);  x✝ : e ∈ univ
  --> ⊢ -(sCoef (sGroup sTarget) (aCount 1 0 + aRoot 0 + 1 + ↑e) * (mat (sLeft (sGroup sTarget) (aCount 1 0 + aRoot 0 + 1 + ↑e)) * mat (sRight (sGroup sTarget) (aCount 1 0 + aRoot 0 + 1 + ↑e))).trace) = aPar 3 * frob (full (aR 0 8 ↑e)) (full (aR 0 0 ↑e)) (fam 0 19 e) (fam 0 19 e)
  · simp only [fam, (h.energy e e.2).2.trace.2]; /-> ⊢ … = aPar 3 * frob (mat (aR 0 8 ↑e)) (mat (aR 0 0 ↑e)) (mat (aR 0 19 ↑e)) (mat (aR 0 19 ↑e)) -/ exact (h.energy e e.2).2.trace.1

def bracket : ℝ := ip (spot (.last _) unit unit) (fam 0 10) + ip (fam 0 15) (fam 0 14)

lemma bracket_eq : -total (sGroup (sTarget + 1)) = aPar 2 * bracket := by
  have k := Checked.all.items
  --> k : ItemsOk (aCount 1 0) (aRoot 0 + 1)
  rw [bracket, total, k.deg.2, ← sum_neg_distrib, sum_range_succ_comm, mul_add, ip, ip,
    Fintype.sum_eq_single (.last _) (by simp +contextual [spot, outer]), ← (mat_source netOk _).2.1, sum_range, Finset.mul_sum]
  exact congrArg₂ _ (by simp [aSource, fam, k.root.eq]) (sum_congr rfl fun v _ => by simp [(k.dot v v.2).eq, fam])

theorem main_le {h : NetOk 0} {r} (hr : (net h).Computes unit r) :
    |∑' σ, {σ | Reduced σ}.indicator (fun σ => 2 ^ σ.count .c * trial (bar σ) * r σ) σ - bracket| ≤ energySum / 2 := by
  have p := Checked.all.pair
  --> p : PairOk
  have res {f i} (k : ∀ v : Node 0, ResOk f i v) : fam 0 (i + 3) = (fun v : Node 0 => mat (aSource 0 v (f - 3))) - fam 0 i +
      transfer 0 0 (aCount 0 0 + 2) f (fam 0 i) - fam 0 (i + 4) := funext fun v => by
    --> f i : ℕ;  k : ∀ (v : Node 0), ResOk f i ↑v;  v : Node 0
    --> ⊢ fam 0 (i + 3) v = ((fun v => mat (aSource 0 (↑v) (f - 3))) - fam 0 i + (transfer 0 0 (aCount 0 0 + 2) f) (fam 0 i) - fam 0 (i + 4)) v
    rw [fam, (k v).lin.mat, ← fam, (k v).step.mat]; simp [fam]; /-> ⊢ -mat (aR 0 i ↑v) + (mat (aSource 0 (↑v) (f - 3)) + (transfer 0 0 (aCount 0 0 + 2) f) (fam 0 i) v) + -mat (aR 0 (i + 4) ↑v) = mat (aSource 0 (↑v) (f - 3)) - mat (aR 0 i ↑v) + (transfer 0 0 (aCount 0 0 + 2) f) (fam 0 i) v - mat (aR 0 (i + 4) ↑v) -/ abel
  have src : fam 0 20 = spot (.last _) unit unit := funext fun v => by
    --> v : Node 0  ⊢ fam 0 20 v = spot (Fin.last (aRoot 0)) unit unit v
    have k := p.source v v.2
    --> k : if ↑v = aRoot 0 then aR 0 20 ↑v = aAut 0 2 else IsSum (aR 0 20 ↑v) 0
    rw [← (mat_source h v).2.1]
    --> ⊢ fam 0 20 v = mat (aSource 0 (↑v) 2)
    split_ifs at k with e <;> simp [aSource, e]
    --> e : ↑v = aRoot 0;  k : aR 0 20 ↑v = aAut 0 2  ⊢ fam 0 20 v = mat (aAut 0 2)
    exacts [congrArg mat k, k.mat]
  --> src : fam 0 20 = spot (Fin.last (aRoot 0)) unit unit
  have hx := blind fun v => (p.blind v v.2).2
  --> hx : Blind (transfer 0 0 (aCount 0 0 + 2) 5) (fam 0 20) (fam 0 13)
  have hy := blind fun v => (p.blind v v.2).1
  --> hy : Blind (transfer 0 0 (aCount 0 0 + 2) 4) (fam 0 14) (fam 0 18)
  simp [res fun v => (p.res v v.2).1, res fun v => (p.res v v.2).2, mat_source h, src] at hx hy
  --> hx : Blind (transfer 0 0 (aCount 0 0 + 2) 5) (spot (Fin.last (aRoot 0)) unit unit) ((fun v => spot 0 unit (net h).β v) - fam 0 10 + (transfer 0 0 (aCount 0 0 + 2) 4) (fam 0 10) - fam 0 14)
  --> hy : Blind (transfer 0 0 (aCount 0 0 + 2) 4) (fam 0 14) ((fun v => spot (Fin.last (aRoot 0)) unit unit v) - fam 0 15 + (transfer 0 0 (aCount 0 0 + 2) 5) (fam 0 15) - fam 0 19)
  obtain ⟨X, -, eX⟩ := (contract le_rfl).hasSum (Pi.single 0 unit) (Pi.single 0 (net h).β)
  --> X : Node 0 → Sq Ix
  --> eX : ((graph 0 0 (aCount 0 0 + 2)).pull (fun x => aC 0 0 4 0 0 ↑x) (braM 0 0) (ketM 0 0)) X = X - outer (Pi.single 0 unit) (Pi.single 0 (net h).β)
  obtain ⟨Y, hY, eY⟩ := (contract le_self_add).hasSum (Pi.single 0 finish) (Pi.single 0 (net h).β)
  --> Y : Node 0 → Sq Ix
  --> hY : HasSum ((graph 0 0 (aCount 0 0)).flow (fun x => aC 0 0 4 0 0 ↑x) (braM 0 0) (ketM 0 0) (outer (Pi.single 0 finish) (Pi.single 0 (net h).β))) Y
  --> eY : ((graph 0 0 (aCount 0 0)).pull (fun x => aC 0 0 4 0 0 ↑x) (braM 0 0) (ketM 0 0)) Y = Y - outer (Pi.single 0 finish) (Pi.single 0 (net h).β)
  refine le_of_eq_of_le (congrArg _ (congrArg₂ _ ?_ rfl)) ((contract le_rfl).main eX hx hy)
  --> ⊢ … = ip (spot (Fin.last (aRoot 0)) unit unit) X
  replace hY := hasSum_sum (s := univ) fun i _ => (hasSum_sum (s := univ) fun j _ =>
    (Pi.hasSum.1 (Pi.hasSum.1 (Pi.hasSum.1 hY (.last _)) i) j).mul_right (unit j)).mul_left (start i)
  --> hY : HasSum (fun b => ∑ i, start i * ∑ i_1, (graph 0 0 (aCount 0 0)).flow (fun x => aC 0 0 4 0 0 ↑x) (braM 0 0) (ketM 0 0) … b (Fin.last (aRoot 0)) i i_1 * unit i_1) (∑ i, start i * ∑ i_1, Y (Fin.last (aRoot 0)) i i_1 * unit i_1)
  have e (M : Mat) : ∑ i, start i * ∑ j, M i j * unit j = start ⬝ᵥ M *ᵥ unit := rfl
  simp only [e, ← spot.eq_1, flow_eq h, Fin.val_last, ends_spec h, neg_zero, show barSide .L = .L from rfl, ← trial.eq_1] at hY
  --> hY : HasSum (fun b => 2 ^ List.count Letter.c b * trial (bar b) * unit ⬝ᵥ (net h).amp b (Fin.last (aRoot 0))) (start ⬝ᵥ Y (Fin.last (aRoot 0)) *ᵥ unit)
  refine (tsum_reduced hY (fun w k => ?_) fun σ k => ?_).trans ((unloop h eX eY).trans (ip_single ..).symm)
  --> w : Word;  k : ¬Valid w
  --> ⊢ 2 ^ List.count Letter.c w * trial (bar w) * unit ⬝ᵥ (net h).amp w (Fin.last (aRoot 0)) = 0
  · simp [trial, ket_valid (mt (validAt_start.trans valid_bar).1 k)]
  --> σ : Word;  k : Reduced σ
  --> ⊢ HasSum (fun p => 2 ^ List.count Letter.c (pad p.1 p.2 σ) * trial (bar (pad p.1 p.2 σ)) * unit ⬝ᵥ (net h).amp (pad p.1 p.2 σ) (Fin.last (aRoot 0))) (… * r σ)
  · simpa [bar_pad, trial_pad, show ∀ i j, (pad i j σ).count .c = σ.count .c by simp [pad, List.count_replicate]]
      using (hr σ k).mul_left (2 ^ σ.count .c * trial (bar σ))

end

/-- INTERFACE. -/
theorem decide_transient (hA : Apriori (aPar 0) (perLetter om) (aPar 4)) (neg : exactSum + sUp < 0) :
    (0 < aPar 2 → Transient (aPar 0)) ∧ (aPar 2 < 0 → ¬Transient (aPar 0)) := by
  let V : Vars := ⟨0⟩
  obtain ⟨hz, hC, hF, hμ, hl⟩ := Checked.all.par
  --> hz : 0 < aPar 0;  hC : 0 < aPar 4;  hF : 0 < aFactor;  hμ : 0.5 ≤ aPar 4 * aFactor * aPar 3
  --> hl : |aPar 2 * aPar 4 * aFactor| ≤ 1
  obtain ⟨n1, n2⟩ := Checked.all.norm
  --> n1 : NormOk 1;  n2 : NormOk 2
  obtain ⟨r0, c0, l0⟩ := net_lim netOk
  --> r0 : Word → ℝ;  c0 : (net ⋯).Computes unit r0
  --> l0 : ∀ (σ : Word), Reduced σ → Filter.Tendsto (fun n => if 0 < 2 then rowOp (aPar 0) trial (pad n n σ) else 0) Filter.atTop (nhds (trial σ + r0 σ))
  obtain ⟨r1, c1, l1⟩ := net_lim (Checked.all.net 1 (by simp))
  --> r1 : Word → ℝ;  c1 : (net ⋯).Computes unit r1
  --> l1 : ∀ (σ : Word), Reduced σ → Filter.Tendsto (fun n => if 1 < 2 then rowOp (aPar 0) trial (pad n n σ) else 0) Filter.atTop (nhds (trial σ + r1 σ))
  obtain ⟨r2, c2, l2⟩ := net_lim (Checked.all.net 2 (by simp))
  --> r2 : Word → ℝ;  c2 : (net ⋯).Computes unit r2
  --> l2 : ∀ (σ : Word), Reduced σ → Filter.Tendsto (fun n => if 2 < 2 then rowOp (aPar 0) trial (pad n n σ) else 0) Filter.atTop (nhds (trial σ + r2 σ))
  have H : Approx (aPar 0) (perLetter om) trial r0 (aFactor * cutSum 1)
      (∑' σ, {σ | Reduced σ}.indicator (fun σ => 2 ^ σ.count .c * trial (bar σ) * r0 σ) σ) := by
    refine ⟨fun σ k => (l0 σ k).congr fun n => ?_, ⟨_, fun S k => (norm_le n2 c2 S k).trans_eq' ?_⟩,
      fun S k => (norm_le n1 c1 S k).trans_eq' ?_, rfl⟩
    --> σ : Word;  k : Reduced σ;  n : ℕ
    --> ⊢ (if 0 < 2 then rowOp (aPar 0) trial (pad n n σ) else 0) = rowOp (aPar 0) (fun τ => trial (trim τ)) (pad n n σ)
    · refine congrArg (rowOp _ · _) (funext fun w => ?_)
      --> w : Word  ⊢ trial w = trial (trim w)
      obtain ⟨i, j, e⟩ := exists_pad w
      --> i j : ℕ;  e : w = pad i j (trim w)
      rw [← trial_pad i j (trim w), ← e]
    --> S : Finset Word;  k : ∀ σ ∈ S, Gap.Inner σ
    --> ⊢ ∑ σ ∈ S, perLetter om σ * r2 σ ^ 2 = ∑ σ ∈ S, perLetter om σ * trial σ ^ 2
    all_goals refine sum_congr rfl fun σ h => ?_; replace k := (k σ h).1
    --> σ : Word;  h : σ ∈ S;  k : Reduced σ  ⊢ perLetter om σ * r2 σ ^ 2 = perLetter om σ * trial σ ^ 2
    · rw [eq_neg_of_add_eq_zero_left (tendsto_nhds_unique (l2 σ k) (tendsto_const_nhds (x := 0))), neg_sq]
    --> σ : Word;  h : σ ∈ S;  k : Reduced σ  ⊢ perLetter om σ * r1 σ ^ 2 = perLetter om σ * r0 σ ^ 2
    · rw [add_left_cancel (tendsto_nhds_unique (l0 σ k) (l1 σ k))]
  have m := main_le c0
  --> m : |∑' (σ : Word), {σ | Reduced σ}.indicator (fun σ => 2 ^ List.count Letter.c σ * trial (bar σ) * r0 σ) σ - bracket| ≤ energySum / 2
  rw [show energySum / 2 = energySum * 0.5 by ring] at m
  --> m : … ≤ energySum * 0.5
  grw [mul_le_mul_of_nonneg_left hμ (nonneg_of_mul_nonneg_left ((abs_nonneg _).trans m) (by positivity))] at m
  --> m : … ≤ energySum * (aPar 4 * aFactor * aPar 3)
  have t := ledger_le
  --> t : -total (sGroup sTarget) + -total (sGroup (sTarget + 1)) ≤ exactSum + sUp
  rw [error_eq, bracket_eq] at t
  --> t : cutSum 1 + aPar 3 * energySum + aPar 2 * bracket ≤ exactSum + sUp
  rw [abs_le] at m hl
  --> hl : -1 ≤ aPar 2 * aPar 4 * aFactor ∧ aPar 2 * aPar 4 * aFactor ≤ 1
  --> m : -(energySum * (aPar 4 * aFactor * aPar 3)) ≤ … ∧ ∑' (σ : Word), {σ | Reduced σ}.indicator (fun σ => 2 ^ List.count Letter.c σ * trial (bar σ) * r0 σ) σ - bracket ≤ …
  have c := mul_nonneg hC.le (sum_empty.ge.trans (norm_le n1 c1 ∅ (by simp)))
  --> c : 0 ≤ aPar 4 * (aFactor * cutSum 1)
  have p : 0 ≤ cutSum 1 + aPar 3 * energySum := nonneg_of_mul_nonneg_right (by linarith [m.1, m.2]) (mul_pos hC hF)
  refine (H.decide hA hz.le hC.le).imp (fun d k => d (lt_of_mul_lt_mul_left ?_ k.le)) fun d k => d (lt_of_mul_lt_mul_of_nonpos_left ?_ k.le)
  --> d : ∑' (σ : Word), {σ | Reduced σ}.indicator (fun σ => 2 ^ List.count Letter.c σ * trial (bar σ) * r0 σ) σ + aPar 4 * (aFactor * cutSum 1) < 0 → Transient (aPar 0)
  --> k : 0 < aPar 2
  --> ⊢ aPar 2 * (∑' (σ : Word), {σ | Reduced σ}.indicator (fun σ => 2 ^ List.count Letter.c σ * trial (bar σ) * r0 σ) σ + aPar 4 * (aFactor * cutSum 1)) < aPar 2 * 0
  · linarith [mul_le_mul_of_nonneg_left m.2 k.le, mul_le_mul_of_nonneg_left hl.2 p]
  --> d : aPar 4 * (aFactor * cutSum 1) < ∑' (σ : Word), {σ | Reduced σ}.indicator (fun σ => 2 ^ List.count Letter.c σ * trial (bar σ) * r0 σ) σ → ¬Transient (aPar 0)
  --> k : aPar 2 < 0
  --> ⊢ aPar 2 * ∑' (σ : Word), {σ | Reduced σ}.indicator (fun σ => 2 ^ List.count Letter.c σ * trial (bar σ) * r0 σ) σ < aPar 2 * (aPar 4 * (aFactor * cutSum 1))
  · linarith [mul_le_mul_of_nonpos_left m.1 k.le, mul_le_mul_of_nonneg_left hl.1 p]

end
end Poly.Aut
end

section -- Walk.Pregroup
/-! All the planar topology that we need, as facts about Lambek's free pregroup on one generator:
words of winding numbers, where a cup inserts `a, a + 1` and a cap deletes `a + 1, a`. -/

namespace Poly.Walk

inductive Del (d : ℤ) : List ℤ → List ℤ → Prop
  | head {a b v} : b = a + d → Del d (a :: b :: v) v
  | cons (a) {u v} : Del d u v → Del d (a :: u) (a :: v)

def Rw : List ℤ → List ℤ → Prop := Relation.ReflTransGen fun u v => Del 1 v u ∨ Del (-1) u v

variable {u v w s : List ℤ} {a b n : ℤ}

lemma Del.append (h : Del a u v) (w) : Del a (u ++ w) (v ++ w) := by
  induction h with
  --> h : b✝ = a✝ + a  ⊢ Del a (a✝ :: b✝ :: v✝ ++ w) (v✝ ++ w)
  | head h => exact .head h
  --> a✝ : Del a✝¹ u✝ v✝;  ih : Del a✝¹ (u✝ ++ w) (v✝ ++ w)  ⊢ Del a✝¹ (a :: u✝ ++ w) (a :: v✝ ++ w)
  | cons a _ ih => exact ih.cons a

lemma Rw.refl : Rw u u := Relation.ReflTransGen.refl
lemma Rw.trans : Rw u v → Rw v w → Rw u w := Relation.ReflTransGen.trans
lemma Rw.cup (h : b = a + 1) : Rw v (a :: b :: v) := .single (.inl (.head h))
lemma Rw.cap (h : a = b + 1) : Rw (a :: b :: v) v := .single (.inr (.head (by omega)))

lemma Rw.cons (a) (h : Rw u v) : Rw (a :: u) (a :: v) := by
  induction h with
  --> ⊢ Rw (a :: u) (a :: u)
  | refl => exact .refl
  --> a✝ : Relation.ReflTransGen (fun u v => Del 1 v u ∨ Del (-1) u v) u b✝
  --> h : Del 1 c✝ b✝ ∨ Del (-1) b✝ c✝;  ih : Rw (a :: u) (a :: b✝)  ⊢ Rw (a :: u) (a :: c✝)
  | tail _ h ih => exact ih.tail (h.imp (.cons a) (.cons a))

lemma Rw.append (h : Rw u v) (w) : Rw (u ++ w) (v ++ w) := by
  induction h with
  --> ⊢ Rw (u ++ w) (u ++ w)
  | refl => exact .refl
  --> a✝ : Relation.ReflTransGen (fun u v => Del 1 v u ∨ Del (-1) u v) u b✝
  --> h : Del 1 c✝ b✝ ∨ Del (-1) b✝ c✝;  ih : Rw (u ++ w) (b✝ ++ w)  ⊢ Rw (u ++ w) (c✝ ++ w)
  | tail _ h ih => exact ih.tail (h.imp (·.append w) (·.append w))

lemma Rw.prepend (h : Rw u v) (w) : Rw (w ++ u) (w ++ v) := by
  induction w with
  --> ⊢ Rw ([] ++ u) ([] ++ v)
  | nil => exact h
  --> a : ℤ;  ih : Rw (w ++ u) (w ++ v)  ⊢ Rw (a :: w ++ u) (a :: w ++ v)
  | cons a w ih => exact ih.cons a

/-- The second word arises from the first by cups alone. -/
def Cups : List ℤ → List ℤ → Prop
  | s, [] => s = []
  | s, a :: w => Cups ((a + 1) :: s) w ∨ ∃ t, s = a :: t ∧ Cups t w

lemma Cups.left (h : Cups u w) (d : Del 1 u v) : Cups v w := by
  induction w generalizing u v with
  --> h : Cups u []  ⊢ Cups v []
  | nil => cases h; /-> d : Del 1 [] v -/ cases d
  | cons a w ih =>
    --> a : ℤ;  ih : ∀ {u v : List ℤ}, Cups u w → Del 1 u v → Cups v w;  h : Cups u (a :: w)
    --> ⊢ Cups v (a :: w)
    rcases h with h | ⟨t, rfl, h⟩
    --> h : Cups ((a + 1) :: u) w
    · exact .inl (ih h (d.cons _))
    --> t : List ℤ;  h : Cups t w;  d : Del 1 (a :: t) v
    · cases d with
      --> e : b✝ = a + 1;  h : Cups (b✝ :: v) w
      | head e => exact .inl (e ▸ h)
      --> d : Del 1 t v✝  ⊢ Cups (a :: v✝) (a :: w)
      | cons _ d => exact .inr ⟨_, rfl, ih h d⟩

lemma Cups.cup (h : Cups s v) (d : Del 1 u v) : Cups s u := by
  induction d generalizing s with
  --> a✝ b✝ : ℤ;  e : b✝ = a✝ + 1;  h : Cups s v✝  ⊢ Cups s (a✝ :: b✝ :: v✝)
  | head e => exact .inl (.inr ⟨s, by rw [e], h⟩)
  --> a : ℤ;  a✝ : Del 1 u✝ v✝;  ih : ∀ {s : List ℤ}, Cups s v✝ → Cups s u✝;  h : Cups s (a :: v✝)
  --> ⊢ Cups s (a :: u✝)
  | cons a _ ih => exact h.imp ih fun ⟨t, e, h⟩ => ⟨t, e, ih h⟩

lemma Cups.cap (h : Cups s u) (d : Del (-1) u v) : Cups s v ∨ ∃ t, Del (-1) s t ∧ Cups t v := by
  induction d generalizing s with
  | head e =>
    --> a✝ b✝ : ℤ;  e : b✝ = a✝ + -1;  h : Cups s (a✝ :: b✝ :: v✝)
    --> ⊢ Cups s v✝ ∨ ∃ t, Del (-1) s t ∧ Cups t v✝
    subst e
    --> h : Cups s (a✝ :: (a✝ + -1) :: v✝)
    rcases h with (h | ⟨t, e, h⟩) | ⟨t, rfl, h | ⟨t, rfl, h⟩⟩
    --> h : Cups ((a✝ + -1 + 1) :: (a✝ + 1) :: s) v✝
    · exact .inl (h.left (.head (by omega)))
    --> t : List ℤ;  e : (a✝ + 1) :: s = (a✝ + -1) :: t;  h : Cups t v✝
    · simp at e
    --> t : List ℤ;  h : Cups ((a✝ + -1 + 1) :: t) v✝
    --> ⊢ Cups (a✝ :: t) v✝ ∨ ∃ t_1, Del (-1) (a✝ :: t) t_1 ∧ Cups t_1 v✝
    · exact .inl (by simpa using h)
    --> t : List ℤ;  h : Cups t v✝
    --> ⊢ Cups (a✝ :: (a✝ + -1) :: t) v✝ ∨ ∃ t_1, Del (-1) (a✝ :: (a✝ + -1) :: t) t_1 ∧ Cups t_1 v✝
    · exact .inr ⟨t, .head rfl, h⟩
  | cons a _ ih =>
    --> a : ℤ;  a✝ : Del (-1) u✝ v✝
    --> ih : ∀ {s : List ℤ}, Cups s u✝ → Cups s v✝ ∨ ∃ t, Del (-1) s t ∧ Cups t v✝;  h : Cups s (a :: u✝)
    --> ⊢ Cups s (a :: v✝) ∨ ∃ t, Del (-1) s t ∧ Cups t (a :: v✝)
    rcases h with g | ⟨t, rfl, g⟩ <;> rcases ih g with h | ⟨r, d, h⟩
    --> g : Cups ((a + 1) :: s) u✝;  h : Cups ((a + 1) :: s) v✝
    · exact .inl (.inl h)
    --> g : Cups ((a + 1) :: s) u✝;  r : List ℤ;  d : Del (-1) ((a + 1) :: s) r;  h : Cups r v✝
    · cases d with
      --> e : b✝ = a + 1 + -1;  g : Cups ((a + 1) :: b✝ :: r) u✝
      --> ⊢ Cups (b✝ :: r) (a :: v✝) ∨ ∃ t, Del (-1) (b✝ :: r) t ∧ Cups t (a :: v✝)
      | head e => exact .inl (.inr ⟨r, by simp [e], h⟩)
      --> a✝ : Del (-1) u✝ v✝¹;  ih : ∀ {s : List ℤ}, Cups s u✝ → Cups s v✝¹ ∨ ∃ t, Del (-1) s t ∧ Cups t v✝¹
      --> d : Del (-1) s v✝;  h : Cups ((a + 1) :: v✝) v✝¹
      --> ⊢ Cups s (a :: v✝¹) ∨ ∃ t, Del (-1) s t ∧ Cups t (a :: v✝¹)
      | cons _ d => exact .inr ⟨_, d, .inl h⟩
    --> t : List ℤ;  g : Cups t u✝;  h : Cups t v✝
    --> ⊢ Cups (a :: t) (a :: v✝) ∨ ∃ t_1, Del (-1) (a :: t) t_1 ∧ Cups t_1 (a :: v✝)
    · exact .inl (.inr ⟨t, rfl, h⟩)
    --> t : List ℤ;  g : Cups t u✝;  r : List ℤ;  d : Del (-1) t r;  h : Cups r v✝
    --> ⊢ Cups (a :: t) (a :: v✝) ∨ ∃ t_1, Del (-1) (a :: t) t_1 ∧ Cups t_1 (a :: v✝)
    · exact .inr ⟨_, d.cons a, .inr ⟨r, rfl, h⟩⟩

/-- Lambek's switching lemma. -/
lemma Rw.cups (h : Rw u v) : Cups [] (u.foldl (fun v a => (a - 1) :: v) v) := by
  induction u generalizing v with
  --> a : ℤ;  ih : ∀ {v : List ℤ}, Rw u v → Cups [] (List.foldl (fun v a => (a - 1) :: v) v u)
  --> h : Rw (a :: u) v  ⊢ Cups [] (List.foldl (fun v a => (a - 1) :: v) v (a :: u))
  | cons a u ih => exact ih ((Rw.cup (by omega)).trans (h.cons (a - 1)))
  | nil =>
    --> h : Rw [] v  ⊢ Cups [] (List.foldl (fun v a => (a - 1) :: v) v [])
    induction h with
    --> ⊢ Cups [] (List.foldl (fun v a => (a - 1) :: v) [] [])
    | refl => rfl
    --> a✝ : Relation.ReflTransGen (fun u v => Del 1 v u ∨ Del (-1) u v) [] b✝
    --> h : Del 1 c✝ b✝ ∨ Del (-1) b✝ c✝;  ih : Cups [] (List.foldl (fun v a => (a - 1) :: v) b✝ [])
    --> ⊢ Cups [] (List.foldl (fun v a => (a - 1) :: v) c✝ [])
    | tail _ h ih => exact h.elim ih.cup fun h => (ih.cap h).resolve_right nofun

lemma Rw.single_eq (h : Rw [a] [b]) : a = b := by simpa [Cups] using h.cups

/-- There are no closed loops. -/
theorem Rw.eq_nil (h : Rw [] w) (h' : Rw w []) : w = [] := by
  induction h' using Relation.ReflTransGen.head_induction_on with
  --> h : Rw [] []  ⊢ [] = []
  | refl => rfl
  | head m _ ih =>
    --> m : Del 1 c✝ a✝ ∨ Del (-1) a✝ c✝
    --> h✝ : Relation.ReflTransGen (fun u v => Del 1 v u ∨ Del (-1) u v) c✝ [];  ih : Rw [] c✝ → c✝ = []
    --> h : Rw [] a✝  ⊢ a✝ = []
    obtain rfl := ih (h.tail m)
    --> m : Del 1 [] a✝ ∨ Del (-1) a✝ []
    --> h✝ : Relation.ReflTransGen (fun u v => Del 1 v u ∨ Del (-1) u v) [] [];  ih : Rw [] [] → [] = []
    rcases m with m | m <;> cases m
    --> a✝¹ b✝ : ℤ;  a✝ : b✝ = a✝¹ + -1;  h : Rw [] [a✝¹, b✝]  ⊢ [a✝¹, b✝] = []
    simpa [Cups, *] using h.cups

lemma zigzag (h : b = a + 1 ∨ a = b + 1) (v) :
    Rw (a :: v) (a :: b :: a :: v) ∧ Rw (a :: b :: a :: v) (a :: v) :=
  h.elim (fun h => ⟨.cup h, .cons a (.cap h)⟩) fun h => ⟨.cons a (.cup h), .cap h⟩

/-- `n :: w` is a ±1 path that ends at 0. -/
def Zig : ℤ → List ℤ → Prop
  | n, [] => n = 0
  | n, a :: w => (a = n + 1 ∨ n = a + 1) ∧ Zig a w

lemma Zig.cancel (hz : Zig a w) (u v) (h : Rw (u ++ a :: w) (v ++ a :: w)) : Rw (u ++ [a]) (v ++ [a]) := by
  induction w generalizing a u v with
  --> hz : Zig a [];  h : Rw (u ++ [a]) (v ++ [a])
  | nil => exact h
  | cons b w ih =>
    --> b : ℤ
    --> ih : ∀ {a : ℤ}, Zig a w → ∀ (u v : List ℤ), Rw (u ++ a :: w) (v ++ a :: w) → Rw (u ++ [a]) (v ++ [a])
    --> hz : Zig a (b :: w);  h : Rw (u ++ a :: b :: w) (v ++ a :: b :: w)
    have := (ih hz.2 (u ++ [a]) (v ++ [a]) (by simpa using h)).append [a]
    --> this : Rw (u ++ [a] ++ [b] ++ [a]) (v ++ [a] ++ [b] ++ [a])
    exact ((zigzag hz.1 []).1.prepend u).trans (.trans (by simpa using this) ((zigzag hz.1 []).2.prepend v))

lemma Rw.cancel (h : Rw (a :: b :: u) (a :: b :: v)) (e : b = a + 1 ∨ a = b + 1) : Rw (b :: u) (b :: v) :=
  (zigzag e.symm u).1.trans ((h.cons b).trans (zigzag e.symm v).2)

lemma Cups.eval : (∀ a w, Cups [] (a :: w) ↔ Cups [a + 1] w) ∧ Cups [] [] ∧ (∀ a s, ¬Cups (a :: s) []) ∧
    (∀ a b s w, Cups (b :: s) (a :: w) ↔ Cups ((a + 1) :: b :: s) w ∨ b = a ∧ Cups s w) := by simp [Cups, and_assoc]

lemma Cups.four {c d} (h : Cups [] [a, b, c, d]) : b + 1 = c ∧ a + 1 = d ∨ a + 1 = b ∧ c + 1 = d := by
  simpa only [Cups.eval, and_false, false_or, and_true] using h

lemma Cups.six {c d e f} (h : Cups [] [a, b, c, d, e, f]) :
    (c + 1 = d ∧ b + 1 = e ∧ a + 1 = f ∨ b + 1 = c ∧ (d + 1 = e ∧ a + 1 = f ∨ a + 1 = d ∧ e + 1 = f)) ∨
      a + 1 = b ∧ (d + 1 = e ∧ c + 1 = f ∨ c + 1 = d ∧ e + 1 = f) := by
  simpa only [Cups.eval, and_false, false_or, and_true] using h

lemma Zig.move (hz : Zig n u) (m : Del 1 v u ∨ Del (-1) u v) (h : Rw (n :: v) (n :: u)) : Zig n v := by
  rcases m with m | m
  --> m : Del 1 v u
  · induction m generalizing n with
    --> a : ℤ;  a✝ : Del 1 u✝ v✝;  ih : ∀ {n : ℤ}, Zig n v✝ → Rw (n :: u✝) (n :: v✝) → Zig n u✝
    --> hz : Zig n (a :: v✝);  h : Rw (n :: a :: u✝) (n :: a :: v✝)  ⊢ Zig n (a :: u✝)
    | cons a _ ih => exact ⟨hz.1, ih hz.2 (h.cancel hz.1)⟩
    | @head a b w e =>
      --> a b : ℤ;  w : List ℤ;  e : b = a + 1;  hz : Zig n w;  h : Rw (n :: a :: b :: w) (n :: w)
      --> ⊢ Zig n (a :: b :: w)
      cases w with
      --> hz : Zig n [];  h : Rw [n, a, b] [n]  ⊢ Zig n [a, b]
      | nil => have := Cups.four h.cups; cases hz; /-> h : Rw [0, a, b] [0];  this : a - 1 + 1 = 0 - 1 ∧ b - 1 + 1 = 0 ∨ b - 1 + 1 = a - 1 ∧ 0 - 1 + 1 = 0  ⊢ Zig 0 [a, b] -/ exact ⟨.inr (by omega), .inl e, show b = 0 by omega⟩
      | cons y w =>
        --> y : ℤ;  hz : Zig n (y :: w);  h : Rw (n :: a :: b :: y :: w) (n :: y :: w)
        --> ⊢ Zig n (a :: b :: y :: w)
        have := Cups.six (hz.2.cancel [n, a, b] [n] h).cups
        --> this : (a - 1 + 1 = n - 1 ∧ b - 1 + 1 = n ∧ y - 1 + 1 = y ∨ b - 1 + 1 = a - 1 ∧ (n - 1 + 1 = n ∧ y - 1 + 1 = y ∨ y - 1 + 1 = n - 1 ∧ n + 1 = y)) ∨ y - 1 + 1 = b - 1 ∧ (n - 1 + 1 = n ∧ a - 1 + 1 = y ∨ a - 1 + 1 = n - 1 ∧ n + 1 = y)
        obtain rfl | rfl : a = y ∨ b = n := by have := hz.1; /-> this : y = n + 1 ∨ n = y + 1 -/ omega
        --> ⊢ Zig n (a :: b :: a :: w)
        exacts [⟨hz.1, .inl e, .inr e, hz.2⟩, ⟨.inr e, .inl e, hz⟩]
  --> m : Del (-1) u v
  · induction m generalizing n with
    --> a : ℤ;  a✝ : Del (-1) u✝ v✝;  ih : ∀ {n : ℤ}, Zig n u✝ → Rw (n :: v✝) (n :: u✝) → Zig n v✝
    --> hz : Zig n (a :: u✝);  h : Rw (n :: a :: v✝) (n :: a :: u✝)  ⊢ Zig n (a :: v✝)
    | cons a _ ih => exact ⟨hz.1, ih hz.2 (h.cancel hz.1)⟩
    | @head a b w e =>
      --> a b : ℤ;  w : List ℤ;  e : b = a + -1;  hz : Zig n (a :: b :: w);  h : Rw (n :: w) (n :: a :: b :: w)
      --> ⊢ Zig n w
      obtain ⟨h1, -, hz⟩ := hz
      --> h1 : a = n + 1 ∨ n = a + 1;  hz : Zig b w
      cases w with
      --> h : Rw [n] [n, a, b];  hz : Zig b []  ⊢ Zig n []
      | nil => have := Cups.four h.cups; cases hz; show n = 0; /-> e : 0 = a + -1;  h : Rw [n] [n, a, 0];  this : n + 1 = a ∧ n - 1 + 1 = 0 ∨ n - 1 + 1 = n ∧ a + 1 = 0 -/ omega
      | cons y w =>
        --> y : ℤ;  h : Rw (n :: y :: w) (n :: a :: b :: y :: w);  hz : Zig b (y :: w)  ⊢ Zig n (y :: w)
        have := Cups.six (hz.2.cancel [n] [n, a, b] h).cups
        --> this : (n + 1 = a ∧ n - 1 + 1 = b ∧ y - 1 + 1 = y ∨ n - 1 + 1 = n ∧ (a + 1 = b ∧ y - 1 + 1 = y ∨ y - 1 + 1 = a ∧ b + 1 = y)) ∨ y - 1 + 1 = n - 1 ∧ (a + 1 = b ∧ n + 1 = y ∨ n + 1 = a ∧ b + 1 = y)
        obtain rfl | rfl : a = y ∨ b = n := by have := hz.1; /-> this : y = b + 1 ∨ b = y + 1 -/ omega
        --> ⊢ Zig n (a :: w)
        exacts [⟨h1, hz.2⟩, hz]

/-- On any cut through a curve from bottom to top, the winding numbers form a ±1 path from 0 to 0. -/
theorem Rw.zig (h : Rw [0] w) (h' : Rw w [0]) : ∃ u, w = 0 :: u ∧ Zig 0 u := by
  induction h with
  --> h' : Rw [0] [0]  ⊢ ∃ u, [0] = 0 :: u ∧ Zig 0 u
  | refl => exact ⟨[], rfl, rfl⟩
  | tail h m ih =>
    --> h : Relation.ReflTransGen (fun u v => Del 1 v u ∨ Del (-1) u v) [0] b✝
    --> m : Del 1 c✝ b✝ ∨ Del (-1) b✝ c✝;  ih : Rw b✝ [0] → ∃ u, b✝ = 0 :: u ∧ Zig 0 u;  h' : Rw c✝ [0]
    --> ⊢ ∃ u, c✝ = 0 :: u ∧ Zig 0 u
    obtain ⟨u, rfl, hz⟩ := ih (.head m h')
    --> u : List ℤ;  hz : Zig 0 u
    --> h : Relation.ReflTransGen (fun u v => Del 1 v u ∨ Del (-1) u v) [0] (0 :: u)
    --> m : Del 1 c✝ (0 :: u) ∨ Del (-1) (0 :: u) c✝
    --> ih : Rw (0 :: u) [0] → ∃ u_1, 0 :: u = 0 :: u_1 ∧ Zig 0 u_1
    replace h := h'.trans h
    --> h : Rw c✝ (0 :: u)
    clear ih h'
    rcases m with m | m
    --> m : Del 1 c✝ (0 :: u)
    · cases m with
      --> h : Rw (0 :: u✝) (0 :: u);  m : Del 1 u✝ u  ⊢ ∃ u, 0 :: u✝ = 0 :: u ∧ Zig 0 u
      | cons _ m => exact ⟨_, rfl, hz.move (.inl m) h⟩
      | @head a b _ e =>
        --> a b : ℤ;  e : b = a + 1;  h : Rw (a :: b :: 0 :: u) (0 :: u)
        --> ⊢ ∃ u_1, a :: b :: 0 :: u = 0 :: u_1 ∧ Zig 0 u_1
        have := Cups.four (hz.cancel [a, b] [] h).cups
        --> this : b - 1 + 1 = a - 1 ∧ 0 - 1 + 1 = 0 ∨ 0 - 1 + 1 = b - 1 ∧ a - 1 + 1 = 0
        obtain rfl : a = 0 := by omega
        --> ⊢ ∃ u_1, 0 :: b :: 0 :: u = 0 :: u_1 ∧ Zig 0 u_1
        exact ⟨_, rfl, .inl e, .inr e, hz⟩
    --> m : Del (-1) (0 :: u) c✝
    · cases m with
      --> m : Del (-1) u v✝;  h : Rw (0 :: v✝) (0 :: u)  ⊢ ∃ u, 0 :: v✝ = 0 :: u ∧ Zig 0 u
      | cons _ m => exact ⟨_, rfl, hz.move (.inr m) h⟩
      | @head _ b _ e =>
        --> b : ℤ;  e : b = 0 + -1;  hz : Zig 0 (b :: c✝);  h : Rw c✝ (0 :: b :: c✝)
        rename_i w
        --> hz : Zig 0 (b :: w);  h : Rw w (0 :: b :: w)  ⊢ ∃ u, w = 0 :: u ∧ Zig 0 u
        cases w with
        --> hz : Zig 0 [b];  h : Rw [] [0, b]  ⊢ ∃ u, [] = 0 :: u ∧ Zig 0 u
        | nil => cases e.symm.trans hz.2
        | cons y w =>
          --> y : ℤ;  hz : Zig 0 (b :: y :: w);  h : Rw (y :: w) (0 :: b :: y :: w)
          --> ⊢ ∃ u, y :: w = 0 :: u ∧ Zig 0 u
          have := Cups.four (hz.2.2.cancel [] [0, b] h).cups
          --> this : 0 + 1 = b ∧ y - 1 + 1 = y ∨ y - 1 + 1 = 0 ∧ b + 1 = y
          obtain rfl : y = 0 := by omega
          --> ⊢ ∃ u, 0 :: w = 0 :: u ∧ Zig 0 u
          exact ⟨_, rfl, hz.2.2⟩

end Poly.Walk
end

section -- Walk.FormA
/-! The vertex model with unconstrained integer labels has the same return weights as the finite transducer. -/

namespace Poly.Walk
open scoped ENNReal
open Gap (Letter St Word)

inductive Lab | e | c | b (n : ℤ)
  deriving DecidableEq

def Lab.lab : Lab → Option ℤ
  | b n => some n
  | _ => none

def labels : List Lab → List ℤ
  | [] => []
  | a :: w => a.lab.toList ++ labels w

def two : (t r l b : Option ℤ) → Bool
  | some t, some r, none, none | none, none, some r, some t => r = t + 1
  | some t, none, some l, none | some t, none, none, some l
  | none, some t, some l, none | none, some t, none, some l => t = l
  | _, _, _, _ => false

abbrev Blank (t r l b : Lab) : Prop := t = .e ∧ r = .e ∧ l = .e ∧ b = .e

abbrev Gate (t r l b : Lab) : Prop := Blank t r l b ∨ two t.lab r.lab l.lab b.lab

noncomputable def half (a : Lab) : ℝ≥0∞ := if a = .c then 2⁻¹ else 1

noncomputable def gate (z : ℝ≥0∞) (t r l b : Lab) : ℝ≥0∞ :=
  if Gate t r l b then if Blank t r l b then 1 else z * half t * half r else 0

noncomputable def rowA (z : ℝ≥0∞) : Lab → List Lab → List Lab → ℝ≥0∞
  | l, [], [] => if l = .e then 1 else 0
  | l, t :: w, b :: u => ∑' r, gate z t r l b * rowA z r w u
  | _, _, _ => 0

noncomputable def retA (z : ℝ≥0∞) : ℕ → List Lab → ℝ≥0∞
  | 0, w => if .c ∉ w ∧ (labels w).length = 1 then 1 else 0
  | k + 1, w => 2 * ∑' u, rowA z .e w u * retA z k u

lemma tsum_list {α : Type} (F : List α → ℝ≥0∞) : ∑' l, F l = F [] + ∑' a, ∑' l, F (a :: l) := by
  rw [ENNReal.tsum_eq_add_tsum_ite [], ← ENNReal.tsum_prod,
    ← Function.Injective.tsum_eq (g := fun p : α × List α => p.1 :: p.2)]
  · simp
  · intro p q; simp [Prod.ext_iff]
  · rintro (_ | _) <;> simp

lemma two_cases {t r l b} (h : two t r l b) : ∃ a,
    t = some a ∧ r = some (a + 1) ∧ l = none ∧ b = none ∨ t = none ∧ r = none ∧ l = some (a + 1) ∧ b = some a ∨
    t = some a ∧ r = none ∧ l = some a ∧ b = none ∨ t = some a ∧ r = none ∧ l = none ∧ b = some a ∨
    t = none ∧ r = some a ∧ l = some a ∧ b = none ∨ t = none ∧ r = some a ∧ l = none ∧ b = some a := by
  cases t <;> cases r <;> cases l <;> cases b <;> try exact Bool.noConfusion h
  --> val✝¹ val✝ : ℤ;  h : two none none (some val✝¹) (some val✝) = true  ⊢ (long)
  all_goals obtain rfl := of_decide_eq_true h
  --> h : two none none (some (val✝ + 1)) (some val✝) = true  ⊢ (long)
  all_goals have e {t r l b : Option ℤ} : t = t ∧ r = r ∧ l = l ∧ b = b := ⟨rfl, rfl, rfl, rfl⟩
  --> e : ∀ {t r l b : Option ℤ}, t = t ∧ r = r ∧ l = l ∧ b = b  ⊢ (long)
  all_goals constructor; repeat first | exact .inl e | exact .inr e | right

lemma two_rw {t r l b} (h : two t r l b) (w : List ℤ) :
    Rw (l.toList ++ (b.toList ++ w)) (t.toList ++ (r.toList ++ w)) := by
  obtain ⟨a, e | e | e | e | e | e⟩ := two_cases h <;> obtain ⟨rfl, rfl, rfl, rfl⟩ := e
  --> a : ℤ;  h : two (some a) (some (a + 1)) none none = true
  --> ⊢ Rw (none.toList ++ (none.toList ++ w)) ((some a).toList ++ ((some (a + 1)).toList ++ w))
  exacts [.cup rfl, .cap rfl, .refl, .refl, .refl, .refl]

lemma rowA_cons {z l t b w u} (h : rowA z l (t :: w) (b :: u) ≠ 0) : ∃ r, Gate t r l b ∧ rowA z r w u ≠ 0 := by
  obtain ⟨r, h⟩ := not_forall.1 (mt ENNReal.tsum_eq_zero.2 h)
  --> r : Lab;  h : ¬gate z t r l b * rowA z r w u = 0
  exact ⟨r, (ite_ne_right_iff.1 (left_ne_zero_of_mul h)).1, right_ne_zero_of_mul h⟩

lemma rowA_rw {z} : ∀ {l w u}, rowA z l w u ≠ 0 → Rw (labels (l :: u)) (labels w)
  | l, [], [], h => by rw [(ite_ne_right_iff.1 h).1]; /-> ⊢ Rw (labels [Lab.e]) (labels []) -/ exact .refl
  | l, [], _ :: _, h | l, _ :: _, [], h => (h rfl).elim
  | l, t :: w, b :: u, h => by
    --> ⊢ Rw (labels (l :: b :: u)) (labels (t :: w))
    obtain ⟨r, g, h⟩ := rowA_cons h
    --> r : Lab;  g : Gate t r l b;  h : rowA z r w u ≠ 0
    refine .trans ?_ ((rowA_rw h).prepend _)
    --> ⊢ Rw (labels (l :: b :: u)) (t.lab.toList ++ labels (r :: u))
    obtain ⟨rfl, rfl, rfl, rfl⟩ | g := g
    --> h✝ : rowA z Lab.e w u ≠ 0;  h : rowA z Lab.e (Lab.e :: w) (Lab.e :: u) ≠ 0
    --> ⊢ Rw (labels (Lab.e :: Lab.e :: u)) (Lab.e.lab.toList ++ labels (Lab.e :: u))
    exacts [.refl, two_rw g _]

lemma retA_rw {z k w} (h : retA z k w ≠ 0) (h' : Rw (labels w) [0]) : Rw [0] (labels w) := by
  induction k generalizing w with
  | zero =>
    --> h : retA z 0 w ≠ 0
    obtain ⟨a, e⟩ := List.length_eq_one_iff.1 (ite_ne_right_iff.1 h).1.2
    --> a : ℤ;  e : labels w = [a]
    rw [e] at h' ⊢
    --> h' : Rw [a] [0]  ⊢ Rw [0] [a]
    rw [h'.single_eq]; /-> ⊢ Rw [0] [0] -/ exact .refl
  | succ k ih =>
    --> ih : ∀ {w : List Lab}, retA z k w ≠ 0 → Rw (labels w) [0] → Rw [0] (labels w)
    --> h : retA z (k + 1) w ≠ 0
    obtain ⟨u, h⟩ := not_forall.1 (mt ENNReal.tsum_eq_zero.2 (right_ne_zero_of_mul h))
    --> u : List Lab;  h : ¬rowA z Lab.e w u * retA z k u = 0
    have : Rw (labels u) _ := rowA_rw (left_ne_zero_of_mul h)
    --> this : Rw (labels u) (labels w)
    exact (ih (right_ne_zero_of_mul h) (this.trans h')).trans this

/-! Decoding the finite alphabet. -/

def tok (n : ℤ) : Letter → Lab
  | .e => .e
  | .c => .c
  | _ => .b n

def inc : Letter → ℤ
  | .p => 1
  | .m => -1
  | _ => 0

def dec (n : ℤ) : Word → List Lab
  | [] => []
  | a :: σ => tok n a :: dec (n + inc a) σ

abbrev May (done : Bool) (a : Letter) : Prop := done → a = .e ∨ a = .c

def Ends (done : Bool) (n : ℤ) : Word → Prop
  | [] => done ∧ n = 0
  | a :: σ => May done a ∧ Ends (done || a = .o) (n + inc a) σ

lemma dec_inj : ∀ {σ τ d d' n n'}, Ends d n σ → Ends d' n' τ → dec n σ = dec n' τ → σ = τ ∧ d = d' ∧ n = n'
  | [], [], _, _, _, _, h, h', _ => ⟨rfl, h.1.trans h'.1.symm, h.2.trans h'.2.symm⟩
  | a :: σ, b :: τ, d, d', n, n', ⟨m, h⟩, ⟨m', h'⟩, e => by
    --> ⊢ a :: σ = b :: τ ∧ d = d' ∧ n = n'
    have e1 := List.head_eq_of_cons_eq e
    --> e1 : tok n a = tok n' b
    obtain ⟨rfl, e2, e3⟩ := dec_inj h h' (List.tail_eq_of_cons_eq e)
    --> h' : Ends (d' || decide (b = Letter.o)) (n' + inc b) σ;  e : dec n (a :: σ) = dec n' (b :: σ)
    --> e2 : (d || decide (a = Letter.o)) = (d' || decide (b = Letter.o));  e3 : n + inc a = n' + inc b
    --> ⊢ a :: σ = b :: σ ∧ d = d' ∧ n = n'
    clear e h h'
    have t (n a) : tok 0 a = (tok n a).rec .e .c (fun _ => .b 0) ∧ n + inc a - (tok n a).lab.getD (n + inc a) = inc a := by
      cases a <;> refine ⟨rfl, ?_⟩
      --> m : May d a;  e1 : tok n✝ a = tok n' b
      --> e2 : (d || decide (a = Letter.o)) = (d' || decide (b = Letter.o));  e3 : n✝ + inc a = n' + inc b
      --> ⊢ n + inc Letter.e - (tok n Letter.e).lab.getD (n + inc Letter.e) = inc Letter.e
      exacts [Int.sub_self _, Int.sub_self _, add_sub_cancel_left n _, add_sub_cancel_left n _, add_sub_cancel_left n _]
    --> t : ∀ (n : ℤ) (a : Letter), tok 0 a = Lab.rec Lab.e Lab.c (fun x => Lab.b 0) (tok n a) ∧ n + inc a - (tok n a).lab.getD (n + inc a) = inc a
    obtain rfl := (by decide : ∀ a b, tok 0 a = tok 0 b → inc a = inc b → a = b) a b
      (by rw [(t n a).1, e1, (t n' b).1]) (by rw [← (t n a).2, e1, e3, (t n' b).2])
    --> m' : May d' a;  e1 : tok n a = tok n' a
    --> e2 : (d || decide (a = Letter.o)) = (d' || decide (a = Letter.o));  e3 : n + inc a = n' + inc a
    --> ⊢ a :: σ = a :: σ ∧ d = d' ∧ n = n'
    exact ⟨rfl, (by decide : ∀ a d d', May d a → May d' a → (d || a = .o) = (d' || a = .o) → d = d') a d d' m m' e2,
      add_right_cancel e3⟩

lemma dec_done {u} (h : labels u = []) : ∃ σ, Ends true 0 σ ∧ dec 0 σ = u := by
  induction u with
  --> h : labels [] = []  ⊢ ∃ σ, Ends true 0 σ ∧ dec 0 σ = []
  | nil => exact ⟨[], ⟨rfl, rfl⟩, rfl⟩
  | cons a u ih =>
    --> a : Lab;  ih : labels u = [] → ∃ σ, Ends true 0 σ ∧ dec 0 σ = u;  h : labels (a :: u) = []
    --> ⊢ ∃ σ, Ends true 0 σ ∧ dec 0 σ = a :: u
    obtain ⟨σ, h', rfl⟩ := ih (List.append_eq_nil_iff.1 h).2
    --> σ : Word;  h' : Ends true 0 σ
    --> ih : labels (dec 0 σ) = [] → ∃ σ_1, Ends true 0 σ_1 ∧ dec 0 σ_1 = dec 0 σ
    --> h : labels (a :: dec 0 σ) = []  ⊢ ∃ σ_1, Ends true 0 σ_1 ∧ dec 0 σ_1 = a :: dec 0 σ
    cases a
    --> h : labels (Lab.e :: dec 0 σ) = []  ⊢ ∃ σ_1, Ends true 0 σ_1 ∧ dec 0 σ_1 = Lab.e :: dec 0 σ
    exacts [⟨.e :: σ, ⟨by decide, h'⟩, rfl⟩, ⟨.c :: σ, ⟨by decide, h'⟩, rfl⟩, nomatch h]

lemma dec_surj {u n w} (h : labels u = n :: w) (hz : Zig n w) : ∃ σ, Ends false n σ ∧ dec n σ = u := by
  induction u generalizing n w with
  --> h : labels [] = n :: w  ⊢ ∃ σ, Ends false n σ ∧ dec n σ = []
  | nil => cases h
  | cons a u ih =>
    --> a : Lab;  ih : ∀ {n : ℤ} {w : List ℤ}, labels u = n :: w → Zig n w → ∃ σ, Ends false n σ ∧ dec n σ = u
    --> h : labels (a :: u) = n :: w  ⊢ ∃ σ, Ends false n σ ∧ dec n σ = a :: u
    suffices ∃ x, tok n x = a ∧ ∃ σ, Ends (x = .o) (n + inc x) σ ∧ dec (n + inc x) σ = u by
      --> this : ∃ x, tok n x = a ∧ ∃ σ, Ends (decide (x = Letter.o)) (n + inc x) σ ∧ dec (n + inc x) σ = u
      obtain ⟨x, rfl, σ, h, rfl⟩ := this
      --> x : Letter;  σ : Word;  h✝ : Ends (decide (x = Letter.o)) (n + inc x) σ
      --> ih : ∀ {n_1 : ℤ} {w : List ℤ}, labels (dec (n + inc x) σ) = n_1 :: w → Zig n_1 w → ∃ σ_1, Ends false n_1 σ_1 ∧ dec n_1 σ_1 = dec (n + inc x) σ
      --> h : labels (tok n x :: dec (n + inc x) σ) = n :: w
      --> ⊢ ∃ σ_1, Ends false n σ_1 ∧ dec n σ_1 = tok n x :: dec (n + inc x) σ
      exact ⟨x :: σ, ⟨nofun, by assumption⟩, rfl⟩
    cases a with
    --> h : labels (Lab.e :: u) = n :: w
    --> ⊢ ∃ x, tok n x = Lab.e ∧ ∃ σ, Ends (decide (x = Letter.o)) (n + inc x) σ ∧ dec (n + inc x) σ = u
    | e => exact ⟨.e, rfl, by simpa [inc] using ih h hz⟩
    --> h : labels (Lab.c :: u) = n :: w
    --> ⊢ ∃ x, tok n x = Lab.c ∧ ∃ σ, Ends (decide (x = Letter.o)) (n + inc x) σ ∧ dec (n + inc x) σ = u
    | c => exact ⟨.c, rfl, by simpa [inc] using ih h hz⟩
    | b k =>
      --> k : ℤ;  h : labels (Lab.b k :: u) = n :: w
      --> ⊢ ∃ x, tok n x = Lab.b k ∧ ∃ σ, Ends (decide (x = Letter.o)) (n + inc x) σ ∧ dec (n + inc x) σ = u
      obtain ⟨rfl, e⟩ := List.cons.inj h
      --> e : [].append (labels u) = w;  hz : Zig k w;  h : labels (Lab.b k :: u) = k :: w
      --> ⊢ ∃ x, tok k x = Lab.b k ∧ ∃ σ, Ends (decide (x = Letter.o)) (k + inc x) σ ∧ dec (k + inc x) σ = u
      rcases w with _ | ⟨y, w⟩
      --> e : [].append (labels u) = [];  hz : Zig k [];  h : labels (Lab.b k :: u) = [k]
      · cases hz; /-> h : labels (Lab.b 0 :: u) = [0]  ⊢ ∃ x, tok 0 x = Lab.b 0 ∧ ∃ σ, Ends (decide (x = Letter.o)) (0 + inc x) σ ∧ dec (0 + inc x) σ = u -/ exact ⟨.o, rfl, dec_done e⟩
      --> y : ℤ;  e : [].append (labels u) = y :: w;  hz : Zig k (y :: w)
      --> h : labels (Lab.b k :: u) = k :: y :: w
      · obtain ⟨rfl | rfl, hz⟩ := hz
        --> e : [].append (labels u) = (k + 1) :: w;  h : labels (Lab.b k :: u) = k :: (k + 1) :: w
        --> hz : Zig (k + 1) w
        exacts [⟨.p, rfl, ih e hz⟩, ⟨.m, rfl, by simpa [inc] using ih e hz⟩]

def Lab.sh (n : ℤ) : Lab → Lab
  | b k => b (n + k)
  | a => a

def Lab.shift (n : ℤ) : Lab ≃ Lab :=
  ⟨sh n, sh (-n), fun a => by cases a <;> simp [sh], fun a => by cases a <;> simp [sh]⟩

lemma gate_sh (z n) (t r l b : Lab) : gate z (t.sh n) (r.sh n) (l.sh n) (b.sh n) = gate z t r l b := by
  have h (a : Lab) : (a.sh n = .e ↔ a = .e) ∧ (a.sh n = .c ↔ a = .c) ∧ (a.sh n).lab = a.lab.map (n + ·) := by
    cases a <;> simp [Lab.sh, Lab.lab]
  have g (t r l b : Option ℤ) :
      two (t.map (n + ·)) (r.map (n + ·)) (l.map (n + ·)) (b.map (n + ·)) = two t r l b := by
    cases t <;> cases r <;> cases l <;> cases b <;> simp [two, add_assoc]
  simp only [gate, Gate, Blank, half, h, g]

lemma rowA_sh (z n) : ∀ σ τ (l : Lab) i j,
    rowA z (l.sh n) (dec (n + i) σ) (dec (n + j) τ) = rowA z l (dec i σ) (dec j τ)
  | [], [], l, _, _ => by cases l <;> rfl
  | [], _ :: _, _, _, _ | _ :: _, [], _, _, _ => rfl
  | t :: σ, b :: τ, l, i, j => by
    --> ⊢ rowA z (Lab.sh n l) (dec (n + i) (t :: σ)) (dec (n + j) (b :: τ)) = rowA z l (dec i (t :: σ)) (dec j (b :: τ))
    refine ((Lab.shift n).tsum_eq _).symm.trans (tsum_congr fun r => ?_)
    --> r : Lab
    --> ⊢ gate z (tok (n + i) t) ((Lab.shift n) r) (Lab.sh n l) (tok (n + j) b) * rowA z ((Lab.shift n) r) (dec (n + i + inc t) σ) (dec (n + j + inc b) τ) = gate z (tok i t) r l (tok j b) * rowA z r (dec (i + inc t) σ) (dec (j + inc b) τ)
    have e (i a) : (tok i a).sh n = tok (n + i) a := by cases a <;> rfl
    rw [← rowA_sh z n σ τ r, ← gate_sh z n _ r, e, e, add_assoc, add_assoc]
    --> ⊢ … * rowA z ((Lab.shift n) r) (dec (n + (i + inc t)) σ) (dec (n + (j + inc b)) τ) = gate z (tok (n + i) t) (Lab.sh n r) (Lab.sh n l) (tok (n + j) b) * rowA z (Lab.sh n r) (dec (n + (i + inc t)) σ) (dec (n + (j + inc b)) τ)
    rfl

/-- Necessary for a row to be completed, when the next top and bottom labels are `i` and `j`. -/
def live (dt db : Bool) (i j : ℤ) : Lab → Bool
  | .b h => dt = false ∧ i = h ∧ h ≤ j + 1 ∨ db = false ∧ h = j + 1 ∧ i ≤ h
  | .e => i ≤ j
  | .c => i ≤ j ∧ (dt = false ∨ db = false)

lemma live_back {dt db i j t r l b} (ht : May dt t) (hb : May db b) (g : Gate (tok i t) r l (tok j b))
    (h : live (dt || t = .o) (db || b = .o) (i + inc t) (j + inc b) r) : live dt db i j l := by
  have n {d a i} (h : (tok i a).lab = none) : i + inc a = i ∧ (d || a = .o) = d := by
    cases a <;> cases h <;> exact ⟨Int.add_zero _, Bool.or_false _⟩
  have s {d a i k} (m : May d a) (h : (tok i a).lab = some k) : i = k ∧ d = false ∧ -1 ≤ inc a ∧ inc a ≤ 1 := by
    cases a <;> cases h <;> exact ⟨rfl, by revert d; decide⟩
  have l1 {dt db i j h} {r : Lab} (e : r.lab = some h) :
      live dt db i j r ↔ dt = false ∧ i = h ∧ h ≤ j + 1 ∨ db = false ∧ h = j + 1 ∧ i ≤ h := by
    cases r <;> cases e; /-> g : Gate (tok i✝ t) r l (tok j✝ b);  h✝ : live (dt✝ || decide (t = Letter.o)) (db✝ || decide (b = Letter.o)) (i✝ + inc t) (j✝ + inc b) r = true  ⊢ live dt db i j (Lab.b h) = true ↔ dt = false ∧ i = h ∧ h ≤ j + 1 ∨ db = false ∧ h = j + 1 ∧ i ≤ h -/ exact decide_eq_true_iff
  have l2 (e : r.lab = none) : i + inc t ≤ j + inc b := by
    cases r <;> cases e; /-> g : Gate (tok i t) Lab.e l (tok j b);  h : live (dt || decide (t = Letter.o)) (db || decide (b = Letter.o)) (i + inc t) (j + inc b) Lab.e = true -/ exacts [of_decide_eq_true h, (of_decide_eq_true h).1]
  have l3 (e : l.lab = none) (d : dt = false ∨ db = false) (h : i ≤ j) : live dt db i j l := by
    cases l <;> cases e; /-> g : Gate (tok i t) r Lab.e (tok j b)  ⊢ live dt db i j Lab.e = true -/ exacts [decide_eq_true h, decide_eq_true ⟨h, d⟩]
  obtain ⟨T, rfl, rfl, B⟩ | g := g
  --> T : tok i t = Lab.e
  --> h : live (dt || decide (t = Letter.o)) (db || decide (b = Letter.o)) (i + inc t) (j + inc b) Lab.e = true
  --> l2 : Lab.e.lab = none → i + inc t ≤ j + inc b;  B : tok j b = Lab.e
  --> l3 : Lab.e.lab = none → dt = false ∨ db = false → i ≤ j → live dt db i j Lab.e = true
  --> ⊢ live dt db i j Lab.e = true
  · simpa only [n (congrArg Lab.lab T), n (congrArg Lab.lab B), (n (d := dt) (congrArg Lab.lab T)).1,
      (n (d := dt) (congrArg Lab.lab B)).1] using h
  --> g : two (tok i t).lab r.lab l.lab (tok j b).lab = true
  have n' {a i} (h) := (@n dt a i h).1
  --> n' : ∀ {a : Letter} {i : ℤ}, (tok i a).lab = none → i + inc a = i
  obtain ⟨a, e | e | e | e | e | e⟩ := two_cases g <;> obtain ⟨T, R, L, B⟩ := e
  --> a : ℤ;  T : (tok i t).lab = some a;  R : r.lab = some (a + 1);  L : l.lab = none
  --> B : (tok j b).lab = none
  · have T := s ht T; have := n' B; have := (l1 R).1 h; /-> T : i = a ∧ dt = false ∧ -1 ≤ inc t ∧ inc t ≤ 1;  this✝ : j + inc b = j;  this : (dt || decide (t = Letter.o)) = false ∧ i + inc t = a + 1 ∧ a + 1 ≤ j + inc b + 1 ∨ (db || decide (b = Letter.o)) = false ∧ a + 1 = j + inc b + 1 ∧ i + inc t ≤ a + 1 -/ exact l3 L (.inl T.2.1) (by omega)
  --> a : ℤ;  T : (tok i t).lab = none;  R : r.lab = none;  L : l.lab = some (a + 1)
  --> B : (tok j b).lab = some a
  · have B := s hb B; have := n' T; have := l2 R; /-> B : j = a ∧ db = false ∧ -1 ≤ inc b ∧ inc b ≤ 1;  this✝ : i + inc t = i;  this : i + inc t ≤ j + inc b -/ exact (l1 L).2 (.inr ⟨B.2.1, by rw [B.1], by omega⟩)
  --> a : ℤ;  T : (tok i t).lab = some a;  R : r.lab = none;  L : l.lab = some a;  B : (tok j b).lab = none
  · have T := s ht T; have := n' B; have := l2 R; /-> T : i = a ∧ dt = false ∧ -1 ≤ inc t ∧ inc t ≤ 1;  this✝ : j + inc b = j;  this : i + inc t ≤ j + inc b -/ exact (l1 L).2 (.inl ⟨T.2.1, T.1, by omega⟩)
  --> a : ℤ;  T : (tok i t).lab = some a;  R : r.lab = none;  L : l.lab = none;  B : (tok j b).lab = some a
  · exact l3 L (.inl (s ht T).2.1) ((s ht T).1.trans (s hb B).1.symm).le
  --> a : ℤ;  T : (tok i t).lab = none;  R : r.lab = some a;  L : l.lab = some a;  B : (tok j b).lab = none
  · rwa [l1 R, n' T, n' B, (n T).2, (n B).2, ← l1 L] at h
  --> a : ℤ;  T : (tok i t).lab = none;  R : r.lab = some a;  L : l.lab = none;  B : (tok j b).lab = some a
  · have B := s hb B; have := n' T; have := (l1 R).1 h; /-> B : j = a ∧ db = false ∧ -1 ≤ inc b ∧ inc b ≤ 1;  this✝ : i + inc t = i;  this : (dt || decide (t = Letter.o)) = false ∧ i + inc t = a ∧ a ≤ j + inc b + 1 ∨ (db || decide (b = Letter.o)) = false ∧ a = j + inc b + 1 ∧ i + inc t ≤ a -/ exact l3 L (.inr B.2.1) (by omega)

lemma rowA_live {z n} : ∀ {σ τ dt db i j l}, Ends dt (n + i) σ → Ends db (n + j) τ →
    rowA z l (dec i σ) (dec j τ) ≠ 0 → live dt db i j l
  | [], [], _, _, _, _, _, ⟨_, _⟩, ⟨_, _⟩, h => by simp [(ite_ne_right_iff.1 h).1, live]; /-> ⊢ x✝² ≤ x✝¹ -/ omega
  | [], _ :: _, _, _, _, _, _, _, _, h | _ :: _, [], _, _, _, _, _, _, _, h => (h rfl).elim
  | t :: σ, b :: τ, _, _, _, _, _, ⟨m1, h1⟩, ⟨m2, h2⟩, h => by
    --> ⊢ live x✝⁴ x✝³ x✝² x✝¹ x✝ = true
    obtain ⟨r, g, h⟩ := rowA_cons h
    --> r : Lab;  g : Gate (tok x✝² t) r x✝ (tok x✝¹ b)
    --> h : rowA z r (dec (x✝² + inc t) σ) (dec (x✝¹ + inc b) τ) ≠ 0
    rw [add_assoc] at h1 h2
    --> h1 : Ends (x✝⁴ || decide (t = Letter.o)) (n + (x✝² + inc t)) σ
    --> h2 : Ends (x✝³ || decide (b = Letter.o)) (n + (x✝¹ + inc b)) τ
    exact live_back m1 m2 g (rowA_live h1 h2 h)

/-! The meaning of the transducer's states, relative to the next top label. -/

section
open Gap.St

def doneT : St → Bool
  | R0p | Rcp | R0r | Rd | Rl | Rm => true
  | _ => false

def doneB : St → Bool
  | M0r | Mcr | R0r | Lr | Pr | Ur => true
  | _ => false

def horiz : St → Lab
  | Dd | Dl | Dm => .b 2
  | Rd | Rl | Rm => .b 1
  | x => if x.empty then .e else if x.contact then .c else .b 0

def nextB : St → ℤ
  | D0p | Dcp => 2
  | M0r | Mcr | R0p | Rcp | Dd | Dl | Dm | Lu | Pu | Uu => 1
  | Lm | Pd | Pl | Pm | Um => -1
  | _ => 0

end

set_option synthInstance.maxSize 2000 in
lemma edges_sound : ∀ (x : St) t b y, (t, b, y) ∈ x.edges →
    (doneT y = (doneT x || t = .o) ∧ doneB y = (doneB x || b = .o) ∧
      inc t + nextB y = nextB x + inc b ∧ May (doneB x) b) ∧
    Gate (tok 0 t) ((horiz y).sh (inc t)) (horiz x) (tok (nextB x) b) ∧
    (Blank (tok 0 t) ((horiz y).sh (inc t)) (horiz x) (tok (nextB x) b) ↔ x.empty ∧ t = .e ∧ b = .e) ∧
    (tok 0 t = .c ↔ t = .c) ∧ ((horiz y).sh (inc t) = .c ↔ y.contact) := by
  have this (P : St → Letter → Letter → St → Prop) [∀ x t b y, Decidable (P x t b y)]
      (h : St.all.all fun x => x.edges.all fun k => match k with | (t, b, y) => P x t b y) :
      ∀ x t b y, (t, b, y) ∈ x.edges → P x t b y := fun x _ _ _ m =>
    of_decide_eq_true (List.all_eq_true.1 (List.all_eq_true.1 h x (Finset.mem_univ x)) _ m)
  refine this _ ?_
  --> ⊢ (St.all.all fun x => x.edges.all fun k => match k with | (t, b, y) => decide (… ∧ …)) = true
  decide +kernel

/-- The right edges that a gate allows, given the top, left and bottom ones. -/
noncomputable def cands (t l b : Lab) : List Lab :=
  match t.lab, l.lab, b.lab with
  | none, none, none => if t = .e ∧ l = .e ∧ b = .e then [.e] else []
  | some t, none, none => [.b (t + 1)]
  | none, some l, none | none, none, some l => [.b l]
  | none, some l, some b => if l = b + 1 then [.e, .c] else []
  | some t, some l, none | some t, none, some l => if t = l then [.e, .c] else []
  | some _, some _, some _ => []

lemma gate_cands {t r l b} (g : Gate t r l b) : r ∈ cands t l b := by
  obtain ⟨rfl, rfl, rfl, rfl⟩ | g := g
  --> ⊢ Lab.e ∈ cands Lab.e Lab.e Lab.e
  · exact .head _
  --> g : two t.lab r.lab l.lab b.lab = true
  obtain ⟨a, e | e | e | e | e | e⟩ := two_cases g <;> obtain ⟨T, R, L, B⟩ := e <;>
    simp only [cands, T, L, B, if_true] <;> cases r <;> cases R <;> repeat constructor

lemma cands_nodup (t l b) : (cands t l b).Nodup := by
  have (p) [Decidable p] {w : List Lab} (h : w.Nodup) : (if p then w else []).Nodup := by split; /-> h✝ : p  ⊢ w.Nodup -/ exacts [h, .nil]
  unfold cands
  cases t.lab <;> cases l.lab <;> cases b.lab <;> first | exact this _ (by decide) | exact List.nodup_singleton _ | exact .nil

noncomputable def abc : List Letter := [.c, .e, .m, .o, .p]

lemma edges_eq : ∀ x : St, x.edges.map (fun (t, b, y) => ⟨t, b, (horiz y).sh (inc t)⟩) =
    (abc.filter (May (doneT x))).sigma fun t => (abc.filter (May (doneB x))).sigma fun b =>
      (cands (tok 0 t) (horiz x) (tok (nextB x) b)).filter
        (live (doneT x || t = .o) (doneB x || b = .o) (inc t) (nextB x + inc b)) := by
  decide +kernel

lemma edges_nodup (x : St) :
    (x.edges.map fun (t, b, y) => (⟨t, b, (horiz y).sh (inc t)⟩ : Σ _ _ : Letter, Lab)).Nodup := by
  have n (p) : (abc.filter p).Nodup := .filter p (by decide)
  rw [edges_eq]
  --> ⊢ ((List.filter (fun b => decide (May (doneT x) b)) abc).sigma fun t => (List.filter (fun b => decide (May (doneB x) b)) abc).sigma fun b => List.filter (live (doneT x || decide (t = Letter.o)) (doneB x || decide (b = Letter.o)) (inc t) (nextB x + inc b)) (cands (tok 0 t) (horiz x) (tok (nextB x) b))).Nodup
  exact (n _).sigma fun _ => (n _).sigma fun _ => (cands_nodup ..).filter _

lemma edges_inj {x : St} {t b y y'} (h : (t, b, y) ∈ x.edges) (h' : (t, b, y') ∈ x.edges)
    (e : (horiz y).sh (inc t) = (horiz y').sh (inc t)) : y = y' :=
  congrArg (·.2.2) (List.inj_on_of_nodup_map (edges_nodup x) h h' (by simp only [e]))

lemma edges_complete {x : St} {t b r} (ht : May (doneT x) t) (hb : May (doneB x) b)
    (g : Gate (tok 0 t) r (horiz x) (tok (nextB x) b))
    (l : live (doneT x || t = .o) (doneB x || b = .o) (inc t) (nextB x + inc b) r) :
    ∃ y, (t, b, y) ∈ x.edges ∧ (horiz y).sh (inc t) = r := by
  have m {d a} (h : May d a) : a ∈ abc.filter (May d) := List.mem_filter.2 ⟨by cases a <;> decide, decide_eq_true h⟩
  obtain ⟨⟨_, _, y⟩, m, ⟨⟩⟩ := List.mem_map.1 ((congrArg (⟨t, b, r⟩ ∈ ·) (edges_eq x)).mpr
    (List.mem_sigma.2 ⟨m ht, List.mem_sigma.2 ⟨m hb, List.mem_filter.2 ⟨gate_cands g, l⟩⟩⟩))
  --> y : St;  m : (t, b, y) ∈ x.edges
  --> g : Gate (tok 0 t) (Lab.sh (inc t) (horiz y)) (horiz x) (tok (nextB x) b)
  --> l : live (doneT x || decide (t = Letter.o)) (doneB x || decide (b = Letter.o)) (inc t) (nextB x + inc b) (Lab.sh (inc t) (horiz y)) = true
  --> ⊢ ∃ y_1, (t, b, y_1) ∈ x.edges ∧ Lab.sh (inc t) (horiz y_1) = Lab.sh (inc t) (horiz y)
  exact ⟨y, m, rfl⟩

noncomputable def kerB (z : ℝ) : St → Word → Word → ℝ≥0∞
  | x, [], [] => if x = .R0r then 1 else 0
  | x, t :: σ, b :: τ => ∑' y, if (t, b, y) ∈ x.edges then .ofReal (Gap.wt z x t b y) * kerB z y σ τ else 0
  | _, _, _ => 0

variable {z : ℝ}

lemma kerB_ends : ∀ {σ τ x n}, Ends (doneT x) n σ → kerB z x σ τ ≠ 0 → Ends (doneB x) (n + nextB x) τ
  | [], [], _, _, ⟨_, e⟩, h => by rw [(ite_ne_right_iff.1 h).1, e]; /-> ⊢ Ends (doneB St.R0r) (0 + nextB St.R0r) [] -/ exact ⟨rfl, rfl⟩
  | [], _ :: _, _, _, _, h | _ :: _, [], _, _, _, h => (h rfl).elim
  | t :: σ, b :: τ, x, n, ⟨_, v⟩, h => by
    --> ⊢ Ends (doneB x) (n + nextB x) (b :: τ)
    obtain ⟨y, h⟩ := not_forall.1 (mt ENNReal.tsum_eq_zero.2 h)
    --> y : St
    --> h : ¬(if (t, b, y) ∈ x.edges then ENNReal.ofReal (Gap.wt z x t b y) * kerB z y σ τ else 0) = 0
    obtain ⟨m, h⟩ := ite_ne_right_iff.1 h
    --> m : (t, b, y) ∈ x.edges;  h : ENNReal.ofReal (Gap.wt z x t b y) * kerB z y σ τ ≠ 0
    obtain ⟨h1, h2, h3, h4⟩ := (edges_sound _ _ _ _ m).1
    --> h1 : doneT y = (doneT x || decide (t = Letter.o));  h2 : doneB y = (doneB x || decide (b = Letter.o))
    --> h3 : inc t + nextB y = nextB x + inc b;  h4 : May (doneB x) b
    refine ⟨h4, ?_⟩
    --> ⊢ Ends (doneB x || decide (b = Letter.o)) (n + nextB x + inc b) τ
    rw [← h2, add_assoc, ← h3, ← add_assoc]
    --> ⊢ Ends (doneB y) (n + inc t + nextB y) τ
    exact kerB_ends (h1 ▸ v) (right_ne_zero_of_mul h)

lemma kerB_eq : ∀ {σ τ x n}, Ends (doneT x) n σ → Ends (doneB x) (n + nextB x) τ →
    rowA (.ofReal z) (horiz x) (dec 0 σ) (dec (nextB x) τ) = kerB z x σ τ
  | [], [], x, _, ⟨h1, _⟩, ⟨h2, _⟩ =>
    if_congr ((by decide : ∀ x, doneT x → doneB x → (horiz x = .e ↔ x = .R0r)) x h1 h2) rfl rfl
  | [], _ :: _, _, _, _, _ | _ :: _, [], _, _, _, _ => rfl
  | t :: σ, b :: τ, x, n, ⟨m1, v1⟩, ⟨m2, v2⟩ => by
    --> ⊢ rowA (ENNReal.ofReal z) (horiz x) (dec 0 (t :: σ)) (dec (nextB x) (b :: τ)) = kerB z x (t :: σ) (b :: τ)
    rw [add_assoc] at v2
    --> v2 : Ends (doneB x || decide (b = Letter.o)) (n + (nextB x + inc b)) τ
    have key (y) (m : (t, b, y) ∈ x.edges) :
        gate (.ofReal z) (tok 0 t) ((horiz y).sh (inc t)) (horiz x) (tok (nextB x) b) *
          rowA (.ofReal z) ((horiz y).sh (inc t)) (dec (inc t) σ) (dec (nextB x + inc b) τ) =
        .ofReal (Gap.wt z x t b y) * kerB z y σ τ := by
      obtain ⟨⟨h1, h2, h3, -⟩, h4, h5, h6, h7⟩ := edges_sound _ _ _ _ m
      --> h1 : doneT y = (doneT x || decide (t = Letter.o));  h2 : doneB y = (doneB x || decide (b = Letter.o))
      --> h3 : inc t + nextB y = nextB x + inc b
      --> h4 : Gate (tok 0 t) (Lab.sh (inc t) (horiz y)) (horiz x) (tok (nextB x) b)
      --> h5 : Blank (tok 0 t) (Lab.sh (inc t) (horiz y)) (horiz x) (tok (nextB x) b) ↔ x.empty = true ∧ t = Letter.e ∧ b = Letter.e
      --> h6 : tok 0 t = Lab.c ↔ t = Letter.c;  h7 : Lab.sh (inc t) (horiz y) = Lab.c ↔ y.contact = true
      rw [← kerB_eq (σ := σ) (h1 ▸ v1) (by rwa [add_assoc, h2, h3]), ← rowA_sh _ (inc t) _ _ (horiz y),
        h3, add_zero, gate, if_pos h4, if_congr h5 rfl rfl]
      --> ⊢ (if x.empty = true ∧ t = Letter.e ∧ b = Letter.e then 1 else ENNReal.ofReal z * half (tok 0 t) * half (Lab.sh (inc t) (horiz y))) * … = ENNReal.ofReal (Gap.wt z x t b y) * rowA (ENNReal.ofReal z) (Lab.sh (inc t) (horiz y)) (dec (inc t) σ) (dec (nextB x + inc b) τ)
      simp only [half, h6, h7, Gap.wt]
      --> ⊢ (if … then 1 else (ENNReal.ofReal z * if t = Letter.c then 2⁻¹ else 1) * if y.contact = true then 2⁻¹ else 1) * … = ENNReal.ofReal (if x.empty = true ∧ t = Letter.e ∧ b = Letter.e then 1 else (z * if t = Letter.c then 1 / 2 else 1) * if y.contact = true then 1 / 2 else 1) * …
      split_ifs <;> simp [ENNReal.ofReal_mul', ENNReal.ofReal_inv_of_pos]
    rw [dec, dec, zero_add, rowA, kerB]
    --> ⊢ ∑' (r : Lab), gate (ENNReal.ofReal z) (tok 0 t) r (horiz x) (tok (nextB x) b) * rowA (ENNReal.ofReal z) r (dec (inc t) σ) (dec (nextB x + inc b) τ) = ∑' (y : St), if (t, b, y) ∈ x.edges then ENNReal.ofReal (Gap.wt z x t b y) * kerB z y σ τ else 0
    refine tsum_eq_tsum_of_ne_zero_bij (fun y => (horiz y).sh (inc t)) ?_ (fun r h => ?_) ?_
    --> ⊢ Function.Injective fun y => Lab.sh (inc t) (horiz ↑y)
    · rintro ⟨y, h⟩ ⟨y', h'⟩ e
      --> y : St
      --> h : y ∈ Function.support fun y => if (t, b, y) ∈ x.edges then ENNReal.ofReal (Gap.wt z x t b y) * kerB z y σ τ else 0
      --> y' : St
      --> h' : y' ∈ Function.support fun y => if (t, b, y) ∈ x.edges then ENNReal.ofReal (Gap.wt z x t b y) * kerB z y σ τ else 0
      --> e : (fun y => Lab.sh (inc t) (horiz ↑y)) ⟨y, h⟩ = (fun y => Lab.sh (inc t) (horiz ↑y)) ⟨y', h'⟩
      --> ⊢ ⟨y, h⟩ = ⟨y', h'⟩
      exact Subtype.ext (edges_inj (ite_ne_right_iff.1 h).1 (ite_ne_right_iff.1 h').1 e)
    --> r : Lab
    --> h : r ∈ Function.support fun r => gate (ENNReal.ofReal z) (tok 0 t) r (horiz x) (tok (nextB x) b) * rowA (ENNReal.ofReal z) r (dec (inc t) σ) (dec (nextB x + inc b) τ)
    --> ⊢ r ∈ Set.range fun y => Lab.sh (inc t) (horiz ↑y)
    · have g := (ite_ne_right_iff.1 (left_ne_zero_of_mul h)).1
      --> g : Gate (tok 0 t) r (horiz x) (tok (nextB x) b)
      obtain ⟨y, m, rfl⟩ := edges_complete m1 m2 g (rowA_live v1 v2 (right_ne_zero_of_mul h))
      --> y : St;  m : (t, b, y) ∈ x.edges;  h : Lab.sh (inc t) (horiz y) ∈ …
      --> g : Gate (tok 0 t) (Lab.sh (inc t) (horiz y)) (horiz x) (tok (nextB x) b)
      --> ⊢ Lab.sh (inc t) (horiz y) ∈ Set.range fun y => Lab.sh (inc t) (horiz ↑y)
      exact ⟨⟨y, ite_ne_right_iff.2 ⟨m, key y m ▸ h⟩⟩, rfl⟩
    --> ⊢ ∀ (x_1 : ↑(Function.support fun y => …)), gate (ENNReal.ofReal z) (tok 0 t) (Lab.sh (inc t) (horiz ↑x_1)) (horiz x) (tok (nextB x) b) * rowA (ENNReal.ofReal z) (Lab.sh (inc t) (horiz ↑x_1)) (dec (inc t) σ) (dec (nextB x + inc b) τ) = if (t, b, ↑x_1) ∈ x.edges then ENNReal.ofReal (Gap.wt z x t b ↑x_1) * kerB z (↑x_1) σ τ else 0
    · rintro ⟨y, h⟩
      --> y : St
      --> h : y ∈ Function.support fun y => if (t, b, y) ∈ x.edges then ENNReal.ofReal (Gap.wt z x t b y) * kerB z y σ τ else 0
      --> ⊢ gate (ENNReal.ofReal z) (tok 0 t) (Lab.sh (inc t) (horiz ↑⟨y, h⟩)) (horiz x) (tok (nextB x) b) * rowA (ENNReal.ofReal z) (Lab.sh (inc t) (horiz ↑⟨y, h⟩)) (dec (inc t) σ) (dec (nextB x + inc b) τ) = if (t, b, ↑⟨y, h⟩) ∈ x.edges then ENNReal.ofReal (Gap.wt z x t b ↑⟨y, h⟩) * kerB z (↑⟨y, h⟩) σ τ else 0
      have m := (ite_ne_right_iff.1 h).1
      --> m : (t, b, y) ∈ x.edges
      exact (key y m).trans (if_pos m).symm

lemma gapWt_nonneg (hz : 0 ≤ z) (x t b y) : 0 ≤ Gap.wt z x t b y := by unfold Gap.wt; positivity

lemma gapRun_nonneg (hz : 0 ≤ z) (σ x) {f : Word → ℝ} (hf : ∀ τ, 0 ≤ f τ) : 0 ≤ Gap.run z x f σ := by
  induction σ generalizing x f with
  --> ⊢ 0 ≤ Gap.run z x f []
  | nil => exact ite_nonneg (hf _) le_rfl
  | cons t σ ih =>
    --> t : Letter;  σ : List Letter
    --> ih : ∀ (x : St) {f : Word → ℝ}, (∀ (τ : Word), 0 ≤ f τ) → 0 ≤ Gap.run z x f σ
    --> ⊢ 0 ≤ Gap.run z x f (t :: σ)
    exact List.sum_nonneg (List.forall_mem_map.2 fun k _ =>
      ite_nonneg (mul_nonneg (gapWt_nonneg hz ..) (ih _ fun _ => hf _)) le_rfl)

lemma run_kerB (hz : 0 ≤ z) (σ x) {f : Word → ℝ} (hf : ∀ τ, 0 ≤ f τ) :
    .ofReal (Gap.run z x f σ) = ∑' τ, kerB z x σ τ * .ofReal (f τ) := by
  induction σ generalizing x f with
  --> ⊢ ENNReal.ofReal (Gap.run z x f []) = ∑' (τ : Word), kerB z x [] τ * ENNReal.ofReal (f τ)
  | nil => rw [tsum_list]; /-> ⊢ ENNReal.ofReal (Gap.run z x f []) = kerB z x [] [] * ENNReal.ofReal (f []) + ∑' (a : Letter) (l : List Letter), kerB z x [] (a :: l) * ENNReal.ofReal (f (a :: l)) -/ simp [Gap.run, kerB, apply_ite ENNReal.ofReal]
  | cons t σ ih =>
    --> t : Letter;  σ : List Letter
    --> ih : ∀ (x : St) {f : Word → ℝ}, (∀ (τ : Word), 0 ≤ f τ) → ENNReal.ofReal (Gap.run z x f σ) = ∑' (τ : Word), kerB z x σ τ * ENNReal.ofReal (f τ)
    --> ⊢ ENNReal.ofReal (Gap.run z x f (t :: σ)) = ∑' (τ : Word), kerB z x (t :: σ) τ * ENNReal.ofReal (f τ)
    rw [tsum_list, Gap.run, ← List.sum_toFinset _ (edges_nodup x).of_map, ENNReal.ofReal_sum_of_nonneg fun k _ =>
      ite_nonneg (mul_nonneg (gapWt_nonneg hz ..) (gapRun_nonneg hz _ _ fun _ => hf _)) le_rfl,
      ← Finset.sum_ite_mem_eq, Fintype.sum_prod_type, Fintype.sum_eq_single t (by simp +contextual),
      Fintype.sum_prod_type, tsum_fintype]
    --> ⊢ (∑ x_1, ∑ y, if (t, x_1, y) ∈ x.edges.toFinset then ENNReal.ofReal (if (t, x_1, y).1 = t then Gap.wt z x t (t, x_1, y).2.1 (t, x_1, y).2.2 * Gap.run z (t, x_1, y).2.2 (fun x => f ((t, x_1, y).2.1 :: x)) σ else 0) else 0) = kerB z x (t :: σ) [] * ENNReal.ofReal (f []) + ∑ b, ∑' (l : List Letter), kerB z x (t :: σ) (b :: l) * ENNReal.ofReal (f (b :: l))
    simp only [kerB, zero_mul, zero_add, ← ENNReal.tsum_mul_right]
    --> ⊢ (∑ x_1, ∑ x_2, if (t, x_1, x_2) ∈ x.edges.toFinset then ENNReal.ofReal (if True then Gap.wt z x t x_1 x_2 * Gap.run z x_2 (fun x => f (x_1 :: x)) σ else 0) else 0) = ∑ x_1, ∑' (l : List Letter) (i : St), (if (t, x_1, i) ∈ x.edges then ENNReal.ofReal (Gap.wt z x t x_1 i) * kerB z i σ l else 0) * ENNReal.ofReal (f (x_1 :: l))
    refine Finset.sum_congr rfl fun b _ => ?_
    --> b : Letter;  x✝ : b ∈ Finset.univ
    --> ⊢ (∑ x_1, if (t, b, x_1) ∈ x.edges.toFinset then ENNReal.ofReal (if True then Gap.wt z x t b x_1 * Gap.run z x_1 (fun x => f (b :: x)) σ else 0) else 0) = ∑' (l : List Letter) (i : St), (if (t, b, i) ∈ x.edges then ENNReal.ofReal (Gap.wt z x t b i) * kerB z i σ l else 0) * ENNReal.ofReal (f (b :: l))
    rw [ENNReal.tsum_comm, tsum_fintype]
    --> ⊢ … = ∑ b_1, ∑' (a : List Letter), (if (t, b, b_1) ∈ x.edges then ENNReal.ofReal (Gap.wt z x t b b_1) * kerB z b_1 σ a else 0) * ENNReal.ofReal (f (b :: a))
    refine Finset.sum_congr rfl fun y _ => ?_
    --> y : St;  x✝ : y ∈ Finset.univ
    --> ⊢ (if (t, b, y) ∈ x.edges.toFinset then ENNReal.ofReal (if True then Gap.wt z x t b y * Gap.run z y (fun x => f (b :: x)) σ else 0) else 0) = ∑' (a : List Letter), (if (t, b, y) ∈ x.edges then ENNReal.ofReal (Gap.wt z x t b y) * kerB z y σ a else 0) * ENNReal.ofReal (f (b :: a))
    by_cases h : (t, b, y) ∈ x.edges <;>
      simp [h, ENNReal.ofReal_mul (gapWt_nonneg hz ..), ih y fun τ => hf (b :: τ), mul_assoc, ENNReal.tsum_mul_left]

lemma trim_single {σ : Word} (h : Ends false 0 σ) :
    Gap.trim σ = [.o] ↔ .c ∉ dec 0 σ ∧ (labels (dec 0 σ)).length = 1 := by
  have h1 (σ : Word) (n) : .c ∉ dec n σ ∧ labels (dec n σ) = [] ↔ ∀ a ∈ σ, a = .e := by
    induction σ generalizing n with
    --> h : Ends false 0 σ  ⊢ Lab.c ∉ dec n [] ∧ labels (dec n []) = [] ↔ ∀ a ∈ [], a = Letter.e
    | nil => simp [dec, labels]
    --> a : Letter;  σ : List Letter
    --> ih : ∀ (n : ℤ), Lab.c ∉ dec n σ ∧ labels (dec n σ) = [] ↔ ∀ a ∈ σ, a = Letter.e
    --> ⊢ Lab.c ∉ dec n (a :: σ) ∧ labels (dec n (a :: σ)) = [] ↔ ∀ a_1 ∈ a :: σ, a_1 = Letter.e
    | cons a σ ih => cases a <;> simp [dec, labels, tok, Lab.lab, ih]
  have h2 (σ : Word) (n) (h : Ends false n σ) : ¬∀ a ∈ σ, a = .e := by
    induction σ generalizing n with
    --> h : Ends false n []  ⊢ ¬∀ a ∈ [], a = Letter.e
    | nil => cases h.1
    --> a : Letter;  σ : List Letter;  ih : ∀ (n : ℤ), Ends false n σ → ¬∀ a ∈ σ, a = Letter.e
    --> h : Ends false n (a :: σ)  ⊢ ¬∀ a_1 ∈ a :: σ, a_1 = Letter.e
    | cons a σ ih => rw [List.forall_mem_cons]; rintro ⟨rfl, g⟩; /-> g : ∀ x ∈ σ, x = Letter.e;  h : Ends false n (Letter.e :: σ)  ⊢ False -/ exact ih _ h.2 g
  have h3 (a : Letter) (σ : Word) (h : a ≠ .e) : Gap.trim (a :: σ) = a :: σ.rdropWhile (· = .e) := by
    simp +contextual [Gap.trim, h, List.rdropWhile, List.dropWhile_append]
  induction σ with
  --> h : Ends false 0 []  ⊢ Gap.trim [] = [Letter.o] ↔ Lab.c ∉ dec 0 [] ∧ (labels (dec 0 [])).length = 1
  | nil => cases h.1
  | cons a σ ih =>
    --> a : Letter;  σ : List Letter
    --> ih : Ends false 0 σ → (Gap.trim σ = [Letter.o] ↔ Lab.c ∉ dec 0 σ ∧ (labels (dec 0 σ)).length = 1)
    --> h : Ends false 0 (a :: σ)
    --> ⊢ Gap.trim (a :: σ) = [Letter.o] ↔ Lab.c ∉ dec 0 (a :: σ) ∧ (labels (dec 0 (a :: σ))).length = 1
    cases a
    --> h : Ends false 0 (Letter.e :: σ)
    --> ⊢ Gap.trim (Letter.e :: σ) = [Letter.o] ↔ Lab.c ∉ dec 0 (Letter.e :: σ) ∧ (labels (dec 0 (Letter.e :: σ))).length = 1
    · simpa [Gap.trim, dec, tok, inc, labels, Lab.lab] using ih h.2
    case o => simp [h3, dec, tok, labels, Lab.lab, h1]
    --> h : Ends false 0 (Letter.c :: σ)
    --> ⊢ Gap.trim (Letter.c :: σ) = [Letter.o] ↔ Lab.c ∉ dec 0 (Letter.c :: σ) ∧ (labels (dec 0 (Letter.c :: σ))).length = 1
    all_goals simp [h3, dec, tok, labels, Lab.lab, h1, h2 σ _ h.2]

lemma iter_nonneg (hz : 0 ≤ z) (k σ) : 0 ≤ (Gap.rowOp z)^[k] (Gap.delta [.o]) σ := by
  induction k generalizing σ with
  --> ⊢ 0 ≤ (Gap.rowOp z)^[0] (Gap.delta [Letter.o]) σ
  | zero => exact ite_nonneg zero_le_one le_rfl
  --> ih : ∀ (σ : Word), 0 ≤ (Gap.rowOp z)^[k] (Gap.delta [Letter.o]) σ
  --> ⊢ 0 ≤ (Gap.rowOp z)^[k + 1] (Gap.delta [Letter.o]) σ
  | succ k ih => rw [Function.iterate_succ_apply']; /-> ⊢ 0 ≤ Gap.rowOp z ((Gap.rowOp z)^[k] (Gap.delta [Letter.o])) σ -/ exact mul_nonneg zero_le_two (gapRun_nonneg hz _ _ ih)

lemma iter_retA (hz : 0 ≤ z) (k) {σ} (v : Ends false 0 σ) (h : Rw (labels (dec 0 σ)) [0]) :
    retA (.ofReal z) k (dec 0 σ) = .ofReal ((Gap.rowOp z)^[k] (Gap.delta [.o]) σ) := by
  induction k generalizing σ with
  --> ⊢ retA (ENNReal.ofReal z) 0 (dec 0 σ) = ENNReal.ofReal ((Gap.rowOp z)^[0] (Gap.delta [Letter.o]) σ)
  | zero => simp [retA, Gap.delta, trim_single v, apply_ite ENNReal.ofReal]
  | succ k ih =>
    --> ih : ∀ {σ : Word}, Ends false 0 σ → Rw (labels (dec 0 σ)) [0] → retA (ENNReal.ofReal z) k (dec 0 σ) = ENNReal.ofReal ((Gap.rowOp z)^[k] (Gap.delta [Letter.o]) σ)
    --> ⊢ retA (ENNReal.ofReal z) (k + 1) (dec 0 σ) = ENNReal.ofReal ((Gap.rowOp z)^[k + 1] (Gap.delta [Letter.o]) σ)
    rw [Function.iterate_succ_apply', Gap.rowOp, ENNReal.ofReal_mul zero_le_two,
      run_kerB hz _ _ (iter_nonneg hz k), retA, ENNReal.ofReal_ofNat]
    --> ⊢ 2 * ∑' (u : List Lab), rowA (ENNReal.ofReal z) Lab.e (dec 0 σ) u * retA (ENNReal.ofReal z) k u = 2 * ∑' (τ : Word), kerB z St.L0l σ τ * ENNReal.ofReal ((Gap.rowOp z)^[k] (Gap.delta [Letter.o]) τ)
    have key {τ} (v' : Ends false 0 τ) : rowA (.ofReal z) .e (dec 0 σ) (dec 0 τ) * retA (.ofReal z) k (dec 0 τ) =
        kerB z .L0l σ τ * .ofReal ((Gap.rowOp z)^[k] (Gap.delta [.o]) τ) := by
      rw [← show rowA _ .e _ (dec 0 τ) = _ from kerB_eq (x := .L0l) v v']
      --> ⊢ … = rowA (ENNReal.ofReal z) Lab.e (dec 0 σ) (dec 0 τ) * …
      by_cases h0 : rowA (.ofReal z) .e (dec 0 σ) (dec 0 τ) = 0
      --> h0 : rowA (ENNReal.ofReal z) Lab.e (dec 0 σ) (dec 0 τ) = 0
      · simp [h0]
      --> h0 : ¬rowA (ENNReal.ofReal z) Lab.e (dec 0 σ) (dec 0 τ) = 0
      · rw [ih v' ((rowA_rw h0).trans h)]
    have val {τ c} (h : kerB z .L0l σ τ * c ≠ 0) : Ends false 0 τ :=
      kerB_ends (x := .L0l) v (left_ne_zero_of_mul h)
    congr 1
    --> ⊢ ∑' (u : List Lab), rowA (ENNReal.ofReal z) Lab.e (dec 0 σ) u * retA (ENNReal.ofReal z) k u = ∑' (τ : Word), kerB z St.L0l σ τ * ENNReal.ofReal ((Gap.rowOp z)^[k] (Gap.delta [Letter.o]) τ)
    refine tsum_eq_tsum_of_ne_zero_bij (fun τ => dec 0 τ)
      (fun τ τ' e => Subtype.ext (dec_inj (val τ.2) (val τ'.2) e).1) (fun u hu => ?_) fun τ => key (val τ.2)
    --> u : List Lab
    --> hu : u ∈ Function.support fun u => rowA (ENNReal.ofReal z) Lab.e (dec 0 σ) u * retA (ENNReal.ofReal z) k u
    --> ⊢ u ∈ Set.range fun τ => dec 0 ↑τ
    have h1 : Rw (labels u) [0] := (rowA_rw (left_ne_zero_of_mul hu)).trans h
    obtain ⟨w, e, hw⟩ := (retA_rw (right_ne_zero_of_mul hu) h1).zig h1
    --> w : List ℤ;  e : labels u = 0 :: w;  hw : Zig 0 w
    obtain ⟨τ, v', rfl⟩ := dec_surj e hw
    --> τ : Word;  v' : Ends false 0 τ
    --> hu : dec 0 τ ∈ Function.support fun u => rowA (ENNReal.ofReal z) Lab.e (dec 0 σ) u * retA (ENNReal.ofReal z) k u
    --> h1 : Rw (labels (dec 0 τ)) [0];  e : labels (dec 0 τ) = 0 :: w
    --> ⊢ dec 0 τ ∈ Set.range fun τ => dec 0 ↑τ
    exact ⟨⟨τ, (key v').symm.trans_ne hu⟩, rfl⟩

theorem ret_retA (hz : 0 ≤ z) (k n) :
    .ofReal (Gap.ret z k n) = retA (.ofReal z) k (List.replicate n Lab.e ++ Lab.b 0 :: .replicate n .e) := by
  have h (i j) : Ends false 0 (Gap.pad i j [.o]) ∧ labels (dec 0 (Gap.pad i j [.o])) = [0] ∧
      List.replicate i Lab.e ++ Lab.b 0 :: .replicate j .e = dec 0 (Gap.pad i j [.o]) := by
    induction i with
    --> ih : Ends false 0 (Gap.pad i j [Letter.o]) ∧ labels (dec 0 (Gap.pad i j [Letter.o])) = [0] ∧ List.replicate i Lab.e ++ Lab.b 0 :: List.replicate j Lab.e = dec 0 (Gap.pad i j [Letter.o])
    --> ⊢ Ends false 0 (Gap.pad (i + 1) j [Letter.o]) ∧ labels (dec 0 (Gap.pad (i + 1) j [Letter.o])) = [0] ∧ List.replicate (i + 1) Lab.e ++ Lab.b 0 :: List.replicate j Lab.e = dec 0 (Gap.pad (i + 1) j [Letter.o])
    | succ i ih => exact ⟨⟨nofun, ih.1⟩, ih.2.1, congrArg (Lab.e :: ·) ih.2.2⟩
    | zero =>
      --> ⊢ Ends false 0 (Gap.pad 0 j [Letter.o]) ∧ labels (dec 0 (Gap.pad 0 j [Letter.o])) = [0] ∧ List.replicate 0 Lab.e ++ Lab.b 0 :: List.replicate j Lab.e = dec 0 (Gap.pad 0 j [Letter.o])
      induction j with
      --> ⊢ Ends false 0 (Gap.pad 0 0 [Letter.o]) ∧ labels (dec 0 (Gap.pad 0 0 [Letter.o])) = [0] ∧ List.replicate 0 Lab.e ++ Lab.b 0 :: List.replicate 0 Lab.e = dec 0 (Gap.pad 0 0 [Letter.o])
      | zero => exact ⟨⟨nofun, rfl, rfl⟩, rfl, rfl⟩
      --> ih : Ends false 0 (Gap.pad 0 j [Letter.o]) ∧ labels (dec 0 (Gap.pad 0 j [Letter.o])) = [0] ∧ List.replicate 0 Lab.e ++ Lab.b 0 :: List.replicate j Lab.e = dec 0 (Gap.pad 0 j [Letter.o])
      --> ⊢ Ends false 0 (Gap.pad 0 (j + 1) [Letter.o]) ∧ labels (dec 0 (Gap.pad 0 (j + 1) [Letter.o])) = [0] ∧ List.replicate 0 Lab.e ++ Lab.b 0 :: List.replicate (j + 1) Lab.e = dec 0 (Gap.pad 0 (j + 1) [Letter.o])
      | succ j ih => exact ⟨⟨nofun, by decide, ih.1.2⟩, ih.2.1, congrArg (Lab.b 0 :: .e :: List.tail ·) ih.2.2⟩
  obtain ⟨h1, h2, h3⟩ := h n n
  --> h1 : Ends false 0 (Gap.pad n n [Letter.o]);  h2 : labels (dec 0 (Gap.pad n n [Letter.o])) = [0]
  --> h3 : List.replicate n Lab.e ++ Lab.b 0 :: List.replicate n Lab.e = dec 0 (Gap.pad n n [Letter.o])
  rw [h3, iter_retA hz k h1 (by rw [h2]; exact .refl), Gap.ret]

end Poly.Walk
end

section -- Merlin.Root
/-! A trace is the rational part of an element of `ℤ[2 ^ (1 / m)]`, which can be tested at a random prime of degree one. -/

namespace Poly.Merlin
open MeasureTheory Chance Finset Engine Poly.Rand Polynomial

variable {m : ℕ} {B B' c c' : ℤ}

section
variable [NeZero m] {R : Type} [CommRing R] {a : ℕ → ℤ} {v : Fin m → R}

def doubling (v : Fin m → R) (n : ℕ) : R := 2 ^ (n / m) * v (.ofNat m n)

def filtered (a : ℕ → ℤ) (v : Fin m → R) (n : ℕ) : R := ∑ l ∈ range m, a l * doubling v (l + n)

def times (m : ℕ) [NeZero m] (a : ℕ → ℤ) : Matrix (Fin m) (Fin m) ℤ := .of fun i j => filtered a (Pi.single j 1) i

lemma doubling_add (n q) : doubling v (n + m * q) = 2 ^ q * doubling v n := by
  simp [doubling, Fin.ofNat, Nat.add_mul_div_left _ _ (NeZero.pos m)]; /-> ⊢ 2 ^ (n / m + q) * v ⟨n % m, ⋯⟩ = 2 ^ q * (2 ^ (n / m) * v ⟨n % m, ⋯⟩) -/ ring

lemma filtered_add (n q) : filtered a v (n + m * q) = 2 ^ q * filtered a v n := by
  simp only [filtered, ← add_assoc, doubling_add, mul_sum, mul_left_comm]

lemma times_mulVec : ((times m a).map (↑)).mulVec v = fun i : Fin m => filtered a v i := funext fun i => by
  --> ⊢ ((times m a).map Int.cast).mulVec v i = filtered a v ↑i
  simp [Matrix.mulVec, dotProduct, times, filtered, doubling, sum_mul, sum_comm (s := univ), Pi.single_apply, mul_assoc]

lemma det_smul (h : ∀ n, filtered a v n = 0) : ((times m a).det : R) • v = 0 := by
  have := congr(((times m a).map (↑)).adjugate.mulVec $(times_mulVec.trans (funext fun i => h i)))
  --> this : ((times m a).map Int.cast).adjugate.mulVec (((times m a).map Int.cast).mulVec v) = ((times m a).map Int.cast).adjugate.mulVec fun i => 0
  simpa [Matrix.adjugate_mul, Matrix.smul_mulVec, ← Pi.zero_def, Int.cast_det] using this

lemma even_of_det (h : (times m a).det = 0) : 2 ∣ a 0 := by
  have e (i j : Fin m) (le : j.1 ≤ i) : (times m a i j : ZMod 2) = if j.1 = i then (a 0 : ZMod 2) else 0 := by
    have this (n) : (doubling (Pi.single j 1) n : ℤ) = if j = n then (1 : ZMod 2) else 0 := by
      by_cases k : n < m
      --> k : n < m
      · simp [doubling, Pi.single_apply, Fin.ext_iff, Nat.mod_eq_of_lt k, Nat.div_eq_of_lt k, eq_comm]
      --> k : ¬n < m
      · simp [doubling, show (2 : ZMod 2) = 0 from rfl, NeZero.ne m, k, show j ≠ n by omega]
    simp only [times, filtered, Matrix.of_apply, Int.cast_sum, Int.cast_mul, this]
    --> ⊢ (∑ x ∈ range m, ↑↑(a x) * if ↑j = x + ↑i then 1 else 0) = if ↑j = ↑i then ↑(a 0) else 0
    rw [sum_eq_single_of_mem 0 (mem_range.2 (NeZero.pos m)) fun l _ _ => by rw [if_neg (by omega), mul_zero]]; /-> ⊢ (↑↑(a 0) * if ↑j = 0 + ↑i then 1 else 0) = if ↑j = ↑i then ↑(a 0) else 0 -/ simp
  replace h := congr(($h : ZMod 2))
  --> h : ↑(times m a).det = ↑0
  rw [Int.cast_det, Matrix.det_of_isUpperTriangular fun i j lt => by exact (e i j lt.le).trans (if_neg (Nat.ne_of_lt lt))] at h
  --> h : ∏ i, (times m a).map (fun x => ↑x) i i = ↑0
  simpa [e, NeZero.ne m, ZMod.intCast_zmod_eq_zero_iff_dvd] using h

/-- An element of norm 0 could be divided by the root for ever. -/
lemma zero_of_det (h : (times m a).det = 0) {l} (hl : l < m) : a l = 0 := by
  obtain ⟨v, e, hv⟩ : ∃ v : Fin m → ℚ, ((times m a).map (↑)).mulVecLin v = 0 ∧ v ≠ 0 := by
    by_contra! k
    --> k : ∀ (v : Fin m → ℚ), ((times m a).map Int.cast).mulVecLin v = 0 → v = 0  ⊢ False
    simpa [Matrix.isUnit_iff_isUnit_det, ← Int.cast_det, h] using Matrix.mulVec_injective_iff_isUnit.1 ((injective_iff_map_eq_zero _).2 k)
  have even {a} (h : ∀ n, filtered a v n = 0) : 2 ∣ a 0 := even_of_det (m := m) (by simpa [hv] using det_smul h)
  obtain ⟨A, A0, A1⟩ : ∃ A : ℕ → ℤ, (∀ n < m, A n = a n) ∧ ∀ n, A (n + m) = A n / 2 :=
    ⟨fun n => a (n % m) / 2 ^ (n / m), by simp +contextual [Nat.mod_eq_of_lt, Nat.div_eq_of_lt, hl.pos, pow_succ, Int.ediv_ediv_of_nonneg]⟩
  have key (s n) : filtered (A <| s + ·) v n = 0 := by
    induction s generalizing n with
    | zero =>
      --> ⊢ filtered (fun x => A (0 + x)) v n = 0
      rw [← n.mod_add_div m, filtered_add]
      --> ⊢ 2 ^ (n / m) * filtered (fun x => A (0 + x)) v (n % m) = 0
      exact mul_eq_zero_of_right _ (.trans (sum_congr rfl (by simp +contextual [A0])) (congrFun (times_mulVec.symm.trans e) (.ofNat m n)))
    | succ s ih =>
      --> ih : ∀ (n : ℕ), filtered (fun x => A (s + x)) v n = 0  ⊢ filtered (fun x => A (s + 1 + x)) v n = 0
      obtain ⟨k, hk⟩ := Nat.exists_eq_add_of_le (show 1 ≤ n + m * 1 by omega)
      --> k : ℕ;  hk : n + m * 1 = 1 + k
      obtain ⟨x, hx : A s = _⟩ := even ih
      --> x : ℤ;  hx : A s = 2 * x
      have h1 := (sum_range_succ (fun l => A (s + l) * doubling v (l + k)) m).symm.trans (sum_range_succ' ..)
      --> h1 : ∑ x ∈ range m, ↑(A (s + x)) * doubling v (x + k) + ↑(A (s + m)) * doubling v (m + k) = ∑ k_1 ∈ range m, ↑(A (s + (k_1 + 1))) * doubling v (k_1 + 1 + k) + ↑(A (s + 0)) * doubling v (0 + k)
      have h2 := filtered_add (a := (A <| s + 1 + ·)) (v := v) n 1
      --> h2 : filtered (fun x => A (s + 1 + x)) v (n + m * 1) = 2 ^ 1 * filtered (fun x => A (s + 1 + x)) v n
      have h3 := doubling_add (v := v) k 1
      --> h3 : doubling v (k + m * 1) = 2 ^ 1 * doubling v k
      rw [hk] at h2; rw [mul_one, add_comm] at h3
      --> h2 : filtered (fun x => A (s + 1 + x)) v (1 + k) = 2 ^ 1 * filtered (fun x => A (s + 1 + x)) v n
      --> h3 : doubling v (m + k) = 2 ^ 1 * doubling v k
      simp only [filtered, add_assoc, add_comm 1] at ih h1 h2 ⊢
      --> ih : ∀ (n : ℕ), ∑ x ∈ range m, ↑(A (s + x)) * doubling v (x + n) = 0
      --> h1 : … = ∑ x ∈ range m, ↑(A (s + (x + 1))) * doubling v (x + (k + 1)) + ↑(A (s + 0)) * doubling v (0 + k)
      --> h2 : ∑ x ∈ range m, ↑(A (s + (x + 1))) * doubling v (x + (k + 1)) = 2 ^ 1 * ∑ x ∈ range m, ↑(A (s + (x + 1))) * doubling v (x + n)
      --> ⊢ ∑ x ∈ range m, ↑(A (s + (x + 1))) * doubling v (x + n) = 0
      simp [ih, A1, hx, h3] at h1
      --> h1 : ↑x * (2 * doubling v k) = ∑ x ∈ range m, ↑(A (s + (x + 1))) * doubling v (x + (k + 1)) + 2 * ↑x * doubling v k
      linarith only [h1, h2]
  have dvd (q s) : 2 ^ q ∣ A s := by
    induction q generalizing s with
    --> ⊢ 2 ^ 0 ∣ A s
    | zero => simp
    --> ih : ∀ (s : ℕ), 2 ^ q ∣ A s  ⊢ 2 ^ (q + 1) ∣ A s
    | succ q ih => rw [pow_succ']; /-> ⊢ 2 * 2 ^ q ∣ A s -/ exact Int.mul_dvd_of_dvd_ediv (even (key s)) (A1 s ▸ ih _)
  exact Int.eq_zero_of_dvd_of_natAbs_lt_natAbs (A0 l hl ▸ dvd (a l).natAbs l) (by simp [Nat.lt_two_pow_self])

lemma abs_times_le (h : ∀ l, |a l| ≤ B) (i j) : |times m a i j| ≤ m * (B * 2) := by
  grw [times, Matrix.of_apply, filtered, abs_sum_le_sum_abs, sum_le_card_nsmul _ _ (B * 2) fun l hl => ?_]; /-> ⊢ #(range m) • (B * 2) ≤ ↑m * (B * 2) -/ · simp
  --> l : ℕ;  hl : l ∈ range m  ⊢ |↑(a l) * doubling (Pi.single j 1) (l + ↑i)| ≤ B * 2
  grw [← h l, doubling, abs_mul, abs_mul, abs_pow, Pi.single_apply, show (l + i) / m ≤ 1 from Nat.le_of_lt_succ (Nat.div_lt_of_lt_mul (by grind))]
  --> ⊢ |↑(a l)| * (|2| ^ 1 * |if Fin.ofNat m (l + ↑i) = j then 1 else 0|) ≤ |a l| * 2
  · split_ifs <;> simp
  --> ⊢ 1 ≤ |2|
  · simp

end

lemma exists_norm {P : ℤ[X]} (h0 : P ≠ 0) (hd : P.natDegree < m) (hB : ∀ l, |P.coeff l| ≤ B) :
    ∃ D : ℤ, D ≠ 0 ∧ |D| ≤ (8 * m ^ 2 * B) ^ m ∧ ∀ p (x : ZMod p), x ^ m = 2 → aeval x P = 0 → (D : ZMod p) = 0 := by
  have := NeZero.of_gt hd
  --> this : NeZero m
  refine ⟨(times m P.coeff).det, fun k => h0 (leadingCoeff_eq_zero.1 (zero_of_det k hd)), (Matrix.det_le (abv := .abs) (abs_times_le hB)).trans ?_, fun p x a b => ?_⟩
  --> ⊢ (Fintype.card (Fin m)).factorial • (↑m * (B * 2)) ^ Fintype.card (Fin m) ≤ (8 * ↑m ^ 2 * B) ^ m
  · have := (abs_nonneg _).trans (hB 0)
    --> this : 0 ≤ B
    grw [Fintype.card_fin, nsmul_eq_mul, Nat.factorial_le_pow, Nat.cast_pow, ← mul_pow, show (2 : ℤ) ≤ 8 by simp]
    --> ⊢ (↑m * (↑m * (B * 8))) ^ m ≤ (8 * ↑m ^ 2 * B) ^ m
    exact le_of_eq (by ring)
  --> p : ℕ;  x : ZMod p;  a : x ^ m = 2;  b : (aeval x) P = 0  ⊢ ↑(times m P.coeff).det = 0
  have e (n) : doubling (fun i : Fin m => x ^ i.1) n = x ^ n := by simp [doubling, ← a, ← pow_mul, ← pow_add, Nat.div_add_mod]
  rw [aeval_eq_sum_range' hd] at b; simp only [zsmul_eq_mul] at b
  --> b : ∑ x_1 ∈ range m, ↑(P.coeff x_1) * x ^ x_1 = 0
  simpa using congrFun (det_smul (a := P.coeff) (v := fun i : Fin m => x ^ i.1) (by simp [filtered, e, pow_add, ← mul_assoc, ← sum_mul, b])) 0

structure Place (m : ℕ) where
  (p x y : ℕ)
  prime : p.Prime
  ge : 2 ^ 47 ≤ p
  lt : p < 2 ^ 53
  root : (x : ZMod p) ^ m = 2
  inv : (x * y : ZMod p) = 1

variable {ι : Type} {v : ι → Place m} {f g : ∀ r, ZMod (v r).p}

/-- The `f r` are the residues of one element, which has coordinates at most `B` and rational part `c`. -/
def Elt (v : ι → Place m) (B c : ℤ) (f : ∀ r, ZMod (v r).p) : Prop :=
  ∃ P : ℤ[X], P.natDegree ≤ m - 1 ∧ (∀ l, |P.coeff l| ≤ B) ∧ P.coeff 0 = c ∧ ∀ r, aeval ((v r).x : ZMod (v r).p) P = f r

namespace Elt

lemma mono : Elt v B c f → B ≤ B' → c = c' → (∀ r, f r = g r) → Elt v B' c' g
  | ⟨P, a, b, c, d⟩, e, f, g => ⟨P, a, (b · |>.trans e), c.trans f, fun r => (d r).trans (g r)⟩

lemma sub : Elt v B c f → Elt v B' c' g → Elt v (B + B') (c - c') (f - g)
  | ⟨P, a, b, c, d⟩, ⟨Q, e, f, g, h⟩ =>
    ⟨P - Q, (natDegree_sub_le ..).trans (max_le a e), fun l => by grw [coeff_sub, abs_sub, b, f], by simp [c, g, d, h]⟩

lemma sum {κ} {S : Finset κ} {c : κ → ℤ} {f : κ → ∀ r, ZMod (v r).p} (h : ∀ i ∈ S, Elt v B (c i) (f i)) :
    Elt v (#S • B) (∑ i ∈ S, c i) fun r => ∑ i ∈ S, f i r := by
  choose! P a b d e using h
  --> P : κ → ℤ[X];  a : ∀ i ∈ S, (P i).natDegree ≤ m - 1;  b : ∀ i ∈ S, ∀ (l : ℕ), |(P i).coeff l| ≤ B
  --> d : ∀ i ∈ S, (P i).coeff 0 = c i;  e : ∀ i ∈ S, ∀ (r : ι), (aeval ↑(v r).x) (P i) = f i r
  refine ⟨∑ i ∈ S, P i, natDegree_sum_le_of_forall_le _ _ a, fun l => ?_, by simp +contextual [d, e]⟩
  --> l : ℕ  ⊢ |(∑ i ∈ S, P i).coeff l| ≤ #S • B
  grw [finsetSum_coeff, abs_sum_le_sum_abs, sum_le_card_nsmul _ _ _ (b · · l)]

lemma pow {e : ℕ} (he : e < m) (h : |c| ≤ B) : Elt v B (if e = 0 then c else 0) fun r => c * (v r).x ^ e :=
  ⟨monomial e c, (natDegree_monomial_le _).trans (Nat.le_pred_of_lt he), fun l => by grw [coeff_monomial, ← h]; /-> ⊢ |if e = l then c else 0| ≤ |c| -/ split_ifs <;> simp,
    coeff_monomial, by simp⟩

lemma entry {i j : ℕ} (hi : i < m) (hj : j < m) (h : |c| ≤ B) :
    Elt v (2 * B) (if i = j then 2 * c else 0) fun r => 2 * ((v r).y ^ i * c * (v r).x ^ j) := by
  have key (r) : ((v r).x ^ i * (v r).y ^ i : ZMod (v r).p) = 1 := by rw [← mul_pow, (v r).inv, one_pow]
  obtain k | k := le_or_gt i j
  --> k : i ≤ j
  · obtain ⟨e, rfl⟩ := Nat.exists_eq_add_of_le k
    --> e : ℕ;  hj : i + e < m;  k : i ≤ i + e
    --> ⊢ Elt v (2 * B) (if i = i + e then 2 * c else 0) fun r => 2 * (↑(v r).y ^ i * ↑c * ↑(v r).x ^ (i + e))
    refine (pow (c := 2 * c) (e := e) (by omega) le_rfl).mono (by simpa) (by simp) fun r => ?_
    --> r : ι  ⊢ ↑(2 * c) * ↑(v r).x ^ e = 2 * (↑(v r).y ^ i * ↑c * ↑(v r).x ^ (i + e))
    push_cast; /-> ⊢ 2 * ↑c * ↑(v r).x ^ e = 2 * (↑(v r).y ^ i * ↑c * ↑(v r).x ^ (i + e)) -/ linear_combination -2 * c * (v r).x ^ e * key r
  --> k : j < i
  · obtain ⟨e, he⟩ := Nat.exists_eq_add_of_le (hi.le.trans (m.le_add_right j))
    --> e : ℕ;  he : m + j = i + e
    refine (pow (e := e) (by omega) h).mono (by have := abs_nonneg c; omega) (by omega) fun r => ?_
    --> r : ι  ⊢ ↑c * ↑(v r).x ^ e = 2 * (↑(v r).y ^ i * ↑c * ↑(v r).x ^ j)
    linear_combination -c * ((v r).x ^ e * key r + (v r).y ^ i * (congr(((v r).x : ZMod (v r).p) ^ $he) - (v r).x ^ j * (v r).root))

/-- At most `n` of the primes divide the norm. -/
theorem eq_zero {R : ℕ → Prop} {v : Subtype R → Place m} {K : ℕ} (h : Elt v B c 0) (inj : Function.Injective fun r => (v r).p)
    (test : Likely fun d => R (randint d 0 K)) (n : ℕ) (hK : 10 ^ 9 * n < K) (hB : (8 * m ^ 2 * B) ^ m ≤ 2 ^ (47 * n)) : c = 0 := by
  classical
  by_contra c0
  --> c0 : ¬c = 0  ⊢ False
  obtain ⟨P, a, b, rfl, d⟩ := h
  --> P : ℤ[X];  a : P.natDegree ≤ m - 1;  b : ∀ (l : ℕ), |P.coeff l| ≤ B
  --> d : ∀ (r : Subtype R), (aeval ↑(v r).x) P = 0 r;  c0 : ¬P.coeff 0 = 0
  have hm : m ≠ 0 := by
    rintro rfl
    --> v : Subtype R → Place 0;  hB : (8 * ↑0 ^ 2 * B) ^ 0 ≤ 2 ^ (47 * n);  a : P.natDegree ≤ 0 - 1  ⊢ False
    let w := v ⟨_, test.exists.choose_spec⟩
    have := Fact.mk w.prime
    --> this : Fact (Nat.Prime w.p)
    exact zero_ne_one (α := ZMod w.p) (by linear_combination w.root)
  obtain ⟨D, D0, hD, dvd⟩ := exists_norm (m := m) (fun k => c0 (by simp [k])) (by omega) b
  --> D : ℤ;  D0 : D ≠ 0;  hD : |D| ≤ (8 * ↑m ^ 2 * B) ^ m
  --> dvd : ∀ (p : ℕ) (x : ZMod p), x ^ m = 2 → (aeval x) P = 0 → ↑D = 0
  let A := (range K).subtype R
  have hA : #A ≤ n := by
    have := Nat.le_of_dvd (Int.natAbs_pos.2 D0) (prod_primes_dvd (s := A.image fun r => (v r).p) _
      (forall_mem_image.2 fun r _ => (v r).prime.prime)
      (forall_mem_image.2 fun r _ => Int.natCast_dvd.1 ((ZMod.intCast_zmod_eq_zero_iff_dvd ..).1 (dvd _ _ (v r).root (d r)))))
    --> this : ∏ p ∈ image (fun r => (v r).p) A, p ≤ D.natAbs
    rw [prod_image inj.injOn] at this
    --> this : ∏ x ∈ A, (v x).p ≤ D.natAbs
    grw [Int.abs_eq_natAbs, hB, pow_mul] at hD
    --> hD : ↑D.natAbs ≤ (2 ^ 47) ^ n
    exact (Nat.pow_le_pow_iff_right (by simp)).1 ((A.pow_card_le_prod _ _ fun r _ => (v r).ge).trans (this.trans (mod_cast hD)))
  refine test.not_ge ((measureReal_mono (fun d h => ?_) (measure_ne_top _ _)).trans
    ((measureReal_biUnion_finset_le A fun r => {d | randint d 0 K = r}).trans ?_))
  --> d : Draw;  h : d ∈ {d | (fun d => R (randint d 0 K)) d}  ⊢ d ∈ ⋃ b ∈ A, {d | randint d 0 K = ↑b}
  · simpa [A, randint_lt, hK.pos] using h
  --> ⊢ ∑ p ∈ A, law.real {d | randint d 0 K = ↑p} ≤ 1 / 10 ^ 9
  · grw [sum_eq_card_nsmul fun r h => law_randint 0 (mem_range.1 (mem_subtype.1 h)), nsmul_eq_mul, hA]
    --> ⊢ ↑n * (1 / ↑K) ≤ 1 / 10 ^ 9
    have := hK.pos
    --> this : 0 < K
    field_simp
    --> ⊢ ↑n * 10 ^ 9 ≤ ↑K
    norm_cast; /-> ⊢ n * 10 ^ 9 ≤ K -/ omega

end Elt

lemma pos_lt (C : Circuit) {k i m} (h : k < m) (hi : i < C.dim k) : C.pos k + i < C.pos m :=
  (Nat.add_lt_add_left hi _).trans_le ((sum_range_succ ..).ge.trans (sum_le_sum_of_subset (range_mono h)))

lemma elt_run {C : Circuit} {X S H s t run} (h : Machine.ModSpec C X S H run) (sq : C.Square) (hn : C.pos C.nin ≤ m)
    (hS : S ≤ s) (hH : s + H ≤ t + S) (ran : ∀ r, run (v r).p (v r).x (v r).y < 2 ^ 64) :
    ∃ T : ℤ, 2 * 2 ^ s * C.trace X = T ∧ Elt v (m ^ 2 * (2 * 2 ^ t)) T fun r => 2 ^ (s + 1) * run (v r).p (v r).x (v r).y := by
  obtain ⟨Z, h1, h2⟩ := h
  --> Z : ℕ → ℕ → ℕ → ℕ → ℤ
  --> h1 : ∀ k < C.nout, ∀ i < C.dim (C.out k), ∀ m < C.nin, ∀ j < C.dim m, 2 ^ S * C.green X (C.out k) i m j = ↑(Z k i m j) ∧ |Z k i m j| ≤ 2 ^ H
  --> h2 : ∀ (p x y : ℕ), p % 2 = 1 → p < 2 ^ 53 → run p x y < 2 ^ 64 → 2 ^ S * ↑(run p x y) = ∑ k ∈ range C.nout, ∑ i ∈ range (C.dim (C.out k)), ∑ m ∈ range C.nin, ∑ j ∈ range (C.dim m), ↑y ^ (C.pos k + i) * ↑(Z k i m j) * ↑x ^ (C.pos m + j)
  obtain ⟨e, rfl⟩ := Nat.exists_eq_add_of_le' hS
  --> e : ℕ;  hS : S ≤ e + S;  hH : e + S + H ≤ t + S
  --> ⊢ ∃ T, 2 * 2 ^ (e + S) * C.trace X = ↑T ∧ Elt v (↑m ^ 2 * (2 * 2 ^ t)) T fun r => 2 ^ (e + S + 1) * ↑(run (v r).p (v r).x (v r).y)
  let I := (range C.nin).sigma fun k => range (C.dim k)
  have mem {i} (h : i ∈ I) : i.1 < C.nin ∧ i.2 < C.dim i.1 := by simpa [I] using h
  have lt {i} (h : i ∈ I) := (pos_lt C (mem h).1 (mem h).2).trans_le hn
  --> lt : ∀ {i : (_ : ℕ) × ℕ}, i ∈ I → C.pos i.fst + i.snd < m
  replace h1 {i j} (hi : i ∈ I) (hj : j ∈ I) := h1 _ (sq.1 ▸ (mem hi).1) i.2 (sq.2 _ (mem hi).1 ▸ (mem hi).2) _ (mem hj).1 _ (mem hj).2
  --> h1 : ∀ {i j : (_ : ℕ) × ℕ}, i ∈ I → j ∈ I → 2 ^ S * C.green X (C.out i.fst) i.snd j.fst j.snd = ↑(Z i.fst i.snd j.fst j.snd) ∧ |Z i.fst i.snd j.fst j.snd| ≤ 2 ^ H
  refine ⟨∑ i ∈ I, 2 * (2 ^ e * Z i.1 i.2 i.1 i.2), ?_, (Elt.sum fun i hi => Elt.sum fun j hj =>
    Elt.entry (c := 2 ^ e * Z i.1 i.2 j.1 j.2) (B := 2 ^ t) (lt hi) (lt hj) ?_).mono ?_ (sum_congr rfl fun i hi => ?_) fun r => ?_⟩
  --> ⊢ 2 * 2 ^ (e + S) * C.trace X = ↑(∑ i ∈ I, 2 * (2 ^ e * Z i.fst i.snd i.fst i.snd))
  · rw [Circuit.trace, sum_sigma', mul_sum, Int.cast_sum]
    --> ⊢ ∑ i ∈ (range C.nin).sigma fun k => range (C.dim k), 2 * 2 ^ (e + S) * C.green X (C.out i.fst) i.snd i.fst i.snd = ∑ x ∈ I, ↑(2 * (2 ^ e * Z x.fst x.snd x.fst x.snd))
    exact sum_congr rfl fun i h => by simp [pow_add, mul_assoc, h1 h h]
  --> i : (_ : ℕ) × ℕ;  hi : i ∈ I;  j : (_ : ℕ) × ℕ;  hj : j ∈ I
  --> ⊢ |2 ^ e * Z i.fst i.snd j.fst j.snd| ≤ 2 ^ t
  · grw [abs_mul, (h1 hi hj).2, abs_pow, abs_two, ← pow_add]
    --> ⊢ 2 ^ (e + H) ≤ 2 ^ t
    exact pow_le_pow_right₀ one_le_two (by omega)
  --> ⊢ #I • #I • (2 * 2 ^ t) ≤ ↑m ^ 2 * (2 * 2 ^ t)
  · grw [show #I = C.pos C.nin by simp [I, Circuit.pos], smul_smul, ← pow_two, nsmul_eq_mul, hn, Nat.cast_pow]
  --> i : (_ : ℕ) × ℕ;  hi : i ∈ I
  --> ⊢ (∑ i_1 ∈ I, if C.pos i.fst + i.snd = C.pos i_1.fst + i_1.snd then 2 * (2 ^ e * Z i.fst i.snd i_1.fst i_1.snd) else 0) = 2 * (2 ^ e * Z i.fst i.snd i.fst i.snd)
  · refine (sum_eq_single_of_mem i hi fun j hj h => if_neg ?_).trans (if_pos rfl)
    --> j : (_ : ℕ) × ℕ;  hj : j ∈ I;  h : j ≠ i  ⊢ ¬C.pos i.fst + i.snd = C.pos j.fst + j.snd
    have := @pos_lt C i.1 i.2 j.1; have := @pos_lt C j.1 j.2 i.1
    --> this✝ : i.fst < j.fst → i.snd < C.dim i.fst → C.pos i.fst + i.snd < C.pos j.fst
    --> this : j.fst < i.fst → j.snd < C.dim j.fst → C.pos j.fst + j.snd < C.pos i.fst
    grind [cases Sigma]
  --> r : ι
  --> ⊢ ∑ i ∈ I, ∑ i_1 ∈ I, 2 * (↑(v r).y ^ (C.pos i.fst + i.snd) * ↑(2 ^ e * Z i.fst i.snd i_1.fst i_1.snd) * ↑(v r).x ^ (C.pos i_1.fst + i_1.snd)) = …
  · rw [add_right_comm, pow_add, mul_assoc, h2 _ _ _ ((v r).prime.eq_two_or_odd.resolve_left (by have := (v r).ge; omega)) (v r).lt (ran r)]
    --> ⊢ … = 2 ^ (e + 1) * ∑ k ∈ range C.nout, ∑ i ∈ range (C.dim (C.out k)), ∑ m_1 ∈ range C.nin, ∑ j ∈ range (C.dim m_1), ↑(v r).y ^ (C.pos k + i) * ↑(Z k i m_1 j) * ↑(v r).x ^ (C.pos m_1 + j)
    simp only [I, sum_sigma, mul_sum, sq.1, sum_range (n := C.nin), sq.2 _ (Fin.is_lt _)]
    --> ⊢ ∑ i, ∑ x ∈ range (C.dim ↑i), ∑ x_1, ∑ x_2 ∈ range (C.dim ↑x_1), 2 * (↑(v r).y ^ (C.pos ↑i + x) * ↑(2 ^ e * Z (↑i) x (↑x_1) x_2) * ↑(v r).x ^ (C.pos ↑x_1 + x_2)) = ∑ x, ∑ x_1 ∈ range (C.dim ↑x), ∑ x_2, ∑ i ∈ range (C.dim ↑x_2), 2 ^ (e + 1) * (↑(v r).y ^ (C.pos ↑x + x_1) * ↑(Z (↑x) x_1 (↑x_2) i) * ↑(v r).x ^ (C.pos ↑x_2 + i))
    congr! 4; push_cast; /-> x✝³ : Fin C.nin;  a✝³ : x✝³ ∈ univ;  a✝² : x✝² ∈ range (C.dim ↑x✝³);  x✝¹ : Fin C.nin;  a✝¹ : x✝¹ ∈ univ;  a✝ : x✝ ∈ range (C.dim ↑x✝¹)  ⊢ 2 * (↑(v r).y ^ (C.pos ↑x✝³ + x✝²) * (2 ^ e * ↑(Z (↑x✝³) x✝² (↑x✝¹) x✝)) * ↑(v r).x ^ (C.pos ↑x✝¹ + x✝)) = 2 ^ (e + 1) * (↑(v r).y ^ (C.pos ↑x✝³ + x✝²) * ↑(Z (↑x✝³) x✝² (↑x✝¹) x✝) * ↑(v r).x ^ (C.pos ↑x✝¹ + x✝)) -/ ring

end Poly.Merlin
end

section -- Machine.Cut
/-! `omega_cut` runs the search of `omega` and writes a proof that is far cheaper to check. A linear form with natural coefficients
is coded as one number, in base `w`, with a digit for each of the `k` atoms and the constant, and the sum of these digits on top. -/

namespace Poly.Cut
noncomputable section

def unit (k w i : ℕ) : ℕ := (w.pow i).add (w.pow k.succ)

def same (k w p n : ℕ) : Bool := p.beq n && p.succ.ble (w.pow (k.add 2))

def Span (v : ℕ → ℤ) (k w : ℕ) (x : ℤ) (p : ℕ) : Prop :=
  ∃ c : Fin (k + 1) → ℕ, x = ∑ i, c i • cond (i.1.succ.ble k) (v i) 1 ∧ p = ∑ i, c i • unit k w i

def Is (v : ℕ → ℤ) (k w : ℕ) (x : ℤ) (p n : ℕ) : Prop := ∃ a b, Span v k w a p ∧ Span v k w b n ∧ x = a - b

def Pos (v : ℕ → ℤ) (k w : ℕ) (x : ℤ) (p n : ℕ) : Prop := Is v k w x p n ∧ 0 ≤ x

variable {v : ℕ → ℤ} {k w : ℕ} (a b : ℕ) {x : ℤ} {p n : ℕ} (X : Is v k w x p n) (P : Pos v k w x p n)
  {y : ℤ} {q m : ℕ} (Y : Is v k w y q m) (Q : Pos v k w y q m)

theorem Span.add : Span v k w x p → Span v k w y q → Span v k w (x + y) (p + q) := by
  rintro ⟨c, rfl, rfl⟩ ⟨d, rfl, rfl⟩
  --> c d : Fin (k + 1) → ℕ
  --> ⊢ Span v k w ((∑ i, c i • bif (↑i).succ.ble k then v ↑i else 1) + ∑ i, d i • bif (↑i).succ.ble k then v ↑i else 1) (∑ i, c i • unit k w ↑i + ∑ i, d i • unit k w ↑i)
  exact ⟨fun i => c i + d i, by simp only [add_nsmul, Finset.sum_add_distrib, and_self]⟩

theorem Span.mul : Span v k w x p → Span v k w (a • x) (a • p) := by
  rintro ⟨c, rfl, rfl⟩
  --> c : Fin (k + 1) → ℕ
  --> ⊢ Span v k w (a • ∑ i, c i • bif (↑i).succ.ble k then v ↑i else 1) (a • ∑ i, c i • unit k w ↑i)
  exact ⟨fun i => c i * a, by simp only [mul_nsmul, Finset.sum_nsmul, and_self]⟩

theorem digits {c : Fin (k + 1) → ℕ} (h : p < w.pow (k.add 2)) (e : p = ∑ i, c i * (w.pow i + w.pow k.succ)) :
    ∃ f : Fin (k + 1) → Fin w, c = Fin.val ∘ f ∧ (finFunctionFinEquiv f).1 = p % w.pow k.succ := by
  refine ⟨fun i => ⟨c i, Nat.lt_of_mul_lt_mul_left (a := w.pow k.succ) (Nat.lt_of_le_of_lt (m := p) ?_ h)⟩, rfl, ?_⟩
  --> i : Fin (k + 1)  ⊢ w.pow k.succ * c i ≤ p
  · rw [e, Fin.sum_univ_succAbove _ i, Nat.mul_add, Nat.mul_comm]; /-> ⊢ c i * w.pow k.succ ≤ c i * w.pow ↑i + c i * w.pow k.succ + ∑ i_1, c (i.succAbove i_1) * (w.pow ↑(i.succAbove i_1) + w.pow k.succ) -/ exact Nat.le_add_right_of_le (Nat.le_add_left ..)
  --> ⊢ ↑(finFunctionFinEquiv fun i => ⟨c i, ⋯⟩) = p % w.pow k.succ
  · simp only [e, Nat.mul_add, Finset.sum_add_distrib, ← Finset.sum_mul, Nat.add_mul_mod_self_right]
    --> ⊢ ↑(finFunctionFinEquiv fun i => ⟨c i, ⋯⟩) = (∑ x, c x * w.pow ↑x) % w.pow k.succ
    exact (Nat.mod_eq_of_lt (Fin.isLt _)).symm

theorem single (i : Fin (k + 1)) : Is v k w (cond (i.1.succ.ble k) (v i) 1) (unit k w i) 0 := by
  refine ⟨_, 0, ⟨fun j => if i = j then 1 else 0, ?_⟩, ⟨fun _ => 0, ?_⟩, (Int.sub_zero _).symm⟩ <;>
    simp only [ite_smul, zero_nsmul, one_nsmul, Fintype.sum_ite_eq, Finset.sum_const_zero, and_self]

theorem Is.atom (h : a.succ.ble k) : Is v k w (v a) (unit k w a) 0 := by
  simpa only [h, cond_true] using @single v k w ⟨a, Nat.le_succ_of_le (Nat.le_of_ble_eq_true h)⟩

section
include X

theorem Is.zero (h : same k w p n) : x = 0 := by
  obtain ⟨e, l⟩ := Bool.and_eq_true_iff.1 h
  --> e : p.beq n = true;  l : p.succ.ble (w.pow (k.add 2)) = true
  cases Nat.eq_of_beq_eq_true e
  --> X : Is v k w x p p;  h : same k w p p = true;  e : p.beq p = true
  obtain ⟨_, _, ⟨c, rfl, e⟩, ⟨d, rfl, f⟩, rfl⟩ := X
  --> c : Fin (k + 1) → ℕ;  e : p = ∑ i, c i • unit k w ↑i;  d : Fin (k + 1) → ℕ
  --> f : p = ∑ i, d i • unit k w ↑i
  --> ⊢ ((∑ i, c i • bif (↑i).succ.ble k then v ↑i else 1) - ∑ i, d i • bif (↑i).succ.ble k then v ↑i else 1) = 0
  obtain ⟨c, rfl, E⟩ := digits (c := c) (Nat.le_of_ble_eq_true l) e
  --> c : Fin (k + 1) → Fin w;  E : ↑(finFunctionFinEquiv c) = p % w.pow k.succ
  --> e : p = ∑ i, (Fin.val ∘ c) i • unit k w ↑i  ⊢ ((∑ i, (Fin.val ∘ c) i • …) - …) = 0
  obtain ⟨d, rfl, F⟩ := digits (c := d) (Nat.le_of_ble_eq_true l) f
  --> d : Fin (k + 1) → Fin w;  F : ↑(finFunctionFinEquiv d) = p % w.pow k.succ
  --> f : p = ∑ i, (Fin.val ∘ d) i • unit k w ↑i  ⊢ (… - ∑ i, (Fin.val ∘ d) i • …) = 0
  rw [Equiv.injective _ (Fin.ext (E.trans F.symm)), Int.sub_self]

theorem Is.rw (e : y = x) : Is v k w y p n := e ▸ X

theorem Is.neg : Is v k w (-x) n p := by
  obtain ⟨a, b, A, B, rfl⟩ := X
  --> a b : ℤ;  A : Span v k w a p;  B : Span v k w b n  ⊢ Is v k w (-(a - b)) n p
  exact ⟨b, a, B, A, Int.neg_sub a b⟩

theorem Is.smul : Is v k w (.mul (.ofNat a) x) (a.mul p) (a.mul n) := by
  obtain ⟨_, _, A, B, rfl⟩ := X
  --> A : Span v k w w✝¹ p;  B : Span v k w w✝ n
  --> ⊢ Is v k w ((Int.ofNat a).mul (w✝¹ - w✝)) (a.mul p) (a.mul n)
  exact ⟨_, _, A.mul a, B.mul a, Int.mul_sub ..⟩

include Y

theorem Is.add : Is v k w (x + y) (p.add q) (n.add m) := by
  obtain ⟨_, _, A, B, rfl⟩ := X
  --> A : Span v k w w✝¹ p;  B : Span v k w w✝ n  ⊢ Is v k w (w✝¹ - w✝ + y) (p.add q) (n.add m)
  obtain ⟨_, _, C, D, rfl⟩ := Y
  --> A : Span v k w w✝³ p;  B : Span v k w w✝² n;  C : Span v k w w✝¹ q;  D : Span v k w w✝ m
  --> ⊢ Is v k w (w✝³ - w✝² + (w✝¹ - w✝)) (p.add q) (n.add m)
  exact ⟨_, _, A.add C, B.add D, sub_add_sub_comm ..⟩

theorem Is.sub : Is v k w (x - y) (p.add m) (n.add q) := X.add Y.neg

theorem Is.pos (h : y ≤ x) : Pos v k w (x - y) (p.add m) (n.add q) := ⟨X.sub Y, Int.sub_nonneg_of_le h⟩
end

theorem Is.lit : Is v k w (.ofNat a) (a.mul (unit k w k)) 0 :=
  ((single (.last k)).smul a).rw <| by
    --> ⊢ Int.ofNat a = (Int.ofNat a).mul (bif (↑(Fin.last k)).succ.ble k then v ↑(Fin.last k) else 1)
    rw [Fin.val_last, eq_false_of_ne_true (mt Nat.le_of_ble_eq_true k.not_succ_le_self)]; /-> ⊢ Int.ofNat a = (Int.ofNat a).mul (bif false then v k else 1) -/ exact (Int.mul_one _).symm

include X Y in
theorem Is.mul (h : same k w (p.add (b.mul (unit k w k))) (n.add (a.mul (unit k w k)))) :
    Is v k w (x * y) ((a.mul q).add (b.mul m)) ((a.mul m).add (b.mul q)) :=
  ((Y.smul a).sub (Y.smul b)).rw <| by
    --> ⊢ x * y = (Int.ofNat a).mul y - (Int.ofNat b).mul y
    rw [eq_sub_of_add_eq (Int.eq_of_sub_eq_zero (((X.add (.lit b)).sub (.lit a)).zero h))]; /-> ⊢ (Int.ofNat a - Int.ofNat b) * y = (Int.ofNat a).mul y - (Int.ofNat b).mul y -/ exact Int.sub_mul ..

include P

include Q in
theorem Pos.combo : Pos v k w (.add (.mul (.ofNat a) x) (.mul (.ofNat b) y)) ((a.mul p).add (b.mul q)) ((a.mul n).add (b.mul m)) :=
  ⟨(P.1.smul a).add (Q.1.smul b), Int.add_nonneg (Int.mul_nonneg (Int.natCast_nonneg a) P.2) (Int.mul_nonneg (Int.natCast_nonneg b) Q.2)⟩

include Y in
theorem Pos.cut (h : same k w (p.add (a.mul m)) (n.add ((a.mul q).add (b.mul (unit k w k))))) (lt : b.succ.ble a) : Pos v k w y q m := by
  cases Int.eq_of_sub_eq_zero ((P.1.sub ((Y.smul a).add (.lit b))).zero h)
  --> P : Pos v k w ((Int.ofNat a).mul y + Int.ofNat b) p n
  refine ⟨Y, Int.le_of_lt_add_one (Int.lt_of_mul_lt_mul_left ?_ (Int.natCast_nonneg a))⟩
  --> ⊢ ↑a * 0 < ↑a * (y + 1)
  rw [Int.mul_add, Int.mul_one]
  --> ⊢ ↑a * 0 < ↑a * y + ↑a
  exact Int.lt_of_le_of_lt P.2 (Int.add_lt_add_left (Int.ofNat_lt.2 (Nat.le_of_ble_eq_true lt)) _)

theorem Pos.absurd (h : same k w (p.add (a.succ.mul (unit k w k))) n) : False :=
  Int.ne_of_gt (Int.add_pos_of_nonneg_of_pos P.2 (Int.natCast_succ_pos a)) ((P.1.add (.lit a.succ)).zero h)
end

section
open Lean Meta Omega Elab Tactic Tactic.Omega

/-- The `x`, `p`, `n` of an `Is` or a `Pos`, and its proof. -/
abbrev Form := Array Expr

variable (v : Array Expr) (memo : IO.Ref (ExprMap (ℤ × Form)))

def use (n : Name) (a : Array Expr) : MetaM Form := do
  let h := mkAppN (mkAppN (mkConst (`Poly.Cut ++ n)) v) a
  return ((← inferType h).getBoundedAppArgs 3).push h

def const (c : ℤ) : MetaM Form := do
  let x ← use v `Is.lit #[mkRawNatLit c.natAbs]
  if c < 0 then use v `Is.neg x else return x

def once (e : Expr) (f : OmegaM (ℤ × Form)) : OmegaM (ℤ × Form) := do
  if let some r := (← memo.get).get? e then return r
  let r ← f
  memo.modifyGet fun m => (r, m.insert e r)

def atom (i : ℕ) : OmegaM (ℤ × Form) := once memo (.bvar i) do return (0, ← use v `Is.atom #[mkRawNatLit i, reflBoolTrue])

partial def vector (x : Form) (i : ℕ) (l : List ℤ) : OmegaM Form := do
  let a :: l := l | return x
  if a == 0 then vector x (i + 1) l else
  let y ← use v `Is.smul (#[mkRawNatLit a.natAbs] ++ (← atom v memo i).2)
  vector (← use v (if a < 0 then `Is.sub else `Is.add) (x ++ y)) (i + 1) l

/-- Mirrors `asLinearCombo`, whose cached proofs have been blanked so that it tells its first step. -/
partial def form (e : Expr) : OmegaM Form := Prod.snd <$> once memo e do
  (fun (r : Form) => (0, r.set! 0 e)) <$> do
  if let some c := groundInt? e then return ← const v c
  let x := e.getArgD 4 e
  let y := e.getRevArgD 0 e
  if e.isAppOfArity ``HAdd.hAdd 6 then return ← use v `Is.add ((← form x) ++ (← form y))
  if e.isAppOfArity ``HSub.hSub 6 then return ← use v `Is.sub ((← form x) ++ (← form y))
  if e.isAppOfArity ``Neg.neg 3 then return ← use v `Is.neg (← form y)
  if e.isAppOfArity ``HMul.hMul 6 then
    let l := (← asLinearCombo x).1
    if l.coeffs.gcd == 0 then
      return ← use v `Is.mul (#[mkRawNatLit l.const.toNat, mkRawNatLit (-l.const).toNat] ++ (← form x) ++ (← form y) |>.push reflBoolTrue)
    if (← asLinearCombo y).1.coeffs.gcd == 0 then
      return ← use v `Is.rw ((← form (mkIntMul y x)) ++ #[e, mkApp2 (mkConst ``Int.mul_comm) x y])
  let r ← asLinearComboImpl e
  let h ← r.2.1
  let t := (← inferType h).appArg!
  if t.isAppOf ``LinearCombo.eval then return (← atom v memo (r.1.coeffs.length - 1)).2
  use v `Is.rw ((← form t) ++ #[e, h])

def int (e : Expr) : ℤ := e.int?.getD 0

def ints (e : Expr) : List ℤ := e.listLit?.get!.2.map int

/-- The `c` with `0 ≤ σ * x + c` under the constraint `s`, or else `d`. -/
def side (s : Expr) (σ d : ℤ) : ℤ := ((s.getArg! (-σ).toNat).appArg!.int?.map (-σ * ·)).getD d

/-- Turns a justification into a `c` and a proof of `0 ≤ σ * x + c`. -/
partial def bound (j : Expr) (σ : ℤ) : OmegaM (ℤ × Form) := once memo (j.app (.bvar σ.toNat)) do
  let a := j.getAppArgs
  if j.isAppOf ``combo_sat' then
    let s := int a[2]!
    let t := int a[4]!
    let x ← bound a[7]! (σ * s.sign)
    let y ← bound a[8]! (σ * t.sign)
    return (s.sign * s * x.1 + t.sign * t * y.1, ← use v `Pos.combo (#[mkRawNatLit s.natAbs, mkRawNatLit t.natAbs] ++ x.2 ++ y.2))
  if j.isAppOf ``Constraint.combine_sat' then
    let c := side a[1]! σ (side a[0]! σ 0 + 1)
    return ← bound a[if side a[0]! σ c < c then 4 else 5]! σ
  if j.isAppOf ``bmod_sat then
    let x ← bound a[7]! σ
    let m := (int a[0]!).toNat
    let r := int a[1]!
    let f (x : ℤ) : ℤ := (x - x.bmod m) / m
    discard <| once memo (.bvar (int a[2]!).toNat) do return (0, ← vector v memo (← const v (-f r)) 0 ((ints a[3]!).map f))
    return (-σ * r.bmod m, x.2)
  if j.isAppOf ``tidy_sat then
    let l := ints a[1]!
    let g := IntList.gcd l
    let σ := if g == 0 then (if side a[0]! 1 0 < 0 then 1 else -1) else σ * (IntList.leading l).sign
    let x ← bound a[3]! σ
    if g < 2 then return x
    let y ← vector v memo (← const v (x.1 / g)) 0 (IntList.sdiv l (σ * g))
    return (x.1 / g, ← use v `Pos.cut (#[mkRawNatLit g, mkRawNatLit (x.1 % g).toNat] ++ x.2 ++ y ++ #[reflBoolTrue, reflBoolTrue]))
  let b := a[3]!.getAppArgs
  let i := σ.toNat
  return (σ * int a[0]!, ← use v `Is.pos ((← form v memo b[i]!) ++ (← form v memo b[1 - i]!) |>.push b[2 + i]!))

def refute (p : Proof) : Proof := do
  let j ← p
  let a ← atoms
  let z := mkConst ``Int
  let f := a.size.fold (init := mkIntLit 0) fun i _ r => if a[i]!.isAppOf ``bmod_div_term then r else
    mkApp4 (mkConst ``Bool.rec [1]) (.lam `b (mkConst ``Bool) z .default) r a[i]! (mkApp2 (mkConst ``Nat.beq) (mkRawNatLit i) (.bvar 0))
  let v := #[.lam `i (mkConst ``Nat) f .default, mkRawNatLit a.size, mkRawNatLit (1 <<< 1024)]
  modifyThe Tactic.Omega.Cache (Std.HashMap.map fun _ x => (x.1, pure reflBoolTrue))
  let memo ← IO.mkRef {}
  let x ← bound v memo j.appArg! 1
  let y ← bound v memo j.appArg! (-1)
  let h ← use v `Pos.combo (#[mkRawNatLit 1, mkRawNatLit 1] ++ x.2 ++ y.2)
  return mkAppN (mkConst `Poly.Cut.Pos.absurd) (v.push (mkRawNatLit (-1 - x.1 - y.1).toNat) ++ h.push reflBoolTrue)

def rules : List (Name × Name × Name) := [(``LT.lt, ``Int.ofNat_lt_of_lt, ``Int.add_one_le_of_lt), (``LE.le, ``Int.ofNat_le_of_le, `le),
  (``Eq, ``Int.ofNat_congr, `eq), (``Dvd.dvd, ``Nat.mod_eq_zero_of_dvd, ``Int.emod_eq_zero_of_dvd)]

/-- `MetaProblem.addFact`, without `Fin`. Assumptions carry their two sides and proofs of the two inequalities. -/
partial def fact (m : MetaProblem) (h : Expr) : OmegaM MetaProblem := do
  unless m.problem.possible do return m
  let t ← instantiateMVars (← whnfR (← inferType h))
  let dec := mkApp (mkConst ``Classical.propDecidable)
  if t.isArrow then
    let x := t.bindingDomain!
    return ← if (← isProp x) && (← isProp t) then fact m (mkApp4 (mkConst ``Decidable.not_or_of_imp) x t.bindingBody! (dec x) h) else pure m
  let n := t.getAppFn.constName
  let x := t.getRevArgD 1 t
  let y := t.getRevArgD 0 t
  let via n := mkApp3 (mkConst n) x y h
  if let some r := rules.lookup n then
    if (t.getArg! 0).isConstOf ``Nat then return ← fact m (via r.1)
    unless (t.getArg! 0).isConstOf ``Int do return m
    let eq := n == ``Eq
    unless eq || n == ``LE.le do return ← fact m (via r.2)
    let l ← asLinearCombo (if eq then mkIntSub x y else mkIntSub y x)
    let ge := mkApp3 (mkConst ``Int.le_of_eq) y x (mkApp4 (mkConst ``Eq.symm [1]) (mkConst ``Int) x y h)
    let p := if eq then m.problem.addEquality l.1.const l.1.coeffs (some (pure (mkApp4 (.bvar 0) y x (via ``Int.le_of_eq) ge)))
      else m.problem.addInequality l.1.const l.1.coeffs (some (pure (mkApp4 (.bvar 0) x y h h)))
    return { m with facts := l.2.2 ++ m.facts, problem := ← p.solveEqualities }
  if n == ``And then return ← fact (← fact m (via ``And.left)) (via ``And.right)
  if n == ``Or then return { m with disjunctions := m.disjunctions.insert h }
  if n == ``Iff then return ← fact m (mkApp4 (mkConst ``Decidable.and_or_not_and_not_of_iff) x y (dec y) h)
  if n == ``Exists then return ← fact m (mkApp3 (mkConst ``Exists.choose_spec t.getAppFn.constLevels!) x y h)
  unless n == ``Not do return m
  if let some h ← MetaProblem.pushNot h y then fact m h else return m

/-- `omegaImpl`, but a case that is refuted without its hypothesis settles the other case too. -/
partial def search (m : MetaProblem) : Proof := do
  if let h :: facts := m.facts then return ← search (← fact { m with facts } h)
  if let some p := (← m.problem.elimination).proveFalse? then return ← refute p
  let h :: disjunctions := m.disjunctions | throw (.error .missing "omega_cut failed")
  let t ← whnfR (← inferType h)
  let mut r := mkApp4 (mkConst ``Or.elim) (t.getArg! 0) t.appArg! (mkConst ``False) h
  for t in t.getAppArgs do
    let p ← withLocalDeclD `h t fun h => do
      mkLambdaFVars #[h] (← Tactic.Omega.withoutModifyingState (search { m with facts := [h], disjunctions }))
    unless p.bindingBody!.hasLooseBVars do return p.bindingBody!
    r := r.app p
  return r

def run (g : MVarId) : MetaM Unit := do
  if ← withReducibleAndInstances g.assumptionCore then return
  let some g ← g.falseOrByContra | return
  g.withContext do
    let p ← instantiateMVars (← OmegaM.run (search { facts := (← getLocalHyps).toList }) {})
    g.assign (← mkAuxTheorem (← g.getType) p (zetaDelta := true))

elab "omega_cut" : tactic => liftMetaFinishingTactic run

/-- `decide +kernel`, without waiting for the kernel. -/
elab "kernel_decide" : tactic => liftMetaFinishingTactic fun g => do g.assign (← mkDecideProof (← instantiateMVars (← g.getType)))

end
end Poly.Cut
end

section -- Machine.Sums
/-! Finite sums. -/

namespace Poly.Machine
open Finset
noncomputable section

variable {K ι : Type} {n k b i s j : ℕ} {B L : ℕ → ℕ}

theorem sum_ext [AddCommMonoid K] {f g : ℕ → K} (h : ∀ j < n, f j = g j) : ∑ j ∈ range n, f j = ∑ j ∈ range n, g j :=
  sum_congr rfl fun j hj => h j (mem_range.1 hj)

theorem sum_le {f g : ℕ → ℝ} (h : ∀ j < n, f j ≤ g j) : ∑ j ∈ range n, f j ≤ ∑ j ∈ range n, g j :=
  sum_le_sum fun j hj => h j (mem_range.1 hj)

theorem le_of_sum {f : ℕ → ℕ} (h : ∑ j ∈ range n, f j ≤ b) (j) (hj : j < n) : f j ≤ b :=
  (single_le_sum (by simp) (mem_range.2 hj)).trans h

theorem abs_sum_le' {f b : ℕ → ℝ} (h : ∀ j < n, |f j| ≤ b j) : |∑ j ∈ range n, f j| ≤ ∑ j ∈ range n, b j :=
  (abs_sum_le_sum_abs _ _).trans (sum_le h)

theorem abs_sum_le [Ring K] [LinearOrder K] [IsOrderedRing K] {f : ℕ → K} {b : K} (h : ∀ j < n, |f j| ≤ b) :
    |∑ j ∈ range n, f j| ≤ n * b :=
  (abs_sum_le_sum_abs _ _).trans (by simpa using sum_le_sum fun j hj => h j (mem_range.1 hj))

theorem abs_mul_le [Ring K] [LinearOrder K] [IsOrderedRing K] {x y a b : K} (hx : |x| ≤ a) (hy : |y| ≤ b) : |x * y| ≤ a * b :=
  abs_mul x y ▸ mul_le_mul hx hy (abs_nonneg _) ((abs_nonneg _).trans hx)

theorem sum_blocks [AddCommMonoid K] (f : ℕ → K) (b k : ℕ) :
    ∑ i ∈ range (b * k), f i = ∑ s ∈ range k, ∑ j ∈ range b, f (b * s + j) := by
  induction k <;> simp_all [mul_add, sum_range_add]

theorem sum_cut [AddCommMonoid K] {f : ℕ → K} (h : ∀ j, f j ≠ 0 → j < n ∧ j < k) : ∑ j ∈ range n, f j = ∑ j ∈ range k, f j :=
  sum_congr_of_eq_on_inter (by grind) (by grind) (by simp)

theorem index_lt (h : i < n) (hj : j < k) : i * k + j < n * k := by nlinarith

theorem index_div (h : j < k) : (i * k + j) / k = i := by
  rw [mul_comm, Nat.mul_add_div (by omega_cut), Nat.div_eq_of_lt h, add_zero]

def pairs (k : ℕ) (L : ℕ → ℕ) : Finset (Σ _ : ℕ, ℕ) := (range k).sigma fun s => range (L s)

/-- The `k` intervals that start at `B s` and have length `L s` partition `range n`. -/
structure Parts (n k : ℕ) (B L : ℕ → ℕ) : Prop where
  sum {K : Type} [AddCommMonoid K] (f : ℕ → K) : ∑ i ∈ range n, f i = ∑ s ∈ range k, ∑ j ∈ range (L s), f (B s + j)

theorem Parts.of_mono (n) (h0 : B 0 = 0) (h : ∀ s < k, B s ≤ B (s + 1)) : Parts (min n (B k)) k B fun s => min n (B (s + 1)) - B s := by
  refine ⟨fun f => ?_⟩
  --> K✝ : Type;  f : ℕ → K✝
  --> ⊢ ∑ i ∈ range (min n (B k)), f i = ∑ s ∈ range k, ∑ j ∈ range (min n (B (s + 1)) - B s), f (B s + j)
  induction k with
  --> h : ∀ s < 0, B s ≤ B (s + 1)
  --> ⊢ ∑ i ∈ range (min n (B 0)), f i = ∑ s ∈ range 0, ∑ j ∈ range (min n (B (s + 1)) - B s), f (B s + j)
  | zero => simp [h0]
  | succ k ih =>
    --> ih : (∀ s < k, B s ≤ B (s + 1)) → ∑ i ∈ range (min n (B k)), f i = ∑ s ∈ range k, ∑ j ∈ range (min n (B (s + 1)) - B s), f (B s + j)
    --> h : ∀ s < k + 1, B s ≤ B (s + 1)
    --> ⊢ ∑ i ∈ range (min n (B (k + 1))), f i = ∑ s ∈ range (k + 1), ∑ j ∈ range (min n (B (s + 1)) - B s), f (B s + j)
    have := h k (by omega_cut)
    --> this : B k ≤ B (k + 1)
    rw [sum_range_succ, ← ih fun s hs => h s (by omega_cut), ← sum_Ico_eq_sum_range]
    --> ⊢ … = ∑ i ∈ range (min n (B k)), f i + ∑ k ∈ Ico (B k) (min n (B (k + 1))), f k
    by_cases hn : n ≤ B k
    --> hn : n ≤ B k
    · simp [hn, hn.trans this]
    --> hn : ¬n ≤ B k
    · rw [min_eq_right (b := B k) (by omega_cut), sum_range_add_sum_Ico _ (by omega_cut)]

theorem Parts.of_add (h0 : B 0 = 0) (h : ∀ s < k, B s + L s = B (s + 1)) : Parts (B k) k B L := by
  refine ⟨fun f => ?_⟩
  --> K✝ : Type;  f : ℕ → K✝  ⊢ ∑ i ∈ range (B k), f i = ∑ s ∈ range k, ∑ j ∈ range (L s), f (B s + j)
  induction k with
  --> h : ∀ s < 0, B s + L s = B (s + 1)
  --> ⊢ ∑ i ∈ range (B 0), f i = ∑ s ∈ range 0, ∑ j ∈ range (L s), f (B s + j)
  | zero => simp [h0]
  --> ih : (∀ s < k, B s + L s = B (s + 1)) → ∑ i ∈ range (B k), f i = ∑ s ∈ range k, ∑ j ∈ range (L s), f (B s + j)
  --> h : ∀ s < k + 1, B s + L s = B (s + 1)
  --> ⊢ ∑ i ∈ range (B (k + 1)), f i = ∑ s ∈ range (k + 1), ∑ j ∈ range (L s), f (B s + j)
  | succ k ih => rw [sum_range_succ, ← ih fun s hs => h s (by omega_cut), ← h k (by omega_cut), sum_range_add]

theorem Parts.groups (h : n ≤ b * k) : Parts n k (b * ·) fun s => min (n - b * s) b := by
  convert Parts.of_mono (B := (b * ·)) (k := k) n rfl (by simp [mul_add]) using 2 <;> grind

theorem Parts.card (h : Parts n k B L) (i) : #{x ∈ pairs k L | B x.1 + x.2 = i} = if i < n then 1 else 0 := by
  rw [card_filter, pairs, sum_sigma, ← h.sum fun j => if j = i then 1 else 0]; /-> ⊢ (∑ i_1 ∈ range n, if i_1 = i then 1 else 0) = if i < n then 1 else 0 -/ simp

theorem Parts.iff (h : Parts n k B L) : i < n ↔ ∃ s < k, ∃ j < L s, B s + j = i := by
  trans 0 < #{x ∈ pairs k L | B x.1 + x.2 = i}
  --> ⊢ i < n ↔ 0 < #({x ∈ pairs k L | B x.fst + x.snd = i})
  · rw [h.card]; /-> ⊢ i < n ↔ 0 < if i < n then 1 else 0 -/ split_ifs <;> omega_cut
  --> ⊢ 0 < #({x ∈ pairs k L | B x.fst + x.snd = i}) ↔ ∃ s < k, ∃ j < L s, B s + j = i
  · simp [filter_nonempty_iff, pairs, and_assoc]

theorem Parts.lt (h : Parts n k B L) (hs : s < k) (hj : j < L s) : B s + j < n := h.iff.2 ⟨s, hs, j, hj, rfl⟩

theorem Parts.filter (h : Parts n k B L) (hs : s < k) (hj : j < L s) : {x ∈ pairs k L | B x.1 + x.2 = B s + j} = {⟨s, j⟩} :=
  (eq_of_subset_of_card_le (by simp [pairs, hs, hj]) (by simp [h.card, h.lt hs hj])).symm

/-- `x` is within `ε` of a multiple of `m`. -/
def Near (m x ε : ℝ) : Prop := ∃ z : ℤ, |x - m * z| ≤ ε

theorem Near.sum {S : Finset ι} {m : ℝ} {x ε : ι → ℝ} (h : ∀ i ∈ S, Near m (x i) (ε i)) : Near m (∑ i ∈ S, x i) (∑ i ∈ S, ε i) := by
  choose! z h using h
  --> z : ι → ℤ;  h : ∀ i ∈ S, |x i - m * ↑(z i)| ≤ ε i
  refine ⟨∑ i ∈ S, z i, ?_⟩
  --> ⊢ |∑ i ∈ S, x i - m * ↑(∑ i ∈ S, z i)| ≤ ∑ i ∈ S, ε i
  rw [Int.cast_sum, mul_sum, ← sum_sub_distrib]
  --> ⊢ |∑ x_1 ∈ S, (x x_1 - m * ↑(z x_1))| ≤ ∑ i ∈ S, ε i
  exact (abs_sum_le_sum_abs _ _).trans (sum_le_sum h)

end
end Poly.Machine
end

section -- Machine.Arith
/-! Words, digits and rounding. -/

namespace Poly.Machine
open Finset
noncomputable section
set_option exponentiation.threshold 3000

open Lean Elab Tactic in
/-- `exact`, leaving it to the kernel to compare the types. -/
scoped elab "kernel_exact " t:term : tactic => withMainContext do (← getMainGoal).assign (← elabTerm t none)

/-- Larger numbers stand for failure. -/
scoped notation "BAD" => (18446744073709551615 : ℕ)
scoped notation "CAP" => (4503599627370496 : ℕ)

open Lean Elab Tactic in
/-- `omega_cut`, given the ranges of the bit fields in the goal. -/
scoped elab "ranges" : tactic => do
  (← getMainTarget).forEach fun e => do
    let .app (.const n@(.str `Poly.Machine.F _) _) x := e | return
    unless x.hasLooseBVars do liftMetaTactic1 fun g => return (← g.note `this (.app (mkConst (n ++ `lt)) x)).2
  evalTactic (← `(tactic| omega_cut))

variable {a b c e g k m n s w x y : ℕ} {f : ℕ → ℕ} {X : ℤ}

theorem mAdd_eq (h : x + y ≤ BAD) : mAdd x y = x + y := by unfold mAdd; /-> ⊢ 18446744073709551615 - (18446744073709551615 - x - y) = x + y -/ omega_cut

theorem mTwice_eq (h : 2 * x ≤ BAD) : mTwice x = 2 * x := by rw [mTwice, mAdd_eq] <;> omega_cut

theorem mBy_eq : let y := x % 1099511627776
    mBy2 x = 2 * y ∧ mBy4 x = 4 * y ∧ mBy7 x = 7 * y ∧ mBy8 x = 8 * y ∧ mBy9 x = 9 * y ∧ mBy147 x = 147 * y ∧
    mBy4294967296 x = 4294967296 * (x % 4294967296) ∧ mBy1152921504606846976 x = 1152921504606846976 * (x % 16) := by
  simp (disch := omega_cut) only [mBy2, mBy4, mBy7, mBy8, mBy9, mBy147, mBy4294967296, mBy1152921504606846976, mTwice_eq, mAdd_eq,
    ← mul_assoc, ← add_one_mul, Nat.reduceMul, Nat.reduceAdd, and_self]

theorem mStep_eq : mStep8 x = x % 4 ∧ mStep24 x = x % 4 := by
  rw [mStep8, mStep24]
  have : x % 4 < 4 := by omega_cut
  generalize x % 4 = y at *; revert y; kernel_decide

theorem mSeven_eq (h : k < n ∧ n < 128) : mSeven n k = min (n - k) 7 := by
  simp (disch := omega_cut) only [mSeven, mAdd_eq]; /-> ⊢ (if (n % 128 + (1023 - k % 1024)) % 128 < 6 then (n % 128 + (1023 - k % 1024)) % 128 else 6) % 7 + 1 = min (n - k) 7 -/ split_ifs <;> omega_cut

theorem mGroups_eq : ∀ n < 128, mGroups n = (n + 6) / 7 := by kernel_decide

open Lean.Parser.Tactic in
set_option hygiene false in
scoped macro "unmask" "[" t:simpLemma,* "]" l:(location)? : tactic => `(tactic|
  simp (disch := ranges) only [Nat.mod_eq_of_lt, mAdd_eq, mBy_eq, mStep_eq, mSeven_eq, mGroups_eq, Nat.add_sub_cancel, $t,*] $(l)?)

theorem mP2_min (k) : mP2 k = 2 ^ min k 63 := by
  by_cases h : k < 64
  --> h : k < 64
  · revert k; /-> ⊢ ∀ k < 64, mP2 k = 2 ^ min k 63 -/ kernel_decide
  --> h : ¬k < 64
  obtain ⟨j, rfl⟩ := Nat.exists_eq_add_of_le' (not_lt.1 h)
  --> j : ℕ;  h : ¬j + 64 < 64  ⊢ mP2 (j + 64) = 2 ^ min (j + 64) 63
  rw [min_eq_right (by omega_cut)]; /-> ⊢ mP2 (j + 64) = 2 ^ 63 -/ kernel_exact Eq.refl (nat_lit 9223372036854775808)

theorem mP2_eq (h : k < 64) : mP2 k = 2 ^ k := by rw [mP2_min, min_eq_left (by omega_cut)]

theorem mP2_le (k) : mP2 k ≤ 2 ^ k := by rw [mP2_min]; /-> ⊢ 2 ^ min k 63 ≤ 2 ^ k -/ gcongr <;> simp

theorem mUp_le (h : mUp x a b < CAP) : (x * 2 ^ a : ℝ) ≤ mUp x a b * 2 ^ b := by
  norm_cast
  --> ⊢ x * 2 ^ a ≤ mUp x a b * 2 ^ b
  by_cases x0 : x = 0; /-> x0 : x = 0 -/ · simp [x0]
  --> x0 : ¬x = 0
  unfold mUp at *
  --> h : (if b ≤ a then if x < mP2 (52 - (a - b)) then x * mP2 (a - b) else 4503599627370496 else if x = 0 then 0 else (x - 1) / mP2 (b - a) + 1) < 4503599627370496
  --> ⊢ x * 2 ^ a ≤ (if b ≤ a then if x < mP2 (52 - (a - b)) then x * mP2 (a - b) else 4503599627370496 else if x = 0 then 0 else (x - 1) / mP2 (b - a) + 1) * 2 ^ b
  split_ifs at h ⊢ with h1 h2
  --> h1 : b ≤ a;  h2 : x < mP2 (52 - (a - b));  h : x * mP2 (a - b) < 4503599627370496
  --> ⊢ x * 2 ^ a ≤ x * mP2 (a - b) * 2 ^ b
  · have : a - b < 64 := by by_contra; rw [mP2_eq (by omega_cut), Nat.sub_eq_zero_of_le (by omega_cut)] at h2; /-> h2 : x < 2 ^ 0;  this : ¬a - b < 64  ⊢ False -/ omega_cut
    rw [mP2_eq this, mul_assoc, pow_sub_mul_pow _ h1]
  --> h1 : b ≤ a;  h2 : ¬x < mP2 (52 - (a - b));  h : 4503599627370496 < 4503599627370496
  --> ⊢ x * 2 ^ a ≤ 4503599627370496 * 2 ^ b
  · omega_cut
  --> h1 : ¬b ≤ a;  h : (x - 1) / mP2 (b - a) + 1 < 4503599627370496
  --> ⊢ x * 2 ^ a ≤ ((x - 1) / mP2 (b - a) + 1) * 2 ^ b
  · grw [← pow_sub_mul_pow 2 (show a ≤ b by omega_cut), ← mul_assoc, ← mP2_le (b - a)]
    --> ⊢ x * 2 ^ a ≤ ((x - 1) / mP2 (b - a) + 1) * mP2 (b - a) * 2 ^ a
    have := Nat.lt_mul_div_succ (x - 1) (show 0 < mP2 (b - a) by simp [mP2_min])
    --> this : x - 1 < mP2 (b - a) * ((x - 1) / mP2 (b - a) + 1)
    gcongr; rw [mul_comm]; /-> ⊢ x ≤ mP2 (b - a) * ((x - 1) / mP2 (b - a) + 1) -/ omega_cut

theorem mE_pos (e) : 0 < mE e := by unfold mE; /-> ⊢ 0 < 2 ^ e / 2 ^ 1024 -/ positivity

theorem mE_add : mE (a + b) = mE a * 2 ^ b := by unfold mE; /-> ⊢ 2 ^ (a + b) / 2 ^ 1024 = 2 ^ a / 2 ^ 1024 * 2 ^ b -/ ring

theorem mE_mul (h : a + b = c + e) : mE a * mE b = mE c * mE e := by simp only [mE, div_mul_div_comm, ← pow_add, h]

theorem mE_mono (h : a ≤ b) : mE a ≤ mE b := by unfold mE; gcongr; /-> ⊢ 1 ≤ 2 -/ simp

theorem mUp_mE (k) (h : mUp x a b < CAP) : x * mE (k + a) ≤ mUp x a b * mE (k + b) := by
  simp only [mE_add, mul_left_comm _ (mE k)]; /-> ⊢ mE k * (↑x * 2 ^ a) ≤ mE k * (↑(mUp x a b) * 2 ^ b) -/ exact mul_le_mul_of_nonneg_left (mUp_le h) (mE_pos k).le

theorem mE_one : mE 1024 = 1 := div_self (by positivity)

/-- The number that a word stands for. -/
def sg (x : ℕ) : ℤ := x - 2 ^ 63

theorem guarded {p : Prop} {_ : Decidable p} (h : (if p then x else 9223372036854775808 * 9223372036854775808) ≤ BAD) :
    p ∧ x ≤ BAD ∧ (if p then x else 9223372036854775808 * 9223372036854775808) = x := by
  split_ifs at h ⊢ with k
  --> k : p;  h : x ≤ 18446744073709551615  ⊢ p ∧ x ≤ 18446744073709551615 ∧ x = x
  exacts [⟨k, h, rfl⟩, by omega_cut]

theorem mIf_eq (hk : k < 64) (h : mIf x (mMax k) y ≤ BAD) : mIf x (mMax k) y = y ∧ |sg x| < 2 ^ k := by
  have : ∀ k < 64, mMax k = 2 ^ 63 - 1 + 2 ^ k := by kernel_decide
  unfold mIf at *
  --> h : (if x ≤ mMax k ∧ 18446744073709551615 - x < mMax k then y else 9223372036854775808 * 9223372036854775808) ≤ 18446744073709551615
  --> ⊢ (if x ≤ mMax k ∧ 18446744073709551615 - x < mMax k then y else 9223372036854775808 * 9223372036854775808) = y ∧ |sg x| < 2 ^ k
  split_ifs at h ⊢ with h1; swap; /-> h1 : ¬(x ≤ mMax k ∧ 18446744073709551615 - x < mMax k);  h : 9223372036854775808 * 9223372036854775808 ≤ 18446744073709551615  ⊢ 9223372036854775808 * 9223372036854775808 = y ∧ |sg x| < 2 ^ k -/ omega_cut
  --> h1 : x ≤ mMax k ∧ 18446744073709551615 - x < mMax k;  h : y ≤ 18446744073709551615
  --> ⊢ y = y ∧ |sg x| < 2 ^ k
  rw [this _ (by omega_cut)] at h1
  --> h1 : x ≤ 2 ^ 63 - 1 + 2 ^ k ∧ 18446744073709551615 - x < 2 ^ 63 - 1 + 2 ^ k
  rw [abs_lt, sg, show (2 ^ k : ℤ) = (2 ^ k : ℕ) by simp]; /-> ⊢ y = y ∧ -↑(2 ^ k) < ↑x - 2 ^ 63 ∧ ↑x - 2 ^ 63 < ↑(2 ^ k) -/ omega_cut

theorem sg_le (h : |sg x| < 2 ^ k) (hk : k ≤ n) : -2 ^ n < sg x ∧ sg x < 2 ^ n :=
  abs_lt.1 (h.trans_le (by gcongr; simp))

/-- Unless something went wrong, `x` stands for `X`. -/
def Gives (x : ℕ) (X : ℤ) : Prop := 0 < x → x ≤ BAD → sg x = X

theorem Gives.ite {p : Prop} {_ : Decidable p} (h : p → Gives x X) : Gives (if p then x else 0) X := by
  split_ifs with k
  --> k : p  ⊢ Gives x X
  exacts [h k, nofun]

theorem Gives.both {p : Prop} {_ : Decidable p} (h : Gives x X) (k : Gives x X → Gives y X) : Gives (if p then x else y) X := by
  split_ifs
  --> h✝ : p  ⊢ Gives x X
  exacts [h, k h]

theorem Gives.late (h : Gives x X) : Gives (mLate m a b x) X := .ite fun _ => h

theorem Gives.unbias (hn : n < 16) (h : s ≤ 2 ^ 65 → s = X + n * 2 ^ 60) : Gives (mUnbias s n) X := by
  unmask [mUnbias, Gives, sg]; /-> ⊢ 0 < s + 1152921504606846976 * (8 - n) - 1152921504606846976 * (n - 8) → s + 1152921504606846976 * (8 - n) - 1152921504606846976 * (n - 8) ≤ 18446744073709551615 → ↑(s + 1152921504606846976 * (8 - n) - 1152921504606846976 * (n - 8)) - 2 ^ 63 = X -/ omega_cut

theorem long_eq (h : 0 < n ∧ n ≤ 14) : long f n = ∑ k ∈ range n, f k := by
  unmask [long, long.outer_, (Parts.groups (show n ≤ 7 * (n / 8 + 1) by omega_cut)).sum]
  --> ⊢ ∑ x ∈ range (n / 8 + 1), long.inner_ f n (7 * (x % 8)) = ∑ s ∈ range (n / 8 + 1), ∑ j ∈ range (min (n - 7 * s) 7), f (7 * s + j)
  refine sum_ext fun s hs => ?_
  --> s : ℕ;  hs : s < n / 8 + 1
  --> ⊢ long.inner_ f n (7 * (s % 8)) = ∑ j ∈ range (min (n - 7 * s) 7), f (7 * s + j)
  unmask [long.inner_]
  --> ⊢ ∑ x ∈ range (min (n - 7 * s) 7), f (7 * s + x % 8) = ∑ j ∈ range (min (n - 7 * s) 7), f (7 * s + j)
  exact sum_ext fun j hj => by unmask []

/-- `s` is a sum that was reduced along the way. -/
def Adds (s n : ℕ) (f : ℕ → ℕ) : Prop :=
  s ≤ BAD → (∀ o < n, f o ≤ BAD) ∧ s ≡ ∑ o ∈ range n, f o [MOD 2 ^ 60] ∧ ((∀ o < n, f o ≤ 2 ^ 53) → s = ∑ o ∈ range n, f o)

theorem Adds.of_eq (e : s = ∑ o ∈ range n, f o) : Adds s n f := e ▸ fun h => ⟨le_of_sum h, rfl, fun _ => rfl⟩

theorem Adds.word (h : Adds s n f) (hn : n ≤ 49) : Adds (mWord s) n f := by
  unfold Adds mWord
  split_ifs with hs; swap; /-> hs : ¬s ≤ 18446744073709551615  ⊢ 9223372036854775808 * 9223372036854775808 ≤ 18446744073709551615 → (∀ o < n, f o ≤ 18446744073709551615) ∧ 9223372036854775808 * 9223372036854775808 ≡ ∑ o ∈ range n, f o [MOD 2 ^ 60] ∧ ((∀ o < n, f o ≤ 2 ^ 53) → 9223372036854775808 * 9223372036854775808 = ∑ o ∈ range n, f o) -/ omega_cut
  --> hs : s ≤ 18446744073709551615
  --> ⊢ s % 1152921504606846976 ≤ 18446744073709551615 → (∀ o < n, f o ≤ 18446744073709551615) ∧ s % 1152921504606846976 ≡ ∑ o ∈ range n, f o [MOD 2 ^ 60] ∧ ((∀ o < n, f o ≤ 2 ^ 53) → s % 1152921504606846976 = ∑ o ∈ range n, f o)
  obtain ⟨a, b, c⟩ := h hs
  --> a : ∀ o < n, f o ≤ 18446744073709551615;  b : s ≡ ∑ o ∈ range n, f o [MOD 2 ^ 60]
  --> c : (∀ o < n, f o ≤ 2 ^ 53) → s = ∑ o ∈ range n, f o
  refine fun _ => ⟨a, (Nat.mod_modEq _ _).trans b, fun k => ?_⟩
  --> x✝ : s % 1152921504606846976 ≤ 18446744073709551615;  k : ∀ o < n, f o ≤ 2 ^ 53
  --> ⊢ s % 1152921504606846976 = ∑ o ∈ range n, f o
  have := sum_le_sum fun o ho => k o (mem_range.1 ho)
  --> this : ∑ i ∈ range n, f i ≤ ∑ i ∈ range n, 2 ^ 53
  rw [sum_const, card_range, smul_eq_mul, mul_comm] at this
  --> this : ∑ i ∈ range n, f i ≤ 2 ^ 53 * n
  have := c k; /-> this : s = ∑ o ∈ range n, f o -/ omega_cut

theorem Adds.sum {B L g : ℕ → ℕ} (P : Parts n k B L) (h : ∀ s < k, Adds (g s) (L s) fun j => f (B s + j)) :
    Adds (∑ s ∈ range k, g s) n f := fun le => by
  --> ⊢ (∀ o < n, f o ≤ 18446744073709551615) ∧ ∑ s ∈ range k, g s ≡ ∑ o ∈ range n, f o [MOD 2 ^ 60] ∧ ((∀ o < n, f o ≤ 2 ^ 53) → ∑ s ∈ range k, g s = ∑ o ∈ range n, f o)
  replace h (s hs) := h s hs (le_of_sum le s hs)
  --> h : ∀ s < k, (∀ o < L s, (fun j => f (B s + j)) o ≤ 18446744073709551615) ∧ g s ≡ ∑ o ∈ range (L s), (fun j => f (B s + j)) o [MOD 2 ^ 60] ∧ ((∀ o < L s, (fun j => f (B s + j)) o ≤ 2 ^ 53) → g s = ∑ o ∈ range (L s), (fun j => f (B s + j)) o)
  rw [P.sum]
  --> ⊢ … ∧ ∑ s ∈ range k, g s ≡ ∑ s ∈ range k, ∑ j ∈ range (L s), f (B s + j) [MOD 2 ^ 60] ∧ ((∀ o < n, f o ≤ 2 ^ 53) → ∑ s ∈ range k, g s = ∑ s ∈ range k, ∑ j ∈ range (L s), f (B s + j))
  refine ⟨fun o ho => ?_, Nat.ModEq.sum fun s hs => (h s (mem_range.1 hs)).2.1,
    fun b => sum_ext fun s hs => (h s hs).2.2 fun j hj => b _ (P.lt hs hj)⟩
  --> o : ℕ;  ho : o < n  ⊢ f o ≤ 18446744073709551615
  obtain ⟨s, hs, j, hj, rfl⟩ := P.iff.1 ho
  --> s : ℕ;  hs : s < k;  j : ℕ;  hj : j < L s;  ho : B s + j < n  ⊢ f (B s + j) ≤ 18446744073709551615
  exact (h s hs).1 j hj

theorem Adds.add {g : ℕ → ℕ} (h : Adds x n f) (k : Adds y (m - n) g) (le : n ≤ m) (e : ∀ j, n + j < m → g j = f (n + j)) : Adds (x + y) m f := fun ok => by
  --> ⊢ (∀ o < m, f o ≤ 18446744073709551615) ∧ x + y ≡ ∑ o ∈ range m, f o [MOD 2 ^ 60] ∧ ((∀ o < m, f o ≤ 2 ^ 53) → x + y = ∑ o ∈ range m, f o)
  obtain ⟨m, rfl⟩ := Nat.le.dest le
  --> k : Adds y (n + m - n) g;  le : n ≤ n + m;  e : ∀ (j : ℕ), n + j < n + m → g j = f (n + j)
  --> ⊢ (∀ o < n + m, f o ≤ 18446744073709551615) ∧ x + y ≡ ∑ o ∈ range (n + m), f o [MOD 2 ^ 60] ∧ ((∀ o < n + m, f o ≤ 2 ^ 53) → x + y = ∑ o ∈ range (n + m), f o)
  obtain ⟨a, b, c⟩ := h (by omega_cut)
  --> a : ∀ o < n, f o ≤ 18446744073709551615;  b : x ≡ ∑ o ∈ range n, f o [MOD 2 ^ 60]
  --> c : (∀ o < n, f o ≤ 2 ^ 53) → x = ∑ o ∈ range n, f o
  replace e (j) (h : j < m) := e j (by omega_cut)
  --> e : ∀ j < m, g j = f (n + j)
  simp +contextual only [Adds, Nat.add_sub_cancel_left, sum_ext e, e] at k
  --> k : y ≤ 18446744073709551615 → (∀ o < m, f (n + o) ≤ 18446744073709551615) ∧ y ≡ ∑ j ∈ range m, f (n + j) [MOD 2 ^ 60] ∧ ((∀ o < m, f (n + o) ≤ 2 ^ 53) → y = ∑ j ∈ range m, f (n + j))
  obtain ⟨a', b', c'⟩ := k (by omega_cut)
  --> a' : ∀ o < m, f (n + o) ≤ 18446744073709551615;  b' : y ≡ ∑ j ∈ range m, f (n + j) [MOD 2 ^ 60]
  --> c' : (∀ o < m, f (n + o) ≤ 2 ^ 53) → y = ∑ j ∈ range m, f (n + j)
  rw [sum_range_add]
  --> ⊢ … ∧ x + y ≡ ∑ x ∈ range n, f x + ∑ x ∈ range m, f (n + x) [MOD 2 ^ 60] ∧ ((∀ o < n + m, f o ≤ 2 ^ 53) → x + y = ∑ x ∈ range n, f x + ∑ x ∈ range m, f (n + x))
  exact ⟨fun o _ => (o.lt_or_ge n).elim (a o) fun h => Nat.add_sub_of_le h ▸ a' _ (by omega_cut), b.add b',
    fun h => congrArg₂ _ (c fun _ _ => h _ (by omega_cut)) (c' fun _ _ => h _ (by omega_cut))⟩

theorem mScale_eq (hx : x ≤ BAD) (hb : b ≤ BAD) :
    ∃ z : ℤ, |2 ^ 64 * (mScale x a b - sg x * a - 2 ^ 60 * z) - sg x * b| ≤ 2 ^ 65 := by
  have split (y : ℕ) : sg x * y = (2 ^ 64 * (x / 4294967296 * (y / 4294967296)) + 2 ^ 32 * (x % 4294967296 * (y / 4294967296) +
      x / 4294967296 * (y % 4294967296)) + x % 4294967296 * (y % 4294967296) : ℕ) - 2 ^ 63 * y := by
    push_cast [sg, Int.emod_def]; /-> ⊢ (↑x - 9223372036854775808) * ↑y = 18446744073709551616 * (↑x / 4294967296 * (↑y / 4294967296)) + 4294967296 * ((↑x - 4294967296 * (↑x / 4294967296)) * (↑y / 4294967296) + ↑x / 4294967296 * (↑y - 4294967296 * (↑y / 4294967296))) + (↑x - 4294967296 * (↑x / 4294967296)) * (↑y - 4294967296 * (↑y / 4294967296)) - 9223372036854775808 * ↑y -/ ring
  have lt {u v : ℕ} (h : u < 2 ^ 32 ∧ v < 2 ^ 32) : u * v < 2 ^ 32 * 2 ^ 32 := Nat.mul_lt_mul'' h.1 h.2
  have h1 := @lt (x % 4294967296) (b / 4294967296) (by omega_cut)
  --> h1 : x % 4294967296 * (b / 4294967296) < 2 ^ 32 * 2 ^ 32
  have h2 := @lt (x / 4294967296) (b % 4294967296) (by omega_cut)
  --> h2 : x / 4294967296 * (b % 4294967296) < 2 ^ 32 * 2 ^ 32
  have h3 := @lt (x % 4294967296) (b % 4294967296) (by omega_cut)
  --> h3 : x % 4294967296 * (b % 4294967296) < 2 ^ 32 * 2 ^ 32
  rw [mScale, split, split]; clear split lt hx
  generalize x % 4294967296 * (b / _) = p, x / 4294967296 * (b % _) = q, x % 4294967296 * (b % _) = r, x / 4294967296 * (b / _) = s,
    x % 4294967296 * (a / _) = t, x / 4294967296 * (a % _) = u, x % 4294967296 * (a % _) = v, x / 4294967296 * (a / _) = w at *
  --> p q r s t u v w : ℕ;  h1 : p < 2 ^ 32 * 2 ^ 32;  h2 : q < 2 ^ 32 * 2 ^ 32;  h3 : r < 2 ^ 32 * 2 ^ 32
  --> ⊢ ∃ z, |2 ^ 64 * (↑(mAdd (mAdd (mAdd (mAdd (mAdd (mBy4294967296 (mAdd (t % 4294967296) (u % 4294967296)) % 1152921504606846976) (mAdd (p / 4294967296) (q / 4294967296))) (v % 1152921504606846976)) (s % 1152921504606846976)) ((18446744073709551615 - b) / 2)) 2 % 1152921504606846976) - (↑(2 ^ 64 * w + 2 ^ 32 * (t + u) + v) - 2 ^ 63 * ↑a) - 2 ^ 60 * z) - (↑(2 ^ 64 * s + 2 ^ 32 * (p + q) + r) - 2 ^ 63 * ↑b)| ≤ 2 ^ 65
  unmask []
  --> ⊢ ∃ z, |2 ^ 64 * (↑((4294967296 * ((t % 4294967296 + u % 4294967296) % 4294967296) % 1152921504606846976 + (p / 4294967296 + q / 4294967296) + v % 1152921504606846976 + s % 1152921504606846976 + (18446744073709551615 - b) / 2 + 2) % 1152921504606846976) - … - 2 ^ 60 * z) - …| ≤ 2 ^ 65
  have (m y D : ℤ) (h : m ≡ y [ZMOD 2 ^ 60]) (k : |2 ^ 64 * y - D| ≤ 2 ^ 65) : ∃ z : ℤ, |2 ^ 64 * (m - 2 ^ 60 * z) - D| ≤ 2 ^ 65 :=
    h.symm.dvd.imp fun z e => by rwa [← e, sub_sub_cancel]
  refine this _ (s + p / 4294967296 + q / 4294967296 - b / 2 + 1) _ ?_ (abs_le.2 (by omega_cut))
  --> ⊢ … ≡ ↑s + ↑p / 4294967296 + ↑q / 4294967296 - ↑b / 2 + 1 [ZMOD 2 ^ 60]
  rw [show 4294967296 * (_ % 4294967296) % 1152921504606846976 = 4294967296 * ((t + u) % 268435456) by omega_cut,
    show (BAD - b) / 2 = 2 ^ 63 - 1 - b / 2 by omega_cut, Int.ModEq]
  --> ⊢ (↑((4294967296 * ((t + u) % 268435456) + (p / 4294967296 + q / 4294967296) + v % 1152921504606846976 + s % 1152921504606846976 + (2 ^ 63 - 1 - b / 2) + 2) % 1152921504606846976) - …) % 2 ^ 60 = (… + 1) % 2 ^ 60
  omega_cut

theorem mRound_eq (hg : g ≤ 57) (h : s ≡ X [ZMOD 2 ^ 60]) (hX : |X| ≤ 2 ^ 58 + 2 ^ 57) :
    |sg (mRound s g) * 2 ^ g - X| ≤ (mP2 g / 2 : ℕ) ∧ sg (mRound s g) = round (X / 2 ^ g : ℝ) := by
  have le : 2 ^ g ≤ 2 ^ 57 := by gcongr; simp
  have : 2 ^ (59 - g) ≤ 2 ^ 59 := by gcongr <;> simp
  have cast (g) : (2 ^ g : ℤ) = (2 ^ g : ℕ) := by simp
  rw [abs_le] at hX; rw [Int.ModEq] at h
  --> h : ↑s % 2 ^ 60 = X % 2 ^ 60;  hX : -(2 ^ 58 + 2 ^ 57) ≤ X ∧ X ≤ 2 ^ 58 + 2 ^ 57
  have : sg (mRound s g) = (X + (2 ^ g / 2 : ℕ)) / 2 ^ g := by
    have e : X + (2 ^ g / 2 : ℕ) = ((s % 2 ^ 60 + 2 ^ g / 2 + 2 ^ 59) % 2 ^ 60 : ℕ) - 2 ^ (59 - g) * 2 ^ g := by
      rw [pow_sub_mul_pow _ (by omega_cut)]; generalize 2 ^ g = G at *; /-> G : ℕ;  le : G ≤ 2 ^ 57  ⊢ X + ↑(G / 2) = ↑((s % 2 ^ 60 + G / 2 + 2 ^ 59) % 2 ^ 60) - 2 ^ 59 -/ omega_cut
    rw [e, Int.sub_mul_ediv_right _ _ (by simp), sg, mRound, mP2_eq (by omega_cut), mP2_eq (by omega_cut), cast g, cast (59 - g), ← Int.natCast_div]
    --> ⊢ ↑(mAdd (mAdd (mAdd (s % 1152921504606846976) (2 ^ g / 2)) 576460752303423488 % 1152921504606846976 / 2 ^ g) (9223372036854775808 - 2 ^ (59 - g))) - 2 ^ 63 = ↑((s % 2 ^ 60 + 2 ^ g / 2 + 2 ^ 59) % 2 ^ 60 / 2 ^ g) - ↑(2 ^ (59 - g))
    clear e; generalize 2 ^ g = G, 2 ^ (59 - g) = v at *
    --> G v : ℕ;  le : G ≤ 2 ^ 57;  this : v ≤ 2 ^ 59
    --> ⊢ ↑(mAdd (mAdd (mAdd (s % 1152921504606846976) (G / 2)) 576460752303423488 % 1152921504606846976 / G) (9223372036854775808 - v)) - 2 ^ 63 = ↑((s % 2 ^ 60 + G / 2 + 2 ^ 59) % 2 ^ 60 / G) - ↑v
    unmask [Nat.reducePow]
    --> ⊢ ↑(mAdd ((s % 1152921504606846976 + G / 2 + 576460752303423488) % 1152921504606846976 / G) (9223372036854775808 - v)) - 2 ^ 63 = ↑((s % 1152921504606846976 + G / 2 + 576460752303423488) % 1152921504606846976 / G) - ↑v
    generalize e : _ / G = u
    --> u : ℕ;  e : (s % 1152921504606846976 + G / 2 + 576460752303423488) % 1152921504606846976 / G = u
    --> ⊢ ↑(mAdd u (9223372036854775808 - v)) - 2 ^ 63 = ↑u - ↑v
    have := e ▸ Nat.div_le_self ..
    --> this : u ≤ (s % 1152921504606846976 + G / 2 + 576460752303423488) % 1152921504606846976
    rw [mAdd_eq] <;> omega_cut
  obtain ⟨h1, h2⟩ := (Int.ediv_eq_iff_of_pos (by simp)).1 this.symm
  --> h1 : sg (mRound s g) * 2 ^ g ≤ X + ↑(2 ^ g / 2)
  --> h2 : X + ↑(2 ^ g / 2) < sg (mRound s g) * 2 ^ g + 2 ^ g
  have par : 2 ^ g = 1 ∨ 2 ^ g % 2 = 0 := by cases g <;> omega_cut
  rw [mP2_eq (by omega_cut), abs_le]
  --> ⊢ (-↑(2 ^ g / 2) ≤ sg (mRound s g) * 2 ^ g - X ∧ sg (mRound s g) * 2 ^ g - X ≤ ↑(2 ^ g / 2)) ∧ …
  generalize sg _ = z at h1 h2; clear * - h1 h2 par cast
  --> z : ℤ;  h1 : z * 2 ^ g ≤ X + ↑(2 ^ g / 2);  h2 : X + ↑(2 ^ g / 2) < z * 2 ^ g + 2 ^ g
  --> ⊢ (-↑(2 ^ g / 2) ≤ z * 2 ^ g - X ∧ z * 2 ^ g - X ≤ ↑(2 ^ g / 2)) ∧ z = round (↑X / 2 ^ g)
  have := cast g
  --> this : 2 ^ g = ↑(2 ^ g)
  have : 2 * (z * 2 ^ g) - 2 ^ g ≤ 2 * X ∧ 2 * X < 2 * (z * 2 ^ g) + 2 ^ g := by generalize (2 ^ g : ℕ) = G at *; /-> G : ℕ;  par : G = 1 ∨ G % 2 = 0;  h1 : z * 2 ^ g ≤ X + ↑(G / 2);  h2 : X + ↑(G / 2) < z * 2 ^ g + 2 ^ g;  this : 2 ^ g = ↑G -/ omega_cut
  refine ⟨by generalize (2 ^ g : ℕ) = G at *; omega_cut, (round_eq_iff.2 ?_).symm⟩
  --> ⊢ ↑X / 2 ^ g ∈ Set.Ico (↑z - 1 / 2) (↑z + 1 / 2)
  rify at this
  --> this : 2 * (↑z * 2 ^ g) - 2 ^ g ≤ 2 * ↑X ∧ 2 * ↑X < 2 * (↑z * 2 ^ g) + 2 ^ g
  rw [Set.mem_Ico, le_div_iff₀ (by simp), div_lt_iff₀ (by simp)]
  --> ⊢ (↑z - 1 / 2) * 2 ^ g ≤ ↑X ∧ ↑X < (↑z + 1 / 2) * 2 ^ g
  constructor <;> linarith

/-- Two digits of `X`, with room to add up seven of them. -/
def window (X : ℤ) : ℤ := 2 ^ 32 * (X / 2 ^ 28 % 2 ^ 28) + X % 2 ^ 28

theorem mWindow_eq (hw : w ≤ BAD) : mWindow w e g = window (sg w * 2 ^ g / 2 ^ e) := by
  have h (a b : ℕ) : (if a < b then a else b) % (b + 1) = min a b := by split_ifs <;> rw [Nat.mod_eq_of_lt] <;> omega_cut
  rw [mWindow, window, h, h]; clear h
  generalize hx : @ite ℕ (g ≤ e) _ _ _ = x
  --> x : ℕ
  --> hx : (if g ≤ e then mAdd (mAdd (w / mP2 (min (e - g) 63) % 1152921504606846976) ((18446744073709551615 - mP2 (63 - min (e - g) 63)) % 1152921504606846976)) 1 else w % mP2 (56 - min (g - e) 56) * mP2 (min (g - e) 56)) = x
  --> ⊢ ↑(mAdd (4294967296 * (x % 72057594037927936 / 268435456) % 1152921504606846976) (x % 72057594037927936 % 268435456)) = 2 ^ 32 * (sg w * 2 ^ g / 2 ^ e / 2 ^ 28 % 2 ^ 28) + sg w * 2 ^ g / 2 ^ e % 2 ^ 28
  suffices x ≡ sg w * 2 ^ g / 2 ^ e [ZMOD 2 ^ 56] by clear hx; unmask []; unfold Int.ModEq at this; /-> this : ↑x % 2 ^ 56 = sg w * 2 ^ g / 2 ^ e % 2 ^ 56  ⊢ ↑(… + x % 72057594037927936 % 268435456) = … -/ omega_cut
  subst hx; simp (disch := omega_cut) only [mP2_eq]
  --> ⊢ ↑(if g ≤ e then mAdd (mAdd (w / 2 ^ min (e - g) 63 % 1152921504606846976) ((18446744073709551615 - 2 ^ (63 - min (e - g) 63)) % 1152921504606846976)) 1 else w % 2 ^ (56 - min (g - e) 56) * 2 ^ min (g - e) 56) ≡ sg w * 2 ^ g / 2 ^ e [ZMOD 2 ^ 56]
  split_ifs with h
  --> h : g ≤ e  ⊢ ↑(mAdd … 1) ≡ sg w * 2 ^ g / 2 ^ e [ZMOD 2 ^ 56]
  · obtain ⟨k, rfl⟩ := Nat.le.dest h
    --> k : ℕ;  h : g ≤ g + k
    --> ⊢ ↑(mAdd (mAdd (w / 2 ^ min (g + k - g) 63 % 1152921504606846976) ((18446744073709551615 - 2 ^ (63 - min (g + k - g) 63)) % 1152921504606846976)) 1) ≡ sg w * 2 ^ g / 2 ^ (g + k) [ZMOD 2 ^ 56]
    have : sg w / 2 ^ k = (w / 2 ^ min k 63 : ℕ) - (2 ^ (63 - min k 63) : ℕ) := by
      rcases le_total k 63 with h | h
      --> h : k ≤ 63
      · rw [sg, min_eq_left h, ← pow_sub_mul_pow 2 h, Int.sub_mul_ediv_right _ _ (by simp)]; /-> ⊢ ↑w / 2 ^ k - 2 ^ (63 - k) = ↑(w / 2 ^ k) - ↑(2 ^ (63 - k)) -/ simp
      --> h : 63 ≤ k
      rw [min_eq_right h, ← pow_mul_pow_sub 2 h, ← Int.ediv_ediv_of_nonneg (by simp), sg]
      --> ⊢ (↑w - 2 ^ 63) / 2 ^ 63 / 2 ^ (k - 63) = ↑(w / 2 ^ 63) - ↑(2 ^ (63 - 63))
      obtain e | e : (w - 2 ^ 63 : ℤ) / 2 ^ 63 = 0 ∨ (w - 2 ^ 63 : ℤ) / 2 ^ 63 = -1 := by omega_cut
      · rw [e, Int.zero_ediv]; /-> ⊢ 0 = ↑(w / 2 ^ 63) - ↑(2 ^ (63 - 63)) -/ omega_cut
      · rw [e, Int.neg_one_ediv, Int.sign_eq_one_of_pos (by simp)]; /-> ⊢ -1 = ↑(w / 2 ^ 63) - ↑(2 ^ (63 - 63)) -/ omega_cut
    rw [pow_add, mul_comm (sg w), Int.mul_ediv_mul_of_pos _ _ (by simp), this, Nat.add_sub_cancel_left, Int.ModEq]
    --> ⊢ ↑(mAdd (mAdd (w / 2 ^ min k 63 % 1152921504606846976) ((18446744073709551615 - 2 ^ (63 - min k 63)) % 1152921504606846976)) 1) % 2 ^ 56 = (↑(w / 2 ^ min k 63) - ↑(2 ^ (63 - min k 63))) % 2 ^ 56
    replace := Nat.pow_le_pow_right two_pos (Nat.sub_le 63 (min k 63))
    --> this : 2 ^ (63 - min k 63) ≤ 2 ^ 63
    generalize w / _ = a, 2 ^ (63 - _) = b at *
    --> a b : ℕ;  this : b ≤ 2 ^ 63
    --> ⊢ ↑(mAdd (mAdd (a % 1152921504606846976) ((18446744073709551615 - b) % 1152921504606846976)) 1) % 2 ^ 56 = (↑a - ↑b) % 2 ^ 56
    unmask []; /-> ⊢ ↑(a % 1152921504606846976 + (18446744073709551615 - b) % 1152921504606846976 + 1) % 2 ^ 56 = (↑a - ↑b) % 2 ^ 56 -/ omega_cut
  --> h : ¬g ≤ e
  --> ⊢ ↑(w % 2 ^ (56 - min (g - e) 56) * 2 ^ min (g - e) 56) ≡ sg w * 2 ^ g / 2 ^ e [ZMOD 2 ^ 56]
  obtain ⟨k, rfl⟩ := Nat.exists_eq_add_of_le' (le_of_not_ge h)
  --> k : ℕ;  h : ¬k + e ≤ e
  --> ⊢ ↑(w % 2 ^ (56 - min (k + e - e) 56) * 2 ^ min (k + e - e) 56) ≡ sg w * 2 ^ (k + e) / 2 ^ e [ZMOD 2 ^ 56]
  rw [pow_add, ← mul_assoc, Int.mul_ediv_cancel _ (by simp), Nat.add_sub_cancel, ← Nat.mul_mod_mul_right, pow_sub_mul_pow _ (by simp), sg, sub_mul, Int.ModEq]
  --> ⊢ ↑(w * 2 ^ min k 56 % 2 ^ 56) % 2 ^ 56 = (↑w * 2 ^ k - 2 ^ 63 * 2 ^ k) % 2 ^ 56
  rcases le_total k 56 with h | h
  --> h : k ≤ 56
  · push_cast [min_eq_left h]; /-> ⊢ ↑w * 2 ^ k % 72057594037927936 % 72057594037927936 = (↑w * 2 ^ k - 9223372036854775808 * 2 ^ k) % 72057594037927936 -/ omega_cut
  --> h : 56 ≤ k
  · rw [min_eq_right h, ← pow_mul_pow_sub 2 h, mul_left_comm (w : ℤ)]; /-> ⊢ ↑(w * 2 ^ 56 % 2 ^ 56) % 2 ^ 56 = (2 ^ 56 * (↑w * 2 ^ (k - 56)) - 2 ^ 63 * (2 ^ 56 * 2 ^ (k - 56))) % 2 ^ 56 -/ omega_cut

theorem mCarry_eq {Y : ℕ → ℤ} (hn : n < 8) (h : s = ∑ j ∈ range n, window (Y j)) : mCarry s < 268435464 ∧
    (mCarry s - 134217728 : ℤ) = (∑ j ∈ range n, Y j + 2 ^ 27) / 2 ^ 28 - 2 ^ 28 * ((∑ j ∈ range n, Y j / 2 ^ 28 + 2 ^ 27) / 2 ^ 28) := by
  have this (n) : ∃ a b : ℕ, b ≤ n * 2 ^ 28 ∧ ∑ j ∈ range n, window (Y j) = 2 ^ 32 * a + b ∧
      ∑ j ∈ range n, Y j = 2 ^ 28 * ∑ j ∈ range n, Y j / 2 ^ 28 + b ∧ (2 ^ 28 : ℤ) ∣ ∑ j ∈ range n, Y j / 2 ^ 28 - a := by
    induction n with
    --> hn : n < 8;  h : ↑s = ∑ j ∈ range n, window (Y j)
    --> ⊢ ∃ a, ∃ b ≤ 0 * 2 ^ 28, ∑ j ∈ range 0, window (Y j) = 2 ^ 32 * ↑a + ↑b ∧ ∑ j ∈ range 0, Y j = 2 ^ 28 * ∑ j ∈ range 0, Y j / 2 ^ 28 + ↑b ∧ 2 ^ 28 ∣ ∑ j ∈ range 0, Y j / 2 ^ 28 - ↑a
    | zero => exact ⟨0, 0, by simp⟩
    | succ n ih =>
      --> ih : ∃ a, ∃ b ≤ n * 2 ^ 28, ∑ j ∈ range n, window (Y j) = 2 ^ 32 * ↑a + ↑b ∧ ∑ j ∈ range n, Y j = 2 ^ 28 * ∑ j ∈ range n, Y j / 2 ^ 28 + ↑b ∧ 2 ^ 28 ∣ ∑ j ∈ range n, Y j / 2 ^ 28 - ↑a
      --> ⊢ ∃ a, ∃ b ≤ (n + 1) * 2 ^ 28, ∑ j ∈ range (n + 1), window (Y j) = 2 ^ 32 * ↑a + ↑b ∧ ∑ j ∈ range (n + 1), Y j = 2 ^ 28 * ∑ j ∈ range (n + 1), Y j / 2 ^ 28 + ↑b ∧ 2 ^ 28 ∣ ∑ j ∈ range (n + 1), Y j / 2 ^ 28 - ↑a
      obtain ⟨a, b, _⟩ := ih
      --> a b : ℕ
      --> h✝ : b ≤ n * 2 ^ 28 ∧ ∑ j ∈ range n, window (Y j) = 2 ^ 32 * ↑a + ↑b ∧ ∑ j ∈ range n, Y j = 2 ^ 28 * ∑ j ∈ range n, Y j / 2 ^ 28 + ↑b ∧ 2 ^ 28 ∣ ∑ j ∈ range n, Y j / 2 ^ 28 - ↑a
      exact ⟨a + (Y n / 2 ^ 28 % 2 ^ 28).toNat, b + (Y n % 2 ^ 28).toNat, by simp only [sum_range_succ]; rw [window]; /-> ⊢ b + (Y n % 2 ^ 28).toNat ≤ (n + 1) * 2 ^ 28 ∧ ∑ j ∈ range n, window (Y j) + (2 ^ 32 * (Y n / 2 ^ 28 % 2 ^ 28) + Y n % 2 ^ 28) = 2 ^ 32 * ↑(a + (Y n / 2 ^ 28 % 2 ^ 28).toNat) + ↑(b + (Y n % 2 ^ 28).toNat) ∧ ∑ j ∈ range n, Y j + Y n = 2 ^ 28 * (∑ j ∈ range n, Y j / 2 ^ 28 + Y n / 2 ^ 28) + ↑(b + (Y n % 2 ^ 28).toNat) ∧ 2 ^ 28 ∣ ∑ j ∈ range n, Y j / 2 ^ 28 + Y n / 2 ^ 28 - ↑(a + (Y n / 2 ^ 28 % 2 ^ 28).toNat) -/ omega_cut⟩
  obtain ⟨a, b, _⟩ := this n
  --> a b : ℕ
  --> h✝ : b ≤ n * 2 ^ 28 ∧ ∑ j ∈ range n, window (Y j) = 2 ^ 32 * ↑a + ↑b ∧ ∑ j ∈ range n, Y j = 2 ^ 28 * ∑ j ∈ range n, Y j / 2 ^ 28 + ↑b ∧ 2 ^ 28 ∣ ∑ j ∈ range n, Y j / 2 ^ 28 - ↑a
  rw [mCarry, show s / 4294967296 = a by omega_cut, show s % 4294967296 = b by omega_cut]
  --> ⊢ mAdd (mAdd a 134217728 % 268435456) (mAdd b 134217728 / 268435456) < 268435464 ∧ ↑(mAdd (mAdd a 134217728 % 268435456) (mAdd b 134217728 / 268435456)) - 134217728 = …
  have : |∑ j ∈ range n, window (Y j)| ≤ n * 2 ^ 60 := abs_sum_le fun j _ => by rw [window, abs_le]; /-> j : ℕ;  x✝ : j < n  ⊢ -2 ^ 60 ≤ 2 ^ 32 * (Y j / 2 ^ 28 % 2 ^ 28) + Y j % 2 ^ 28 ∧ 2 ^ 32 * (Y j / 2 ^ 28 % 2 ^ 28) + Y j % 2 ^ 28 ≤ 2 ^ 60 -/ omega_cut
  rw [abs_le] at this
  --> this : -(↑n * 2 ^ 60) ≤ ∑ j ∈ range n, window (Y j) ∧ ∑ j ∈ range n, window (Y j) ≤ ↑n * 2 ^ 60
  rw [mAdd_eq (x := a), mAdd_eq (x := b), mAdd_eq] <;> omega_cut

def swap (g c : ℕ) : ℕ := 4 * (c / 4) + mTwist (4 * (c % 4) + g) / 2

def sgn (g c : ℕ) : ℝ := if mTwist (4 * (c % 4) + g) % 2 = 0 then 1 else -1

/-- The unit 1, i, j or k times a row of quaternions. -/
def turn (g : ℕ) (f : ℕ → ℝ) (c : ℕ) : ℝ := sgn g c * f (swap g c)

theorem mTwist_lt : ∀ k < 16, mTwist k < 8 := by kernel_decide

theorem mSwap_eq (h : g < 4 ∧ c < 2 ^ 32) : mSwap g c = swap g c := by
  have := mTwist_lt (4 * (c % 4) + g); /-> this : 4 * (c % 4) + g < 16 → mTwist (4 * (c % 4) + g) < 8 -/ unmask [mSwap, swap]

theorem mTwist_zero : mTwist (4 * (c % 4)) = 2 * (c % 4) := (by kernel_decide : ∀ k < 4, mTwist (4 * k) = 2 * k) _ (by omega_cut)

theorem swap_zero : swap 0 c = c := by simp [swap, mTwist_zero, Nat.div_add_mod]

theorem sgn_zero : sgn 0 c = 1 := by simp [sgn, mTwist_zero]

theorem turn_zero (f) : turn 0 f = f := by ext; /-> x✝ : ℕ  ⊢ turn 0 f x✝ = f x✝ -/ rw [turn, swap_zero, sgn_zero, one_mul]

theorem abs_sgn (x : ℝ) : |sgn g c * x| = |x| := by unfold sgn; /-> ⊢ |(if mTwist (4 * (c % 4) + g) % 2 = 0 then 1 else -1) * x| = |x| -/ split_ifs <;> simp

theorem swap_lt (hg : g < 4) (h : g = 0 ∨ w % 4 = 0) (hc : c < w) : swap g c < w := by
  obtain rfl | h := h
  --> hg : 0 < 4  ⊢ swap 0 c < w
  · rwa [swap_zero]
  --> h : w % 4 = 0
  · have := mTwist_lt (4 * (c % 4) + g); unfold swap; /-> this : 4 * (c % 4) + g < 16 → mTwist (4 * (c % 4) + g) < 8  ⊢ 4 * (c / 4) + mTwist (4 * (c % 4) + g) / 2 < w -/ omega_cut

end
end Poly.Machine
end

section -- Machine.Store
/-! Coefficients and blocks. -/

namespace Poly.Machine
open Finset
noncomputable section
set_option exponentiation.threshold 3000

class Checked extends Tables where
  static : eStaticOk
  fix (d k i) : mRunH d k i = step ⟨mBase k, peek (mRunH d k) i, mRun.noise d i, mRun.mix (peek (mRunH d k) i) i, mRun.scale, mRound⟩ i
  mod (b p x y i) : eRunPH b p x y i = step ⟨mBase (mTask b), peek (eRunPH b p x y) i, eRunP.noise p x, eRunP.mix, eRunP.times p, eRunP.finish p⟩ i
export Checked (static)

variable [Checked] {b e i j k n r s t x : ℕ}

theorem mMantOk.win (h : mMantOk k) : (∃ z : ℤ, mMant k = z) ∧ ∀ e < 2048, mWin (2048 * k + e) = ⌊mMant k * mE e⌋ % 2 ^ 64 := by
  obtain ⟨P, P0, Ps⟩ : ∃ P : ℕ → ℤ, P 0 = -(mWin (2048 * k) % 2 : ℕ) ∧ ∀ e, P (e + 1) = 2 * P e + (mWin (2048 * k + (e + 1)) % 2 : ℕ) :=
    ⟨Nat.rec _ fun e x => 2 * x + (mWin (2048 * k + (e + 1)) % 2 : ℕ), rfl, fun _ => rfl⟩
  have h1 (e) (he : e < 2048) : mWin (2048 * k + e) = P e % 2 ^ 64 := by
    induction e with
    --> he : 0 < 2048  ⊢ ↑(mWin (2048 * k + 0)) = P 0 % 2 ^ 64
    | zero => have := h.start; rw [add_zero]; /-> this : mWin (2048 * k) = 0 ∨ mWin (2048 * k) = 18446744073709551615  ⊢ ↑(mWin (2048 * k)) = P 0 % 2 ^ 64 -/ omega_cut
    --> ih : e < 2048 → ↑(mWin (2048 * k + e)) = P e % 2 ^ 64;  he : e + 1 < 2048
    --> ⊢ ↑(mWin (2048 * k + (e + 1))) = P (e + 1) % 2 ^ 64
    | succ e ih => have := (h.next e (by omega_cut)).1; have := ih (by omega_cut); rw [Ps]; /-> this✝ : mWin (2048 * k + (e + 1)) / 2 = mWin (2048 * k + e) % 9223372036854775808;  this : ↑(mWin (2048 * k + e)) = P e % 2 ^ 64  ⊢ ↑(mWin (2048 * k + (e + 1))) = (2 * P e + ↑(mWin (2048 * k + (e + 1)) % 2)) % 2 ^ 64 -/ omega_cut
  have h2 (e j) : P (e + j) / 2 ^ j = P e := by
    induction j with
    --> ⊢ P (e + 0) / 2 ^ 0 = P e
    | zero => simp
    --> ih : P (e + j) / 2 ^ j = P e  ⊢ P (e + (j + 1)) / 2 ^ (j + 1) = P e
    | succ j ih => rw [pow_succ', ← Int.ediv_ediv_of_nonneg (by simp), ← ih, ← add_assoc, Ps]; /-> ⊢ (2 * P (e + j) + ↑(mWin (2048 * k + (e + j + 1)) % 2)) / 2 / 2 ^ j = P (e + j) / 2 ^ j -/ exact congrArg (· / _) (by omega_cut)
  have h3 (j) (hj : j < 1024) : P (1024 + j) = P 1024 * 2 ^ j := by
    induction j with
    --> hj : 0 < 1024  ⊢ P (1024 + 0) = P 1024 * 2 ^ 0
    | zero => simp
    --> ih : j < 1024 → P (1024 + j) = P 1024 * 2 ^ j;  hj : j + 1 < 1024
    --> ⊢ P (1024 + (j + 1)) = P 1024 * 2 ^ (j + 1)
    | succ j ih => rw [← add_assoc, Ps, ih (by omega_cut), (h.next _ (by omega_cut)).2.resolve_left (by omega_cut)]; /-> ⊢ 2 * (P 1024 * 2 ^ j) + ↑0 = P 1024 * 2 ^ (j + 1) -/ ring
  have h4 : mMant k = P 1024 := by
    let f (l) : ℝ := P (64 * l) * mE (2048 - 64 * l)
    rw [mMant, sum_ext (g := fun l => f (l + 1) - f l) fun l hl => ?_, sum_range_sub]
    --> ⊢ f 16 - f 0 - mE 2048 * ↑(mWin (2048 * k) % 2) = ↑(P 1024)
    · simp only [f, Nat.reduceMul, Nat.reduceSub, mE_one, P0, Int.cast_neg, Int.cast_natCast]; /-> ⊢ ↑(P 1024) * 1 - -↑(mWin (2048 * k) % 2) * mE 2048 - mE 2048 * ↑(mWin (2048 * k) % 2) = ↑(P 1024) -/ ring
    --> l : ℕ;  hl : l < 16  ⊢ mE (1984 - 64 * l) * ↑(mWin (2048 * k + 64 * (l + 1))) = f (l + 1) - f l
    have : mWin (2048 * k + 64 * (l + 1)) = P (64 * (l + 1)) - 2 ^ 64 * P (64 * l) := by
      rw [h1 _ (by omega_cut), ← h2 (64 * l) 64, Nat.mul_succ]; /-> ⊢ P (64 * l + 64) % 2 ^ 64 = P (64 * l + 64) - 2 ^ 64 * (P (64 * l + 64) / 2 ^ 64) -/ omega_cut
    rify at this
    --> this : ↑(mWin (2048 * k + 64 * (l + 1))) = ↑(P (64 * (l + 1))) - 2 ^ 64 * ↑(P (64 * l))
    simp only [f, this, show 2048 - 64 * l = 1984 - 64 * l + 64 by omega_cut, show 2048 - 64 * (l + 1) = 1984 - 64 * l by omega_cut, mE_add]
    --> ⊢ mE (1984 - 64 * l) * (↑(P (64 * (l + 1))) - 2 ^ 64 * ↑(P (64 * l))) = ↑(P (64 * (l + 1))) * mE (1984 - 64 * l) - ↑(P (64 * l)) * (mE (1984 - 64 * l) * 2 ^ 64)
    ring
  refine ⟨⟨_, h4⟩, fun e he => (h1 e he).trans (congrArg (· % _) ?_)⟩
  --> e : ℕ;  he : e < 2048  ⊢ P e = ⌊mMant k * mE e⌋
  obtain ⟨j, hj⟩ | ⟨j, rfl⟩ := (le_total e 1024).imp Nat.le.dest Nat.le.dest
  --> j : ℕ;  hj : e + j = 1024
  · rw [h4, eq_div_of_mul_eq (by simp) (mE_add.symm.trans (hj ▸ mE_one)), mul_one_div, ← h2 e j, hj]
    --> ⊢ P 1024 / 2 ^ j = ⌊↑(P 1024) / 2 ^ j⌋
    simpa using (Int.floor_div_natCast (P 1024 : ℝ) (2 ^ j)).symm
  --> j : ℕ;  he : 1024 + j < 2048  ⊢ P (1024 + j) = ⌊mMant k * mE (1024 + j)⌋
  · rw [h4, h3 _ (by omega_cut), mE_add, mE_one, one_mul, ← Int.floor_intCast (R := ℝ) (_ * _)]; push_cast; /-> ⊢ ⌊↑(P 1024) * 2 ^ j⌋ = ⌊↑(P 1024) * 2 ^ j⌋ -/ rfl

/-- The multiplier of an operation. -/
def coef (i : ℕ) : ℝ := mMant (i / 2048) * mE (i % 2048)

theorem scale_near (hk : i / 2048 < mNMant) (hi : i % 2048 < 1984 ∧ i < 2 ^ 24) (hx : x ≤ BAD) :
    Near (2 ^ 60) (mRun.scale x i - sg x * coef i) 3 := by
  have h1 := (static.store.mant _ hk).win.2 (i % 2048) (by omega_cut)
  --> h1 : ↑(mWin (2048 * (i / 2048) + i % 2048)) = ⌊mMant (i / 2048) * mE (i % 2048)⌋ % 2 ^ 64
  have h2 := (static.store.mant _ hk).win.2 (i % 2048 + 64) (by omega_cut)
  --> h2 : ↑(mWin (2048 * (i / 2048) + (i % 2048 + 64))) = ⌊mMant (i / 2048) * mE (i % 2048 + 64)⌋ % 2 ^ 64
  rw [mE_add, ← mul_assoc, ← coef, show _ + _ = i + 64 by omega_cut] at h2
  --> h2 : ↑(mWin (i + 64)) = ⌊coef i * 2 ^ 64⌋ % 2 ^ 64
  rw [Nat.div_add_mod, ← coef, ← Int.mul_natCast_floor_div_cancel (n := 2 ^ 64) (by simp), Nat.cast_pow, Nat.cast_ofNat] at h1
  --> h1 : ↑(mWin i) = ⌊coef i * 2 ^ 64⌋ / ↑(2 ^ 64) % 2 ^ 64
  unmask [mRun.scale]
  --> ⊢ Near (2 ^ 60) (↑(mScale x (mWin i) (mWin (i + 64))) - ↑(sg x) * coef i) 3
  obtain ⟨z, hz⟩ := mScale_eq (a := mWin i) (b := mWin (i + 64)) hx (by omega_cut)
  --> z : ℤ
  --> hz : |2 ^ 64 * (↑(mScale x (mWin i) (mWin (i + 64))) - sg x * ↑(mWin i) - 2 ^ 60 * z) - sg x * ↑(mWin (i + 64))| ≤ 2 ^ 65
  obtain ⟨q, hq⟩ : 2 ^ 128 ∣ ⌊coef i * 2 ^ 64⌋ - mWin (i + 64) - 2 ^ 64 * mWin i := by omega_cut
  have : |sg x| ≤ 2 ^ 63 := by rw [sg, abs_le]; /-> ⊢ -2 ^ 63 ≤ ↑x - 2 ^ 63 ∧ ↑x - 2 ^ 63 ≤ 2 ^ 63 -/ omega_cut
  rify at this hq hz
  --> this : |↑(sg x)| ≤ 2 ^ 63
  --> hq : ↑⌊coef i * 2 ^ 64⌋ - ↑(mWin (i + 64)) - 2 ^ 64 * ↑(mWin i) = 2 ^ 128 * ↑q
  --> hz : |2 ^ 64 * (… - ↑(sg x) * ↑(mWin i) - 2 ^ 60 * ↑z) - ↑(sg x) * ↑(mWin (i + 64))| ≤ 2 ^ 65
  replace := abs_mul_le this (Int.abs_fract.trans_le (Int.fract_lt_one (coef i * 2 ^ 64)).le)
  --> this : |↑(sg x) * Int.fract (coef i * 2 ^ 64)| ≤ 2 ^ 63 * 1
  replace hq := congrArg ((sg x : ℝ) * ·) hq
  --> hq : ↑(sg x) * (↑⌊coef i * 2 ^ 64⌋ - ↑(mWin (i + 64)) - 2 ^ 64 * ↑(mWin i)) = ↑(sg x) * (2 ^ 128 * ↑q)
  refine ⟨z - 16 * q * sg x, ?_⟩
  --> ⊢ |↑(mScale x (mWin i) (mWin (i + 64))) - ↑(sg x) * coef i - 2 ^ 60 * ↑(z - 16 * q * sg x)| ≤ 3
  push_cast [abs_le, Int.fract] at this hz hq ⊢
  --> this : -(2 ^ 63 * 1) ≤ ↑(sg x) * (coef i * 2 ^ 64 - ↑⌊coef i * 2 ^ 64⌋) ∧ ↑(sg x) * (coef i * 2 ^ 64 - ↑⌊coef i * 2 ^ 64⌋) ≤ 2 ^ 63 * 1
  --> hz : -2 ^ 65 ≤ … ∧ 2 ^ 64 * (↑(mScale x (mWin i) (mWin (i + 64))) - ↑(sg x) * ↑(mWin i) - 2 ^ 60 * ↑z) - ↑(sg x) * ↑(mWin (i + 64)) ≤ 2 ^ 65
  --> ⊢ -3 ≤ … - 2 ^ 60 * (↑z - 16 * ↑q * ↑(sg x)) ∧ ↑(mScale x (mWin i) (mWin (i + 64))) - ↑(sg x) * coef i - 2 ^ 60 * (↑z - 16 * ↑q * ↑(sg x)) ≤ 3
  constructor <;> linarith only [this, hz, hq]

theorem mant_le (hk : k < mNMant) : |mMant k * mE e| ≤ mE (mBits k + e) :=
  (abs_mul_le (static.store.mant k hk).bits (abs_of_pos (mE_pos e)).le).trans_eq (by unfold mE; /-> ⊢ 2 ^ (1024 + mBits k) / 2 ^ 1024 * (2 ^ e / 2 ^ 1024) = 2 ^ (mBits k + e) / 2 ^ 1024 -/ ring)

theorem mCoOk.le (h : mCoOk k) : |mVal k| ≤ mE (512 + mTop k) := (mant_le h.lt.1).trans_eq (by rw [mTop, add_left_comm])

theorem grid_mono (h : s ≤ t) (ht : t ≤ 32) : mB s ≤ mB t := by
  induction t, h using Nat.le_induction with
  --> ht : s ≤ 32  ⊢ mB s ≤ mB s
  | base => rfl
  --> ih : t ≤ 32 → mB s ≤ mB t;  ht : t + 1 ≤ 32  ⊢ mB s ≤ mB (t + 1)
  | succ t _ ih => have := static.store.grid.mono t ht; /-> this : mB t ≤ mB (t + 1) ∧ mB (t + 1) % 16 = 0 -/ omega_cut

theorem grid_le (h : s ≤ 32) : mB s ≤ 1568 ∧ mB s % 16 = 0 := by
  refine ⟨(grid_mono h le_rfl).trans static.store.grid.last, ?_⟩
  --> ⊢ mB s % 16 = 0
  cases s
  --> h : 0 ≤ 32  ⊢ mB 0 % 16 = 0
  exacts [by rw [static.store.grid.zero], (static.store.grid.mono _ h).2]

theorem grid_parts (h : n ≤ mB k) (hk : k ≤ 32) : Parts n k mB (mLen n) := by
  simpa only [min_eq_left h] using! Parts.of_mono n static.store.grid.zero fun s hs => (static.store.grid.mono s (hs.trans_le hk)).1

theorem block_ok (hb : 0 < b ∧ b < eNB) (hs : s < 32) : mBlockOk b s := by
  convert (static.store.block (32 * b + s) (by omega_cut)).resolve_left (by omega_cut) <;> omega_cut

theorem eX_supp (h : eX b i j ≠ 0) : i < eRows b ∧ j < eCols b := (ite_ne_right_iff.1 h).1

theorem eX_eq (hb : 0 < b) (hs : s < 32) (hr : r < mLen (eRows b) s) (hj : j < eCols b) : eX b (mB s + r) j = mEntry b s r j := by
  unfold mLen at *
  --> hr : r < min (eRows b) (mB (s + 1)) - mB s
  simp (disch := omega_cut) only [eX, if_pos, if_neg, mSeg, static.store.grid.chunk, Nat.add_mul_mod_self_left, Nat.mod_eq_of_lt, Nat.add_sub_cancel_left]

theorem eX_cases (hb : 0 < b ∧ b < eNB) (h : i < eRows b ∧ j < eCols b) :
    (∃ s < 32, ∃ r < mLen (eRows b) s, mB s + r = i) ∧ ∃ s < 32, ∃ r < mLen (eCols b) s, mB s + r = j :=
  have := (block_ok hb (Nat.succ_pos _)).size
  h.imp (grid_parts this.1 le_rfl).iff.1 (grid_parts this.2 le_rfl).iff.1

theorem mFour.entry (h : mFour b s k i e) (B : mBlockOk b s) : mEntry b s r (i + j) =
    (∑ l ∈ range 4, 2 ^ (28 * l) * (134217728 - mDigit (mTile b s (k + l)) r (i + j) : ℝ)) * mE (512 + F.exp (mTile b s k)) := by
  have few := B.few; have lt := h.lt.1
  --> few : mTiles b s < 8;  lt : k < 5
  have (l) (hl : l < 8) (e : (134217728 - mDigit (mTile b s l) r (i + j)) * mE (512 + F.exp (mTile b s l)) ≠ 0) : k ≤ l ∧ l < k + 4 ∧ l < mTiles b s := by
    by_contra no
    --> no : ¬(k ≤ l ∧ l < k + 4 ∧ l < mTiles b s)  ⊢ False
    have := (if_neg no).ge.trans (le_of_sum h.rest.le l hl)
    --> this : 16 * F.len (mTile b s l) - i ≤ 0
    rw [mDigit, if_neg (by omega_cut)] at e; /-> e : (134217728 - ↑134217728) * mE (512 + F.exp (mTile b s l)) ≠ 0 -/ simp at e
  rw [mEntry, sum_congr_of_eq_on_inter (s₂ := Ico k (k + 4)) _ _ fun _ _ _ => rfl, sum_Ico_eq_sum_range, Nat.add_sub_cancel_left, sum_mul]
  --> ⊢ ∑ k_1 ∈ range 4, (134217728 - ↑(mDigit (mTile b s (k + k_1)) r (i + j))) * mE (512 + F.exp (mTile b s (k + k_1))) = ∑ i_1 ∈ range 4, 2 ^ (28 * i_1) * (134217728 - ↑(mDigit (mTile b s (k + i_1)) r (i + j))) * mE (512 + F.exp (mTile b s k))
  · exact sum_ext fun l hl => by rw [h.exp l hl, ← add_assoc, mE_add]; /-> l : ℕ;  hl : l < 4  ⊢ (134217728 - ↑(mDigit (mTile b s (k + l)) r (i + j))) * (mE (512 + F.exp (mTile b s k)) * 2 ^ (28 * l)) = 2 ^ (28 * l) * (134217728 - ↑(mDigit (mTile b s (k + l)) r (i + j))) * mE (512 + F.exp (mTile b s k)) -/ ring
  --> ⊢ ∀ a ∈ range (mTiles b s), a ∉ Ico k (k + 4) → (134217728 - ↑(mDigit (mTile b s a) r (i + j))) * mE (512 + F.exp (mTile b s a)) = 0
  all_goals simp only [mem_range, mem_Ico]; intros; exact not_not.1 (mt (this _ (by omega_cut)) (by omega_cut))

theorem mHorner_eq {y} : (mHorner x y i j s - mHorner y x j i t : ℝ) = 2 ^ 28 * (x - y) + i * (s - 134217728) - j * (t - 134217728) := by
  rcases le_total x y with h | h <;> push_cast [mHorner, h, Nat.sub_eq_zero_of_le h] <;> ring

theorem mE_cancel {x y : ℝ} (h : x * (2 ^ (i - j) : ℕ) = y * (2 ^ (j - i) : ℕ)) : x * mE (k + i) = y * mE (k + j) := by
  rw [show k + i = k + min i j + (i - j) by omega_cut, show k + j = k + min i j + (j - i) by omega_cut, mE_add, mE_add (b := j - i)]
  --> ⊢ x * (mE (k + min i j) * 2 ^ (i - j)) = y * (mE (k + min i j) * 2 ^ (j - i))
  push_cast at h; /-> h : x * 2 ^ (i - j) = y * 2 ^ (j - i) -/ linear_combination h * mE (k + min i j)

theorem eX_tr (hb : b < eNB) (ht : eTr b ≠ 0) : eX (eTr b) j i = eX b i j := by
  replace hb := And.intro (Nat.pos_of_ne_zero fun h : b = 0 => ht (h ▸ static.store.zero.2)) hb
  --> hb : 0 < b ∧ b < eNB
  have tr {s} (hs : s < 32) := (block_ok hb hs).tr.resolve_left ht
  --> tr : ∀ {s : ℕ}, s < 32 → mMirrorOk b (eTr b) s (mLen (eRows b) s)
  obtain ⟨h1, h2, h3⟩ := (tr (Nat.succ_pos _)).shape
  --> h1 : eTr b < eNB;  h2 : eRows (eTr b) = eCols b;  h3 : eCols (eTr b) = eRows b
  by_cases h : i < eRows b ∧ j < eCols b; swap
  --> h : ¬(i < eRows b ∧ j < eCols b)
  · rw [eX, eX, if_neg h, if_neg (by omega_cut)]
  --> h : i < eRows b ∧ j < eCols b
  obtain ⟨⟨s, hs, r, hr, rfl⟩, t, lt, j, hj, rfl⟩ := eX_cases hb h
  --> s : ℕ;  hs : s < 32;  r : ℕ;  hr : r < mLen (eRows b) s;  t : ℕ;  lt : t < 32
  --> hj : j < mLen (eCols b) t;  h : mB s + r < eRows b ∧ mB t + j < eCols b
  --> ⊢ eX (eTr b) (mB t + j) (mB s + r) = eX b (mB s + r) (mB t + j)
  rw [eX_eq hb.1 hs hr h.2, eX_eq (by omega_cut) lt (h2 ▸ hj) (h3 ▸ h.1)]
  --> ⊢ mEntry (eTr b) t j (mB s + r) = mEntry b s r (mB t + j)
  have P := ((tr hs).pair.resolve_left (by omega_cut) t lt).same.resolve_left (by omega_cut)
  split_ifs at P with k; swap; /-> k : ¬(mFour b s (mLowest b s (eTr b) t) (mB t) (F.exp (mTile (eTr b) t (mLowest (eTr b) t b s))) ∧ mFour (eTr b) t (mLowest (eTr b) t b s) (mB s) (F.exp (mTile b s (mLowest b s (eTr b) t))));  P : ∀ r < mLen (eRows b) s, ∀ j < mLen (eCols b) t, mEntry b s r (mB t + j) = mEntry (eTr b) t j (mB s + r) -/ exact (P r hr j hj).symm
  --> k : mFour b s (mLowest b s (eTr b) t) (mB t) (F.exp (mTile (eTr b) t (mLowest (eTr b) t b s))) ∧ mFour (eTr b) t (mLowest (eTr b) t b s) (mB s) (F.exp (mTile b s (mLowest b s (eTr b) t)))
  --> P : mFastOk (mTile b s (mLowest b s (eTr b) t)) (mTile b s (mLowest b s (eTr b) t + 1)) (mTile b s (mLowest b s (eTr b) t + 2)) (mTile b s (mLowest b s (eTr b) t + 3)) (mTile (eTr b) t (mLowest (eTr b) t b s)) (mTile (eTr b) t (mLowest (eTr b) t b s + 1)) (mTile (eTr b) t (mLowest (eTr b) t b s + 2)) (mTile (eTr b) t (mLowest (eTr b) t b s + 3)) (mB s) (mB t) (mLen (eRows b) s) (mLen (eCols b) t)
  rw [k.1.entry (block_ok hb hs), k.2.entry (block_ok (by omega_cut) lt)]
  --> ⊢ (∑ l ∈ range 4, 2 ^ (28 * l) * (134217728 - ↑(mDigit (mTile (eTr b) t (mLowest (eTr b) t b s + l)) j (mB s + r)))) * mE (512 + F.exp (mTile (eTr b) t (mLowest (eTr b) t b s))) = (∑ l ∈ range 4, 2 ^ (28 * l) * (134217728 - ↑(mDigit (mTile b s (mLowest b s (eTr b) t + l)) r (mB t + j)))) * mE (512 + F.exp (mTile b s (mLowest b s (eTr b) t)))
  have a := sub_eq_zero.2 (congrArg (Nat.cast (R := ℝ)) (P.same r hr j hj).eq)
  have := k.1.lt.2; have := k.2.lt.2
  --> this✝ : F.exp (mTile b s (mLowest b s (eTr b) t)) < 35 + F.exp (mTile (eTr b) t (mLowest (eTr b) t b s))
  --> this : F.exp (mTile (eTr b) t (mLowest (eTr b) t b s)) < 35 + F.exp (mTile b s (mLowest b s (eTr b) t))
  rw [mHorner_eq, mHorner_eq, mHorner_eq, mHorner_eq, mP2_eq (by omega_cut), mP2_eq (by omega_cut)] at a
  refine mE_cancel ?_
  --> ⊢ … * ↑(2 ^ (… - …)) = (∑ l ∈ range 4, 2 ^ (28 * l) * (134217728 - ↑(mDigit (mTile b s (mLowest b s (eTr b) t + l)) r (mB t + j)))) * ↑(2 ^ (F.exp (mTile b s (mLowest b s (eTr b) t)) - F.exp (mTile (eTr b) t (mLowest (eTr b) t b s))))
  simp only [sum_range_succ, sum_range_zero, add_zero]; linear_combination a

end
end Poly.Machine
end

section -- Machine.Heap
/-! Where the variables lie in the heap. -/

namespace Poly.Machine
open Finset
noncomputable section

variable [Checked]

/-- A run that has not failed below the address `top`. -/
structure Run where
  H : ℕ → ℕ
  (task top : ℕ)
  noise : ℕ → ℕ → ℕ → ℕ
  mix : ℕ → ℕ → ℕ → ℕ → ℕ → ℕ → ℕ
  (scale finish : ℕ → ℕ → ℕ)
  eq (i) : H i = step ⟨mBase task, peek H i, noise i, mix i, scale, finish⟩ i
  mix_eq (i) : mix i = mRun.mix (peek H i) i ∨ mix i = 0
  ok : ∀ i < top, H i ≤ BAD

def Run.Γ (R : Run) (i : ℕ) : Heap := ⟨mBase R.task, peek R.H i, R.noise i, R.mix i, R.scale, R.finish⟩

variable {R : Run} {Γ : Heap} {H : ℕ → ℕ} {a b c e i j k n o q r s u v w x : ℕ}

theorem Run.peek (h : q < i) : (R.Γ i).peek q k = R.H (q - k) := if_pos (.inl h)

structure Run.Has (R : Run) (v : ℕ) : Prop where
  lt : v < mN
  own : mAlias v = 0
  task : mTask (mOwner v) = R.task
  le : mEnd v ≤ R.top

theorem mVarOk.live (h : mVarOk v) (k : mAlias v = 0) : mLiveOk v := (if_pos k).mp h.body

theorem Run.Has.ok (h : R.Has v) : mVarOk v := static.var v h.lt

theorem Run.Has.live (h : R.Has v) : mLiveOk v := h.ok.live h.own

theorem mVarOk.end_le (h : mVarOk v) (k : mBefore u v) : mEnd u ≤ mEnd v := k.addr.trans h.addr.2.1

theorem Run.Has.before (h : R.Has v) (k : mBefore u v) : R.Has u :=
  ⟨k.lt.trans h.lt, k.live, k.task.trans h.task, (h.ok.end_le k).trans h.le⟩

theorem mLiveOk.parts (h : mLiveOk v) : Parts (mDim v) (mSegs v) mB fun s => F.len (mA v s) := by
  have := @Parts.of_add (mSegs v) (fun s => if s = mSegs v then mDim v else mB s) (fun s => F.len (mA v s))
    ((if_neg h.segs.1.ne).trans static.store.grid.zero) fun s hs => by rw [if_neg hs.ne, (h.cell s hs).len]
  --> this : Parts (if mSegs v = mSegs v then mDim v else mB (mSegs v)) (mSegs v) (fun s => if s = mSegs v then mDim v else mB s) fun s => F.len (mA v s)
  rw [if_pos rfl] at this
  --> this : Parts (mDim v) (mSegs v) (fun s => if s = mSegs v then mDim v else mB s) fun s => F.len (mA v s)
  exact ⟨fun f => (this.sum f).trans (sum_ext fun s hs => by rw [if_neg hs.ne])⟩

theorem mLiveOk.len_lt (h : mLiveOk v) (hd : mDim v ≤ mB (mSegs v)) (hs : s < mSegs v) (hr : r < F.len (mA v s)) :
    s < 32 ∧ r < mLen (mDim v) s := by
  have := h.parts.lt hs hr; have := h.segs; have := (h.cell s hs).len
  --> this✝¹ : mB s + r < mDim v;  this✝ : 0 < mSegs v ∧ mSegs v ≤ 32
  --> this : mB s + F.len (mA v s) = if s + 1 = mSegs v then mDim v else mB (s + 1)
  unfold mLen; /-> ⊢ s < 32 ∧ r < min (mDim v) (mB (s + 1)) - mB s -/ split_ifs at this with e <;> (try rw [e]) <;> omega_cut

/-- Row `r` and column `c` of segment `s`. -/
structure Spot (v s r c : ℕ) : Prop where
  seg : s < mSegs v
  row : r < F.len (mA v s)
  col : c < mW v

def addr (v s r c : ℕ) : ℕ := F.at (mA v s) + (r * mW v + c)

def loc (v s r c n : ℕ) : ℕ := mPlace (mA v s) n + (r * mW v + c)

theorem loc_eq : loc v s r c n = addr v s r c + n * (F.len (mA v s) * F.width (mA v s)) := add_right_comm ..

def word (H : ℕ → ℕ) (v s r c n : ℕ) : ℤ := sg (H (loc v s r c n))

/-- The sum of the first `n` words. -/
def upto (H : ℕ → ℕ) (v s r c n : ℕ) : ℝ := ∑ m ∈ range n, word H v s r c m * mE (512 + mGrid (mSt v s m))

def val (H : ℕ → ℕ) (v i c : ℕ) : ℝ :=
  if c < mW v then ∑ x ∈ pairs (mSegs v) fun s => F.len (mA v s) with mB x.1 + x.2 = i, upto H v x.1 x.2 c (F.words (mA v x.1)) else 0

theorem mLiveOk.val_eq (h : mLiveOk v) (p : Spot v s r c) : val H v (mB s + r) c = upto H v s r c (F.words (mA v s)) := by
  rw [val, if_pos p.col, h.parts.filter p.seg p.row, sum_singleton]

/-- The address `i` belongs to `v`, and its page says `a b c`. -/
structure Paged (v i a b c : ℕ) : Prop where
  lo : mAddr v ≤ i
  hi : i < mEnd v
  page : mPageOk (mPage (mBase (mTask (mOwner v)) + i / 32)) a b c

theorem mPagesOk.paged (h : mPagesOk v q n a b c) (hi : q ≤ i ∧ i < q + n) : Paged v i a b c :=
  ⟨h.lo.trans hi.1, hi.2.trans_le h.hi, by convert h.page (i / 32 - q / 32) (by omega_cut) using 3; /-> ⊢ i / 32 = q / 32 + (i / 32 - q / 32) -/ omega_cut⟩

theorem mLiveOk.small (h : mLiveOk v) (p : Spot v s r c) :
    r * mW v + c < F.len (mA v s) * F.width (mA v s) ∧ r < 2048 ∧ c < mW v ∧ mW v < 128 ∧ r * mW v + c < 2048 * 128 :=
  have e := (h.cell s p.seg).width
  have w : mW v < 128 := e ▸ F.width.lt _
  have lt := index_lt p.row p.col
  ⟨by rwa [e], p.row.trans (F.len.lt _), p.col, w, lt.trans (Nat.mul_lt_mul'' (F.len.lt _) w)⟩

theorem mLiveOk.loc_lt (h : mLiveOk v) (p : Spot v s r c) (hn : n < k) : loc v s r c n < mPlace (mA v s) k := by
  have := index_lt hn (h.small p).1; unfold loc mPlace; /-> this : n * (F.len (mA v s) * F.width (mA v s)) + (r * mW v + c) < k * (F.len (mA v s) * F.width (mA v s))  ⊢ F.at (mA v s) + n * (F.len (mA v s) * F.width (mA v s)) + (r * mW v + c) < F.at (mA v s) + k * (F.len (mA v s) * F.width (mA v s)) -/ omega_cut

theorem mLiveOk.paged (h : mLiveOk v) (p : Spot v s r c) (hn : n < F.words (mA v s)) : Paged v (loc v s r c n) 0 (mCell0 v + s) (mStrip0 v s) := by
  have := h.loc_lt p hn; have := (h.cell s p.seg).room
  --> this✝ : loc v s r c n < mPlace (mA v s) (F.words (mA v s))
  --> this : F.memos (mA v s) * (F.len (mA v s) * F.width (mA v s)) ≤ F.at (mA v s)
  exact (h.cell s p.seg).pages.paged (by rw [add_mul]; unfold loc mPlace mMemos at *; omega_cut)

theorem mLiveOk.first (h : mLiveOk v) (p : Spot v s r c) : Paged v (addr v s r c) 0 (mCell0 v + s) (mStrip0 v s) := by
  simpa [loc_eq] using h.paged p (h.cell s p.seg).pos

theorem Run.Has.at (h : R.Has v) (p : Paged v i a b c) : R.H i ≤ BAD ∧
    ∃ pg, F.cell pg = b ∧ F.ref pg = c ∧ R.H i = if a = 0 then step.cell (R.Γ i) i pg else step.packed (R.Γ i) i pg (mPlane c) := by
  obtain ⟨rfl, h1, rfl⟩ := h.task ▸ p.page.eq
  --> h1 : F.cell (mPage (mBase R.task + i / 32)) = b
  --> p : Paged v i (F.packed (mPage (mBase R.task + i / 32))) b (F.ref (mPage (mBase R.task + i / 32)))
  --> ⊢ R.H i ≤ 18446744073709551615 ∧ ∃ pg, F.cell pg = b ∧ F.ref pg = F.ref (mPage (mBase R.task + i / 32)) ∧ R.H i = if F.packed (mPage (mBase R.task + i / 32)) = 0 then step.cell (R.Γ i) i pg else step.packed (R.Γ i) i pg (mPlane (F.ref (mPage (mBase R.task + i / 32))))
  exact ⟨R.ok i (p.hi.trans_le h.le), _, h1, rfl, R.eq i⟩

theorem Run.Has.memo (h : R.Has v) (p : Spot v s r c) (hj : j < F.memos (mA v s))
    (hi : mMemos (mA v s) + j * (F.len (mA v s) * F.width (mA v s)) + (r * mW v + c) = i) :
    R.H i = step.dots.term (R.Γ i) i 9 r (mW v - c) (F.ops (mSt v s (F.words (mA v s))) + j) := by
  have C := h.live.cell s p.seg
  --> C : mCellOk v s
  have lt := (h.live.small p).1
  --> lt : r * mW v + c < F.len (mA v s) * F.width (mA v s)
  have := index_lt hj lt; have := C.room; have := F.memos.lt (mA v s); have := mMemos.eq_1 (mA v s)
  --> this✝² : j * (F.len (mA v s) * F.width (mA v s)) + (r * mW v + c) < F.memos (mA v s) * (F.len (mA v s) * F.width (mA v s))
  --> this✝¹ : F.memos (mA v s) * (F.len (mA v s) * F.width (mA v s)) ≤ F.at (mA v s)
  --> this✝ : F.memos (mA v s) < 2048
  --> this : mMemos (mA v s) = F.at (mA v s) - F.memos (mA v s) * (F.len (mA v s) * F.width (mA v s))
  obtain ⟨-, pg, h1, h2, e⟩ := h.at (C.pages.paged (i := i) (by rw [add_mul]; /-> ⊢ mMemos (mA v s) ≤ i ∧ i < mMemos (mA v s) + (F.memos (mA v s) * (F.len (mA v s) * F.width (mA v s)) + F.words (mA v s) * (F.len (mA v s) * F.width (mA v s))) -/ omega_cut))
  --> pg : ℕ;  h1 : F.cell pg = mCell0 v + s;  h2 : F.ref pg = mStrip0 v s
  --> e : R.H i = if 0 = 0 then step.cell (R.Γ i) i pg else step.packed (R.Γ i) i pg (mPlane (mStrip0 v s))
  rw [e]; clear e
  --> ⊢ (if 0 = 0 then step.cell (R.Γ i) i pg else step.packed (R.Γ i) i pg (mPlane (mStrip0 v s))) = …
  unmask [step.cell, step.cell.below, step.cell.memo, h1, h2, ← mA.eq_1, ← mSt.eq_1, ← mMemos.eq_1, if_true, if_pos, index_div lt, Nat.mul_add_mod_of_lt lt,
    Nat.sub_eq_of_eq_add' (hi.symm.trans (add_assoc ..)), step.dots, step.dots.every, Nat.reduceMod, sum_range_one, add_zero]
  --> ⊢ step.dots.term (R.Γ i) i 9 ((r * mW v + c) / F.width (mA v s)) (F.width (mA v s) - (r * mW v + c) % F.width (mA v s)) … = step.dots.term (R.Γ i) i 9 r (mW v - c) (F.ops (mSt v s (F.words (mA v s))) + j)
  rw [C.width, index_div p.col, Nat.mul_add_mod_of_lt p.col]

def op (Γ : Heap) (i k x c o : ℕ) : ℕ :=
  if k = 0 then step.nears.term Γ i x o else if k = 1 then step.dots.term Γ i 0 x c o else step.mixes.term Γ x c o

theorem adds_some (h : o < 2 ^ 28 ∧ n < 8) : Adds (step.some Γ i k o n x c) n fun j => op Γ i k x c (o + j) := by
  refine .word (.of_eq ?_) (by omega_cut)
  --> ⊢ (if k = 0 then step.nears Γ i o n x else if k = 1 then step.dots Γ i o n x c else step.mixes Γ o n x c) = ∑ o_1 ∈ range n, op Γ i k x c (o + o_1)
  have : step.dots.term Γ i n = step.dots.term Γ i 0 := funext₃ fun _ _ _ => (if_pos h.2).trans (if_pos (by simp)).symm
  unmask [step.nears, step.nears.every, step.dots, step.dots.every, step.mixes, step.mixes.every, op, this]
  --> ⊢ (if k = 0 then ∑ x_1 ∈ range n, step.nears.term Γ i x (o + x_1 % 8) else if k = 1 then ∑ x_1 ∈ range n, step.dots.term Γ i 0 x c (o + x_1 % 8) else ∑ x_1 ∈ range n, step.mixes.term Γ x c (o + x_1 % 8)) = ∑ o_1 ∈ range n, if k = 0 then step.nears.term Γ i x (o + o_1) else if k = 1 then step.dots.term Γ i 0 x c (o + o_1) else step.mixes.term Γ x c (o + o_1)
  split_ifs <;> exact sum_ext fun j hj => by unmask []

theorem adds_more (h : o < 2 ^ 27 + 2048 ∧ n ≤ 49) : Adds (step.more Γ i k o n x c) n fun j => op Γ i k x c (o + j) := by
  rw [step.more, mGroups_eq _ (by omega_cut)]
  --> ⊢ Adds (mWord (∑ k_1 ∈ range ((n + 6) / 7 % 8), step.some Γ i k (mAdd (o % 268435456) (mBy7 k_1)) (mSeven n (mBy7 k_1)) x c)) n fun j => op Γ i k x c (o + j)
  refine .word (.sum (.groups (b := 7) (by omega_cut)) fun s hs => ?_) h.2
  --> s : ℕ;  hs : s < (n + 6) / 7 % 8
  --> ⊢ Adds (step.some Γ i k (mAdd (o % 268435456) (mBy7 s)) (mSeven n (mBy7 s)) x c) (min (n - 7 * s) 7) fun j => op Γ i k x c (o + (7 * s + j))
  unmask [← add_assoc]; /-> ⊢ Adds (step.some Γ i k (o + 7 * s) (min (n - 7 * s) 7) x c) (min (n - 7 * s) 7) fun j => op Γ i k x c (o + 7 * s + j) -/ exact adds_some (by omega_cut)

theorem adds_most (k o n x c) (h : o < 2 ^ 27 ∧ n < 1024) :
    Adds (if n = 0 then 0 else if n < 8 then step.some Γ i k o n x c else step.most Γ i k o n x c) n fun j => op Γ i k x c (o + j) := by
  unfold step.most; split_ifs with e
  --> e : n = 0  ⊢ Adds 0 n fun j => op Γ i k x c (o + j)
  · exact .of_eq (by simp [e])
  --> e : ¬n = 0;  h✝ : n < 8  ⊢ Adds (step.some Γ i k o n x c) n fun j => op Γ i k x c (o + j)
  · exact adds_some (by omega_cut)
  --> e : ¬n = 0;  h✝¹ : ¬n < 8;  h✝ : n < 50
  --> ⊢ Adds (step.more Γ i k o n x c) n fun j => op Γ i k x c (o + j)
  · exact adds_more (by omega_cut)
  --> e : ¬n = 0;  h✝¹ : ¬n < 8;  h✝ : ¬n < 50
  --> ⊢ Adds (∑ k_1 ∈ range ((48 + n) / 49), step.more Γ i k (o + 49 * k_1) (min (n - 49 * k_1) 49) x c) n fun j => op Γ i k x c (o + j)
  refine .sum (.groups (b := 49) (by omega_cut)) fun k hk => ?_
  --> hk : k < (48 + n) / 49
  --> ⊢ Adds (step.more Γ i k✝ (o + 49 * k) (min (n - 49 * k) 49) x c) (min (n - 49 * k) 49) fun j => op Γ i k✝ x c (o + (49 * k + j))
  simp only [← add_assoc]; /-> ⊢ Adds … (min (n - 49 * k) 49) fun j => op Γ i k✝ x c (o + 49 * k + j) -/ exact adds_more (by omega_cut)

def termOf (R : Run) (v s r c n k o : ℕ) : ℕ := let i := loc v s r c n
  if k = 3 then step.cell.dither (R.Γ i) o (n * (F.len (mA v s) * F.width (mA v s))) r
  else op (R.Γ i) i k (if k = 0 then r * mW v + c else r) (if k = 1 then mW v - c else c) o

def term (R : Run) (v s r c n o : ℕ) : ℕ := termOf R v s r c n (mClass (mCount (mStrip0 v s + n)) o) (F.ops (mSt v s n) + o)

theorem Run.Has.raw (h : R.Has v) (p : Spot v s r c) (hn : n < F.words (mA v s)) : |word R.H v s r c n| < 2 ^ F.lim (mSt v s n) ∧
    ∃ x ≤ BAD, Adds x (F.nops (mSt v s n)) (term R v s r c n) ∧ word R.H v s r c n = sg (R.finish x (F.ga (mSt v s n))) := by
  obtain ⟨le, pg, h1, h2, e⟩ := h.at (h.live.paged p hn)
  --> le : R.H (loc v s r c n) ≤ 18446744073709551615;  pg : ℕ;  h1 : F.cell pg = mCell0 v + s
  --> h2 : F.ref pg = mStrip0 v s
  --> e : R.H (loc v s r c n) = if 0 = 0 then step.cell (R.Γ (loc v s r c n)) (loc v s r c n) pg else step.packed (R.Γ (loc v s r c n)) (loc v s r c n) pg (mPlane (mStrip0 v s))
  have a (x w : ℕ) : (if x < w then 0 else x / w) = x / w ∧ (if x < w then x else x % w) = x % w := by
    simp +contextual [Nat.mod_eq_of_lt, Nat.div_eq_of_lt]
  have b : loc v s r c n - F.at (mA v s) = n * (F.len (mA v s) * F.width (mA v s)) + (r * mW v + c) ∧ ¬loc v s r c n < F.at (mA v s) ∧
      mAdd (F.ref pg) (n % 8) = mStrip0 v s + n := by
    have := F.words.lt (mA v s); unfold loc mPlace mAdd; clear e; /-> this : F.words (mA v s) < 8  ⊢ F.at (mA v s) + … + (r * mW v + c) - F.at (mA v s) = n * (F.len (mA v s) * F.width (mA v s)) + (r * mW v + c) ∧ ¬F.at (mA v s) + n * (F.len (mA v s) * F.width (mA v s)) + (r * mW v + c) < F.at (mA v s) ∧ 18446744073709551615 - (18446744073709551615 - F.ref pg - n % 8) = mStrip0 v s + n -/ ranges
  have lt := (h.live.small p).1
  --> lt : r * mW v + c < F.len (mA v s) * F.width (mA v s)
  simp only [if_true, if_false, step.cell, h1, ← mA.eq_1, ↓a, b, index_div lt, Nat.mul_add_mod_of_lt lt, hn] at e
  --> e : R.H (loc v s r c n) = step.cell.word (R.Γ (loc v s r c n)) (loc v s r c n) (mStrip0 v s + n) (n * (F.len (mA v s) * F.width (mA v s)) + (r * mW v + c)) (r * mW v + c) (F.width (mA v s))
  rw [congrArg (step.cell.word _ _ _ _ _) (h.live.cell s p.seg).width, step.cell.word, ← mSt, index_div p.col, Nat.mul_add_mod_of_lt p.col] at e
  generalize hx : (_ + ite (_ < F.nops _) _ _ : ℕ) = x at e
  --> x : ℕ
  --> e : R.H (loc v s r c n) = if x ≤ 18446744073709551615 then mIf ((R.Γ (loc v s r c n)).finish x (F.ga (mSt v s n))) (mMax (F.lim (mSt v s n))) ((R.Γ (loc v s r c n)).finish x (F.ga (mSt v s n))) else 9223372036854775808 * 9223372036854775808
  obtain ⟨ok, le, e1⟩ := guarded (e.ge.trans le)
  --> ok : x ≤ 18446744073709551615
  --> le : mIf ((R.Γ (loc v s r c n)).finish x (F.ga (mSt v s n))) (mMax (F.lim (mSt v s n))) ((R.Γ (loc v s r c n)).finish x (F.ga (mSt v s n))) ≤ 18446744073709551615
  --> e1 : (if x ≤ 18446744073709551615 then mIf ((R.Γ (loc v s r c n)).finish x (F.ga (mSt v s n))) (mMax (F.lim (mSt v s n))) ((R.Γ (loc v s r c n)).finish x (F.ga (mSt v s n))) else 9223372036854775808 * 9223372036854775808) = mIf ((R.Γ (loc v s r c n)).finish x (F.ga (mSt v s n))) (mMax (F.lim (mSt v s n))) ((R.Γ (loc v s r c n)).finish x (F.ga (mSt v s n)))
  obtain ⟨e2, lt⟩ := mIf_eq (F.lim.lt _) le
  --> e2 : mIf ((R.Γ (loc v s r c n)).finish x (F.ga (mSt v s n))) (mMax (F.lim (mSt v s n))) ((R.Γ (loc v s r c n)).finish x (F.ga (mSt v s n))) = (R.Γ (loc v s r c n)).finish x (F.ga (mSt v s n))
  --> lt : |sg ((R.Γ (loc v s r c n)).finish x (F.ga (mSt v s n)))| < 2 ^ F.lim (mSt v s n)
  rw [word, e, e1, e2]
  --> ⊢ |sg ((R.Γ (loc v s r c n)).finish x (F.ga (mSt v s n)))| < 2 ^ F.lim (mSt v s n) ∧ ∃ x_1 ≤ 18446744073709551615, Adds x_1 (F.nops (mSt v s n)) (term R v s r c n) ∧ sg ((R.Γ (loc v s r c n)).finish x (F.ga (mSt v s n))) = sg (R.finish x_1 (F.ga (mSt v s n)))
  refine ⟨lt, x, ok, hx ▸ ?_, rfl⟩
  have C := ((h.live.cell s p.seg).strip n hn).count
  --> C : F.n0 (mCount (mStrip0 v s + n)) ≤ F.n1 (mCount (mStrip0 v s + n)) ∧ F.n1 (mCount (mStrip0 v s + n)) ≤ F.n2 (mCount (mStrip0 v s + n)) ∧ F.n2 (mCount (mStrip0 v s + n)) ≤ F.nops (mSt v s n) ∧ F.nops (mSt v s n) ≤ F.n2 (mCount (mStrip0 v s + n)) + 1
  --> ⊢ (long)
  clear * - C; unfold term; generalize mCount _ = ns, mSt v s n = st at *
  --> ns st : ℕ;  C : F.n0 ns ≤ F.n1 ns ∧ F.n1 ns ≤ F.n2 ns ∧ F.n2 ns ≤ F.nops st ∧ F.nops st ≤ F.n2 ns + 1
  --> ⊢ (long)
  have := F.nops.lt st
  --> this : F.nops st < 1024  ⊢ (long)
  simp (disch := ranges) only [mAdd_eq, Nat.add_sub_cancel]
  refine .add (g := fun j => termOf R v s r c n 3 (F.ops st + F.n2 ns + j)) (.add (.add ((congrArg (Adds · _ _) (zero_add _)).mp
    (.add (n := 0) (.of_eq rfl) (adds_most 0 _ _ _ _ ?A) ?B ?E)) (adds_most 1 _ _ _ _ ?I) C.1 ?F) (adds_most 2 _ _ _ _ ?D) C.2.1 ?G) (.of_eq ?_) C.2.2.1 ?J
  --> ⊢ F.ops st < 2 ^ 27 ∧ F.n0 ns < 1024
  case A | B | I | D => ranges
  --> ⊢ ∀ (j : ℕ), 0 + j < F.n0 ns → op (R.Γ (loc v s r c n)) (loc v s r c n) 0 (r * mW v + c) 0 (F.ops st + j) = termOf R v s r c n (mClass ns (0 + j)) (F.ops st + (0 + j))
  case E | F | G | J => intro j hj; simp (disch := omega_cut) only [termOf, mClass, if_pos, if_neg, op, if_true, add_assoc, zero_add]
  --> ⊢ (if F.n2 ns < F.nops st then step.cell.dither (R.Γ (loc v s r c n)) (F.ops st + F.n2 ns) (n * (F.len (mA v s) * F.width (mA v s))) r else 0) = ∑ o ∈ range (F.nops st - F.n2 ns), termOf R v s r c n 3 (F.ops st + F.n2 ns + o)
  split_ifs
  --> h✝ : F.n2 ns < F.nops st
  --> ⊢ step.cell.dither (R.Γ (loc v s r c n)) (F.ops st + F.n2 ns) (n * (F.len (mA v s) * F.width (mA v s))) r = ∑ o ∈ range (F.nops st - F.n2 ns), termOf R v s r c n 3 (F.ops st + F.n2 ns + o)
  · rw [show F.nops st - _ = 1 by omega_cut, sum_range_one]; /-> ⊢ … = termOf R v s r c n 3 (F.ops st + F.n2 ns + 0) -/ simp only [termOf, if_true, add_zero]
  --> h✝ : ¬F.n2 ns < F.nops st
  --> ⊢ 0 = ∑ o ∈ range (F.nops st - F.n2 ns), termOf R v s r c n 3 (F.ops st + F.n2 ns + o)
  · rw [show F.nops st - _ = 0 by omega_cut, sum_range_zero]

theorem Run.Has.word_le (h : R.Has v) (p : Spot v s r c) (hn : n < F.words (mA v s)) (hk : F.lim (mSt v s n) ≤ k ∨ k = 58) :
    -2 ^ k < word R.H v s r c n ∧ word R.H v s r c n < 2 ^ k :=
  sg_le (h.raw p hn).1 (by have := ((h.live.cell s p.seg).strip n hn).small; /-> this : F.ga (mSt v s n) ≤ 57 ∧ F.lim (mSt v s n) ≤ 58 ∧ F.err (mSt v s n) < 52  ⊢ F.lim (mSt v s n) ≤ k -/ omega_cut)

end
end Poly.Machine
end

section -- Machine.Dot
/-! Packed digits, and their inner products by Winograd's identity. -/

namespace Poly.Machine
open Finset
noncomputable section

variable [Checked] {R : Run} {f g C D : ℕ → ℕ} {a b c d e i j k m n o p q r s t u x : ℕ}

def half (w j : ℕ) : ℤ := mHalf w j - 134217728

def Pair (w : ℕ) : Prop := w % 34359738368 < 268435464 ∧ w / 34359738368 < 268435464

/-- Eight words of `f`, and the running sum `C` of their corrections. -/
structure Chunk (f C : ℕ → ℕ) (k : ℕ) : Prop where
  pair : ∀ h < 8, Pair (f (8 * k + h))
  lt : C (k + 1) < 9223372036854775808
  next : 288230376151711744 + C (k + 1) = (if k % 7 = 0 then 576460752303423488 else C k) + ∑ h ∈ range 8, mCorr (f (8 * k + h))

def cross (f g : ℕ → ℕ) (j : ℕ) : ℤ := -half (f (j / 2)) j * half (g (j / 2)) (j + 1)

theorem Pair.le (h : Pair a) : |half a j| ≤ 134217736 := by unfold Pair at h; rw [half, mHalf, abs_le]; /-> h : a % 34359738368 < 268435464 ∧ a / 34359738368 < 268435464  ⊢ -134217736 ≤ ↑(if j % 2 = 0 then a % 34359738368 else a / 34359738368) - 134217728 ∧ ↑(if j % 2 = 0 then a % 34359738368 else a / 34359738368) - 134217728 ≤ 134217736 -/ split_ifs <;> omega_cut

theorem Chunk.le (h : Chunk f C (j / 16)) : |half (f (j / 2)) i| ≤ 134217736 := by
  rw [show j / 2 = 8 * (j / 16) + j / 2 % 8 by omega_cut]; /-> ⊢ |half (f (8 * (j / 16) + j / 2 % 8)) i| ≤ 134217736 -/ exact (h.pair _ (by omega_cut)).le

theorem mTileOk.row (h : mTileOk t n) (hr : r < n) (hk : k < F.len t) :
    Chunk (fun y => mS (8 * (F.at t + r * F.len t) + y)) (fun k => mC (F.at t + r * F.len t + k)) k :=
  have := h.chunk r hr k hk
  ⟨this.digits, this.lt, by rw [← add_assoc]; /-> ⊢ 288230376151711744 + mC (F.at t + r * F.len t + k + 1) = (if k % 7 = 0 then 576460752303423488 else mC (F.at t + r * F.len t + k)) + ∑ h ∈ range 8, mCorr (mS (8 * (F.at t + r * F.len t) + (8 * k + h))) -/ exact this.next⟩

def wino (w : ℕ) : ℕ := w % 4294967296 * (w / 34359738368) % 2305843009213693952

theorem mul_mod_eq (h : a = i ∧ b = j ∧ i < 2 ^ 30 ∧ j < 2 ^ 31) : a * b % 2305843009213693952 = i * j := by
  rw [h.1, h.2.1]; /-> ⊢ i * j % 2305843009213693952 = i * j -/ exact Nat.mod_eq_of_lt (Nat.mul_lt_mul'' h.2.2.1 h.2.2.2)

theorem wino_eq (ha : Pair (f k)) (hb : Pair (g k)) : ∑ j ∈ range 2, cross f g (2 * k + j) = mCorr (f k) + mCorr (g k) - wino (f k + g k) - 2 ^ 56 := by
  have h1 {a} (h : Pair a) : mCorr a = (a % 34359738368 + 2 ^ 27) * (a / 34359738368 + 2 ^ 27) := by
    cases h; /-> left✝ : a % 34359738368 < 268435464;  right✝ : a / 34359738368 < 268435464 -/ exact mul_mod_eq (by unfold mAdd; /-> ⊢ 18446744073709551615 - (18446744073709551615 - a % 4294967296 - 134217728) = a % 34359738368 + 2 ^ 27 ∧ 18446744073709551615 - (18446744073709551615 - a / 34359738368 - 134217728) = a / 34359738368 + 2 ^ 27 ∧ a % 34359738368 + 2 ^ 27 < 2 ^ 30 ∧ a / 34359738368 + 2 ^ 27 < 2 ^ 31 -/ omega_cut)
  have h2 : wino (f k + g k) = (f k % 34359738368 + g k % 34359738368) * (f k / 34359738368 + g k / 34359738368) := by
    cases ha; cases hb; /-> left✝¹ : f k % 34359738368 < 268435464;  right✝¹ : f k / 34359738368 < 268435464;  left✝ : g k % 34359738368 < 268435464;  right✝ : g k / 34359738368 < 268435464 -/ exact mul_mod_eq (by omega_cut)
  simp (disch := omega_cut) only [h1 ha, h1 hb, h2, sum_range_succ, sum_range_zero, cross, half, mHalf, if_pos, if_neg, Nat.mul_add_div]
  --> ⊢ 0 + -(↑(f (k + 0 / 2) % 34359738368) - 134217728) * (↑(g (k + 0 / 2) / 34359738368) - 134217728) + -(↑(f (k + 1 / 2) / 34359738368) - 134217728) * (↑(g (k + 1 / 2) % 34359738368) - 134217728) = ↑((f k % 34359738368 + 2 ^ 27) * (f k / 34359738368 + 2 ^ 27)) + ↑((g k % 34359738368 + 2 ^ 27) * (g k / 34359738368 + 2 ^ 27)) - ↑((f k % 34359738368 + g k % 34359738368) * (f k / 34359738368 + g k / 34359738368)) - 2 ^ 56
  push_cast [add_zero]; /-> ⊢ 0 + -(↑(f k) % 34359738368 - 134217728) * (↑(g k) / 34359738368 - 134217728) + -(↑(f k) / 34359738368 - 134217728) * (↑(g k) % 34359738368 - 134217728) = (↑(f k) % 34359738368 + 134217728) * (↑(f k) / 34359738368 + 134217728) + (↑(g k) % 34359738368 + 134217728) * (↑(g k) / 34359738368 + 134217728) - (↑(f k) % 34359738368 + ↑(g k) % 34359738368) * (↑(f k) / 34359738368 + ↑(g k) / 34359738368) - 72057594037927936 -/ ring

theorem Chunk.sum (a : Chunk f C k) (b : Chunk g D k) : (∑ h ∈ range 8, wino (f (8 * k + h) + g (8 * k + h)) : ℕ) +
    ∑ j ∈ range 16, cross f g (16 * k + j) + (if k % 7 = 0 then 2 ^ 60 else C k + D k : ℕ) = C (k + 1) + D (k + 1) := by
  rw [sum_blocks _ 2 8]
  --> ⊢ … + ∑ s ∈ range 8, ∑ j ∈ range 2, cross f g (16 * k + (2 * s + j)) + … = ↑(C (k + 1)) + ↑(D (k + 1))
  simp only [(by omega_cut : ∀ h j, 16 * k + (2 * h + j) = 2 * (8 * k + h) + j), sum_ext fun h k => wino_eq (a.pair h k) (b.pair h k),
    sum_add_distrib, sum_sub_distrib, sum_const, card_range, nsmul_eq_mul, ← Nat.cast_sum]
  --> ⊢ … + (↑(∑ x ∈ range 8, mCorr (f (8 * k + x))) + ↑(∑ x ∈ range 8, mCorr (g (8 * k + x))) - ↑(∑ h ∈ range 8, wino (f (8 * k + h) + g (8 * k + h))) - ↑8 * 2 ^ 56) + … = ↑(C (k + 1)) + ↑(D (k + 1))
  replace a := a.next; replace b := b.next
  --> a : 288230376151711744 + C (k + 1) = (if k % 7 = 0 then 576460752303423488 else C k) + ∑ h ∈ range 8, mCorr (f (8 * k + h))
  --> b : 288230376151711744 + D (k + 1) = (if k % 7 = 0 then 576460752303423488 else D k) + ∑ h ∈ range 8, mCorr (g (8 * k + h))
  split_ifs at * <;> omega_cut

open step.inner.dot in
theorem chunk_eq (h : q < i ∧ p < 2 ^ 33 ∧ d < 2 ^ 16 ∧ j < 128 ∧ k < 8 ∧ q = 128 + (o + d) ∧ 8 * (j + k) + 7 ≤ o) :
    group.chunk (R.Γ i) p q d j k = ∑ h ∈ range 8, wino (mS (8 * p + (8 * (j + k) + h)) + R.H (o - (8 * (j + k) + h))) := by
  rw [group.chunk, if_pos (by omega_cut), sum_blocks _ 4 2]
  --> ⊢ group.both (R.Γ i) p q d j k = ∑ s ∈ range 2, ∑ j_1 ∈ range 4, wino (mS (8 * p + (8 * (j + k) + (4 * s + j_1))) + R.H (o - (8 * (j + k) + (4 * s + j_1))))
  refine sum_ext fun t ht => ?_
  --> t : ℕ;  ht : t < 2
  --> ⊢ group.half (R.Γ i) p q d j k (mBy4 (mStep8 t % 2)) = ∑ j_1 ∈ range 4, wino (mS (8 * p + (8 * (j + k) + (4 * t + j_1))) + R.H (o - (8 * (j + k) + (4 * t + j_1))))
  have this (a b c d) : mAdd (mAdd (mAdd (wino a) (wino b)) (wino c)) (wino d) = wino a + wino b + wino c + wino d := by
    clear * -; simp (disch := omega_cut) only [wino, mAdd_eq]
  unmask [group.half]
  --> ⊢ group.four (R.Γ i) q (8 * p + (8 * (j + k) + 4 * t)) (d + 128 + (8 * (j + k) + 4 * t)) (d + 128 + (8 * (j + k) + 4 * t) + 1) (d + 128 + (8 * (j + k) + 4 * t) + 2) (d + 128 + (8 * (j + k) + 4 * t) + 3) = …
  simp only [group.four, ← wino.eq_1, this]
  unmask [if_pos, R.peek h.1, sum_range_succ, sum_range_zero]
  simp only [add_assoc, zero_add, add_zero, (by omega_cut : ∀ y, q - (d + (128 + y)) = o - y)]

open step.inner.dot in
theorem dot_eq (h : q < i ∧ p < 2 ^ 33 ∧ d < 2 ^ 16 ∧ n ≤ 98 ∧ (0 < n → q = 128 + (o + d) ∧ 8 * n ≤ o + 1)) (hn : min (R.H q) m = n)
    (hc : ∀ k < n, Chunk (fun y => mS (8 * p + y)) (fun k => mC (p + k)) k ∧ Chunk (fun y => R.H (o - y)) (fun k => R.H (o + k)) k) :
    Gives (step.inner.dot (R.Γ i) s p q d m) (∑ j ∈ range (16 * n), cross (fun y => mS (8 * p + y)) (fun y => R.H (o - y)) j) := by
  replace hn : Fact ((if (R.Γ i).peek q 0 < m then (R.Γ i).peek q 0 else m) % 128 = n) := ⟨by rw [R.peek h.1, Nat.sub_zero]; /-> ⊢ (if R.H q < m then R.H q else m) % 128 = n -/ split_ifs <;> omega_cut⟩
  rw [step.inner.dot, total, hn.1]
  --> ⊢ Gives (mLate m q q (if n < 1 then 9223372036854775808 else if s = 0 then mUnbias (long (nth (R.Γ i) p q d m) (mGroups n)) (mGroups n) else if n < 8 then mUnbias (nth (R.Γ i) p q d m (n / 8)) 1 else 0)) …
  refine .late ?_
  --> ⊢ Gives (if n < 1 then 9223372036854775808 else if s = 0 then mUnbias (long (nth (R.Γ i) p q d m) (mGroups n)) (mGroups n) else if n < 8 then mUnbias (nth (R.Γ i) p q d m (n / 8)) 1 else 0) (∑ j ∈ range (16 * n), cross (fun y => mS (8 * p + y)) (fun y => R.H (o - y)) j)
  by_cases n0 : n < 1
  --> n0 : n < 1
  · simp [Gives, sg, Nat.lt_one_iff.1 n0]
  --> n0 : ¬n < 1
  rw [if_neg n0, mGroups_eq _ (by omega_cut), long_eq (by omega_cut)]
  --> ⊢ Gives (if s = 0 then mUnbias (∑ k ∈ range ((n + 6) / 7), nth (R.Γ i) p q d m k) ((n + 6) / 7) else …) …
  refine .both ?_ fun k => .ite fun lt => by rwa [show (n + 6) / 7 = 1 by omega_cut, sum_range_one, ← Nat.div_eq_of_lt lt] at k
  --> ⊢ Gives (mUnbias … ((n + 6) / 7)) …
  rw [sum_blocks, (Parts.groups (show n ≤ 7 * ((n + 6) / 7) by omega_cut)).sum]
  --> ⊢ Gives … (∑ s ∈ range ((n + 6) / 7), ∑ j ∈ range (min (n - 7 * s) 7), ∑ j_1 ∈ range 16, cross (fun y => mS (8 * p + y)) (fun y => R.H (o - y)) (16 * (7 * s + j) + j_1))
  refine .unbias (by omega_cut) fun le => ?_
  --> le : ∑ k ∈ range ((n + 6) / 7), nth (R.Γ i) p q d m k ≤ 2 ^ 65
  --> ⊢ ↑… = ∑ s ∈ range ((n + 6) / 7), … + ↑((n + 6) / 7) * 2 ^ 60
  rw [show ∀ n : ℕ, n * 2 ^ 60 = ∑ _ ∈ range n, (2 ^ 60 : ℤ) by simp, ← sum_add_distrib, Nat.cast_sum]
  --> ⊢ ∑ x ∈ range ((n + 6) / 7), ↑(nth (R.Γ i) p q d m x) = ∑ x ∈ range ((n + 6) / 7), (∑ j ∈ range (min (n - 7 * x) 7), ∑ j_1 ∈ range 16, cross (fun y => mS (8 * p + y)) (fun y => R.H (o - y)) (16 * (7 * x + j) + j_1) + 2 ^ 60)
  refine sum_ext fun g hg => ?_
  --> g : ℕ;  hg : g < (n + 6) / 7
  --> ⊢ ↑(nth (R.Γ i) p q d m g) = ∑ j ∈ range (min (n - 7 * g) 7), ∑ j_1 ∈ range 16, cross (fun y => mS (8 * p + y)) (fun y => R.H (o - y)) (16 * (7 * g + j) + j_1) + 2 ^ 60
  obtain ⟨j, hj⟩ : ∃ j, min (n - 7 * g) 7 = j + 1 := Nat.exists_eq_add_one.2 (by omega_cut)
  have key (k) (hk : k ≤ j) := (hc (7 * g + k) (by omega_cut)).elim Chunk.sum
  --> key : ∀ k ≤ j, ↑(∑ h ∈ range 8, wino (mS (8 * p + (8 * (7 * g + k) + h)) + R.H (o - (8 * (7 * g + k) + h)))) + ∑ j ∈ range 16, cross (fun y => mS (8 * p + y)) (fun y => R.H (o - y)) (16 * (7 * g + k) + j) + ↑(if (7 * g + k) % 7 = 0 then 2 ^ 60 else mC (p + (7 * g + k)) + R.H (o + (7 * g + k))) = ↑(mC (p + (7 * g + k + 1))) + ↑(R.H (o + (7 * g + k + 1)))
  replace key (k) (hk : k ≤ j) := chunk_eq (R := R) (q := q) (i := i) (d := d) (p := p) (o := o) (j := 7 * g) (k := k) (by omega_cut) ▸ key k hk
  --> key : ∀ k ≤ j, ↑(group.chunk (R.Γ i) p q d (7 * g) k) + … + … = …
  generalize cross _ _ = X at *
  --> X : ℕ → ℤ;  key : ∀ k ≤ j, … + ∑ j ∈ range 16, X (16 * (7 * g + k) + j) + … = …
  --> ⊢ ↑(nth (R.Γ i) p q d m g) = ∑ j ∈ range (min (n - 7 * g) 7), ∑ j_1 ∈ range 16, X (16 * (7 * g + j) + j_1) + 2 ^ 60
  replace key (k) (hk : k ≤ j) : (∑ k ∈ range (k + 1), group.chunk (R.Γ i) p q d (7 * g) k : ℕ) +
      ∑ k ∈ range (k + 1), ∑ j ∈ range 16, X (16 * (7 * g + k) + j) + 2 ^ 60 = mC (p + (7 * g + k + 1)) + R.H (o + (7 * g + k + 1)) := by
    induction k with
    --> hk : 0 ≤ j
    --> ⊢ ↑(∑ k ∈ range (0 + 1), group.chunk (R.Γ i) p q d (7 * g) k) + ∑ k ∈ range (0 + 1), … + 2 ^ 60 = ↑(mC (p + (7 * g + 0 + 1))) + ↑(R.H (o + (7 * g + 0 + 1)))
    | zero => rw [sum_range_one, sum_range_one, ← key 0 hk, if_pos (by omega_cut)]; /-> ⊢ ↑(group.chunk (R.Γ i) p q d (7 * g) 0) + ∑ j ∈ range 16, X (16 * (7 * g + 0) + j) + 2 ^ 60 = ↑(group.chunk (R.Γ i) p q d (7 * g) 0) + ∑ j ∈ range 16, X (16 * (7 * g + 0) + j) + ↑(2 ^ 60) -/ simp
    --> ih : k ≤ j → ↑(∑ k ∈ range (k + 1), group.chunk (R.Γ i) p q d (7 * g) k) + ∑ k ∈ range (k + 1), ∑ j ∈ range 16, X (16 * (7 * g + k) + j) + 2 ^ 60 = ↑(mC (p + (7 * g + k + 1))) + ↑(R.H (o + (7 * g + k + 1)))
    --> hk : k + 1 ≤ j
    --> ⊢ ↑(∑ k ∈ range (k + 1 + 1), group.chunk (R.Γ i) p q d (7 * g) k) + ∑ k ∈ range (k + 1 + 1), … + 2 ^ 60 = ↑(mC (p + (7 * g + (k + 1) + 1))) + ↑(R.H (o + (7 * g + (k + 1) + 1)))
    | succ k ih => rw [sum_range_succ, sum_range_succ _ (k + 1), ← key _ hk, if_neg (by omega_cut), ← add_assoc _ k]; /-> ⊢ ↑(∑ x ∈ range (k + 1), group.chunk (R.Γ i) p q d (7 * g) x + group.chunk (R.Γ i) p q d (7 * g) (k + 1)) + (∑ x ∈ range (k + 1), ∑ j ∈ range 16, X (16 * (7 * g + x) + j) + ∑ j ∈ range 16, X (16 * (7 * g + k + 1) + j)) + 2 ^ 60 = ↑(group.chunk (R.Γ i) p q d (7 * g) (k + 1)) + ∑ j ∈ range 16, X (16 * (7 * g + k + 1) + j) + ↑(mC (p + (7 * g + k + 1)) + R.H (o + (7 * g + k + 1))) -/ omega_cut
  specialize key j le_rfl
  --> key : ↑(∑ k ∈ range (j + 1), group.chunk (R.Γ i) p q d (7 * g) k) + ∑ k ∈ range (j + 1), … + 2 ^ 60 = ↑(mC (p + (7 * g + j + 1))) + ↑(R.H (o + (7 * g + j + 1)))
  obtain ⟨a, b⟩ := (hc (7 * g + j) (by omega_cut)).imp (·.lt) (·.lt)
  --> a : mC (p + (7 * g + j + 1)) < 9223372036854775808
  --> b : R.H (o + (7 * g + j + 1)) < 9223372036854775808
  replace le := le_of_sum le g hg
  --> le : nth (R.Γ i) p q d m g ≤ 2 ^ 65
  revert le
  --> ⊢ nth (R.Γ i) p q d m g ≤ 2 ^ 65 → …
  unmask [nth]
  --> ⊢ group (R.Γ i) p q d m (7 * g) ≤ 2 ^ 65 → ↑(group (R.Γ i) p q d m (7 * g)) = …
  rw [group, group.rest, group.chunks, hn.1, mSeven_eq (by omega_cut), hj]
  unmask [R.peek h.1, if_pos, show q - (d + (128 - (7 * g + (j + 1)))) = o + (7 * g + j + 1) ∧ p + 7 * g + (j + 1) = p + (7 * g + j + 1) by omega_cut]
  clear * - key; split_ifs <;> omega_cut

theorem Run.Has.plane (h : R.Has u) (hm : m < mPls u) (hn : F.len (mPl u m) = n) (hx : x < 128 + mW u * (9 * n)) (hi : F.at (mPl u m) + x = i) :
    R.H i ≤ BAD ∧ ∃ pg, F.cell pg = mCell0 u ∧ R.H i = if x < mW u * (9 * n) then step.packed.column (R.Γ i) i pg (mPl u m) (x % (9 * n)) (x / (9 * n))
      else step.packed.length (R.Γ i) i (mPl u m) (x - mW u * (9 * n)) := by
  subst hn
  --> hx : x < 128 + mW u * (9 * F.len (mPl u m))
  --> ⊢ R.H i ≤ 18446744073709551615 ∧ ∃ pg, F.cell pg = mCell0 u ∧ R.H i = if x < mW u * (9 * F.len (mPl u m)) then step.packed.column (R.Γ i) i pg (mPl u m) (x % (9 * F.len (mPl u m))) (x / (9 * F.len (mPl u m))) else step.packed.length (R.Γ i) i (mPl u m) (x - mW u * (9 * F.len (mPl u m)))
  obtain ⟨ok, pg, h1, -, e⟩ := h.at ((h.live.plane m hm).pages.paged (i := i) (by omega_cut))
  --> ok : R.H i ≤ 18446744073709551615;  pg : ℕ;  h1 : F.cell pg = mCell0 u
  --> e : R.H i = if 1 = 0 then step.cell (R.Γ i) i pg else step.packed (R.Γ i) i pg (mPlane (mPl0 u + m))
  refine ⟨ok, pg, h1, e.trans ((if_neg one_ne_zero).trans ?_)⟩
  --> ⊢ step.packed (R.Γ i) i pg (mPlane (mPl0 u + m)) = …
  clear e; unmask [step.packed, ← mPl.eq_1, (h.live.plane m hm).width.1, Nat.sub_eq_of_eq_add' hi.symm]

theorem Run.Has.column (h : R.Has u) (hm : m < mPls u) (hc : c < mW u) (hn : F.len (mPl u m) = n) (k i)
    (hk : k < 9 * n ∧ F.at (mPl u m) + (c * (9 * n) + k) = i) : R.H i ≤ BAD ∧ ∃ pg, F.cell pg = mCell0 u ∧ R.H i =
      if k < 8 * n then step.packed.pair (R.Γ i) pg (mPl u m) (8 * n - (k + 1)) c else step.packed.prefix (R.Γ i) i (i - (9 * (k - 8 * n) + 1)) (k - 8 * n) := by
  have := h.plane hm hn (Nat.lt_add_left _ (index_lt hc hk.1)) hk.2
  --> this : R.H i ≤ 18446744073709551615 ∧ ∃ pg, F.cell pg = mCell0 u ∧ R.H i = if c * (9 * n) + k < mW u * (9 * n) then step.packed.column (R.Γ i) i pg (mPl u m) ((c * (9 * n) + k) % (9 * n)) ((c * (9 * n) + k) / (9 * n)) else step.packed.length (R.Γ i) i (mPl u m) (c * (9 * n) + k - mW u * (9 * n))
  simp only [if_pos (index_lt hc hk.1), index_div hk.1, Nat.mul_add_mod_of_lt hk.1] at this
  --> this : R.H i ≤ 18446744073709551615 ∧ ∃ pg, F.cell pg = mCell0 u ∧ R.H i = step.packed.column (R.Γ i) i pg (mPl u m) k c
  subst hn; have _ := F.len.lt (mPl u m)
  --> hk : k < 9 * F.len (mPl u m) ∧ F.at (mPl u m) + (c * (9 * F.len (mPl u m)) + k) = i
  --> x✝ : F.len (mPl u m) < 2048
  --> ⊢ R.H i ≤ 18446744073709551615 ∧ ∃ pg, F.cell pg = mCell0 u ∧ R.H i = if k < 8 * F.len (mPl u m) then step.packed.pair (R.Γ i) pg (mPl u m) (8 * F.len (mPl u m) - (k + 1)) c else step.packed.prefix (R.Γ i) i (i - (9 * (k - 8 * F.len (mPl u m)) + 1)) (k - 8 * F.len (mPl u m))
  revert this; /-> ⊢ (R.H i ≤ 18446744073709551615 ∧ ∃ pg, F.cell pg = mCell0 u ∧ R.H i = step.packed.column (R.Γ i) i pg (mPl u m) k c) → … -/ unmask [step.packed.column, imp_self]

/-- An entry in units of `2 ^ e`, roughly rounded. -/
def rnd (H : ℕ → ℕ) (u s r c e : ℕ) : ℤ := (∑ n ∈ range (F.words (mA u s)), word H u s r c n * 2 ^ (mGrid (mSt u s n) + 28) / 2 ^ e + 2 ^ 27) / 2 ^ 28

def digit (H : ℕ → ℕ) (u s r c e : ℕ) : ℤ := if r < F.len (mA u s) then rnd H u s r c e - 2 ^ 28 * rnd H u s r c (e + 28) else 0

theorem Run.Has.cover (h : R.Has u) (hm : m < mPls u) (hs : s < mSegs u) : mCoverOk u s := (h.live.cell s hs).cover.resolve_left (by omega_cut)

theorem Run.Has.digit_eq (h : R.Has u) (hm : m < mPls u) (hc : c < mW u) (hs : s < mSegs u) (hk : mAdd (F.cell p) (mChunk (k / 8) % 32) = mCell0 u + s)
    (hx : step.packed.pair.digit (R.Γ i) p (mPl u m) k r ((R.Γ i).peek (if r < F.len (mA u s) then q else 0) 0) q = x)
    (hi : F.at (mPl u m) ≤ i ∧ q = addr u s r c) : x < 268435464 ∧ x - 134217728 = digit R.H u s r c (F.exp (mPl u m)) := by
  rw [← hx, step.packed.pair.digit, hk, ← mA, digit, hi.2]; clear hx
  by_cases hr : r < F.len (mA u s); swap; /-> hr : ¬r < F.len (mA u s)  ⊢ (long) -/ simp [hr]
  --> hr : r < F.len (mA u s)  ⊢ (long)
  have w := (h.live.cell s hs).pos
  --> w : 0 < F.words (mA u s)  ⊢ (long)
  have this (n) (hn : n < F.words (mA u s)) := mWindow_eq (e := F.exp (mPl u m)) (g := mGrid (mSt u s n) + 28) (h.at (h.live.paged ⟨hs, hr, hc⟩ hn)).1
  --> this : ∀ n < F.words (mA u s), ↑(mWindow (R.H (loc u s r c n)) (F.exp (mPl u m)) (mGrid (mSt u s n) + 28)) = window (sg (R.H (loc u s r c n)) * 2 ^ (mGrid (mSt u s n) + 28) / 2 ^ F.exp (mPl u m))
  --> ⊢ (long)
  have lt (n) (hn : n < F.words (mA u s)) : R.H (loc u s r c n) = (R.Γ i).peek (loc u s r c n) 0 :=
    (R.peek (k := 0) ((h.live.loc_lt ⟨hs, hr, hc⟩ hn).trans_le (((h.cover hm hs).past m hm).trans hi.1))).symm
  simp only [if_pos hr, rnd, word, pow_add _ (F.exp _), ← Int.ediv_ediv_of_nonneg (pow_nonneg zero_le_two _)]
  refine mCarry_eq (F.words.lt _) ?_
  --> ⊢ ↑(mWindow ((R.Γ i).peek (addr u s r c) 0) (F.exp (mPl u m)) (mAdd (mAdd (F.unit (mStrip (F.strip (mCellB (mCell0 u + s))))) (F.ga (mStrip (F.strip (mCellB (mCell0 u + s)))))) 28) + if F.words (mA u s) = 1 then 0 else step.packed.pair.rest (R.Γ i) p (mPl u m) k (addr u s r c)) = ∑ j ∈ range (F.words (mA u s)), window (sg (R.H (loc u s r c j)) * 2 ^ (mGrid (mSt u s j) + 28) / 2 ^ F.exp (mPl u m))
  rw [← sum_ext this, ← Nat.cast_sum, Nat.cast_inj, sum_ext fun n hn => by rw [lt n hn],
    ite_eq_right_iff.2 fun e => by rw [step.packed.pair.rest, hk, ← mA, e]; rfl, ← Nat.sub_add_cancel w, sum_range_succ', add_comm]
  --> ⊢ … + mWindow ((R.Γ i).peek (addr u s r c) 0) (F.exp (mPl u m)) (mAdd (mAdd (F.unit (mStrip (F.strip (mCellB (mCell0 u + s))))) (F.ga (mStrip (F.strip (mCellB (mCell0 u + s)))))) 28) = ∑ k ∈ range (F.words (mA u s) - Nat.succ 0), mWindow ((R.Γ i).peek (loc u s r c (k + 1)) 0) (F.exp (mPl u m)) (mGrid (mSt u s (k + 1)) + 28) + mWindow ((R.Γ i).peek (loc u s r c 0) 0) (F.exp (mPl u m)) (mGrid (mSt u s 0) + 28)
  simp only [step.packed.pair.rest, step.packed.pair.rest.piece, hk, step.packed.old, loc_eq, mSt, mStrip0, mA, mGrid, zero_mul, add_zero]
  clear * -; unmask []

/-- The digits of a column of a plane run down from this address, and their corrections up. -/
def origin (t c : ℕ) : ℕ := F.at t + c * (9 * F.len t) + 8 * F.len t - 1

def dig (H : ℕ → ℕ) (t j c : ℕ) : ℤ := if j < 16 * F.len t then half (H (origin t c - j / 2)) (j + 1) else 0

theorem Run.Has.pair (h : R.Has u) (hm : m < mPls u) (hc : c < mW u) (hs : s < mSegs u) (hr : r < mLen (16 * F.len (mPl u m)) s) :
    Pair (R.H (origin (mPl u m) c - (mB s + r) / 2)) ∧ dig R.H (mPl u m) (mB s + r) c = digit R.H u s r c (F.exp (mPl u m)) := by
  have s32 := hs.trans_le h.live.segs.2
  --> s32 : s < 32
  have G := grid_le s32.le; have := (grid_le (s := s + 1) s32).1
  --> G : mB s ≤ 1568 ∧ mB s % 16 = 0;  this : mB (s + 1) ≤ 1568
  unfold mLen at hr
  --> hr : r < min (16 * F.len (mPl u m)) (mB (s + 1)) - mB s
  rw [dig, if_pos (by omega_cut)]
  --> ⊢ … ∧ half (R.H (origin (mPl u m) c - (mB s + r) / 2)) (mB s + r + 1) = digit R.H u s r c (F.exp (mPl u m))
  generalize hi : origin _ c - _ = i
  --> i : ℕ;  hi : origin (mPl u m) c - (mB s + r) / 2 = i
  --> ⊢ Pair (R.H i) ∧ half (R.H i) (mB s + r + 1) = digit R.H u s r c (F.exp (mPl u m))
  unfold origin at hi
  --> hi : F.at (mPl u m) + c * (9 * F.len (mPl u m)) + 8 * F.len (mPl u m) - 1 - (mB s + r) / 2 = i
  obtain ⟨-, pg, h1, e⟩ := h.column hm hc rfl (8 * F.len (mPl u m) - 1 - (mB s + r) / 2) i (by omega_cut)
  --> pg : ℕ;  h1 : F.cell pg = mCell0 u
  --> e : R.H i = if 8 * F.len (mPl u m) - 1 - (mB s + r) / 2 < 8 * F.len (mPl u m) then step.packed.pair (R.Γ i) pg (mPl u m) (8 * F.len (mPl u m) - (8 * F.len (mPl u m) - 1 - (mB s + r) / 2 + 1)) c else step.packed.prefix (R.Γ i) i (i - (9 * (8 * F.len (mPl u m) - 1 - (mB s + r) / 2 - 8 * F.len (mPl u m)) + 1)) (8 * F.len (mPl u m) - 1 - (mB s + r) / 2 - 8 * F.len (mPl u m))
  rw [if_pos (by clear e; omega_cut), show 8 * F.len _ - (_ + 1) = (mB s + r) / 2 by clear e; omega_cut] at e
  --> e : R.H i = step.packed.pair (R.Γ i) pg (mPl u m) ((mB s + r) / 2) c
  rw [e]; clear e
  --> ⊢ Pair (step.packed.pair (R.Γ i) pg (mPl u m) ((mB s + r) / 2) c) ∧ half (step.packed.pair (R.Γ i) pg (mPl u m) ((mB s + r) / 2) c) (mB s + r + 1) = digit R.H u s r c (F.exp (mPl u m))
  replace hi : F.at (mPl u m) ≤ i := by omega_cut
  have ch : mChunk ((mB s + r) / 2 / 8) = s + 32 * (r / 16) := by rw [Nat.div_div_eq_div_mul, static.store.grid.chunk s s32 r (by omega_cut)]
  have hk : mAdd (F.cell pg) (mChunk ((mB s + r) / 2 / 8) % 32) = mCell0 u + s := by rw [ch, mAdd]; /-> ⊢ 18446744073709551615 - (18446744073709551615 - F.cell pg - (s + 32 * (r / 16)) % 32) = mCell0 u + s -/ ranges
  have w := (h.live.cell s hs).width ▸ F.width.lt _
  --> w : mW u < 128
  have := Nat.mul_lt_mul'' (show 2 * (r / 2) < 2048 by omega_cut) w
  --> this : 2 * (r / 2) * mW u < 2048 * 128
  rw [step.packed.pair, hk, ← mA, show mBy2 _ = 2 * (r / 2) by unmask []; omega_cut, (h.live.cell s hs).width]
  clear ch; unmask []
  generalize ha : step.packed.pair.digit _ _ _ _ (2 * _) _ _ = a, hb : step.packed.pair.digit _ _ _ _ (_ + 1) _ _ = b
  --> a b : ℕ
  --> ha : step.packed.pair.digit (R.Γ i) pg (mPl u m) ((mB s + r) / 2) (2 * (r / 2)) ((R.Γ i).peek (if 2 * (r / 2) < F.len (mA u s) then F.at (mA u s) + 2 * (r / 2) * mW u + c else 0) 0) (F.at (mA u s) + 2 * (r / 2) * mW u + c) = a
  --> hb : step.packed.pair.digit (R.Γ i) pg (mPl u m) ((mB s + r) / 2) (2 * (r / 2) + 1) ((R.Γ i).peek (if 2 * (r / 2) + 1 < F.len (mA u s) then F.at (mA u s) + 2 * (r / 2) * mW u + c + mW u else 0) 0) (F.at (mA u s) + 2 * (r / 2) * mW u + c + mW u) = b
  --> ⊢ Pair (34359738368 * a + b) ∧ half (34359738368 * a + b) (mB s + r + 1) = digit R.H u s r c (F.exp (mPl u m))
  replace ha := h.digit_eq hm hc hs hk ha ⟨hi, add_assoc ..⟩
  --> ha : a < 268435464 ∧ ↑a - 134217728 = digit R.H u s (2 * (r / 2)) c (F.exp (mPl u m))
  replace hb := h.digit_eq hm hc hs hk hb ⟨hi, by unfold addr; /-> ⊢ F.at (mA u s) + 2 * (r / 2) * mW u + c + mW u = F.at (mA u s) + ((2 * (r / 2) + 1) * mW u + c) -/ ring⟩
  --> hb : b < 268435464 ∧ ↑b - 134217728 = digit R.H u s (2 * (r / 2) + 1) c (F.exp (mPl u m))
  clear * - ha hb G
  refine ⟨⟨by omega_cut, by omega_cut⟩, ?_⟩
  --> ⊢ half (34359738368 * a + b) (mB s + r + 1) = digit R.H u s r c (F.exp (mPl u m))
  rw [half, mHalf]; split_ifs
  --> h✝ : (mB s + r + 1) % 2 = 0
  --> ⊢ ↑((34359738368 * a + b) % 34359738368) - 134217728 = digit R.H u s r c (F.exp (mPl u m))
  · rw [show 2 * (r / 2) + 1 = r by omega_cut] at hb; /-> hb : b < 268435464 ∧ ↑b - 134217728 = digit R.H u s r c (F.exp (mPl u m)) -/ omega_cut
  --> h✝ : ¬(mB s + r + 1) % 2 = 0
  --> ⊢ ↑((34359738368 * a + b) / 34359738368) - 134217728 = digit R.H u s r c (F.exp (mPl u m))
  · rw [show 2 * (r / 2) = r by omega_cut] at ha; /-> ha : a < 268435464 ∧ ↑a - 134217728 = digit R.H u s r c (F.exp (mPl u m)) -/ omega_cut

theorem Run.Has.dig_ok (h : R.Has u) (hm : m < mPls u) (hc : c < mW u) (j) (hj : j < 16 * F.len (mPl u m)) :
    Pair (R.H (origin (mPl u m) c - j / 2)) ∧ (dig R.H (mPl u m) j c ≠ 0 → j < mDim u) := by
  obtain ⟨s, hs, r, hr, rfl⟩ := (grid_parts (h.live.plane m hm).len h.live.segs.2).iff.1 hj
  --> s : ℕ;  hs : s < mSegs u;  r : ℕ;  hr : r < mLen (16 * F.len (mPl u m)) s
  --> hj : mB s + r < 16 * F.len (mPl u m)
  --> ⊢ Pair (R.H (origin (mPl u m) c - (mB s + r) / 2)) ∧ (dig R.H (mPl u m) (mB s + r) c ≠ 0 → mB s + r < mDim u)
  exact (h.pair hm hc hs hr).imp_right fun e k => h.live.parts.lt hs (ite_ne_right_iff.1 (e ▸ k)).1

theorem Run.Has.chunk (h : R.Has u) (hm : m < mPls u) (hc : c < mW u) (hk : k < F.len (mPl u m)) :
    Chunk (fun y => R.H (origin (mPl u m) c - y)) (fun k => R.H (origin (mPl u m) c + k)) k := by
  have ho := origin.eq_1 (mPl u m) c
  --> ho : origin (mPl u m) c = F.at (mPl u m) + c * (9 * F.len (mPl u m)) + 8 * F.len (mPl u m) - 1
  refine And.elim (.mk fun j hj => by simpa using (h.dig_ok hm hc (2 * (8 * k + j)) (by omega_cut)).1) ?_
  --> ⊢ R.H (origin (mPl u m) c + (k + 1)) < 9223372036854775808 ∧ 288230376151711744 + R.H (origin (mPl u m) c + (k + 1)) = (if k % 7 = 0 then 576460752303423488 else R.H (origin (mPl u m) c + k)) + ∑ h ∈ range 8, mCorr (R.H (origin (mPl u m) c - (8 * k + h)))
  generalize origin _ _ = o at *
  --> o : ℕ;  ho : o = F.at (mPl u m) + c * (9 * F.len (mPl u m)) + 8 * F.len (mPl u m) - 1
  --> ⊢ R.H (o + (k + 1)) < 9223372036854775808 ∧ 288230376151711744 + R.H (o + (k + 1)) = (if k % 7 = 0 then 576460752303423488 else R.H (o + k)) + ∑ h ∈ range 8, mCorr (R.H (o - (8 * k + h)))
  obtain ⟨ok, _, -, e⟩ := h.column hm hc rfl (8 * F.len (mPl u m) + k) (o + (k + 1)) (by omega_cut)
  --> ok : R.H (o + (k + 1)) ≤ 18446744073709551615
  --> e : R.H (o + (k + 1)) = if 8 * F.len (mPl u m) + k < 8 * F.len (mPl u m) then step.packed.pair (R.Γ (o + (k + 1))) w✝ (mPl u m) (8 * F.len (mPl u m) - (8 * F.len (mPl u m) + k + 1)) c else step.packed.prefix (R.Γ (o + (k + 1))) (o + (k + 1)) (o + (k + 1) - (9 * (8 * F.len (mPl u m) + k - 8 * F.len (mPl u m)) + 1)) (8 * F.len (mPl u m) + k - 8 * F.len (mPl u m))
  have : ∑ g ∈ range 2, ∑ h ∈ range 4, step.packed.prefix.corr (R.Γ (o + (k + 1))) (o + (k + 1) - (9 * k + 1)) (mAdd (mBy4 (g % 2)) (h % 4)) =
      ∑ h ∈ range 8, mCorr (R.H (o - (8 * k + h))) := by
    clear * -; rw [sum_blocks _ 4 2]
    --> ⊢ … = ∑ s ∈ range 2, ∑ j ∈ range 4, mCorr (R.H (o - (8 * k + (4 * s + j))))
    exact sum_ext fun g hg => sum_ext fun j hj => by unmask [step.packed.prefix.corr, R.peek]; /-> g : ℕ;  hg : g < 2;  j : ℕ;  hj : j < 4  ⊢ mCorr (R.H (o + (k + 1) - (9 * k + 1) - (4 * g + j))) = mCorr (R.H (o - (8 * k + (4 * g + j)))) -/ exact congrArg mCorr (congrArg _ (by omega_cut))
  rw [if_neg (by simp), Nat.add_sub_cancel_left, step.packed.prefix, this, step.packed.old, R.peek (by simp), Nat.sub_zero, Nat.add_succ_sub_one] at e
  obtain ⟨lt, -, k⟩ := guarded (e.ge.trans ok)
  --> hk : k✝ < F.len (mPl u m);  ok : R.H (o + (k✝ + 1)) ≤ 18446744073709551615
  --> this : ∑ g ∈ range 2, ∑ h ∈ range 4, step.packed.prefix.corr (R.Γ (o + (k✝ + 1))) (o + (k✝ + 1) - (9 * k✝ + 1)) (mAdd (mBy4 (g % 2)) (h % 4)) = ∑ h ∈ range 8, mCorr (R.H (o - (8 * k✝ + h)))
  --> lt : 288230376151711744 ≤ (if k✝ % 7 = 0 then 576460752303423488 else R.H (o + k✝)) + ∑ h ∈ range 8, mCorr (R.H (o - (8 * k✝ + h))) ∧ (if k✝ % 7 = 0 then 576460752303423488 else R.H (o + k✝)) + ∑ h ∈ range 8, mCorr (R.H (o - (8 * k✝ + h))) < 9223372036854775808
  --> ⊢ R.H (o + (k✝ + 1)) < 9223372036854775808 ∧ 288230376151711744 + R.H (o + (k✝ + 1)) = (if k✝ % 7 = 0 then 576460752303423488 else R.H (o + k✝)) + ∑ h ∈ range 8, mCorr (R.H (o - (8 * k✝ + h)))
  rw [e, k]; clear * - lt; /-> lt : 288230376151711744 ≤ (if k % 7 = 0 then 576460752303423488 else R.H (o + k)) + ∑ h ∈ range 8, mCorr (R.H (o - (8 * k + h))) ∧ (if k % 7 = 0 then 576460752303423488 else R.H (o + k)) + ∑ h ∈ range 8, mCorr (R.H (o - (8 * k + h))) < 9223372036854775808  ⊢ (long) -/ omega_cut

theorem Run.Has.length (h : R.Has u) (hm : m < mPls u) (hc : c < mW u) (hk : k < 128) (hn : R.H (F.at (mPl u m) + (mW u * (9 * F.len (mPl u m)) + k)) = n) :
    n ≤ F.len (mPl u m) ∧ ∀ j, dig R.H (mPl u m) j c ≠ 0 → j < 16 * n := by
  induction k using Nat.strong_induction_on generalizing n with | _ k ih => ?_
  --> ih : ∀ m_1 < k, ∀ {n : ℕ}, m_1 < 128 → R.H (F.at (mPl u m) + (mW u * (9 * F.len (mPl u m)) + m_1)) = n → n ≤ F.len (mPl u m) ∧ ∀ (j : ℕ), dig R.H (mPl u m) j c ≠ 0 → j < 16 * n
  generalize hi : F.at _ + _ = i at hn
  --> i : ℕ;  hi : F.at (mPl u m) + (mW u * (9 * F.len (mPl u m)) + k) = i;  hn : R.H i = n
  obtain ⟨-, _, -, e⟩ := h.plane hm rfl (by omega_cut) hi
  --> e : R.H i = if mW u * (9 * F.len (mPl u m)) + k < mW u * (9 * F.len (mPl u m)) then step.packed.column (R.Γ i) i w✝ (mPl u m) ((mW u * (9 * F.len (mPl u m)) + k) % (9 * F.len (mPl u m))) ((mW u * (9 * F.len (mPl u m)) + k) / (9 * F.len (mPl u m))) else step.packed.length (R.Γ i) i (mPl u m) (mW u * (9 * F.len (mPl u m)) + k - mW u * (9 * F.len (mPl u m)))
  rw [← hn, e, if_neg (by simp), Nat.add_sub_cancel_left, step.packed.length]; clear e hn
  obtain _ | k := k
  --> ih : ∀ m_1 < 0, …;  hk : 0 < 128;  hi : F.at (mPl u m) + (mW u * (9 * F.len (mPl u m)) + 0) = i
  --> ⊢ (long)
  · exact ⟨le_rfl, fun j k => (ite_ne_right_iff.1 k).1⟩
  --> ih : ∀ m_1 < k + 1, …;  hk : k + 1 < 128
  --> hi : F.at (mPl u m) + (mW u * (9 * F.len (mPl u m)) + (k + 1)) = i  ⊢ (long)
  specialize @ih k (by omega_cut) (step.packed.old (R.Γ i) (i - 1)) (by omega_cut) (by rw [step.packed.old, R.peek (by omega_cut), ← hi]; /-> ⊢ R.H (F.at (mPl u m) + (mW u * (9 * F.len (mPl u m)) + k)) = R.H (F.at (mPl u m) + (mW u * (9 * F.len (mPl u m)) + (k + 1)) - 1 - 0) -/ rfl)
  --> ih : step.packed.old (R.Γ i) (i - 1) ≤ F.len (mPl u m) ∧ ∀ (j : ℕ), dig R.H (mPl u m) j c ≠ 0 → j < 16 * step.packed.old (R.Γ i) (i - 1)
  --> ⊢ (long)
  generalize step.packed.old _ _ = n at *
  --> ih : n ≤ F.len (mPl u m) ∧ ∀ (j : ℕ), dig R.H (mPl u m) j c ≠ 0 → j < 16 * n
  --> ⊢ (if k + 1 = 0 then F.len (mPl u m) else if n = 0 ∨ F.len (mPl u m) + 1 < n + (k + 1) then n else step.packed.shorter (R.Γ i) (mPl u m) n) ≤ F.len (mPl u m) ∧ ∀ (j : ℕ), dig R.H (mPl u m) j c ≠ 0 → j < 16 * if k + 1 = 0 then F.len (mPl u m) else if n = 0 ∨ F.len (mPl u m) + 1 < n + (k + 1) then n else step.packed.shorter (R.Γ i) (mPl u m) n
  rw [if_neg (by simp)]; split_ifs; /-> h✝ : n = 0 ∨ F.len (mPl u m) + 1 < n + (k + 1)  ⊢ n ≤ F.len (mPl u m) ∧ ∀ (j : ℕ), dig R.H (mPl u m) j c ≠ 0 → j < 16 * n -/ exact ih
  --> h✝ : ¬(n = 0 ∨ F.len (mPl u m) + 1 < n + (k + 1))
  --> ⊢ … ≤ F.len (mPl u m) ∧ ∀ (j : ℕ), dig R.H (mPl u m) j c ≠ 0 → j < 16 * …
  refine ⟨(Nat.sub_le ..).trans ih.1, fun j ne => ?_⟩
  --> j : ℕ;  ne : dig R.H (mPl u m) j c ≠ 0
  have := ih.2 j ne
  --> this : j < 16 * n
  contrapose! ne
  --> ne : 16 * step.packed.shorter (R.Γ i) (mPl u m) n ≤ j  ⊢ dig R.H (mPl u m) j c = 0
  rw [step.packed.shorter, (h.live.plane m hm).width.1] at ne
  --> ne : 16 * (n - (1 - ∑ h ∈ range (8 * mW u), step.packed.shorter.other (R.Γ i) (F.at (mPl u m) + h / 8 * mBy9 (F.len (mPl u m)) + 8 * (F.len (mPl u m) - n) + h % 8))) ≤ j
  obtain ⟨y, hy, _⟩ : ∃ y < 8, y + j / 2 + 1 = 8 * n := ⟨8 * n - 1 - j / 2, by omega_cut⟩
  generalize hx : ∑ _ ∈ range _, (_ : ℕ) = x at ne
  --> x : ℕ
  --> hx : ∑ x ∈ range (8 * mW u), step.packed.shorter.other (R.Γ i) (F.at (mPl u m) + x / 8 * mBy9 (F.len (mPl u m)) + 8 * (F.len (mPl u m) - n) + x % 8) = x
  --> ne : 16 * (n - (1 - x)) ≤ j
  have e := le_of_sum (b := 0) (hx.trans_le (by clear hx; omega_cut)) (c * 8 + y) (by omega_cut)
  --> e : step.packed.shorter.other (R.Γ i) (F.at (mPl u m) + (c * 8 + y) / 8 * mBy9 (F.len (mPl u m)) + 8 * (F.len (mPl u m) - n) + (c * 8 + y) % 8) ≤ 0
  clear hx ne; revert e
  --> ⊢ step.packed.shorter.other (R.Γ i) (F.at (mPl u m) + (c * 8 + y) / 8 * mBy9 (F.len (mPl u m)) + 8 * (F.len (mPl u m) - n) + (c * 8 + y) % 8) ≤ 0 → dig R.H (mPl u m) j c = 0
  have := index_lt hc (show 8 * F.len (mPl u m) < 9 * F.len (mPl u m) by omega_cut)
  --> this : c * (9 * F.len (mPl u m)) + 8 * F.len (mPl u m) < mW u * (9 * F.len (mPl u m))
  rw [index_div hy, Nat.mul_add_mod_of_lt hy]
  --> ⊢ step.packed.shorter.other (R.Γ i) (F.at (mPl u m) + c * mBy9 (F.len (mPl u m)) + 8 * (F.len (mPl u m) - n) + y) ≤ 0 → dig R.H (mPl u m) j c = 0
  unmask [step.packed.shorter.other, step.packed.old, R.peek, dig, if_pos, half, mHalf]
  --> ⊢ (if R.H (F.at (mPl u m) + c * (9 * F.len (mPl u m)) + 8 * (F.len (mPl u m) - n) + y - 0) = 4611686018561605632 then 0 else 1) ≤ 0 → ↑(if (j + 1) % 2 = 0 then R.H (origin (mPl u m) c - j / 2) % 34359738368 else R.H (origin (mPl u m) c - j / 2) / 34359738368) - 134217728 = 0
  rw [show _ - 0 = origin (mPl u m) c - j / 2 by unfold origin; /-> ⊢ … = F.at (mPl u m) + c * (9 * F.len (mPl u m)) + 8 * F.len (mPl u m) - 1 - j / 2 -/ omega_cut]
  --> ⊢ (if R.H (origin (mPl u m) c - j / 2) = 4611686018561605632 then 0 else 1) ≤ 0 → …
  clear * -; split_ifs <;> omega_cut

theorem mAbove.rnd (A : mAbove u s k) (h : R.Has u) (p : Spot u s r c) (le : k ≤ e) : rnd R.H u s r c e = 0 := by
  have this (n) (hn : n < F.words (mA u s)) : word R.H u s r c n * 2 ^ (mGrid (mSt u s n) + 28) / 2 ^ e ∈
      Set.Icc (-mMost (mSt u s n) k : ℤ) (mMost (mSt u s n) k - 1 : ℕ) := by
    have lt := (h.raw p hn).1; have cap := le_of_sum A.le n hn
    --> lt : |word R.H u s r c n| < 2 ^ F.lim (mSt u s n);  cap : mMost (mSt u s n) k ≤ 134217728
    unfold mMost at *; split_ifs at cap ⊢ with l
    --> l : F.lim (mSt u s n) = 0;  cap : 0 ≤ 134217728
    --> ⊢ word R.H u s r c n * 2 ^ (mGrid (mSt u s n) + 28) / 2 ^ e ∈ Set.Icc (-↑0) ↑(0 - 1)
    · rw [l] at lt; /-> lt : |word R.H u s r c n| < 2 ^ 0 -/ simp [Int.abs_lt_one_iff.1 lt]
    --> l : ¬F.lim (mSt u s n) = 0;  cap : mUp 1 (F.lim (mSt u s n) + (mGrid (mSt u s n) + 28)) k ≤ 134217728
    --> ⊢ … ∈ Set.Icc (-↑(mUp 1 (F.lim (mSt u s n) + (mGrid (mSt u s n) + 28)) k)) ↑(mUp 1 (F.lim (mSt u s n) + (mGrid (mSt u s n) + 28)) k - 1)
    replace cap := mUp_le (cap.trans_lt (by simp))
    --> cap : ↑1 * 2 ^ … ≤ ↑(mUp 1 (F.lim (mSt u s n) + (mGrid (mSt u s n) + 28)) k) * 2 ^ k
    generalize word _ _ _ _ _ _ = x, mGrid _ + 28 = g, mUp _ _ _ = m at *
    --> x : ℤ;  g m : ℕ;  lt : |x| < 2 ^ F.lim (mSt u s n)
    --> cap : ↑1 * 2 ^ (F.lim (mSt u s n) + g) ≤ ↑m * 2 ^ k  ⊢ x * 2 ^ g / 2 ^ e ∈ Set.Icc (-↑m) ↑(m - 1)
    have : |x * 2 ^ g| < m * 2 ^ e := by
      rify at lt ⊢; grw [← pow_le_pow_right₀ one_le_two le, ← cap]; /-> lt : |↑x| < 2 ^ F.lim (mSt u s n)  ⊢ |↑x * 2 ^ g| < ↑1 * 2 ^ (F.lim (mSt u s n) + g) -/ simpa [pow_add]
    have := Int.ediv_lt_of_lt_mul (by simp) (abs_lt.1 this).2 |> And.intro <| Int.le_ediv_of_mul_le (by simp) ((neg_mul ..).trans_le (abs_lt.1 this).1.le)
    --> this : x * 2 ^ g / 2 ^ e < ↑m ∧ -↑m ≤ x * 2 ^ g / 2 ^ e
    clear * - this; constructor <;> omega_cut
  have le := A.le
  --> le : ∑ n ∈ range (F.words (mA u s)), mMost (mSt u s n) k ≤ 134217728
  rw [Machine.rnd]
  --> ⊢ (∑ n ∈ range (F.words (mA u s)), word R.H u s r c n * 2 ^ (mGrid (mSt u s n) + 28) / 2 ^ e + 2 ^ 27) / 2 ^ 28 = 0
  have := sum_induction (s := range (F.words (mA u s))) (fun n => (word R.H u s r c n * 2 ^ (mGrid (mSt u s n) + 28) / 2 ^ e, mMost (mSt u s n) k))
    (fun x => -x.2 ≤ x.1 ∧ x.1 ≤ (x.2 - 1 : ℕ)) (by clear * -; simp only [Prod.fst_add, Prod.snd_add]; omega_cut) (by simp) fun n hn => this n (mem_range.1 hn)
  simp only [Prod.fst_sum, Prod.snd_sum] at this; /-> this : -↑(∑ x ∈ range (F.words (mA u s)), mMost (mSt u s x) k) ≤ ∑ x ∈ range (F.words (mA u s)), word R.H u s r c x * 2 ^ (mGrid (mSt u s x) + 28) / 2 ^ e ∧ ∑ x ∈ range (F.words (mA u s)), word R.H u s r c x * 2 ^ (mGrid (mSt u s x) + 28) / 2 ^ e ≤ ↑(∑ x ∈ range (F.words (mA u s)), mMost (mSt u s x) k - 1) -/ omega_cut

theorem mBelow.rnd (B : mBelow u s k) (le : e ≤ k) : rnd f u s r c e * mE (512 + e) = upto f u s r c (F.words (mA u s)) := by
  replace le (n hn) := le.trans (Nat.le_of_sub_eq_zero (Nat.le_zero.1 (le_of_sum B.le n hn)))
  --> le : ∀ n < F.words (mA u s), e ≤ mGrid (mSt u s n)
  rw [Machine.rnd, sum_ext fun n hn => show _ = word f u s r c n * 2 ^ (mGrid (mSt u s n) - e) * 2 ^ 28 from
    Int.ediv_eq_of_eq_mul_left (by simp) (by rw [pow_add, ← pow_sub_mul_pow 2 (le n hn)]; ring), ← sum_mul,
    (by omega_cut : ∀ x : ℤ, (x * 2 ^ 28 + 2 ^ 27) / 2 ^ 28 = x), Int.cast_sum, sum_mul]
  --> ⊢ ∑ i ∈ range (F.words (mA u s)), ↑(word f u s r c i * 2 ^ (mGrid (mSt u s i) - e)) * mE (512 + e) = upto f u s r c (F.words (mA u s))
  exact sum_ext fun n hn => by push_cast [mE_add, ← pow_sub_mul_pow _ (le n hn)]; /-> n : ℕ;  hn : n < F.words (mA u s)  ⊢ ↑(word f u s r c n) * 2 ^ (mGrid (mSt u s n) - e) * (mE 512 * 2 ^ e) = ↑(word f u s r c n) * (mE 512 * (2 ^ (mGrid (mSt u s n) - e) * 2 ^ e)) -/ ring

theorem Run.Has.dig_sum (h : R.Has u) (p : Spot u s r c) (h0 : 0 < mPls u) :
    val R.H u (mB s + r) c = ∑ m ∈ range (mPls u), dig R.H (mPl u m) (mB s + r) c * mE (512 + F.exp (mPl u m)) := by
  have C := h.cover h0 p.seg
  --> C : mCoverOk u s
  let f (e) := rnd R.H u s r c e * mE (512 + e)
  have eq (m) (hm : m < mPls u) : dig R.H (mPl u m) (mB s + r) c * mE (512 + F.exp (mPl u m)) = f (F.exp (mPl u m)) - f (F.exp (mPl u m) + 28) := by
    have := (h.live.len_lt (h.live.plane m hm).dim p.seg p.row).2; have := p.row
    --> this✝ : r < mLen (mDim u) s;  this : r < F.len (mA u s)
    by_cases k : mB s + r < 16 * F.len (mPl u m)
    --> k : mB s + r < 16 * F.len (mPl u m)
    · push_cast [(h.pair (r := r) hm p.col p.seg (by unfold mLen at *; omega_cut)).2, digit, if_pos p.row, f, ← add_assoc, mE_add (b := 28)]; /-> ⊢ (↑(rnd R.H u s r c (F.exp (mPl u m))) - 268435456 * ↑(rnd R.H u s r c (F.exp (mPl u m) + 28))) * mE (512 + F.exp (mPl u m)) = ↑(rnd R.H u s r c (F.exp (mPl u m))) * mE (512 + F.exp (mPl u m)) - ↑(rnd R.H u s r c (F.exp (mPl u m) + 28)) * (mE (512 + F.exp (mPl u m)) * 2 ^ 28) -/ ring
    --> k : ¬mB s + r < 16 * F.len (mPl u m)
    obtain e | e | e := C.mid m hm
    --> e : mB s + F.len (mA u s) ≤ 16 * F.len (mPl u m)
    · omega_cut
    --> e : mAbove u s (F.exp (mPl u m))
    · simp [dig, k, f, e.rnd h p]
    --> e : mBelow u s (F.exp (mPl u m) + 28)
    · simp [dig, k, f, e.rnd]
  have (k) (hk : k < mPls u) : ∑ m ∈ range (k + 1), (f (F.exp (mPl u m)) - f (F.exp (mPl u m) + 28)) = f (F.exp (mPl u k)) := by
    induction k with
    --> hk : 0 < mPls u
    --> ⊢ ∑ m ∈ range (0 + 1), (f (F.exp (mPl u m)) - f (F.exp (mPl u m) + 28)) = f (F.exp (mPl u 0))
    | zero => simp [f, C.top.rnd h p]
    | succ k ih =>
      --> ih : k < mPls u → ∑ m ∈ range (k + 1), (f (F.exp (mPl u m)) - f (F.exp (mPl u m) + 28)) = f (F.exp (mPl u k))
      --> hk : k + 1 < mPls u
      --> ⊢ ∑ m ∈ range (k + 1 + 1), (f (F.exp (mPl u m)) - f (F.exp (mPl u m) + 28)) = f (F.exp (mPl u (k + 1)))
      have := (h.live.plane _ hk).exp; have := (h.live.plane k (by omega_cut)).exp
      --> this✝ : F.exp (mPl u (k + 1)) + 28 * (k + 1) = F.exp (mPl u 0)
      --> this : F.exp (mPl u k) + 28 * k = F.exp (mPl u 0)
      rw [sum_range_succ, ih (by omega_cut), show _ + 28 = F.exp (mPl u k) by omega_cut, add_sub_cancel]
  rw [sum_ext eq, ← Nat.sub_add_cancel h0, this _ (by omega_cut), h.live.val_eq p, ← C.low.rnd le_rfl]

/-- Row `r` of the tile `t` times column `c` of plane `m` of `u`. -/
def tileDot (H : ℕ → ℕ) (t u m r c : ℕ) : ℤ := ∑ j ∈ range (mDim u), (134217728 - mDigit t r j) * dig H (mPl u m) j c

theorem Run.Has.chunks (h : R.Has u) (hm : m < mPls u) (hc : c < mW u) (ht : mTileOk t k) (hr : r < k) :
    let p := F.at t + r * F.len t; let o := origin (mPl u m) c
    ∃ n, min (R.H (F.at (mPl u m) + (127 + mW u * (9 * F.len (mPl u m))))) (F.len t) = n ∧ n ≤ F.len (mPl u m) ∧
      (∀ k < n, Chunk (fun y => mS (8 * p + y)) (fun k => mC (p + k)) k ∧ Chunk (fun y => R.H (o - y)) (fun k => R.H (o + k)) k) ∧
      tileDot R.H t u m r c = ∑ j ∈ range (16 * n), cross (fun y => mS (8 * p + y)) (fun y => R.H (o - y)) j := by
  obtain ⟨le, L⟩ := h.length (k := 127) hm hc (by simp) (by rw [add_comm _ 127])
  --> le : R.H (F.at (mPl u m) + (127 + mW u * (9 * F.len (mPl u m)))) ≤ F.len (mPl u m)
  --> L : ∀ (j : ℕ), dig R.H (mPl u m) j c ≠ 0 → j < 16 * R.H (F.at (mPl u m) + (127 + mW u * (9 * F.len (mPl u m))))
  refine ⟨_, rfl, by omega_cut, fun k hk => ⟨ht.row hr (by omega_cut), h.chunk hm hc (by omega_cut)⟩, (sum_cut fun j k => ?_).trans (sum_ext fun j hj => ?_)⟩
  --> ht : mTileOk t k✝;  hr : r < k✝;  j : ℕ
  --> k : (134217728 - ↑(mDigit t r j)) * dig R.H (mPl u m) j c ≠ 0
  --> ⊢ j < mDim u ∧ j < 16 * min (R.H (F.at (mPl u m) + (127 + mW u * (9 * F.len (mPl u m))))) (F.len t)
  · obtain ⟨a, b⟩ := mul_ne_zero_iff.1 k
    --> a : 134217728 - ↑(mDigit t r j) ≠ 0;  b : dig R.H (mPl u m) j c ≠ 0
    have := L j b
    --> this : j < 16 * R.H (F.at (mPl u m) + (127 + mW u * (9 * F.len (mPl u m))))
    refine ⟨(h.dig_ok hm hc j (by omega_cut)).2 b, not_not.1 fun _ => a ?_⟩
    --> x✝ : ¬j < 16 * min (R.H (F.at (mPl u m) + (127 + mW u * (9 * F.len (mPl u m))))) (F.len t)
    --> ⊢ 134217728 - ↑(mDigit t r j) = 0
    rw [mDigit, if_neg (by omega_cut)]; /-> ⊢ 134217728 - ↑134217728 = 0 -/ simp
  --> j : ℕ;  hj : j < 16 * min (R.H (F.at (mPl u m) + (127 + mW u * (9 * F.len (mPl u m))))) (F.len t)
  --> ⊢ (134217728 - ↑(mDigit t r j)) * dig R.H (mPl u m) j c = cross (fun y => mS (8 * (F.at t + r * F.len t) + y)) (fun y => R.H (origin (mPl u m) c - y)) j
  · simp (disch := omega_cut) only [mDigit, dig, if_pos, cross, half, neg_sub]

theorem Run.Has.tileDot_le (h : R.Has u) (hm : m < mPls u) (hc : c < mW u) (ht : mTileOk t k) (hr : r < k) :
    |tileDot R.H t u m r c| ≤ (33 * min (F.len (mPl u m)) (F.len t) : ℕ) * 2 ^ 53 := by
  obtain ⟨n, _, _, a, e⟩ := h.chunks hm hc ht hr
  --> n : ℕ;  left✝¹ : min (R.H (F.at (mPl u m) + (127 + mW u * (9 * F.len (mPl u m))))) (F.len t) = n
  --> left✝ : n ≤ F.len (mPl u m)
  --> a : ∀ k < n, Chunk (fun y => mS (8 * (F.at t + r * F.len t) + y)) (fun k => mC (F.at t + r * F.len t + k)) k ∧ Chunk (fun y => R.H (origin (mPl u m) c - y)) (fun k => R.H (origin (mPl u m) c + k)) k
  --> e : tileDot R.H t u m r c = ∑ j ∈ range (16 * n), cross (fun y => mS (8 * (F.at t + r * F.len t) + y)) (fun y => R.H (origin (mPl u m) c - y)) j
  exact e ▸ (abs_sum_le fun j hj => abs_mul_le ((abs_neg _).trans_le (a _ (by omega_cut)).1.le) (a _ (by omega_cut)).2.le).trans (by omega_cut)

theorem Run.Has.mat (h : R.Has u) (hm : m < mPls u) (hc : c < mW u) (ht : mTileOk t k) (hr : r < k) (D : mDotOk (mOp (2 * o)) (mOp (2 * o + 1)) t (mPl u m))
    (small : r < 2048 ∧ o < 2 ^ 28) : Gives (step.dots.term (R.Γ i) i 9 r (mW u - c) o) (tileDot R.H t u m r c) := by
  have P := h.live.plane m hm
  --> P : mPlaneOk u m
  have := P.len.trans (grid_le h.live.segs.2).1
  --> this : 16 * F.len (mPl u m) ≤ 1568
  have w := P.width.1 ▸ F.width.lt _
  --> w : mW u < 128
  have := Nat.mul_lt_mul'' small.1 (D.p.2 ▸ F.ps.lt _); have := D.p.1 ▸ F.p.lt _; have := P.width.2
  --> this✝¹ : r * F.len t < 2048 * 256;  this✝ : F.at t < 4294967296
  --> this : mW u * (9 * F.len (mPl u m)) < 65536
  have : mAdd (mBy9 (mW u - c)) 2040 % 2048 + (9 * c + 8) = mW u * 9 := by unmask []; /-> ⊢ (9 * (mW u - c) + 2040) % 2048 + (9 * c + 8) = mW u * 9 -/ omega_cut
  rw [step.dots.term, if_neg (by simp)]
  generalize mAdd _ 2040 % 2048 = d at *
  --> d : ℕ;  this : d + (9 * c + 8) = mW u * 9  ⊢ (long)
  replace : d * F.len (mPl u m) + c * (9 * F.len (mPl u m)) + 8 * F.len (mPl u m) = mW u * (9 * F.len (mPl u m)) := by rw [← mul_assoc (mW u), ← this]; /-> ⊢ d * F.len (mPl u m) + c * (9 * F.len (mPl u m)) + 8 * F.len (mPl u m) = (d + (9 * c + 8)) * F.len (mPl u m) -/ ring
  unmask [D.p, D.q, P.width.1, step.far, step.dots.near, step.inner, Nat.sub_zero, Nat.mod_eq_of_lt (D.p.2 ▸ F.ps.lt _)]
  obtain ⟨n, hn, _, a, e⟩ := h.chunks hm hc ht hr
  --> n : ℕ;  hn : min (R.H (F.at (mPl u m) + (127 + mW u * (9 * F.len (mPl u m))))) (F.len t) = n
  --> left✝ : n ≤ F.len (mPl u m)
  --> a : ∀ k < n, Chunk (fun y => mS (8 * (F.at t + r * F.len t) + y)) (fun k => mC (F.at t + r * F.len t + k)) k ∧ Chunk (fun y => R.H (origin (mPl u m) c - y)) (fun k => R.H (origin (mPl u m) c + k)) k
  --> e : tileDot R.H t u m r c = ∑ j ∈ range (16 * n), cross (fun y => mS (8 * (F.at t + r * F.len t) + y)) (fun y => R.H (origin (mPl u m) c - y)) j
  --> ⊢ (long)
  refine .both ?_ (Function.const _ ?_) <;> exact .ite fun _ => e ▸ dot_eq (by clear e hn; unfold origin; omega_cut) hn a

end
end Poly.Machine
end

section -- Machine.Strip
/-! Each word is a sum of products, up to those that are skipped. -/

namespace Poly.Machine
open Finset
noncomputable section
set_option exponentiation.threshold 3000

variable [Checked] {R : Run} {Γ : Heap} {W W' : ℕ → ℕ → ℕ → ℝ} {a b c e i j k l m n o p q r s t u v w x y : ℕ} {X : ℤ}

def base (W : ℕ → ℕ → ℕ → ℝ) (v k i c : ℕ) : ℝ :=
  if F.kind k = 0 then W (F.src k) i c
  else if F.kind k = 1 then ∑ j ∈ range (mDim (F.src k)), eX (F.blk k) i j * W (F.src k) j c
  else if F.kind k = 2 then ∑ j ∈ range (mW (F.src k)), W (F.src k) i j * W (v - F.blk k) j c else 0

def link (W : ℕ → ℕ → ℕ → ℝ) (v k i c : ℕ) : ℝ := mVal (F.co k) * turn (F.tw k) (base W v k i) c

/-- What entry `(i, c)` of `v` should be, apart from noise, if the variables have the values `W`. -/
def lin (W : ℕ → ℕ → ℕ → ℝ) (v i c : ℕ) : ℝ := ∑ t ∈ range (mDeg v - 2), link W v (mLink v (t + 2)) i c

theorem link_absent (h : F.kind k = 4) : link W v k i c = 0 := by simp [link, turn, base, h]

theorem mVarOk.linkOk (h : mVarOk v) (ht : 2 ≤ t ∧ t < mDeg v) (hk : F.kind (mLink v t) ≠ 4) : mLinkOk v (mLink v t) :=
  ((h.link t ht.2).resolve_left ht.1.not_gt).resolve_left hk

inductive Shape (v k s r c : ℕ) : Prop
  | scalar : F.kind k = 0 → Spot (F.src k) s r c → Shape ..
  | block : F.kind k = 1 → mMatOk v (F.src k) (F.blk k) → c < mW (F.src k) → s < 32 ∧ r < mLen (eRows (F.blk k)) s → Shape ..
  | mixed : F.kind k = 2 → mKeyOk v (F.src k) (v - F.blk k) → s < mSegs (F.src k) →
    (∀ j < mW (F.src k), Spot (F.src k) s r j ∧ Spot (v - F.blk k) 0 j c) → Shape ..

theorem Run.Has.shape (h : R.Has v) (L : mLinkOk v k) (p : Spot v s r c) : Shape v k s r (swap (F.tw k) c) := by
  have hc := swap_lt (F.tw.lt k) (L.tw.imp_right (·.2)) p.col
  --> hc : swap (F.tw k) c < mW v
  have S := L.shape; have W := L.width
  --> S : if F.kind k = 1 then mMatOk v (F.src k) (F.blk k) else mDim (F.src k) = mDim v ∧ mSegs (F.src k) = mSegs v
  --> W : if F.kind k = 2 then mKeyOk v (F.src k) (v - F.blk k) else F.kind k < 2 ∧ mW (F.src k) = mW v
  split_ifs at S with k1
  --> k1 : F.kind k = 1;  S : mMatOk v (F.src k) (F.blk k)
  · rw [if_neg (by omega_cut)] at W
    --> W : F.kind k < 2 ∧ mW (F.src k) = mW v
    exact .block k1 S (W.2 ▸ hc) (S.dim.1 ▸ h.live.len_lt S.dim.2.2 p.seg p.row)
  --> k1 : ¬F.kind k = 1;  S : mDim (F.src k) = mDim v ∧ mSegs (F.src k) = mSegs v
  have hs := p.seg.trans_eq S.2.symm
  --> hs : s < mSegs (F.src k)
  have hr := ((h.before L.src).live.cell s hs).len
  --> hr : mB s + F.len (mA (F.src k) s) = if s + 1 = mSegs (F.src k) then mDim (F.src k) else mB (s + 1)
  rw [S.1, S.2, ← (h.live.cell s p.seg).len, add_right_inj] at hr
  --> hr : F.len (mA (F.src k) s) = F.len (mA v s)
  split_ifs at W with k2
  --> k2 : F.kind k = 2;  W : mKeyOk v (F.src k) (v - F.blk k)
  · have K := ((h.before W.src).live.cell 0 W.one.1.ge).len
    --> K : mB 0 + F.len (mA (v - F.blk k) 0) = if 0 + 1 = mSegs (v - F.blk k) then mDim (v - F.blk k) else mB (0 + 1)
    rw [if_pos W.one.1.symm, static.store.grid.zero, zero_add, W.dim.1] at K
    --> K : F.len (mA (v - F.blk k) 0) = mW (F.src k)
    exact .mixed k2 W hs fun j hj => ⟨⟨hs, hr ▸ p.row, hj⟩, W.one.1.ge, K ▸ hj, W.dim.2 ▸ hc⟩
  --> k2 : ¬F.kind k = 2;  W : F.kind k < 2 ∧ mW (F.src k) = mW v
  · exact .scalar (by omega_cut) ⟨hs, hr ▸ p.row, W.2 ▸ hc⟩

def limb (X : ℤ) (l : ℕ) : ℤ := if l = 0 then X - 2 ^ 44 * ((X + 2 ^ 43) / 2 ^ 44) else (X + 2 ^ 43) / 2 ^ 44

def Run.draw (R : Run) (v s r c n : ℕ) : ℤ := sg (R.noise (loc v s r c n) (n * (F.len (mA v s) * F.width (mA v s))) (F.src (mLink v 0) + mB s + r))

def operand (R : Run) (v s r n k l m c : ℕ) : ℤ :=
  if F.kind k = 0 then word R.H (F.src k) s r c m
  else if F.kind k = 1 then tileDot R.H (mTile (F.blk k) s l) (F.src k) m r c
  else if F.kind k = 2 then ∑ j ∈ range (mW (F.src k)), limb (word R.H (F.src k) s r j m) l * word R.H (v - F.blk k) 0 j c 0
  else R.draw v s r c n

open Lean.Parser.Tactic in
/-- Decides the branches on the kind of a link. -/
scoped macro "branch" "[" t:simpLemma,* "]" l:(location)? : tactic => `(tactic| simp only [↓reduceIte, Nat.reduceEqDiff, Nat.reduceLT,
  operand, base, mLeft, mRight, mExp, mBound, $t,*] $(l)?)

theorem Shape.sum (S : Shape v k s r c) (h : R.Has v) (B : mBefore (F.src k) v) : base (val R.H) v k (mB s + r) c =
    ∑ l ∈ range (mLeft s k), ∑ m ∈ range (mRight v s n k), operand R v s r n k l m c * mE (mExp v s k l m) := by
  have U := h.before B
  --> U : R.Has (F.src k)
  obtain ⟨e, p⟩ | ⟨e, M, hc, hs, hr⟩ | ⟨e, K, -, p⟩ := S <;> branch [e, B.lt.ne, tileDot, Int.cast_sum, sum_mul]
  --> e : F.kind k = 0;  p : Spot (F.src k) s r c
  --> ⊢ val R.H (F.src k) (mB s + r) c = ∑ x ∈ range 1, ∑ x ∈ range (F.words (mA (F.src k) s)), ↑(word R.H (F.src k) s r c x) * mE (512 + mGrid (mSt (F.src k) s x))
  · rw [sum_range_one, U.live.val_eq p, upto]
  --> e : F.kind k = 1;  M : mMatOk v (F.src k) (F.blk k);  hc : c < mW (F.src k);  hs : s < 32
  --> hr : r < mLen (eRows (F.blk k)) s
  --> ⊢ ∑ j ∈ range (mDim (F.src k)), eX (F.blk k) (mB s + r) j * val R.H (F.src k) j c = ∑ x ∈ range (mTiles (F.blk k) s), ∑ x_1 ∈ range (mPls (F.src k)), ∑ i ∈ range (mDim (F.src k)), ↑((134217728 - ↑(mDigit (mTile (F.blk k) s x) r i)) * dig R.H (mPl (F.src k) x_1) i c) * mE (F.exp (mTile (F.blk k) s x) + F.exp (mPl (F.src k) x_1))
  · rw [sum_comm_cycle]
    --> ⊢ … = ∑ z ∈ range (mDim (F.src k)), ∑ x ∈ range (mTiles (F.blk k) s), ∑ y ∈ range (mPls (F.src k)), ↑((134217728 - ↑(mDigit (mTile (F.blk k) s x) r z)) * dig R.H (mPl (F.src k) y) z c) * mE (F.exp (mTile (F.blk k) s x) + F.exp (mPl (F.src k) y))
    refine sum_ext fun j lt => ?_
    --> j : ℕ;  lt : j < mDim (F.src k)
    --> ⊢ … = ∑ x ∈ range (mTiles (F.blk k) s), ∑ y ∈ range (mPls (F.src k)), ↑((134217728 - ↑(mDigit (mTile (F.blk k) s x) r j)) * dig R.H (mPl (F.src k) y) j c) * …
    obtain ⟨t, ht, j, hj, rfl⟩ := U.live.parts.iff.1 lt
    --> t : ℕ;  ht : t < mSegs (F.src k);  hj : j < F.len (mA (F.src k) t);  lt : mB t + j < mDim (F.src k)
    --> ⊢ eX (F.blk k) (mB s + r) (mB t + j) * val R.H (F.src k) (mB t + j) c = ∑ x ∈ range (mTiles (F.blk k) s), ∑ y ∈ range (mPls (F.src k)), ↑((134217728 - ↑(mDigit (mTile (F.blk k) s x) r (mB t + j))) * dig R.H (mPl (F.src k) y) (mB t + j) c) * …
    rw [eX_eq M.blk.1 hs hr (M.dim.2.1 ▸ lt), U.dig_sum ⟨ht, hj, hc⟩ M.planes, mEntry, sum_mul_sum]
    --> ⊢ ∑ i ∈ range (mTiles (F.blk k) s), ∑ j_1 ∈ range (mPls (F.src k)), (134217728 - ↑(mDigit (mTile (F.blk k) s i) r (mB t + j))) * mE (512 + F.exp (mTile (F.blk k) s i)) * (↑(dig R.H (mPl (F.src k) j_1) (mB t + j) c) * mE (512 + F.exp (mPl (F.src k) j_1))) = …
    refine sum_ext fun l _ => sum_ext fun m _ => ?_
    --> l : ℕ;  x✝¹ : l < mTiles (F.blk k) s;  m : ℕ;  x✝ : m < mPls (F.src k)
    --> ⊢ (134217728 - ↑(mDigit (mTile (F.blk k) s l) r (mB t + j))) * mE (512 + F.exp (mTile (F.blk k) s l)) * (↑(dig R.H (mPl (F.src k) m) (mB t + j) c) * mE (512 + F.exp (mPl (F.src k) m))) = ↑((134217728 - ↑(mDigit (mTile (F.blk k) s l) r (mB t + j))) * dig R.H (mPl (F.src k) m) (mB t + j) c) * mE (F.exp (mTile (F.blk k) s l) + F.exp (mPl (F.src k) m))
    rw [mul_mul_mul_comm, ← mul_one (mE (F.exp _ + F.exp _)), ← mE_one]; push_cast
    --> ⊢ … * … * (mE (512 + F.exp (mTile (F.blk k) s l)) * mE (512 + F.exp (mPl (F.src k) m))) = … * ↑(dig R.H (mPl (F.src k) m) (mB t + j) c) * (… * mE 1024)
    exact congrArg _ (mE_mul (by omega_cut))
  --> e : F.kind k = 2;  K : mKeyOk v (F.src k) (v - F.blk k)
  --> p : ∀ j < mW (F.src k), Spot (F.src k) s r j ∧ Spot (v - F.blk k) 0 j c
  --> ⊢ ∑ j ∈ range (mW (F.src k)), val R.H (F.src k) (mB s + r) j * val R.H (v - F.blk k) j c = ∑ x ∈ range 2, ∑ x_1 ∈ range (F.words (mA (F.src k) s)), ∑ i ∈ range (mW (F.src k)), ↑(limb (word R.H (F.src k) s r i x_1) x * word R.H (v - F.blk k) 0 i c 0) * mE (44 * x + mGrid (mSt (v - F.blk k) 0 0) + mGrid (mSt (F.src k) s x_1))
  · rw [sum_comm_cycle]
    --> ⊢ … = ∑ z ∈ range (mW (F.src k)), ∑ x ∈ range 2, ∑ y ∈ range (F.words (mA (F.src k) s)), ↑(limb (word R.H (F.src k) s r z y) x * word R.H (v - F.blk k) 0 z c 0) * mE (… + mGrid (mSt (F.src k) s y))
    refine sum_ext fun j hj => ?_
    --> j : ℕ;  hj : j < mW (F.src k)
    --> ⊢ … = ∑ x ∈ range 2, ∑ y ∈ range (F.words (mA (F.src k) s)), ↑(limb (word R.H (F.src k) s r j y) x * word R.H (v - F.blk k) 0 j c 0) * …
    have := (h.before K.src).live.val_eq (H := R.H) (p j hj).2
    --> this : val R.H (v - F.blk k) (mB 0 + j) c = upto R.H (v - F.blk k) 0 j c (F.words (mA (v - F.blk k) 0))
    rw [static.store.grid.zero, zero_add] at this
    --> this : val R.H (v - F.blk k) j c = upto R.H (v - F.blk k) 0 j c (F.words (mA (v - F.blk k) 0))
    rw [U.live.val_eq (p j hj).1, this, K.one.2, upto, upto, sum_mul, sum_comm]
    --> ⊢ ∑ i ∈ range (F.words (mA (F.src k) s)), ↑(word R.H (F.src k) s r j i) * mE (512 + mGrid (mSt (F.src k) s i)) * ∑ m ∈ range 1, ↑(word R.H (v - F.blk k) 0 j c m) * mE (512 + mGrid (mSt (v - F.blk k) 0 m)) = ∑ y ∈ range (F.words (mA (F.src k) s)), ∑ x ∈ range 2, …
    refine sum_ext fun m _ => ?_
    --> m : ℕ;  x✝ : m < F.words (mA (F.src k) s)
    --> ⊢ ↑(word R.H (F.src k) s r j m) * mE (512 + mGrid (mSt (F.src k) s m)) * … = ∑ x ∈ range 2, ↑(limb (word R.H (F.src k) s r j m) x * word R.H (v - F.blk k) 0 j c 0) * mE (… + mGrid (mSt (F.src k) s m))
    branch [sum_range_succ, sum_range_zero, limb, mE]; generalize (_ + 2 ^ 43 : ℤ) / _ = x
    --> x : ℤ  ⊢ (long)
    push_cast; ring

theorem Shape.bound (S : Shape v k s r c) (U : R.Has (F.src k)) (hn : n < F.words (mA v s)) (hl : l < mLeft s k) (hm : m < mRight v s n k)
    (h : ¬(F.kind k = 2 ∧ (l = 0 ∨ 43 < F.lim (mSt (F.src k) s m)))) : |operand R v s r n k l m c| ≤ mBound s k l m * 2 ^ if F.kind k = 1 then 53 else 0 := by
  have lt (hm : m < if F.src k = v then n else F.words (mA (F.src k) s)) : m < F.words (mA (F.src k) s) := by
    split_ifs at hm with e; /-> e : F.src k = v;  hm : m < n -/ exacts [e ▸ hm.trans hn, hm]
  obtain ⟨e, p⟩ | ⟨e, M, hc, hs, hr⟩ | ⟨e, K, -, p⟩ := S <;> branch [e] at hl hm ⊢
  --> e : F.kind k = 0;  p : Spot (F.src k) s r c;  hl : l < 1
  --> hm : m < if F.src k = v then n else F.words (mA (F.src k) s)
  --> ⊢ |word R.H (F.src k) s r c m| ≤ ↑(mP2 (F.lim (mSt (F.src k) s m)) - 1) * 2 ^ 0
  · have := (U.raw p (lt hm)).1
    --> this : |word R.H (F.src k) s r c m| < 2 ^ F.lim (mSt (F.src k) s m)
    rw [mP2_eq (F.lim.lt _), Nat.cast_pred (by simp), pow_zero, mul_one]; /-> ⊢ |word R.H (F.src k) s r c m| ≤ ↑(2 ^ F.lim (mSt (F.src k) s m)) - 1 -/ exact Int.le_sub_one_of_lt this
  --> e : F.kind k = 1;  M : mMatOk v (F.src k) (F.blk k);  hc : c < mW (F.src k);  hs : s < 32
  --> hr : r < mLen (eRows (F.blk k)) s;  hl : l < mTiles (F.blk k) s;  hm : m < mPls (F.src k)
  --> ⊢ |tileDot R.H (mTile (F.blk k) s l) (F.src k) m r c| ≤ ↑(33 * min (F.len (mPl (F.src k) m)) (F.len (mTile (F.blk k) s l))) * 2 ^ 53
  · exact U.tileDot_le hm hc ((block_ok M.blk hs).tile l hl) hr
  --> e : F.kind k = 2;  K : mKeyOk v (F.src k) (v - F.blk k)
  --> p : ∀ j < mW (F.src k), Spot (F.src k) s r j ∧ Spot (v - F.blk k) 0 j c;  hl : l < 2
  --> hm : m < if F.src k = v then n else F.words (mA (F.src k) s)
  --> ⊢ |∑ j ∈ range (mW (F.src k)), limb (word R.H (F.src k) s r j m) l * word R.H (v - F.blk k) 0 j c 0| ≤ ↑0 * 2 ^ 0
  · refine (abs_eq_zero.2 (sum_eq_zero fun j hj => mul_eq_zero_of_left ?_ _)).le
    --> j : ℕ;  hj : j ∈ range (mW (F.src k))  ⊢ limb (word R.H (F.src k) s r j m) l = 0
    have := U.word_le (k := 43) (p j (mem_range.1 hj)).1 (lt hm) (by omega_cut)
    --> this : -2 ^ 43 < word R.H (F.src k) s r j m ∧ word R.H (F.src k) s r j m < 2 ^ 43
    rw [limb, if_neg] <;> omega_cut

theorem mMix_eq (hl : l < 2) (hx : -2 ^ 58 < sg x ∧ sg x < 2 ^ 58) (hy : -2 ^ 14 < sg y ∧ sg y < 2 ^ 14) :
    mMix (mPart x l) (mAdd (y % 32768) 16384 % 32768) = limb (sg x) l * sg y + 2 ^ 59 := by
  have key {x y : ℕ} {X Y : ℤ} (hx : x < 17592186044416 ∧ X = x - 2 ^ 43) (hy : y < 32768 ∧ Y = y - 2 ^ 14) : mMix x y = X * Y + 2 ^ 59 := by
    have := Nat.mul_lt_mul'' hx.1 hy.1
    --> this : x * y < 17592186044416 * 32768
    unmask [mMix]; rw [hx.2, hy.2, sub_mul, mul_sub, ← Nat.cast_mul]; /-> ⊢ ↑(x * y + (720575940379279360 - (16384 * x + 8796093022208 * y))) = ↑(x * y) - ↑x * 2 ^ 14 - 2 ^ 43 * (↑y - 2 ^ 14) + 2 ^ 59 -/ omega_cut
  unfold sg at *
  --> hx : -2 ^ 58 < ↑x - 2 ^ 63 ∧ ↑x - 2 ^ 63 < 2 ^ 58;  hy : -2 ^ 14 < ↑y - 2 ^ 63 ∧ ↑y - 2 ^ 63 < 2 ^ 14
  --> ⊢ ↑(mMix (mPart x l) (mAdd (y % 32768) 16384 % 32768)) = limb (↑x - 2 ^ 63) l * (↑y - 2 ^ 63) + 2 ^ 59
  refine key ?_ (by unmask []; /-> ⊢ (y % 32768 + 16384) % 32768 < 32768 ∧ ↑y - 2 ^ 63 = ↑((y % 32768 + 16384) % 32768) - 2 ^ 14 -/ omega_cut)
  --> ⊢ mPart x l < 17592186044416 ∧ limb (↑x - 2 ^ 63) l = ↑(mPart x l) - 2 ^ 43
  interval_cases l <;> branch [mPart, limb] <;> unmask [] <;> omega_cut

theorem Run.Has.mix (U : R.Has u) (K : R.Has k) (h : mKeyOk v u k) (M : mMixOk a b (mA k 0) (mA u s)) (hs : s < mSegs u)
    (p : ∀ j < mW u, Spot u s r j ∧ Spot k 0 j c) (hl : F.l b < 2) (hm : F.m b < F.words (mA u s)) :
    Gives (R.mix i (F.p b + c) (F.q a + r * F.qs b) (F.ps b) (F.qs b / 4) (F.l b))
      (∑ j ∈ range (mW u), limb (word R.H u s r j (F.m b)) (F.l b) * word R.H k 0 j c 0) := by
  obtain e | e := R.mix_eq i <;> rw [e] <;> clear e; swap; /-> ⊢ Gives (0 (F.p b + c) (F.q a + r * F.qs b) (F.ps b) (F.qs b / 4) (F.l b)) … -/ exact (absurd · (lt_irrefl 0))
  --> ⊢ Gives (mRun.mix (Machine.peek R.H i) i (F.p b + c) (F.q a + r * F.qs b) (F.ps b) (F.qs b / 4) (F.l b)) …
  refine .ite fun lt => .late ?_
  --> lt : F.p b + c < i ∧ F.q a + r * F.qs b < i
  --> ⊢ Gives (mRun.mix.inside.result (Machine.peek R.H i) (F.p b + c) (F.q a + r * F.qs b) (F.ps b) (F.qs b / 4) (F.l b)) …
  obtain ⟨hw, hn⟩ := M.n
  --> hw : F.qs b = F.width (mA u s);  hn : F.qs b % 4 = 0 ∧ F.qs b < 32
  have hq := M.q; have ⟨hp, ps⟩ := M.p
  --> hq : F.q a = mPlace (mA u s) (F.m b) + (F.qs b - 1)
  --> hp : F.p b = F.at (mA k 0) + (F.qs b - 1) * F.ps b;  ps : F.ps b = F.width (mA k 0)
  rw [(U.live.cell s hs).width] at hw; rw [hw] at hq hp hn lt ⊢
  --> lt : F.p b + c < i ∧ F.q a + r * mW u < i;  hw : F.qs b = mW u;  hn : mW u % 4 = 0 ∧ mW u < 32
  --> hq : F.q a = mPlace (mA u s) (F.m b) + (mW u - 1);  hp : F.p b = F.at (mA k 0) + (mW u - 1) * F.ps b
  --> ⊢ Gives (mRun.mix.inside.result (Machine.peek R.H i) (F.p b + c) (F.q a + r * mW u) (F.ps b) (mW u / 4) (F.l b)) …
  unmask [mRun.mix.inside.result, mRun.mix.inside.total]
  --> ⊢ Gives (mUnbias (∑ x ∈ range (mW u / 4), mRun.mix.inside.guard (Machine.peek R.H i) (F.p b + c) (F.q a + r * mW u) (F.ps b) (F.l b) x) (2 * (mW u / 4))) …
  refine .unbias (by omega_cut) fun le => ?_
  --> le : ∑ x ∈ range (mW u / 4), mRun.mix.inside.guard (Machine.peek R.H i) (F.p b + c) (F.q a + r * mW u) (F.ps b) (F.l b) x ≤ 2 ^ 65
  --> ⊢ ↑… = ∑ j ∈ range (mW u), … + ↑(2 * (mW u / 4)) * 2 ^ 60
  rw [← sum_range_reflect _ (mW u), show range (mW u) = range (4 * (mW u / 4)) from congrArg _ (by omega_cut), sum_blocks,
    show ∀ n : ℕ, (2 * n : ℕ) * 2 ^ 60 = ∑ _ ∈ range n, ∑ _ ∈ range 4, (2 ^ 59 : ℤ) by simp; omega_cut, ← sum_add_distrib, Nat.cast_sum]
  --> ⊢ ∑ x ∈ range (mW u / 4), ↑(mRun.mix.inside.guard (Machine.peek R.H i) (F.p b + c) (F.q a + r * mW u) (F.ps b) (F.l b) x) = ∑ x ∈ range (mW u / 4), (∑ j ∈ range 4, limb (word R.H u s r (mW u - 1 - (4 * x + j)) (F.m b)) (F.l b) * word R.H k 0 (mW u - 1 - (4 * x + j)) c 0 + ∑ x ∈ range 4, 2 ^ 59)
  refine sum_ext fun g hg => ?_
  --> g : ℕ;  hg : g < mW u / 4
  --> ⊢ ↑(mRun.mix.inside.guard (Machine.peek R.H i) (F.p b + c) (F.q a + r * mW u) (F.ps b) (F.l b) g) = ∑ j ∈ range 4, limb (word R.H u s r (mW u - 1 - (4 * g + j)) (F.m b)) (F.l b) * word R.H k 0 (mW u - 1 - (4 * g + j)) c 0 + ∑ x ∈ range 4, 2 ^ 59
  rw [mRun.mix.inside.guard, if_pos (by omega_cut), mRun.mix.inside.nth, ← sum_add_distrib, Nat.cast_sum]
  --> ⊢ ∑ x ∈ range 4, ↑(mRun.mix.inside.one (Machine.peek R.H i) (F.p b + c) (F.q a + r * mW u) (F.ps b) (F.l b) (mAdd (mBy4 (g % 8)) (mStep24 x % 4))) = ∑ x ∈ range 4, (limb (word R.H u s r (mW u - 1 - (4 * g + x)) (F.m b)) (F.l b) * word R.H k 0 (mW u - 1 - (4 * g + x)) c 0 + 2 ^ 59)
  refine sum_ext fun j hj => ?_
  --> j : ℕ;  hj : j < 4
  --> ⊢ ↑(mRun.mix.inside.one (Machine.peek R.H i) (F.p b + c) (F.q a + r * mW u) (F.ps b) (F.l b) (mAdd (mBy4 (g % 8)) (mStep24 j % 4))) = limb (word R.H u s r (mW u - 1 - (4 * g + j)) (F.m b)) (F.l b) * word R.H k 0 (mW u - 1 - (4 * g + j)) c 0 + 2 ^ 59
  clear le; unmask [mRun.mix.inside.one]
  --> ⊢ ↑(mRun.mix.inside.product (Machine.peek R.H i) (F.p b + c) (F.q a + r * mW u) (F.l b) (4 * g + j) ((4 * g + j) * F.ps b)) = …
  obtain ⟨x, hx⟩ := Nat.le.dest (show 4 * g + j ≤ mW u - 1 by omega_cut)
  --> x : ℕ;  hx : 4 * g + j + x = mW u - 1
  obtain ⟨p1, p2⟩ := p x (by omega_cut)
  --> p1 : Spot u s r x;  p2 : Spot k 0 x c
  rw [← hx, add_mul] at hp
  --> hp : F.p b = F.at (mA k 0) + ((4 * g + j) * F.ps b + x * F.ps b)
  rw [← hx, Nat.add_sub_cancel_left]
  --> ⊢ … = limb (word R.H u s r x (F.m b)) (F.l b) * word R.H k 0 x c 0 + 2 ^ 59
  refine (congrArg Nat.cast ?_).trans (mMix_eq hl (U.word_le p1 hm (.inr rfl)) (K.word_le (n := 0) p2 h.one.2.ge (.inl h.lim.le)))
  --> ⊢ mRun.mix.inside.product (Machine.peek R.H i) (F.p b + c) (F.q a + r * mW u) (F.l b) (4 * g + j) ((4 * g + j) * F.ps b) = mMix (mPart (R.H (loc u s r x (F.m b))) (F.l b)) (mAdd (R.H (loc k 0 x c 0) % 32768) 16384 % 32768)
  rw [mRun.mix.inside.product, if_pos (by omega_cut), if_pos (by omega_cut), Machine.peek, if_pos (.inl lt.2), Machine.peek, if_pos (.inl lt.1)]
  --> ⊢ mMix (mPart (R.H (F.q a + r * mW u - (4 * g + j))) (F.l b)) (mAdd (R.H (F.p b + c - (4 * g + j) * F.ps b) % 32768) 16384 % 32768) = …
  refine congrArg₂ (fun x y => mMix (mPart (R.H x) _) (mAdd (R.H y % _) _ % _)) ?_ ?_
  --> ⊢ F.q a + r * mW u - (4 * g + j) = loc u s r x (F.m b)
  · unfold loc; /-> ⊢ F.q a + r * mW u - (4 * g + j) = mPlace (mA u s) (F.m b) + (r * mW u + x) -/ omega_cut
  --> ⊢ F.p b + c - (4 * g + j) * F.ps b = loc k 0 x c 0
  · rw [loc, mPlace, ← (K.live.cell 0 p2.seg).width, ← ps]; /-> ⊢ F.p b + c - (4 * g + j) * F.ps b = F.at (mA k 0) + 0 * (F.len (mA k 0) * F.ps b) + (x * F.ps b + c) -/ omega_cut

/-- `T` is the result of the operation `a` on `X`. -/
def Run.Op (R : Run) (a T : ℕ) (X : ℤ) : Prop := ∃ x, T = mIf x (mMax (F.clamp a)) (R.scale x (F.idx a)) ∧ Gives x X

def signed (g c : ℕ) (X : ℤ) : ℤ := if mTwist (4 * (c % 4) + g) % 2 = 0 then X else -X

theorem signed_zero : signed 0 c X = X := by simp [signed, mTwist_zero]

theorem Gives.near (ht : F.tw (mOp (2 * o)) = t) (hg : t = 0 ∨ w % 4 = 0) (h : o < 2 ^ 28 ∧ r * w + c < 2048 * 128)
    (G : Gives (R.H (F.q (mOp (2 * o)) + (r * w + swap t c))) X) : R.Op (mOp (2 * o)) (step.nears.term (R.Γ i) i (r * w + c) o) (signed t c X) := by
  replace hg := hg.imp_right fun h => show r * w % 4 = 0 by simp [Nat.mul_mod, h]
  --> hg : t = 0 ∨ r * w % 4 = 0
  rw [step.nears.term, show mBy2 o = 2 * o by unmask [], ht]
  replace ht := ht ▸ F.tw.lt _
  --> ht : t < 4  ⊢ (long)
  have : (if t < 1 then r * w + c else mSwap t (r * w + c)) % 4294967296 = r * w + swap t c ∧
      (t < 1 ∨ mTwist (mAdd (mBy4 ((r * w + c) % 4)) t) % 2 = 0 ↔ mTwist (4 * (c % 4) + t) % 2 = 0) := by
    have := mTwist_lt (4 * (c % 4) + t) (by omega_cut)
    --> this : mTwist (4 * (c % 4) + t) < 8
    split_ifs with e
    --> e : t < 1  ⊢ (r * w + c) % 4294967296 = r * w + swap t c ∧ …
    · unmask [Nat.lt_one_iff.1 e, swap_zero, add_zero, mTwist_zero]; /-> ⊢ True ∧ (0 < 1 ∨ 2 * ((r * w + c) % 4) % 2 = 0 ↔ 2 * (c % 4) % 2 = 0) -/ simp
    --> e : ¬t < 1  ⊢ mSwap t (r * w + c) % 4294967296 = r * w + swap t c ∧ …
    · unmask [mSwap_eq, swap, show (r * w + c) % 4 = c % 4 by omega_cut]; /-> ⊢ 4 * ((r * w + c) / 4) + mTwist (4 * (c % 4) + t) / 2 = r * w + (4 * (c / 4) + mTwist (4 * (c % 4) + t) / 2) ∧ (t < 1 ∨ mTwist (4 * (c % 4) + t) % 2 = 0 ↔ mTwist (4 * (c % 4) + t) % 2 = 0) -/ omega_cut
  refine ⟨_, rfl, ?_⟩
  rw [mAdd_eq (x := F.q _) (by ranges)]; simp only [this, signed]
  generalize F.q _ + _ = q at *
  --> q : ℕ;  G : Gives (R.H q) X
  --> ⊢ Gives (if mTwist (4 * (c % 4) + t) % 2 = 0 then if q < i then (R.Γ i).peek q 0 else 0 else if (if q < i then (R.Γ i).peek q 0 else 0) = 0 ∨ 18446744073709551615 < if q < i then (R.Γ i).peek q 0 else 0 then 0 else (18446744073709551615 - if q < i then (R.Γ i).peek q 0 else 0) + 1) (if mTwist (4 * (c % 4) + t) % 2 = 0 then X else -X)
  replace G : Gives (if q < i then (R.Γ i).peek q 0 else 0) X := .ite fun h => R.peek h ▸ G
  generalize (if q < i then _ else 0 : ℕ) = x at *
  --> x : ℕ;  G : Gives x X
  --> ⊢ Gives (if mTwist (4 * (c % 4) + t) % 2 = 0 then x else if x = 0 ∨ 18446744073709551615 < x then 0 else 18446744073709551615 - x + 1) …
  clear * - G; unfold Gives sg at *; split_ifs <;> omega_cut

theorem Run.Has.cases (h : R.Has v) (p : Spot v s r c) (ht : t < mDeg v) (hk : mLink v t = k) (hl : l < mLeft s k) :
    t = 0 ∧ F.kind k = 3 ∧ F.tw k = 0 ∨ t ≠ 0 ∧ (F.tw k = 0 ∨ F.kind k = 0 ∧ mW v % 4 = 0) ∧ R.Has (F.src k) ∧
      (F.kind k = 0 → mW (F.src k) = mW v) ∧ Shape v k s r (swap (F.tw k) c) := by
  have k4 : F.kind k ≠ 4 := fun e => by simp [mLeft, e] at hl
  obtain ⟨-, h0, tw, h1⟩ := h.ok.first
  --> h0 : F.kind (mLink v 0) = 3 ∨ F.kind (mLink v 0) = 4;  tw : F.tw (mLink v 0) = 0
  --> h1 : F.kind (mLink v 1) = 0
  subst hk
  --> hl : l < mLeft s (mLink v t);  k4 : F.kind (mLink v t) ≠ 4
  --> ⊢ t = 0 ∧ F.kind (mLink v t) = 3 ∧ F.tw (mLink v t) = 0 ∨ t ≠ 0 ∧ (F.tw (mLink v t) = 0 ∨ F.kind (mLink v t) = 0 ∧ mW v % 4 = 0) ∧ R.Has (F.src (mLink v t)) ∧ (F.kind (mLink v t) = 0 → mW (F.src (mLink v t)) = mW v) ∧ Shape v (mLink v t) s r (swap (F.tw (mLink v t)) c)
  obtain rfl | rfl | t2 : t = 0 ∨ t = 1 ∨ 2 ≤ t := by omega_cut
  --> ⊢ 0 = 0 ∧ F.kind (mLink v 0) = 3 ∧ F.tw (mLink v 0) = 0 ∨ 0 ≠ 0 ∧ (F.tw (mLink v 0) = 0 ∨ F.kind (mLink v 0) = 0 ∧ mW v % 4 = 0) ∧ R.Has (F.src (mLink v 0)) ∧ (F.kind (mLink v 0) = 0 → mW (F.src (mLink v 0)) = mW v) ∧ Shape v (mLink v 0) s r (swap (F.tw (mLink v 0)) c)
  · exact .inl ⟨rfl, h0.resolve_right k4, tw⟩
  --> ⊢ 1 = 0 ∧ F.kind (mLink v 1) = 3 ∧ F.tw (mLink v 1) = 0 ∨ 1 ≠ 0 ∧ (F.tw (mLink v 1) = 0 ∨ F.kind (mLink v 1) = 0 ∧ mW v % 4 = 0) ∧ R.Has (F.src (mLink v 1)) ∧ (F.kind (mLink v 1) = 0 → mW (F.src (mLink v 1)) = mW v) ∧ Shape v (mLink v 1) s r (swap (F.tw (mLink v 1)) c)
  · obtain ⟨a, b, -⟩ := h.live.self
    --> a : F.src (mLink v 1) = v;  b : F.tw (mLink v 1) = 0
    exact .inr ⟨one_ne_zero, .inl b, by rwa [a], fun _ => by rw [a], .scalar h1 (by rwa [a, b, swap_zero])⟩
  · have L := h.ok.linkOk ⟨t2, ht⟩ k4
    --> L : mLinkOk v (mLink v t)
    exact .inr ⟨by omega_cut, L.tw, h.before L.src, fun e => ((if_neg (by omega_cut)).mp L.width).2, h.shape L p⟩

theorem Run.Has.op (h : R.Has v) (p : Spot v s r c) (hn : n < F.words (mA v s)) (ho : o < 2 ^ 28) (O : mOpOk v s n u e (mOp (2 * o)) b)
    (hb : mOp (2 * o + 1) = b) (hk : mLink v (F.t b) = k) :
    R.Op (mOp (2 * o)) (termOf R v s r c n e o) (signed (F.tw k) c (operand R v s r n k (F.l b) (F.m b) (swap (F.tw k) c))) := by
  have lt {m} (hm : m < if F.src k = v then n else F.words (mA (F.src k) s)) : m < F.words (mA (F.src k) s) := by
    split_ifs at hm with e; /-> O : mOpOk v s n u e✝ (mOp (2 * o)) b;  e : F.src k = v;  hm : m < n -/ exacts [e ▸ hm.trans hn, hm]
  obtain ⟨ht, hl, hm⟩ := O.lt
  --> ht : F.t b < mDeg v;  hl : F.l b < mLeft s (mLink v (F.t b))
  --> hm : F.m b < mRight v s n (mLink v (F.t b))
  have B := O.body; have E := O.kind; have tw := hk ▸ O.tw
  --> E : e = F.kind (mLink v (F.t b)) ∨ e = 0 ∧ F.kind (mLink v (F.t b)) = 1
  --> tw : F.tw (mOp (2 * o)) = F.tw k
  obtain ⟨-, hr, hc, w, small⟩ := h.live.small p
  --> hr : r < 2048;  hc : c < mW v;  w : mW v < 128;  small : r * mW v + c < 2048 * 128
  have o2 : mAdd (mBy2 o) 1 = 2 * o + 1 := by clear * - ho; unmask []
  obtain ⟨t0, e, t⟩ | ⟨-, t, U, hw, ⟨e, p⟩ | ⟨e, M, hc, hs, hr'⟩ | ⟨e, K, hs, p⟩⟩ := h.cases p ht hk (hk ▸ hl) <;>
    branch [hk, e, and_false, false_and, or_false, and_true, true_and] at hl hm B E t ⊢
  --> O : mOpOk v s n u e✝ (mOp (2 * o)) b;  t0 : F.t b = 0;  e : F.kind k = 3;  t : F.tw k = 0
  --> hl : F.l b < 1;  hm : F.m b < 1
  --> B : if e✝ = 1 then mDotOk (mOp (2 * o)) b (mTile (F.blk k) s (F.l b)) (mPl (F.src k) (F.m b)) else if e✝ = 0 then mMemoOk (mA v s) (F.q (mOp (2 * o))) (F.p b) (F.ops (mSt v s (F.words (mA v s)))) (mTile (F.blk k) s (F.l b)) (mPl (F.src k) (F.m b)) else if e✝ = 2 then mMixOk (mOp (2 * o)) b (mA (v - F.blk k) 0) (mA (F.src k) s) else F.p b = F.src k + mB s
  --> E : e✝ = 3
  --> ⊢ R.Op (mOp (2 * o)) (termOf R v s r c n e✝ o) (signed (F.tw k) c (R.draw v s r (swap (F.tw k) c) n))
  · branch [E, termOf, step.cell.dither, o2, Nat.add_sub_cancel, t, signed_zero, swap_zero, hb] at B ⊢
    --> B : F.p b = F.src k + mB s
    --> ⊢ R.Op (mOp (2 * o)) (mIf ((R.Γ (loc v s r c n)).noise (n * (F.len (mA v s) * F.width (mA v s))) (mAdd (F.p b) (r % 2048))) (mMax (F.clamp (mOp (2 * o)))) ((R.Γ (loc v s r c n)).scale ((R.Γ (loc v s r c n)).noise (n * (F.len (mA v s) * F.width (mA v s))) (mAdd (F.p b) (r % 2048))) (F.idx (mOp (2 * o))))) (R.draw v s r c n)
    refine ⟨_, rfl, fun _ _ => congrArg (sg ∘ R.noise _ _) ?_⟩
    --> x✝¹ : 0 < (R.Γ (loc v s r c n)).noise (n * (F.len (mA v s) * F.width (mA v s))) (mAdd (F.p b) (r % 2048))
    --> x✝ : (R.Γ (loc v s r c n)).noise (n * (F.len (mA v s) * F.width (mA v s))) (mAdd (F.p b) (r % 2048)) ≤ 18446744073709551615
    --> ⊢ mAdd (F.p b) (r % 2048) = F.src (mLink v 0) + mB s + r
    rw [← t0, hk, ← B]; /-> ⊢ mAdd (F.p b) (r % 2048) = F.p b + r -/ unmask []
  --> O : mOpOk v s n u e✝ (mOp (2 * o)) b;  U : R.Has (F.src k);  hw : F.kind k = 0 → mW (F.src k) = mW v
  --> e : F.kind k = 0;  p : Spot (F.src k) s r (swap (F.tw k) c);  hl : F.l b < 1
  --> hm : F.m b < if F.src k = v then n else F.words (mA (F.src k) s)
  --> B : F.q (mOp (2 * o)) = mPlace (mA (F.src k) s) (F.m b);  E : e✝ = 0;  t : F.tw k = 0 ∨ mW v % 4 = 0
  --> ⊢ R.Op (mOp (2 * o)) (termOf R v s r c n e✝ o) (signed (F.tw k) c (word R.H (F.src k) s r (swap (F.tw k) c) (F.m b)))
  · branch [E, termOf, Machine.op]
    --> ⊢ R.Op (mOp (2 * o)) (step.nears.term (R.Γ (loc v s r c n)) (loc v s r c n) (r * mW v + c) o) …
    exact Gives.near tw t ⟨ho, small⟩ fun _ _ => by rw [B, word, loc, hw e]
  --> O : mOpOk v s n u e✝ (mOp (2 * o)) b;  U : R.Has (F.src k);  hw : F.kind k = 0 → mW (F.src k) = mW v
  --> e : F.kind k = 1;  M : mMatOk v (F.src k) (F.blk k);  hc : swap (F.tw k) c < mW (F.src k)
  --> hs : s < 32;  hr' : r < mLen (eRows (F.blk k)) s;  hl : F.l b < mTiles (F.blk k) s
  --> hm : F.m b < mPls (F.src k)
  --> B : if e✝ = 1 then mDotOk (mOp (2 * o)) b (mTile (F.blk k) s (F.l b)) (mPl (F.src k) (F.m b)) else if e✝ = 0 then mMemoOk (mA v s) (F.q (mOp (2 * o))) (F.p b) (F.ops (mSt v s (F.words (mA v s)))) (mTile (F.blk k) s (F.l b)) (mPl (F.src k) (F.m b)) else if e✝ = 2 then mMixOk (mOp (2 * o)) b (mA (v - F.blk k) 0) (mA (F.src k) s) else F.p b = F.src k + mB s
  --> E : e✝ = 1 ∨ e✝ = 0;  t : F.tw k = 0
  --> ⊢ R.Op (mOp (2 * o)) (termOf R v s r c n e✝ o) (signed (F.tw k) c (tileDot R.H (mTile (F.blk k) s (F.l b)) (F.src k) (F.m b) r (swap (F.tw k) c)))
  · have L := hk ▸ h.ok.linkOk ⟨by have := h.ok.first; by_contra; interval_cases F.t b <;> subst hk <;> omega_cut, ht⟩ (by rw [hk]; /-> ⊢ F.kind k ≠ 4 -/ omega_cut)
    --> L : mLinkOk v k
    simp only [t, swap_zero, signed_zero] at hc tw ⊢
    --> hc : c < mW (F.src k);  tw : F.tw (mOp (2 * o)) = 0
    --> ⊢ R.Op (mOp (2 * o)) (termOf R v s r c n e✝ o) (tileDot R.H (mTile (F.blk k) s (F.l b)) (F.src k) (F.m b) r c)
    have G {i o : ℕ} := U.mat (i := i) (o := o) hm hc ((block_ok M.blk hs).tile _ hl) hr'
    --> G : ∀ {i o : ℕ}, mDotOk (mOp (2 * o)) (mOp (2 * o + 1)) (mTile (F.blk k) s (F.l b)) (mPl (F.src k) (F.m b)) → r < 2048 ∧ o < 2 ^ 28 → Gives (step.dots.term (R.Γ i) i 9 r (mW (F.src k) - c) o) (tileDot R.H (mTile (F.blk k) s (F.l b)) (F.src k) (F.m b) r c)
    rw [((if_neg (by omega_cut)).mp L.width).2] at G
    --> G : ∀ {i o : ℕ}, … → r < 2048 ∧ o < 2 ^ 28 → Gives (step.dots.term (R.Γ i) i 9 r (mW v - c) o) …
    rcases E with E | E <;> branch [E, termOf, Machine.op] at B ⊢
    --> E : e✝ = 1;  B : mDotOk (mOp (2 * o)) b (mTile (F.blk k) s (F.l b)) (mPl (F.src k) (F.m b))
    --> ⊢ R.Op (mOp (2 * o)) (step.dots.term (R.Γ (loc v s r c n)) (loc v s r c n) 0 r (mW v - c) o) …
    · exact ⟨_, by branch [step.dots.term, o2, Nat.add_sub_cancel]; rfl, @G (loc v s r c n) o (hb ▸ B) ⟨hr, ho⟩⟩
    --> E : e✝ = 0
    --> B : mMemoOk (mA v s) (F.q (mOp (2 * o))) (F.p b) (F.ops (mSt v s (F.words (mA v s)))) (mTile (F.blk k) s (F.l b)) (mPl (F.src k) (F.m b))
    --> ⊢ R.Op (mOp (2 * o)) (step.nears.term (R.Γ (loc v s r c n)) (loc v s r c n) (r * mW v + c) o) …
    refine signed_zero (X := tileDot ..) ▸ Gives.near tw (.inl rfl) ⟨ho, small⟩ ?_
    --> ⊢ Gives (R.H (F.q (mOp (2 * o)) + (r * mW v + swap 0 c))) …
    rw [B.q, swap_zero, h.memo p B.lt rfl]
    --> ⊢ Gives (step.dots.term (R.Γ (mMemos (mA v s) + F.p b * (F.len (mA v s) * F.width (mA v s)) + (r * mW v + c))) (mMemos (mA v s) + F.p b * (F.len (mA v s) * F.width (mA v s)) + (r * mW v + c)) 9 r (mW v - c) (F.ops (mSt v s (F.words (mA v s))) + F.p b)) …
    exact G B.dot ⟨hr, by have := B.lt.trans (F.memos.lt _); /-> this : F.p b < 2048  ⊢ F.ops (mSt v s (F.words (mA v s))) + F.p b < 2 ^ 28 -/ ranges⟩
  --> O : mOpOk v s n u e✝ (mOp (2 * o)) b;  U : R.Has (F.src k);  hw : F.kind k = 0 → mW (F.src k) = mW v
  --> e : F.kind k = 2;  K : mKeyOk v (F.src k) (v - F.blk k);  hs : s < mSegs (F.src k)
  --> p : ∀ j < mW (F.src k), Spot (F.src k) s r j ∧ Spot (v - F.blk k) 0 j (swap (F.tw k) c)
  --> hl : F.l b < 2;  hm : F.m b < if F.src k = v then n else F.words (mA (F.src k) s)
  --> B : if e✝ = 1 then mDotOk (mOp (2 * o)) b (mTile (F.blk k) s (F.l b)) (mPl (F.src k) (F.m b)) else if e✝ = 0 then mMemoOk (mA v s) (F.q (mOp (2 * o))) (F.p b) (F.ops (mSt v s (F.words (mA v s)))) (mTile (F.blk k) s (F.l b)) (mPl (F.src k) (F.m b)) else if e✝ = 2 then mMixOk (mOp (2 * o)) b (mA (v - F.blk k) 0) (mA (F.src k) s) else F.p b = F.src k + mB s
  --> E : e✝ = 2;  t : F.tw k = 0
  --> ⊢ R.Op (mOp (2 * o)) (termOf R v s r c n e✝ o) (signed (F.tw k) c (∑ j ∈ range (mW (F.src k)), limb (word R.H (F.src k) s r j (F.m b)) (F.l b) * word R.H (v - F.blk k) 0 j (swap (F.tw k) c) 0))
  · branch [E, termOf, Machine.op, step.mixes.term, o2, Nat.add_sub_cancel, t, signed_zero, swap_zero, hb] at B p ⊢
    --> B : mMixOk (mOp (2 * o)) b (mA (v - F.blk k) 0) (mA (F.src k) s)
    --> p : ∀ j < mW (F.src k), Spot (F.src k) s r j ∧ Spot (v - F.blk k) 0 j c  ⊢ (long)
    refine ⟨_, rfl, ?_⟩
    --> ⊢ Gives ((R.Γ (loc v s r c n)).mix (mAdd (F.p b) (c % 128)) (mAdd (F.q (mOp (2 * o))) (r % 2048 * F.qs b % 1048576)) (F.ps b) (F.qs b / 4) (F.l b)) (∑ x ∈ range (mW (F.src k)), limb (word R.H (F.src k) s r x (F.m b)) (F.l b) * word R.H (v - F.blk k) 0 x c 0)
    have := Nat.mul_lt_mul'' hr (F.qs.lt b)
    --> this : r * F.qs b < 2048 * 256
    unmask []; /-> ⊢ Gives ((R.Γ (loc v s r c n)).mix (F.p b + c) (F.q (mOp (2 * o)) + r * F.qs b) (F.ps b) (F.qs b / 4) (F.l b)) … -/ exact U.mix (h.before K.src) K B hs p hl (lt hm)

/-- A product, in units of the word. -/
def piece (R : Run) (v s r c n k l m : ℕ) : ℝ := sgn (F.tw k) c * (operand R v s r n k l m (swap (F.tw k) c) *
  (mMant (F.co k / 2048) * mE (F.co k % 2048 + mExp v s k l m) / 2 ^ F.unit (mSt v s n)))

theorem Run.Has.skip (h : R.Has v) (p : Spot v s r c) (hn : n < F.words (mA v s)) (hk : mLink v t = k)
    (lt : t < mDeg v ∧ l < mLeft s k ∧ m < mRight v s n k) (cap : mCost v s n (F.unit (mSt v s n)) k l m < CAP) :
    Near (if n = 0 then 0 else 2 ^ 60) (piece R v s r c n k l m) (mCost v s n (F.unit (mSt v s n)) k l m) := by
  have k3 := (ite_ne_left_iff.1 cap.ne).1
  --> k3 : ¬(F.kind k = 3 ∨ F.kind k = 2 ∧ (l = 0 ∨ 43 < F.lim (mSt (F.src k) s m)))
  obtain ⟨-, -, U, -, S⟩ := (h.cases p lt.1 hk lt.2.1).resolve_left fun e => k3 (.inl e.2.1)
  --> U : R.Has (F.src k);  S : Shape v k s r (swap (F.tw k) c)
  have le := S.bound U hn lt.2.1 lt.2.2 (k3 ∘ .inr)
  --> le : |operand R v s r n k l m (swap (F.tw k) c)| ≤ ↑(mBound s k l m) * 2 ^ if F.kind k = 1 then 53 else 0
  rw [mCost, if_neg k3] at cap ⊢; unfold piece
  --> cap : (if mBound s k l m = 0 ∨ 0 < n ∧ 1084 + F.unit (mSt v s n) ≤ F.co k % 2048 + if mBound s k l m = 0 then 0 else mExp v s k l m then 0 else min (mUp (mBound s k l m) ((mTop (F.co k) + if mBound s k l m = 0 then 0 else mExp v s k l m) + if F.kind k = 1 then 53 else 0) (1024 + F.unit (mSt v s n))) 4503599627370496) < 4503599627370496
  --> ⊢ (long)
  clear k3 S; generalize operand _ _ _ _ _ _ _ _ _ = X, F.unit _ = u at *
  --> X : ℤ;  u : ℕ
  --> cap : (if mBound s k l m = 0 ∨ 0 < n ∧ 1084 + u ≤ … then 0 else min (mUp (mBound s k l m) … (1024 + u)) 4503599627370496) < 4503599627370496
  --> le : |X| ≤ ↑(mBound s k l m) * 2 ^ if F.kind k = 1 then 53 else 0
  --> ⊢ Near (if n = 0 then 0 else 2 ^ 60) (sgn (F.tw k) c * (↑X * (mMant (F.co k / 2048) * mE (F.co k % 2048 + mExp v s k l m) / 2 ^ u))) ↑(if mBound s k l m = 0 ∨ 0 < n ∧ 1084 + u ≤ F.co k % 2048 + if mBound s k l m = 0 then 0 else mExp v s k l m then 0 else min (mUp (mBound s k l m) ((mTop (F.co k) + if mBound s k l m = 0 then 0 else mExp v s k l m) + if F.kind k = 1 then 53 else 0) (1024 + u)) 4503599627370496)
  by_cases b0 : mBound s k l m = 0
  --> b0 : mBound s k l m = 0
  · exact ⟨0, by simp [b0, show X = 0 by simpa [b0] using le]⟩
  --> b0 : ¬mBound s k l m = 0
  have C : mCoOk (F.co k) := hk ▸ h.ok.co t lt.1
  simp only [b0, false_or, if_false] at cap ⊢
  --> cap : (if 0 < n ∧ 1084 + u ≤ F.co k % 2048 + mExp v s k l m then 0 else min (mUp (mBound s k l m) (mTop (F.co k) + mExp v s k l m + if F.kind k = 1 then 53 else 0) (1024 + u)) 4503599627370496) < 4503599627370496
  --> ⊢ Near (if n = 0 then 0 else 2 ^ 60) … ↑(if 0 < n ∧ 1084 + u ≤ F.co k % 2048 + mExp v s k l m then 0 else min (mUp (mBound s k l m) (mTop (F.co k) + mExp v s k l m + if F.kind k = 1 then 53 else 0) (1024 + u)) 4503599627370496)
  generalize ite (F.kind k = 1) 53 0 = x at *
  --> x : ℕ;  le : |X| ≤ ↑(mBound s k l m) * 2 ^ x
  --> cap : (if … then 0 else min (mUp (mBound s k l m) (mTop (F.co k) + mExp v s k l m + x) (1024 + u)) 4503599627370496) < 4503599627370496
  --> ⊢ Near (if n = 0 then 0 else 2 ^ 60) … ↑(if … then 0 else min (mUp (mBound s k l m) (mTop (F.co k) + mExp v s k l m + x) (1024 + u)) 4503599627370496)
  split_ifs at cap with wrap
  --> wrap : 0 < n ∧ 1084 + u ≤ F.co k % 2048 + mExp v s k l m;  cap : 0 < 4503599627370496
  · obtain ⟨j, e⟩ := Nat.le.dest wrap.2
    --> j : ℕ;  e : 1084 + u + j = F.co k % 2048 + mExp v s k l m
    obtain ⟨z, hz⟩ := (static.store.mant _ C.lt.1).win.1
    --> z : ℤ;  hz : mMant (F.co k / 2048) = ↑z
    rw [if_pos wrap, if_neg wrap.1.ne', ← e, hz, mE]
    --> ⊢ Near (2 ^ 60) (sgn (F.tw k) c * (↑X * (↑z * (2 ^ (1084 + u + j) / 2 ^ 1024) / 2 ^ u))) ↑0
    refine ⟨(if mTwist (4 * (c % 4) + F.tw k) % 2 = 0 then 1 else -1) * X * z * 2 ^ j, ?_⟩
    --> ⊢ |sgn (F.tw k) c * … - 2 ^ 60 * ↑((if mTwist (4 * (c % 4) + F.tw k) % 2 = 0 then 1 else -1) * X * z * 2 ^ j)| ≤ ↑0
    push_cast; rw [← sgn, abs_nonpos_iff, pow_add, pow_add]; /-> ⊢ sgn (F.tw k) c * (↑X * (↑z * (2 ^ 1084 * 2 ^ u * 2 ^ j / 2 ^ 1024) / 2 ^ u)) - 2 ^ 60 * (sgn (F.tw k) c * ↑X * ↑z * 2 ^ j) = 0 -/ field
  --> wrap : ¬(0 < n ∧ 1084 + u ≤ F.co k % 2048 + mExp v s k l m)
  --> cap : min (mUp (mBound s k l m) (mTop (F.co k) + mExp v s k l m + x) (1024 + u)) 4503599627370496 < 4503599627370496
  · replace cap := (min_lt_iff.1 cap).resolve_right (lt_irrefl _)
    --> cap : mUp (mBound s k l m) (mTop (F.co k) + mExp v s k l m + x) (1024 + u) < 4503599627370496
    refine ⟨0, ?_⟩
    --> ⊢ |sgn (F.tw k) c * … - (if n = 0 then 0 else 2 ^ 60) * ↑0| ≤ …
    rw [if_neg wrap, min_eq_left cap.le, Int.cast_zero, mul_zero, sub_zero, abs_sgn, ← mul_div_assoc, abs_div, abs_pow, abs_two]
    --> ⊢ |↑X * (mMant (F.co k / 2048) * mE (F.co k % 2048 + mExp v s k l m))| / 2 ^ u ≤ ↑…
    rify at le
    --> le : |↑X| ≤ ↑(mBound s k l m) * 2 ^ x
    grw [abs_mul_le le (mant_le C.lt.1), ← add_assoc, ← mTop, mE, ← mul_div_assoc, mul_assoc, ← pow_add, add_comm x, mUp_le cap, pow_add]
    --> ⊢ … * (2 ^ 1024 * 2 ^ u) / 2 ^ 1024 / 2 ^ u ≤ ↑(mUp (mBound s k l m) (mTop (F.co k) + mExp v s k l m + x) (1024 + u))
    exact le_of_eq (by field)

/-- The result `T` of the operation `a` represents `y`. -/
def Run.Product (R : Run) (a T : ℕ) (y : ℝ) : Prop := (F.idx a / 2048 < mNMant ∧ F.idx a % 2048 < 1984) ∧ ∃ x, |sg x| < 2 ^ F.clamp a ∧
  T = R.scale x (F.idx a) ∧ y = sg x * coef (F.idx a)

theorem Run.Has.product (h : R.Has v) (p : Spot v s r c) (hn : n < F.words (mA v s)) (ho : o < F.nops (mSt v s n))
    (hb : mOp (2 * (F.ops (mSt v s n) + o) + 1) = b) (le : term R v s r c n o ≤ BAD) :
    R.Product (mOp (2 * (F.ops (mSt v s n) + o))) (term R v s r c n o) (piece R v s r c n (mLink v (F.t b)) (F.l b) (F.m b)) ∧
      (F.kind (mLink v (F.t b)) = 3 → -2 ^ 63 < R.draw v s r (swap (F.tw (mLink v (F.t b))) c) n) := by
  have O := (((h.live.cell s p.seg).strip n hn).op o ho).1
  --> O : mOpOk v s n (F.unit (mSt v s n)) (mClass (mCount (mStrip0 v s + n)) o) (mOp (2 * (F.ops (mSt v s n) + o))) (mOp (2 * (F.ops (mSt v s n) + o) + 1))
  rw [hb] at O
  --> O : mOpOk v s n (F.unit (mSt v s n)) (mClass (mCount (mStrip0 v s + n)) o) (mOp (2 * (F.ops (mSt v s n) + o))) b
  obtain ⟨x, e, G⟩ := h.op p hn (by have := ho.trans (F.nops.lt _); ranges) O hb rfl
  --> x : ℕ
  --> e : termOf R v s r c n (mClass (mCount (mStrip0 v s + n)) o) (F.ops (mSt v s n) + o) = mIf x (mMax (F.clamp (mOp (2 * (F.ops (mSt v s n) + o))))) (R.scale x (F.idx (mOp (2 * (F.ops (mSt v s n) + o)))))
  --> G : Gives x (signed (F.tw (mLink v (F.t b))) c (operand R v s r n (mLink v (F.t b)) (F.l b) (F.m b) (swap (F.tw (mLink v (F.t b))) c)))
  rw [term, e] at le ⊢
  --> le : mIf x (mMax (F.clamp (mOp (2 * (F.ops (mSt v s n) + o))))) (R.scale x (F.idx (mOp (2 * (F.ops (mSt v s n) + o))))) ≤ 18446744073709551615
  --> ⊢ R.Product (mOp (2 * (F.ops (mSt v s n) + o))) (mIf x (mMax (F.clamp (mOp (2 * (F.ops (mSt v s n) + o))))) (R.scale x (F.idx (mOp (2 * (F.ops (mSt v s n) + o)))))) … ∧ …
  obtain ⟨e, lt⟩ := mIf_eq (F.clamp.lt _) le
  --> e : … = R.scale x (F.idx (mOp (2 * (F.ops (mSt v s n) + o))))
  --> lt : |sg x| < 2 ^ F.clamp (mOp (2 * (F.ops (mSt v s n) + o)))
  have x63 := sg_le lt (Nat.le_of_lt_succ (F.clamp.lt _))
  --> x63 : -2 ^ 63 < sg x ∧ sg x < 2 ^ 63
  replace G := And.elim G (by clear * - x63; unfold sg at x63; /-> x63 : -2 ^ 63 < ↑x - 2 ^ 63 ∧ ↑x - 2 ^ 63 < 2 ^ 63  ⊢ 0 < x ∧ x ≤ 18446744073709551615 -/ omega_cut)
  --> G : sg x = signed (F.tw (mLink v (F.t b))) c …
  have C := (h.ok.co _ O.lt.1).lt
  --> C : F.co (mLink v (F.t b)) / 2048 < mNMant ∧ F.co (mLink v (F.t b)) % 2048 < 1024
  have I := O.idx
  --> I : F.idx (mOp (2 * (F.ops (mSt v s n) + o))) + F.unit (mSt v s n) = F.co (mLink v (F.t b)) + mExp v s (mLink v (F.t b)) (F.l b) (F.m b) ∧ F.co (mLink v (F.t b)) ≤ F.idx (mOp (2 * (F.ops (mSt v s n) + o))) ∧ F.idx (mOp (2 * (F.ops (mSt v s n) + o))) < 960 + F.co (mLink v (F.t b))
  refine ⟨⟨by clear * - C I; omega_cut, x, lt, e, ?_⟩, fun e => by branch [e, G, signed] at x63; clear * - x63; split_ifs at x63 <;> omega_cut⟩
  --> ⊢ piece R v s r c n (mLink v (F.t b)) (F.l b) (F.m b) = ↑(sg x) * coef …
  rw [piece, G]; clear * - C I
  --> ⊢ sgn (F.tw (mLink v (F.t b))) c * (↑(operand R v s r n (mLink v (F.t b)) (F.l b) (F.m b) (swap (F.tw (mLink v (F.t b))) c)) * (mMant (F.co (mLink v (F.t b)) / 2048) * mE (F.co (mLink v (F.t b)) % 2048 + mExp v s (mLink v (F.t b)) (F.l b) (F.m b)) / 2 ^ F.unit (mSt v s n))) = ↑(signed (F.tw (mLink v (F.t b))) c (operand R v s r n (mLink v (F.t b)) (F.l b) (F.m b) (swap (F.tw (mLink v (F.t b))) c))) * …
  generalize F.idx _ = i, F.co _ = k, mExp _ _ _ _ _ = e, F.unit _ = u at *
  --> i k e u : ℕ;  C : k / 2048 < mNMant ∧ k % 2048 < 1024;  I : i + u = k + e ∧ k ≤ i ∧ i < 960 + k
  --> ⊢ sgn (F.tw (mLink v (F.t b))) c * (… * (mMant (k / 2048) * mE (k % 2048 + e) / 2 ^ u)) = … * coef i
  rw [show k / 2048 = i / 2048 by omega_cut, show k % 2048 + e = i % 2048 + u by omega_cut, mE_add, ← mul_assoc (mMant _),
    mul_div_cancel_right₀ _ (by simp), ← coef, sgn, signed]
  --> ⊢ (if mTwist (4 * (c % 4) + F.tw (mLink v (F.t b))) % 2 = 0 then 1 else -1) * (… * coef i) = ↑(if mTwist (4 * (c % 4) + F.tw (mLink v (F.t b))) % 2 = 0 then operand R v s r n (mLink v (F.t b)) (F.l b) (F.m b) (swap (F.tw (mLink v (F.t b))) c) else -operand R v s r n (mLink v (F.t b)) (F.l b) (F.m b) (swap (F.tw (mLink v (F.t b))) c)) * coef i
  simp

theorem mExact_iff : mExact v ↔ F.kind (mLink v 0) = 3 := by simp [mExact]

def Run.target (R : Run) (v s r c n : ℕ) : ℝ :=
  lin (val R.H) v (mB s + r) c + if mExact v then mVal (F.co (mLink v 0)) * mE (512 + mAmp v s) * R.draw v s r c n else 0

theorem Run.Has.target (h : R.Has v) (p : Spot v s r c) : (R.target v s r c n - upto R.H v s r c n) / mE (512 + F.unit (mSt v s n)) =
    ∑ t ∈ range (mDeg v), ∑ l ∈ range (mLeft s (mLink v t)), ∑ m ∈ range (mRight v s n (mLink v t)), piece R v s r c n (mLink v t) l m := by
  have this (k l m) : piece R v s r c n k l m =
      mVal (F.co k) * (sgn (F.tw k) c * (operand R v s r n k l m (swap (F.tw k) c) * mE (mExp v s k l m))) / mE (512 + F.unit (mSt v s n)) := by
    simp only [piece, mVal, mE, pow_add]; /-> ⊢ sgn (F.tw k) c * (… * (mMant (F.co k / 2048) * (2 ^ (F.co k % 2048) * 2 ^ mExp v s k l m / 2 ^ 1024) / 2 ^ F.unit (mSt v s n))) = mMant (F.co k / 2048) * (2 ^ 512 * 2 ^ (F.co k % 2048) / 2 ^ 1024) * (sgn (F.tw k) c * (↑(operand R v s r n k l m (swap (F.tw k) c)) * (2 ^ mExp v s k l m / 2 ^ 1024))) / (2 ^ 512 * 2 ^ F.unit (mSt v s n) / 2 ^ 1024) -/ field
  obtain ⟨le, h0, tw, h1⟩ := h.ok.first
  --> le : 2 ≤ mDeg v;  h0 : F.kind (mLink v 0) = 3 ∨ F.kind (mLink v 0) = 4;  tw : F.tw (mLink v 0) = 0
  --> h1 : F.kind (mLink v 1) = 0
  simp only [this, ← sum_div, ← mul_sum]
  --> ⊢ … = (∑ i ∈ range (mDeg v), mVal (F.co (mLink v i)) * (sgn (F.tw (mLink v i)) c * ∑ i_1 ∈ range (mLeft s (mLink v i)), ∑ i_2 ∈ range (mRight v s n (mLink v i)), ↑(operand R v s r n (mLink v i) i_1 i_2 (swap (F.tw (mLink v i)) c)) * mE (mExp v s (mLink v i) i_1 i_2))) / mE (512 + F.unit (mSt v s n))
  rw [← Nat.sub_add_cancel le, sum_range_succ', sum_range_succ', Run.target, add_sub_right_comm, sub_eq_add_neg]
  refine congrArg (· / _) (congrArg₂ _ (congrArg₂ _ (sum_ext fun t ht => ?_) ?_) ?_)
  --> t : ℕ;  ht : t < mDeg v - 2
  --> ⊢ link (val R.H) v (mLink v (t + 2)) (mB s + r) c = mVal (F.co (mLink v (t + 1 + 1))) * (sgn (F.tw (mLink v (t + 1 + 1))) c * ∑ i ∈ range (mLeft s (mLink v (t + 1 + 1))), ∑ i_1 ∈ range (mRight v s n (mLink v (t + 1 + 1))), ↑(operand R v s r n (mLink v (t + 1 + 1)) i i_1 (swap (F.tw (mLink v (t + 1 + 1))) c)) * mE (mExp v s (mLink v (t + 1 + 1)) i i_1))
  · by_cases k4 : F.kind (mLink v (t + 2)) = 4
    --> k4 : F.kind (mLink v (t + 2)) = 4
    · simp [link_absent, mLeft, k4]
    --> k4 : ¬F.kind (mLink v (t + 2)) = 4
    have L := h.ok.linkOk (by omega_cut) k4
    --> L : mLinkOk v (mLink v (t + 2))
    rw [link, turn, (h.shape L p).sum h L.src]
  --> ⊢ -upto R.H v s r c n = mVal (F.co (mLink v (0 + 1))) * (sgn (F.tw (mLink v (0 + 1))) c * ∑ i ∈ range (mLeft s (mLink v (0 + 1))), ∑ i_1 ∈ range (mRight v s n (mLink v (0 + 1))), ↑(operand R v s r n (mLink v (0 + 1)) i i_1 (swap (F.tw (mLink v (0 + 1))) c)) * mE (mExp v s (mLink v (0 + 1)) i i_1))
  · branch [zero_add, h1, h.live.self, sgn_zero, swap_zero, sum_range_one, upto, one_mul, neg_one_mul]
  --> ⊢ (if mExact v then mVal (F.co (mLink v 0)) * mE (512 + mAmp v s) * ↑(R.draw v s r c n) else 0) = mVal (F.co (mLink v 0)) * (sgn (F.tw (mLink v 0)) c * ∑ i ∈ range (mLeft s (mLink v 0)), ∑ i_1 ∈ range (mRight v s n (mLink v 0)), ↑(operand R v s r n (mLink v 0) i i_1 (swap (F.tw (mLink v 0)) c)) * mE (mExp v s (mLink v 0) i i_1))
  · rcases h0 with e | e <;> branch [mExact_iff, e, tw, sgn_zero, swap_zero, sum_range_one, sum_range_zero] <;> ring

theorem Run.Has.strip (h : R.Has v) (p : Spot v s r c) (hn : n < F.words (mA v s)) : (mExact v → -2 ^ 63 < R.draw v s r c n) ∧
    ∃ y : ℕ → ℝ, (∀ o < F.nops (mSt v s n), R.Product (mOp (2 * (F.ops (mSt v s n) + o))) (term R v s r c n o) (y o)) ∧
      Near (if n = 0 then 0 else 2 ^ 60) ((R.target v s r c n - upto R.H v s r c n) / mE (512 + F.unit (mSt v s n)) -
        ∑ o ∈ range (F.nops (mSt v s n)), y o) (mP2 (F.err (mSt v s n)) - 1) := by
  have S := (h.live.cell s p.seg).strip n hn
  --> S : mStripOk v s n
  obtain ⟨-, x, le, A, -⟩ := h.raw p hn
  --> x : ℕ;  le : x ≤ 18446744073709551615;  A : Adds x (F.nops (mSt v s n)) (term R v s r c n)
  have P (o ho) := h.product p hn ho rfl ((A le).1 o ho)
  let b (o) := mOp (2 * (F.ops (mSt v s n) + o) + 1)
  let φ (o) : Σ _ : ℕ, ℕ × ℕ := ⟨F.t (b o), F.l (b o), F.m (b o)⟩
  let A := (range (mDeg v)).sigma fun t => range (mLeft s (mLink v t)) ×ˢ range (mRight v s n (mLink v t))
  have mem (x) : x ∈ A ↔ x.1 < mDeg v ∧ x.2.1 < mLeft s (mLink v x.1) ∧ x.2.2 < mRight v s n (mLink v x.1) := by simp [A]
  let B := A \ (range (F.nops (mSt v s n))).image φ
  have split {K : Type} [AddCommMonoid K] (f : ℕ → ℕ → ℕ → K) :
      ∑ t ∈ range (mDeg v), ∑ l ∈ range (mLeft s (mLink v t)), ∑ m ∈ range (mRight v s n (mLink v t)), f (mLink v t) l m =
      ∑ o ∈ range (F.nops (mSt v s n)), f (mLink v (F.t (b o))) (F.l (b o)) (F.m (b o)) + ∑ x ∈ B, f (mLink v x.1) x.2.1 x.2.2 := by
    trans ∑ x ∈ A, f (mLink v x.1) x.2.1 x.2.2
    --> ⊢ … = ∑ x ∈ A, f (mLink v x.fst) x.snd.1 x.snd.2
    · simp only [A, sum_sigma, sum_product]
    --> ⊢ ∑ x ∈ A, f (mLink v x.fst) x.snd.1 x.snd.2 = …
    rw [← sum_sdiff (image_subset_iff.2 fun o ho => (mem (φ o)).2 (S.op o (mem_range.1 ho)).1.lt), add_comm, sum_image]
    --> ⊢ Set.InjOn φ ↑(range (F.nops (mSt v s n)))
    exact Set.LeftInvOn.injOn (f₁' := fun x => mFind _ (128 * x.1 + 16 * x.2.1 + x.2.2)) fun o ho => (S.op o (mem_range.1 ho)).2
  have rest := Nat.lt_of_add_lt_add_left ((split (mCost v s n _)).ge.trans_lt S.rest)
  --> rest : ∑ x ∈ B, mCost v s n (F.unit (mSt v s n)) (mLink v x.fst) x.snd.1 x.snd.2 < mP2 (F.err (mSt v s n))
  have cap (x) (hx : x ∈ B) : mCost v s n (F.unit (mSt v s n)) (mLink v x.1) x.2.1 x.2.2 < CAP :=
    ((single_le_sum (fun _ _ => Nat.zero_le _) hx).trans_lt rest).trans_le ((mP2_le _).trans (Nat.pow_le_pow_right two_pos S.small.2.2.le))
  refine ⟨fun e => ?_, _, fun o ho => (P o ho).1, ?_⟩
  --> e : mExact v  ⊢ -2 ^ 63 < R.draw v s r c n
  · by_contra no
    --> no : ¬-2 ^ 63 < R.draw v s r c n  ⊢ False
    refine (cap ⟨0, 0, 0⟩ (mem_sdiff.2 ⟨(mem _).2 ⟨Nat.zero_lt_of_lt h.ok.first.1, by branch [e.eq, and_self]⟩, fun k => ?_⟩)).ne (if_pos (.inl e.eq))
    --> k : ⟨0, (0, 0)⟩ ∈ image φ (range (F.nops (mSt v s n)))
    obtain ⟨o, ho, e⟩ := mem_image.1 k
    --> o : ℕ;  ho : o ∈ range (F.nops (mSt v s n));  e : φ o = ⟨0, (0, 0)⟩
    have := (P o (mem_range.1 ho)).2
    --> this : F.kind (mLink v (F.t (mOp (2 * (F.ops (mSt v s n) + o) + 1)))) = 3 → -2 ^ 63 < R.draw v s r (swap (F.tw (mLink v (F.t (mOp (2 * (F.ops (mSt v s n) + o) + 1))))) c) n
    rw [show F.t _ = 0 from congrArg (·.1) e, h.ok.first.2.2.1, swap_zero] at this
    --> this : F.kind (mLink v 0) = 3 → -2 ^ 63 < R.draw v s r c n
    exact no (this (mExact.eq ‹_›))
  --> ⊢ Near (if n = 0 then 0 else 2 ^ 60) (… - ∑ o ∈ range (F.nops (mSt v s n)), piece R v s r c n (mLink v (F.t (mOp (2 * (F.ops (mSt v s n) + o) + 1)))) (F.l (mOp (2 * (F.ops (mSt v s n) + o) + 1))) (F.m (mOp (2 * (F.ops (mSt v s n) + o) + 1)))) (↑(mP2 (F.err (mSt v s n))) - 1)
  rw [h.target p, split, add_sub_cancel_left]
  --> ⊢ Near (if n = 0 then 0 else 2 ^ 60) (∑ x ∈ B, piece R v s r c n (mLink v x.fst) x.snd.1 x.snd.2) (↑(mP2 (F.err (mSt v s n))) - 1)
  refine (Near.sum fun x hx => h.skip p hn rfl ((mem x).1 (mem_sdiff.1 hx).1) (cap x hx)).imp fun z hz => hz.trans ?_
  --> z : ℤ
  --> hz : |∑ i ∈ A \ image φ (range (F.nops (mSt v s n))), piece R v s r c n (mLink v i.fst) i.snd.1 i.snd.2 - (if n = 0 then 0 else 2 ^ 60) * ↑z| ≤ ∑ i ∈ A \ image φ (range (F.nops (mSt v s n))), ↑(mCost v s n (F.unit (mSt v s n)) (mLink v i.fst) i.snd.1 i.snd.2)
  --> ⊢ ∑ i ∈ A \ image φ (range (F.nops (mSt v s n))), ↑(mCost v s n (F.unit (mSt v s n)) (mLink v i.fst) i.snd.1 i.snd.2) ≤ ↑(mP2 (F.err (mSt v s n))) - 1
  rw [le_sub_iff_add_le]; /-> ⊢ … + 1 ≤ ↑(mP2 (F.err (mSt v s n))) -/ exact_mod_cast rest

end
end Poly.Machine
end

section -- Machine.Node
/-! From variables to the nodes of circuits. -/

namespace Poly.Machine
open Finset Engine
noncomputable section

variable [Checked] {W W' : ℕ → ℕ → ℕ → ℝ} {b c g i k n t u v : ℕ} {x : ℝ}

def pub : Public :=
  ⟨eNB, eNJ, eNFix, eNC, eNT, eRows, eCols, eTr, eNd, eTm, eJob, eTerm, eWt, eLo, eHi, eX, fun b p x y => eRunP (eRunPH b p x y) b p x y⟩

theorem circ_eq : pub.circ b = ⟨eJob b 1, eJob b 2, eJob b 3, (mNd b · % 65536), (mNd b · / 2097152 % 128), (mTm b · · % 4),
    (mTm b · · / 4 % 16777216), fun n t => n - mTm b n t / 67108864⟩ := rfl

theorem node_ok (hb : b < eNJ) (hn : n < eJob b 1) : mNodeOk b n := (static.job b hb).node n hn

theorem mNodeOk.ok (h : mNodeOk b n) : mVarOk (mJob b + n) := static.var _ h.var.1

theorem mNodeOk.dim_eq (h : mNodeOk b n) : (pub.circ b).dim n = mDim (mJob b + n) := h.dim.symm

theorem wf (hb : b < eNJ) : (pub.circ b).WF :=
  have J := (static.job b hb).size
  ⟨J.1, J.2, fun _ _ => Nat.mod_lt _ (by simp), fun _ h => (node_ok hb (h.trans_le J.1)).input.resolve_left h.not_ge,
    fun _ h t ht => ((node_ok hb h).wire t ht).lt⟩

/-- The value of a variable that may be an alias. -/
def node (W : ℕ → ℕ → ℕ → ℝ) (v i c : ℕ) : ℝ := -mVal (F.co (mLink v 1)) * turn (F.tw (mLink v 1)) (W (F.src (mLink v 1)) i) c

/-- What is injected at `v`. -/
def own (W : ℕ → ℕ → ℕ → ℝ) (v i c : ℕ) : ℝ := if mAlias v = 0 then W v i c - lin W v i c else 0

theorem mVarOk.copy (h : mVarOk v) (k : mAlias v ≠ 0) : mAliasOk v := (if_neg k).mp h.body

theorem mVarOk.exact (h : mVarOk v) (k : mExact v) : mAlias v = 0 := by
  by_contra e
  --> e : ¬mAlias v = 0  ⊢ False
  have := (h.copy e).rest 0 (Nat.zero_lt_of_lt h.first.1); have := k.eq; /-> this✝ : 0 = 1 ∨ 0 = mAlias v ∨ F.kind (mLink v 0) = 4;  this : F.kind (mLink v 0) = 3 -/ omega_cut

theorem mVarOk.node_eq (h : mVarOk v) : node W v i c = own W v i c + lin W v i c := by
  unfold own; split_ifs with e
  --> e : mAlias v = 0  ⊢ node W v i c = W v i c - lin W v i c + lin W v i c
  · simp [node, (h.live e).self, turn_zero]
  --> e : ¬mAlias v = 0  ⊢ node W v i c = 0 + lin W v i c
  have A := h.copy e; have := A.lt
  --> A : mAliasOk v;  this : 1 < mAlias v ∧ mAlias v < mDeg v
  rw [lin, sum_eq_single_of_mem (mAlias v - 2) (mem_range.2 (by omega_cut)) fun t ht _ => link_absent ?_, Nat.sub_add_cancel this.1]
  --> ⊢ node W v i c = 0 + Machine.link W v (mLink v (mAlias v)) i c
  · simp [node, Machine.link, turn, base, A.same]
  --> t : ℕ;  ht : t ∈ range (mDeg v - 2);  x✝ : t ≠ mAlias v - 2  ⊢ F.kind (mLink v (t + 2)) = 4
  · rw [mem_range] at ht; have := A.rest (t + 2); /-> ht : t < mDeg v - 2;  this : t + 2 < mDeg v → t + 2 = 1 ∨ t + 2 = mAlias v ∨ F.kind (mLink v (t + 2)) = 4 -/ omega_cut

structure Holds (u v : ℕ) : Prop where
  le : u ≤ v
  own : mAlias u = 0
  job : mOwner u ≤ mOwner v
  task : mTask (mOwner u) = mTask (mOwner v)
  addr : mEnd u ≤ mEnd v
  dim : mDim u = mDim v
  width : mW u = mW v
  tw : F.tw (mLink v 1) = 0 ∨ mW v % 4 = 0

theorem mVarOk.holds (h : mVarOk v) : Holds (F.src (mLink v 1)) v := by
  by_cases e : mAlias v = 0
  --> e : mAlias v = 0
  · obtain ⟨a, b, -⟩ := (h.live e).self
    --> a : F.src (mLink v 1) = v;  b : F.tw (mLink v 1) = 0
    rw [a]; /-> ⊢ Holds v v -/ exact ⟨le_rfl, e, le_rfl, rfl, le_rfl, rfl, rfl, .inl b⟩
  --> e : ¬mAlias v = 0
  obtain ⟨k, a, b, -⟩ := (h.copy e).same
  --> k : F.kind (mLink v (mAlias v)) = 0;  a : F.src (mLink v (mAlias v)) = F.src (mLink v 1)
  --> b : F.tw (mLink v (mAlias v)) = F.tw (mLink v 1)
  have L := h.linkOk (h.copy e).lt (by omega_cut)
  --> L : mLinkOk v (mLink v (mAlias v))
  rw [← a]
  --> ⊢ Holds (F.src (mLink v (mAlias v))) v
  exact ⟨L.src.lt.le, L.src.live, L.src.job, L.src.task, h.end_le L.src, ((if_neg (by omega_cut)).mp L.shape).1,
    ((if_neg (by omega_cut)).mp L.width).2, b ▸ L.tw.imp_right (·.2)⟩

theorem mVarOk.le_heap (h : mVarOk v) : mEnd v ≤ mHeap (mTask (mOwner v)) := h.addr.2.2.1.trans h.addr.2.2.2

theorem mNodeOk.has {R : Run} (h : mNodeOk b n) (e : mTask b = R.task) (le : mHeap R.task ≤ R.top) : R.Has (F.src (mLink (mJob b + n) 1)) :=
  have H := h.ok.holds
  have e := (congrArg mTask h.var.2).trans e
  ⟨H.le.trans_lt h.var.1, H.own, H.task.trans e, H.addr.trans ((e ▸ h.ok.le_heap).trans le)⟩

theorem mSame.scalar (h : mSame k 0 u g x) : link W v k i c = x * turn g (node W u i) c := by
  rcases h.tw with e | e <;> branch [link, node, turn, h.eq, e, swap_zero, sgn_zero] <;> ring

theorem mSame.block (h : mSame k 1 u 0 1) : link W v k i c = ∑ j ∈ range (mDim (F.src k)), eX (F.blk k) i j * node W u j c := by
  branch [link, node, turn, h.eq, show F.tw k = F.tw (mLink u 1) by have := h.tw; omega_cut, mul_sum]
  --> ⊢ ∑ i_1 ∈ range (mDim (F.src (mLink u 1))), -1 * mVal (F.co (mLink u 1)) * (sgn (F.tw (mLink u 1)) c * (eX (F.blk k) i i_1 * W (F.src (mLink u 1)) i_1 (swap (F.tw (mLink u 1)) c))) = ∑ j ∈ range (mDim (F.src (mLink u 1))), eX (F.blk k) i j * (-mVal (F.co (mLink u 1)) * (sgn (F.tw (mLink u 1)) c * W (F.src (mLink u 1)) j (swap (F.tw (mLink u 1)) c)))
  exact sum_ext fun _ _ => by ring

theorem mSame.mixed (h : mSame k 2 u 0 x) (L : mLinkOk v k) :
    link W v k i c = x * ∑ j ∈ range (mW (F.src (mLink u 1))), node W u i j * W (v - F.blk k) j c := by
  branch [link, node, turn, h.eq, show F.tw k = 0 ∧ F.tw (mLink u 1) = 0 by have := h.tw; have := L.tw; have := h.eq.1; /-> this✝¹ : 0 = 0 ∧ F.tw k = F.tw (mLink u 1) ∨ F.tw (mLink u 1) = 0 ∧ F.tw k = 0;  this✝ : F.tw k = 0 ∨ F.kind k = 0 ∧ mW v % 4 = 0;  this : F.kind k = 2 -/ omega_cut, 
    mul_sum, swap_zero, sgn_zero]
  --> ⊢ ∑ i_1 ∈ range (mW (F.src (mLink u 1))), -x * mVal (F.co (mLink u 1)) * (1 * (W (F.src (mLink u 1)) i i_1 * W (v - F.blk k) i_1 c)) = ∑ i_1 ∈ range (mW (F.src (mLink u 1))), x * (-mVal (F.co (mLink u 1)) * (1 * W (F.src (mLink u 1)) i i_1) * W (v - F.blk k) i_1 c)
  exact sum_ext fun _ _ => by ring

theorem mWireOk.link_eq (h : mWireOk b n t) (hb : b < eNJ) (hn : n < eJob b 1) (hi : i < mDim (mJob b + n)) : have C := pub.circ b
    link W (mJob b + n) (mLink (mJob b + n) (t + 2)) i c =
      ∑ j ∈ range (C.dim (C.src n t)), wire eX (C.kind n t) (C.blk n t) i j * node W (mJob b + C.src n t) j c := by
  have U := node_ok hb (h.lt.trans hn)
  --> U : mNodeOk b (n - mTm b n t / 67108864)
  have B := h.body
  simp only [circ_eq, ← U.dim, wire]
  --> ⊢ … = ∑ j ∈ range (mDim (mJob b + (n - mTm b n t / 67108864))), (if 2 ≤ mTm b n t % 4 then eX (mTm b n t / 4 % 16777216) i j else if j = i then if mTm b n t % 4 = 0 then eX 0 (mTm b n t / 4 % 16777216) 0 else eX (mTm b n t / 4 % 16777216) i 0 else 0) * node W (mJob b + (n - mTm b n t / 67108864)) j c
  split_ifs at B with e
  --> e : mTm b n t % 4 = 0
  --> B : mTm b n t / 4 % 16777216 < eRows 0 ∧ mCoOk (mScalar (mTm b n t / 4 % 16777216)) ∧ mDim (mJob b + (n - mTm b n t / 67108864)) = mDim (mJob b + n) ∧ mSame (mLink (mJob b + n) (t + 2)) 0 (mJob b + (n - mTm b n t / 67108864)) 0 (mVal (mScalar (mTm b n t / 4 % 16777216)))
  · simp [B.2.2.2.scalar, turn_zero, e, B.2.2.1, hi, eX, B.1, static.store.zero.1]
  --> e : ¬mTm b n t % 4 = 0
  --> B : mTm b n t % 4 = 2 ∧ F.blk (mLink (mJob b + n) (t + 2)) = mTm b n t / 4 % 16777216 ∧ mDim (mJob b + (n - mTm b n t / 67108864)) = eCols (mTm b n t / 4 % 16777216) ∧ mSame (mLink (mJob b + n) (t + 2)) 1 (mJob b + (n - mTm b n t / 67108864)) 0 1
  · simp only [B.2.2.2.block, B.2.2.2.eq, U.ok.holds.dim, B.1, B.2.1, le_refl, if_true]

theorem node_eq_sum (hb : b < eNJ) (hn : n < eJob b 1) (hi : i < (pub.circ b).dim n) : node W (mJob b + n) i c =
    ∑ m ∈ range (eJob b 1), ∑ j ∈ range ((pub.circ b).dim m), (pub.circ b).green eX n i m j *
      (own W (mJob b + m) j c + if m < eJob b 2 ∧ b < eNFix then lin W (mJob b + m) j c else 0) := by
  refine (wf hb).eq_sum_green (v := fun n i => node W (mJob b + n) i c) (fun n hn i hi => ?_) hn hi
  --> hn✝ : n✝ < eJob b 1;  hi✝ : i✝ < (pub.circ b).dim n✝;  hn : n < (pub.circ b).size
  --> ⊢ (fun n i => node W (mJob b + n) i c) n i = (own W (mJob b + n) i c + if n < eJob b 2 ∧ b < eNFix then lin W (mJob b + n) i c else 0) + (pub.circ b).rhs eX (fun n i => node W (mJob b + n) i c) n i
  have N := node_ok hb hn
  --> N : mNodeOk b n
  have B := N.body
  --> B : if n < eJob b 2 ∧ b < eNFix then mInputOk b n else mDeg (mJob b + n) = mNd b n / 2097152 % 128 + 2
  simp only [N.ok.node_eq, add_assoc, add_right_inj]
  --> ⊢ lin W (mJob b + n) i c = (if n < eJob b 2 ∧ b < eNFix then lin W (mJob b + n) i c else 0) + …
  split_ifs at B ⊢ with e
  --> e : n < eJob b 2 ∧ b < eNFix;  B : mInputOk b n
  --> ⊢ lin W (mJob b + n) i c = lin W (mJob b + n) i c + (pub.circ b).rhs eX (fun n i => node W (mJob b + n) i c) n i
  · simp [Circuit.rhs, (wf hb).deg_in n e.1]
  --> e : ¬(n < eJob b 2 ∧ b < eNFix);  B : mDeg (mJob b + n) = mNd b n / 2097152 % 128 + 2
  --> ⊢ lin W (mJob b + n) i c = 0 + (pub.circ b).rhs eX (fun n i => node W (mJob b + n) i c) n i
  · rw [zero_add, lin, B, Nat.add_sub_cancel]
    --> ⊢ ∑ t ∈ range (mNd b n / 2097152 % 128), link W (mJob b + n) (mLink (mJob b + n) (t + 2)) i c = …
    exact sum_ext fun t ht => (N.wire t ht).link_eq hb hn (N.dim_eq ▸ hi)

theorem mVarOk.lin_congr (h : mVarOk v) (e : ∀ u, mBefore u v → W u = W' u) : lin W v = lin W' v := by
  ext i c
  --> i c : ℕ  ⊢ lin W v i c = lin W' v i c
  refine sum_ext fun t ht => ?_
  --> t : ℕ;  ht : t < mDeg v - 2
  --> ⊢ Machine.link W v (mLink v (t + 2)) i c = Machine.link W' v (mLink v (t + 2)) i c
  by_cases k4 : F.kind (mLink v (t + 2)) = 4
  --> k4 : F.kind (mLink v (t + 2)) = 4
  · simp only [link_absent k4]
  --> k4 : ¬F.kind (mLink v (t + 2)) = 4
  have L := h.linkOk (by omega_cut) k4
  --> L : mLinkOk v (mLink v (t + 2))
  simp +contextual only [Machine.link, turn, base, e _ L.src, fun k => e _ ((if_pos k).mp L.width).src]

end
end Poly.Machine
end

section -- Machine.Fix
/-! Fixed-point runs: rounding errors. -/

namespace Poly.Machine
open Finset Chance
noncomputable section
set_option exponentiation.threshold 3000

variable [Checked] {H : ℕ → ℕ} {d : Draw} {a c k m n r s u v x : ℕ} {T y : ℝ}

/-- Task `k` does not fail below the address `m`. -/
def Ok (k m : ℕ) (d : Draw) : Prop := ∀ i < m, mRunH d k i ≤ BAD

def Ok.run (o : Ok k m d) : Run :=
  ⟨mRunH d k, k, m, mRun.noise d, fun i => mRun.mix (peek (mRunH d k) i) i, mRun.scale, mRound, Checked.fix d k, fun _ => .inl rfl, o⟩

variable {o : Ok k m d}

theorem Run.Product.near (h : o.run.Product a x y) : Near (2 ^ 60) (x - y) 3 := by
  obtain ⟨⟨h1, h2⟩, z, lt, rfl, rfl⟩ := h
  --> h1 : F.idx a / 2048 < mNMant;  h2 : F.idx a % 2048 < 1984;  z : ℕ;  lt : |sg z| < 2 ^ F.clamp a
  --> ⊢ Near (2 ^ 60) (↑(o.run.scale z (F.idx a)) - ↑(sg z) * coef (F.idx a)) 3
  exact scale_near (x := z) h1 ⟨h2, F.idx.lt a⟩ (by have := sg_le lt (Nat.le_of_lt_succ (F.clamp.lt _)); unfold sg at this; /-> this : -2 ^ 63 < ↑z - 2 ^ 63 ∧ ↑z - 2 ^ 63 < 2 ^ 63  ⊢ z ≤ 18446744073709551615 -/ omega_cut)

theorem Run.Product.le {R : Run} (h : R.Product a x y) (cap : mReach a < CAP) : |y| ≤ mReach a * 2 ^ 7 := by
  obtain ⟨⟨h1, -⟩, z, lt, -, rfl⟩ := h
  --> h1 : F.idx a / 2048 < mNMant;  z : ℕ;  lt : |sg z| < 2 ^ F.clamp a
  --> ⊢ |↑(sg z) * coef (F.idx a)| ≤ ↑(mReach a) * 2 ^ 7
  unfold mReach at *; split_ifs at cap ⊢ with c
  --> c : F.clamp a = 0;  cap : 0 < 4503599627370496  ⊢ |↑(sg z) * coef (F.idx a)| ≤ ↑0 * 2 ^ 7
  · rw [c] at lt; /-> lt : |sg z| < 2 ^ 0 -/ simp [Int.abs_lt_one_iff.1 lt]
  --> c : ¬F.clamp a = 0;  cap : mUp 1 (F.clamp a + mTop (F.idx a)) 1031 < 4503599627370496
  --> ⊢ |↑(sg z) * coef (F.idx a)| ≤ ↑(mUp 1 (F.clamp a + mTop (F.idx a)) 1031) * 2 ^ 7
  rify at lt
  --> lt : |↑(sg z)| < 2 ^ F.clamp a
  refine (abs_mul_le lt.le (mant_le h1)).trans (le_of_eq_of_le ?_ ((mUp_mE 0 cap).trans_eq (congrArg _ ?_))) <;> simp only [mE, mTop] <;> ring

/-- Word `n` rounds what the earlier words leave of `T`. -/
def Rounded (H : ℕ → ℕ) (v s r c n : ℕ) (T : ℝ) : Prop :=
  ∃ X : ℤ, |X - (T - upto H v s r c n) / mE (512 + F.unit (mSt v s n))| ≤ mOwn (mSt v s n) ∧
    |word H v s r c n * 2 ^ F.ga (mSt v s n) - X| ≤ (mP2 (F.ga (mSt v s n)) / 2 : ℕ) ∧ word H v s r c n = round (X / 2 ^ F.ga (mSt v s n) : ℝ)

theorem Rounded.le (h : Rounded H v s r c n T) :
    |upto H v s r c (n + 1) - T| ≤ (mOwn (mSt v s n) + mP2 (F.ga (mSt v s n)) / 2 : ℕ) * mE (512 + F.unit (mSt v s n)) := by
  obtain ⟨X, h1, h2, -⟩ := h
  --> X : ℤ;  h1 : |↑X - (T - upto H v s r c n) / mE (512 + F.unit (mSt v s n))| ≤ ↑(mOwn (mSt v s n))
  --> h2 : |word H v s r c n * 2 ^ F.ga (mSt v s n) - X| ≤ ↑(mP2 (F.ga (mSt v s n)) / 2)
  generalize mP2 _ / 2 = g at *
  --> g : ℕ;  h2 : |word H v s r c n * 2 ^ F.ga (mSt v s n) - X| ≤ ↑g
  --> ⊢ |upto H v s r c (n + 1) - T| ≤ ↑(mOwn (mSt v s n) + g) * mE (512 + F.unit (mSt v s n))
  rify at h2
  --> h2 : |↑(word H v s r c n) * 2 ^ F.ga (mSt v s n) - ↑X| ≤ ↑g
  refine le_of_eq_of_le (congrArg _ ?_) (abs_mul_le ((abs_add_le _ _).trans ((add_le_add h1 h2).trans (Nat.cast_add ..).ge)) (abs_of_pos (mE_pos _)).le)
  --> ⊢ upto H v s r c (n + 1) - T = (↑X - (T - upto H v s r c n) / mE (512 + F.unit (mSt v s n)) + (↑(word H v s r c n) * 2 ^ F.ga (mSt v s n) - ↑X)) * mE (512 + F.unit (mSt v s n))
  rw [upto, sum_range_succ, ← upto, mGrid, ← add_assoc, mE_add (b := F.ga _)]
  --> ⊢ upto H v s r c n + ↑(word H v s r c n) * (mE (512 + F.unit (mSt v s n)) * 2 ^ F.ga (mSt v s n)) - T = …
  field [(mE_pos _).ne']

theorem Run.Has.rounded (h : o.run.Has v) (hv : mOwner v < eNFix) (p : Spot v s r c) (hn : n < F.words (mA v s)) :
    Rounded o.run.H v s r c n (o.run.target v s r c 0) := by
  induction n using Nat.strong_induction_on with | _ n ih => ?_
  --> ih : ∀ m_1 < n, m_1 < F.words (mA v s) → Rounded o.run.H v s r c m_1 (o.run.target v s r c 0)
  have S := (h.live.cell s p.seg).strip
  --> S : ∀ n < F.words (mA v s), mStripOk v s n
  obtain ⟨-, y, P, z, hz⟩ := h.strip p hn
  --> y : ℕ → ℝ
  --> P : ∀ o_1 < F.nops (mSt v s n), o.run.Product (mOp (2 * (F.ops (mSt v s n) + o_1))) (term o.run v s r c n o_1) (y o_1)
  --> z : ℤ
  --> hz : |(o.run.target v s r c n - upto o.run.H v s r c n) / mE (512 + F.unit (mSt v s n)) - ∑ o ∈ range (F.nops (mSt v s n)), y o - (if n = 0 then 0 else 2 ^ 60) * ↑z| ≤ ↑(mP2 (F.err (mSt v s n))) - 1
  rw [show o.run.target v s r c n = o.run.target v s r c 0 by simp only [Run.target, draw, Ok.run, mRun.noise, loc_eq, Nat.add_sub_cancel]] at hz
  --> hz : |(o.run.target v s r c 0 - upto o.run.H v s r c n) / mE (512 + F.unit (mSt v s n)) - … - (if n = 0 then 0 else 2 ^ 60) * ↑z| ≤ ↑(mP2 (F.err (mSt v s n))) - 1
  generalize o.run.target v s r c 0 = T at *
  --> T : ℝ;  ih : ∀ m_1 < n, m_1 < F.words (mA v s) → Rounded o.run.H v s r c m_1 T
  --> hz : |(T - upto o.run.H v s r c n) / mE (512 + F.unit (mSt v s n)) - … - (if n = 0 then 0 else 2 ^ 60) * ↑z| ≤ ↑(mP2 (F.err (mSt v s n))) - 1
  --> ⊢ Rounded o.run.H v s r c n T
  have err : mP2 (F.err (mSt v s n)) ≤ 2 ^ 52 := (mP2_le _).trans (Nat.pow_le_pow_right two_pos (S n hn).small.2.2.le)
  have nops := F.nops.lt (mSt v s n)
  --> nops : F.nops (mSt v s n) < 1024
  rify at err nops
  --> err : ↑(mP2 (F.err (mSt v s n))) ≤ 2 ^ 52;  nops : ↑(F.nops (mSt v s n)) < 1024
  have le : |(T - upto o.run.H v s r c n) / mE (512 + F.unit (mSt v s n))| ≤ 2 ^ 58 + 2 ^ 52 := by
    cases n with
    | zero =>
      --> hn : 0 < F.words (mA v s)
      --> P : ∀ o_1 < F.nops (mSt v s 0), o.run.Product (mOp (2 * (F.ops (mSt v s 0) + o_1))) (term o.run v s r c 0 o_1) (y o_1)
      --> ih : ∀ m_1 < 0, m_1 < F.words (mA v s) → Rounded o.run.H v s r c m_1 T
      --> hz : |(T - upto o.run.H v s r c 0) / mE (512 + F.unit (mSt v s 0)) - ∑ o ∈ range (F.nops (mSt v s 0)), y o - (if 0 = 0 then 0 else 2 ^ 60) * ↑z| ≤ ↑(mP2 (F.err (mSt v s 0))) - 1
      --> err : ↑(mP2 (F.err (mSt v s 0))) ≤ 2 ^ 52;  nops : ↑(F.nops (mSt v s 0)) < 1024
      --> ⊢ |(T - upto o.run.H v s r c 0) / mE (512 + F.unit (mSt v s 0))| ≤ 2 ^ 58 + 2 ^ 52
      have top := ((S 0 hn).top.resolve_left (lt_irrefl _)).resolve_left hv.not_ge
      --> top : ∑ o ∈ range (F.nops (mSt v s 0)), mReach (mOp (2 * (F.ops (mSt v s 0) + o))) ≤ 2251799813685248
      have := abs_sum_le' fun j hj => (P j hj).le ((le_of_sum top j hj).trans_lt (by simp))
      --> this : |∑ j ∈ range (F.nops (mSt v s 0)), y j| ≤ ∑ j ∈ range (F.nops (mSt v s 0)), ↑(mReach (mOp (2 * (F.ops (mSt v s 0) + j)))) * 2 ^ 7
      rw [← sum_mul] at this; rify at top
      --> this : … ≤ (∑ i ∈ range (F.nops (mSt v s 0)), ↑(mReach (mOp (2 * (F.ops (mSt v s 0) + i))))) * 2 ^ 7
      --> top : ∑ x ∈ range (F.nops (mSt v s 0)), ↑(mReach (mOp (2 * (F.ops (mSt v s 0) + x)))) ≤ 2251799813685248
      rw [if_pos rfl, zero_mul, sub_zero] at hz
      --> hz : |…| ≤ ↑(mP2 (F.err (mSt v s 0))) - 1
      linarith only [(abs_sub_abs_le_abs_sub _ _).trans hz, top, this, err]
    | succ n =>
      --> hn : n + 1 < F.words (mA v s)
      --> P : ∀ o_1 < F.nops (mSt v s (n + 1)), o.run.Product (mOp (2 * (F.ops (mSt v s (n + 1)) + o_1))) (term o.run v s r c (n + 1) o_1) (y o_1)
      --> ih : ∀ m_1 < n + 1, m_1 < F.words (mA v s) → Rounded o.run.H v s r c m_1 T
      --> hz : |(T - upto o.run.H v s r c (n + 1)) / mE (512 + F.unit (mSt v s (n + 1))) - ∑ o ∈ range (F.nops (mSt v s (n + 1))), y o - (if n + 1 = 0 then 0 else 2 ^ 60) * ↑z| ≤ ↑(mP2 (F.err (mSt v s (n + 1)))) - 1
      --> err : ↑(mP2 (F.err (mSt v s (n + 1)))) ≤ 2 ^ 52;  nops : ↑(F.nops (mSt v s (n + 1))) < 1024
      --> ⊢ |(T - upto o.run.H v s r c (n + 1)) / mE (512 + F.unit (mSt v s (n + 1)))| ≤ 2 ^ 58 + 2 ^ 52
      have lt := Nat.lt_of_succ_lt hn
      --> lt : n < F.words (mA v s)
      have next := (S n lt).next.resolve_left hn.ne
      --> next : mUp (mOwn (mSt v s n) + mP2 (F.ga (mSt v s n)) / 2) (F.unit (mSt v s n)) (F.unit (mSt v s (n + 1)) + 7) ≤ 2251799813685248
      rw [abs_div, abs_of_pos (mE_pos _), div_le_iff₀ (mE_pos _), abs_sub_comm]
      --> ⊢ |upto o.run.H v s r c (n + 1) - T| ≤ (2 ^ 58 + 2 ^ 52) * mE (512 + F.unit (mSt v s (n + 1)))
      have := mE_pos (512 + F.unit (mSt v s (n + 1)))
      --> this : 0 < mE (512 + F.unit (mSt v s (n + 1)))
      grw [(ih n n.lt_succ_self lt).le, mUp_mE 512 (next.trans_lt (by simp)), ← add_assoc, mE_add, next]
      --> ⊢ ↑2251799813685248 * (mE (512 + F.unit (mSt v s (n + 1))) * 2 ^ 7) ≤ …
      push_cast; /-> ⊢ 2251799813685248 * … ≤ … -/ linarith only [this]
  rw [show (if n = 0 then 0 else 2 ^ 60) * (z : ℝ) = 2 ^ 60 * (if n = 0 then 0 else z : ℤ) by simp] at hz
  --> hz : |… - 2 ^ 60 * ↑(if n = 0 then 0 else z)| ≤ ↑(mP2 (F.err (mSt v s n))) - 1
  generalize ite (n = 0) 0 z = z at hz
  --> hz : |… - 2 ^ 60 * ↑z| ≤ ↑(mP2 (F.err (mSt v s n))) - 1
  obtain ⟨q, hq⟩ := Near.sum fun j hj => (P j (mem_range.1 hj)).near
  --> q : ℤ
  --> hq : |∑ i ∈ range (F.nops (mSt v s n)), (↑(term o.run v s r c n i) - y i) - 2 ^ 60 * ↑q| ≤ ∑ i ∈ range (F.nops (mSt v s n)), 3
  obtain ⟨-, x, ok, A, e⟩ := h.raw p hn
  --> x : ℕ;  ok : x ≤ 18446744073709551615;  A : Adds x (F.nops (mSt v s n)) (term o.run v s r c n)
  --> e : word o.run.H v s r c n = sg (o.run.finish x (F.ga (mSt v s n)))
  rw [sum_sub_distrib, sum_const, card_range, nsmul_eq_mul, ← Nat.cast_sum] at hq
  --> hq : |↑(∑ x ∈ range (F.nops (mSt v s n)), term o.run v s r c n x) - ∑ x ∈ range (F.nops (mSt v s n)), y x - 2 ^ 60 * ↑q| ≤ ↑(F.nops (mSt v s n)) * 3
  replace A := Int.natCast_modEq_iff.2 (A ok).2.1
  --> A : ↑x ≡ ↑(∑ o_1 ∈ range (F.nops (mSt v s n)), term o.run v s r c n o_1) [ZMOD ↑(2 ^ 60)]
  unfold Rounded
  --> ⊢ ∃ X, |↑X - (T - upto o.run.H v s r c n) / mE (512 + F.unit (mSt v s n))| ≤ ↑(mOwn (mSt v s n)) ∧ |word o.run.H v s r c n * 2 ^ F.ga (mSt v s n) - X| ≤ ↑(mP2 (F.ga (mSt v s n)) / 2) ∧ word o.run.H v s r c n = round (↑X / 2 ^ F.ga (mSt v s n))
  generalize ∑ j ∈ range _, term o.run v s r c n j = t, (T - _) / _ = T at *
  --> ih : ∀ m_1 < n, m_1 < F.words (mA v s) → Rounded o.run.H v s r c m_1 T✝;  t : ℕ
  --> le : |T| ≤ 2 ^ 58 + 2 ^ 52
  --> hz : |T - ∑ o ∈ range (F.nops (mSt v s n)), y o - 2 ^ 60 * ↑z| ≤ ↑(mP2 (F.err (mSt v s n))) - 1
  --> hq : |↑t - ∑ x ∈ range (F.nops (mSt v s n)), y x - 2 ^ 60 * ↑q| ≤ ↑(F.nops (mSt v s n)) * 3
  --> A : ↑x ≡ ↑t [ZMOD ↑(2 ^ 60)]  ⊢ ∃ X, |↑X - T| ≤ ↑(mOwn (mSt v s n)) ∧ …
  rw [abs_le] at hq hz le
  --> le : -(2 ^ 58 + 2 ^ 52) ≤ T ∧ T ≤ 2 ^ 58 + 2 ^ 52
  --> hz : -(↑(mP2 (F.err (mSt v s n))) - 1) ≤ … ∧ T - ∑ o ∈ range (F.nops (mSt v s n)), y o - 2 ^ 60 * ↑z ≤ ↑(mP2 (F.err (mSt v s n))) - 1
  --> hq : -(↑(F.nops (mSt v s n)) * 3) ≤ … ∧ ↑t - ∑ x ∈ range (F.nops (mSt v s n)), y x - 2 ^ 60 * ↑q ≤ ↑(F.nops (mSt v s n)) * 3
  refine ⟨t - 2 ^ 60 * (q - z), ?_, e ▸ mRound_eq (S n hn).small.1 (A.trans (Int.modEq_iff_dvd.2 (by simp))) ?_⟩ <;>
    rify [mOwn, abs_le] <;> constructor <;> linarith only [hq, hz, le, err, nops]

/-- Variables with noise are what they are. The others follow from them exactly. -/
def ideal (H : ℕ → ℕ) (v : ℕ) : ℕ → ℕ → ℝ := if mExact v then val H v else lin (fun u => if _ : u < v then ideal H u else 0) v

theorem mVarOk.ideal_eq (h : mVarOk v) : ideal H v = if mExact v then val H v else lin (ideal H) v := by
  rw [ideal, h.lin_congr fun u k => dif_pos k.lt]

theorem Run.Has.fix {R : Run} (h : R.Has v) (hv : mOwner v < eNFix) : mFixOk v := (h.ok.fix.resolve_left (· h.own)).resolve_left hv.not_ge

theorem Run.Has.error (h : o.run.Has v) (hv : mOwner v < eNFix) (p : Spot v s r c) :
    |val o.run.H v (mB s + r) c - ideal o.run.H v (mB s + r) c| ≤ mErr v s * mE (512 + F.unit (mLast v s)) ∧
    |lin (val o.run.H) v (mB s + r) c - lin (ideal o.run.H) v (mB s + r) c| ≤ (mErr v s - mOwn (mLast v s)) * mE (512 + F.unit (mLast v s)) := by
  induction v using Nat.strong_induction_on generalizing c with | _ v ih => ?_
  --> ih : ∀ m_1 < v, ∀ {c : ℕ}, o.run.Has m_1 → mOwner m_1 < eNFix → Spot m_1 s r c → |val o.run.H m_1 (mB s + r) c - ideal o.run.H m_1 (mB s + r) c| ≤ ↑(mErr m_1 s) * mE (512 + F.unit (mLast m_1 s)) ∧ |lin (val o.run.H) m_1 (mB s + r) c - lin (ideal o.run.H) m_1 (mB s + r) c| ≤ (↑(mErr m_1 s) - ↑(mOwn (mLast m_1 s))) * mE (512 + F.unit (mLast m_1 s))
  have E := (h.fix hv).err s p.seg
  --> E : mErrOk v s
  have le := E.le
  --> le : (mOwn (mLast v s) + ∑ t ∈ range (mDeg v - 2), mInherit v s (F.unit (mLast v s)) (mLink v (t + 2)) (mErr (F.src (mLink v (t + 2))) s) + if mExact v then 0 else mP2 (F.ga (mLast v s)) / 2) ≤ mErr v s
  have key : |lin (val o.run.H) v (mB s + r) c - lin (ideal o.run.H) v (mB s + r) c| ≤ (∑ t ∈ range (mDeg v - 2),
      mInherit v s (F.unit (mLast v s)) (mLink v (t + 2)) (mErr (F.src (mLink v (t + 2))) s) : ℕ) * mE (512 + F.unit (mLast v s)) := by
    rw [lin, lin, ← sum_sub_distrib, Nat.cast_sum, sum_mul]
    --> ⊢ |∑ x ∈ range (mDeg v - 2), (link (val o.run.H) v (mLink v (x + 2)) (mB s + r) c - link (ideal o.run.H) v (mLink v (x + 2)) (mB s + r) c)| ≤ ∑ i ∈ range (mDeg v - 2), ↑(mInherit v s (F.unit (mLast v s)) (mLink v (i + 2)) (mErr (F.src (mLink v (i + 2))) s)) * mE (512 + F.unit (mLast v s))
    refine abs_sum_le' fun t ht => ?_
    --> t : ℕ;  ht : t < mDeg v - 2
    --> ⊢ |link (val o.run.H) v (mLink v (t + 2)) (mB s + r) c - link (ideal o.run.H) v (mLink v (t + 2)) (mB s + r) c| ≤ ↑(mInherit v s (F.unit (mLast v s)) (mLink v (t + 2)) (mErr (F.src (mLink v (t + 2))) s)) * mE (512 + F.unit (mLast v s))
    have cap := (le_of_sum (le_of_add_le_right (le_of_add_le_left le)) t ht).trans_lt E.lt
    --> cap : mInherit v s (F.unit (mLast v s)) (mLink v (t + 2)) (mErr (F.src (mLink v (t + 2))) s) < 4503599627370496
    replace ht := Nat.add_lt_of_lt_sub ht
    --> ht : t + 2 < mDeg v
    have L := h.ok.linkOk ⟨le_add_self, ht⟩
    --> L : F.kind (mLink v (t + 2)) ≠ 4 → mLinkOk v (mLink v (t + 2))
    have C := (h.ok.co _ ht).le
    --> C : |mVal (F.co (mLink v (t + 2)))| ≤ mE (512 + mTop (F.co (mLink v (t + 2))))
    obtain ⟨X1, X2⟩ := (h.fix hv).src _ ht
    --> X1 : F.kind (mLink v (t + 2)) ≠ 1 ∨ mExact (F.src (mLink v (t + 2)))
    --> X2 : F.kind (mLink v (t + 2)) ≠ 2 ∨ mExact (v - F.blk (mLink v (t + 2)))
    clear le; generalize mLink v (t + 2) = l at *
    --> l : ℕ;  cap : mInherit v s (F.unit (mLast v s)) l (mErr (F.src l) s) < 4503599627370496
    --> L : F.kind l ≠ 4 → mLinkOk v l;  C : |mVal (F.co l)| ≤ mE (512 + mTop (F.co l))
    --> X1 : F.kind l ≠ 1 ∨ mExact (F.src l);  X2 : F.kind l ≠ 2 ∨ mExact (v - F.blk l)
    --> ⊢ |link (val o.run.H) v l (mB s + r) c - link (ideal o.run.H) v l (mB s + r) c| ≤ ↑(mInherit v s (F.unit (mLast v s)) l (mErr (F.src l) s)) * mE (512 + F.unit (mLast v s))
    have pos (a : ℕ) (e) : |0| ≤ a * mE e := abs_zero.trans_le (mul_nonneg a.cast_nonneg (mE_pos _).le)
    by_cases k4 : F.kind l = 4
    --> k4 : F.kind l = 4
    · simp only [link_absent k4, sub_self, pos]
    --> k4 : ¬F.kind l = 4
    specialize L k4
    --> L : mLinkOk v l
    have key (e : F.kind l = 2) : ideal o.run.H (v - F.blk l) = val o.run.H (v - F.blk l) := by rw [ideal, if_pos (X2.resolve_left (· e))]
    by_cases ex : mExact (F.src l)
    --> ex : mExact (F.src l)
    · simp +contextual only [link, turn, base, key, (h.before L.src).ok.ideal_eq, if_pos ex, sub_self, pos]
    --> ex : ¬mExact (F.src l)
    replace ih {c} (p) := (@ih _ L.src.lt c (h.before L.src) (L.src.job.trans_lt hv) p).1
    --> ih : ∀ {c : ℕ}, Spot (F.src l) s r c → |val o.run.H (F.src l) (mB s + r) c - ideal o.run.H (F.src l) (mB s + r) c| ≤ ↑(mErr (F.src l) s) * mE (512 + F.unit (mLast (F.src l) s))
    rw [mInherit, if_neg (not_or.2 ⟨k4, ex⟩)] at cap ⊢
    --> cap : min (mUp (mErr (F.src l) s * if F.kind l = 0 then 1 else mW (F.src l)) (F.unit (mLast (F.src l) s) + mTop (F.co l) + if F.kind l = 0 then 512 else mGrid (mSt (v - F.blk l) 0 0) + 14) (1024 + F.unit (mLast v s))) 4503599627370496 < 4503599627370496
    --> ⊢ … ≤ ↑(min (mUp (mErr (F.src l) s * if F.kind l = 0 then 1 else mW (F.src l)) (F.unit (mLast (F.src l) s) + mTop (F.co l) + if F.kind l = 0 then 512 else mGrid (mSt (v - F.blk l) 0 0) + 14) (1024 + F.unit (mLast v s))) 4503599627370496) * mE (512 + F.unit (mLast v s))
    replace cap := (min_lt_iff.1 cap).resolve_right (lt_irrefl _)
    --> cap : mUp … … (1024 + F.unit (mLast v s)) < 4503599627370496
    have up {x a u} (h : mUp x a (1024 + u) < CAP) : x * 2 ^ a / 2 ^ 1536 ≤ mUp x a (1024 + u) * mE (512 + u) := by
      grw [mUp_le h, mE]; generalize mUp _ _ _ = y; /-> y : ℕ  ⊢ ↑y * 2 ^ (1024 + u) / 2 ^ 1536 ≤ ↑y * (2 ^ (512 + u) / 2 ^ 1024) -/ exact le_of_eq (by ring)
    rw [min_eq_left cap.le, link, link, turn, turn, ← mul_sub, ← mul_sub, mul_left_comm, abs_sgn]
    --> ⊢ |mVal (F.co l) * (base (val o.run.H) v l (mB s + r) (swap (F.tw l) c) - base (ideal o.run.H) v l (mB s + r) (swap (F.tw l) c))| ≤ ↑… * mE (512 + F.unit (mLast v s))
    refine le_trans ?_ (up cap)
    --> ⊢ … ≤ ↑… * 2 ^ … / 2 ^ 1536
    obtain ⟨e, p⟩ | ⟨e, -⟩ | ⟨e, K, -, p⟩ := h.shape L p <;> branch [e]
    --> e : F.kind l = 0;  p : Spot (F.src l) s r (swap (F.tw l) c)
    --> ⊢ |mVal (F.co l) * (val o.run.H (F.src l) (mB s + r) (swap (F.tw l) c) - ideal o.run.H (F.src l) (mB s + r) (swap (F.tw l) c))| ≤ ↑(mErr (F.src l) s * 1) * 2 ^ (… + 512) / 2 ^ 1536
    · exact (abs_mul_le C (ih p)).trans_eq (by push_cast [mE]; /-> ⊢ 2 ^ (512 + mTop (F.co l)) / 2 ^ 1024 * (↑(mErr (F.src l) s) * (2 ^ (512 + F.unit (mLast (F.src l) s)) / 2 ^ 1024)) = ↑(mErr (F.src l) s) * 1 * … / 2 ^ 1536 -/ ring)
    --> e : F.kind l = 1;  a✝¹ : swap (F.tw l) c < mW (F.src l);  a✝ : s < 32 ∧ r < mLen (eRows (F.blk l)) s
    --> ⊢ |mVal (F.co l) * (∑ j ∈ range (mDim (F.src l)), eX (F.blk l) (mB s + r) j * val o.run.H (F.src l) j (swap (F.tw l) c) - ∑ j ∈ range (mDim (F.src l)), eX (F.blk l) (mB s + r) j * ideal o.run.H (F.src l) j (swap (F.tw l) c))| ≤ ↑(mErr (F.src l) s * mW (F.src l)) * 2 ^ (… + (mGrid (mSt (v - F.blk l) 0 0) + 14)) / 2 ^ 1536
    · exact (ex (X1.resolve_left (· e))).elim
    --> e : F.kind l = 2;  K : mKeyOk v (F.src l) (v - F.blk l)
    --> p : ∀ j < mW (F.src l), Spot (F.src l) s r j ∧ Spot (v - F.blk l) 0 j (swap (F.tw l) c)
    --> ⊢ |mVal (F.co l) * (∑ j ∈ range (mW (F.src l)), val o.run.H (F.src l) (mB s + r) j * val o.run.H (v - F.blk l) j (swap (F.tw l) c) - ∑ j ∈ range (mW (F.src l)), ideal o.run.H (F.src l) (mB s + r) j * ideal o.run.H (v - F.blk l) j (swap (F.tw l) c))| ≤ ↑(mErr (F.src l) s * mW (F.src l)) * 2 ^ (… + (mGrid (mSt (v - F.blk l) 0 0) + 14)) / 2 ^ 1536
    have B := h.before K.src
    --> B : o.run.Has (v - F.blk l)
    have this (j) (hj : j < mW (F.src l)) : |val o.run.H (v - F.blk l) j (swap (F.tw l) c)| ≤ 2 ^ 14 * mE (512 + mGrid (mSt (v - F.blk l) 0 0)) := by
      have e := B.live.val_eq (H := o.run.H) (p j hj).2
      --> e : val o.run.H (v - F.blk l) (mB 0 + j) (swap (F.tw l) c) = upto o.run.H (v - F.blk l) 0 j (swap (F.tw l) c) (F.words (mA (v - F.blk l) 0))
      have lt := (B.raw (n := 0) (p j hj).2 K.one.2.ge).1
      --> lt : |word o.run.H (v - F.blk l) 0 j (swap (F.tw l) c) 0| < 2 ^ F.lim (mSt (v - F.blk l) 0 0)
      rw [static.store.grid.zero, zero_add, K.one.2, upto, sum_range_one] at e
      --> e : val o.run.H (v - F.blk l) j (swap (F.tw l) c) = ↑(word o.run.H (v - F.blk l) 0 j (swap (F.tw l) c) 0) * mE (512 + mGrid (mSt (v - F.blk l) 0 0))
      rify [K.lim] at lt
      --> lt : |↑(word o.run.H (v - F.blk l) 0 j (swap (F.tw l) c) 0)| < 2 ^ 14
      exact e ▸ abs_mul_le lt.le (abs_of_pos (mE_pos _)).le
    simp only [key e, ← sum_sub_distrib, ← sub_mul]
    --> ⊢ |mVal (F.co l) * ∑ x ∈ range (mW (F.src l)), (val o.run.H (F.src l) (mB s + r) x - ideal o.run.H (F.src l) (mB s + r) x) * val o.run.H (v - F.blk l) x (swap (F.tw l) c)| ≤ …
    exact (abs_mul_le C (abs_sum_le fun j hj => abs_mul_le (ih (p j hj).1) (this j hj))).trans_eq (by push_cast [mE]; /-> ⊢ 2 ^ (512 + mTop (F.co l)) / 2 ^ 1024 * (↑(mW (F.src l)) * (↑(mErr (F.src l) s) * (2 ^ (512 + F.unit (mLast (F.src l) s)) / 2 ^ 1024) * (2 ^ 14 * (2 ^ (512 + mGrid (mSt (v - F.blk l) 0 0)) / 2 ^ 1024)))) = ↑(mErr (F.src l) s) * ↑(mW (F.src l)) * … / 2 ^ 1536 -/ ring)
  generalize ∑ t ∈ range _, mInherit v s _ _ _ = I at le key
  --> I : ℕ;  le : (mOwn (mLast v s) + I + if mExact v then 0 else mP2 (F.ga (mLast v s)) / 2) ≤ mErr v s
  --> key : |lin (val o.run.H) v (mB s + r) c - lin (ideal o.run.H) v (mB s + r) c| ≤ ↑I * mE (512 + F.unit (mLast v s))
  have pos := mE_pos (512 + F.unit (mLast v s))
  --> pos : 0 < mE (512 + F.unit (mLast v s))
  refine ⟨?_, by grw [key, ← le_of_add_le_left le]; /-> ⊢ ↑I * mE (512 + F.unit (mLast v s)) ≤ (↑(mOwn (mLast v s) + I) - ↑(mOwn (mLast v s))) * mE (512 + F.unit (mLast v s)) -/ simp⟩
  --> ⊢ |val o.run.H v (mB s + r) c - ideal o.run.H v (mB s + r) c| ≤ ↑(mErr v s) * mE (512 + F.unit (mLast v s))
  rw [h.ok.ideal_eq]; split_ifs at le ⊢ with ex
  --> ex : mExact v;  le : mOwn (mLast v s) + I + 0 ≤ mErr v s
  --> ⊢ |val o.run.H v (mB s + r) c - val o.run.H v (mB s + r) c| ≤ ↑(mErr v s) * mE (512 + F.unit (mLast v s))
  · simp [pos]
  --> ex : ¬mExact v;  le : mOwn (mLast v s) + I + mP2 (F.ga (mLast v s)) / 2 ≤ mErr v s
  --> ⊢ |val o.run.H v (mB s + r) c - lin (ideal o.run.H) v (mB s + r) c| ≤ …
  have w := (h.live.cell s p.seg).pos
  --> w : 0 < F.words (mA v s)
  have := (h.rounded hv p (Nat.sub_one_lt w.ne')).le
  --> this : |upto o.run.H v s r c (F.words (mA v s) - 1 + 1) - o.run.target v s r c 0| ≤ ↑(mOwn (mSt v s (F.words (mA v s) - 1)) + mP2 (F.ga (mSt v s (F.words (mA v s) - 1))) / 2) * mE (512 + F.unit (mSt v s (F.words (mA v s) - 1)))
  rw [Nat.sub_add_cancel w, ← h.live.val_eq p, Run.target, if_neg ex, add_zero, ← mLast] at this
  --> this : |val o.run.H v (mB s + r) c - lin (val o.run.H) v (mB s + r) c| ≤ ↑(mOwn (mLast v s) + mP2 (F.ga (mLast v s)) / 2) * mE (512 + F.unit (mLast v s))
  grw [abs_sub_le _ (lin (val o.run.H) v (mB s + r) c), this, key, ← le, ← add_mul, ← Nat.cast_add, add_right_comm]

theorem Run.Has.noisy (h : o.run.Has v) (hv : mOwner v < eNFix) (p : Spot v s r c) (ex : mExact v) :
    have N := mNormal (randint d (addr v s r c) 9223372036854775808)
    have g := mE (512 + mGrid (mLast v s))
    N ≠ 0 ∧ ∃ δ, |δ| ≤ mErr v s * mE (512 + F.unit (mLast v s)) ∧ ideal o.run.H v (mB s + r) c =
      round ((lin (ideal o.run.H) v (mB s + r) c + mVal (F.co (mLink v 0)) * mE (512 + mAmp v s) * sg N + δ) / g) * g := by
  intro N g
  --> N : ℕ;  g : ℝ
  --> ⊢ N ≠ 0 ∧ ∃ δ, |δ| ≤ ↑(mErr v s) * mE (512 + F.unit (mLast v s)) ∧ ideal o.run.H v (mB s + r) c = ↑(round ((lin (ideal o.run.H) v (mB s + r) c + mVal (F.co (mLink v 0)) * mE (512 + mAmp v s) * ↑(sg N) + δ) / g)) * g
  have w := (h.live.cell s p.seg).pos
  --> w : 0 < F.words (mA v s)
  have e : o.run.draw v s r c 0 = sg N := by simp only [draw, Ok.run, mRun.noise, loc_eq, Nat.add_sub_cancel, N]
  clear_value N
  refine ⟨by have := (h.strip p w).1 ex; rw [e, sg] at this; omega_cut, ?_⟩
  --> ⊢ ∃ δ, |δ| ≤ ↑(mErr v s) * mE (512 + F.unit (mLast v s)) ∧ ideal o.run.H v (mB s + r) c = ↑(round ((lin (ideal o.run.H) v (mB s + r) c + mVal (F.co (mLink v 0)) * mE (512 + mAmp v s) * ↑(sg N) + δ) / g)) * g
  obtain ⟨X, h1, -, h2⟩ := h.rounded hv p (Nat.sub_one_lt w.ne')
  --> X : ℤ
  --> h1 : |↑X - (o.run.target v s r c 0 - upto o.run.H v s r c (F.words (mA v s) - 1)) / mE (512 + F.unit (mSt v s (F.words (mA v s) - 1)))| ≤ ↑(mOwn (mSt v s (F.words (mA v s) - 1)))
  --> h2 : word o.run.H v s r c (F.words (mA v s) - 1) = round (↑X / 2 ^ F.ga (mSt v s (F.words (mA v s) - 1)))
  obtain ⟨z, hz⟩ : ∃ z : ℤ, upto o.run.H v s r c (F.words (mA v s) - 1) = z * g := by
    refine ⟨∑ n ∈ range (F.words (mA v s) - 1), word o.run.H v s r c n * 2 ^ (mGrid (mSt v s n) - mGrid (mLast v s)), ?_⟩
    --> ⊢ … = ↑(∑ n ∈ range (F.words (mA v s) - 1), word o.run.H v s r c n * 2 ^ (mGrid (mSt v s n) - mGrid (mLast v s))) * g
    push_cast [upto, sum_mul]
    --> ⊢ ∑ m_1 ∈ range (F.words (mA v s) - 1), ↑(word o.run.H v s r c m_1) * mE (512 + mGrid (mSt v s m_1)) = ∑ i ∈ range (F.words (mA v s) - 1), ↑(word o.run.H v s r c i) * 2 ^ (mGrid (mSt v s i) - mGrid (mLast v s)) * g
    refine sum_ext fun n hn => ?_
    --> n : ℕ;  hn : n < F.words (mA v s) - 1
    --> ⊢ ↑(word o.run.H v s r c n) * mE (512 + mGrid (mSt v s n)) = ↑(word o.run.H v s r c n) * 2 ^ (mGrid (mSt v s n) - mGrid (mLast v s)) * g
    rw [mul_assoc, mul_comm _ g, ← mE_add, add_assoc, Nat.add_sub_of_le ((((h.fix hv).err s p.seg).noise.resolve_left (· ex)).words n (by omega_cut))]
  rw [Run.target, if_pos ex, e, hz, ← mLast] at h1
  --> h1 : |↑X - (lin (val o.run.H) v (mB s + r) c + mVal (F.co (mLink v 0)) * mE (512 + mAmp v s) * ↑(sg N) - ↑z * g) / mE (512 + F.unit (mLast v s))| ≤ ↑(mOwn (mLast v s))
  refine ⟨_, (abs_add_le _ _).trans ((add_le_add (h.error hv p).2 (abs_mul_le h1 (abs_of_pos (mE_pos (512 + F.unit (mLast v s)))).le)).trans_eq (by ring)), ?_⟩
  --> ⊢ ideal o.run.H v (mB s + r) c = ↑(round ((… + (lin (val o.run.H) v (mB s + r) c - lin (ideal o.run.H) v (mB s + r) c + (↑X - (lin (val o.run.H) v (mB s + r) c + mVal (F.co (mLink v 0)) * mE (512 + mAmp v s) * ↑(sg N) - ↑z * g) / mE (512 + F.unit (mLast v s))) * mE (512 + F.unit (mLast v s)))) / g)) * g
  rw [ideal, if_pos ex, h.live.val_eq p, ← Nat.sub_add_cancel w, upto, sum_range_succ, ← upto, hz, h2, ← mLast, ← add_mul, ← Int.cast_add,
    ← round_intCast_add]
  --> ⊢ ↑(round (↑z + ↑X / 2 ^ F.ga (mLast v s))) * g = …
  refine congrArg (fun x : ℝ => round x * g) ?_
  --> ⊢ ↑z + ↑X / 2 ^ F.ga (mLast v s) = … / g
  simp only [g, mGrid, ← add_assoc, mE_add (b := F.ga _)]
  --> ⊢ ↑z + ↑X / 2 ^ F.ga (mLast v s) = (… + (lin (val o.run.H) v (mB s + r) c - lin (ideal o.run.H) v (mB s + r) c) + (↑X - (… - ↑z * (mE (512 + F.unit (mLast v s)) * 2 ^ F.ga (mLast v s))) / mE (512 + F.unit (mLast v s))) * mE (512 + F.unit (mLast v s))) / (mE (512 + F.unit (mLast v s)) * 2 ^ F.ga (mLast v s))
  field [(mE_pos _).ne']

theorem Run.Has.square (h : o.run.Has v) (hv : mOwner v < eNFix) :
    ∑ i ∈ range (mDim v), ∑ c ∈ range (mW v), ideal o.run.H v i c ^ 2 ≤ 1025 / 1024 * ∑ s ∈ range (mSegs v), mRun.square o.run.H v s := by
  rw [h.live.parts.sum, mul_sum]
  --> ⊢ ∑ s ∈ range (mSegs v), ∑ j ∈ range (F.len (mA v s)), ∑ c ∈ range (mW v), ideal o.run.H v (mB s + j) c ^ 2 ≤ ∑ i ∈ range (mSegs v), 1025 / 1024 * mRun.square o.run.H v i
  refine sum_le fun s hs => ?_
  --> s : ℕ;  hs : s < mSegs v  ⊢ … ≤ 1025 / 1024 * mRun.square o.run.H v s
  have const (n : ℕ) (x : ℝ) : (1024 * n : ℕ) * x = ∑ _ ∈ range n, 1024 * x := by simp; /-> ⊢ 1024 * ↑n * x = ↑n * (1024 * x) -/ ring
  --> const : ∀ (n : ℕ) (x : ℝ), ↑(1024 * n) * x = ∑ x_1 ∈ range n, 1024 * x
  rw [mRun.square, const, ← sum_add_distrib, mul_sum, (h.live.cell s hs).width, mul_comm, sum_blocks]
  --> ⊢ … ≤ ∑ s_1 ∈ range (F.len (mA v s)), ∑ j ∈ range (mW v), 1025 / 1024 * ((∑ n ∈ range (F.words (mA v s)), (↑(o.run.H (mPlace (mA v s) n + (mW v * s_1 + j))) - 9223372036854775808) * mRun.square.unit v s n) ^ 2 + 1024 * (↑(mErr v s) * mE (512 + F.unit (mLast v s))) ^ 2)
  refine sum_le fun r hr => sum_le fun c hc => ?_
  --> r : ℕ;  hr : r < F.len (mA v s);  c : ℕ;  hc : c < mW v
  --> ⊢ ideal o.run.H v (mB s + r) c ^ 2 ≤ 1025 / 1024 * ((∑ n ∈ range (F.words (mA v s)), (↑(o.run.H (mPlace (mA v s) n + (mW v * r + c))) - 9223372036854775808) * mRun.square.unit v s n) ^ 2 + …)
  have := (h.error hv ⟨hs, hr, hc⟩).1
  --> this : |val o.run.H v (mB s + r) c - ideal o.run.H v (mB s + r) c| ≤ ↑(mErr v s) * mE (512 + F.unit (mLast v s))
  rw [h.live.val_eq ⟨hs, hr, hc⟩] at this
  --> this : |upto o.run.H v s r c (F.words (mA v s)) - ideal o.run.H v (mB s + r) c| ≤ …
  have key {x y e : ℝ} (h : |x - y| ≤ e) : y ^ 2 ≤ 1025 / 1024 * (x ^ 2 + 1024 * e ^ 2) := by
    grw [← h, sq_abs]; /-> ⊢ y ^ 2 ≤ 1025 / 1024 * (x ^ 2 + 1024 * (x - y) ^ 2) -/ linarith only [sq_nonneg (1025 * x - 1024 * y)]
  rw [mul_comm (mW v)]
  --> ⊢ ideal o.run.H v (mB s + r) c ^ 2 ≤ 1025 / 1024 * ((∑ n ∈ range (F.words (mA v s)), (↑(o.run.H (mPlace (mA v s) n + (r * mW v + c))) - 9223372036854775808) * mRun.square.unit v s n) ^ 2 + …)
  simpa only [upto, word, sg, loc, mRun.square.unit, Int.reducePow, Int.cast_sub, Int.cast_natCast, Int.cast_ofNat] using key this

end
end Poly.Machine
end

section -- Rand.Bell
/-! The normal law, χ² and Hoeffding's lemma from first principles. Mathlib's versions take minutes to replay. -/

namespace Poly.Machine
open Finset MeasureTheory Real
open Function (update)
noncomputable section

variable {f F : ℝ → ℝ} {g : ℝ → ENNReal} {a b c s x : ℝ}

theorem lintegral_ftc (hf : Continuous f) (h : ∀ x, HasDerivAt F (f x) x) (lt : a < b) (p : ∀ x ≤ b, 0 ≤ f x) :
    ∫⁻ x in .Icc a b, .ofReal (f x) = .ofReal (F b - F a) := by
  replace h (x) := (hf.integral_hasStrictDerivAt a x).hasDerivAt.sub (h x)
  --> h : ∀ (x : ℝ), HasDerivAt ((fun u => ∫ (x : ℝ) in a..u, f x) - F) (f x - f x) x
  obtain ⟨_, -, e⟩ := exists_hasDerivAt_eq_slope _ _ lt (fun x _ => (h x).continuousAt.continuousWithinAt) fun x _ => h x
  --> e : f w✝ - f w✝ = (((fun u => ∫ (x : ℝ) in a..u, f x) - F) b - ((fun u => ∫ (x : ℝ) in a..u, f x) - F) a) / (b - a)
  rw [← ofReal_integral_eq_lintegral_ofReal hf.integrableOn_Icc (ae_restrict_of_forall_mem measurableSet_Icc (p · ·.2)), integral_Icc_eq_integral_Ioc]
  --> ⊢ ENNReal.ofReal (∫ (t : ℝ) in Set.Ioc a b, f t ∂volume) = ENNReal.ofReal (F b - F a)
  exact congrArg _ (by simpa [sub_eq_zero, lt.ne', intervalIntegral.integral_of_le lt.le, sub_add] using e.symm)

theorem lintegral_exp_neg (a) : ∫⁻ x in .Ici a, .ofReal (exp (-x)) = .ofReal (exp (-a)) := by
  refine (aecover_Iic Filter.tendsto_id).lintegral_eq_of_tendsto _ (by fun_prop) ((ENNReal.tendsto_ofReal
    (by simpa using tendsto_exp_neg_atTop_nhds_zero.neg.add_const (exp (-a)))).congr' ((Filter.eventually_gt_atTop a).mono fun b lt => ?_))
  --> b : ℝ;  lt : a < b
  --> ⊢ ENNReal.ofReal (-rexp (-b) + rexp (-a)) = (fun i => ∫⁻ (x : ℝ) in Set.Iic (id i), ENNReal.ofReal (rexp (-x)) ∂volume.restrict (Set.Ici a)) b
  simpa [Set.Iic_inter_Ici] using (lintegral_ftc (by fun_prop) (fun x => (hasDerivAt_neg x).exp.neg) lt (by simp [exp_nonneg])).symm

theorem area_disc (h : 0 ≤ a) : ∫ x in -a..a, 2 * √(a ^ 2 - x ^ 2) = π * a ^ 2 := by
  have e (c) (x : ℝ) := (((Complex.hasDerivAt_exp _).comp (x : ℂ) (hasDerivAt_mul_const Complex.I)).const_mul c).real_of_complex
  --> e : ∀ (c : ℂ) (x : ℝ), HasDerivAt (fun x => (c * (Complex.exp ∘ fun x => x * Complex.I) ↑x).re) (c * (Complex.exp (↑x * Complex.I) * Complex.I)).re x
  have C (x) : HasDerivAt cos (-sin x) x := by simpa using e 1 x
  have S (x) : HasDerivAt sin (cos x) x := by simpa using e (-.I) x
  have D (x) := ((Continuous.integral_hasStrictDerivAt (f := fun x => 2 * √(a ^ 2 - x ^ 2)) (by fun_prop) (-a) _).hasDerivAt.comp x
    ((C x).const_mul a)).add (((hasDerivAt_id' x).sub ((S x).mul (C x))).mul_const (a ^ 2))
  --> D : ∀ (x : ℝ), HasDerivAt (((fun u => ∫ (x : ℝ) in -a..u, 2 * √(a ^ 2 - x ^ 2)) ∘ fun y => a * cos y) + fun y => ((fun x => x) - sin * cos) y * a ^ 2) (2 * √(a ^ 2 - (a * cos x) ^ 2) * (a * -sin x) + (1 - (cos x * cos x + sin x * -sin x)) * a ^ 2) x
  obtain ⟨x, hx, e⟩ := exists_hasDerivAt_eq_slope _ _ pi_pos (fun x _ => (D x).continuousAt.continuousWithinAt) fun x _ => D x
  --> x : ℝ;  hx : x ∈ Set.Ioo 0 π
  --> e : 2 * √(a ^ 2 - (a * cos x) ^ 2) * (a * -sin x) + (1 - (cos x * cos x + sin x * -sin x)) * a ^ 2 = ((((fun u => ∫ (x : ℝ) in -a..u, 2 * √(a ^ 2 - x ^ 2)) ∘ fun y => a * cos y) + fun y => ((fun x => x) - sin * cos) y * a ^ 2) π - (((fun u => ∫ (x : ℝ) in -a..u, 2 * √(a ^ 2 - x ^ 2)) ∘ fun y => a * cos y) + fun y => ((fun x => x) - sin * cos) y * a ^ 2) 0) / (π - 0)
  simp [mul_pow, ← mul_one_sub, h, ← sin_eq_sqrt_one_sub_cos_sq hx.1.le hx.2.le, eq_div_iff, -intervalIntegral.integral_const_mul] at e
  --> e : (-(2 * (a * sin x) * (a * sin x)) + (1 - (cos x * cos x + -(sin x * sin x))) * a ^ 2) * π = π * a ^ 2 - ∫ (x : ℝ) in -a..a, 2 * √(a ^ 2 - x ^ 2)
  linear_combination e + π * a ^ 2 * sin_sq_add_cos_sq x

theorem map_radius : (volume.prod volume).map (fun p : ℝ × ℝ => p.1 ^ 2 / 2 + p.2 ^ 2 / 2) = ENNReal.ofReal (2 * π) • volume.restrict (.Ici 0) := by
  have key {μ ν : Measure ℝ} (h : ∀ a, μ (.Iic a) = .ofReal (2 * π * a)) (k : ∀ a, ν (.Iic a) = .ofReal (2 * π * a)) : μ = ν := by
    apply μ.ext_of_Ioc' <;> intro a b lt <;> simp [← Set.Iic_sdiff_Iic, measure_sdiff, h, k, lt.le]
  refine key (fun a => ?_) (by simp [Set.Iic_inter_Ici, ENNReal.ofReal_mul two_pi_pos.le])
  --> a : ℝ  ⊢ (Measure.map … (volume.prod volume)) (Set.Iic a) = ENNReal.ofReal (2 * π * a)
  have e : √(2 * a) ^ 2 = max (2 * a) 0 := sq_sqrt'
  rw [Measure.map_apply (by fun_prop) measurableSet_Iic, Measure.prod_apply (measurableSet_Iic.preimage (by fun_prop))]
  --> ⊢ ∫⁻ (x : ℝ), volume (Prod.mk x ⁻¹' … ⁻¹' Set.Iic a) = ENNReal.ofReal (2 * π * a)
  by_cases! h : a < 0
  --> h : a < 0
  · have this (x y : ℝ) := (h.trans_le (c := x ^ 2 / 2 + y ^ 2 / 2) (by positivity)).not_ge
    --> this : ∀ (x y : ℝ), ¬x ^ 2 / 2 + y ^ 2 / 2 ≤ a
    simp [Set.preimage, this, mul_nonpos_of_nonneg_of_nonpos two_pi_pos.le h.le]
  --> h : 0 ≤ a
  obtain ⟨r, hr, rfl⟩ : ∃ r ≥ 0, r ^ 2 / 2 = a := ⟨_, sqrt_nonneg _, by rw [e]; /-> ⊢ max (2 * a) 0 / 2 = a -/ simp [h]⟩
  --> ⊢ ∫⁻ (x : ℝ), volume (Prod.mk x ⁻¹' … ⁻¹' Set.Iic (r ^ 2 / 2)) = ENNReal.ofReal (2 * π * (r ^ 2 / 2))
  rw [show 2 * π * _ = π * r ^ 2 by ring, ← area_disc hr, intervalIntegral.integral_of_le (by simpa), ofReal_integral_eq_lintegral_ofReal
    (Continuous.integrableOn_Ioc (by fun_prop)) (.of_forall (by simp)), setLIntegral_eq_of_support_subset fun x k => ?_]
  --> ⊢ … = ∫⁻ (x : ℝ), ENNReal.ofReal (2 * √(r ^ 2 - x ^ 2)) ∂volume
  · refine lintegral_congr fun x => ?_
    --> x : ℝ
    --> ⊢ volume (Prod.mk x ⁻¹' (fun p => p.1 ^ 2 / 2 + p.2 ^ 2 / 2) ⁻¹' Set.Iic (r ^ 2 / 2)) = ENNReal.ofReal (2 * √(r ^ 2 - x ^ 2))
    rw [two_mul, ← sub_neg_eq_add]
    --> ⊢ … = ENNReal.ofReal (√(r ^ 2 - x ^ 2) - -√(r ^ 2 - x ^ 2))
    refine le_antisymm ((measure_mono fun y (k : x ^ 2 / 2 + y ^ 2 / 2 ≤ _) => abs_le.1 (abs_le_sqrt (by linarith))).trans volume_Icc.le)
      (volume_Ioo.ge.trans (measure_mono fun y k => by simp only [Set.mem_preimage, Set.mem_Iic]; /-> y : ℝ;  k : y ∈ Set.Ioo (-√(r ^ 2 - x ^ 2)) √(r ^ 2 - x ^ 2)  ⊢ x ^ 2 / 2 + y ^ 2 / 2 ≤ r ^ 2 / 2 -/ linarith [sq_lt.2 k]))
  --> x : ℝ;  k : x ∈ Function.support fun x => ENNReal.ofReal (2 * √(r ^ 2 - x ^ 2))  ⊢ x ∈ Set.Ioc (-r) r
  · exact Set.Ioo_subset_Ioc_self (abs_lt_of_sq_lt_sq' (by simpa using k) hr)

def bell (x : ℝ) : ℝ := exp (-x ^ 2 / 2) / √(2 * π)

theorem bell_pos (x) : 0 < bell x := by unfold bell; positivity

@[fun_prop] theorem bell_cont : Continuous bell := by unfold bell; fun_prop

def normal : Measure ℝ := volume.withDensity fun x => .ofReal (bell x)

theorem lintegral_normal {g : ℝ → ℝ → ENNReal} : ∫⁻ x, ∫⁻ y, g x y ∂normal ∂normal = ∫⁻ x, ∫⁻ y, .ofReal (exp (-(x ^ 2 / 2 + y ^ 2 / 2)) / (2 * π)) * g x y := by
  simp (disch := simp) only [normal, lintegral_withDensity_eq_lintegral_mul_non_measurable _ bell_cont.measurable.ennreal_ofReal, Pi.mul_apply,
    ← lintegral_const_mul' _ _ ENNReal.ofReal_ne_top, ← mul_assoc, ← ENNReal.ofReal_mul (bell_pos _).le]
  --> ⊢ ∫⁻ (a : ℝ), ∫⁻ (a_1 : ℝ), ENNReal.ofReal (bell a * bell a_1) * g a a_1 ∂volume ∂volume = …
  simp only [bell, div_mul_div_comm, mul_self_sqrt two_pi_pos.le, neg_add, exp_add, neg_div]

theorem lintegral_radial (h : Measurable g) : ∫⁻ x, ∫⁻ y, g (x ^ 2 / 2 + y ^ 2 / 2) ∂normal ∂normal = ∫⁻ u in .Ici 0, .ofReal (exp (-u)) * g u := by
  have := congr(∫⁻ u, .ofReal (exp (-u) / (2 * π)) * g u ∂$map_radius)
  --> this : ∫⁻ (u : ℝ), ENNReal.ofReal (rexp (-u) / (2 * π)) * g u ∂Measure.map (fun p => p.1 ^ 2 / 2 + p.2 ^ 2 / 2) (volume.prod volume) = ∫⁻ (u : ℝ), ENNReal.ofReal (rexp (-u) / (2 * π)) * g u ∂ENNReal.ofReal (2 * π) • volume.restrict (Set.Ici 0)
  rw [lintegral_map (by fun_prop) (by fun_prop), lintegral_prod _ (by fun_prop)] at this
  --> this : ∫⁻ (x : ℝ) (y : ℝ), ENNReal.ofReal (rexp (-((x, y).1 ^ 2 / 2 + (x, y).2 ^ 2 / 2)) / (2 * π)) * g ((x, y).1 ^ 2 / 2 + (x, y).2 ^ 2 / 2) = …
  rw [lintegral_normal, this, lintegral_smul_measure, smul_eq_mul, ← lintegral_const_mul' _ _ ENNReal.ofReal_ne_top]
  --> ⊢ ∫⁻ (a : ℝ) in Set.Ici 0, ENNReal.ofReal (2 * π) * (ENNReal.ofReal (rexp (-a) / (2 * π)) * g a) = …
  simp only [← mul_assoc, ← ENNReal.ofReal_mul two_pi_pos.le, mul_div_cancel₀ _ two_pi_pos.ne']

instance normal_prob : IsProbabilityMeasure normal := ⟨(ENNReal.pow_right_strictMono two_ne_zero).injective (by simpa [lintegral_exp_neg, sq] using lintegral_radial measurable_one)⟩

theorem lintegral_affine (h : c ≠ 0) (g : ℝ → ENNReal) (b) : ∫⁻ x, g (c * x + b) = .ofReal |c⁻¹| * ∫⁻ x, g x := by
  rw [← lintegral_add_right_eq_self g b, ← smul_eq_mul, ← lintegral_smul_measure, ← map_volume_mul_left h, (measurableEmbedding_mulLeft₀ h).lintegral_map]

theorem lintegral_reflect {g : ℝ → ℝ → ENNReal} (m : Measurable g.uncurry) (h : c ≠ 0) (e : c ^ 2 + s ^ 2 = 1) :
    ∫⁻ x, ∫⁻ y, g (c * y - s * x) (c * x + s * y) ∂normal ∂normal = ∫⁻ x, ∫⁻ y, g x y ∂normal ∂normal := by
  let G (x y) := .ofReal (exp (-(x ^ 2 / 2 + y ^ 2 / 2)) / (2 * π)) * g x y
  let H (x y) := G y (c⁻¹ * x + s * y / c)
  rw [lintegral_normal, lintegral_normal]
  --> ⊢ ∫⁻ (x : ℝ) (y : ℝ), ENNReal.ofReal (rexp (-(x ^ 2 / 2 + y ^ 2 / 2)) / (2 * π)) * g (c * y - s * x) (c * x + s * y) = ∫⁻ (x : ℝ) (y : ℝ), ENNReal.ofReal (rexp (-(x ^ 2 / 2 + y ^ 2 / 2)) / (2 * π)) * g x y
  trans ∫⁻ x, ∫⁻ y, H x (c * y + -(s * x))
  --> ⊢ … = ∫⁻ (x : ℝ) (y : ℝ), H x (c * y + -(s * x))
  · unfold H G; /-> ⊢ … = ∫⁻ (x : ℝ) (y : ℝ), ENNReal.ofReal (rexp (-((c * y + -(s * x)) ^ 2 / 2 + (c⁻¹ * x + s * (c * y + -(s * x)) / c) ^ 2 / 2)) / (2 * π)) * g (c * y + -(s * x)) (c⁻¹ * x + s * (c * y + -(s * x)) / c) -/ congr! 6 <;> grind
  --> ⊢ ∫⁻ (x : ℝ) (y : ℝ), H x (c * y + -(s * x)) = …
  simp only [lintegral_affine h (H _), ← lintegral_const_mul' _ _ ENNReal.ofReal_ne_top]
  --> ⊢ ∫⁻ (x : ℝ) (a : ℝ), ENNReal.ofReal |c⁻¹| * H x a = …
  rw [lintegral_lintegral_swap (by unfold H G; /-> ⊢ AEMeasurable (Function.uncurry fun x a => ENNReal.ofReal |c⁻¹| * (ENNReal.ofReal (rexp (-(a ^ 2 / 2 + (c⁻¹ * x + s * a / c) ^ 2 / 2)) / (2 * π)) * g a (c⁻¹ * x + s * a / c))) (volume.prod volume) -/ fun_prop)]
  --> ⊢ ∫⁻ (y : ℝ) (x : ℝ), ENNReal.ofReal |c⁻¹| * H x y = …
  refine lintegral_congr fun y => ?_
  --> y : ℝ
  --> ⊢ ∫⁻ (x : ℝ), ENNReal.ofReal |c⁻¹| * H x y = ∫⁻ (y_1 : ℝ), ENNReal.ofReal (rexp (-(y ^ 2 / 2 + y_1 ^ 2 / 2)) / (2 * π)) * g y y_1
  rw [lintegral_const_mul' _ _ ENNReal.ofReal_ne_top, lintegral_affine (inv_ne_zero h) (G y), ← mul_assoc, ← ENNReal.ofReal_mul (abs_nonneg _)]
  --> ⊢ ENNReal.ofReal (|c⁻¹| * |c⁻¹⁻¹|) * ∫⁻ (x : ℝ), G y x = …
  simp [h, G]

def poisson (n : ℕ) (x : ℝ) : ℝ := exp (-x) * ∑ i ∈ range n, x ^ i / i.factorial

/-- The chance that χ² / 2 is at least `x`. -/
def chi : ℕ → ℝ → ENNReal
  | 0, x => if x ≤ 0 then 1 else 0
  | n + 1, x => ∫⁻ y, chi n (x - y ^ 2 / 2) ∂normal

theorem chi_eq (n x) : chi (2 * n) x = if x ≤ 0 then 1 else .ofReal (poisson n x) := by
  induction n generalizing x with
  --> ⊢ chi (2 * 0) x = if x ≤ 0 then 1 else ENNReal.ofReal (poisson 0 x)
  | zero => simp [chi, poisson]
  | succ n ih => ?_
  --> ih : ∀ (x : ℝ), chi (2 * n) x = if x ≤ 0 then 1 else ENNReal.ofReal (poisson n x)
  --> ⊢ chi (2 * (n + 1)) x = if x ≤ 0 then 1 else ENNReal.ofReal (poisson (n + 1) x)
  simp only [Nat.mul_succ, chi, ih, sub_sub, poisson]
  --> ⊢ ∫⁻ (y : ℝ), ∫⁻ (y_1 : ℝ), if x - (y ^ 2 / 2 + y_1 ^ 2 / 2) ≤ 0 then 1 else ENNReal.ofReal (rexp (-(x - (y ^ 2 / 2 + y_1 ^ 2 / 2))) * ∑ i ∈ range n, (x - (y ^ 2 / 2 + y_1 ^ 2 / 2)) ^ i / ↑i.factorial) ∂normal ∂normal = if x ≤ 0 then 1 else ENNReal.ofReal (rexp (-x) * ∑ i ∈ range (n + 1), x ^ i / ↑i.factorial)
  rw [lintegral_radial (g := fun u => if x - u ≤ 0 then 1 else .ofReal (exp (-(x - u)) * ∑ i ∈ range n, (x - u) ^ i / i.factorial))
    (.ite (measurableSet_le (by fun_prop) (by simp)) (by simp) (by fun_prop))]
  --> ⊢ (∫⁻ (u : ℝ) in Set.Ici 0, ENNReal.ofReal (rexp (-u)) * if x - u ≤ 0 then 1 else ENNReal.ofReal (rexp (-(x - u)) * ∑ i ∈ range n, (x - u) ^ i / ↑i.factorial)) = …
  split_ifs with h
  --> h : x ≤ 0
  --> ⊢ (∫⁻ (u : ℝ) in Set.Ici 0, ENNReal.ofReal (rexp (-u)) * if x - u ≤ 0 then 1 else ENNReal.ofReal (rexp (-(x - u)) * ∑ i ∈ range n, (x - u) ^ i / ↑i.factorial)) = 1
  · rw [setLIntegral_congr_fun measurableSet_Ici fun u k => by rw [if_pos (sub_nonpos.2 (h.trans k))]]; /-> ⊢ ∫⁻ (x : ℝ) in Set.Ici 0, ENNReal.ofReal (rexp (-x)) * 1 = 1 -/ simp [lintegral_exp_neg]
  --> h : ¬x ≤ 0
  --> ⊢ (∫⁻ (u : ℝ) in Set.Ici 0, ENNReal.ofReal (rexp (-u)) * if x - u ≤ 0 then 1 else ENNReal.ofReal (rexp (-(x - u)) * ∑ i ∈ range n, (x - u) ^ i / ↑i.factorial)) = ENNReal.ofReal (rexp (-x) * ∑ i ∈ range (n + 1), x ^ i / ↑i.factorial)
  rw [not_le] at h
  --> h : 0 < x
  rw [← Set.Ico_union_Ici_eq_Ici h.le, lintegral_union measurableSet_Ici (Set.disjoint_left.2 fun _ k => k.2.not_ge),
    setLIntegral_congr_fun measurableSet_Ici fun u k => by rw [if_pos (sub_nonpos.2 k), mul_one], lintegral_exp_neg,
    setLIntegral_congr_fun measurableSet_Ico fun u k => by
      --> u : ℝ;  k : u ∈ Set.Ico 0 x  ⊢ (ENNReal.ofReal (rexp (-u)) * …) = ?m.319 u
      rw [if_neg (sub_pos.2 k.2).not_ge, ← ENNReal.ofReal_mul (exp_nonneg _), ← mul_assoc, ← exp_add, ← neg_add, add_sub_cancel],
    restrict_Ico_eq_restrict_Icc, lintegral_ftc (by fun_prop) (fun u => .const_mul _ (.fun_sum fun i _ =>
      ((((hasDerivAt_id' u).const_sub x).fun_pow (i + 1)).div_const ((i + 1).factorial : ℝ)).fun_neg.congr_deriv (by push_cast [Nat.factorial_succ]; field))) h
      fun u k => by have := sub_nonneg.2 k; positivity, ← ENNReal.ofReal_add (by simp; positivity) (exp_nonneg _)]
  --> ⊢ ENNReal.ofReal (rexp (-x) * ∑ i ∈ range n, -((x - x) ^ (i + 1) / ↑(i + 1).factorial) - rexp (-x) * ∑ i ∈ range n, -((x - 0) ^ (i + 1) / ↑(i + 1).factorial) + rexp (-x)) = …
  simp [sum_range_succ', mul_add]

variable {ι : Type} [Fintype ι] [DecidableEq ι]

abbrev normals : Measure (ι → ℝ) := .pi fun _ => normal

theorem exists_rotation (u : ι → ℝ) (j) (S : Finset ι) :
    ∃ R, MeasurePreserving R normals normals ∧ (∀ u v, R u ⬝ᵥ R v = u ⬝ᵥ v) ∧ ∀ i ∈ S, i ≠ j → R u i = 0 := by
  induction S using Finset.induction with
  --> ⊢ ∃ R, MeasurePreserving R normals normals ∧ (∀ (u v : ι → ℝ), R u ⬝ᵥ R v = u ⬝ᵥ v) ∧ ∀ i ∈ ∅, i ≠ j → R u i = 0
  | empty => exact ⟨id, .id _, by simp⟩
  | insert i S hi ih => ?_
  --> i : ι;  hi : i ∉ S
  --> ih : ∃ R, MeasurePreserving R normals normals ∧ (∀ (u v : ι → ℝ), R u ⬝ᵥ R v = u ⬝ᵥ v) ∧ ∀ i ∈ S, i ≠ j → R u i = 0
  --> ⊢ ∃ R, MeasurePreserving R normals normals ∧ … ∧ ∀ i_1 ∈ insert i S, i_1 ≠ j → R u i_1 = 0
  obtain ⟨R, m, dot, z⟩ := ih
  --> R : (ι → ℝ) → ι → ℝ;  m : MeasurePreserving R normals normals
  --> dot : ∀ (u v : ι → ℝ), R u ⬝ᵥ R v = u ⬝ᵥ v;  z : ∀ i ∈ S, i ≠ j → R u i = 0
  by_cases! h : i ≠ j → R u i = 0; /-> h : i ≠ j → R u i = 0 -/ · exact ⟨R, m, dot, (forall_mem_insert ..).2 ⟨h, z⟩⟩
  --> h : i ≠ j ∧ R u i ≠ 0
  obtain ⟨ne, h⟩ := h
  --> ne : i ≠ j;  h : R u i ≠ 0
  obtain ⟨c, s, hc, e, k⟩ : ∃ c s, c ≠ 0 ∧ c ^ 2 + s ^ 2 = 1 ∧ c * R u j - s * R u i = 0 :=
    have p : 0 < R u i ^ 2 + R u j ^ 2 := by positivity
    ⟨R u i / _, R u j / _, div_ne_zero h (sqrt_ne_zero'.2 p), by rw [div_pow, div_pow, ← add_div, sq_sqrt p.le, div_self p.ne'], by ring⟩
  let T (v : ι → ℝ) := update (update v i (c * v j - s * v i)) j (c * v i + s * v j)
  have hT : Measurable T := by fun_prop
  refine ⟨T ∘ R, .comp ⟨hT, Measure.ext_of_lintegral _ fun f hf => ?_⟩ m, fun u v => ?_, fun l hl n => ?_⟩
  --> f : (ι → ℝ) → ENNReal;  hf : Measurable f
  --> ⊢ ∫⁻ (a : ι → ℝ), f a ∂Measure.map T normals = ∫⁻ (a : ι → ℝ), f a ∂normals
  · rw [lintegral_map hf hT]
    --> ⊢ ∫⁻ (a : ι → ℝ), f (T a) ∂normals = ∫⁻ (a : ι → ℝ), f a ∂normals
    refine lintegral_eq_of_lmarginal_eq {i, j} (hf.comp hT) hf (funext fun v => ?_)
    --> v : ι → ℝ  ⊢ (∫⋯∫⁻_{i, j}, fun a => f (T a) ∂fun x => normal) v = (∫⋯∫⁻_{i, j}, f ∂fun x => normal) v
    simp only [lmarginal_insert _ hf (notMem_singleton.2 ne), lmarginal_insert _ (hf.fun_comp hT) (notMem_singleton.2 ne), lmarginal_singleton]
    --> ⊢ ∫⁻ (xᵢ : ℝ), ∫⁻ (xᵢ_1 : ℝ), f (T (update (update v i xᵢ) j xᵢ_1)) ∂normal ∂normal = ∫⁻ (xᵢ : ℝ), ∫⁻ (xᵢ_1 : ℝ), f (update (update v i xᵢ) j xᵢ_1) ∂normal ∂normal
    refine .trans ?_ (lintegral_reflect (by fun_prop) hc e)
    --> ⊢ … = ∫⁻ (x : ℝ), ∫⁻ (y : ℝ), f (update (update v i (c * y - s * x)) j (c * x + s * y)) ∂normal ∂normal
    simp [T, ne, Function.update_comm ne.symm]
  --> z : ∀ i ∈ S, i ≠ j → R u✝ i = 0;  h : R u✝ i ≠ 0;  k : c * R u✝ j - s * R u✝ i = 0;  v : ι → ℝ
  --> ⊢ (T ∘ R) u ⬝ᵥ (T ∘ R) v = u ⬝ᵥ v
  · rw [← dot u, ← sub_eq_zero, dotProduct, dotProduct, ← sum_sub_distrib, Fintype.sum_eq_add i j ne (by simp +contextual [T])]
    --> ⊢ (T ∘ R) u i * (T ∘ R) v i - R u i * R v i + ((T ∘ R) u j * (T ∘ R) v j - R u j * R v j) = 0
    simp [T, ne]; /-> ⊢ (c * R u j - s * R u i) * (c * R v j - s * R v i) - R u i * R v i + ((c * R u i + s * R u j) * (c * R v i + s * R v j) - R u j * R v j) = 0 -/ linear_combination (R u i * R v i + R u j * R v j) * e
  --> l : ι;  hl : l ∈ insert i S;  n : l ≠ j  ⊢ (T ∘ R) u l = 0
  · obtain rfl | hl := mem_insert.1 hl
    --> hi : l ∉ S;  ne : l ≠ j;  h : R u l ≠ 0;  k : c * R u j - s * R u l = 0;  hl : l ∈ insert l S
    exacts [by simpa [T, n], by simp [T, n, ne_of_mem_of_not_mem hl hi, z l hl]]

theorem normals_chi {n} {β : ℕ → ι → ℝ} (h : ∀ c < n, β c ⬝ᵥ β c = 1 ∧ ∀ b < c, β b ⬝ᵥ β c = 0) :
    normals {v | x ≤ ∑ c ∈ range n, (β c ⬝ᵥ v) ^ 2 / 2} = chi n x := by
  induction n generalizing x β with
  --> h : ∀ c < 0, β c ⬝ᵥ β c = 1 ∧ ∀ b < c, β b ⬝ᵥ β c = 0
  --> ⊢ normals {v | x ≤ ∑ c ∈ range 0, (β c ⬝ᵥ v) ^ 2 / 2} = chi 0 x
  | zero => by_cases k : x ≤ 0 <;> simp [chi, k]
  | succ n ih => ?_
  --> ih : ∀ {x : ℝ} {β : ℕ → ι → ℝ}, (∀ c < n, β c ⬝ᵥ β c = 1 ∧ ∀ b < c, β b ⬝ᵥ β c = 0) → normals {v | x ≤ ∑ c ∈ range n, (β c ⬝ᵥ v) ^ 2 / 2} = chi n x
  --> h : ∀ c < n + 1, β c ⬝ᵥ β c = 1 ∧ ∀ b < c, β b ⬝ᵥ β c = 0
  --> ⊢ normals {v | x ≤ ∑ c ∈ range (n + 1), (β c ⬝ᵥ v) ^ 2 / 2} = chi (n + 1) x
  obtain ⟨h, h1, h2⟩ := Nat.forall_lt_succ_right.1 h
  --> h : ∀ m < n, β m ⬝ᵥ β m = 1 ∧ ∀ b < m, β b ⬝ᵥ β m = 0;  h1 : β n ⬝ᵥ β n = 1
  --> h2 : ∀ b < n, β b ⬝ᵥ β n = 0
  obtain ⟨j, -⟩ := nonempty_of_sum_ne_zero (ne_zero_of_eq_one h1)
  --> j : ι
  obtain ⟨R, m, dot, z⟩ := exists_rotation (β n) j univ
  --> R : (ι → ℝ) → ι → ℝ;  m : MeasurePreserving R normals normals
  --> dot : ∀ (u v : ι → ℝ), R u ⬝ᵥ R v = u ⬝ᵥ v;  z : ∀ i ∈ univ, i ≠ j → R (β n) i = 0
  obtain ⟨s, e⟩ : ∃ s, R (β n) = Pi.single j s := ⟨_, Function.eq_update_iff.2 ⟨rfl, by simpa using z⟩⟩
  have M : MeasurableSet {v | x ≤ ∑ c ∈ range (n + 1), (R (β c) ⬝ᵥ v) ^ 2 / 2} := measurableSet_le (by simp) (by unfold dotProduct; /-> ⊢ Measurable fun v => ∑ c ∈ range (n + 1), (∑ i, R (β c) i * v i) ^ 2 / 2 -/ fun_prop)
  simp only [← dot (β _)] at h h1 h2 ⊢
  --> h : ∀ m < n, R (β m) ⬝ᵥ R (β m) = 1 ∧ ∀ b < m, R (β b) ⬝ᵥ R (β m) = 0;  h1 : R (β n) ⬝ᵥ R (β n) = 1
  --> h2 : ∀ b < n, R (β b) ⬝ᵥ R (β n) = 0
  --> ⊢ normals {v | x ≤ ∑ x ∈ range (n + 1), (R (β x) ⬝ᵥ R v) ^ 2 / 2} = chi (n + 1) x
  refine (m.measure_preimage M.nullMeasurableSet).trans ?_
  --> ⊢ normals {v | x ≤ ∑ c ∈ range (n + 1), (R (β c) ⬝ᵥ v) ^ 2 / 2} = chi (n + 1) x
  have hf := measurable_one.indicator (β := ENNReal) M
  --> hf : Measurable ({v | x ≤ ∑ c ∈ range (n + 1), (R (β c) ⬝ᵥ v) ^ 2 / 2}.indicator 1)
  rw [← lintegral_indicator_one M]
  --> ⊢ ∫⁻ (a : ι → ℝ), {v | x ≤ ∑ c ∈ range (n + 1), (R (β c) ⬝ᵥ v) ^ 2 / 2}.indicator 1 a ∂normals = chi (n + 1) x
  generalize k : Set.indicator _ (1 : (ι → ℝ) → ENNReal) = f at hf
  --> f : (ι → ℝ) → ENNReal;  k : {v | x ≤ ∑ c ∈ range (n + 1), (R (β c) ⬝ᵥ v) ^ 2 / 2}.indicator 1 = f
  --> hf : Measurable f  ⊢ ∫⁻ (a : ι → ℝ), f a ∂normals = chi (n + 1) x
  rw [lintegral_eq_of_lmarginal_eq {j} hf (hf.lmarginal (s := {j}) fun _ => normal) (by simp [lmarginal_singleton]), lmarginal_singleton,
    lintegral_lintegral_swap (by fun_prop)]
  --> ⊢ ∫⁻ (y : ℝ), ∫⁻ (x : ι → ℝ), f (update x j y) ∂Measure.pi fun x => normal ∂normal = chi (n + 1) x
  refine lintegral_congr fun y => ?_
  --> y : ℝ  ⊢ (∫⁻ (x : ι → ℝ), f (update x j y) ∂Measure.pi fun x => normal) = chi n (x - y ^ 2 / 2)
  rw [← ih h, ← lintegral_indicator_one (measurableSet_le (by simp) (by unfold dotProduct; /-> ⊢ Measurable fun v => ∑ c ∈ range n, (∑ i, R (β c) i * v i) ^ 2 / 2 -/ fun_prop))]
  --> ⊢ … = ∫⁻ (a : ι → ℝ), {a | x - y ^ 2 / 2 ≤ ∑ c ∈ range n, (R (β c) ⬝ᵥ a) ^ 2 / 2}.indicator 1 a ∂normals
  simp [e] at h1; simp [e, left_ne_zero_of_mul_eq_one h1] at h2
  --> h1 : s * s = 1;  h2 : ∀ b < n, R (β b) j = 0
  have this (v) (c) (hc : c ∈ range n) : R (β c) ⬝ᵥ update v j y = R (β c) ⬝ᵥ v := sum_congr rfl fun i _ => by by_cases e : i = j <;> simp [e, h2 c (mem_range.1 hc)]
  simp +contextual [← k, Set.indicator, sum_range_succ, this, e, mul_pow, sq s, h1, -mem_range]

theorem hoeffding_aux (h : |a| ≤ 1) (s) : (1 + a) * exp s + (1 - a) * exp (-s) ≤ 2 * exp (a * s + s ^ 2 / 2) := by
  rw [abs_le] at h
  --> h : -1 ≤ a ∧ a ≤ 1
  have d (b s) := ((hasDerivAt_exp s).const_mul (1 + a)).fun_add ((hasDerivAt_neg s).exp.const_mul b)
  --> d : ∀ (b s : ℝ), HasDerivAt (fun i => (1 + a) * rexp i + b * rexp (-i)) ((1 + a) * rexp s + b * (rexp (-s) * -1)) s
  have p (s) : 0 < (1 + a) * exp s + (1 - a) * exp (-s) := by rcases le_total (exp s) (exp (-s)) with k | k <;> nlinarith only [h, k, exp_pos s, exp_pos (-s)]
  have m := monotone_of_hasDerivAt_nonneg (fun s => (hasDerivAt_id' s).fun_sub ((d (a - 1) s).fun_div (d _ s) (p s).ne')) fun s =>
    sub_nonneg.2 (div_le_one_of_le₀ (by linarith only [sq_nonneg ((1 + a) * exp s + (a - 1) * exp (-s))]) (sq_nonneg _))
  --> m : Monotone fun i => i - ((1 + a) * rexp i + (a - 1) * rexp (-i)) / ((1 + a) * rexp i + (1 - a) * rexp (-i))
  replace d (t) := ((d (1 - a) _).fun_mul ((hasDerivAt_const_mul a).fun_add ((hasDerivAt_pow 2 _).div_const 2)).fun_neg.exp).comp t (hasDerivAt_mul_const s)
  --> d : ∀ (t : ℝ), HasDerivAt ((fun i => ((1 + a) * rexp i + (1 - a) * rexp (-i)) * rexp (-(a * i + i ^ 2 / 2))) ∘ fun x => x * s) ((((1 + a) * rexp (t * s) + (1 - a) * (rexp (-(t * s)) * -1)) * rexp (-(a * (t * s) + (t * s) ^ 2 / 2)) + ((1 + a) * rexp (t * s) + (1 - a) * rexp (-(t * s))) * (rexp (-(a * (t * s) + (t * s) ^ 2 / 2)) * -(a + ↑2 * (t * s) ^ (2 - 1) / 2))) * s) t
  obtain ⟨t, ht, e⟩ := exists_hasDerivAt_eq_slope _ _ one_pos (fun x _ => (d x).continuousAt.continuousWithinAt) fun x _ => d x
  --> t : ℝ;  ht : t ∈ Set.Ioo 0 1
  replace m := (m.monovary monotone_id).sub_mul_sub_nonneg 0 (t * s)
  --> m : 0 ≤ (t * s - ((1 + a) * rexp (t * s) + (a - 1) * rexp (-(t * s))) / ((1 + a) * rexp (t * s) + (1 - a) * rexp (-(t * s))) - (0 - ((1 + a) * rexp 0 + (a - 1) * rexp (-0)) / ((1 + a) * rexp 0 + (1 - a) * rexp (-0)))) * (id (t * s) - id 0)
  simp [mul_left_comm _ t, ht.1] at m
  --> m : 0 ≤ (… + (1 + a + (a - 1)) / (1 + 1)) * s
  replace m := mul_nonneg (mul_nonneg (p (t * s)).le m) (exp_nonneg (-(a * (t * s) + (t * s) ^ 2 / 2)))
  --> m : 0 ≤ … * ((t * s - ((1 + a) * rexp (t * s) + (a - 1) * rexp (-(t * s))) / ((1 + a) * rexp (t * s) + (1 - a) * rexp (-(t * s))) + (1 + a + (a - 1)) / (1 + 1)) * s) * rexp (-(a * (t * s) + (t * s) ^ 2 / 2))
  replace e := m.trans_eq (.trans (by push_cast; field [(p (t * s)).ne']) (congrArg Neg.neg e))
  --> e : 0 ≤ -((((fun i => ((1 + a) * rexp i + (1 - a) * rexp (-i)) * rexp (-(a * i + i ^ 2 / 2))) ∘ fun x => x * s) 1 - ((fun i => ((1 + a) * rexp i + (1 - a) * rexp (-i)) * rexp (-(a * i + i ^ 2 / 2))) ∘ fun x => x * s) 0) / (1 - 0))
  simpa [-neg_add_rev, exp_neg (_ + _), mul_inv_le_iff₀ (exp_pos _), one_add_one_eq_two] using e

theorem hoeffding_le {μ : Measure ℝ} [IsProbabilityMeasure μ] (m : Measurable f) (hb : 0 < b) (h : ∀ x, |f x| ≤ b) (t) :
    ∫⁻ x, .ofReal (exp (t * (f x - ∫ x, f x ∂μ) - b ^ 2 * t ^ 2 / 2)) ∂μ ≤ 1 := by
  have I : Integrable f μ := .of_bound m.aestronglyMeasurable b (.of_forall h)
  generalize e : ∫ x, f x ∂μ = M
  --> M : ℝ;  e : ∫ (x : ℝ), f x ∂μ = M
  --> ⊢ ∫⁻ (x : ℝ), ENNReal.ofReal (rexp (t * (f x - M) - b ^ 2 * t ^ 2 / 2)) ∂μ ≤ 1
  have H := hoeffding_aux (a := M / b) (by simpa [abs_div, abs_of_pos hb, div_le_one hb, e] using norm_integral_le_of_norm_le_const (μ := μ) (f := f) (.of_forall h)) (t * b)
  --> H : (1 + M / b) * rexp (t * b) + (1 - M / b) * rexp (-(t * b)) ≤ 2 * rexp (M / b * (t * b) + (t * b) ^ 2 / 2)
  have le (x) : exp (t * (f x - M) - b ^ 2 * t ^ 2 / 2) ≤
      (exp (t * b) + exp (-(t * b)) + f x * ((exp (t * b) - exp (-(t * b))) / b)) / (2 * exp (M / b * (t * b) + (t * b) ^ 2 / 2)) := by
    have := abs_le.1 (h x)
    --> this : -b ≤ f x ∧ f x ≤ b
    rw [← div_div, le_div_iff₀ (exp_pos _), ← exp_add]
    --> ⊢ rexp (t * (f x - M) - b ^ 2 * t ^ 2 / 2 + (M / b * (t * b) + (t * b) ^ 2 / 2)) ≤ … / 2
    convert! @convexOn_exp.2 (t * b) trivial (-(t * b)) trivial ((b + f x) / (2 * b)) ((b - f x) / (2 * b))
      (div_nonneg (by linarith) (by positivity)) (div_nonneg (by linarith) (by positivity)) (by field) using 1 <;> simp only [smul_eq_mul, exp_eq_exp] <;> field
  grw [lintegral_mono fun x => ENNReal.ofReal_le_ofReal (le x), ← ofReal_integral_eq_lintegral_ofReal (by fun_prop) (.of_forall fun x => (exp_nonneg _).trans (le x)),
    ENNReal.ofReal_le_one, integral_div, div_le_one (by positivity), ← H, integral_add (by simp) (I.mul_const _), integral_mul_const, e]
  --> ⊢ ∫ (a : ℝ), rexp (t * b) + rexp (-(t * b)) ∂μ + M * ((rexp (t * b) - rexp (-(t * b))) / b) ≤ (1 + M / b) * rexp (t * b) + (1 - M / b) * rexp (-(t * b))
  exact le_of_eq (by simp; /-> ⊢ rexp (t * b) + rexp (-(t * b)) + … = … -/ ring)

end
end Poly.Machine
end

section -- Machine.Gauss
/-! The normal distribution function, its inverse, and the tail of χ². -/

namespace Poly.Machine
open Finset MeasureTheory ProbabilityTheory Real Chance
noncomputable section

variable {x u h : ℝ} {n : ℕ}

def Φ (x : ℝ) : ℝ := normal.real (.Iic x)

theorem bell_add : bell (x + h) = bell x * exp (-(h * (x + h / 2))) := by rw [bell, bell, div_mul_eq_mul_div, ← exp_add]; /-> ⊢ rexp (-(x + h) ^ 2 / 2) / √(2 * π) = rexp (-x ^ 2 / 2 + -(h * (x + h / 2))) / √(2 * π) -/ ring_nf

theorem bell_int {s} : IntegrableOn bell s := Integrable.integrableOn ⟨by fun_prop, (hasFiniteIntegral_iff_ofReal (.of_forall fun _ => (bell_pos _).le)).2
  (by simpa [normal] using measure_lt_top normal .univ)⟩

theorem Φ_eq (x) : Φ x = ∫ t in .Iic x, bell t := by
  rw [integral_eq_lintegral_of_nonneg_ae (.of_forall fun _ => (bell_pos _).le) bell_int.1, ← withDensity_apply _ measurableSet_Iic]; /-> ⊢ Φ x = ((ℙ.withDensity fun a => ENNReal.ofReal (bell a)) (Set.Iic x)).toReal -/ rfl

theorem Φ_deriv (x) : HasDerivAt Φ (bell x) x := by
  simpa [← intervalIntegral.integral_Iic_sub_Iic bell_int bell_int, ← Φ_eq] using
    (Continuous.integral_hasStrictDerivAt (f := bell) (by unfold bell; fun_prop) 0 x).hasDerivAt

theorem Φ_mono : StrictMono Φ := strictMono_of_hasDerivAt_pos Φ_deriv bell_pos

theorem Φ_cont : Continuous Φ := continuous_iff_continuousAt.2 fun x => (Φ_deriv x).continuousAt

theorem Φ_neg : Φ (-x) = 1 - Φ x := by
  rw [Φ, Φ, ← probReal_compl_eq_one_sub measurableSet_Iic, Measure.real, Measure.real, normal, withDensity_apply', withDensity_apply',
    ← restrict_Iio_eq_restrict_Iic, ← lintegral_indicator (by simp), ← lintegral_indicator (by simp)]
  --> ⊢ (∫⁻ (a : ℝ), (Set.Iio (-x)).indicator (fun a => ENNReal.ofReal (bell a)) a).toReal = (∫⁻ (a : ℝ), (Set.Iic x)ᶜ.indicator (fun a => ENNReal.ofReal (bell a)) a).toReal
  exact congrArg _ (by simpa [Set.indicator, bell, lt_neg (a := x)] using lintegral_affine (c := -1) (by simp) ((Set.Ioi x).indicator fun x => .ofReal (bell x)) 0)

theorem Φ_ten : Φ (-10) ≤ exp (-50) := by
  refine ENNReal.toReal_le_of_le_ofReal (exp_nonneg _) ?_
  --> ⊢ normal (Set.Iic (-10)) ≤ ENNReal.ofReal (rexp (-50))
  grw [normal, withDensity_apply', setLIntegral_mono' (g := fun x => .ofReal (bell (1 * x + 10)) * .ofReal (exp (-50))) measurableSet_Iic fun x (h : x ≤ _) => ?_]
  --> ⊢ ∫⁻ (x : ℝ) in Set.Iic (-10), ENNReal.ofReal (bell (1 * x + 10)) * ENNReal.ofReal (rexp (-50)) ∂ℙ ≤ ENNReal.ofReal (rexp (-50))
  · grw [setLIntegral_le_lintegral, lintegral_mul_const' _ _ (by simp), lintegral_affine one_ne_zero fun x => .ofReal (bell x), ← setLIntegral_univ, ← withDensity_apply', ← normal]
    --> ⊢ ENNReal.ofReal |1⁻¹| * normal Set.univ * ENNReal.ofReal (rexp (-50)) ≤ ENNReal.ofReal (rexp (-50))
    simp
  --> x : ℝ;  h : x ≤ -10
  --> ⊢ ENNReal.ofReal (bell x) ≤ ENNReal.ofReal (bell (1 * x + 10)) * ENNReal.ofReal (rexp (-50))
  · rw [← ENNReal.ofReal_mul (bell_pos _).le, one_mul, bell_add, mul_assoc, ← exp_add]
    --> ⊢ ENNReal.ofReal (bell x) ≤ ENNReal.ofReal (bell x * rexp (-(10 * (x + 10 / 2)) + -50))
    exact ENNReal.ofReal_le_ofReal (le_mul_of_one_le_right (bell_pos _).le (one_le_exp (by linarith)))

theorem Φ_taylor (hx : |x| ≤ 10) (hh : |h| ≤ 1 / 512) : |Φ (x + h) - Φ x - bell x * (h - x * h ^ 2 / 2)| ≤ bell x * (h ^ 2 * (x ^ 2 + 1)) * |h| := by
  have := (convex_closedBall 0 |h|).norm_image_sub_le_of_norm_hasDerivWithin_le (x := 0) (y := h) (C := bell x * (h ^ 2 * (x ^ 2 + 1)))
    (fun t _ => (((Φ_deriv _).comp_const_add x t).fun_sub (((hasDerivAt_id' t).fun_sub
      (((hasDerivAt_pow 2 t).const_mul x).div_const 2)).const_mul (bell x))).hasDerivWithinAt) (fun t ht => ?_) (by simp) (by simp)
  --> this : ‖Φ (x + h) - bell x * (h - x * h ^ 2 / 2) - (Φ (x + 0) - bell x * (0 - x * 0 ^ 2 / 2))‖ ≤ bell x * (h ^ 2 * (x ^ 2 + 1)) * ‖h - 0‖
  · simpa [sub_right_comm] using this
  --> t : ℝ;  ht : t ∈ Metric.closedBall 0 |h|
  --> ⊢ ‖bell (x + t) - bell x * (1 - x * (↑2 * t ^ (2 - 1)) / 2)‖ ≤ bell x * (h ^ 2 * (x ^ 2 + 1))
  replace ht : |t| ≤ |h| := by simpa using ht
  have t1 := ht.trans hh
  --> t1 : |t| ≤ 1 / 512
  have := abs_le.1 (abs_exp_sub_one_sub_id_le (x := -(t * (x + t / 2))) (by grw [abs_neg, abs_mul, abs_add_le, abs_div, t1, t1, hx]; /-> ⊢ 1 / 512 * (10 + 1 / 512 / |2|) ≤ 1 -/ norm_num))
  --> this : -(-(t * (x + t / 2))) ^ 2 ≤ rexp (-(t * (x + t / 2))) - 1 - -(t * (x + t / 2)) ∧ rexp (-(t * (x + t / 2))) - 1 - -(t * (x + t / 2)) ≤ (-(t * (x + t / 2))) ^ 2
  have k : t ^ 2 * (x * t + t ^ 2 / 4) ≤ t ^ 2 * (1 / 2) := by gcongr; grw [le_abs_self (x * t), abs_mul, ← sq_abs, hx, t1]; /-> ⊢ 10 * (1 / 512) + (1 / 512) ^ 2 / 4 ≤ 1 / 2 -/ norm_num
  have b := bell_pos x
  --> b : 0 < bell x
  rw [bell_add, ← mul_sub, norm_mul, norm_of_nonneg b.le, norm_eq_abs]
  --> ⊢ bell x * |rexp (-(t * (x + t / 2))) - (1 - x * (↑2 * t ^ (2 - 1)) / 2)| ≤ bell x * (h ^ 2 * (x ^ 2 + 1))
  grw [← sq_le_sq.2 ht]; gcongr _ * ?_
  --> ⊢ |rexp (-(t * (x + t / 2))) - (1 - x * (↑2 * t ^ (2 - 1)) / 2)| ≤ t ^ 2 * (x ^ 2 + 1)
  simp only [abs_le, Nat.reduceSub, Nat.cast_ofNat]
  --> ⊢ -(t ^ 2 * (x ^ 2 + 1)) ≤ rexp (-(t * (x + t / 2))) - (1 - x * (2 * t ^ 1) / 2) ∧ rexp (-(t * (x + t / 2))) - (1 - x * (2 * t ^ 1) / 2) ≤ t ^ 2 * (x ^ 2 + 1)
  constructor <;> linarith only [this, k, sq_nonneg t]

def quant : ℝ → ℝ := have h := isPreconnected_range Φ_cont; ((Φ_mono.isEmbedding_of_ordConnected h.ordConnected).measurableEmbedding h.measurableSet).invFun

theorem measurable_quant : Measurable quant := MeasurableEmbedding.measurable_invFun _

theorem quant_Φ (x) : quant (Φ x) = x := MeasurableEmbedding.leftInverse_invFun _ x

theorem Φ_quant (h : u ∈ Set.Ioo 0 1) : Φ (quant u) = u := by
  have this {u} (h : u < 1) : ∃ x, u ≤ Φ x :=
    (((ENNReal.tendsto_toReal (by simp)).comp (tendsto_measure_Iic_atTop normal)).eventually_const_le (by simpa)).exists
  obtain ⟨x, rfl⟩ := mem_range_of_exists_le_of_exists_ge Φ_cont ((this (sub_lt_self 1 h.1)).imp' (-·) fun x k => by rwa [Φ_neg, sub_le_comm]) (this h.2)
  --> x : ℝ;  h : Φ x ∈ Set.Ioo 0 1  ⊢ Φ (quant (Φ x)) = Φ x
  rw [quant_Φ]

theorem quant_symm (h : u ∈ Set.Ioo 0 1) : quant (1 - u) = -quant u := by rw [← quant_Φ (-_), Φ_neg, Φ_quant h]

def ξ (j : ℕ) (d : Draw) : ℝ := quant (uniform d j)

theorem law_ξ (j) : MeasurePreserving (ξ j) law normal := by
  refine .comp ⟨measurable_quant, Measure.ext_of_Iic _ _ fun x => ?_⟩ (law_uniform j)
  --> x : ℝ  ⊢ (Measure.map quant (ℙ.restrict (Set.Icc 0 1))) (Set.Iic x) = normal (Set.Iic x)
  have lt : Φ x < 1 := (Φ_mono (lt_add_one x)).trans_le measureReal_le_one
  have : quant ⁻¹' .Iic x ∩ .Ioo 0 1 = .Ioc 0 (Φ x) := Set.ext fun u => by
    --> u : ℝ  ⊢ u ∈ quant ⁻¹' Set.Iic x ∩ Set.Ioo 0 1 ↔ u ∈ Set.Ioc 0 (Φ x)
    have := @Φ_quant u; simp only [Set.mem_inter_iff, Set.mem_preimage, Set.mem_Iic, ← Φ_mono.le_iff_le (b := x)]; /-> this : u ∈ Set.Ioo 0 1 → Φ (quant u) = u  ⊢ Φ (quant u) ≤ Φ x ∧ u ∈ Set.Ioo 0 1 ↔ u ∈ Set.Ioc 0 (Φ x) -/ grind
  rw [← restrict_Ioo_eq_restrict_Icc, Measure.map_apply measurable_quant measurableSet_Iic, Measure.restrict_apply' measurableSet_Ioo, this,
    volume_Ioc, sub_zero, Φ, ofReal_measureReal]

theorem chi_square {ι : Type} {S : Finset ι} {a : ι → ℕ} (ha : Set.InjOn a S) {G : ℕ → Draw → ℝ} (β : (ℕ → ℝ) → ι → ℝ)
    (add : ∀ s t i, β (s + t) i = β s i + β t i) (h1 : ∀ t, ∑ i ∈ S, β t i ^ 2 = ∑ c ∈ range (2 * n + 2), t c ^ 2)
    (h2 : ∀ t d, ∑ c ∈ range (2 * n + 2), t c * G c d = ∑ i ∈ S, β t i * ξ (a i) d) (hx : 0 ≤ x) :
    law.real {d | x ≤ ∑ c ∈ range (2 * n + 2), G c d ^ 2} = mPoisson (n + 1) (x / 2) := by
  classical
  let B (c) (i : S) := β (Pi.single c 1) i
  have dot (s t) : ∑ i : S, β s i * β t i = ∑ c ∈ range (2 * n + 2), s c * t c := by
    simpa [add, add_sq, sum_add_distrib, mul_assoc, ← mul_sum, h1, S.sum_attach fun i => β s i * β t i] using h1 (s + t)
  have H := normals_chi (x := x / 2) (n := 2 * (n + 1)) (β := B) fun c (h : c < 2 * n + 2) => by
    --> c : ℕ;  h : c < 2 * n + 2  ⊢ B c ⬝ᵥ B c = 1 ∧ ∀ b < c, B b ⬝ᵥ B c = 0
    simp only [B, dotProduct, dot]; /-> ⊢ ∑ c_1 ∈ range (2 * n + 2), Pi.single c 1 c_1 * Pi.single c 1 c_1 = 1 ∧ ∀ b < c, ∑ c_1 ∈ range (2 * n + 2), Pi.single b 1 c_1 * Pi.single c 1 c_1 = 0 -/ simp +contextual [Pi.single_apply, h, ne_of_gt]
  --> H : normals {v | x / 2 ≤ ∑ c ∈ range (2 * (n + 1)), (B c ⬝ᵥ v) ^ 2 / 2} = chi (2 * (n + 1)) (x / 2)
  have e := (((indep_uniform.comp _ fun _ => measurable_quant).precomp ha.injective).map_fun_eq_pi_map (ι := S) fun _ => (law_ξ _).aemeasurable).trans
    (congrArg Measure.pi (funext fun _ => (law_ξ _).map_eq))
  --> e : Measure.map (fun ω i => ξ ((↑S).domRestrict a i) ω) law = Measure.pi fun x => normal
  rw [normals, ← e, Measure.map_apply (measurable_pi_lambda _ fun _ => by exact (law_ξ _).1) (measurableSet_le (by simp) (by unfold dotProduct; fun_prop)), chi_eq] at H
  --> H : law ((fun ω i => ξ ((↑S).domRestrict a i) ω) ⁻¹' {a | x / 2 ≤ ∑ c ∈ range (2 * (n + 1)), (B c ⬝ᵥ a) ^ 2 / 2}) = if x / 2 ≤ 0 then 1 else ENNReal.ofReal (poisson (n + 1) (x / 2))
  refine .trans (congrArg law.real (Set.ext fun d => ?_)) ((congrArg ENNReal.toReal H).trans ?_)
  --> d : Draw
  --> ⊢ d ∈ … ↔ d ∈ (fun ω i => ξ ((↑S).domRestrict a i) ω) ⁻¹' {a | x / 2 ≤ ∑ c ∈ range (2 * (n + 1)), (B c ⬝ᵥ a) ^ 2 / 2}
  · simp only [Set.mem_preimage, Set.mem_ofPred, ← sum_div, div_le_div_iff_of_pos_right (two_pos (α := ℝ))]
    --> ⊢ … ↔ x ≤ ∑ i ∈ range (2 * (n + 1)), (B i ⬝ᵥ fun i => ξ ((↑S).domRestrict a i) d) ^ 2
    congr! 3 with c hc
    --> c : ℕ;  hc : c ∈ range (2 * (n + 1))  ⊢ G c d = B c ⬝ᵥ fun i => ξ ((↑S).domRestrict a i) d
    exact .trans (by simp [Pi.single_apply, show c ∈ range (2 * n + 2) from hc]) ((h2 (Pi.single c 1) d).trans (S.sum_coe_sort _).symm)
  --> ⊢ (if x / 2 ≤ 0 then 1 else ENNReal.ofReal (poisson (n + 1) (x / 2))).toReal = mPoisson (n + 1) (x / 2)
  · obtain rfl | h := hx.eq_or_lt
    --> hx : 0 ≤ 0
    --> H : law (… ⁻¹' {a | 0 / 2 ≤ …}) = if 0 / 2 ≤ 0 then 1 else ENNReal.ofReal (poisson (n + 1) (0 / 2))
    --> ⊢ (if 0 / 2 ≤ 0 then 1 else ENNReal.ofReal (poisson (n + 1) (0 / 2))).toReal = mPoisson (n + 1) (0 / 2)
    · simp [mPoisson, sum_range_succ']
    --> h : 0 < x
    · rw [if_neg (by simpa), poisson]; /-> ⊢ (ENNReal.ofReal (rexp (-(x / 2)) * ∑ i ∈ range (n + 1), (x / 2) ^ i / ↑i.factorial)).toReal = mPoisson (n + 1) (x / 2) -/ exact ENNReal.toReal_ofReal (by positivity)

end
end Poly.Machine
end

section -- Machine.Normal
/-! The sampler `mNormal` is close to a Gaussian, and rounding it adds no bias. -/

namespace Poly.Machine
open Finset MeasureTheory ProbabilityTheory Real Chance
noncomputable section

theorem integral_saw (a : ℝ) {K : ℕ} (hK : 0 < K) : ∫ θ in 0..1, (round (K * θ + a) - (K * θ + a)) = 0 := by
  let f (x : ℝ) := round x - x
  have P : f.Periodic 1 := by simp [f]
  have := P.intervalIntegral_add_zsmul_eq K a fun _ _ => (Monotone.intervalIntegrable fun x y h => by
    --> x y : ℝ;  h : x ≤ y  ⊢ ↑(round x) ≤ ↑(round y)
    simp only [round_eq]; gcongr).sub intervalIntegral.intervalIntegrable_id
  --> this : ∫ (x : ℝ) in a..a + ↑K • 1, f x = ↑K • ∫ (x : ℝ) in a..a + 1, f x
  rw [P.intervalIntegral_add_eq a (-(1 / 2)), intervalIntegral.integral_congr_Ioo_of_le (a := -(1 / 2)) (g := (-·)) (by simp)
    fun x h => by simp [f, round_eq_zero_iff.2 ⟨h.1.le, h.2.trans_eq (by norm_num)⟩]] at this
  --> this : ∫ (x : ℝ) in a..a + ↑K • 1, f x = ↑K • ∫ (x : ℝ) in -(1 / 2)..-(1 / 2) + 1, -x
  rw [intervalIntegral.integral_comp_mul_add f (by positivity)]
  --> ⊢ (↑K)⁻¹ • ∫ (x : ℝ) in ↑K * 0 + a..↑K * 1 + a, f x = 0
  have odd := intervalIntegral.integral_comp_neg (a := -(1 / 2)) (b := 1 / 2) fun x : ℝ => x
  --> odd : ∫ (x : ℝ) in -(1 / 2)..1 / 2, -x = ∫ (x : ℝ) in -(1 / 2)..- -(1 / 2), x
  norm_num [-integral_id, intervalIntegral.integral_neg (f := fun x : ℝ => x), neg_eq_self] at this odd
  --> this : ∫ (x : ℝ) in a..a + ↑K, f x = -(↑K * ∫ (x : ℝ) in -(1 / 2)..1 / 2, x)
  --> odd : ∫ (x : ℝ) in -(1 / 2)..1 / 2, x = 0
  simp only [mul_zero, mul_one, add_comm _ a, add_zero, this, odd, neg_zero, smul_zero]

theorem glue {J : Finset ℕ} {k w : ℕ → ℝ} {X : ℕ → ℝ → ℝ} {D : ℝ} (hD : 0 ≤ D) (hm : ∀ j, Measurable (X j))
    (hw : ∀ j ∈ J, 0 < w j ∧ 0 < k j ∧ k j + w j < 1) (hk : ∀ i ∈ J, ∀ j ∈ J, i < j → k i + w i ≤ k j)
    (hX : ∀ j ∈ J, ∀ θ ∈ Set.Icc 0 1, |X j θ| ≤ D) : ∃ Y : ℝ → ℝ, Measurable Y ∧ (∀ u, |Y u| ≤ D) ∧
      (∀ j ∈ J, ∀ θ ∈ Set.Ico 0 1, Y (k j + θ * w j) = X j θ) ∧ ∫ u in .Icc 0 1, Y u = ∑ j ∈ J, w j * ∫ θ in 0..1, X j θ := by
  let Z (j) := (Set.Ico 0 1).indicator (X j)
  have supp {j u} (hj : j ∈ J) (h : Z j ((u - k j) / w j) ≠ 0) : k j ≤ u ∧ u < k j + w j := by
    simpa [le_div_iff₀, div_lt_one, hw j hj, sub_lt_iff_lt_add'] using Set.mem_of_indicator_ne_zero h
  have one {j u} (hj : j ∈ J) (h : k j ≤ u ∧ u < k j + w j) : ∑ i ∈ J, Z i ((u - k i) / w i) = Z j ((u - k j) / w j) :=
    sum_eq_single_of_mem j hj fun i hi e => by_contra fun z => by
      --> j : ℕ;  u : ℝ;  hj : j ∈ J;  h : k j ≤ u ∧ u < k j + w j;  i : ℕ;  hi : i ∈ J;  e : i ≠ j
      --> z : ¬Z i ((u - k i) / w i) = 0  ⊢ False
      have := supp hi z; /-> this : k i ≤ u ∧ u < k i + w i -/ rcases e.lt_or_gt.imp (hk i hi j hj) (hk j hj i hi) with e | e <;> linarith
  refine ⟨fun u => ∑ i ∈ J, Z i ((u - k i) / w i), measurable_sum _ fun j _ => ((hm j).indicator measurableSet_Ico).comp (by fun_prop),
    fun u => ?_, fun j hj θ h => ?_, ?_⟩
  --> u : ℝ  ⊢ |(fun u => ∑ i ∈ J, Z i ((u - k i) / w i)) u| ≤ D
  · by_cases e : ∑ i ∈ J, Z i ((u - k i) / w i) = 0
    --> e : ∑ i ∈ J, Z i ((u - k i) / w i) = 0
    · simpa [e]
    --> e : ¬∑ i ∈ J, Z i ((u - k i) / w i) = 0
    obtain ⟨j, hj, e⟩ := exists_ne_zero_of_sum_ne_zero e
    --> j : ℕ;  hj : j ∈ J;  e : Z j ((u - k j) / w j) ≠ 0
    have := Set.mem_of_indicator_ne_zero e
    --> this : (u - k j) / w j ∈ Set.Ico 0 1
    exact (congrArg _ ((one hj (supp hj e)).trans (if_pos this))).trans_le (hX j hj _ (Set.Ico_subset_Icc_self this))
  --> j : ℕ;  hj : j ∈ J;  θ : ℝ;  h : θ ∈ Set.Ico 0 1
  --> ⊢ (fun u => ∑ i ∈ J, Z i ((u - k i) / w i)) (k j + θ * w j) = X j θ
  · have := (hw j hj).1
    --> this : 0 < w j
    exact (one hj (by simpa [this])).trans (by simp [this.ne', Z, h])
  --> ⊢ ∫ (u : ℝ) in Set.Icc 0 1, (fun u => ∑ i ∈ J, Z i ((u - k i) / w i)) u = …
  rw [setIntegral_eq_integral_of_forall_compl_eq_zero fun u hu => sum_eq_zero fun j hj => by_contra fun z =>
    hu (Set.mem_Icc.2 ⟨(hw j hj).2.1.le.trans (supp hj z).1, ((supp hj z).2.trans (hw j hj).2.2).le⟩), integral_finsetSum _ fun j hj => ?_]
  --> ⊢ ∑ i ∈ J, ∫ (a : ℝ), Z i ((a - k i) / w i) = ∑ j ∈ J, w j * ∫ (θ : ℝ) in 0..1, X j θ
  all_goals have m {j} (hj : j ∈ J) := measurableEmbedding_mulRight₀ (inv_ne_zero (hw j hj).1.ne')
  --> m : ∀ {j : ℕ}, j ∈ J → MeasurableEmbedding fun x => x * (w j)⁻¹
  · refine sum_congr rfl fun j hj => (integral_sub_right_eq_self (fun u => Z j (u / w j)) _).trans (((m hj).integral_map _).symm.trans ?_)
    --> j : ℕ;  hj : j ∈ J
    --> ⊢ ∫ (y : ℝ), Z j y ∂Measure.map (fun x => x * (w j)⁻¹) ℙ = w j * ∫ (θ : ℝ) in 0..1, X j θ
    have p := (hw j hj).1
    --> p : 0 < w j
    rw [map_volume_mul_right (by positivity), integral_smul_measure, inv_inv, abs_of_pos p, ENNReal.toReal_ofReal p.le, integral_indicator measurableSet_Ico,
      integral_Ico_eq_integral_Ioc, intervalIntegral.integral_of_le zero_le_one, smul_eq_mul]
  --> j : ℕ;  hj : j ∈ J;  m : ∀ {j : ℕ}, j ∈ J → MeasurableEmbedding fun x => x * (w j)⁻¹
  --> ⊢ Integrable (fun x => Z j ((x - k j) / w j)) ℙ
  · refine (((m hj).integrable_map_iff (g := Z j)).1 ?_).comp_sub_right _
    --> ⊢ Integrable (Z j) (Measure.map (fun x => x * (w j)⁻¹) ℙ)
    rw [map_volume_mul_right (inv_ne_zero (hw j hj).1.ne')]
    --> ⊢ Integrable (Z j) (ENNReal.ofReal |(w j)⁻¹⁻¹| • ℙ)
    exact ((IntegrableOn.of_bound (by simp) (hm j).aestronglyMeasurable D (ae_restrict_of_forall_mem measurableSet_Ico fun θ h =>
      hX j hj θ (Set.Ico_subset_Icc_self h))).integrable_indicator measurableSet_Ico).smul_measure (by simp)

theorem mAt_succ (j) : mAt (j + 1) = mAt j + 1 / 1024 := by push_cast [mAt]; /-> ⊢ (↑j + 1) / 1024 - 10 = ↑j / 1024 - 10 + 1 / 1024 -/ ring

theorem mPdf_eq (j) : mPdf j = bell (mAt j) ∧ mRatio j = exp (-(1 / 1024 * (mAt j + 1 / 1024 / 2))) := by
  induction j <;> rw [mRatio, mPdf]
  --> ⊢ (if 0 = 0 then rexp (-50) / √(2 * π) else mPdf (0 - 1) * mRatio (0 - 1)) = bell (mAt 0) ∧ (if 0 = 0 then rexp (20479 / 2097152) else mRatio (0 - 1) * mDecay 0) = rexp (-(1 / 1024 * (mAt 0 + 1 / 1024 / 2)))
  · norm_num [bell, mAt]
  --> a✝ : mPdf n✝ = bell (mAt n✝) ∧ mRatio n✝ = rexp (-(1 / 1024 * (mAt n✝ + 1 / 1024 / 2)))
  --> ⊢ (if n✝ + 1 = 0 then rexp (-50) / √(2 * π) else mPdf (n✝ + 1 - 1) * mRatio (n✝ + 1 - 1)) = bell (mAt (n✝ + 1)) ∧ (if n✝ + 1 = 0 then rexp (20479 / 2097152) else mRatio (n✝ + 1 - 1) * mDecay 0) = rexp (-(1 / 1024 * (mAt (n✝ + 1) + 1 / 1024 / 2)))
  · simp only [Nat.succ_ne_zero, if_false, Nat.add_sub_cancel, mAt_succ, bell_add, mDecay, ← exp_add, true_and, *]; /-> ⊢ rexp (-(1 / 1024 * (mAt n✝ + 1 / 1024 / 2)) + -1 / 1048576) = rexp (-(1 / 1024 * (mAt n✝ + 1 / 1024 + 1 / 1024 / 2))) -/ ring_nf

theorem mCdf_le {j} (h : j ≤ 10240) : mCdf j 0 ≤ Φ (mAt j) ∧ Φ (mAt j) ≤ mCdf j 1 := by
  induction j with rw [mCdf.eq_1 _ 0, mCdf.eq_1 _ 1]
  --> h : 0 ≤ 10240
  --> ⊢ (if 0 = 0 then ↑0 * rexp (-50) else mCdf (0 - 1) 0 + mPdf (0 - 1) * (1 / 1024 - mAt (0 - 1) / 2097152 + (2 * ↑0 - 1) * (mAt (0 - 1) ^ 2 + 1) / 1073741824)) ≤ Φ (mAt 0) ∧ Φ (mAt 0) ≤ if 0 = 0 then ↑1 * rexp (-50) else mCdf (0 - 1) 1 + mPdf (0 - 1) * (1 / 1024 - mAt (0 - 1) / 2097152 + (2 * ↑1 - 1) * (mAt (0 - 1) ^ 2 + 1) / 1073741824)
  | zero => simp [mAt, Φ_ten]; /-> ⊢ 0 ≤ Φ (-10) -/ simp [Φ]
  | succ j ih =>
    --> ih : j ≤ 10240 → mCdf j 0 ≤ Φ (mAt j) ∧ Φ (mAt j) ≤ mCdf j 1;  h : j + 1 ≤ 10240
    --> ⊢ (if j + 1 = 0 then ↑0 * rexp (-50) else mCdf (j + 1 - 1) 0 + mPdf (j + 1 - 1) * (1 / 1024 - mAt (j + 1 - 1) / 2097152 + (2 * ↑0 - 1) * (mAt (j + 1 - 1) ^ 2 + 1) / 1073741824)) ≤ Φ (mAt (j + 1)) ∧ Φ (mAt (j + 1)) ≤ if j + 1 = 0 then ↑1 * rexp (-50) else mCdf (j + 1 - 1) 1 + mPdf (j + 1 - 1) * (1 / 1024 - mAt (j + 1 - 1) / 2097152 + (2 * ↑1 - 1) * (mAt (j + 1 - 1) ^ 2 + 1) / 1073741824)
    replace h : j ≤ 10240 := by omega_cut
    specialize ih h; rify at h
    --> ih : mCdf j 0 ≤ Φ (mAt j) ∧ Φ (mAt j) ≤ mCdf j 1;  h : ↑j ≤ 10240
    have := abs_le.1 (@Φ_taylor (mAt j) (1 / 1024) (by rw [mAt, abs_le]; constructor <;> linarith) (by norm_num))
    --> this : -(bell (mAt j) * ((1 / 1024) ^ 2 * (mAt j ^ 2 + 1)) * |1 / 1024|) ≤ Φ (mAt j + 1 / 1024) - Φ (mAt j) - bell (mAt j) * (1 / 1024 - mAt j * (1 / 1024) ^ 2 / 2) ∧ Φ (mAt j + 1 / 1024) - Φ (mAt j) - bell (mAt j) * (1 / 1024 - mAt j * (1 / 1024) ^ 2 / 2) ≤ bell (mAt j) * ((1 / 1024) ^ 2 * (mAt j ^ 2 + 1)) * |1 / 1024|
    simp only [Nat.succ_ne_zero, if_false, Nat.add_sub_cancel, mAt_succ, mPdf_eq, Nat.cast_zero, Nat.cast_one]
    --> ⊢ mCdf j 0 + bell (mAt j) * (1 / 1024 - mAt j / 2097152 + (2 * 0 - 1) * (mAt j ^ 2 + 1) / 1073741824) ≤ Φ (mAt j + 1 / 1024) ∧ Φ (mAt j + 1 / 1024) ≤ mCdf j 1 + bell (mAt j) * (1 / 1024 - mAt j / 2097152 + (2 * 1 - 1) * (mAt j ^ 2 + 1) / 1073741824)
    rw [abs_of_pos (by simp)] at this
    --> this : -(… * (1 / 1024)) ≤ … ∧ … ≤ … * (1 / 1024)
    constructor <;> linarith only [ih, this]

variable [Checked] {i j : ℕ} {θ u : ℝ}

def knot (j : ℕ) : ℝ := mKnot j / 9223372036854775808

def mass (j : ℕ) : ℝ := knot (j + 1) - knot j

def gap (j : ℕ) (θ : ℝ) : ℝ := mAt j + θ / 1024 - quant (knot j + θ * mass j)

theorem knot_symm (h : 2180 ≤ i ∧ 2180 ≤ j ∧ i + j = 20480) : knot i + knot j = 1 := by
  wlog le : i ≤ j generalizing i j
  --> this : ∀ {i j : ℕ}, 2180 ≤ i ∧ 2180 ≤ j ∧ i + j = 20480 → i ≤ j → knot i + knot j = 1;  le : ¬i ≤ j
  · rw [add_comm, this] <;> omega_cut
  --> le : i ≤ j
  obtain ⟨k, s, rfl, _⟩ : ∃ k s, k + s = i ∧ 2180 ≤ k ∧ k < 10240 ∧ s < 2 := ⟨min i 10239, i - 10239, by omega_cut⟩
  --> ⊢ knot (k + s) + knot j = 1
  rw [knot, knot, ← add_div, ← Nat.cast_add, Nat.eq_sub_of_add_eq' h.2.2, ((static.normal.knot k (by omega_cut) s (by omega_cut)).resolve_left (by omega_cut)).symm]
  --> ⊢ ↑9223372036854775808 / 9223372036854775808 = 1
  simp

theorem mass_ge (h : 2180 ≤ j ∧ j < 18300) : 100 / 2 ^ 63 ≤ mass j := by
  have := (static.normal.mono j h.2).resolve_left h.1.not_gt
  --> this : 100 + mKnot j ≤ mKnot (j + 1)
  rify at this; unfold mass knot; /-> this : 100 + ↑(mKnot j) ≤ ↑(mKnot (j + 1))  ⊢ 100 / 2 ^ 63 ≤ ↑(mKnot (j + 1)) / 9223372036854775808 - ↑(mKnot j) / 9223372036854775808 -/ linarith only [this]

theorem knot_mono (hi : 2180 ≤ i) (h : i ≤ j) (hj : j ≤ 18300) : knot i ≤ knot j := by
  induction j, h using Nat.le_induction with
  --> hj : i ≤ 18300  ⊢ knot i ≤ knot i
  | base => rfl
  --> ih : j ≤ 18300 → knot i ≤ knot j;  hj : j + 1 ≤ 18300  ⊢ knot i ≤ knot (j + 1)
  | succ j h ih => have := @mass_ge _ j (by omega_cut); rw [mass] at this; /-> this : 100 / 2 ^ 63 ≤ knot (j + 1) - knot j -/ linarith only [this, ih (by omega_cut)]

theorem knot_pos (h : 2180 ≤ j ∧ j ≤ 18300) : 0 < knot j := lt_of_lt_of_le (by simp [knot, static.normal.first]) (knot_mono le_rfl h.1 h.2)

theorem mass_pos (h : 2180 ≤ j ∧ j < 18300) : 0 < mass j ∧ 0 < knot j ∧ knot j + mass j < 1 :=
  ⟨(mass_ge h).trans_lt' (by simp), knot_pos (by omega_cut), by
    --> ⊢ knot j + mass j < 1
    rw [mass, ← @knot_symm _ (j + 1) (20479 - j) (by omega_cut)]; /-> ⊢ knot j + (knot (j + 1) - knot j) < knot (j + 1) + knot (20479 - j) -/ simpa using knot_pos (by omega_cut)⟩

theorem knot_mem (h : 2180 ≤ j ∧ j < 18300) (hθ : θ ∈ Set.Icc 0 1) : knot j + θ * mass j ∈ Set.Ioo 0 1 := by
  obtain ⟨a, b, c⟩ := mass_pos h
  --> a : 0 < mass j;  b : 0 < knot j;  c : knot j + mass j < 1
  exact ⟨by grw [← hθ.1]; simpa, by grw [hθ.2]; /-> ⊢ knot j + 1 * mass j < 1 -/ simpa⟩

theorem gap_symm (h : 2180 ≤ i ∧ 2180 ≤ j ∧ i + j = 20479) : mass i = mass j ∧ ∀ θ ∈ Set.Icc 0 1, gap j θ = -gap i (1 - θ) := by
  have a := eq_sub_of_add_eq (@knot_symm _ i (j + 1) (by omega_cut)); have b := eq_sub_of_add_eq (@knot_symm _ (i + 1) j (by omega_cut))
  --> a : knot i = 1 - knot (j + 1);  b : knot (i + 1) = 1 - knot j
  refine ⟨by simp [mass, a, b], fun θ hθ => ?_⟩
  --> θ : ℝ;  hθ : θ ∈ Set.Icc 0 1
  rw [gap, gap, show knot i + _ = 1 - (knot j + θ * mass j) by simp only [mass, a, b]; ring, quant_symm (knot_mem (by omega_cut) hθ), mAt, mAt]
  --> ⊢ ↑j / 1024 - 10 + θ / 1024 - quant (knot j + θ * mass j) = -(↑i / 1024 - 10 + (1 - θ) / 1024 - -quant (knot j + θ * mass j))
  rify at h; /-> h : 2180 ≤ ↑i ∧ 2180 ≤ ↑j ∧ ↑i + ↑j = 20479 -/ linarith only [h.2.2]

theorem gap_le (h : 2180 ≤ j ∧ j < 18300) (hθ : θ ∈ Set.Icc 0 1) : |gap j θ| ≤ 29 / 2 ^ 20 := by
  wlog lt : j < 10240 generalizing j θ
  --> this : ∀ {j : ℕ} {θ : ℝ}, 2180 ≤ j ∧ j < 18300 → θ ∈ Set.Icc 0 1 → j < 10240 → |gap j θ| ≤ 29 / 2 ^ 20
  --> lt : ¬j < 10240
  · rw [(@gap_symm _ (20479 - j) j (by omega_cut)).2 θ hθ, abs_neg]; /-> ⊢ |gap (20479 - j) (1 - θ)| ≤ 29 / 2 ^ 20 -/ exact this (by omega_cut) (Set.Icc.one_sub_mem hθ) (by omega_cut)
  --> lt : j < 10240
  have K (s hs) := (static.normal.knot j lt s hs).resolve_left h.1.not_gt
  --> K : ∀ s < 2, mKnotOk j s
  have C := mCdf_le lt.le
  --> C : mCdf j 0 ≤ Φ (mAt j) ∧ Φ (mAt j) ≤ mCdf j 1
  have k (s) (hs : s < 2) : |knot (j + s) - Φ (mAt j) - bell (mAt j) * (s / 1024)| ≤ bell (mAt j) * (24 / 2 ^ 20) := by
    rw [← (mPdf_eq j).1, knot, abs_le]; /-> ⊢ -(mPdf j * (24 / 2 ^ 20)) ≤ ↑(mKnot (j + s)) / 9223372036854775808 - Φ (mAt j) - mPdf j * (↑s / 1024) ∧ ↑(mKnot (j + s)) / 9223372036854775808 - Φ (mAt j) - mPdf j * (↑s / 1024) ≤ mPdf j * (24 / 2 ^ 20) -/ constructor <;> linarith only [(K s hs).lo, (K s hs).hi, C]
  replace k := abs_le.1 ((abs_add_le _ _).trans (add_le_add (abs_mul_le (k 0 two_pos) (abs_of_nonneg (sub_nonneg.2 hθ.2)).le)
    (abs_mul_le (k 1 one_lt_two) (abs_of_nonneg hθ.1).le)))
  --> k : -(bell (mAt j) * (24 / 2 ^ 20) * (1 - θ) + bell (mAt j) * (24 / 2 ^ 20) * θ) ≤ (knot (j + 0) - Φ (mAt j) - bell (mAt j) * (↑0 / 1024)) * (1 - θ) + (knot (j + 1) - Φ (mAt j) - bell (mAt j) * (↑1 / 1024)) * θ ∧ (knot (j + 0) - Φ (mAt j) - bell (mAt j) * (↑0 / 1024)) * (1 - θ) + (knot (j + 1) - Φ (mAt j) - bell (mAt j) * (↑1 / 1024)) * θ ≤ bell (mAt j) * (24 / 2 ^ 20) * (1 - θ) + bell (mAt j) * (24 / 2 ^ 20) * θ
  have hx : |mAt j| ≤ 8 := by rify at h lt; rw [mAt, abs_le]; /-> h : 2180 ≤ ↑j ∧ ↑j < 18300;  lt : ↑j < 10240  ⊢ -8 ≤ ↑j / 1024 - 10 ∧ ↑j / 1024 - 10 ≤ 8 -/ constructor <;> linarith only [h, lt]
  have b := bell_pos (mAt j)
  --> b : 0 < bell (mAt j)
  have T (e) (he : |e| ≤ 29 / 2 ^ 20) : |Φ (mAt j + θ / 1024 + e) - Φ (mAt j) - bell (mAt j) * (θ / 1024 + e)| ≤ bell (mAt j) * (5 / 2 ^ 20) := by
    have hh : |θ / 1024 + e| ≤ 1053 / 2 ^ 20 := by grw [abs_add_le, he, abs_div, abs_of_nonneg hθ.1, hθ.2]; /-> ⊢ 1 / |1024| + 29 / 2 ^ 20 ≤ 1053 / 2 ^ 20 -/ norm_num
    rw [add_assoc]; generalize θ / 1024 + e = h, mAt j = x at *
    --> h x : ℝ;  C : mCdf j 0 ≤ Φ x ∧ Φ x ≤ mCdf j 1
    --> k : -(bell x * (24 / 2 ^ 20) * (1 - θ) + bell x * (24 / 2 ^ 20) * θ) ≤ (knot (j + 0) - Φ x - bell x * (↑0 / 1024)) * (1 - θ) + (knot (j + 1) - Φ x - bell x * (↑1 / 1024)) * θ ∧ (knot (j + 0) - Φ x - bell x * (↑0 / 1024)) * (1 - θ) + (knot (j + 1) - Φ x - bell x * (↑1 / 1024)) * θ ≤ bell x * (24 / 2 ^ 20) * (1 - θ) + bell x * (24 / 2 ^ 20) * θ
    --> hx : |x| ≤ 8;  b : 0 < bell x;  hh : |h| ≤ 1053 / 2 ^ 20
    --> ⊢ |Φ (x + h) - Φ x - bell x * h| ≤ bell x * (5 / 2 ^ 20)
    have h1 : _ ≤ bell x * ((1053 / 2 ^ 20) ^ 2 * (8 ^ 2 + 1)) * (1053 / 2 ^ 20) :=
      (Φ_taylor (hx.trans (by norm_num)) (hh.trans (by norm_num))).trans (by rw [← sq_abs h, ← sq_abs x]; /-> ⊢ bell x * (|h| ^ 2 * (|x| ^ 2 + 1)) * |h| ≤ bell x * ((1053 / 2 ^ 20) ^ 2 * (8 ^ 2 + 1)) * (1053 / 2 ^ 20) -/ gcongr)
    --> h1 : |Φ (x + h) - Φ x - bell x * (h - x * h ^ 2 / 2)| ≤ bell x * ((1053 / 2 ^ 20) ^ 2 * (8 ^ 2 + 1)) * (1053 / 2 ^ 20)
    have h2 := abs_mul_le (abs_mul_le (abs_of_pos b).le hx) (abs_mul_le hh hh)
    --> h2 : |bell x * x * (h * h)| ≤ bell x * 8 * (1053 / 2 ^ 20 * (1053 / 2 ^ 20))
    rw [abs_le] at h1 h2 ⊢; /-> h1 : -(… * (1053 / 2 ^ 20)) ≤ Φ (x + h) - Φ x - bell x * (h - x * h ^ 2 / 2) ∧ Φ (x + h) - Φ x - bell x * (h - x * h ^ 2 / 2) ≤ bell x * ((1053 / 2 ^ 20) ^ 2 * (8 ^ 2 + 1)) * (1053 / 2 ^ 20);  h2 : -(bell x * 8 * (1053 / 2 ^ 20 * (1053 / 2 ^ 20))) ≤ bell x * x * (h * h) ∧ bell x * x * (h * h) ≤ …  ⊢ -(bell x * (5 / 2 ^ 20)) ≤ Φ (x + h) - Φ x - bell x * h ∧ Φ (x + h) - Φ x - bell x * h ≤ bell x * (5 / 2 ^ 20) -/ constructor <;> linarith only [h1, h2, b]
  have h1 := abs_le.1 (T (29 / 2 ^ 20) (by norm_num)); have h2 := abs_le.1 (T (-(29 / 2 ^ 20)) (by norm_num))
  --> h1 : -(bell (mAt j) * (5 / 2 ^ 20)) ≤ Φ (mAt j + θ / 1024 + 29 / 2 ^ 20) - Φ (mAt j) - bell (mAt j) * (θ / 1024 + 29 / 2 ^ 20) ∧ Φ (mAt j + θ / 1024 + 29 / 2 ^ 20) - Φ (mAt j) - bell (mAt j) * (θ / 1024 + 29 / 2 ^ 20) ≤ bell (mAt j) * (5 / 2 ^ 20)
  --> h2 : -(bell (mAt j) * (5 / 2 ^ 20)) ≤ Φ (mAt j + θ / 1024 + -(29 / 2 ^ 20)) - Φ (mAt j) - bell (mAt j) * (θ / 1024 + -(29 / 2 ^ 20)) ∧ Φ (mAt j + θ / 1024 + -(29 / 2 ^ 20)) - Φ (mAt j) - bell (mAt j) * (θ / 1024 + -(29 / 2 ^ 20)) ≤ bell (mAt j) * (5 / 2 ^ 20)
  rw [gap, abs_sub_le_iff, sub_le_comm, sub_eq_add_neg, sub_le_iff_le_add', ← Φ_mono.le_iff_le, ← Φ_mono.le_iff_le (a := quant _), Φ_quant (knot_mem h hθ), mass]
  --> ⊢ Φ (mAt j + θ / 1024 + -(29 / 2 ^ 20)) ≤ knot j + θ * (knot (j + 1) - knot j) ∧ knot j + θ * (knot (j + 1) - knot j) ≤ Φ (mAt j + θ / 1024 + 29 / 2 ^ 20)
  push_cast [add_zero] at k
  --> k : … ≤ (knot j - Φ (mAt j) - bell (mAt j) * (0 / 1024)) * (1 - θ) + (knot (j + 1) - Φ (mAt j) - bell (mAt j) * (1 / 1024)) * θ ∧ (knot j - Φ (mAt j) - bell (mAt j) * (0 / 1024)) * (1 - θ) + (knot (j + 1) - Φ (mAt j) - bell (mAt j) * (1 / 1024)) * θ ≤ …
  constructor <;> linarith only [h1, h2, k]

def rand (d : Draw) (j : ℕ) : ℕ := randint d j 9223372036854775808

theorem mNormal_near {d} (h : mNormal (rand d i) ≠ 0) : ∃ j, (2180 ≤ j ∧ j < 18300) ∧ ∃ θ ∈ Set.Ico 0 1, uniform d i = knot j + θ * mass j ∧
    |sg (mNormal (rand d i)) / 2 ^ 29 - (mAt j + θ / 1024)| ≤ 1 / 2 ^ 29 + 1 / 2 ^ 73 / mass j := by
  obtain ⟨h1, h2, h3, h4⟩ := (ite_ne_right_iff.1 h).1
  --> h1 : 2180 ≤ mGuess (rand d i);  h2 : mGuess (rand d i) < 18300
  --> h3 : mKnot (mGuess (rand d i)) ≤ rand d i;  h4 : rand d i < mKnot (mGuess (rand d i) + 1)
  rw [mNormal, if_pos ⟨h1, h2, h3, h4⟩]; clear h
  generalize mGuess _ = j at *
  --> j : ℕ;  h1 : 2180 ≤ j;  h2 : j < 18300;  h3 : mKnot j ≤ rand d i;  h4 : rand d i < mKnot (j + 1)
  --> ⊢ ∃ j_1, (2180 ≤ j_1 ∧ j_1 < 18300) ∧ ∃ θ ∈ Set.Ico 0 1, uniform d i = knot j_1 + θ * mass j_1 ∧ |↑(sg (9223372031486066688 + (524288 * j + ((rand d i - mKnot j) * if (mKnot (j + 1) - mKnot j) % 524288 = 0 then 1 else 524288) / (((mKnot (j + 1) - mKnot j) * if (mKnot (j + 1) - mKnot j) % 524288 = 0 then 1 else 524288) / 524288)))) / 2 ^ 29 - (mAt j_1 + θ / 1024)| ≤ 1 / 2 ^ 29 + 1 / 2 ^ 73 / mass j_1
  have u := uniform_mem d i
  --> u : uniform d i ∈ Set.Icc 0 1
  have : ⌊9223372036854775808 * uniform d i⌋₊ = rand d i := by
    have : 0 < mKnot j := by simpa [knot] using knot_pos ⟨h1, h2.le⟩
    have : ⌊9223372036854775808 * uniform d i⌋₊ ≤ 9223372036854775808 := Nat.floor_le_of_le (by simpa using u.2)
    rw [rand, randint, Nat.cast_ofNat] at h3 ⊢; omega_cut
  rw [Nat.floor_eq_iff (by simpa using u.1)] at this
  --> this : ↑(rand d i) ≤ 9223372036854775808 * uniform d i ∧ 9223372036854775808 * uniform d i < ↑(rand d i) + 1
  obtain ⟨r, hr⟩ := Nat.le.dest h3; obtain ⟨L, hL⟩ := Nat.le.dest (h3.trans h4.le)
  --> r : ℕ;  hr : mKnot j + r = rand d i;  L : ℕ;  hL : mKnot j + L = mKnot (j + 1)
  have lt : r + 1 ≤ L := by omega_cut
  have L0 : 0 < L := by omega_cut
  have e : r * (if L % 524288 = 0 then 1 else 524288) / (L * (if L % 524288 = 0 then 1 else 524288) / 524288) = 524288 * r / L := by
    have : 0 < 524288 := by simp
    generalize 524288 = n at *; split_ifs with e
    --> n : ℕ;  this : 0 < n;  e : L % n = 0  ⊢ r * 1 / (L * 1 / n) = n * r / L
    · obtain ⟨k, rfl⟩ := Nat.dvd_of_mod_eq_zero e; /-> k : ℕ;  hL : mKnot j + n * k = mKnot (j + 1);  lt : r + 1 ≤ n * k;  L0 : 0 < n * k;  e : n * k % n = 0  ⊢ r * 1 / (n * k * 1 / n) = n * r / (n * k) -/ simp [this, Nat.mul_div_mul_left]
    --> n : ℕ;  this : 0 < n;  e : ¬L % n = 0  ⊢ r * n / (L * n / n) = n * r / L
    · simp [this, mul_comm r]
  rw [← hr] at this; rw [← hr, ← hL, Nat.add_sub_cancel_left, Nat.add_sub_cancel_left, e]
  --> this : ↑(mKnot j + r) ≤ 9223372036854775808 * uniform d i ∧ 9223372036854775808 * uniform d i < ↑(mKnot j + r) + 1
  --> ⊢ ∃ j_1, (2180 ≤ j_1 ∧ j_1 < 18300) ∧ ∃ θ ∈ Set.Ico 0 1, … ∧ |↑(sg (9223372031486066688 + (524288 * j + 524288 * r / L))) / 2 ^ 29 - (mAt j_1 + θ / 1024)| ≤ 1 / 2 ^ 29 + 1 / 2 ^ 73 / mass j_1
  have a := Nat.mul_div_le (524288 * r) L; have b := Nat.lt_mul_div_succ (524288 * r) L0
  --> a : L * (524288 * r / L) ≤ 524288 * r;  b : 524288 * r < L * (524288 * r / L + 1)
  obtain ⟨θ, hθ⟩ : ∃ θ, L * θ = 2 ^ 63 * uniform d i - mKnot j := ⟨_, mul_div_cancel₀ _ (by positivity)⟩
  have m : mass j = L / 2 ^ 63 := by push_cast [mass, knot, ← hL]; /-> ⊢ (↑(mKnot j) + ↑L) / 9223372036854775808 - ↑(mKnot j) / 9223372036854775808 = ↑L / 2 ^ 63 -/ ring
  have inv : L * (1 / 2 ^ 73 / mass j) = 1 / 1024 := by rw [m]; /-> ⊢ ↑L * (1 / 2 ^ 73 / (↑L / 2 ^ 63)) = 1 / 1024 -/ field
  refine ⟨j, ⟨h1, h2⟩, θ, ?_⟩
  --> ⊢ θ ∈ Set.Ico 0 1 ∧ uniform d i = knot j + θ * mass j ∧ |… - (mAt j + θ / 1024)| ≤ 1 / 2 ^ 29 + 1 / 2 ^ 73 / mass j
  clear e; generalize 524288 * r / L = q, _ / mass j = w at *
  --> q : ℕ;  w : ℝ;  a : L * q ≤ 524288 * r;  b : 524288 * r < L * (q + 1);  inv : ↑L * w = 1 / 1024
  --> ⊢ θ ∈ Set.Ico 0 1 ∧ uniform d i = knot j + θ * mass j ∧ |↑(sg (9223372031486066688 + (524288 * j + q))) / 2 ^ 29 - (mAt j + θ / 1024)| ≤ 1 / 2 ^ 29 + w
  rify at a b this lt L0
  --> a : ↑L * ↑q ≤ 524288 * ↑r;  b : 524288 * ↑r < ↑L * (↑q + 1)
  --> this : ↑(mKnot j) + ↑r ≤ 9223372036854775808 * uniform d i ∧ 9223372036854775808 * uniform d i < ↑(mKnot j) + ↑r + 1
  --> lt : ↑r + 1 ≤ ↑L;  L0 : 0 < ↑L
  refine ⟨⟨le_of_mul_le_mul_left ?_ L0, lt_of_mul_lt_mul_left ?_ L0.le⟩, ?_, abs_le.2 ⟨le_of_mul_le_mul_left ?_ L0, le_of_mul_le_mul_left ?_ L0⟩⟩ <;>
    push_cast [m, knot, sg, mAt] <;> linarith only [a, b, this, lt, hθ, inv]

theorem sum_gap : ∑ j ∈ Ico 2180 18300, mass j * ∫ θ in 0..1, gap j θ = 0 := by
  refine sum_involution (fun j _ => 20479 - j) ?_ ?_ ?_ ?_ <;> simp only [mem_Ico] <;> intro j h <;> try omega_cut
  --> j : ℕ;  h : 2180 ≤ j ∧ j < 18300
  --> ⊢ (mass j * ∫ (θ : ℝ) in 0..1, gap j θ) + mass (20479 - j) * ∫ (θ : ℝ) in 0..1, gap (20479 - j) θ = 0
  obtain ⟨a, b⟩ := @gap_symm _ (20479 - j) j (by omega_cut)
  --> a : mass (20479 - j) = mass j;  b : ∀ θ ∈ Set.Icc 0 1, gap j θ = -gap (20479 - j) (1 - θ)
  rw [a, intervalIntegral.integral_congr (Set.uIcc_of_le (zero_le_one' ℝ) ▸ b)]; /-> ⊢ (mass j * ∫ (x : ℝ) in 0..1, -gap (20479 - j) (1 - x)) + mass j * ∫ (θ : ℝ) in 0..1, gap (20479 - j) θ = 0 -/ simp

theorem normal_mgf {K : ℕ} {ε D : ℝ} (hK : 0 < K) (hε : 0 ≤ ε) (hD : 40960 / 2 ^ 30 + 1 / (2048 * K) + ε ≤ D) (a t : ℝ) :
    ∃ Y : ℝ → ℝ, Measurable Y ∧ ∫⁻ u in .Icc 0 1, .ofReal (exp (Y u)) ≤ 1 ∧ ∀ d i δ, mNormal (rand d i) ≠ 0 → |δ| ≤ ε →
      t * (round ((a + sg (mNormal (rand d i)) / 2 ^ 29 + δ) * (1024 * K)) / (1024 * K) - a - ξ i d) -
        (D ^ 2 * t ^ 2 / 2 + |t| * (3 / 2 ^ 30 + ε)) ≤ Y (uniform d i) := by
  let τ : ℝ := if 0 ≤ t then 1 else -1
  have hτ : |τ| = 1 ∧ t * τ = |t| := by by_cases! h : 0 ≤ t <;> simp [τ, h, abs_of_nonneg, abs_of_neg, not_le_of_gt]
  let s (j) := 1 / 2 ^ 29 + 1 / 2 ^ 73 / mass j + ε
  let x (j) (θ : ℝ) := K * θ + (a + mAt j + τ * s j) * (1024 * K)
  have m1 (j) : Measurable (gap j) := .sub (by fun_prop) (measurable_quant.comp (by fun_prop))
  have m2 (j) : Measurable fun θ => (round (x j θ) - x j θ) / (1024 * K) := by simp only [round_eq]; /-> ⊢ Measurable fun θ => (↑⌊x j θ + 1 / 2⌋ - x j θ) / (1024 * ↑K) -/ fun_prop
  have le (j θ) : |(round (x j θ) - x j θ) / (1024 * K)| ≤ 1 / (2048 * K) := by
    grw [abs_div, abs_sub_comm, abs_sub_round, abs_of_pos (by positivity)]; /-> ⊢ 1 / 2 / (1024 * ↑K) ≤ 1 / (2048 * ↑K) -/ exact le_of_eq (by ring)
  obtain ⟨Y, hm, hY, e, I⟩ := glue (J := Ico 2180 18300) (k := knot) (w := mass) (D := D)
    (X := fun j θ => gap j θ + (round (x j θ) - x j θ) / (1024 * K) + τ * s j) (hD.trans' (by positivity))
    (fun j => ((m1 j).add (m2 j)).add_const _) (fun j h => mass_pos (mem_Ico.1 h))
    (fun i hi j hj h => (add_sub_cancel ..).trans_le (knot_mono (le_add_right (mem_Ico.1 hi).1) h (mem_Ico.1 hj).2.le)) fun j h θ hθ => by
      --> j : ℕ;  h : j ∈ Ico 2180 18300;  θ : ℝ;  hθ : θ ∈ Set.Icc 0 1
      --> ⊢ |gap j θ + (↑(round (x j θ)) - x j θ) / (1024 * ↑K) + τ * s j| ≤ D
      rw [mem_Ico] at h; have := (mass_pos h).1
      --> h : 2180 ≤ j ∧ j < 18300;  this : 0 < mass j
      grw [abs_add_three, gap_le h hθ, le, abs_mul, hτ.1, abs_of_pos (by positivity)]
      --> ⊢ 29 / 2 ^ 20 + 1 / (2048 * ↑K) + 1 * s j ≤ D
      unfold s; grw [← mass_ge h]; /-> ⊢ 29 / 2 ^ 20 + 1 / (2048 * ↑K) + 1 * (1 / 2 ^ 29 + 1 / 2 ^ 73 / (100 / 2 ^ 63) + ε) ≤ D -/ linarith only [hD]
  --> Y : ℝ → ℝ;  hm : Measurable Y;  hY : ∀ (u : ℝ), |Y u| ≤ D
  --> e : ∀ j ∈ Ico 2180 18300, ∀ θ ∈ Set.Ico 0 1, Y (knot j + θ * mass j) = gap j θ + (↑(round (x j θ)) - x j θ) / (1024 * ↑K) + τ * s j
  --> I : ∫ (u : ℝ) in Set.Icc 0 1, Y u = ∑ j ∈ Ico 2180 18300, mass j * ∫ (θ : ℝ) in 0..1, gap j θ + (↑(round (x j θ)) - x j θ) / (1024 * ↑K) + τ * s j
  replace I : t * ∫ u in .Icc 0 1, Y u ≤ |t| * (3 / 2 ^ 30 + ε) := by
    rw [I, sum_congr rfl (g := fun j => (mass j * ∫ θ in 0..1, gap j θ) + τ * ((1 / 2 ^ 29 + ε) * mass j + 1 / 2 ^ 73)) fun j h => ?_]
    --> ⊢ t * ∑ j ∈ Ico 2180 18300, ((mass j * ∫ (θ : ℝ) in 0..1, gap j θ) + τ * ((1 / 2 ^ 29 + ε) * mass j + 1 / 2 ^ 73)) ≤ |t| * (3 / 2 ^ 30 + ε)
    · have : ∑ j ∈ Ico 2180 18300, mass j ≤ 1 :=
        (sum_Ico_sub knot (by simp)).trans_le (by linarith only [@knot_symm _ 2180 18300 (by simp), @knot_pos _ 2180 (by simp)])
      grw [sum_add_distrib, sum_gap, zero_add, ← mul_sum, ← mul_assoc, hτ.2, sum_add_distrib, ← mul_sum, this, sum_const, Nat.card_Ico]
      --> ⊢ |t| * ((1 / 2 ^ 29 + ε) * 1 + (18300 - 2180) • (1 / 2 ^ 73)) ≤ |t| * (3 / 2 ^ 30 + ε)
      gcongr _ * ?_; norm_num; /-> ⊢ 1 / 536870912 + ε + 2015 / 1180591620717411303424 ≤ 3 / 1073741824 + ε -/ linarith only []
    --> j : ℕ;  h : j ∈ Ico 2180 18300
    --> ⊢ mass j * ∫ (θ : ℝ) in 0..1, gap j θ + (↑(round (x j θ)) - x j θ) / (1024 * ↑K) + τ * s j = (mass j * ∫ (θ : ℝ) in 0..1, gap j θ) + τ * ((1 / 2 ^ 29 + ε) * mass j + 1 / 2 ^ 73)
    rw [mem_Ico] at h
    --> h : 2180 ≤ j ∧ j < 18300
    have int {f : ℝ → ℝ} {C} (m : Measurable f) (h : ∀ θ ∈ Set.Icc 0 1, |f θ| ≤ C) : IntervalIntegrable f volume 0 1 :=
      (intervalIntegrable_iff_integrableOn_Icc_of_le zero_le_one).2 (.of_bound (by simp) m.aestronglyMeasurable C (ae_restrict_of_forall_mem measurableSet_Icc h))
    have i1 := int (m1 j) fun _ => gap_le h; have i2 := int (m2 j) fun _ _ => le ..
    --> i1 : IntervalIntegrable (gap j) ℙ 0 1
    --> i2 : IntervalIntegrable (fun θ => (↑(round (x j θ)) - x j θ) / (1024 * ↑K)) ℙ 0 1
    rw [intervalIntegral.integral_add (i1.add i2) (by simp), intervalIntegral.integral_add i1 i2, intervalIntegral.integral_div, integral_saw _ hK,
      intervalIntegral.integral_const, smul_eq_mul]
    --> ⊢ mass j * ((∫ (x : ℝ) in 0..1, gap j x) + 0 / (1024 * ↑K) + (1 - 0) * (τ * s j)) = …
    unfold s; /-> ⊢ mass j * (… + (1 - 0) * (τ * (1 / 2 ^ 29 + 1 / 2 ^ 73 / mass j + ε))) = … -/ field [(mass_pos h).1.ne']
  have G := @hoeffding_le Y D (volume.restrict (.Icc 0 1)) ⟨by simp⟩ hm (hD.trans_lt' (by positivity)) hY t
  --> G : ∫⁻ (x : ℝ) in Set.Icc 0 1, ENNReal.ofReal (rexp (t * (Y x - ∫ (x : ℝ) in Set.Icc 0 1, Y x ∂ℙ) - D ^ 2 * t ^ 2 / 2)) ∂ℙ ≤ 1
  generalize ∫ u in .Icc 0 1, Y u = M at I G
  --> M : ℝ;  I : t * M ≤ |t| * (3 / 2 ^ 30 + ε)
  --> G : ∫⁻ (x : ℝ) in Set.Icc 0 1, ENNReal.ofReal (rexp (t * (Y x - M) - D ^ 2 * t ^ 2 / 2)) ∂ℙ ≤ 1
  refine ⟨_, by fun_prop, G, fun d i δ h hδ => ?_⟩
  --> d : Draw;  i : ℕ;  δ : ℝ;  h : mNormal (rand d i) ≠ 0;  hδ : |δ| ≤ ε
  --> ⊢ … ≤ t * (Y (uniform d i) - M) - D ^ 2 * t ^ 2 / 2
  obtain ⟨j, hj, θ, hθ, hu, near⟩ := mNormal_near h
  --> j : ℕ;  hj : 2180 ≤ j ∧ j < 18300;  θ : ℝ;  hθ : θ ∈ Set.Ico 0 1
  --> hu : uniform d i = knot j + θ * mass j
  --> near : |↑(sg (mNormal (rand d i))) / 2 ^ 29 - (mAt j + θ / 1024)| ≤ 1 / 2 ^ 29 + 1 / 2 ^ 73 / mass j
  replace near : _ ≤ s j := (abs_add_le _ _).trans (add_le_add near hδ)
  --> near : |↑(sg (mNormal (rand d i))) / 2 ^ 29 - (mAt j + θ / 1024) + δ| ≤ s j
  generalize (sg _ : ℝ) / _ = N at near ⊢
  --> N : ℝ;  near : |N - (mAt j + θ / 1024) + δ| ≤ s j
  --> ⊢ t * (↑(round ((a + N + δ) * (1024 * ↑K))) / (1024 * ↑K) - a - ξ i d) - … ≤ …
  have : t * (round ((a + N + δ) * (1024 * K)) / (1024 * K)) ≤ t * (round (x j θ) / (1024 * K)) := by
    rw [show x j θ = (a + mAt j + θ / 1024 + τ * s j) * (1024 * K) by ring, round_eq, round_eq]
    --> ⊢ t * (↑⌊(a + N + δ) * (1024 * ↑K) + 1 / 2⌋ / (1024 * ↑K)) ≤ t * (↑⌊(a + mAt j + θ / 1024 + τ * s j) * (1024 * ↑K) + 1 / 2⌋ / (1024 * ↑K))
    unfold τ; split_ifs with h <;> [gcongr t * ?_; refine mul_le_mul_of_nonpos_left ?_ (le_of_not_ge h)] <;>
      gcongr 5 <;> linarith only [abs_le.1 near]
  simp only [ξ, hu, e j (mem_Ico.2 hj) θ hθ, gap, sub_div, show x j θ / (1024 * K) = a + mAt j + θ / 1024 + τ * s j by unfold x; /-> ⊢ (↑K * θ + (a + mAt j + τ * s j) * (1024 * ↑K)) / (1024 * ↑K) = a + mAt j + θ / 1024 + τ * s j -/ field]
  --> ⊢ t * (… - quant (knot j + θ * mass j)) - … ≤ t * (mAt j + θ / 1024 - quant (knot j + θ * mass j) + (↑(round (x j θ)) / (1024 * ↑K) - (a + mAt j + θ / 1024 + τ * s j)) + τ * s j - M) - D ^ 2 * t ^ 2 / 2
  linarith only [this, I]

end
end Poly.Machine
end

section -- Machine.Past
/-! What is known at an address, and Azuma's inequality along the heap. -/

namespace Poly.Machine
open Finset MeasureTheory Real Chance
noncomputable section

variable {α β γ ι : Type} {a b k m n v : ℕ} {d e : Draw} {P : Draw → Prop} {f g : Draw → ℝ}

def splice (m : ℕ) (d e : Draw) : Draw := fun k => if k.2 < m then d k else e k

theorem measurable_splice [MeasurableSpace α] {d e : α → Draw} (hd : Measurable d) (he : Measurable e) :
    Measurable fun x => splice m (d x) (e x) := measurable_pi_lambda _ fun k => by unfold splice; /-> ⊢ Measurable fun c => if k.2 < m then d c k else e c k -/ split_ifs <;> fun_prop

theorem le_splice (m) (f : Draw → ENNReal) : ∫⁻ d, f d ∂law ≤ ∫⁻ d, ∫⁻ e, f (splice m d e) ∂law ∂law := by
  suffices (law.prod law).map (fun p => splice m p.1 p.2) = law by
    --> this : Measure.map (fun p => splice m p.1 p.2) (law.prod law) = law
    nth_rw 1 [← this]; /-> ⊢ ∫⁻ (d : Draw), f d ∂Measure.map (fun p => splice m p.1 p.2) (law.prod law) ≤ … -/ exact (lintegral_map_le ..).trans (lintegral_prod_le _)
  refine Measure.eq_infinitePi _ fun s t ht => ?_
  --> s : Finset (List ℕ × ℕ);  t : List ℕ × ℕ → Set ↑unitInterval
  --> ht : ∀ (i : List ℕ × ℕ), MeasurableSet (t i)
  --> ⊢ (Measure.map (fun p => splice m p.1 p.2) (law.prod law)) ((↑s).pi t) = ∏ i ∈ s, volume (t i)
  rw [Measure.map_apply (measurable_splice measurable_fst measurable_snd) (.pi s.countable_toSet fun _ _ => ht _), ← prod_filter_mul_prod_filter_not s (·.2 < m),
    ← Measure.infinitePi_pi (fun _ => volume) fun _ _ => ht _, ← Measure.infinitePi_pi (fun _ => volume) fun _ _ => ht _, ← Measure.prod_prod]
  refine congrArg _ (Set.ext fun p => ?_)
  --> p : Draw × Draw  ⊢ (p ∈ (fun x => splice m x.1 x.2) ⁻¹' (↑s).pi fun x => t x) ↔ p ∈ … ×ˢ …
  simp only [Set.mem_preimage, Set.mem_pi, splice, ite_mem, Set.mem_prod, mem_coe, mem_filter, and_imp, forall_and]

def Known (m : ℕ) (f : Draw → α) : Prop := ∀ d e, (∀ j < m, rand d j = rand e j) → f d = f e

theorem Known.const {x : α} : Known m fun _ => x := fun _ _ _ => rfl

theorem Known.mono {f : Draw → α} (h : Known m f) (le : m ≤ n) : Known n f := fun d e k => h d e fun j hj => k j (by omega_cut)

theorem Known.map {f : Draw → α} (h : Known m f) (g : α → β) : Known m fun d => g (f d) := fun d e k => congrArg g (h d e k)

theorem Known.add [Add α] {f g : Draw → α} (hf : Known m f) (hg : Known m g) : Known m fun d => f d + g d :=
  fun d e k => congrArg₂ _ (hf d e k) (hg d e k)

theorem Known.eq {f : Draw → α} (h : Known m f) (d e) : f (splice m d e) = f d := h _ _ fun j hj => by simp [rand, randint, uniform, splice, hj]

theorem Known.diag [MeasurableSpace α] {f : Draw → Draw → α} (h : Known m f) (hm : ∀ d, Measurable (f d)) : Measurable fun d => f d d := by
  let r (d) (j : Fin m) := rand d j
  have this (d) : f d d = f (r.invFun (r d)) d := congrFun (h _ _ fun j hj => congrFun r.apply_invFun_apply.symm ⟨j, hj⟩) d
  rw [funext this]
  --> ⊢ Measurable fun x => f (Function.invFun r (r x)) x
  exact (measurable_from_prod_countable_right (f := fun p : _ × _ => f (r.invFun p.1) p.2) fun x => hm (r.invFun x)).comp
    ((measurable_pi_lambda r fun _ => measurable_randint ..).prodMk measurable_id)

theorem Known.meas [MeasurableSpace α] {f : Draw → α} (h : Known m f) : Measurable f := (h.map fun x _ => x).diag fun _ => measurable_const

/-- `exp f` is settled at `b`, and its mean is at most 1 given the past at `a`. -/
structure Fair (a b : ℕ) (f : Draw → ℝ) : Prop where
  meas : Measurable f
  eq : ∀ m d e, b ≤ m → f (splice m d e) = f d
  le (d : Draw) : ∫⁻ e, .ofReal (exp (f (splice a d e))) ∂law ≤ 1

theorem Fair.sum {S : Finset ι} {p : ι → ℕ} {f : ι → Draw → ℝ} (hp : Set.InjOn p S) (h : ∀ i ∈ S, a ≤ p i ∧ Fair (p i) (p i + 1) (f i))
    (hb : ∀ i ∈ S, p i < b) : Fair a b fun d => ∑ i ∈ S, f i d := by
  classical
  induction S using induction_on_max_value p generalizing b with
  --> hp : Set.InjOn p ↑∅;  h : ∀ i ∈ ∅, a ≤ p i ∧ Fair (p i) (p i + 1) (f i);  hb : ∀ i ∈ ∅, p i < b
  --> ⊢ Fair a b fun d => ∑ i ∈ ∅, f i d
  | empty => constructor <;> simp
  | insert i S hi le ih => ?_
  --> i : ι;  hi : i ∉ S;  le : ∀ x ∈ S, p x ≤ p i
  --> ih : ∀ {b : ℕ}, Set.InjOn p ↑S → (∀ i ∈ S, a ≤ p i ∧ Fair (p i) (p i + 1) (f i)) → (∀ i ∈ S, p i < b) → Fair a b fun d => ∑ i ∈ S, f i d
  --> hp : Set.InjOn p ↑(insert i S);  h : ∀ i_1 ∈ insert i S, a ≤ p i_1 ∧ Fair (p i_1) (p i_1 + 1) (f i_1)
  --> hb : ∀ i_1 ∈ insert i S, p i_1 < b  ⊢ Fair a b fun d => ∑ i ∈ insert i S, f i d
  refine ⟨measurable_sum _ fun i hi => (h i hi).2.meas, fun m d e k => sum_congr rfl fun i hi => (h i hi).2.eq m d e ((hb i hi).trans_le k), fun d => ?_⟩
  --> d : Draw  ⊢ ∫⁻ (e : Draw), ENNReal.ofReal (rexp (∑ i ∈ insert i S, f i (splice a d e))) ∂law ≤ 1
  rw [forall_mem_insert] at h; rw [coe_insert, Set.injOn_insert hi] at hp
  --> hp : Set.InjOn p ↑S ∧ p i ∉ p '' ↑S
  --> h : (a ≤ p i ∧ Fair (p i) (p i + 1) (f i)) ∧ ∀ x ∈ S, a ≤ p x ∧ Fair (p x) (p x + 1) (f x)
  specialize ih hp.1 h.2 fun j hj => (le j hj).lt_of_ne fun e => hp.2 ⟨j, hj, e⟩
  --> ih : Fair a (p i) fun d => ∑ i ∈ S, f i d
  have this (x y) : splice a d (splice (p i) x y) = splice (p i) (splice a d x) y := by
    funext k; have := h.1.1; unfold splice; /-> k : List ℕ × ℕ;  this : a ≤ p i  ⊢ (if k.2 < a then d k else if k.2 < p i then x k else y k) = if k.2 < p i then if k.2 < a then d k else x k else y k -/ split_ifs <;> first | rfl | omega_cut
  refine (le_splice (p i) _).trans ((lintegral_mono fun x => ?_).trans (ih.le d))
  --> x : Draw
  --> ⊢ ∫⁻ (e : Draw), ENNReal.ofReal (rexp (∑ i_1 ∈ insert i S, f i_1 (splice a d (splice (p i) x e)))) ∂law ≤ ENNReal.ofReal (rexp (∑ i ∈ S, f i (splice a d x)))
  simp only [this, sum_insert hi, ih.eq _ _ _ le_rfl, exp_add, ENNReal.ofReal_mul (exp_nonneg _)]
  --> ⊢ ∫⁻ (e : Draw), ENNReal.ofReal (rexp (f i (splice (p i) (splice a d x) e))) * … ∂law ≤ ENNReal.ofReal (rexp (∑ i ∈ S, f i (splice a d x)))
  rw [lintegral_mul_const' _ _ (by simp)]
  --> ⊢ (∫⁻ (a_1 : Draw), ENNReal.ofReal (rexp (f i (splice (p i) (splice a d x) a_1))) ∂law) * … ≤ …
  exact mul_le_of_le_one_left' (h.1.2.le _)

/-- On the event `P`, the increment `x` at `m` behaves as if it were at most `D` in size, with mean at most `b`. -/
def Tame (P : Draw → Prop) (m : ℕ) (x : Draw → ℝ) (D b : ℝ) : Prop :=
  ∀ t, ∃ f, Fair m (m + 1) f ∧ ∀ d, P d → t * x d - (D ^ 2 * t ^ 2 / 2 + |t| * b) ≤ f d

theorem azuma {S : Finset ι} {p : ι → ℕ} {x : ι → Draw → ℝ} {c b : ι → ℝ} {D B : ℝ} (hp : Set.InjOn p S) (hD : 0 < D) (hB : 0 ≤ B)
    (h : ∀ i ∈ S, a ≤ p i ∧ Tame P (p i) (x i) D (b i)) (hc : ∑ i ∈ S, c i ^ 2 = 1) (hb : ∑ i ∈ S, b i ^ 2 ≤ B ^ 2) (d) :
    law.real {e | P (splice a d e) ∧ 8 * D + B < |∑ i ∈ S, c i * x i (splice a d e)|} ≤ 1 / 2 ^ 44 := by
  have key {c : ι → ℝ} (hc : ∑ i ∈ S, c i ^ 2 = 1) : law.real {e | P (splice a d e) ∧ 8 * D + B < ∑ i ∈ S, c i * x i (splice a d e)} ≤ 1 / 2 ^ 45 := by
    choose! f F le using fun i hi => (h i hi).2 (8 / D * c i)
    --> f : ι → Draw → ℝ;  F : ∀ i ∈ S, Fair (p i) (p i + 1) (f i)
    --> le : ∀ i ∈ S, ∀ (d : Draw), P d → 8 / D * c i * x i d - (D ^ 2 * (8 / D * c i) ^ 2 / 2 + |8 / D * c i| * b i) ≤ f i d
    replace F := Fair.sum hp (fun i hi => ⟨(h i hi).1, F i hi⟩) fun i hi => Nat.lt_succ_of_le (le_sup hi)
    --> F : Fair a (S.sup p).succ fun d => ∑ i ∈ S, f i d
    have m := (F.meas.comp (measurable_splice (m := a) (measurable_const (a := d)) measurable_id')).exp.ennreal_ofReal
    --> m : Measurable fun x => ENNReal.ofReal (rexp (((fun d => ∑ i ∈ S, f i d) ∘ fun x => splice a d x) x))
    refine ENNReal.toReal_le_of_le_ofReal (by simp) ((meas_le_lintegral₀ (m.const_mul _).aemeasurable fun e he => ?_).trans
      ((lintegral_const_mul _ m).trans_le (mul_le_of_le_one_right' (F.le d))))
    --> e : Draw;  he : e ∈ {e | P (splice a d e) ∧ 8 * D + B < ∑ i ∈ S, c i * x i (splice a d e)}
    --> ⊢ 1 ≤ ENNReal.ofReal (1 / 2 ^ 45) * ENNReal.ofReal (rexp (((fun d => ∑ i ∈ S, f i d) ∘ fun x => splice a d x) e))
    have cs := sum_mul_le_sqrt_mul_sqrt S (|c ·|) b
    --> cs : ∑ i ∈ S, |c i| * b i ≤ √(∑ i ∈ S, |c i| ^ 2) * √(∑ i ∈ S, b i ^ 2)
    simp only [sq_abs, hc, sqrt_one, one_mul] at cs
    --> cs : ∑ i ∈ S, |c i| * b i ≤ √(∑ i ∈ S, b i ^ 2)
    rw [← ENNReal.ofReal_mul (by simp), ENNReal.one_le_ofReal, one_div_mul_eq_div, one_le_div (by simp), ← log_le_iff_le_exp (by simp), log_pow]
    --> ⊢ ↑45 * log 2 ≤ ((fun d => ∑ i ∈ S, f i d) ∘ fun x => splice a d x) e
    refine le_trans ?_ (sum_le_sum fun i hi => le i hi _ he.1)
    --> ⊢ ↑45 * log 2 ≤ ∑ i ∈ S, (8 / D * c i * x i ((fun x => splice a d x) e) - (D ^ 2 * (8 / D * c i) ^ 2 / 2 + |8 / D * c i| * b i))
    simp only [sum_sub_distrib, sum_add_distrib, mul_pow, abs_mul, abs_of_pos (show 0 < 8 / D by positivity), mul_assoc, ← sum_div, ← mul_sum, hc]
    --> ⊢ ↑45 * log 2 ≤ 8 / D * ∑ i ∈ S, c i * x i (splice a d e) - (D ^ 2 * ((8 / D) ^ 2 * 1) / 2 + 8 / D * ∑ i ∈ S, |c i| * b i)
    have : log 2 ≤ 0.71 := (log_le_iff_le_exp two_pos).2 ((sum_le_exp_of_nonneg (by norm_num) 4).trans' (by norm_num [sum_range_succ, Nat.factorial]))
    grw [← he.2, cs, hb, sqrt_sq hB, this]; field_simp; /-> ⊢ ↑45 * 0.71 * D * 2 ≤ 8 * ((8 * D + B) * 2 - (8 * D + B * 2)) -/ linarith only [hD]
  refine (measureReal_mono fun e he => ?_).trans ((measureReal_union_le ..).trans ((add_le_add (key hc) (@key (-c) (by simpa))).trans (by norm_num)))
  --> e : Draw;  he : e ∈ {e | P (splice a d e) ∧ 8 * D + B < |∑ i ∈ S, c i * x i (splice a d e)|}
  --> ⊢ e ∈ {e | P (splice a d e) ∧ 8 * D + B < ∑ i ∈ S, c i * x i (splice a d e)} ∪ {e | P (splice a d e) ∧ 8 * D + B < ∑ i ∈ S, (-c) i * x i (splice a d e)}
  simpa [he.1] using lt_abs.1 he.2

variable [Checked]

theorem known_heap (h : n < m) : Known m (mRunH · k n) := fun d e s => by
  --> ⊢ (fun x => mRunH x k n) d = (fun x => mRunH x k n) e
  induction n using Nat.strong_induction_on with | _ n ih => ?_
  --> ih : ∀ m_1 < n, m_1 < m → (fun x => mRunH x k m_1) d = (fun x => mRunH x k m_1) e
  simp only [Checked.fix _ k n]
  --> ⊢ step { pb := mBase k, peek := peek (mRunH d k) n, noise := mRun.noise d n, mix := mRun.mix (peek (mRunH d k) n) n, scale := mRun.scale, finish := mRound } n = step { pb := mBase k, peek := peek (mRunH e k) n, noise := mRun.noise e n, mix := mRun.mix (peek (mRunH e k) n) n, scale := mRun.scale, finish := mRound } n
  refine congrArg₂ (fun p q => step ⟨_, p, q, mRun.mix p n, _, _⟩ n) (funext₂ fun q j => ite_congr rfl (fun _ => ?_) fun _ => rfl) (funext₂ fun j _ => ?_)
  --> q j : ℕ;  x✝ : q < n ∨ q < n / 2 ∨ q < n / 4 ∨ q < n / 8 ∨ q < n / 16
  --> ⊢ mRunH d k (q - j) = mRunH e k (q - j)
  exacts [ih (q - j) (by omega_cut) (by omega_cut), congrArg mNormal (s (n - j) (by omega_cut))]

theorem known_ok : Known m (Ok k m) := fun d e s => propext (forall₂_congr fun _ h => by simp only [known_heap h d e s])

theorem known_ideal (hv : v < mN) (h : mAlias v = 0) :
    Known (mEnd v) (fun d => ideal (mRunH d k) v) ∧ Known (mAddr v) fun d => lin (ideal (mRunH d k)) v := by
  induction v using Nat.strong_induction_on with | _ v ih => ?_
  --> ih : ∀ m < v, m < mN → mAlias m = 0 → (Known (mEnd m) fun d => ideal (mRunH d k) m) ∧ Known (mAddr m) fun d => lin (ideal (mRunH d k)) m
  have V := static.var v hv
  --> V : mVarOk v
  have K : Known (mAddr v) fun d => lin (ideal (mRunH d k)) v := fun d e s =>
    V.lin_congr fun u B => (ih u B.lt (B.lt.trans hv) B.live).1.mono B.addr d e s
  refine ⟨fun d e s => ?_, K⟩
  --> d e : Draw;  s : ∀ j < mEnd v, rand d j = rand e j
  --> ⊢ (fun d => ideal (mRunH d k) v) d = (fun d => ideal (mRunH d k) v) e
  simp only [V.ideal_eq, K.mono V.addr.2.1 d e s]
  --> ⊢ (if mExact v then val (mRunH d k) v else lin (ideal (mRunH e k)) v) = if mExact v then val (mRunH e k) v else lin (ideal (mRunH e k)) v
  refine if_congr .rfl (funext₂ fun i c => ite_congr rfl (fun hc => sum_congr rfl fun x hx => sum_ext fun n hn => ?_) fun _ => rfl) rfl
  --> i c : ℕ;  hc : c < mW v;  x : (_ : ℕ) × ℕ
  --> hx : x ∈ {x ∈ pairs (mSegs v) fun s => F.len (mA v s) | mB x.fst + x.snd = i};  n : ℕ
  --> hn : n < F.words (mA v x.fst)
  --> ⊢ ↑(word (mRunH d k) v x.fst x.snd c n) * mE (512 + mGrid (mSt v x.fst n)) = ↑(word (mRunH e k) v x.fst x.snd c n) * mE (512 + mGrid (mSt v x.fst n))
  simp only [mem_filter, pairs, mem_sigma, mem_range] at hx
  --> hx : (x.fst < mSegs v ∧ x.snd < F.len (mA v x.fst)) ∧ mB x.fst + x.snd = i
  simp only [word, known_heap ((V.live h).paged ⟨hx.1.1, hx.1.2, hc⟩ hn).hi d e s]

theorem known_node (hv : v < mN) : Known (mEnd v) fun d => node (ideal (mRunH d k)) v := fun d e s => by
  --> ⊢ (fun d => node (ideal (mRunH d k)) v) d = (fun d => node (ideal (mRunH d k)) v) e
  have H := (static.var v hv).holds
  --> H : Holds (F.src (mLink v 1)) v
  unfold node; /-> ⊢ (fun d i c => -mVal (F.co (mLink v 1)) * turn (F.tw (mLink v 1)) (ideal (mRunH d k) (F.src (mLink v 1)) i) c) d = (fun d i c => -mVal (F.co (mLink v 1)) * turn (F.tw (mLink v 1)) (ideal (mRunH d k) (F.src (mLink v 1)) i) c) e -/ simp only [(known_ideal (H.le.trans_lt hv) H.own).1.mono H.addr d e s]

def amp (v s : ℕ) : ℝ := mVal (F.co (mLink v 0)) * mE (541 + mAmp v s)

/-- A variable of task `k` that has noise. -/
structure Noisy (k v : ℕ) : Prop where
  lt : v < mN
  ex : mExact v
  job : mOwner v < eNFix
  task : mTask (mOwner v) = k

theorem Noisy.live (h : Noisy k v) : mLiveOk v := have V := static.var v h.lt; V.live (V.exact h.ex)

theorem Noisy.ok {s} (h : Noisy k v) (hs : s < mSegs v) : mNoiseOk v s := have V := static.var v h.lt
  (((V.fix.resolve_left (· (V.exact h.ex))).resolve_left h.job.not_ge).err s hs).noise.resolve_left (· h.ex)

theorem Noisy.pos {s} (h : Noisy k v) (hs : s < mSegs v) : 0 < amp v s := mul_pos (mul_pos (h.ok hs).pos (mE_pos _)) (mE_pos _)

set_option exponentiation.threshold 3000 in
theorem Noisy.tame {s r c} (h : Noisy k v) (p : Spot v s r c) (le : mEnd v ≤ m) :
    Tame (Ok k m) (addr v s r c) (fun d => own (ideal (mRunH d k)) v (mB s + r) c / amp v s - ξ (addr v s r c) d)
      (mDev (mKind (mStage (mOwner v))) / 2 ^ 30) (3 / 2 ^ 30 + mEps v s / 2 ^ 30) := fun t => by
  --> ⊢ ∃ f, Fair (addr v s r c) (addr v s r c + 1) f ∧ ∀ (d : Draw), Ok k m d → t * (fun d => own (ideal (mRunH d k)) v (mB s + r) c / amp v s - ξ (addr v s r c) d) d - ((↑(mDev (mKind (mStage (mOwner v)))) / 2 ^ 30) ^ 2 * t ^ 2 / 2 + |t| * (3 / 2 ^ 30 + ↑(mEps v s) / 2 ^ 30)) ≤ f d
  have N := h.ok p.seg; have V := static.var v h.lt; have pos := h.pos p.seg
  --> N : mNoiseOk v s;  V : mVarOk v;  pos : 0 < amp v s
  obtain ⟨z, hz⟩ := (static.store.mant _ (V.co 0 (Nat.zero_lt_of_lt V.first.1)).lt.1).win.1
  --> z : ℤ;  hz : mMant (F.co (mLink v 0) / 2048) = ↑z
  obtain ⟨z, rfl⟩ := Int.eq_succ_of_zero_lt (Int.cast_pos.1 (hz ▸ N.pos))
  --> z : ℕ;  hz : mMant (F.co (mLink v 0) / 2048) = ↑(↑z + 1)
  obtain ⟨j, hj⟩ := Nat.le.dest N.grid
  --> j : ℕ;  hj : 493 + mGrid (mLast v s) + j = mNoise v s
  have e : amp v s = (z + 1) * mE (29 + mNoise v s) := by push_cast [amp, mVal, hz, mNoise, mE]; /-> ⊢ (↑z + 1) * (2 ^ (512 + F.co (mLink v 0) % 2048) / 2 ^ 1024) * (2 ^ (541 + mAmp v s) / 2 ^ 1024) = (↑z + 1) * (2 ^ (29 + (F.co (mLink v 0) % 2048 + mAmp v s)) / 2 ^ 1024) -/ ring
  have up {x a} (h : mUp x a (mNoise v s) < CAP) : x * mE a / 2 ≤ mUp x a (mNoise v s) / 2 ^ 30 * amp v s := by
    grw [e, mE, mE, ← mul_div_assoc, mUp_le h, ← z.zero_le]; /-> ⊢ ↑(mUp x a (mNoise v s)) * 2 ^ mNoise v s / 2 ^ 1024 / 2 ≤ ↑(mUp x a (mNoise v s)) / 2 ^ 30 * ((↑0 + 1) * (2 ^ (29 + mNoise v s) / 2 ^ 1024)) -/ exact le_of_eq (by ring)
  obtain ⟨K, hK, e⟩ : ∃ K : ℕ, 0 < K ∧ mE (512 + mGrid (mLast v s)) = amp v s / (1024 * K) :=
    ⟨(z + 1) * 2 ^ j, by positivity, by push_cast [e, ← hj, mE, pow_add]; /-> ⊢ 2 ^ 512 * 2 ^ mGrid (mLast v s) / 2 ^ 1024 = (↑z + 1) * (2 ^ 29 * (2 ^ 493 * 2 ^ mGrid (mLast v s) * 2 ^ j) / 2 ^ 1024) / (1024 * ((↑z + 1) * 2 ^ j)) -/ field⟩
  obtain ⟨h1, h2⟩ := lt_min_iff.1 N.dev
  --> h1 : 40960 + mUp 1 (512 + mGrid (mLast v s)) (mNoise v s) + mEps v s < mDev (mKind (mStage (mOwner v)))
  --> h2 : 40960 + mUp 1 (512 + mGrid (mLast v s)) (mNoise v s) + mEps v s < 4503599627370496
  choose Y hm hY key using (normal_mgf (ε := mEps v s / 2 ^ 30) (D := mDev (mKind (mStage (mOwner v))) / 2 ^ 30) hK (by positivity) (by
    --> ⊢ 40960 / 2 ^ 30 + 1 / (2048 * ↑K) + ↑(mEps v s) / 2 ^ 30 ≤ ↑(mDev (mKind (mStage (mOwner v)))) / 2 ^ 30
    have : (1 / (2048 * K) : ℝ) ≤ _ := ((div_le_iff₀ pos).2 (@up 1 (512 + mGrid (mLast v s)) (by omega_cut))).trans_eq' (by rw [e]; /-> ⊢ ↑1 * (amp v s / (1024 * ↑K)) / 2 / amp v s = 1 / (2048 * ↑K) -/ field)
    --> this : 1 / (2048 * ↑K) ≤ ↑(mUp 1 (512 + mGrid (mLast v s)) (mNoise v s)) / 2 ^ 30
    rify at h1; linarith only [h1, this]) · t)
  --> Y : ℝ → ℝ → ℝ;  hm : ∀ (x : ℝ), Measurable (Y x)
  --> hY : ∀ (x : ℝ), ∫⁻ (u : ℝ) in Set.Icc 0 1, ENNReal.ofReal (rexp (Y x u)) ≤ 1
  --> key : ∀ (x : ℝ) (d : Draw) (i : ℕ) (δ : ℝ), mNormal (rand d i) ≠ 0 → |δ| ≤ ↑(mEps v s) / 2 ^ 30 → t * (↑(round ((x + ↑(sg (mNormal (rand d i))) / 2 ^ 29 + δ) * (1024 * ↑K))) / (1024 * ↑K) - x - ξ i d) - ((↑(mDev (mKind (mStage (mOwner v)))) / 2 ^ 30) ^ 2 * t ^ 2 / 2 + |t| * (3 / 2 ^ 30 + ↑(mEps v s) / 2 ^ 30)) ≤ Y x (uniform d i)
  have A := ((known_ideal (k := k) h.lt (V.exact h.ex)).2.mono (h.live.first p).lo).map fun f => f (mB s + r) c / amp v s
  --> A : Known (addr v s r c) fun d => lin (ideal (mRunH d k)) v (mB s + r) c / amp v s
  refine ⟨_, ⟨(A.map fun a d => Y a (uniform d (addr v s r c))).diag fun _ => (hm _).comp (measurable_uniform _), fun m d e lt => ?_, fun d => ?_⟩,
    fun d o => ?_⟩
  --> le : mEnd v ≤ m✝;  d e : Draw;  lt : addr v s r c + 1 ≤ m
  --> ⊢ Y (lin (ideal (mRunH (splice m d e) k)) v (mB s + r) c / amp v s) (uniform (splice m d e) (addr v s r c)) = Y (lin (ideal (mRunH d k)) v (mB s + r) c / amp v s) (uniform d (addr v s r c))
  · exact congrArg₂ Y ((A.mono (Nat.le_of_lt lt)).eq d e) (congrArg _ (if_pos lt))
  --> d : Draw
  --> ⊢ ∫⁻ (e : Draw), ENNReal.ofReal (rexp (Y (lin (ideal (mRunH (splice (addr v s r c) d e) k)) v (mB s + r) c / amp v s) (uniform (splice (addr v s r c) d e) (addr v s r c)))) ∂law ≤ 1
  · exact le_of_eq_of_le (lintegral_congr fun e => congrArg₂ (fun a u => ENNReal.ofReal (exp (Y a u))) (A.eq d e) (by simp [uniform, splice]))
      (((law_uniform (addr v s r c)).lintegral_comp (hm _).exp.ennreal_ofReal).trans_le (hY _))
  --> d : Draw;  o : Ok k m d
  --> ⊢ … ≤ Y (lin (ideal (mRunH d k)) v (mB s + r) c / amp v s) (uniform d (addr v s r c))
  obtain ⟨ne, δ, hδ, eq⟩ := Run.Has.noisy (o := o) ⟨h.lt, V.exact h.ex, h.task, le⟩ h.job p h.ex
  --> ne : mNormal (randint d (addr v s r c) 9223372036854775808) ≠ 0;  δ : ℝ
  --> hδ : |δ| ≤ ↑(mErr v s) * mE (512 + F.unit (mLast v s))
  --> eq : ideal o.run.H v (mB s + r) c = ↑(round ((lin (ideal o.run.H) v (mB s + r) c + mVal (F.co (mLink v 0)) * mE (512 + mAmp v s) * ↑(sg (mNormal (randint d (addr v s r c) 9223372036854775808))) + δ) / mE (512 + mGrid (mLast v s)))) * mE (512 + mGrid (mLast v s))
  refine le_of_eq_of_le (congrArg (fun x => t * (x - _) - _) ?_) (key _ d _ (δ / amp v s) ne ?_)
  --> ⊢ … = ↑(round ((… / amp v s + ↑(sg (mNormal (rand d (addr v s r c)))) / 2 ^ 29 + δ / amp v s) * (1024 * ↑K))) / (1024 * ↑K) - lin (ideal (mRunH d k)) v (mB s + r) c / amp v s
  · simp only [own, if_pos (V.exact h.ex), show ideal (mRunH d k) v _ c = _ from eq, e, Ok.run, rand]
    rw [show _ * mE (512 + _) = amp v s / 2 ^ 29 by unfold amp mE; /-> ⊢ mVal (F.co (mLink v 0)) * (2 ^ (512 + mAmp v s) / 2 ^ 1024) = mVal (F.co (mLink v 0)) * (2 ^ (541 + mAmp v s) / 2 ^ 1024) / 2 ^ 29 -/ ring]
    --> ⊢ (↑(round ((… + amp v s / 2 ^ 29 * ↑(sg (mNormal (randint d (addr v s r c) 9223372036854775808))) + δ) / (amp v s / (1024 * ↑K)))) * (amp v s / (1024 * ↑K)) - …) / amp v s = ↑(round ((lin (ideal (mRunH d k)) v (mB s + r) c / amp v s + ↑(sg (mNormal (randint d (addr v s r c) 9223372036854775808))) / 2 ^ 29 + δ / amp v s) * (1024 * ↑K))) / (1024 * ↑K) - lin (ideal (mRunH d k)) v (mB s + r) c / amp v s
    generalize lin _ _ _ _ = a, (sg _ : ℝ) = x
    --> a x : ℝ
    --> ⊢ (↑(round ((a + amp v s / 2 ^ 29 * x + δ) / (amp v s / (1024 * ↑K)))) * (amp v s / (1024 * ↑K)) - a) / amp v s = ↑(round ((a / amp v s + x / 2 ^ 29 + δ / amp v s) * (1024 * ↑K))) / (1024 * ↑K) - a / amp v s
    rw [show (a + _ + δ) / _ = (a / amp v s + x / 2 ^ 29 + δ / amp v s) * (1024 * K) by field]
    --> ⊢ (… * (amp v s / (1024 * ↑K)) - a) / amp v s = ↑(round ((a / amp v s + x / 2 ^ 29 + δ / amp v s) * (1024 * ↑K))) / (1024 * ↑K) - a / amp v s
    generalize round (_ : ℝ) = y; /-> y : ℤ  ⊢ (↑y * (amp v s / (1024 * ↑K)) - a) / amp v s = ↑y / (1024 * ↑K) - a / amp v s -/ field
  --> ⊢ |δ / amp v s| ≤ ↑(mEps v s) / 2 ^ 30
  · rw [abs_div, abs_of_pos pos, div_le_iff₀ pos]
    --> ⊢ |δ| ≤ ↑(mEps v s) / 2 ^ 30 * amp v s
    exact hδ.trans ((up (le_add_self.trans_lt h2)).trans_eq' (by unfold mE; /-> ⊢ ↑(mErr v s) * (2 ^ (513 + F.unit (mLast v s)) / 2 ^ 1024) / 2 = ↑(mErr v s) * (2 ^ (512 + F.unit (mLast v s)) / 2 ^ 1024) -/ ring))

end
end Poly.Machine
end

section -- Machine.Stage
/-! One stage of a sketch multiplies a variance by a χ² variable, nearly. -/

namespace Poly.Machine
open Finset MeasureTheory Real Chance
noncomputable section

variable {ι : Type} {S : Finset ι} {c g j k m n w κ : ℕ} {a f : ℕ → ℝ} {φ : ℝ → ℝ} {x y : ℝ}

/-- A quaternion times a row of quaternions. -/
def qmul (a f : ℕ → ℝ) (c : ℕ) : ℝ := ∑ q ∈ range 4, a q * turn q f c

theorem turn_block : turn g f (4 * m + j) = turn g (fun j => f (4 * m + j)) j := by
  simp only [turn, sgn, swap, Nat.mul_add_mod, Nat.mul_add_div four_pos, mul_add, add_assoc]

theorem qmul_block : qmul a f (4 * m + j) = qmul a (fun j => f (4 * m + j)) j := by simp only [qmul, turn_block]

def bar (a : ℕ → ℝ) (q : ℕ) : ℝ := if q = 0 then a q else -a q

theorem qmul_four (a f t : ℕ → ℝ) : (∀ g < 4, ∀ c < 4, turn g (qmul a f) c = qmul (turn g a) f c) ∧
    ∑ c ∈ range 4, t c * qmul a f c = ∑ c ∈ range 4, qmul (bar a) t c * f c ∧
    ∑ c ∈ range 4, qmul (bar a) f c ^ 2 = (∑ q ∈ range 4, a q ^ 2) * ∑ c ∈ range 4, f c ^ 2 ∧
    ∀ g < 4, ∑ c ∈ range 4, turn g f c ^ 2 = ∑ c ∈ range 4, f c ^ 2 := by
  branch [↓Nat.forall_lt_succ_right, ↓Nat.not_lt_zero, false_implies, implies_true, true_and, qmul, turn, sgn, swap, mTwist, bar, ↓sum_range_succ,
    ↓sum_range_zero, Nat.reduceMod, Nat.reduceMul, Nat.reduceAdd, Nat.reduceDiv]
  and_intros <;> ring1

theorem turn_qmul (hg : g < 4) : turn g (qmul a f) c = qmul (turn g a) f c := by
  have h := c.mod_lt four_pos
  --> h : c % 4 < 4
  rw [← c.div_add_mod 4, turn_block, qmul_block, ← (qmul_four a _ a).1 g hg _ h, turn, turn, qmul_block]

theorem sum_turn (hg : g < 4) (h : g = 0 ∨ w % 4 = 0) : ∑ c ∈ range w, turn g f c ^ 2 = ∑ c ∈ range w, f c ^ 2 := by
  obtain rfl | ⟨n, rfl⟩ := h.imp_right Nat.dvd_of_mod_eq_zero
  --> hg : 0 < 4;  h : 0 = 0 ∨ w % 4 = 0  ⊢ ∑ c ∈ range w, turn 0 f c ^ 2 = ∑ c ∈ range w, f c ^ 2
  · rw [turn_zero]
  --> n : ℕ;  h : g = 0 ∨ 4 * n % 4 = 0
  --> ⊢ ∑ c ∈ range (4 * n), turn g f c ^ 2 = ∑ c ∈ range (4 * n), f c ^ 2
  simp only [sum_blocks, turn_block, (qmul_four f _ f).2.2.2 g hg]

def combine (S : Finset ι) (a y : ι → ℕ → ℝ) (c : ℕ) : ℝ := ∑ i ∈ S, qmul (a i) (y i) c

def energy (S : Finset ι) (a : ι → ℕ → ℝ) : ℝ := ∑ i ∈ S, ∑ q ∈ range 4, a i q ^ 2

theorem measurable_combine (a) (p : ι → ℕ → ℕ) (c) : Measurable fun d => combine S a (fun i c => ξ (p i c) d) c :=
  measurable_sum _ fun _ _ => measurable_sum _ fun _ _ => ((law_ξ _).measurable.const_mul _).const_mul _

theorem law_combine {a} {p : ι → ℕ → ℕ} (hw : 0 < w ∧ w % 4 = 0) (hp : Set.InjOn p.uncurry (S ×ˢ range w : Finset _)) (ha : energy S a = 1) (hx : 0 ≤ x) :
    law.real {d | x ≤ ∑ c ∈ range w, combine S a (fun i c => ξ (p i c) d) c ^ 2} = mPoisson (w / 2) (x / 2) := by
  have := @chi_square x (w / 2 - 1) _ _ _ hp fun c d => combine S a (fun i c => ξ (p i c) d) c
  rw [show 2 * (w / 2 - 1) + 2 = w by omega_cut, Nat.sub_add_cancel (by omega_cut)] at this
  obtain ⟨n, rfl⟩ := Nat.dvd_of_mod_eq_zero hw.2
  --> n : ℕ;  hw : 0 < 4 * n ∧ 4 * n % 4 = 0;  hp : Set.InjOn (Function.uncurry p) ↑(S ×ˢ range (4 * n))
  --> ⊢ law.real {d | x ≤ ∑ c ∈ range (4 * n), …} = mPoisson (4 * n / 2) (x / 2)
  refine this (fun t i => qmul (bar (a i.1)) t i.2) (fun _ _ _ => by simp only [qmul, turn, Pi.add_apply, mul_add, sum_add_distrib]) (fun t => ?_) (fun t d => ?_) hx <;> rw [sum_product]
  --> t : ℕ → ℝ
  --> ⊢ ∑ x ∈ S, ∑ y ∈ range (4 * n), qmul (bar (a (x, y).1)) t (x, y).2 ^ 2 = ∑ c ∈ range (4 * n), t c ^ 2
  · rw [← one_mul (∑ c ∈ range _, _), ← ha, energy, sum_mul]
    --> ⊢ … = ∑ i ∈ S, (∑ q ∈ range 4, a i q ^ 2) * ∑ c ∈ range (4 * n), t c ^ 2
    simp only [sum_blocks, qmul_block, (qmul_four _ _ t).2.2.1, ← mul_sum]
  --> t : ℕ → ℝ;  d : Draw
  --> ⊢ ∑ c ∈ range (4 * n), t c * … = ∑ x ∈ S, ∑ y ∈ range (4 * n), qmul (bar (a (x, y).1)) t (x, y).2 * ξ (Function.uncurry p (x, y)) d
  · simp only [combine, mul_sum]; rw [sum_comm]
    --> ⊢ ∑ y ∈ S, ∑ x ∈ range (4 * n), t x * qmul (a y) (fun c => ξ (p y c) d) x = ∑ x ∈ S, ∑ x_1 ∈ range (4 * n), qmul (bar (a x)) t x_1 * ξ (Function.uncurry p (x, x_1)) d
    simp only [sum_blocks, qmul_block, (qmul_four _ _ _).2.1, Function.uncurry]

theorem minkowski (hw : 0 < w) (h : ∀ c < w, |f c - a c| ≤ y) (le : w * (y + √x) ^ 2 ≤ ∑ c ∈ range w, a c ^ 2) : x ≤ (∑ c ∈ range w, f c ^ 2) / w := by
  have hy := (abs_nonneg _).trans (h 0 hw)
  --> hy : 0 ≤ y
  obtain ⟨s, hs, e⟩ : ∃ s, 0 ≤ s ∧ s ^ 2 = (∑ c ∈ range w, f c ^ 2) / w := ⟨_, sqrt_nonneg _, sq_sqrt (by positivity)⟩
  rw [← e, ← sqrt_le_left hs, ← add_le_add_iff_left y]
  --> ⊢ y + √x ≤ y + s
  rw [eq_div_iff (by positivity)] at e
  --> e : s ^ 2 * ↑w = ∑ c ∈ range w, f c ^ 2
  have cs : ∑ c ∈ range w, |f c| ≤ w * s := le_of_sq_le_sq (by convert! sum_mul_sq_le_sq_mul_sq (range w) 1 (|f ·|) using 1 <;> simp [← e]; ring) (by positivity)
  refine le_of_sq_le_sq (le_of_mul_le_mul_left (le.trans ?_) (by positivity)) (by positivity)
  --> ⊢ ∑ c ∈ range w, a c ^ 2 ≤ ↑w * (y + s) ^ 2
  refine (sum_le (g := fun c => (y + |f c|) ^ 2) fun c hc => by grw [← h c hc, abs_sub_comm, ← abs_add_le]; simp).trans ?_
  --> ⊢ ∑ j ∈ range w, (y + |f j|) ^ 2 ≤ ↑w * (y + s) ^ 2
  simp only [add_sq, sum_add_distrib, ← mul_sum, sq_abs, ← e, sum_const, card_range]
  --> ⊢ w • y ^ 2 + 2 * y * ∑ i ∈ range w, |f i| + s ^ 2 * ↑w ≤ ↑w * (y ^ 2 + 2 * y * s + s ^ 2)
  grw [cs]; /-> ⊢ w • y ^ 2 + 2 * y * (↑w * s) + s ^ 2 * ↑w ≤ ↑w * (y ^ 2 + 2 * y * s + s ^ 2) -/ exact le_of_eq (by ring)

structure Good (φ : ℝ → ℝ) : Prop where
  convex : ConvexOn ℝ .univ φ
  anti : Antitone φ
  pos (x : ℝ) : 0 ≤ φ x

theorem Good.scale (h : Good φ) (hy : 0 ≤ y) : Good fun x => φ (y * x) :=
  ⟨h.convex.comp_linearMap (.mulLeft ℝ y), fun _ _ k => h.anti (by gcongr), fun _ => h.pos _⟩

theorem Good.mix (h : Good φ) (ha : ∀ j, 0 ≤ a j) (hf : ∀ j, 0 ≤ f j) : Good fun x => ∑ j ∈ range n, a j * φ (f j * x) := by
  have H (j) := h.scale (hf j)
  --> H : ∀ (j : ℕ), Good fun x => φ (f j * x)
  refine ⟨?_, fun x y k => sum_le fun j _ => (H j).anti.const_mul (ha j) k, fun x => sum_nonneg fun _ _ => mul_nonneg (ha _) (h.pos _)⟩
  --> ⊢ ConvexOn ℝ Set.univ fun x => ∑ j ∈ range n, a j * φ (f j * x)
  rw [← sum_fn]
  --> ⊢ ConvexOn ℝ Set.univ (∑ c ∈ range n, fun x => a c * φ (f c * x))
  exact sum_induction _ _ (fun _ _ => .add) (convexOn_const 0 convex_univ) fun j _ => (H j).convex.smul (ha j)

theorem mPoint_nonneg (j m) : 0 ≤ mPoint j m := by unfold mPoint mRho; /-> ⊢ 0 ≤ if j = 0 then 0 else (131 / 128) ^ j / (131 / 128) ^ m -/ positivity

theorem mPoint_mono (h : j ≤ k) : mPoint j m ≤ mPoint k m := by
  unfold mPoint mRho; split_ifs
  --> h✝¹ : j = 0;  h✝ : k = 0  ⊢ 0 ≤ 0
  exacts [le_rfl, by positivity, by omega_cut, by gcongr; /-> h✝¹ : ¬j = 0;  h✝ : ¬k = 0  ⊢ 1 ≤ 131 / 128 -/ norm_num]

variable [Checked] {P : Draw → Prop} {p : ι → ℕ → ℕ} {Z : Draw → ι → ℕ → ℝ} {X Y : Draw → ℝ} {B : ENNReal}

def smear (κ : ℕ) (φ : ℝ → ℝ) (x : ℝ) : ℝ := ∑ j ∈ range (mShells κ), mProb κ j / 2 ^ 44 * φ (mPoint j (mOne κ) * x)

theorem Good.smear (h : Good φ) : Good (smear κ φ) := h.mix (fun _ => by positivity) fun _ => mPoint_nonneg ..

/-- The numbers `Z d i c`, made at the addresses `p i c ≥ m`, are nearly Gaussian on the event `P`. -/
structure Stage (κ m : ℕ) (P : Draw → Prop) (S : Finset ι) (p : ι → ℕ → ℕ) (Z : Draw → ι → ℕ → ℝ) : Prop where
  kind : mKindOk κ
  inj : Set.InjOn p.uncurry (S ×ˢ range (mWidth κ) : Finset _)
  tame : ∃ b : ι → ℝ, 4 * ∑ i ∈ S, b i ^ 2 ≤ (mBias κ / 2 ^ 30) ^ 2 ∧
    ∀ i ∈ S, ∀ c < mWidth κ, m ≤ p i c ∧ Tame P (p i c) (fun d => Z d i c - ξ (p i c) d) (mDev κ / 2 ^ 30) (b i)

theorem Stage.close {a} (h : Stage κ m P S p Z) (ha : energy S a = 1) (hc : c < mWidth κ) (d) : law.real {e | P (splice m d e) ∧
    (8 * mDev κ + mBias κ : ℕ) / 1073741824 < |combine S a (Z (splice m d e)) c - combine S a (fun i c => ξ (p i c) e) c|} ≤ 1 / 2 ^ 44 := by
  obtain ⟨b, hb, T⟩ := h.tame
  --> b : ι → ℝ;  hb : 4 * ∑ i ∈ S, b i ^ 2 ≤ (↑(mBias κ) / 2 ^ 30) ^ 2
  --> T : ∀ i ∈ S, ∀ c < mWidth κ, m ≤ p i c ∧ Tame P (p i c) (fun d => Z d i c - ξ (p i c) d) (↑(mDev κ) / 2 ^ 30) (b i)
  have mem {i} (hi : i ∈ S ×ˢ range 4) : i.1 ∈ S ∧ i.2 < 4 ∧ swap i.2 c < mWidth κ := by
    rw [mem_product, mem_range] at hi; /-> hi : i.1 ∈ S ∧ i.2 < 4 -/ exact ⟨hi.1, hi.2, swap_lt hi.2 (.inr h.kind.width.2) hc⟩
  replace T (i) (hi : i ∈ _) := T _ (mem hi).1 _ (mem hi).2.2
  --> T : ∀ i ∈ S ×ˢ range 4, m ≤ p i.1 (swap i.2 c) ∧ Tame P (p i.1 (swap i.2 c)) (fun d => Z d i.1 (swap i.2 c) - ξ (p i.1 (swap i.2 c)) d) (↑(mDev κ) / 2 ^ 30) (b i.1)
  refine le_trans (measureReal_mono (Set.ofPred_subset_ofPred.2 fun e => And.imp_right (congrArg₂ (· < |·|) (by push_cast; ring) ?_).mp))
    (azuma (c := fun i => sgn i.2 c * a i.1 i.2) (B := mBias κ / 2 ^ 30) (fun i hi j hj e => ?_) (by simp [h.kind.pos]) (by positivity) T
      (by simpa only [← sq_abs (_ * _), abs_sgn, sq_abs (a _ _), sum_product] using! ha) (by simpa [sum_product, mul_sum] using hb) d)
  --> e : Draw
  --> ⊢ … = ∑ i ∈ S ×ˢ range 4, sgn i.2 c * a i.1 i.2 * (Z (splice m d e) i.1 (swap i.2 c) - ξ (p i.1 (swap i.2 c)) (splice m d e))
  · simp only [combine, qmul, ← sum_product', ← sum_sub_distrib]
    --> ⊢ ∑ x ∈ S ×ˢ range 4, (a x.1 x.2 * turn x.2 (Z (splice m d e) x.1) c - a x.1 x.2 * turn x.2 (fun c => ξ (p x.1 c) e) c) = …
    exact sum_congr rfl fun i hi => by simp only [turn, ξ, uniform, splice, if_neg (T i hi).1.not_gt]; /-> i : ι × ℕ;  hi : i ∈ S ×ˢ range 4  ⊢ a i.1 i.2 * (sgn i.2 c * Z (splice m d e) i.1 (swap i.2 c)) - a i.1 i.2 * (sgn i.2 c * quant ↑(e ([], p i.1 (swap i.2 c)))) = sgn i.2 c * a i.1 i.2 * (Z (splice m d e) i.1 (swap i.2 c) - quant ↑(e ([], p i.1 (swap i.2 c)))) -/ ring
  --> i : ι × ℕ;  hi : i ∈ ↑(S ×ˢ range 4);  j : ι × ℕ;  hj : j ∈ ↑(S ×ˢ range 4)
  --> e : p i.1 (swap i.2 c) = p j.1 (swap j.2 c)  ⊢ i = j
  have := Prod.mk.inj (@h.inj (i.1, swap i.2 c) (by simp [mem hi]) (j.1, swap j.2 c) (by simp [mem hj]) e)
  --> this : i.1 = j.1 ∧ swap i.2 c = swap j.2 c
  exact Prod.ext this.1 ((by kernel_decide : ∀ c < 4, ∀ i < 4, ∀ j < 4, mTwist (4 * c + i) / 2 = mTwist (4 * c + j) / 2 → i = j)
    _ (c.mod_lt four_pos) _ (mem hi).2.1 _ (mem hj).2.1 (Nat.add_left_cancel this.2))

theorem Stage.shells {a} (h : Stage κ m P S p Z) (ha : energy S a = 1) (d) : ∃ A : ℕ → Set Draw, (∀ j < mShells κ, law.real (A j) ≤ mProb κ j / 2 ^ 44) ∧
    ∀ e, P (splice m d e) → ∃ j < mShells κ, e ∈ A j ∧
      mPoint j (mOne κ) / mGain κ ≤ (∑ c ∈ range (mWidth κ), combine S a (Z (splice m d e)) c ^ 2) / mWidth κ := by
  obtain ⟨gain, -, pos⟩ := h.kind.pos
  --> gain : 0 < mGain κ;  pos : 0 < mShells κ
  let G (e) := combine S a fun i c => ξ (p i c) e
  let η : ℝ := (8 * mDev κ + mBias κ : ℕ) / 1073741824
  let E (j) := {e | j < mShells κ ∧ (j ≠ 0 → mWidth κ * (η + √(mPoint j (mOne κ) / mGain κ)) ^ 2 ≤ ∑ c ∈ range (mWidth κ), G e c ^ 2)}
  have tail (j) : law.real (E j) = mTail κ j := by
    unfold mTail; split_ifs with h1 h2
    --> h1 : j = 0  ⊢ law.real (E j) = 1
    exacts [by simp [E, h1, pos], by simp [E, h2.not_gt], .trans (by simp only [E, ne_eq, h1, not_le.1 h2, not_false_iff, true_and, true_imp_iff]; /-> h1 : ¬j = 0;  h2 : ¬mShells κ ≤ j  ⊢ law.real {e | ↑(mWidth κ) * (η + √(mPoint j (mOne κ) / mGain κ)) ^ 2 ≤ ∑ c ∈ range (mWidth κ), G e c ^ 2} = law.real {d | ↑(mWidth κ) * (↑(8 * mDev κ + mBias κ) / 1073741824 + √(mPoint j (mOne κ) / mGain κ)) ^ 2 ≤ ∑ c ∈ range (mWidth κ), combine S a (fun i c => ξ (p i c) d) c ^ 2} -/ rfl)
      (law_combine h.kind.width h.inj ha (by positivity))]
  refine ⟨fun j => E j \ E (j + 1) ∪ ⋃ c ∈ range (if j = 0 then mWidth κ else 0), {e | P (splice m d e) ∧ η < |combine S a (Z (splice m d e)) c - G e c|},
    fun j hj => ?_, fun e he => ?_⟩
  --> j : ℕ;  hj : j < mShells κ
  --> ⊢ law.real ((fun j => E j \ E (j + 1) ∪ ⋃ c ∈ range (if j = 0 then mWidth κ else 0), {e | P (splice m d e) ∧ η < |combine S a (Z (splice m d e)) c - G e c|}) j) ≤ ↑(mProb κ j) / 2 ^ 44
  · grw [measureReal_union_le, measureReal_biUnion_finset_le, sum_le fun c hc => h.close ha (by split_ifs at hc <;> omega_cut) d, measureReal_sdiff, tail, tail]
    --> ⊢ mTail κ j - mTail κ (j + 1) + ∑ j ∈ range (if j = 0 then mWidth κ else 0), 1 / 2 ^ 44 ≤ ↑(mProb κ j) / 2 ^ 44
    · rw [sum_const, card_range, nsmul_eq_mul]; /-> ⊢ mTail κ j - mTail κ (j + 1) + ↑(if j = 0 then mWidth κ else 0) * (1 / 2 ^ 44) ≤ ↑(mProb κ j) / 2 ^ 44 -/ linarith only [h.kind.prob j hj]
    --> ⊢ E (j + 1) ⊆ E j
    · exact fun e k => ⟨hj, fun _ => le_trans (by grw [mPoint_mono j.le_succ]) (k.2 j.succ_ne_zero)⟩
    --> ⊢ MeasurableSet (E (j + 1))
    · exact (MeasurableSet.const _).inter (.imp (.const _) ((measurable_sum _ fun c _ => (measurable_combine a p c).pow_const 2) measurableSet_Ici))
  --> e : Draw;  he : P (splice m d e)
  --> ⊢ ∃ j < mShells κ, e ∈ (fun j => E j \ E (j + 1) ∪ ⋃ c ∈ range (if j = 0 then mWidth κ else 0), {e | P (splice m d e) ∧ η < |combine S a (Z (splice m d e)) c - G e c|}) j ∧ …
  by_cases! bad : ∃ c < mWidth κ, η < |combine S a (Z (splice m d e)) c - G e c|
  --> bad : ∃ c < mWidth κ, η < |combine S a (Z (splice m d e)) c - G e c|
  · exact ⟨0, pos, .inr (by simpa [he] using bad), by rw [mPoint, if_pos rfl, zero_div]; /-> ⊢ 0 ≤ (∑ c ∈ range (mWidth κ), combine S a (Z (splice m d e)) c ^ 2) / ↑(mWidth κ) -/ positivity⟩
  --> bad : ∀ c < mWidth κ, |combine S a (Z (splice m d e)) c - G e c| ≤ η
  obtain ⟨j, h1, h2⟩ := Nat.exists_not_and_succ_of_not_zero_of_exists (p := (e ∉ E ·)) (by simpa [E] using pos.ne') ⟨mShells κ, (·.1.false)⟩
  --> j : ℕ;  h1 : ¬e ∉ E j;  h2 : e ∉ E (j + 1)
  rw [not_not] at h1
  --> h1 : e ∈ E j
  refine ⟨j, h1.1, .inl ⟨h1, h2⟩, ?_⟩
  --> ⊢ mPoint j (mOne κ) / mGain κ ≤ (∑ c ∈ range (mWidth κ), combine S a (Z (splice m d e)) c ^ 2) / ↑(mWidth κ)
  by_cases j0 : j = 0
  --> j0 : j = 0
  · rw [mPoint, if_pos j0, zero_div]; positivity
  --> j0 : ¬j = 0
  · exact minkowski h.kind.width.1 bad (h1.2 j0)

theorem Stage.le (h : Stage κ m P S p Z) (G : Good φ) (a d) :
    ∫⁻ e, {d | P d}.indicator (fun d => .ofReal (φ ((∑ c ∈ range (mWidth κ), combine S a (Z d) c ^ 2) / mWidth κ))) (splice m d e) ∂law ≤
      .ofReal (smear κ φ (energy S a / mGain κ)) := by
  obtain ⟨s, e⟩ : ∃ s, s ^ 2 = energy S a := ⟨_, sq_sqrt (by unfold energy; /-> ⊢ 0 ≤ ∑ i ∈ S, ∑ q ∈ range 4, a i q ^ 2 -/ positivity)⟩
  obtain rfl | hs := eq_or_ne s 0
  --> e : 0 ^ 2 = energy S a
  · refine lintegral_le_const (.of_forall fun _ => (Set.indicator_le_self ..).trans (ENNReal.ofReal_le_ofReal ((@G.anti 0 _ (by positivity)).trans ?_)))
    --> ⊢ φ 0 ≤ smear κ φ (energy S a / mGain κ)
    simp only [← e, smear, sq, mul_zero, zero_div, ← sum_mul]
    --> ⊢ φ 0 ≤ (∑ i ∈ range (mShells κ), ↑(mProb κ i) / 2 ^ 44) * φ 0
    refine le_mul_of_one_le_left (G.pos _) (le_trans (by simp [mTail, h.kind.pos.2.2.ne']) ((sum_range_sub' (mTail κ) _).ge.trans (sum_le fun j hj => ?_)))
    --> j : ℕ;  hj : j < mShells κ  ⊢ mTail κ j - mTail κ (j + 1) ≤ ↑(mProb κ j) / 2 ^ 44
    linarith only [(le_add_of_nonneg_right (Nat.cast_nonneg _)).trans (h.kind.prob j hj)]
  --> hs : s ≠ 0
  obtain ⟨A, h1, h2⟩ := h.shells (a := (a · · / s)) (by simp only [energy, div_pow, ← sum_div]; simp [← energy.eq_1, ← e, hs]) d
  --> A : ℕ → Set Draw;  h1 : ∀ j < mShells κ, law.real (A j) ≤ ↑(mProb κ j) / 2 ^ 44
  --> h2 : ∀ (e : Draw), P (splice m d e) → ∃ j < mShells κ, e ∈ A j ∧ mPoint j (mOne κ) / mGain κ ≤ (∑ c ∈ range (mWidth κ), combine S (fun x1 x2 => a x1 x2 / s) (Z (splice m d e)) c ^ 2) / ↑(mWidth κ)
  trans ∫⁻ e, ∑ j ∈ range (mShells κ), (toMeasurable law (A j)).indicator (fun _ => .ofReal (φ (mPoint j (mOne κ) * (energy S a / mGain κ)))) e ∂law
  --> ⊢ … ≤ ∫⁻ (e : Draw), ∑ j ∈ range (mShells κ), (toMeasurable law (A j)).indicator (fun x => ENNReal.ofReal (φ (mPoint j (mOne κ) * (energy S a / mGain κ)))) e ∂law
  · refine lintegral_mono fun x => Set.indicator_apply_le' (fun k => ?_) fun _ => zero_le
    --> x : Draw;  k : splice m d x ∈ {d | P d}
    --> ⊢ ENNReal.ofReal (φ ((∑ c ∈ range (mWidth κ), combine S a (Z (splice m d x)) c ^ 2) / ↑(mWidth κ))) ≤ ∑ j ∈ range (mShells κ), (toMeasurable law (A j)).indicator … x
    obtain ⟨j, hj, k, le⟩ := h2 x k
    --> j : ℕ;  hj : j < mShells κ;  k : x ∈ A j
    --> le : mPoint j (mOne κ) / mGain κ ≤ (∑ c ∈ range (mWidth κ), combine S (fun x1 x2 => a x1 x2 / s) (Z (splice m d x)) c ^ 2) / ↑(mWidth κ)
    refine le_trans ?_ (single_le_sum (fun _ _ => zero_le) (mem_range.2 hj))
    --> ⊢ ENNReal.ofReal (φ ((∑ c ∈ range (mWidth κ), combine S a (Z (splice m d x)) c ^ 2) / ↑(mWidth κ))) ≤ (toMeasurable law (A j)).indicator (fun x => ENNReal.ofReal (φ (mPoint j (mOne κ) * (energy S a / mGain κ)))) x
    rw [Set.indicator_of_mem (subset_toMeasurable _ _ k), mul_div_left_comm, ← e]
    --> ⊢ … ≤ ENNReal.ofReal (φ (s ^ 2 * (mPoint j (mOne κ) / mGain κ)))
    refine ENNReal.ofReal_le_ofReal (G.anti ?_)
    --> ⊢ s ^ 2 * (mPoint j (mOne κ) / mGain κ) ≤ … / ↑(mWidth κ)
    grw [le]; simp only [combine, qmul, div_mul_eq_mul_div, ← sum_div, div_pow]
    --> ⊢ s ^ 2 * ((∑ i ∈ range (mWidth κ), (∑ i_1 ∈ S, ∑ i_2 ∈ range 4, a i_1 i_2 * turn i_2 (Z (splice m d x) i_1) i) ^ 2) / s ^ 2 / ↑(mWidth κ)) ≤ (∑ c ∈ range (mWidth κ), (∑ i ∈ S, ∑ q ∈ range 4, a i q * turn q (Z (splice m d x) i) c) ^ 2) / ↑(mWidth κ)
    rw [mul_div, mul_div_cancel₀ _ (by simpa)]
  --> ⊢ ∫⁻ (e : Draw), ∑ j ∈ range (mShells κ), (toMeasurable law (A j)).indicator (fun x => ENNReal.ofReal (φ (mPoint j (mOne κ) * (energy S a / mGain κ)))) e ∂law ≤ …
  rw [lintegral_finsetSum _ fun _ _ => measurable_const.indicator (by simp), smear, ENNReal.ofReal_sum_of_nonneg fun _ _ => mul_nonneg (by positivity) (G.pos _)]
  --> ⊢ ∑ b ∈ range (mShells κ), ∫⁻ (a_1 : Draw), (toMeasurable law (A b)).indicator (fun x => ENNReal.ofReal (φ (mPoint b (mOne κ) * (energy S a / mGain κ)))) a_1 ∂law ≤ ∑ i ∈ range (mShells κ), ENNReal.ofReal (↑(mProb κ i) / 2 ^ 44 * φ (mPoint i (mOne κ) * (energy S a / mGain κ)))
  refine sum_le_sum fun j hj => ?_
  --> j : ℕ;  hj : j ∈ range (mShells κ)
  --> ⊢ ∫⁻ (a_1 : Draw), (toMeasurable law (A j)).indicator (fun x => ENNReal.ofReal (φ (mPoint j (mOne κ) * (energy S a / mGain κ)))) a_1 ∂law ≤ ENNReal.ofReal (↑(mProb κ j) / 2 ^ 44 * φ (mPoint j (mOne κ) * (energy S a / mGain κ)))
  grw [lintegral_indicator_const_le, measure_toMeasurable, ENNReal.ofReal_mul' (G.pos _), ← h1 j (mem_range.1 hj), ofReal_measureReal, mul_comm]

/-- `X` is settled at `m`, and as far as the test function `φ` can tell, it is not much below `x`. -/
structure Dom (k m : ℕ) (φ : ℝ → ℝ) (B : ENNReal) (X : Draw → ℝ) (x : ℝ) : Prop where
  known : Known m X
  pos (d) : 0 ≤ X d
  le : 0 < x → ∫⁻ d in {d | Ok k m d}, .ofReal (φ (X d / x)) ∂law ≤ B

theorem Dom.const (h : .ofReal (φ 1) ≤ B) (hx : 0 ≤ x) : Dom k m φ B (fun _ => x) x :=
  ⟨.const, fun _ => hx, fun k => (setLIntegral_le_lintegral ..).trans (by simpa [k.ne'])⟩

theorem Dom.later (h : Dom k m φ B X x) (le : m ≤ n) : Dom k n φ B X x :=
  ⟨h.known.mono le, h.pos, fun k => (h.le k).trans' (lintegral_mono_set fun _ o i hi => o i (hi.trans_le le))⟩

theorem Dom.mono (h : Dom k m φ B X x) (G : Good φ) (K : Known m Y) (hY : ∀ d, X d ≤ Y d) (le : y ≤ x) : Dom k m φ B Y y :=
  have p (d) := (h.pos d).trans (hY d)
  ⟨K, p, fun k => (h.le (k.trans_le le)).trans' (lintegral_mono fun d => ENNReal.ofReal_le_ofReal (G.anti (div_le_div₀ (p d) (hY d) k le)))⟩

theorem Dom.max (h : Dom k m φ B X x) : Dom k m φ B X (max x 0) := max_rec' _ h ⟨h.known, h.pos, by simp⟩

theorem Dom.mul (h : Dom k m φ B X x) (hy : 0 ≤ y) : Dom k m φ B (y * X ·) (y * x) :=
  ⟨h.known.map _, fun d => mul_nonneg hy (h.pos d),
    fun k => by simpa only [mul_div_mul_left _ _ (left_ne_zero_of_mul k.ne')] using h.le (pos_of_mul_pos_right k hy)⟩

theorem Dom.add (h : Dom k m φ B X x) (G : Good φ) (H : Dom k m φ B Y y) : Dom k m φ B (fun d => X d + Y d) (x + y) := by
  have K := h.known.add H.known
  --> K : Known m fun d => X d + Y d
  by_cases! hy : y ≤ 0; /-> hy : y ≤ 0 -/ · exact h.mono G K (by simp [H.pos]) (by simpa)
  --> hy : 0 < y
  by_cases! hx : x ≤ 0; /-> hx : x ≤ 0 -/ · exact H.mono G K (by simp [h.pos]) (by simpa)
  --> hx : 0 < x
  refine ⟨K, fun d => add_nonneg (h.pos d) (H.pos d), fun _ => ?_⟩
  --> x✝ : 0 < x + y
  --> ⊢ ∫⁻ (d : Draw) in {d | Ok k m d}, ENNReal.ofReal (φ ((X d + Y d) / (x + y))) ∂law ≤ B
  have a : 0 ≤ x / (x + y) := by positivity
  have b : 0 ≤ y / (x + y) := by positivity
  have e : x / (x + y) + y / (x + y) = 1 := by field
  trans ∫⁻ d in {d | Ok k m d}, .ofReal (x / (x + y)) * .ofReal (φ (X d / x)) + .ofReal (y / (x + y)) * .ofReal (φ (Y d / y)) ∂law
  --> ⊢ … ≤ ∫⁻ (d : Draw) in {d | Ok k m d}, ENNReal.ofReal (x / (x + y)) * ENNReal.ofReal (φ (X d / x)) + ENNReal.ofReal (y / (x + y)) * ENNReal.ofReal (φ (Y d / y)) ∂law
  · refine lintegral_mono fun d => ?_
    --> d : Draw
    --> ⊢ ENNReal.ofReal (φ ((X d + Y d) / (x + y))) ≤ ENNReal.ofReal (x / (x + y)) * ENNReal.ofReal (φ (X d / x)) + ENNReal.ofReal (y / (x + y)) * ENNReal.ofReal (φ (Y d / y))
    grw [← ENNReal.ofReal_mul a, ← ENNReal.ofReal_mul b, ← ENNReal.ofReal_add_le]
    --> ⊢ … ≤ ENNReal.ofReal (x / (x + y) * φ (X d / x) + y / (x + y) * φ (Y d / y))
    exact ENNReal.ofReal_le_ofReal ((G.convex.2 trivial trivial a b e).trans_eq' (congrArg φ (by simp only [smul_eq_mul]; /-> ⊢ x / (x + y) * (X d / x) + y / (x + y) * (Y d / y) = (X d + Y d) / (x + y) -/ field)))
  --> ⊢ ∫⁻ (d : Draw) in {d | Ok k m d}, ENNReal.ofReal (x / (x + y)) * ENNReal.ofReal (φ (X d / x)) + ENNReal.ofReal (y / (x + y)) * ENNReal.ofReal (φ (Y d / y)) ∂law ≤ B
  grw [lintegral_add_left (h.known.map fun z => _ * ENNReal.ofReal (φ (z / x))).meas, lintegral_const_mul' _ _ ENNReal.ofReal_ne_top,
    lintegral_const_mul' _ _ ENNReal.ofReal_ne_top, h.le hx, H.le hy, ← add_mul, ← ENNReal.ofReal_add a b, e]
  --> ⊢ ENNReal.ofReal 1 * B ≤ B
  simp

theorem Dom.sum {X : ι → Draw → ℝ} {x : ι → ℝ} (G : Good φ) (h : ∀ i ∈ S, Dom k m φ B (X i) (x i)) :
    Dom k m φ B (∑ i ∈ S, X i ·) (∑ i ∈ S, x i) := by
  induction S using cons_induction with
  --> h : ∀ i ∈ ∅, Dom k m φ B (X i) (x i)  ⊢ Dom k m φ B (fun x => ∑ i ∈ ∅, X i x) (∑ i ∈ ∅, x i)
  | empty => exact ⟨.const, by simp, by simp⟩
  --> i : ι;  h✝ : i ∉ S
  --> ih : (∀ i ∈ S, Dom k m φ B (X i) (x i)) → Dom k m φ B (fun x => ∑ i ∈ S, X i x) (∑ i ∈ S, x i)
  --> h : ∀ i_1 ∈ cons i S h✝, Dom k m φ B (X i_1) (x i_1)
  --> ⊢ Dom k m φ B (fun x => ∑ i ∈ cons i S h✝, X i x) (∑ i ∈ cons i S h✝, x i)
  | cons i S _ ih => rw [forall_mem_cons] at h; /-> h : Dom k m φ B (X i) (x i) ∧ ∀ x_1 ∈ S, Dom k m φ B (X x_1) (x x_1) -/ simpa only [sum_cons] using h.1.add G (ih h.2)

theorem Stage.dom {a : Draw → ι → ℕ → ℝ} (h : Stage κ m (Ok k n) S p Z) (le : m ≤ n) (G : Good φ) (A : Known m a)
    (D : Dom k m (smear κ φ) B (fun d => energy S (a d)) (mGain κ * x)) (K : Known n fun d => combine S (a d) (Z d)) :
    Dom k n φ B (fun d => (∑ c ∈ range (mWidth κ), combine S (a d) (Z d) c ^ 2) / mWidth κ) x := by
  refine ⟨fun d e s => by simp only [K d e s], fun _ => by positivity, fun hx => (D.le (mul_pos h.kind.pos.1 hx)).trans' ?_⟩
  --> hx : 0 < x
  --> ⊢ ∫⁻ (d : Draw) in {d | Ok k n d}, ENNReal.ofReal (φ (… / x)) ∂law ≤ ∫⁻ (d : Draw) in {d | Ok k m d}, ENNReal.ofReal (smear κ φ (energy S (a d) / (mGain κ * x))) ∂law
  simp only [← lintegral_indicator known_ok.meas.setOf]
  --> ⊢ ∫⁻ (a_1 : Draw), {d | Ok k n d}.indicator (fun d => …) a_1 ∂law ≤ ∫⁻ (a_1 : Draw), {d | Ok k m d}.indicator (fun d => …) a_1 ∂law
  refine (le_splice m _).trans (lintegral_mono fun d => Set.le_indicator_apply (fun _ => ?_) fun no => ?_)
  --> d : Draw;  x✝ : d ∈ {d | Ok k m d}
  --> ⊢ ∫⁻ (e : Draw), {d | Ok k n d}.indicator … (splice m d e) ∂law ≤ …
  · refine le_of_eq_of_le (lintegral_congr fun e => ?_) ((h.le (G.scale (inv_nonneg.2 hx.le)) (a d) d).trans_eq (congrArg _ (sum_ext fun j _ => ?_)))
    --> e : Draw
    --> ⊢ … = {d | Ok k n d}.indicator (fun d_1 => ENNReal.ofReal (φ (x⁻¹ * ((∑ c ∈ range (mWidth κ), combine S (a d) (Z d_1) c ^ 2) / ↑(mWidth κ))))) (splice m d e)
    · simp only [Set.indicator, A.eq, inv_mul_eq_div]
    --> j : ℕ;  x✝ : j < mShells κ
    --> ⊢ ↑(mProb κ j) / 2 ^ 44 * (fun x_1 => φ (x⁻¹ * x_1)) (mPoint j (mOne κ) * (energy S (a d) / mGain κ)) = ↑(mProb κ j) / 2 ^ 44 * φ (mPoint j (mOne κ) * (energy S (a d) / (mGain κ * x)))
    · exact congrArg _ (congrArg φ (by ring))
  --> d : Draw;  no : d ∉ {d | Ok k m d}
  --> ⊢ ∫⁻ (e : Draw), {d | Ok k n d}.indicator … (splice m d e) ∂law ≤ 0
  · exact lintegral_le_const (.of_forall fun e => (if_neg fun o => no ((known_ok.eq d e).mp fun i hi => o i (hi.trans_le le))).le)

end
end Poly.Machine
end

section -- Machine.Cov
/-! Every linear form in the nodes of a job dominates its variance. -/

namespace Poly.Machine
open Finset MeasureTheory Chance Engine
noncomputable section

variable [Checked] {ι : Type} {W : ℕ → ℕ → ℕ → ℝ} {a b c g i k m n t v : ℕ} {l : (Σ _ : ℕ, ℕ) → ℝ} {φ : ℝ → ℝ} {B : ENNReal}

def form (W : ℕ → ℕ → ℕ → ℝ) (b a n : ℕ) (l : (Σ _ : ℕ, ℕ) → ℝ) (c : ℕ) : ℝ :=
  ∑ x ∈ span (pub.circ b) a n, l x * node W (mJob b + (a + x.1)) x.2 c

def quad (b a n : ℕ) (l : (Σ _ : ℕ, ℕ) → ℝ) : ℝ :=
  ∑ x ∈ span (pub.circ b) a n, ∑ y ∈ span (pub.circ b) a n, l x * l y * pub.net.cov eX b (a + x.1) x.2 (a + y.1) y.2

def pull (b a n : ℕ) (l : (Σ _ : ℕ, ℕ) → ℝ) (m j : ℕ) : ℝ := ∑ x ∈ span (pub.circ b) a n, l x * (pub.circ b).green eX (a + x.1) x.2 m j

/-- Field `i` of term `t` of job `b`. -/
local notation "T[" b ", " t ", " i "]" => eTerm (eJob b 4 + t) i

/-- What term `t` of job `b` does to a row. -/
def feed (W : ℕ → ℕ → ℕ → ℝ) (b t : ℕ) (f : ℕ → ℝ) (c : ℕ) : ℝ := mVal (mCoef (eJob b 4 + t)) *
  if mStage T[b, t, 0] = mStage b then turn (mTurn (eJob b 4 + t)) f c
  else ∑ j ∈ range (mDim (mJob b - (t + 1))), f j * W (mJob b - (t + 1)) j c

theorem net_eq : pub.net.circ = pub.circ ∧ pub.net.deg = (eJob · 5) ∧
    pub.net.term = fun b t => ⟨T[b, t, 0], T[b, t, 1], T[b, t, 2], T[b, t, 3], eWt (eJob b 4 + t)⟩ := ⟨rfl, rfl, rfl⟩

theorem fix_lt (h : b < eNFix) : b < eNJ := h.trans_le static.le.1

theorem sketch_ok (h : b < eNFix) : mSketchOk b := (static.job b (fix_lt h)).fix.resolve_left h.not_ge

theorem kind_ok (h : b < eNFix) : mKindOk (mKind (mStage b)) := static.kind _ (static.stage _ (sketch_ok h).stage.2).kind

theorem input_ok (hb : b < eNFix) (hn : n < eJob b 2) : mNodeOk b n ∧ mInputOk b n :=
  have N := node_ok (fix_lt hb) (hn.trans_le (wf (fix_lt hb)).nin_le)
  ⟨N, (if_pos ⟨hn, hb⟩).mp N.body⟩

theorem mFeeds_iff : mFeeds t n ↔ n ∈ Ico (eTerm t 3) (eTerm t 3 + eTerm t 2) := by simp [mFeeds]

theorem span_ok {x} (hb : b < eNFix) (le : a + n ≤ eJob b 1) (h : x ∈ span (pub.circ b) a n) :
    mNodeOk b (a + x.1) ∧ a + x.1 < eJob b 1 ∧ x.2 < (pub.circ b).dim (a + x.1) := by
  simp only [span, mem_sigma, mem_range] at h
  --> h : x.fst < n ∧ x.snd < (pub.circ b).dim (a + x.fst)
  exact ⟨node_ok (fix_lt hb) (by omega_cut), by omega_cut⟩

theorem span_eq (hb : b < eNFix) (ht : t < eJob b 5) (lt : T[b, t, 0] < b) :
    span (pub.circ T[b, t, 0]) T[b, t, 1] T[b, t, 2] = span (pub.circ b) T[b, t, 3] T[b, t, 2] := by
  have T := (sketch_ok hb).term t ht
  --> T : mTermOk b t
  have := T.size; have := (T.body.resolve_left lt.not_ge).1.size
  --> this✝ : T[b, t, 3] + T[b, t, 2] ≤ eJob b 2;  this : T[b, t, 1] + T[b, t, 2] ≤ eJob T[b, t, 0] 1
  ext ⟨n, j⟩; simp only [span, mem_sigma, mem_range, and_congr_right_iff]; intro hn
  --> n j : ℕ;  hn : n < T[b, t, 2]
  --> ⊢ j < (pub.circ T[b, t, 0]).dim (T[b, t, 1] + n) ↔ j < (pub.circ b).dim (T[b, t, 3] + n)
  obtain ⟨N, I⟩ := input_ok (n := T[b, t, 3] + n) hb (by omega_cut)
  --> N : mNodeOk b (T[b, t, 3] + n);  I : mInputOk b (T[b, t, 3] + n)
  rw [N.dim_eq, ← ((if_pos ⟨lt, by simpa [mFeeds_iff]⟩).mp (I.feed t ht)).dim, (node_ok (fix_lt (lt.trans hb)) (by omega_cut)).dim_eq,
    Nat.add_sub_cancel_left]

theorem sum_feeds (hb : b < eNFix) (ht : t < eJob b 5) (f : ℕ → ℕ → ℝ) :
    ∑ m ∈ range (eJob b 1), ∑ j ∈ range ((pub.circ b).dim m), (if mFeeds (eJob b 4 + t) m then f m j else 0) =
      ∑ x ∈ span (pub.circ b) T[b, t, 3] T[b, t, 2], f (T[b, t, 3] + x.1) x.2 := by
  simp only [sum_ite_irrel, sum_const_zero, mFeeds_iff, sum_ite_mem, span, sum_sigma]
  --> ⊢ ∑ i ∈ range (eJob b 1) ∩ Ico T[b, t, 3] (T[b, t, 3] + T[b, t, 2]), ∑ x ∈ range ((pub.circ b).dim i), f i x = ∑ x ∈ range T[b, t, 2], ∑ x_1 ∈ range ((pub.circ b).dim (T[b, t, 3] + x)), f (T[b, t, 3] + x) x_1
  rw [inter_eq_right.2, sum_Ico_eq_sum_range, Nat.add_sub_cancel_left]
  --> ⊢ Ico T[b, t, 3] (T[b, t, 3] + T[b, t, 2]) ⊆ range (eJob b 1)
  exact fun _ h => mem_range.2 ((mem_Ico.1 h).2.trans_le (((sketch_ok hb).term t ht).size.trans (wf (fix_lt hb)).nin_le))

theorem lin_eq_feed (hb : b < eNFix) : (if n < eJob b 2 ∧ b < eNFix then lin W (mJob b + n) i c else 0) = ∑ t ∈ range (eJob b 5),
    if mFeeds (eJob b 4 + t) n then if T[b, t, 0] < b then feed W b t (node W (mJob T[b, t, 0] + (T[b, t, 1] + (n - T[b, t, 3]))) i) c else 0 else 0 := by
  have T := (sketch_ok hb).term
  --> T : ∀ t < eJob b 5, mTermOk b t
  split_ifs with hn; swap
  --> hn : ¬(n < eJob b 2 ∧ b < eNFix)
  --> ⊢ 0 = ∑ t ∈ range (eJob b 5), if mFeeds (eJob b 4 + t) n then if T[b, t, 0] < b then feed W b t (node W (mJob T[b, t, 0] + (T[b, t, 1] + (n - T[b, t, 3]))) i) c else 0 else 0
  · exact (sum_eq_zero fun t ht => if_neg fun h => hn ⟨h.mem.2.trans_le (T t (mem_range.1 ht)).size, hb⟩).symm
  --> hn : n < eJob b 2 ∧ b < eNFix  ⊢ lin W (mJob b + n) i c = …
  obtain ⟨N, I⟩ := input_ok hb hn.1
  --> N : mNodeOk b n;  I : mInputOk b n
  rw [lin, I.deg, Nat.add_sub_cancel]
  --> ⊢ ∑ t ∈ range (eJob b 5), link W (mJob b + n) (mLink (mJob b + n) (t + 2)) i c = …
  refine sum_ext fun t ht => ?_
  --> t : ℕ;  ht : t < eJob b 5
  --> ⊢ link W (mJob b + n) (mLink (mJob b + n) (t + 2)) i c = if mFeeds (eJob b 4 + t) n then if T[b, t, 0] < b then feed W b t (node W (mJob T[b, t, 0] + (T[b, t, 1] + (n - T[b, t, 3]))) i) c else 0 else 0
  have F := I.feed t ht
  --> F : if T[b, t, 0] < b ∧ mFeeds (eJob b 4 + t) n then mFeedOk b n t else Machine.F.kind (mLink (mJob b + n) (t + 2)) = 4
  rw [← ite_and]; split_ifs at F with h; swap
  --> h : ¬(T[b, t, 0] < b ∧ mFeeds (eJob b 4 + t) n);  F : Machine.F.kind (mLink (mJob b + n) (t + 2)) = 4
  --> ⊢ … = if mFeeds (eJob b 4 + t) n ∧ T[b, t, 0] < b then … else 0
  · rw [link_absent F, if_neg (h ·.symm)]
  --> h : T[b, t, 0] < b ∧ mFeeds (eJob b 4 + t) n;  F : mFeedOk b n t
  --> ⊢ … = if mFeeds (eJob b 4 + t) n ∧ T[b, t, 0] < b then … else 0
  have B := F.body; have M := ((T t ht).body.resolve_left h.1.not_ge)
  --> B : if mStage T[b, t, 0] = mStage b then mSame (mLink (mJob b + n) (t + 2)) 0 (mJob T[b, t, 0] + (T[b, t, 1] + (n - T[b, t, 3]))) (mTurn (eJob b 4 + t)) (mVal (mCoef (eJob b 4 + t))) else Machine.F.blk (mLink (mJob b + n) (t + 2)) = n + (t + 1) ∧ mSame (mLink (mJob b + n) (t + 2)) 2 (mJob T[b, t, 0] + (T[b, t, 1] + (n - T[b, t, 3]))) 0 (mVal (mCoef (eJob b 4 + t)))
  --> M : mFromOk b (eJob b 4 + t) ∧ if mStage T[b, t, 0] = mStage b then mTurn (eJob b 4 + t) < 4 ∧ eWt (eJob b 4 + t) ≤ mVal (mCoef (eJob b 4 + t)) ^ 2 else mMixedOk b t
  rw [if_pos h.symm, feed]; split_ifs at B M ⊢
  --> h✝ : mStage T[b, t, 0] = mStage b
  --> B : mSame (mLink (mJob b + n) (t + 2)) 0 (mJob T[b, t, 0] + (T[b, t, 1] + (n - T[b, t, 3]))) (mTurn (eJob b 4 + t)) (mVal (mCoef (eJob b 4 + t)))
  --> M : mFromOk b (eJob b 4 + t) ∧ mTurn (eJob b 4 + t) < 4 ∧ eWt (eJob b 4 + t) ≤ mVal (mCoef (eJob b 4 + t)) ^ 2
  --> ⊢ … = mVal (mCoef (eJob b 4 + t)) * turn (mTurn (eJob b 4 + t)) … c
  · exact B.scalar
  --> h✝ : ¬mStage T[b, t, 0] = mStage b
  --> B : Machine.F.blk (mLink (mJob b + n) (t + 2)) = n + (t + 1) ∧ mSame (mLink (mJob b + n) (t + 2)) 2 (mJob T[b, t, 0] + (T[b, t, 1] + (n - T[b, t, 3]))) 0 (mVal (mCoef (eJob b 4 + t)))
  --> M : mFromOk b (eJob b 4 + t) ∧ mMixedOk b t
  --> ⊢ … = mVal (mCoef (eJob b 4 + t)) * ∑ j ∈ range (mDim (mJob b - (t + 1))), node W … i j * W (mJob b - (t + 1)) j c
  have L := N.ok.linkOk (t := t + 2) (by simpa [I.deg]) (by simp [B.2.eq])
  --> L : mLinkOk (mJob b + n) (mLink (mJob b + n) (t + 2))
  have := ((if_pos B.2.eq.1).mp L.width).dim.1
  --> this : mDim (mJob b + n - Machine.F.blk (mLink (mJob b + n) (t + 2))) = mW (Machine.F.src (mLink (mJob b + n) (t + 2)))
  rw [B.2.mixed L, ← B.2.eq.2.1, ← this, B.1, ← Nat.sub_sub, Nat.add_sub_cancel]

theorem form_eq (hb : b < eNFix) (le : a + n ≤ eJob b 1) : form W b a n l c =
    ∑ m ∈ range (eJob b 1), ∑ j ∈ range ((pub.circ b).dim m), pull b a n l m j * own W (mJob b + m) j c + ∑ t ∈ range (eJob b 5),
      if T[b, t, 0] < b then feed W b t (form W T[b, t, 0] T[b, t, 1] T[b, t, 2] fun x => pull b a n l (T[b, t, 3] + x.1) x.2) c else 0 := by
  rw [form, sum_congr rfl fun x hx => congrArg _ ((span_ok hb le hx).2.elim (node_eq_sum (fix_lt hb)))]
  --> ⊢ ∑ x ∈ span (pub.circ b) a n, l x * ∑ m ∈ range (eJob b 1), ∑ j ∈ range ((pub.circ b).dim m), (pub.circ b).green eX (a + x.fst) x.snd m j * (own W (mJob b + m) j c + if m < eJob b 2 ∧ b < eNFix then lin W (mJob b + m) j c else 0) = …
  simp only [mul_sum, ← mul_assoc, sum_comm (s := span ..)]
  --> ⊢ ∑ x ∈ range (eJob b 1), ∑ y ∈ range ((pub.circ b).dim x), ∑ x_1 ∈ span (pub.circ b) a n, l x_1 * (pub.circ b).green eX (a + x_1.fst) x_1.snd x y * (own W (mJob b + x) y c + if x < eJob b 2 ∧ b < eNFix then lin W (mJob b + x) y c else 0) = …
  simp only [← sum_mul, ← pull.eq_1]
  --> ⊢ ∑ x ∈ range (eJob b 1), ∑ x_1 ∈ range ((pub.circ b).dim x), pull b a n l x x_1 * (own W (mJob b + x) x_1 c + if x < eJob b 2 ∧ b < eNFix then lin W (mJob b + x) x_1 c else 0) = …
  simp only [lin_eq_feed hb, mul_add, sum_add_distrib, mul_sum, mul_ite_zero, add_right_inj, sum_comm (t := range (eJob b 5))]
  --> ⊢ (∑ y ∈ range (eJob b 5), ∑ x ∈ range (eJob b 1), ∑ x_1 ∈ range ((pub.circ b).dim x), if mFeeds (eJob b 4 + y) x then if T[b, y, 0] < b then pull b a n l x x_1 * feed W b y (node W (mJob T[b, y, 0] + (T[b, y, 1] + (x - T[b, y, 3]))) x_1) c else 0 else 0) = …
  refine sum_ext fun t ht => ?_
  --> t : ℕ;  ht : t < eJob b 5
  --> ⊢ (∑ x ∈ range (eJob b 1), ∑ x_1 ∈ range ((pub.circ b).dim x), if mFeeds (eJob b 4 + t) x then if T[b, t, 0] < b then pull b a n l x x_1 * feed W b t (node W (mJob T[b, t, 0] + (T[b, t, 1] + (x - T[b, t, 3]))) x_1) c else 0 else 0) = …
  rw [sum_feeds hb ht]; split_ifs with lt; swap; /-> lt : ¬T[b, t, 0] < b  ⊢ ∑ x ∈ span (pub.circ b) T[b, t, 3] T[b, t, 2], 0 = 0 -/ exact sum_const_zero
  --> lt : T[b, t, 0] < b
  --> ⊢ ∑ x ∈ span (pub.circ b) T[b, t, 3] T[b, t, 2], … * feed W b t (node W (mJob T[b, t, 0] + (T[b, t, 1] + (T[b, t, 3] + x.fst - T[b, t, 3]))) x.snd) c = feed W b t (form W T[b, t, 0] T[b, t, 1] T[b, t, 2] fun x => pull b a n l (T[b, t, 3] + x.fst) x.snd) c
  unfold feed; split_ifs <;> simp only [turn, form, span_eq hb ht lt, mul_sum, sum_mul, mul_assoc, mul_left_comm (pull ..), Nat.add_sub_cancel_left]
  --> h✝ : ¬mStage T[b, t, 0] = mStage b  ⊢ (long)
  exact sum_comm

theorem quad_eq (hb : b < eNFix) : quad b a n l = ∑ m ∈ range (eJob b 1),
    (∑ t ∈ range (eJob b 5), if ¬T[b, t, 0] < b ∧ mFeeds (eJob b 4 + t) m then eWt (eJob b 4 + t) else 0) *
      ∑ j ∈ range ((pub.circ b).dim m), pull b a n l m j ^ 2 + ∑ t ∈ range (eJob b 5),
    if T[b, t, 0] < b then eWt (eJob b 4 + t) * quad T[b, t, 0] T[b, t, 1] T[b, t, 2] fun x => pull b a n l (T[b, t, 3] + x.1) x.2 else 0 := by
  have key (S U : Finset (Σ _ : ℕ, ℕ)) (w) (G C : _ → _ → ℝ) : ∑ x ∈ S, ∑ y ∈ S, l x * l y * (w * ∑ u ∈ U, ∑ v ∈ U, G x u * G y v * C u v) =
      w * ∑ u ∈ U, ∑ v ∈ U, (∑ x ∈ S, l x * G x u) * (∑ x ∈ S, l x * G x v) * C u v := by
    simp only [sum_mul_sum]; simp only [mul_sum, sum_mul, sum_comm (s := S) (t := U)]
    --> ⊢ ∑ x ∈ U, ∑ y ∈ U, ∑ x_1 ∈ S, ∑ x_2 ∈ S, l x_1 * l x_2 * (w * (G x_1 x * G x_2 y * C x y)) = ∑ x ∈ U, ∑ x_1 ∈ U, ∑ x_2 ∈ S, ∑ i ∈ S, w * (l x_2 * G x_2 x * (l i * G i x_1) * C x x_1)
    congr! 4; /-> x✝³ : (_ : ℕ) × ℕ;  a✝³ : x✝³ ∈ U;  x✝² : (_ : ℕ) × ℕ;  a✝² : x✝² ∈ U;  x✝¹ : (_ : ℕ) × ℕ;  a✝¹ : x✝¹ ∈ S;  x✝ : (_ : ℕ) × ℕ;  a✝ : x✝ ∈ S  ⊢ l x✝¹ * l x✝ * (w * (G x✝¹ x✝³ * G x✝ x✝² * C x✝³ x✝²)) = w * (l x✝¹ * G x✝¹ x✝³ * (l x✝ * G x✝ x✝²) * C x✝³ x✝²) -/ ring
  rw [quad]; simp only [Net.cov.eq_1 _ _ b, net_eq, sum_mul_sum, mul_sum (range (eJob b 5))]
  rw [sum_comm_cycle, sum_comm (s := range (eJob b 1)), ← sum_add_distrib]
  refine sum_ext fun t ht => ?_
  --> t : ℕ;  ht : t < eJob b 5  ⊢ (long)
  rw [key]; simp only [← pull.eq_1]
  by_cases lt : T[b, t, 0] < b <;> simp only [lt, not_false_iff, true_and, ite_zero_mul, sum_feeds hb ht]
  --> lt : T[b, t, 0] < b  ⊢ (long)
  · simp [quad, span_eq hb ht lt]
  --> lt : ¬T[b, t, 0] < b  ⊢ (long)
  · simp [mul_sum, sq]

/-- The rows of stage `g` of task `k` that have noise. -/
def rows (k g : ℕ) : Finset (Σ _ : ℕ, Σ _ : ℕ, ℕ) := open Classical in
  {v ∈ Ico (mCut g) (mCut (g + 1)) | Noisy k v ∧ mStage (mOwner v) = g}.sigma fun v => pairs (mSegs v) fun s => F.len (mA v s)

def white (k : ℕ) (d : Draw) (x : Σ _ : ℕ, Σ _ : ℕ, ℕ) (c : ℕ) : ℝ := own (ideal (mRunH d k)) x.1 (mB x.2.1 + x.2.2) c / amp x.1 x.2.1

theorem of_mem_rows {x} (h : x ∈ rows k g) : Noisy k x.1 ∧ mStage (mOwner x.1) = g ∧ ∀ c < mWidth (mKind g), Spot x.1 x.2.1 x.2.2 c := by
  simp only [rows, pairs, mem_sigma, mem_filter, mem_range] at h
  --> h : (x.fst ∈ Ico (mCut g) (mCut (g + 1)) ∧ Noisy k x.fst ∧ mStage (mOwner x.fst) = g) ∧ x.snd.fst < mSegs x.fst ∧ x.snd.snd < F.len (mA x.fst x.snd.fst)
  obtain ⟨⟨-, N, rfl⟩, a, b⟩ := h
  --> N : Noisy k x.fst;  a : x.snd.fst < mSegs x.fst;  b : x.snd.snd < F.len (mA x.fst x.snd.fst)
  --> ⊢ Noisy k x.fst ∧ mStage (mOwner x.fst) = mStage (mOwner x.fst) ∧ ∀ c < mWidth (mKind (mStage (mOwner x.fst))), Spot x.fst x.snd.fst x.snd.snd c
  exact ⟨N, rfl, fun _ => .mk a b⟩

theorem stage_rows (h : g < mNStage) : Stage (mKind g) (mLo g) (Ok k (mHi g)) (rows k g) (fun x => addr x.1 x.2.1 x.2.2) (white k) := by
  have S := static.stage g h
  --> S : mStageOk g
  refine ⟨static.kind _ S.kind, ?_, fun x => 3 / 2 ^ 30 + mEps x.1 x.2.1 / 2 ^ 30, ?_, fun x hx c hc => ?_⟩
  --> ⊢ Set.InjOn (Function.uncurry fun x => addr x.fst x.snd.fst x.snd.snd) ↑(rows k g ×ˢ range (mWidth (mKind g)))
  · rintro ⟨⟨v, s, r⟩, c⟩ h1 ⟨⟨v', s', r'⟩, c'⟩ h2 (e : addr v s r c = addr v' s' r' c')
    --> c v s r : ℕ;  h1 : (⟨v, ⟨s, r⟩⟩, c) ∈ ↑(rows k g ×ˢ range (mWidth (mKind g)));  c' v' s' r' : ℕ
    --> h2 : (⟨v', ⟨s', r'⟩⟩, c') ∈ ↑(rows k g ×ˢ range (mWidth (mKind g)))
    --> e : addr v s r c = addr v' s' r' c'  ⊢ (⟨v, ⟨s, r⟩⟩, c) = (⟨v', ⟨s', r'⟩⟩, c')
    have key {v s r c} (h : (⟨v, s, r⟩, c) ∈ rows k g ×ˢ range (mWidth (mKind g))) :
        have x := mCellB (F.cell (mPage (mBase k + addr v s r c / 32))); have e := addr v s r c - F.at (mA v s)
        F.var x = v ∧ F.seg x = s ∧ e / mW v = r ∧ e % mW v = c := by
      obtain ⟨N : Noisy k v, -, p⟩ := of_mem_rows (mem_product.1 h).1
      --> N : Noisy k v
      --> p : ∀ c_1 < mWidth (mKind g), Spot (⟨v, ⟨s, r⟩⟩, c).1.fst (⟨v, ⟨s, r⟩⟩, c).1.snd.fst (⟨v, ⟨s, r⟩⟩, c).1.snd.snd c_1
      replace p : Spot v s r c := p c (mem_range.1 (mem_product.1 h).2)
      have C := N.live.cell s p.seg; have := (N.live.first p).page.eq.2.1
      --> C : mCellOk v s;  this : F.cell (mPage (mBase (mTask (mOwner v)) + addr v s r c / 32)) = mCell0 v + s
      rw [N.task] at this
      --> this : F.cell (mPage (mBase k + addr v s r c / 32)) = mCell0 v + s
      rw [this]; /-> ⊢ have x := mCellB (mCell0 v + s); … -/ simp [C.id, addr, index_div p.col, Nat.mod_eq_of_lt p.col]
    replace h1 := key h1; replace h2 := key h2
    --> h1 : have x := mCellB (F.cell (mPage (mBase k + addr v s r c / 32))); have e := addr v s r c - F.at (mA v s); F.var x = v ∧ F.seg x = s ∧ e / mW v = r ∧ e % mW v = c
    --> h2 : have x := mCellB (F.cell (mPage (mBase k + addr v' s' r' c' / 32))); have e := addr v' s' r' c' - F.at (mA v' s'); F.var x = v' ∧ F.seg x = s' ∧ e / mW v' = r' ∧ e % mW v' = c'
    simp only [e, h2] at h1
    --> h1 : v' = v ∧ s' = s ∧ (addr v' s' r' c' - F.at (mA v s)) / mW v = r ∧ (addr v' s' r' c' - F.at (mA v s)) % mW v = c
    obtain ⟨rfl, rfl, rfl, rfl⟩ := h1
    --> e : addr v' s' ((addr v' s' r' c' - F.at (mA v' s')) / mW v') ((addr v' s' r' c' - F.at (mA v' s')) % mW v') = addr v' s' r' c'
    --> ⊢ (⟨v', ⟨s', (addr v' s' r' c' - F.at (mA v' s')) / mW v'⟩⟩, (addr v' s' r' c' - F.at (mA v' s')) % mW v') = (⟨v', ⟨s', r'⟩⟩, c')
    simp only [h2]
  --> ⊢ 4 * ∑ i ∈ rows k g, (fun x => 3 / 2 ^ 30 + ↑(mEps x.fst x.snd.fst) / 2 ^ 30) i ^ 2 ≤ (↑(mBias (mKind g)) / 2 ^ 30) ^ 2
  · simp only [← add_div, div_pow, ← sum_div, ← mul_div_assoc]
    --> ⊢ (4 * ∑ i ∈ rows k g, (3 + ↑(mEps i.fst i.snd.fst)) ^ 2) / (2 ^ 30) ^ 2 ≤ ↑(mBias (mKind g)) ^ 2 / (2 ^ 30) ^ 2
    gcongr; norm_cast
    --> ⊢ 4 * ∑ x ∈ rows k g, (3 + mEps x.fst x.snd.fst) ^ 2 ≤ mBias (mKind g) ^ 2
    grw [← S.bias, ← sum_Ico_eq_sum_range, rows, sum_sigma, sum_filter]
    --> ⊢ (4 * ∑ a ∈ Ico (mCut g) (mCut (g + 1)), if Noisy k a ∧ mStage (mOwner a) = g then ∑ s ∈ pairs (mSegs a) fun s => F.len (mA a s), (3 + mEps ⟨a, s⟩.fst ⟨a, s⟩.snd.fst) ^ 2 else 0) ≤ 4 * ∑ k ∈ Ico (mCut g) (mCut (g + 1)), mBiasOf k
    gcongr; split_ifs with h
    --> a : ℕ;  a✝ : a ∈ Ico (mCut g) (mCut (g + 1));  h : Noisy k a ∧ mStage (mOwner a) = g
    --> ⊢ ∑ s ∈ pairs (mSegs a) fun s => F.len (mA a s), (3 + mEps ⟨a, s⟩.fst ⟨a, s⟩.snd.fst) ^ 2 ≤ mBiasOf a
    exacts [by simp [mBiasOf, h.1.ex, pairs, sum_sigma], Nat.zero_le _]
  --> x : (_ : ℕ) × (_ : ℕ) × ℕ;  hx : x ∈ rows k g;  c : ℕ;  hc : c < mWidth (mKind g)
  --> ⊢ mLo g ≤ addr x.fst x.snd.fst x.snd.snd c ∧ Tame (Ok k (mHi g)) (addr x.fst x.snd.fst x.snd.snd c) (fun d => white k d x c - ξ (addr x.fst x.snd.fst x.snd.snd c) d) (↑(mDev (mKind g)) / 2 ^ 30) ((fun x => 3 / 2 ^ 30 + ↑(mEps x.fst x.snd.fst) / 2 ^ 30) x)
  obtain ⟨N, rfl, p⟩ := of_mem_rows hx
  --> N : Noisy k x.fst;  h : mStage (mOwner x.fst) < mNStage;  S : mStageOk (mStage (mOwner x.fst))
  --> hx : x ∈ rows k (mStage (mOwner x.fst));  hc : c < mWidth (mKind (mStage (mOwner x.fst)))
  --> p : ∀ c < mWidth (mKind (mStage (mOwner x.fst))), Spot x.fst x.snd.fst x.snd.snd c
  --> ⊢ mLo (mStage (mOwner x.fst)) ≤ addr x.fst x.snd.fst x.snd.snd c ∧ Tame (Ok k (mHi (mStage (mOwner x.fst)))) (addr x.fst x.snd.fst x.snd.snd c) … (↑(mDev (mKind (mStage (mOwner x.fst)))) / 2 ^ 30) …
  specialize p c hc
  --> p : Spot x.fst x.snd.fst x.snd.snd c
  have A := (static.var _ N.lt).addr
  --> A : mLo (mStage (mOwner x.fst)) ≤ mAddr x.fst ∧ mAddr x.fst ≤ mEnd x.fst ∧ mEnd x.fst ≤ mHi (mStage (mOwner x.fst)) ∧ mHi (mStage (mOwner x.fst)) ≤ mHeap (mTask (mOwner x.fst))
  exact ⟨A.1.trans (N.live.first p).lo, N.tame p A.2.2.1⟩

/-- `Y` combines the noise of stage `g` with known coefficients, whose energy dominates `x`. It uses the unit `q` on `v` at most `M v q` times. -/
def Built (k g : ℕ) (φ : ℝ → ℝ) (B : ENNReal) (Y : Draw → ℕ → ℝ) (x : ℝ) (M : ℕ → ℕ → ℕ) : Prop :=
  (∀ v, mOwner v < eNFix → ∀ q < 4, M v q ≤ 1) → ∃ a, Known (mLo g) a ∧ (∀ d, Y d = combine (rows k g) (a d) (white k d)) ∧
    (∀ d, ∀ i ∈ rows k g, ∀ q < 4, M i.1 q = 0 → a d i q = 0) ∧ Dom k (mLo g) φ B (fun d => energy (rows k g) (a d)) x

variable {Y Z : Draw → ℕ → ℝ} {x y : ℝ} {M N : ℕ → ℕ → ℕ}

theorem Built.zero (hx : x ≤ 0) : Built k g φ B (fun _ _ => 0) x M := fun _ =>
  ⟨0, .const, by simp [funext_iff, combine, qmul], by simp, fun _ _ _ => rfl, by simp [energy], fun h => (h.not_ge hx).elim⟩

theorem Built.mono (h : Built k g φ B Y x M) (G : Good φ) (e : ∀ d c, Z d c = Y d c) (le : y ≤ x)
    (hM : ∀ v, mOwner v < eNFix → ∀ q < 4, M v q ≤ N v q) : Built k g φ B Z y N := fun one => by
  --> ⊢ ∃ a, Known (mLo g) a ∧ (∀ (d : Draw), Z d = combine (rows k g) (a d) (white k d)) ∧ (∀ (d : Draw), ∀ i ∈ rows k g, ∀ q < 4, N i.fst q = 0 → a d i q = 0) ∧ Dom k (mLo g) φ B (fun d => energy (rows k g) (a d)) y
  obtain ⟨a, K, eq, z, D⟩ := h fun v hv q hq => (hM v hv q hq).trans (one v hv q hq)
  --> a : Draw → (_ : ℕ) × (_ : ℕ) × ℕ → ℕ → ℝ;  K : Known (mLo g) a
  --> eq : ∀ (d : Draw), Y d = combine (rows k g) (a d) (white k d)
  --> z : ∀ (d : Draw), ∀ i ∈ rows k g, ∀ q < 4, M i.fst q = 0 → a d i q = 0
  --> D : Dom k (mLo g) φ B (fun d => energy (rows k g) (a d)) x
  exact ⟨a, K, fun d => (funext (e d)).trans (eq d), fun d i hi q hq e => z d i hi q hq (Nat.le_zero.1 (e ▸ hM _ (of_mem_rows hi).1.job q hq)),
    D.mono G D.known (fun _ => le_rfl) le⟩

theorem Built.add (h : Built k g φ B Y x M) (G : Good φ) (H : Built k g φ B Z y N) :
    Built k g φ B (fun d c => Y d c + Z d c) (x + y) fun v q => M v q + N v q := fun one => by
  --> ⊢ ∃ a, Known (mLo g) a ∧ (∀ (d : Draw), (fun d c => Y d c + Z d c) d = combine (rows k g) (a d) (white k d)) ∧ (∀ (d : Draw), ∀ i ∈ rows k g, ∀ q < 4, (fun v q => M v q + N v q) i.fst q = 0 → a d i q = 0) ∧ Dom k (mLo g) φ B (fun d => energy (rows k g) (a d)) (x + y)
  obtain ⟨a, Ka, ea, za, Da⟩ := h fun v hv q hq => le_of_add_le_left (one v hv q hq)
  --> a : Draw → (_ : ℕ) × (_ : ℕ) × ℕ → ℕ → ℝ;  Ka : Known (mLo g) a
  --> ea : ∀ (d : Draw), Y d = combine (rows k g) (a d) (white k d)
  --> za : ∀ (d : Draw), ∀ i ∈ rows k g, ∀ q < 4, M i.fst q = 0 → a d i q = 0
  --> Da : Dom k (mLo g) φ B (fun d => energy (rows k g) (a d)) x
  obtain ⟨b, Kb, eb, zb, Db⟩ := H fun v hv q hq => le_of_add_le_right (one v hv q hq)
  --> b : Draw → (_ : ℕ) × (_ : ℕ) × ℕ → ℕ → ℝ;  Kb : Known (mLo g) b
  --> eb : ∀ (d : Draw), Z d = combine (rows k g) (b d) (white k d)
  --> zb : ∀ (d : Draw), ∀ i ∈ rows k g, ∀ q < 4, N i.fst q = 0 → b d i q = 0
  --> Db : Dom k (mLo g) φ B (fun d => energy (rows k g) (b d)) y
  refine ⟨_, Ka.add Kb, fun d => funext fun c => ?_, by simp +contextual [za, zb], (Da.add G Db).mono G ((Ka.add Kb).map _) (fun d => ?_) le_rfl⟩
  --> d : Draw;  c : ℕ  ⊢ (fun d c => Y d c + Z d c) d c = combine (rows k g) (a d + b d) (white k d) c
  · simp only [ea, eb, combine, qmul, Pi.add_apply, add_mul, sum_add_distrib]
  --> d : Draw  ⊢ energy (rows k g) (a d) + energy (rows k g) (b d) ≤ energy (rows k g) (a d + b d)
  simp only [energy, ← sum_add_distrib]
  --> ⊢ ∑ x ∈ rows k g, ∑ x_1 ∈ range 4, (a d x x_1 ^ 2 + b d x x_1 ^ 2) ≤ ∑ i ∈ rows k g, ∑ q ∈ range 4, (a d + b d) i q ^ 2
  refine sum_le_sum fun i hi => sum_le fun q hq => ?_
  --> i : (_ : ℕ) × (_ : ℕ) × ℕ;  hi : i ∈ rows k g;  q : ℕ;  hq : q < 4
  --> ⊢ a d i q ^ 2 + b d i q ^ 2 ≤ (a d + b d) i q ^ 2
  have : M i.1 q + N i.1 q ≤ 1 := one _ (of_mem_rows hi).1.job q hq
  obtain e | e := Or.imp (za d i hi q hq) (zb d i hi q hq) (by omega_cut) <;> simp [e]

theorem Built.sum {Y : ℕ → Draw → ℕ → ℝ} {x : ℕ → ℝ} {M : ℕ → ℕ → ℕ → ℕ} (G : Good φ) (h : ∀ i < n, Built k g φ B (Y i) (x i) (M i)) :
    Built k g φ B (∑ i ∈ range n, Y i · ·) (∑ i ∈ range n, x i) (∑ i ∈ range n, M i · ·) := by
  induction n with
  --> h : ∀ i < 0, Built k g φ B (Y i) (x i) (M i)
  --> ⊢ Built k g φ B (fun x1 x2 => ∑ i ∈ range 0, Y i x1 x2) (∑ i ∈ range 0, x i) fun x1 x2 => ∑ i ∈ range 0, M i x1 x2
  | zero => exact .zero le_rfl
  --> ih : (∀ i < n, Built k g φ B (Y i) (x i) (M i)) → Built k g φ B (fun x1 x2 => ∑ i ∈ range n, Y i x1 x2) (∑ i ∈ range n, x i) fun x1 x2 => ∑ i ∈ range n, M i x1 x2
  --> h : ∀ i < n + 1, Built k g φ B (Y i) (x i) (M i)
  --> ⊢ Built k g φ B (fun x1 x2 => ∑ i ∈ range (n + 1), Y i x1 x2) (∑ i ∈ range (n + 1), x i) fun x1 x2 => ∑ i ∈ range (n + 1), M i x1 x2
  | succ n ih => rw [Nat.forall_lt_succ_right] at h; /-> h : (∀ m < n, Built k g φ B (Y m) (x m) (M m)) ∧ Built k g φ B (Y n) (x n) (M n) -/ simpa only [sum_range_succ] using (ih h.1).add G h.2

theorem Built.turn (h : Built k g φ B Y x M) (y) (ht : t < 4) :
    Built k g φ B (fun d c => y * turn t (Y d) c) (y ^ 2 * x) fun v q => M v (mTwist (4 * q + t) / 2) := fun one => by
  --> ⊢ ∃ a, Known (mLo g) a ∧ (∀ (d : Draw), (fun d c => y * Machine.turn t (Y d) c) d = combine (rows k g) (a d) (white k d)) ∧ (∀ (d : Draw), ∀ i ∈ rows k g, ∀ q < 4, (fun v q => M v (mTwist (4 * q + t) / 2)) i.fst q = 0 → a d i q = 0) ∧ Dom k (mLo g) φ B (fun d => energy (rows k g) (a d)) (y ^ 2 * x)
  have T := (by kernel_decide : ∀ t < 4, ∀ q < 4, swap t q < 4 ∧ mTwist (4 * q + t) / 2 = swap t q ∧ mTwist (4 * swap t q + t) / 2 = q) t ht
  --> T : ∀ q < 4, swap t q < 4 ∧ mTwist (4 * q + t) / 2 = swap t q ∧ mTwist (4 * swap t q + t) / 2 = q
  obtain ⟨a, K, e, z, D⟩ := h fun v hv q hq => (T q hq).2.2 ▸ one v hv _ (T q hq).1
  --> a : Draw → (_ : ℕ) × (_ : ℕ) × ℕ → ℕ → ℝ;  K : Known (mLo g) a
  --> e : ∀ (d : Draw), Y d = combine (rows k g) (a d) (white k d)
  --> z : ∀ (d : Draw), ∀ i ∈ rows k g, ∀ q < 4, M i.fst q = 0 → a d i q = 0
  --> D : Dom k (mLo g) φ B (fun d => energy (rows k g) (a d)) x
  refine ⟨_, K.map fun a i q => y * Machine.turn t (a i) q, fun d => funext fun c => ?_, fun d i hi q hq e => ?_, ?_⟩
  --> d : Draw;  c : ℕ
  --> ⊢ … d c = combine (rows k g) (fun i q => y * Machine.turn t (a d i) q) (white k d) c
  · simp only [e, combine, qmul, mul_assoc, ← mul_sum]
    --> ⊢ y * Machine.turn t (combine (rows k g) (a d) (white k d)) c = y * ∑ i ∈ rows k g, ∑ i_1 ∈ range 4, Machine.turn t (a d i) i_1 * Machine.turn i_1 (white k d i) c
    simp only [← qmul.eq_1, ← turn_qmul ht]
    --> ⊢ … = y * ∑ x ∈ rows k g, Machine.turn t (qmul (a d x) (white k d x)) c
    simp only [Machine.turn, combine, mul_sum]
  --> d : Draw;  i : (_ : ℕ) × (_ : ℕ) × ℕ;  hi : i ∈ rows k g;  q : ℕ;  hq : q < 4
  --> e : (fun v q => M v (mTwist (4 * q + t) / 2)) i.fst q = 0  ⊢ y * Machine.turn t (a d i) q = 0
  · simp [Machine.turn, z d i hi _ (T q hq).1 ((T q hq).2.1 ▸ e)]
  --> ⊢ Dom k (mLo g) φ B (fun d => energy (rows k g) fun i q => y * Machine.turn t (a d i) q) (y ^ 2 * x)
  · simpa only [energy, mul_pow, ← mul_sum, sum_turn (w := 4) ht (.inr rfl)] using D.mul (sq_nonneg y)

theorem Built.own (G : Good φ) (hv : v < mN ∧ mOwner v = b) (hb : b < eNFix) (w : mWhite v y) (K : Known (mLo (mStage b)) Y) (hy : 0 ≤ y)
    (D : Dom (mTask b) (mLo (mStage b)) φ B (fun d => ∑ j ∈ range (mDim v), Y d j ^ 2) x) :
    Built (mTask b) (mStage b) φ B (fun d c => ∑ j ∈ range (mDim v), Y d j * own (ideal (mRunH d (mTask b))) v j c) (y * x)
      fun u q => if mOwner u = b ∧ q = 0 then if u = v then 1 else 0 else 0 := by
  obtain ⟨hv, rfl⟩ := hv
  --> hv : v < mN;  hb : mOwner v < eNFix;  K : Known (mLo (mStage (mOwner v))) Y
  --> D : Dom (mTask (mOwner v)) (mLo (mStage (mOwner v))) φ B (fun d => ∑ j ∈ range (mDim v), Y d j ^ 2) x
  --> ⊢ Built (mTask (mOwner v)) (mStage (mOwner v)) φ B (fun d c => ∑ j ∈ range (mDim v), Y d j * Machine.own (ideal (mRunH d (mTask (mOwner v)))) v j c) (y * x) fun u q => if mOwner u = mOwner v ∧ q = 0 then if u = v then 1 else 0 else 0
  by_cases ex : mExact v; swap
  --> ex : ¬mExact v
  · refine (zero le_rfl).mono G (by simp [Machine.own, (static.var v hv).ideal_eq, ex]) ?_ fun _ _ _ _ => le_rfl
    --> ⊢ y * x ≤ 0
    simp [hy.antisymm' (w.le.resolve_right (ex ·.1))]
  --> ex : mExact v
  have N : Noisy _ v := ⟨hv, ex, hb, rfl⟩
  --> N : Noisy (mTask (mOwner v)) v
  have sum (f : _ → ℝ) : ∑ i ∈ rows (mTask (mOwner v)) (mStage (mOwner v)), (if i.1 = v then f i else 0) =
      ∑ s ∈ range (mSegs v), ∑ r ∈ range (F.len (mA v s)), f ⟨v, s, r⟩ := by
    simp only [rows, pairs, sum_sigma]
    --> ⊢ (∑ x ∈ Ico (mCut (mStage (mOwner v))) (mCut (mStage (mOwner v) + 1)) with Noisy (mTask (mOwner v)) x ∧ mStage (mOwner x) = mStage (mOwner v), ∑ a ∈ range (mSegs x), ∑ s ∈ range (F.len (mA x a)), if x = v then f ⟨x, ⟨a, s⟩⟩ else 0) = …
    exact (sum_eq_single_of_mem v (by simp [N, (static.var v hv).cut]) (by simp +contextual)).trans (by simp)
  replace K := K.map fun Y (i : Σ _ : ℕ, Σ _ : ℕ, ℕ) q => if q = 0 then if i.1 = v then amp v i.2.1 * Y (mB i.2.1 + i.2.2) else 0 else 0
  --> K : Known (mLo (mStage (mOwner v))) fun d i q => if q = 0 then if i.fst = v then amp v i.snd.fst * Y d (mB i.snd.fst + i.snd.snd) else 0 else 0
  refine fun _ => ⟨_, K, fun d => funext fun c => ?_, fun d i _ q _ e => ?_, (D.mul hy).mono G (K.map _) (fun d => ?_) le_rfl⟩
  --> x✝ : ∀ (v_1 : ℕ), mOwner v_1 < eNFix → ∀ q < 4, (fun u q => if mOwner u = mOwner v ∧ q = 0 then if u = v then 1 else 0 else 0) v_1 q ≤ 1
  --> d : Draw;  c : ℕ
  --> ⊢ … d c = combine (rows (mTask (mOwner v)) (mStage (mOwner v))) (fun i q => if q = 0 then if i.fst = v then amp v i.snd.fst * Y d (mB i.snd.fst + i.snd.snd) else 0 else 0) (white (mTask (mOwner v)) d) c
  all_goals simp only [combine, energy, qmul, ite_zero_mul, ite_pow, zero_pow two_ne_zero, sum_ite_eq', mem_range, Nat.ofNat_pos, if_true, turn_zero, sum,
    N.live.parts.sum, mul_sum, white, ite_eq_right_iff]
  --> ⊢ ∑ s ∈ range (mSegs v), ∑ j ∈ range (F.len (mA v s)), Y d (mB s + j) * Machine.own … v (mB s + j) c = ∑ x ∈ range (mSegs v), ∑ x_1 ∈ range (F.len (mA v x)), amp v x * Y d (mB x + x_1) * (Machine.own (ideal (mRunH d (mTask (mOwner v)))) v (mB x + x_1) c / amp v x)
  · exact sum_ext fun s hs => sum_ext fun r _ => by field [(N.pos hs).ne']
  --> i : (_ : ℕ) × (_ : ℕ) × ℕ;  x✝¹ : i ∈ rows (mTask (mOwner v)) (mStage (mOwner v));  q : ℕ;  x✝ : q < 4
  --> e : (fun u q => if mOwner u = mOwner v ∧ q = 0 then if u = v then 1 else 0 else 0) i.fst q = 0
  --> ⊢ q = 0 → i.fst = v → amp v i.snd.fst * Y d (mB i.snd.fst + i.snd.snd) = 0
  · exact fun a b => by simp [a, b] at e
  --> ⊢ ∑ x ∈ range (mSegs v), ∑ i ∈ range (F.len (mA v x)), y * Y d (mB x + i) ^ 2 ≤ ∑ x ∈ range (mSegs v), ∑ x_1 ∈ range (F.len (mA v x)), (amp v x * Y d (mB x + x_1)) ^ 2
  · refine sum_le fun s hs => sum_le fun r _ => ?_
    --> s : ℕ;  hs : s < mSegs v;  r : ℕ;  x✝ : r < F.len (mA v s)
    --> ⊢ y * Y d (mB s + r) ^ 2 ≤ (amp v s * Y d (mB s + r)) ^ 2
    rw [mul_pow]; gcongr; /-> ⊢ y ≤ amp v s ^ 2 -/ exact w.le.elim (·.trans (sq_nonneg _)) (·.2 s hs)

/-- Each linear form in the nodes of a job of stage `g` dominates its variance. -/
def Doms (k g : ℕ) (φ : ℝ → ℝ) (B : ENNReal) : Prop := ∀ b < eNFix, mTask b = k → mStage b = g → ∀ a n l, a + n ≤ eJob b 1 →
  Dom k (mHi g) φ B (fun d => (∑ c ∈ range (mWidth (mKind g)), form (ideal (mRunH d k)) b a n l c ^ 2) / mWidth (mKind g)) (quad b a n l)

theorem known_form (hb : b < eNFix) (le : a + n ≤ eJob b 1) : Known (mHi (mStage b)) fun d => form (ideal (mRunH d k)) b a n l :=
  fun d e s => funext fun c => sum_congr rfl fun x hx => by
    --> ⊢ l x * node (ideal (mRunH d k)) (mJob b + (a + x.fst)) x.snd c = l x * node (ideal (mRunH e k)) (mJob b + (a + x.fst)) x.snd c
    have N := (span_ok hb le hx).1
    --> N : mNodeOk b (a + x.fst)
    rw [← N.var.2] at s; /-> s : ∀ j < mHi (mStage (mOwner (mJob b + (a + x.fst)))), rand d j = rand e j -/ simp only [(known_node N.var.1).mono N.ok.addr.2.2.1 d e s]

theorem Built.mixed (G : Good φ) (hb : b < eNFix) (F : mFromOk b (eJob b 4 + t)) (X : mMixedOk b t) (D : Doms (mTask b) (mStage T[b, t, 0]) φ B) :
    Built (mTask b) (mStage b) φ B (fun d c => mVal (mCoef (eJob b 4 + t)) * ∑ j ∈ range (mDim (mJob b - (t + 1))),
      form (ideal (mRunH d (mTask b))) T[b, t, 0] T[b, t, 1] T[b, t, 2] l j * ideal (mRunH d (mTask b)) (mJob b - (t + 1)) j c)
      (mGain (mKind (mStage b)) * (eWt (eJob b 4 + t) * max (quad T[b, t, 0] T[b, t, 1] T[b, t, 2] l) 0))
      fun u q => if mOwner u = b ∧ q = 0 then if u = mJob b - (t + 1) then 1 else 0 else 0 := by
  replace D := ((D _ F.job.1 F.job.2.1 rfl _ _ l F.size).later X.past).max.mul (mWidth (mKind (mStage T[b, t, 0]))).cast_nonneg
  --> D : Dom (mTask b) (mLo (mStage b)) φ B (fun x => ↑(mWidth (mKind (mStage T[b, t, 0]))) * ((∑ c ∈ range (mWidth (mKind (mStage T[b, t, 0]))), form (ideal (mRunH x (mTask b))) T[b, t, 0] T[b, t, 1] T[b, t, 2] l c ^ 2) / ↑(mWidth (mKind (mStage T[b, t, 0]))))) (↑(mWidth (mKind (mStage T[b, t, 0]))) * max (quad T[b, t, 0] T[b, t, 1] T[b, t, 2] l) 0)
  simp only [mul_div_cancel₀ (G₀ := ℝ) _ (Nat.cast_ne_zero.2 (kind_ok F.job.1).width.1.ne')] at D
  --> D : Dom (mTask b) (mLo (mStage b)) φ B (fun x => ∑ c ∈ …, …) …
  rw [← X.shape.1] at D
  --> D : Dom (mTask b) (mLo (mStage b)) φ B (fun x => ∑ c ∈ range (mDim (mJob b - (t + 1))), …) (↑(mDim (mJob b - (t + 1))) * …)
  refine ((own G X.var.2 hb X.white ((known_form F.job.1 F.size).mono X.past) zero_le_one D).turn (mVal (mCoef (eJob b 4 + t))) four_pos).mono G ?_ ?_
    fun _ _ q hq => ?_
  --> ⊢ ∀ (d : Draw) (c : ℕ), … = mVal (mCoef (eJob b 4 + t)) * Machine.turn 0 (fun c => ∑ j ∈ range (mDim (mJob b - (t + 1))), form (ideal (mRunH d (mTask b))) T[b, t, 0] T[b, t, 1] T[b, t, 2] l j * Machine.own (ideal (mRunH d (mTask b))) (mJob b - (t + 1)) j c) c
  · simp [turn_zero, Machine.own, (static.var _ X.var.2.1).exact (X.white.le.resolve_left (by simp)).1, lin, X.shape.2]
  --> ⊢ mGain (mKind (mStage b)) * … ≤ mVal (mCoef (eJob b 4 + t)) ^ 2 * (1 * (↑(mDim (mJob b - (t + 1))) * max (quad T[b, t, 0] T[b, t, 1] T[b, t, 2] l) 0))
  · grw [← mul_assoc, X.gain, X.shape.1, one_mul, mul_assoc]
  --> x✝ : mOwner x✝¹ < eNFix;  q : ℕ;  hq : q < 4
  --> ⊢ (if mOwner x✝¹ = b ∧ mTwist (4 * q + 0) / 2 = 0 then if x✝¹ = mJob b - (t + 1) then 1 else 0 else 0) ≤ if mOwner x✝¹ = b ∧ q = 0 then if x✝¹ = mJob b - (t + 1) then 1 else 0 else 0
  · simp only [show mTwist (4 * q + 0) / 2 = q by revert q; kernel_decide, le_refl]

theorem built_form (G : Good φ) (h1 : .ofReal (φ 1) ≤ B) (hb : b < eNFix) (D : ∀ g < mStage b, Doms (mTask b) g φ B) (le : a + n ≤ eJob b 1) :
    Built (mTask b) (mStage b) φ B (fun d => form (ideal (mRunH d (mTask b))) b a n l) (mGain (mKind (mStage b)) * quad b a n l)
      fun v => mPaths b (mOwner v) ⊓ 1 := by
  induction b using Nat.strong_induction_on generalizing a n l with | _ b ih => ?_
  --> ih : ∀ m < b, ∀ {a n : ℕ} {l : (_ : ℕ) × ℕ → ℝ}, m < eNFix → (∀ g < mStage m, Doms (mTask m) g φ B) → a + n ≤ eJob m 1 → Built (mTask m) (mStage m) φ B (fun d => form (ideal (mRunH d (mTask m))) m a n l) (mGain (mKind (mStage m)) * quad m a n l) fun v => mPaths m (mOwner v) ⊓ 1
  have S := sketch_ok hb
  --> S : mSketchOk b
  have gain := (kind_ok hb).pos.1
  --> gain : 0 < mGain (mKind (mStage b))
  let M (t u q) := mVia b (eJob b 4 + t) (mOwner u) q + if mOwner u = b ∧ q = 0 then if u + (t + 1) = mJob b then 1 else 0 else 0
  rw [quad_eq hb, mul_add, mul_sum, mul_sum]
  refine .mono (.add (.sum (M := fun m u q => if mOwner u = b ∧ q = 0 then if u = mJob b + m then 1 else 0 else 0) G fun m hm => ?_) G
    (.sum (M := M) G fun t ht => ?_)) G (fun _ _ => form_eq hb le) le_rfl fun u hu q hq => ?_
  --> m : ℕ;  hm : m < eJob b 1
  --> ⊢ Built (mTask b) (mStage b) φ B (fun x x_1 => ∑ j ∈ range ((pub.circ b).dim m), pull b a n l m j * own (ideal (mRunH x (mTask b))) (mJob b + m) j x_1) (mGain (mKind (mStage b)) * ((∑ t ∈ range (eJob b 5), if ¬T[b, t, 0] < b ∧ mFeeds (eJob b 4 + t) m then eWt (eJob b 4 + t) else 0) * ∑ j ∈ range ((pub.circ b).dim m), pull b a n l m j ^ 2)) fun u q => if mOwner u = b ∧ q = 0 then if u = mJob b + m then 1 else 0 else 0
  · have N := node_ok (fix_lt hb) hm
    --> N : mNodeOk b m
    rw [← mul_assoc, N.dim_eq]
    --> ⊢ Built (mTask b) (mStage b) φ B (fun x x_1 => ∑ j ∈ range (mDim (mJob b + m)), …) ((mGain (mKind (mStage b)) * ∑ t ∈ range (eJob b 5), …) * ∑ j ∈ range (mDim (mJob b + m)), pull b a n l m j ^ 2) …
    refine .own G N.var hb ?_ .const (mul_nonneg gain.le (sum_nonneg fun t ht => ite_nonneg (S.term t (mem_range.1 ht)).wt le_rfl)) (.const h1 (by positivity))
    --> ⊢ mWhite (mJob b + m) …
    by_cases lt : m < eJob b 2
    --> lt : m < eJob b 2
    · exact (input_ok hb lt).2.white
    --> lt : ¬m < eJob b 2
    · rw [sum_eq_zero fun t ht => if_neg fun h => lt (h.2.mem.2.trans_le (S.term t (mem_range.1 ht)).size)]; /-> ⊢ mWhite (mJob b + m) (mGain (mKind (mStage b)) * 0) -/ simp [mWhite]
  --> t : ℕ;  ht : t < eJob b 5
  --> ⊢ Built (mTask b) (mStage b) φ B (fun x x_1 => if T[b, t, 0] < b then feed (ideal (mRunH x (mTask b))) b t (form (ideal (mRunH x (mTask b))) T[b, t, 0] T[b, t, 1] T[b, t, 2] fun x => pull b a n l (T[b, t, 3] + x.fst) x.snd) x_1 else 0) (mGain (mKind (mStage b)) * if T[b, t, 0] < b then eWt (eJob b 4 + t) * quad T[b, t, 0] T[b, t, 1] T[b, t, 2] fun x => pull b a n l (T[b, t, 3] + x.fst) x.snd else 0) (M t)
  · split_ifs with lt; swap; /-> lt : ¬T[b, t, 0] < b  ⊢ Built (mTask b) (mStage b) φ B (fun x x_1 => 0) (mGain (mKind (mStage b)) * 0) (M t) -/ exact .zero (by simp)
    --> lt : T[b, t, 0] < b
    --> ⊢ Built (mTask b) (mStage b) φ B (fun x x_1 => …) (mGain (mKind (mStage b)) * (eWt (eJob b 4 + t) * …)) (M t)
    have T := S.term t ht; have wt := T.wt
    --> T : mTermOk b t;  wt : 0 ≤ eWt (eJob b 4 + t)
    obtain ⟨F, X⟩ := T.body.resolve_left lt.not_ge
    --> F : mFromOk b (eJob b 4 + t)
    --> X : if mStage T[b, t, 0] = mStage b then mTurn (eJob b 4 + t) < 4 ∧ eWt (eJob b 4 + t) ≤ mVal (mCoef (eJob b 4 + t)) ^ 2 else mMixedOk b t
    unfold feed; split_ifs at X ⊢ with e
    --> e : mStage T[b, t, 0] = mStage b
    --> X : mTurn (eJob b 4 + t) < 4 ∧ eWt (eJob b 4 + t) ≤ mVal (mCoef (eJob b 4 + t)) ^ 2
    --> ⊢ Built (mTask b) (mStage b) φ B (fun x x_1 => mVal (mCoef (eJob b 4 + t)) * turn (mTurn (eJob b 4 + t)) … x_1) … (M t)
    · replace ih := @ih _ lt _ _ (fun x => pull b a n l (T[b, t, 3] + x.1) x.2) F.job.1 (e ▸ F.job.2.1 ▸ D) F.size
      --> ih : Built (mTask T[b, t, 0]) (mStage T[b, t, 0]) φ B (fun d => form (ideal (mRunH d (mTask T[b, t, 0]))) T[b, t, 0] T[b, t, 1] T[b, t, 2] fun x => pull b a n l (T[b, t, 3] + x.fst) x.snd) (mGain (mKind (mStage T[b, t, 0])) * quad T[b, t, 0] T[b, t, 1] T[b, t, 2] fun x => pull b a n l (T[b, t, 3] + x.fst) x.snd) fun v => mPaths T[b, t, 0] (mOwner v) ⊓ 1
      rw [e, F.job.2.1] at ih
      --> ih : Built (mTask b) (mStage b) φ B (fun d => form (ideal (mRunH d (mTask b))) T[b, t, 0] T[b, t, 1] T[b, t, 2] …) (mGain (mKind (mStage b)) * …) …
      refine (Built.turn (fun h => (ih h).imp fun _ h => ⟨h.1, h.2.1, h.2.2.1, h.2.2.2.max⟩) _ X.1).mono G (fun _ _ => rfl) ?_
        fun _ _ _ _ => le_add_right ((min_le_left ..).trans (if_pos ⟨lt, e⟩).ge)
      --> ⊢ mGain (mKind (mStage b)) * … ≤ mVal (mCoef (eJob b 4 + t)) ^ 2 * max (mGain (mKind (mStage b)) * quad T[b, t, 0] T[b, t, 1] T[b, t, 2] fun x => pull b a n l (T[b, t, 3] + x.fst) x.snd) 0
      grw [← X.2, ← le_max_left, mul_left_comm]
    --> e : ¬mStage T[b, t, 0] = mStage b;  X : mMixedOk b t
    --> ⊢ Built (mTask b) (mStage b) φ B (fun x x_1 => mVal (mCoef (eJob b 4 + t)) * ∑ j ∈ range (mDim (mJob b - (t + 1))), form (ideal (mRunH x (mTask b))) T[b, t, 0] T[b, t, 1] T[b, t, 2] (fun x => …) j * ideal (mRunH x (mTask b)) (mJob b - (t + 1)) j x_1) … (M t)
    · refine (Built.mixed G hb F X (D _ (F.job.2.2.lt_of_ne e))).mono G (fun _ _ => rfl) (by grw [← le_max_left]) fun _ _ _ _ => le_add_left ?_
      --> x✝² : mOwner x✝³ < eNFix;  x✝ : x✝¹ < 4
      --> ⊢ (if mOwner x✝³ = b ∧ x✝¹ = 0 then if x✝³ = mJob b - (t + 1) then 1 else 0 else 0) ≤ if mOwner x✝³ = b ∧ x✝¹ = 0 then if x✝³ + (t + 1) = mJob b then 1 else 0 else 0
      simp only [eq_tsub_iff_add_eq_of_le (Nat.add_one_le_of_lt X.var.1), le_refl]
  --> u : ℕ;  hu : mOwner u < eNFix;  q : ℕ;  hq : q < 4
  --> ⊢ (∑ i ∈ range (eJob b 1), if mOwner u = b ∧ q = 0 then if u = mJob b + i then 1 else 0 else 0) + ∑ i ∈ range (eJob b 5), M i u q ≤ (mPaths b (mOwner u) ⊓ 1) q
  simp only [M, sum_add_distrib, sum_ite_irrel, sum_const_zero]
  --> ⊢ (if mOwner u = b ∧ q = 0 then ∑ x ∈ range (eJob b 1), if u = mJob b + x then 1 else 0 else 0) + (∑ x ∈ range (eJob b 5), mVia b (eJob b 4 + x) (mOwner u) q + if mOwner u = b ∧ q = 0 then ∑ x ∈ range (eJob b 5), if u + (x + 1) = mJob b then 1 else 0 else 0) ≤ (mPaths b (mOwner u) ⊓ 1) q
  grw [S.paths _ hu q hq]
  --> ⊢ … + ((if mOwner u = b then 0 else min (mPaths b (mOwner u) q) 1) + …) ≤ (mPaths b (mOwner u) ⊓ 1) q
  by_cases e : mOwner u = b ∧ q = 0; swap
  --> e : ¬(mOwner u = b ∧ q = 0)
  · simp only [if_neg e]; /-> ⊢ 0 + ((if mOwner u = b then 0 else min (mPaths b (mOwner u) q) 1) + 0) ≤ (mPaths b (mOwner u) ⊓ 1) q -/ split_ifs <;> simp
  --> e : mOwner u = b ∧ q = 0
  simp only [e, and_self, if_true, zero_add, ← card_filter, ← card_disjSum, Pi.inf_apply, S.own]
  --> ⊢ #({i ∈ range (eJob b 1) | u = mJob b + i}.disjSum ({i ∈ range (eJob b 5) | u + (i + 1) = mJob b})) ≤ min 1 (1 0)
  refine card_le_one.2 ?_
  --> ⊢ ∀ a ∈ … …, ∀ b_1 ∈ {i ∈ range (eJob b 1) | u = mJob b + i}.disjSum ({i ∈ range (eJob b 5) | u + (i + 1) = mJob b}), a = b_1
  clear * -; rintro (i | i) hi (j | j) hj <;> simp at hi hj ⊢ <;> omega_cut

theorem Doms.step (G : Good φ) (h1 : .ofReal (smear (mKind g) φ 1) ≤ B) (D : ∀ i < g, Doms k i (smear (mKind g) φ) B) : Doms k g φ B := by
  rintro b hb rfl rfl a n l le
  --> b : ℕ;  hb : b < eNFix;  h1 : ENNReal.ofReal (smear (mKind (mStage b)) φ 1) ≤ B
  --> D : ∀ i < mStage b, Doms (mTask b) i (smear (mKind (mStage b)) φ) B;  a n : ℕ;  l : (_ : ℕ) × ℕ → ℝ
  --> le : a + n ≤ eJob b 1
  --> ⊢ Dom (mTask b) (mHi (mStage b)) φ B (fun d => (∑ c ∈ range (mWidth (mKind (mStage b))), form (ideal (mRunH d (mTask b))) b a n l c ^ 2) / ↑(mWidth (mKind (mStage b)))) (quad b a n l)
  obtain ⟨A, K, e, -, D⟩ := built_form (l := l) G.smear h1 hb D le fun _ _ _ _ => min_le_right ..
  --> A : Draw → (_ : ℕ) × (_ : ℕ) × ℕ → ℕ → ℝ;  K : Known (mLo (mStage b)) A
  --> e : ∀ (d : Draw), (fun d => form (ideal (mRunH d (mTask b))) b a n l) d = combine (rows (mTask b) (mStage b)) (A d) (white (mTask b) d)
  --> D : Dom (mTask b) (mLo (mStage b)) (smear (mKind (mStage b)) φ) B (fun d => energy (rows (mTask b) (mStage b)) (A d)) (mGain (mKind (mStage b)) * quad b a n l)
  have hg := (sketch_ok hb).stage.2
  --> hg : mStage b < mNStage
  have := known_form (k := mTask b) (l := l) hb le
  --> this : Known (mHi (mStage b)) fun d => form (ideal (mRunH d (mTask b))) b a n l
  simp only [e] at this ⊢
  --> this : Known (mHi (mStage b)) fun d => combine (rows (mTask b) (mStage b)) (A d) (white (mTask b) d)
  --> ⊢ Dom (mTask b) (mHi (mStage b)) φ B (fun d => (∑ x ∈ range (mWidth (mKind (mStage b))), combine (rows (mTask b) (mStage b)) (A d) (white (mTask b) d) x ^ 2) / ↑(mWidth (mKind (mStage b)))) (quad b a n l)
  exact (stage_rows hg).dom (static.stage _ hg).le G K D this

end
end Poly.Machine
end

section -- Machine.Mod
/-! Runs modulo an odd number. -/

namespace Poly.Machine
open Finset Engine
noncomputable section
set_option exponentiation.threshold 3000

section
variable {k l n p : ℕ} {x y h h' : ℝ} {f : ℕ → ℝ} {a b : ZMod p}

def Height (l : ℕ) (h x : ℝ) : Prop := (∃ z : ℤ, z = 2 ^ l * x) ∧ |x| ≤ h

theorem Height.mono (H : Height l h x) (hl : l ≤ k) (hh : h ≤ h') : Height k h' x := by
  obtain ⟨⟨z, e⟩, le⟩ := H
  --> le : |x| ≤ h;  z : ℤ;  e : ↑z = 2 ^ l * x
  exact ⟨⟨2 ^ (k - l) * z, by push_cast [e, ← mul_assoc, pow_sub_mul_pow _ hl]; rfl⟩, le.trans hh⟩

theorem Height.mul : Height l h x → Height k h' y → Height (l + k) (h * h') (x * y)
  | ⟨⟨a, ha⟩, h1⟩, ⟨⟨b, hb⟩, h2⟩ => ⟨⟨a * b, by push_cast [ha, hb]; ring⟩, abs_mul_le h1 h2⟩

theorem Height.add : Height l h x → Height l h' y → Height l (h + h') (x + y)
  | ⟨⟨a, ha⟩, h1⟩, ⟨⟨b, hb⟩, h2⟩ => ⟨⟨a + b, by push_cast [ha, hb]; ring⟩, (abs_add_le _ _).trans (add_le_add h1 h2)⟩

theorem Height.sum (H : ∀ j < n, Height l h (f j)) : Height l (n * h) (∑ j ∈ range n, f j) := by
  choose! z e using fun j hj => (H j hj).1
  --> z : ℕ → ℤ;  e : ∀ j < n, ↑(z j) = 2 ^ l * f j
  exact ⟨⟨∑ j ∈ range n, z j, by rw [Int.cast_sum, sum_ext e, mul_sum]⟩, abs_sum_le fun j hj => (H j hj).2⟩

theorem Height.of_int (z : ℤ) (hl : 1024 ≤ k + l) (le : |z * mE k| ≤ h) : Height l h (z * mE k) := by
  obtain ⟨j, e⟩ := Nat.le.dest hl
  --> j : ℕ;  e : 1024 + j = k + l
  exact ⟨⟨z * 2 ^ j, by rw [mul_comm (2 ^ l), mul_assoc, ← mE_add, ← e, mE_add, mE_one]; simp⟩, le⟩

/-- The dyadic number `x` reduces to `a`. -/
def Red (x : ℝ) (a : ZMod p) : Prop := ∃ (n : ℕ) (z : ℤ), z = 2 ^ n * x ∧ z = 2 ^ n * a

theorem Red.int (z : ℤ) : Red z (z : ZMod p) := ⟨0, z, by simp⟩

theorem Red.nat (z : ℕ) : Red z (z : ZMod p) := ⟨0, z, by simp⟩

theorem Red.zero : Red 0 (0 : ZMod p) := ⟨0, 0, by simp⟩

theorem Red.congr (h : Red x a) (e : x = y) (k : a = b) : Red y b := e ▸ k ▸ h

theorem Red.mul : Red x a → Red y b → Red (x * y) (a * b)
  | ⟨n, z, h⟩, ⟨m, w, k⟩ => ⟨n + m, z * w, by push_cast [h, k]; /-> ⊢ 2 ^ n * x * (2 ^ m * y) = 2 ^ (n + m) * (x * y) ∧ 2 ^ n * a * (2 ^ m * b) = 2 ^ (n + m) * (a * b) -/ constructor <;> ring⟩

theorem Red.add : Red x a → Red y b → Red (x + y) (a + b)
  | ⟨n, z, h⟩, ⟨m, w, k⟩ => ⟨n + m, 2 ^ m * z + 2 ^ n * w, by push_cast [h, k]; /-> ⊢ 2 ^ m * (2 ^ n * x) + 2 ^ n * (2 ^ m * y) = 2 ^ (n + m) * (x + y) ∧ 2 ^ m * (2 ^ n * a) + 2 ^ n * (2 ^ m * b) = 2 ^ (n + m) * (a + b) -/ constructor <;> ring⟩

theorem Red.neg (h : Red x a) : Red (-x) (-a) := by simpa using (Red.int (-1)).mul h

theorem Red.sum {g : ℕ → ZMod p} (h : ∀ j < n, Red (f j) (g j)) : Red (∑ j ∈ range n, f j) (∑ j ∈ range n, g j) := by
  induction n with
  --> h : ∀ j < 0, Red (f j) (g j)  ⊢ Red (∑ j ∈ range 0, f j) (∑ j ∈ range 0, g j)
  | zero => exact .zero
  --> ih : (∀ j < n, Red (f j) (g j)) → Red (∑ j ∈ range n, f j) (∑ j ∈ range n, g j)
  --> h : ∀ j < n + 1, Red (f j) (g j)  ⊢ Red (∑ j ∈ range (n + 1), f j) (∑ j ∈ range (n + 1), g j)
  | succ n ih => rw [sum_range_succ, sum_range_succ]; /-> ⊢ Red (∑ x ∈ range n, f x + f n) (∑ x ∈ range n, g x + g n) -/ exact (ih fun j hj => h j (by omega_cut)).add (h n n.lt_succ_self)

theorem two_mul_half (h : p % 2 = 1) : 2 * (((p + 1) / 2 : ℕ) : ZMod p) = 1 := by
  simpa using congrArg (Nat.cast (R := ZMod p)) (show 2 * ((p + 1) / 2) = p + 1 by omega_cut)

theorem Red.eq (h : p % 2 = 1) (ha : Red x a) (hb : Red x b) : a = b := by
  obtain ⟨n, z, h1, h2⟩ := ha.add hb.neg
  --> n : ℕ;  z : ℤ;  h1 : ↑z = 2 ^ n * (x + -x);  h2 : ↑z = 2 ^ n * (a + -b)
  obtain rfl : z = 0 := by simpa using h1
  exact add_neg_eq_zero.1 (((IsUnit.of_mul_eq_one _ (two_mul_half h)).pow n).mul_right_eq_zero.1 (h2.symm.trans Int.cast_zero))

theorem mMul_eq (x y) : (mMul x y p : ZMod p) = x * y := by
  fun_induction mMul with
  --> ⊢ ↑0 = ↑0 * ↑y
  | case1 => simp
  --> h✝ : ¬x = 0;  ih : ↑(mMul (x / 1024) y p) = ↑(x / 1024) * ↑y
  --> ⊢ ↑((1024 * mMul (x / 1024) y p + x % 1024 * y) % p) = ↑x * ↑y
  | case2 x _ ih => conv_rhs => rw [← x.div_add_mod 1024]
                    --> ⊢ ↑((1024 * mMul (x / 1024) y p + x % 1024 * y) % p) = ↑(1024 * (x / 1024) + x % 1024) * ↑y
                    simp [ih]; /-> ⊢ 1024 * (↑(x / 1024) * ↑y) + ↑(x % 1024) * ↑y = (1024 * ↑(x / 1024) + ↑(x % 1024)) * ↑y -/ ring

theorem mMul_le (h : p % 2 = 1) (x y) : mMul x y p ≤ p := by
  rw [mMul]; split_ifs
  --> h✝ : x = 0  ⊢ 0 ≤ p
  exacts [p.zero_le, (Nat.mod_lt _ (by omega_cut)).le]

theorem mPow_eq (e x) : (mPow e x p : ZMod p) = x ^ e := by
  fun_induction mPow with
  --> ⊢ ↑1 = ↑x✝ ^ 0
  | case1 => simp
  | case2 e x _ ih =>
    --> h✝ : ¬e = 0;  ih : ↑(mPow (e / 2) (mMul x x p) p) = ↑(mMul x x p) ^ (e / 2)
    --> ⊢ ↑(mMul (if e % 2 = 0 then 1 else x) (mPow (e / 2) (mMul x x p) p) p) = ↑x ^ e
    conv_rhs => rw [← e.div_add_mod 2]
    --> ⊢ ↑(mMul (if e % 2 = 0 then 1 else x) (mPow (e / 2) (mMul x x p) p) p) = ↑x ^ (2 * (e / 2) + e % 2)
    rcases e.mod_two_eq_zero_or_one with h | h <;> simp [h, ih, mMul_eq] <;> ring

theorem Red.power (h : p % 2 = 1) (e) : Red (mE e) (eRunP.power p e : ZMod p) :=
  ⟨1024, 2 ^ e, by push_cast [mE]; ring, by rw [eRunP.power, mMul_eq, mPow_eq, mPow_eq, mul_left_comm, ← mul_pow, two_mul_half h]; /-> ⊢ ↑(2 ^ e) = ↑2 ^ e * 1 ^ 1024 -/ simp⟩

end

variable [Checked] {H : ℕ → ℕ} {b i j k m n p r s t v x y : ℕ}

theorem eX_height (hb : 0 < b ∧ b < eNB) (h : i < eRows b ∧ j < eCols b) : Height (mBLow b) (2 ^ mBHigh b / 2048) (eX b i j) := by
  obtain ⟨s, hs, r, hr, rfl⟩ := (eX_cases hb h).1
  --> s : ℕ;  hs : s < 32;  r : ℕ;  hr : r < mLen (eRows b) s;  h : mB s + r < eRows b ∧ j < eCols b
  --> ⊢ Height (mBLow b) (2 ^ mBHigh b / 2048) (eX b (mB s + r) j)
  have B := block_ok hb hs
  --> B : mBlockOk b s
  rw [eX_eq hb.1 hs hr h.2]
  --> ⊢ Height (mBLow b) (2 ^ mBHigh b / 2048) (mEntry b s r j)
  refine (Height.sum (h := 134217736 * mE (982 + mBHigh b)) fun l hl => ?_).mono le_rfl ?_
  --> l : ℕ;  hl : l < mTiles b s
  --> ⊢ Height (mBLow b) (134217736 * mE (982 + mBHigh b)) ((134217728 - ↑(mDigit (mTile b s l) r j)) * mE (512 + F.exp (mTile b s l)))
  · have := B.height l hl
    --> this : 512 ≤ F.exp (mTile b s l) + mBLow b ∧ F.exp (mTile b s l) ≤ 470 + mBHigh b
    have le : |(134217728 - mDigit (mTile b s l) r j : ℤ)| ≤ 134217736 := by
      rw [abs_sub_comm, mDigit]; split_ifs
      --> h✝ : j < 16 * F.len (mTile b s l)
      --> ⊢ |↑(mHalf (mS (8 * (F.at (mTile b s l) + r * F.len (mTile b s l)) + j / 2)) j) - 134217728| ≤ 134217736
      exacts [((B.tile l hl).row hr (by omega_cut)).le, by simp]
    rw [← Int.cast_natCast, ← Int.cast_ofNat 134217728, ← Int.cast_sub]
    --> ⊢ Height (mBLow b) (134217736 * mE (982 + mBHigh b)) (↑(OfNat.ofNat 134217728 - ↑(mDigit (mTile b s l) r j)) * mE (512 + F.exp (mTile b s l)))
    exact .of_int _ (by omega_cut) (abs_mul_le (Int.cast_abs.ge.trans (Int.cast_mono le)) ((abs_of_pos (mE_pos _)).trans_le (mE_mono (by omega_cut))))
  --> ⊢ ↑(mTiles b s) * (134217736 * mE (982 + mBHigh b)) ≤ 2 ^ mBHigh b / 2048
  · rw [mE]; grw [B.few]; ring_nf; gcongr _ * ?_; /-> ⊢ 16777217 / 68719476736 ≤ 1 / 2048 -/ norm_num

theorem mWireOk.height_le (h : mWireOk b n t) (hb : eNFix ≤ b) (N : mNodeOk b n) (ht : t < (pub.circ b).deg n) {f : ℕ → ℝ} :
    have C := pub.circ b; have u := mJob b + C.src n t; (∀ j < mDim u, Height (mLow u) (2 ^ mHigh u) (f j)) → i < mDim (mJob b + n) →
    Height (mLow (mJob b + n)) (2 ^ (mHigh (mJob b + n) - 7)) (∑ j ∈ range (mDim u), wire eX (C.kind n t) (C.blk n t) i j * f j) := by
  have B := h.body
  have le := h.height.resolve_left hb.not_gt
  --> le : (mLow (mJob b + (n - mTm b n t / 67108864)) + if mTm b n t % 4 = 0 then 512 - mScalar (mTm b n t / 4 % 16777216) % 2048 else mBLow (mTm b n t / 4 % 16777216)) ≤ mLow (mJob b + n) ∧ (mHigh (mJob b + (n - mTm b n t / 67108864)) + if mTm b n t % 4 = 0 then mTop (mScalar (mTm b n t / 4 % 16777216)) - 512 else mBHigh (mTm b n t / 4 % 16777216)) + 7 ≤ mHigh (mJob b + n)
  have L := N.ok.linkOk ⟨le_add_self, (Nat.add_lt_add_right ht 2).trans_eq ((if_neg (by omega_cut)).mp N.body).symm⟩
  --> L : F.kind (mLink (mJob b + n) (t + 2)) ≠ 4 → mLinkOk (mJob b + n) (mLink (mJob b + n) (t + 2))
  simp only [circ_eq, wire]; clear ht
  generalize mJob b + (n - _) = u, mTm b n t / 4 % _ = x at *
  --> u x : ℕ
  --> B : if mTm b n t % 4 = 0 then x < eRows 0 ∧ mCoOk (mScalar x) ∧ mDim u = mDim (mJob b + n) ∧ mSame (mLink (mJob b + n) (t + 2)) 0 u 0 (mVal (mScalar x)) else mTm b n t % 4 = 2 ∧ F.blk (mLink (mJob b + n) (t + 2)) = x ∧ mDim u = eCols x ∧ mSame (mLink (mJob b + n) (t + 2)) 1 u 0 1
  --> le : (mLow u + if mTm b n t % 4 = 0 then 512 - mScalar x % 2048 else mBLow x) ≤ mLow (mJob b + n) ∧ (mHigh u + if mTm b n t % 4 = 0 then mTop (mScalar x) - 512 else mBHigh x) + 7 ≤ mHigh (mJob b + n)
  --> ⊢ … → i < mDim (mJob b + n) → Height (mLow (mJob b + n)) (2 ^ (mHigh (mJob b + n) - 7)) (∑ j ∈ range (mDim u), (if 2 ≤ mTm b n t % 4 then eX x i j else if j = i then if mTm b n t % 4 = 0 then eX 0 x 0 else eX x i 0 else 0) * f j)
  intro ih hi
  --> ih : ∀ j < mDim u, Height (mLow u) (2 ^ mHigh u) (f j);  hi : i < mDim (mJob b + n)
  split_ifs at B le with e
  --> e : mTm b n t % 4 = 0
  --> B : x < eRows 0 ∧ mCoOk (mScalar x) ∧ mDim u = mDim (mJob b + n) ∧ mSame (mLink (mJob b + n) (t + 2)) 0 u 0 (mVal (mScalar x))
  --> le : mLow u + (512 - mScalar x % 2048) ≤ mLow (mJob b + n) ∧ mHigh u + (mTop (mScalar x) - 512) + 7 ≤ mHigh (mJob b + n)
  · obtain ⟨lt, C, dim, -⟩ := B
    --> lt : x < eRows 0;  C : mCoOk (mScalar x);  dim : mDim u = mDim (mJob b + n)
    obtain ⟨z, hz⟩ := (static.store.mant _ C.lt.1).win.1
    --> z : ℤ;  hz : mMant (mScalar x / 2048) = ↑z
    have : Height (512 - mScalar x % 2048) (2 ^ (mTop (mScalar x) - 512)) (mVal (mScalar x)) := by
      rw [mVal, hz]; refine .of_int _ (by omega_cut) ?_
      --> ⊢ |↑z * mE (512 + mScalar x % 2048)| ≤ 2 ^ (mTop (mScalar x) - 512)
      rw [← hz, ← one_mul (2 ^ _), ← mE_one, ← mE_add]; /-> ⊢ |mMant (mScalar x / 2048) * mE (512 + mScalar x % 2048)| ≤ mE (1024 + (mTop (mScalar x) - 512)) -/ exact C.le.trans (mE_mono (by omega_cut))
    convert_to Height _ _ (mVal (mScalar x) * f i) using 1
    --> ⊢ ∑ j ∈ range (mDim u), … = mVal (mScalar x) * f i
    · simp [e, dim, hi, eX, lt, static.store.zero.1]
    --> ⊢ Height (mLow (mJob b + n)) (2 ^ (mHigh (mJob b + n) - 7)) (mVal (mScalar x) * f i)
    exact (this.mul (ih i (dim ▸ hi))).mono (by omega_cut) (pow_add (2 : ℝ) _ _ ▸ pow_le_pow_right₀ one_le_two (by omega_cut))
  --> e : ¬mTm b n t % 4 = 0
  --> B : mTm b n t % 4 = 2 ∧ F.blk (mLink (mJob b + n) (t + 2)) = x ∧ mDim u = eCols x ∧ mSame (mLink (mJob b + n) (t + 2)) 1 u 0 1
  --> le : mLow u + mBLow x ≤ mLow (mJob b + n) ∧ mHigh u + mBHigh x + 7 ≤ mHigh (mJob b + n)
  obtain ⟨e, rfl, dim, S⟩ := B
  --> e : mTm b n t % 4 = 2
  --> le : mLow u + mBLow (F.blk (mLink (mJob b + n) (t + 2))) ≤ mLow (mJob b + n) ∧ mHigh u + mBHigh (F.blk (mLink (mJob b + n) (t + 2))) + 7 ≤ mHigh (mJob b + n)
  --> dim : mDim u = eCols (F.blk (mLink (mJob b + n) (t + 2)))
  --> S : mSame (mLink (mJob b + n) (t + 2)) 1 u 0 1
  --> ⊢ Height (mLow (mJob b + n)) (2 ^ (mHigh (mJob b + n) - 7)) (∑ j ∈ range (mDim u), (if 2 ≤ mTm b n t % 4 then eX (F.blk (mLink (mJob b + n) (t + 2))) i j else if j = i then if mTm b n t % 4 = 0 then eX 0 (F.blk (mLink (mJob b + n) (t + 2))) 0 else eX (F.blk (mLink (mJob b + n) (t + 2))) i 0 else 0) * f j)
  have M := (if_pos S.eq.1).mp (L (by simp [S.eq.1])).shape
  --> M : mMatOk (mJob b + n) (F.src (mLink (mJob b + n) (t + 2))) (F.blk (mLink (mJob b + n) (t + 2)))
  simp only [e, le_refl, if_true]
  --> ⊢ Height (mLow (mJob b + n)) (2 ^ (mHigh (mJob b + n) - 7)) (∑ x ∈ range (mDim u), eX … i x * f x)
  refine (Height.sum fun j hj => (eX_height M.blk ⟨M.dim.1 ▸ hi, dim ▸ hj⟩).mul (ih j hj)).mono (by omega_cut) ?_
  --> ⊢ ↑(mDim u) * (2 ^ mBHigh … / 2048 * 2 ^ mHigh u) ≤ 2 ^ (mHigh (mJob b + n) - 7)
  have := (block_ok M.blk (Nat.succ_pos _)).size; have := static.store.grid.last
  --> this✝ : eRows (F.blk (mLink (mJob b + n) (t + 2))) ≤ mB 32 ∧ eCols (F.blk (mLink (mJob b + n) (t + 2))) ≤ mB 32
  --> this : mB 32 ≤ 1568
  grw [show mDim u ≤ 2048 by omega_cut, ← Nat.le_sub_of_add_le le.2]
  --> ⊢ ↑2048 * … ≤ 2 ^ (mHigh u + mBHigh (F.blk (mLink (mJob b + n) (t + 2))))
  exacts [le_of_eq (by ring), one_le_two]

theorem green_height (hb : b < eNJ) (hf : eNFix ≤ b) (hn : n < eJob b 1) (hi : i < mDim (mJob b + n)) :
    Height (mLow (mJob b + n)) (2 ^ mHigh (mJob b + n)) ((pub.circ b).green eX n i m j) := by
  induction n using Nat.strong_induction_on generalizing i with | _ n ih => ?_
  --> ih : ∀ m_1 < n, ∀ {i : ℕ}, m_1 < eJob b 1 → i < mDim (mJob b + m_1) → Height (mLow (mJob b + m_1)) (2 ^ mHigh (mJob b + m_1)) ((pub.circ b).green eX m_1 i m j)
  have N := node_ok hb hn
  --> N : mNodeOk b n
  rw [(wf hb).green_eq hn (N.dim_eq ▸ hi)]
  --> ⊢ Height (mLow (mJob b + n)) (2 ^ mHigh (mJob b + n)) ((if n = m ∧ i = j then 1 else 0) + (pub.circ b).rhs eX (fun a b_1 => (pub.circ b).green eX a b_1 m j) n i)
  refine (Height.add (h := 1) ?_ (.sum (h := 2 ^ (mHigh (mJob b + n) - 7)) fun t ht => ?_)).mono le_rfl ?_
  --> ⊢ Height (mLow (mJob b + n)) 1 (if n = m ∧ i = j then 1 else 0)
  · split_ifs
    --> h✝ : n = m ∧ i = j  ⊢ Height (mLow (mJob b + n)) 1 1
    exacts [⟨⟨2 ^ mLow (mJob b + n), by simp⟩, by simp⟩, by simp [Height]]
  --> t : ℕ;  ht : t < (pub.circ b).deg n
  --> ⊢ Height (mLow (mJob b + n)) (2 ^ (mHigh (mJob b + n) - 7)) (∑ j_1 ∈ range ((pub.circ b).dim ((pub.circ b).src n t)), wire eX ((pub.circ b).kind n t) ((pub.circ b).blk n t) i j_1 * … ((pub.circ b).src n t) j_1)
  · have lt := (wf hb).src_lt n hn t ht
    --> lt : (pub.circ b).src n t < n
    rw [(node_ok hb (lt.trans hn)).dim_eq]
    --> ⊢ Height (mLow (mJob b + n)) (2 ^ (mHigh (mJob b + n) - 7)) (∑ j_1 ∈ range (mDim (mJob b + (pub.circ b).src n t)), …)
    exact (N.wire t ht).height_le hf N ht (fun _ => ih _ lt (lt.trans hn)) hi
  --> ⊢ 1 + ↑((pub.circ b).deg n) * 2 ^ (mHigh (mJob b + n) - 7) ≤ 2 ^ mHigh (mJob b + n)
  obtain e | e := ((pub.circ b).deg n).eq_zero_or_pos
  --> e : (pub.circ b).deg n = 0
  · simp [e, one_le_pow₀]
  --> e : (pub.circ b).deg n > 0
  grw [show (pub.circ b).deg n ≤ 127 by simp only [circ_eq]; /-> ⊢ mNd b n / 2097152 % 128 ≤ 127 -/ omega_cut,
    ← pow_sub_mul_pow 2 (le_of_add_le_right ((N.wire 0 e).height.resolve_left hf.not_gt).2)]
  --> ⊢ 1 + ↑127 * 2 ^ (mHigh (mJob b + n) - 7) ≤ 2 ^ (mHigh (mJob b + n) - 7) * 2 ^ 7
  push_cast; /-> ⊢ 1 + 127 * 2 ^ (mHigh (mJob b + n) - 7) ≤ 2 ^ (mHigh (mJob b + n) - 7) * 2 ^ 7 -/ linarith only [one_le_pow₀ (n := mHigh (mJob b + n) - 7) (one_le_two (α := ℝ))]

variable (odd : p % 2 = 1)
include odd

theorem Red.residue (i) : Red (coef i) (eRunP.residue p i : ZMod p) := by
  rw [eRunP.residue, mMul_eq]
  --> ⊢ Red (coef i) (↑(eRunP.mant p (i / 2048)) * ↑(eRunP.power p (i % 2048)))
  refine .mul ?_ (.power odd _)
  --> ⊢ Red (mMant (i / 2048)) ↑(eRunP.mant p (i / 2048))
  rw [eRunP.mant, ZMod.natCast_mod, Nat.cast_add, Nat.cast_sum, Nat.cast_mul, Nat.cast_sub (m := eRunP.power _ _) (mMul_le odd _ _),
    ZMod.natCast_self, zero_sub, neg_mul, mMant, sub_eq_add_neg]
  --> ⊢ Red (∑ l ∈ range 16, mE (1984 - 64 * l) * ↑(mWin (2048 * (i / 2048) + 64 * (l + 1))) + -(mE 2048 * ↑(mWin (2048 * (i / 2048)) % 2))) (∑ x ∈ range 16, ↑(mMul (mWin (2048 * (i / 2048) + 64 * (x + 1))) (eRunP.power p (1984 - 64 * x)) p) + -(↑(eRunP.power p 2048) * ↑(mWin (2048 * (i / 2048)) % 2)))
  exact (Red.sum fun l _ => ((Red.power odd _).mul (.nat _)).congr rfl (by rw [mMul_eq, mul_comm])).add ((Red.power odd _).mul (.nat _)).neg

def modRun (b p x y) (o : ∀ i < mHeap (mTask b), eRunPH b p x y i ≤ BAD) : Run :=
  ⟨_, mTask b, _, fun _ => eRunP.noise p x, fun _ => eRunP.mix, eRunP.times p, eRunP.finish p, Checked.mod b p x y, fun _ => .inr rfl, o⟩

variable {o : ∀ i < mHeap (mTask b), eRunPH b p x y i ≤ BAD} (lt : p < 2 ^ 53)
include lt

theorem Red.times (hx : x ≤ BAD) (hi : i % 2048 < 1984 ∧ i < 2 ^ 24) : Red (sg x * coef i) (eRunP.times p x i : ZMod p) := by
  have le (i) : eRunP.residue p i ≤ p := mMul_le odd _ _
  have this (k) (hk : k < 64) : (eRunP.residue p (i + k) : ZMod p) = eRunP.residue p i * (2 ^ k : ℕ) := by
    refine Red.eq odd (.residue odd _) (((Red.residue odd _).mul (.nat _)).congr ?_ rfl)
    --> ⊢ coef i * ↑(2 ^ k) = coef (i + k)
    rw [coef, coef, show (i + k) / 2048 = i / 2048 by omega_cut, show (i + k) % 2048 = i % 2048 + k by omega_cut, mE_add]; push_cast; /-> ⊢ mMant (i / 2048) * mE (i % 2048) * 2 ^ k = mMant (i / 2048) * (mE (i % 2048) * 2 ^ k) -/ ring
  refine ((Red.int _).mul (.residue odd _)).congr rfl ?_
  --> ⊢ ↑(sg x) * ↑(eRunP.residue p i) = ↑(eRunP.times p x i)
  have e : sg x = ∑ k ∈ range 8, 256 ^ k * eRunP.times.byte x (8 * k) - 2 ^ 63 := by
    simp (disch := omega_cut) only [sg, sum_range_succ, sum_range_zero, eRunP.times.byte, mP2_eq, Nat.reduceMul, Nat.reducePow]; /-> ⊢ ↑x - 2 ^ 63 = ↑(0 + 1 * (x / 1 % 256) + 256 * (x / 256 % 256) + 65536 * (x / 65536 % 256) + 16777216 * (x / 16777216 % 256) + 4294967296 * (x / 4294967296 % 256) + 1099511627776 * (x / 1099511627776 % 256) + 281474976710656 * (x / 281474976710656 % 256) + 72057594037927936 * (x / 72057594037927936 % 256)) - 2 ^ 63 -/ omega_cut
  simp (disch := omega_cut) only [eRunP.times, fun i => Nat.mod_eq_of_lt (b := 9007199254740992) ((le i).trans_lt lt), mAdd_eq, Nat.mod_eq_of_lt (a := i), ZMod.natCast_mod]
  push_cast [e, sum_range_succ, sum_range_zero, Nat.cast_sub (le _), this, ZMod.natCast_self, ZMod.natCast_mod]; ring

theorem Run.Has.red (h : (modRun b p x y o).Has v) (q : Spot v s r 0)
    (e : F.words (mA v s) = 1 ∧ F.ga (mSt v s 0) = 0 ∧ F.err (mSt v s 0) = 0 ∧ F.unit (mSt v s 0) = 512) :
    Red (val (eRunPH b p x y) v (mB s + r) 0 - (modRun b p x y o).target v s r 0 0) (0 : ZMod p) := by
  obtain ⟨-, Y, P, z, hz⟩ := h.strip (n := 0) q e.1.ge
  --> Y : ℕ → ℝ
  --> P : ∀ o_1 < F.nops (mSt v s 0), (modRun b p x y o).Product (mOp (2 * (F.ops (mSt v s 0) + o_1))) (term (modRun b p x y o) v s r 0 0 o_1) (Y o_1)
  --> z : ℤ
  --> hz : |((modRun b p x y o).target v s r 0 0 - upto (modRun b p x y o).H v s r 0 0) / mE (512 + F.unit (mSt v s 0)) - ∑ o ∈ range (F.nops (mSt v s 0)), Y o - (if 0 = 0 then 0 else 2 ^ 60) * ↑z| ≤ ↑(mP2 (F.err (mSt v s 0))) - 1
  obtain ⟨-, X, le, A, w⟩ := h.raw (n := 0) q e.1.ge
  --> X : ℕ;  le : X ≤ 18446744073709551615
  --> A : Adds X (F.nops (mSt v s 0)) (term (modRun b p x y o) v s r 0 0)
  --> w : word (modRun b p x y o).H v s r 0 0 = sg ((modRun b p x y o).finish X (F.ga (mSt v s 0)))
  replace P (j) (hj : j < F.nops (mSt v s 0)) :
      term (modRun b p x y o) v s r 0 0 j ≤ p ∧ Red (Y j) (term (modRun b p x y o) v s r 0 0 j : ZMod p) := by
    obtain ⟨⟨-, h⟩, z, k, a, b⟩ := P j hj
    --> o : ∀ i < mHeap (mTask b✝), eRunPH b✝ p x y i ≤ 18446744073709551615;  h✝ : (modRun b✝ p x y o).Has v
    --> P : ∀ o_1 < F.nops (mSt v s 0), (modRun b✝ p x y o).Product … (term (modRun b✝ p x y o) v s r 0 0 o_1) (Y o_1)
    --> hz : |((modRun b✝ p x y o).target v s r 0 0 - upto (modRun b✝ p x y o).H v s r 0 0) / mE (512 + F.unit (mSt v s 0)) - … - (if 0 = 0 then 0 else 2 ^ 60) * ↑z✝| ≤ ↑(mP2 (F.err (mSt v s 0))) - 1
    --> A : Adds X (F.nops (mSt v s 0)) (term (modRun b✝ p x y o) v s r 0 0)
    --> w : word (modRun b✝ p x y o).H v s r 0 0 = sg ((modRun b✝ p x y o).finish X (F.ga (mSt v s 0)))
    --> h : F.idx (mOp (2 * (F.ops (mSt v s 0) + j))) % 2048 < 1984;  z : ℕ
    --> k : |sg z| < 2 ^ F.clamp (mOp (2 * (F.ops (mSt v s 0) + j)))
    --> a : term (modRun b✝ p x y o) v s r 0 0 j = (modRun b✝ p x y o).scale z (F.idx (mOp (2 * (F.ops (mSt v s 0) + j))))
    --> b : Y j = ↑(sg z) * coef (F.idx (mOp (2 * (F.ops (mSt v s 0) + j))))
    --> ⊢ term (modRun b✝ p x y o) v s r 0 0 j ≤ p ∧ Red (Y j) ↑(term (modRun b✝ p x y o) v s r 0 0 j)
    replace k := sg_le k (Nat.le_of_lt_succ (F.clamp.lt _))
    --> k : -2 ^ 63 < sg z ∧ sg z < 2 ^ 63
    rw [a, b]
    --> ⊢ (modRun b✝ p x y o).scale z (F.idx (mOp (2 * (F.ops (mSt v s 0) + j)))) ≤ p ∧ Red (↑(sg z) * coef (F.idx (mOp (2 * (F.ops (mSt v s 0) + j))))) ↑((modRun b✝ p x y o).scale z (F.idx (mOp (2 * (F.ops (mSt v s 0) + j)))))
    exact ⟨(Nat.mod_lt _ (by omega_cut)).le, .times odd lt (by unfold sg at k; omega_cut) ⟨h, F.idx.lt _⟩⟩
  have R := Red.sum fun j hj => (P j hj).2
  --> R : Red (∑ j ∈ range (F.nops (mSt v s 0)), Y j) (∑ j ∈ range (F.nops (mSt v s 0)), ↑(term (modRun b p x y o) v s r 0 0 j))
  rw [e.2.2.1, mP2_eq (by simp), if_pos rfl, zero_mul, sub_zero, pow_zero, Nat.cast_one, sub_self, abs_nonpos_iff, sub_eq_zero] at hz
  --> hz : ((modRun b p x y o).target v s r 0 0 - upto (modRun b p x y o).H v s r 0 0) / mE (512 + F.unit (mSt v s 0)) = ∑ o ∈ range (F.nops (mSt v s 0)), Y o
  rw [← Nat.cast_sum, ← (A le).2.2 fun j hj => (P j hj).1.trans lt.le, ← hz] at R
  --> R : Red (((modRun b p x y o).target v s r 0 0 - upto (modRun b p x y o).H v s r 0 0) / mE (512 + F.unit (mSt v s 0))) ↑X
  refine (((Red.int (word (eRunPH b p x y) v s r 0 0)).add R.neg).mul (.power odd (512 + F.unit (mSt v s 0)))).congr ?_ (mul_eq_zero_of_left ?_ _)
  --> ⊢ (↑(word (eRunPH b p x y) v s r 0 0) + -(((modRun b p x y o).target v s r 0 0 - upto (modRun b p x y o).H v s r 0 0) / mE (512 + F.unit (mSt v s 0)))) * mE (512 + F.unit (mSt v s 0)) = val (eRunPH b p x y) v (mB s + r) 0 - (modRun b p x y o).target v s r 0 0
  · simp only [h.live.val_eq q, e, upto, sum_range_one, sum_range_zero, mGrid, add_zero]
    --> ⊢ (↑(word (eRunPH b p x y) v s r 0 0) + -(((modRun b p x y o).target v s r 0 0 - 0) / mE (512 + 512))) * mE (512 + 512) = ↑(word (eRunPH b p x y) v s r 0 0) * mE (512 + 512) - (modRun b p x y o).target v s r 0 0
    field [(mE_pos _).ne']
  --> ⊢ ↑(word (eRunPH b p x y) v s r 0 0) + -↑X = 0
  · rw [show word (eRunPH b p x y) v s r 0 0 = ((X + p / 2) % p : ℕ) - (p / 2 : ℕ) from
      w.trans (by clear * - lt; simp only [modRun, sg, eRunP.finish]; omega_cut), Int.cast_sub, Int.cast_natCast, Int.cast_natCast]
    --> ⊢ ↑((X + p / 2) % p) - ↑(p / 2) + -↑X = 0
    simp

include o in
theorem Red.own (hf : eNFix ≤ b) (N : mNodeOk b n) (hi : i < mDim (mJob b + n)) :
    Red (own (val (eRunPH b p x y)) (mJob b + n) i 0) (if n < eJob b 2 then (x : ZMod p) ^ (mPos b n + i) else 0) := by
  have M := N.mod.resolve_left hf.not_gt
  --> M : mModOk b n
  have I := M.input
  --> I : if n < eJob b 2 then mExact (mJob b + n) ∧ F.src (mLink (mJob b + n) 0) = mPos b n ∧ ∀ s < mSegs (mJob b + n), mVal (F.co (mLink (mJob b + n) 0)) * mE (512 + mAmp (mJob b + n) s) = 1 else ¬mExact (mJob b + n)
  by_cases e : mAlias (mJob b + n) = 0; swap
  --> e : ¬mAlias (mJob b + n) = 0
  · rw [Machine.own, if_neg e, if_neg fun k => e (N.ok.exact ((if_pos k).mp I).1)]; /-> ⊢ Red 0 0 -/ exact .zero
  --> e : mAlias (mJob b + n) = 0
  have h := N.has (R := modRun b p x y o) rfl le_rfl
  --> h : (modRun b p x y o).Has (F.src (mLink (mJob b + n) 1))
  have C := M.cell
  --> C : ∀ s < mSegs (F.src (mLink (mJob b + n) 1)), F.words (mA (F.src (mLink (mJob b + n) 1)) s) = 1 ∧ F.ga (mSt (F.src (mLink (mJob b + n) 1)) s 0) = 0 ∧ F.err (mSt (F.src (mLink (mJob b + n) 1)) s 0) = 0 ∧ F.unit (mSt (F.src (mLink (mJob b + n) 1)) s 0) = 512
  rw [(N.ok.live e).self.1] at h C
  --> h : (modRun b p x y o).Has (mJob b + n)
  --> C : ∀ s < mSegs (mJob b + n), F.words (mA (mJob b + n) s) = 1 ∧ F.ga (mSt (mJob b + n) s 0) = 0 ∧ F.err (mSt (mJob b + n) s 0) = 0 ∧ F.unit (mSt (mJob b + n) s 0) = 512
  obtain ⟨s, hs, r, hr, rfl⟩ := h.live.parts.iff.1 hi
  --> s : ℕ;  hs : s < mSegs (mJob b + n);  r : ℕ;  hr : r < F.len (mA (mJob b + n) s)
  --> hi : mB s + r < mDim (mJob b + n)
  --> ⊢ Red (Machine.own (val (eRunPH b p x y)) (mJob b + n) (mB s + r) 0) (if n < eJob b 2 then ↑x ^ (mPos b n + (mB s + r)) else 0)
  have R := h.red odd lt ⟨hs, hr, M.width.ge⟩ (C s hs)
  --> R : Red (val (eRunPH b p x y) (mJob b + n) (mB s + r) 0 - (modRun b p x y o).target (mJob b + n) s r 0 0) 0
  rw [Machine.own, if_pos e]
  --> ⊢ Red (val (eRunPH b p x y) (mJob b + n) (mB s + r) 0 - lin (val (eRunPH b p x y)) (mJob b + n) (mB s + r) 0) …
  split_ifs at I ⊢
  --> h✝ : n < eJob b 2
  --> I : mExact (mJob b + n) ∧ F.src (mLink (mJob b + n) 0) = mPos b n ∧ ∀ s < mSegs (mJob b + n), mVal (F.co (mLink (mJob b + n) 0)) * mE (512 + mAmp (mJob b + n) s) = 1
  --> ⊢ Red … (↑x ^ (mPos b n + (mB s + r)))
  · refine (R.add (.nat (mPow (mPos b n + (mB s + r)) x p))).congr ?_ (by rw [mPow_eq, zero_add])
    --> ⊢ … - (modRun b p x y o).target (mJob b + n) s r 0 0 + ↑(mPow (mPos b n + (mB s + r)) x p) = val (eRunPH b p x y) (mJob b + n) (mB s + r) 0 - …
    simp only [Run.target, if_pos I.1, I.2.2 s hs, Run.draw, modRun, sg, eRunP.noise, I.2.1, add_assoc]
    --> ⊢ … - (… + 1 * ↑(↑(9223372036854775808 + mPow (mPos b n + (mB s + r)) x p) - 2 ^ 63)) + ↑(mPow (mPos b n + (mB s + r)) x p) = val (eRunPH b p x y) (mJob b + n) (mB s + r) 0 - lin (val (eRunPH b p x y)) (mJob b + n) (mB s + r) 0
    push_cast; /-> ⊢ … - (… + 1 * (9223372036854775808 + ↑(mPow (mPos b n + (mB s + r)) x p) - 9223372036854775808)) + ↑(mPow (mPos b n + (mB s + r)) x p) = … -/ ring
  --> h✝ : ¬n < eJob b 2;  I : ¬mExact (mJob b + n)
  --> ⊢ Red (val (eRunPH b p x y) (mJob b + n) (mB s + r) 0 - lin (val (eRunPH b p x y)) (mJob b + n) (mB s + r) 0) 0
  · rwa [Run.target, if_neg I, add_zero] at R

include o in
theorem Red.out (hf : eNFix ≤ b) (N : mNodeOk b n) (e) :
    Red (∑ i ∈ range ((pub.circ b).dim n), y ^ (e + i) * node (val (eRunPH b p x y)) (mJob b + n) i 0)
      (-eRunP.out (eRunPH b p x y) p y (mLink (mJob b + n) 1) e : ZMod p) := by
  have M := N.mod.resolve_left hf.not_gt
  --> M : mModOk b n
  have U := N.ok.holds
  --> U : Holds (F.src (mLink (mJob b + n) 1)) (mJob b + n)
  have L := (static.var _ (U.le.trans_lt N.var.1)).live U.own
  --> L : mLiveOk (F.src (mLink (mJob b + n) 1))
  simp only [N.dim_eq, ← U.dim, L.parts.sum, eRunP.out, eRunP.poly, Nat.cast_sum, ← sum_neg_distrib, mMul_eq, mPow_eq, ← Nat.cast_pow]
  have w := U.width.trans M.width
  --> w : mW (F.src (mLink (mJob b + n) 1)) = 1  ⊢ (long)
  refine .sum fun s hs => .sum fun r hr => ((Red.times odd lt ?_ ?_).mul (.nat _)).neg.congr ?_ rfl
  --> s : ℕ;  hs : s < mSegs (F.src (mLink (mJob b + n) 1));  r : ℕ
  --> hr : r < F.len (mA (F.src (mLink (mJob b + n) 1)) s)
  --> ⊢ eRunPH b p x y (F.at (mA (F.src (mLink (mJob b + n) 1)) s) + r) ≤ 18446744073709551615
  · simpa [addr, w] using! ((N.has (R := modRun b p x y o) rfl le_rfl).at (L.first (c := 0) ⟨hs, hr, w.ge⟩)).1
  --> s : ℕ;  hs : s < mSegs (F.src (mLink (mJob b + n) 1));  r : ℕ
  --> hr : r < F.len (mA (F.src (mLink (mJob b + n) 1)) s)
  --> ⊢ (F.co (mLink (mJob b + n) 1) + F.unit (mSt (F.src (mLink (mJob b + n) 1)) s 0)) % 2048 < 1984 ∧ F.co (mLink (mJob b + n) 1) + F.unit (mSt (F.src (mLink (mJob b + n) 1)) s 0) < 2 ^ 24
  · have := (N.ok.co 1 N.ok.first.1).lt.2; have := M.cell s hs; /-> this✝ : F.co (mLink (mJob b + n) 1) % 2048 < 1024;  this : F.words (mA (F.src (mLink (mJob b + n) 1)) s) = 1 ∧ F.ga (mSt (F.src (mLink (mJob b + n) 1)) s 0) = 0 ∧ F.err (mSt (F.src (mLink (mJob b + n) 1)) s 0) = 0 ∧ F.unit (mSt (F.src (mLink (mJob b + n) 1)) s 0) = 512 -/ ranges
  --> s : ℕ;  hs : s < mSegs (F.src (mLink (mJob b + n) 1));  r : ℕ
  --> hr : r < F.len (mA (F.src (mLink (mJob b + n) 1)) s)
  --> ⊢ -(↑(sg (eRunPH b p x y (F.at (mA (F.src (mLink (mJob b + n) 1)) s) + r))) * coef (F.co (mLink (mJob b + n) 1) + F.unit (mSt (F.src (mLink (mJob b + n) 1)) s 0)) * ↑(y ^ (e + mB s + r))) = ↑(y ^ (e + (mB s + r))) * node (val (eRunPH b p x y)) (mJob b + n) (mB s + r) 0
  have key {k} (hk : k % 2048 < 1024) : coef (k + 512) = mVal k * mE 1024 := by
    clear * - hk
    rw [coef, mVal, show (k + 512) / 2048 = k / 2048 by omega_cut, show (k + 512) % 2048 = 512 + k % 2048 by omega_cut, mE_one, mul_one]
  simp only [key (N.ok.co 1 N.ok.first.1).lt.2, node, U.tw.resolve_right (by simp [M.width]), turn_zero, L.val_eq (c := 0) ⟨hs, hr, w.ge⟩,
    M.cell s hs, upto, sum_range_one, word, loc, mPlace, w, mGrid, zero_mul, mul_one, add_zero, add_assoc]
  --> ⊢ -(… * (mVal (F.co (mLink (mJob b + n) 1)) * mE 1024) * ↑(y ^ (e + (mB s + r)))) = ↑(y ^ (e + (mB s + r))) * (-mVal (F.co (mLink (mJob b + n) 1)) * (↑(sg (eRunPH b p x y (F.at (mA (F.src (mLink (mJob b + n) 1)) s) + (0 + r)))) * mE (512 + 512)))
  ring

omit odd lt in
theorem modSpec (hb : b < eNJ) (hf : eNFix ≤ b) : ModSpec (pub.circ b) eX (eJob b 6) (eJob b 7) (pub.eRunP b) := by
  have G {n i} (hn : n < eJob b 1) (hi : i < (pub.circ b).dim n) (m j) : have g := 2 ^ eJob b 6 * (pub.circ b).green eX n i m j
      g = ⌊g⌋ ∧ |⌊g⌋| ≤ 2 ^ eJob b 7 := by
    have N := node_ok hb hn
    --> N : mNodeOk b n
    obtain ⟨h1, h2⟩ := (N.mod.resolve_left hf.not_gt).height
    --> h1 : mLow (mJob b + n) ≤ eJob b 6;  h2 : eJob b 6 + mHigh (mJob b + n) ≤ eJob b 7
    obtain ⟨⟨z, e⟩, le⟩ := (green_height (m := m) (j := j) hb hf hn (N.dim_eq ▸ hi)).mono h1 le_rfl
    --> le : |(pub.circ b).green eX n i m j| ≤ 2 ^ mHigh (mJob b + n);  z : ℤ
    --> e : ↑z = 2 ^ eJob b 6 * (pub.circ b).green eX n i m j
    simp only [← e, Int.floor_intCast, true_and]
    --> ⊢ |z| ≤ 2 ^ eJob b 7
    rify; /-> ⊢ |↑z| ≤ 2 ^ eJob b 7 -/ grw [e, abs_mul, le, ← h2] <;> simp [pow_add]
  have out {k} (hk : k < eJob b 3) : eJob b 1 - eJob b 3 + k < eJob b 1 := by have := (static.job b hb).size; /-> this : eJob b 2 ≤ eJob b 1 ∧ eJob b 3 ≤ eJob b 1 -/ omega_cut
  refine ⟨_, fun k hk i hi m _ j _ => G (out hk) hi m j, fun p x y odd lt ok => ?_⟩
  --> p x y : ℕ;  odd : p % 2 = 1;  lt : p < 2 ^ 53;  ok : pub.eRunP b p x y < 2 ^ 64
  --> ⊢ 2 ^ eJob b 6 * ↑(pub.eRunP b p x y) = ∑ k ∈ range (pub.circ b).nout, ∑ i ∈ range ((pub.circ b).dim ((pub.circ b).out k)), ∑ m ∈ range (pub.circ b).nin, ∑ j ∈ range ((pub.circ b).dim m), ↑y ^ ((pub.circ b).pos k + i) * ↑⌊2 ^ eJob b 6 * (pub.circ b).green eX (eJob b 1 - eJob b 3 + k) i m j⌋ * ↑x ^ ((pub.circ b).pos m + j)
  obtain ⟨o, -, e⟩ := guarded (Nat.le_of_lt_succ ok)
  --> o : ∀ q < mHeap (mTask b), eRunPH b p x y q ≤ 18446744073709551615
  --> e : (if ∀ q < mHeap (mTask b), eRunPH b p x y q ≤ 18446744073709551615 then p - (∑ n ∈ range (eJob b 3), eRunP.out (eRunPH b p x y) p y (mLink (mJob b + (eJob b 1 - eJob b 3 + n)) 1) (mPos b n)) % p else 9223372036854775808 * 9223372036854775808) = p - (∑ n ∈ range (eJob b 3), eRunP.out (eRunPH b p x y) p y (mLink (mJob b + (eJob b 1 - eJob b 3 + n)) 1) (mPos b n)) % p
  refine Red.eq odd (x := 2 ^ eJob b 6 * ∑ k ∈ range (eJob b 3), ∑ i ∈ range ((pub.circ b).dim (eJob b 1 - eJob b 3 + k)),
    y ^ (mPos b k + i) * node (val (eRunPH b p x y)) (mJob b + (eJob b 1 - eJob b 3 + k)) i 0) (.mul (mod_cast Red.nat (2 ^ eJob b 6)) ?_) ?_
  --> ⊢ Red (∑ k ∈ range (eJob b 3), ∑ i ∈ range ((pub.circ b).dim (eJob b 1 - eJob b 3 + k)), ↑y ^ (mPos b k + i) * node (val (eRunPH b p x y)) (mJob b + (eJob b 1 - eJob b 3 + k)) i 0) ↑(pub.eRunP b p x y)
  · rw [show pub.eRunP b p x y = _ from e, Nat.cast_sub (Nat.mod_lt _ (Nat.odd_iff.2 odd).pos).le, ZMod.natCast_self, zero_sub, ZMod.natCast_mod,
      Nat.cast_sum, ← sum_neg_distrib]
    --> ⊢ Red … (∑ x_1 ∈ range (eJob b 3), -↑(eRunP.out (eRunPH b p x y) p y (mLink (mJob b + (eJob b 1 - eJob b 3 + x_1)) 1) (mPos b x_1)))
    exact .sum fun k hk => .out (o := o) odd lt hf (node_ok hb (out hk)) _
  --> ⊢ Red (2 ^ eJob b 6 * ∑ k ∈ range (eJob b 3), ∑ i ∈ range ((pub.circ b).dim (eJob b 1 - eJob b 3 + k)), ↑y ^ (mPos b k + i) * node (val (eRunPH b p x y)) (mJob b + (eJob b 1 - eJob b 3 + k)) i 0) (∑ k ∈ range (pub.circ b).nout, …)
  simp only [mul_sum]
  --> ⊢ Red (∑ x_1 ∈ range (eJob b 3), ∑ i ∈ range ((pub.circ b).dim (eJob b 1 - eJob b 3 + x_1)), 2 ^ eJob b 6 * (↑y ^ (mPos b x_1 + i) * node (val (eRunPH b p x y)) (mJob b + (eJob b 1 - eJob b 3 + x_1)) i 0)) …
  refine .sum fun k hk => .sum fun i hi => ?_
  --> k : ℕ;  hk : k < eJob b 3;  i : ℕ;  hi : i < (pub.circ b).dim (eJob b 1 - eJob b 3 + k)
  --> ⊢ Red (2 ^ eJob b 6 * (↑y ^ (mPos b k + i) * node (val (eRunPH b p x y)) (mJob b + (eJob b 1 - eJob b 3 + k)) i 0)) (∑ m ∈ range (pub.circ b).nin, …)
  rw [node_eq_sum hb (out hk) hi, ← inter_eq_right.2 (range_mono (wf hb).nin_le), ← sum_ite_mem]
  simp only [mul_sum, ite_sum_zero, hf.not_gt, and_false, if_false, add_zero, mem_range, ← mul_ite_zero]
  refine .sum fun m hm => .sum fun j hj => .congr (.mul (.mul (x := y ^ (mPos b k + i)) (mod_cast Red.nat _) (.int _))
    (.own (o := o) odd lt hf (node_ok hb hm) ((node_ok hb hm).dim_eq ▸ hj))) ?_ rfl
  --> m : ℕ;  hm : m < eJob b 1;  j : ℕ;  hj : j < (pub.circ b).dim m
  --> ⊢ ↑y ^ (mPos b k + i) * … * own (val (eRunPH b p x y)) (mJob b + m) j 0 = 2 ^ eJob b 6 * (↑y ^ (mPos b k + i) * ((pub.circ b).green eX (eJob b 1 - eJob b 3 + k) i m j * own (val (eRunPH b p x y)) (mJob b + m) j 0))
  rw [← (G (out hk) hi m j).1]; /-> ⊢ ↑y ^ (mPos b k + i) * (2 ^ eJob b 6 * …) * … = … -/ ring

end
end Poly.Machine
end

section -- Machine.Test
/-! From the stages of a run to the bounds on its claims. -/

namespace Poly.Machine
open Finset MeasureTheory Chance Poly.Rand
noncomputable section

variable [Checked] {a b c k m n s κ : ℕ} {φ : ℝ → ℝ} {d : Draw}

theorem good_phi (p) : Good (mPhi p) :=
  Good.mix (φ := fun x => max (1 - x) 0) ⟨((convexOn_const 1 convex_univ).sub (concaveOn_id convex_univ)).sup (convexOn_const 0 convex_univ),
    fun _ _ h => max_le_max_right 0 (sub_le_sub_left h 1), by simp⟩ (fun _ => abs_nonneg _) fun _ => abs_nonneg _

theorem le_mTimes (p x) : p * x ≤ 2 ^ 44 * mTimes p x := by
  rw [mTimes, mul_min]
  --> ⊢ p * x ≤ min (2 ^ 44 * (p * ((17592186044415 + x) / 17592186044416))) (2 ^ 44 * ((p / 4096 + 1) * (x / 4294967296 + 1)))
  exact le_min ((Nat.mul_le_mul_left p (by omega_cut)).trans_eq (mul_left_comm ..))
    ((Nat.mul_le_mul (by omega_cut) (by omega_cut)).trans_eq (mul_mul_mul_comm 4096 _ 4294967296 _))

theorem mClaimOk.test (C : mClaimOk c) : mTestOk (mRow (mTask (eNJ + c)) 0) := static.test _ (static.rows _ C.task.1).root

def Tabled (a : ℕ) (φ : ℝ → ℝ) : Prop := ∀ i < 1024, 9223372036854775808 * φ (mPoint i 320) ≤ mMean a i

theorem mPoint_next (a i j) : mPoint (mNext a i j) b ≤ mPoint j a * mPoint i b := by
  rw [mPoint]; split_ifs with h
  --> h : mNext a i j = 0  ⊢ 0 ≤ mPoint j a * mPoint i b
  · exact mul_nonneg (mPoint_nonneg ..) (mPoint_nonneg ..)
  --> h : ¬mNext a i j = 0  ⊢ mRho (mNext a i j) / mRho b ≤ mPoint j a * mPoint i b
  have : i ≠ 0 ∧ j ≠ 0 ∧ mNext a i j + a ≤ j + i := by unfold mNext at *; /-> h : ¬(if i = 0 ∨ j = 0 then 0 else min (i + j - a) 1023) = 0  ⊢ i ≠ 0 ∧ j ≠ 0 ∧ (if i = 0 ∨ j = 0 then 0 else min (i + j - a) 1023) + a ≤ j + i -/ split_ifs at * <;> omega_cut
  simp only [mPoint, this, if_false, mRho, ← mul_div_assoc, div_mul_eq_mul_div, ← pow_add]
  --> ⊢ (131 / 128) ^ mNext a i j / (131 / 128) ^ b ≤ (131 / 128) ^ (j + i) / (131 / 128) ^ a / (131 / 128) ^ b
  gcongr; rw [le_div_iff₀ (by positivity), ← pow_add]; /-> ⊢ (131 / 128) ^ (mNext a i j + a) ≤ (131 / 128) ^ (j + i) -/ exact pow_le_pow_right₀ (by norm_num) this.2.2

theorem Tabled.smear (h : Tabled a φ) (G : Good φ) (M : mMoveOk a κ b) (hκ : κ < mNKind) : Tabled b (smear κ φ) := fun i hi => by
  --> ⊢ 9223372036854775808 * Machine.smear κ φ (mPoint i 320) ≤ ↑(mMean b i)
  obtain ⟨lt, rfl, rfl⟩ := M.eq
  --> lt : b < mNRow;  h : Tabled (mRowFrom b) φ;  hκ : mRowKind b < mNKind
  --> M : mMoveOk (mRowFrom b) (mRowKind b) b
  --> ⊢ 9223372036854775808 * Machine.smear (mRowKind b) φ (mPoint i 320) ≤ ↑(mMean b i)
  grw [← ((static.row b lt).resolve_left hκ.not_ge).le i hi, Nat.cast_sum, Machine.smear, mul_sum]
  --> ⊢ ∑ i_1 ∈ range (mShells (mRowKind b)), 9223372036854775808 * (↑(mProb (mRowKind b) i_1) / 2 ^ 44 * φ (mPoint i_1 (mOne (mRowKind b)) * mPoint i 320)) ≤ ∑ x ∈ range (mShells (mRowKind b)), ↑(mTimes (mProb (mRowKind b) x) (mMean (mRowFrom b) (mNext (mOne (mRowKind b)) i x)))
  refine sum_le fun j _ => ?_
  --> j : ℕ;  x✝ : j < mShells (mRowKind b)
  --> ⊢ 9223372036854775808 * (↑(mProb (mRowKind b) j) / 2 ^ 44 * φ (mPoint j (mOne (mRowKind b)) * mPoint i 320)) ≤ ↑(mTimes (mProb (mRowKind b) j) (mMean (mRowFrom b) (mNext (mOne (mRowKind b)) i j)))
  grw [G.anti (mPoint_next ..), mul_left_comm, h _ (by unfold mNext; split_ifs <;> omega_cut), div_mul_eq_mul_div, div_le_iff₀' (by simp)]
  --> ⊢ ↑(mProb (mRowKind b) j) * ↑… ≤ 2 ^ 44 * ↑(mTimes (mProb (mRowKind b) j) (mMean (mRowFrom b) (mNext (mOne (mRowKind b)) i j)))
  exact_mod_cast le_mTimes ..

theorem mClaimOk.doms (C : mClaimOk c) (hm : m < 8) (hk : mTask (eNJ + c) = k) (hn : mStage (eNJ + c) + 1 - mFirst k = n) (hs : s < n)
    (ha : (a + 1) * 2 ^ (s + 1) ≤ 2 ^ n) (G : Good φ) (T : Tabled (mRow k (2 * a * 2 ^ s)) φ) :
    Doms k (mFirst k + s) (fun x => φ (mPoint (mSpot c m) 320 * x)) (.ofReal (mWorst c m / 9223372036854775808)) := by
  induction s using Nat.strong_induction_on generalizing a φ with | _ s ih => ?_
  --> ih : ∀ m_1 < s, ∀ {a : ℕ} {φ : ℝ → ℝ}, m_1 < n → (a + 1) * 2 ^ (m_1 + 1) ≤ 2 ^ n → Good φ → Tabled (mRow k (2 * a * 2 ^ m_1)) φ → Doms k (mFirst k + m_1) (fun x => φ (mPoint (mSpot c m) 320 * x)) (ENNReal.ofReal (↑(mWorst c m) / 9223372036854775808))
  have S := hk ▸ C.stage
  --> S : mFirst k ≤ mStage (eNJ + c) ∧ mStage (eNJ + c) < mFirst (k + 1) ∧ mStage (eNJ + c) < mNStage
  have pos := s.two_pow_pos
  --> pos : 0 < 2 ^ s
  replace T := T.smear G ((static.rows k (hk ▸ C.task.1)).move s (by omega_cut) a (by
    --> ⊢ a < 2 ^ (mFirst (k + 1) - mFirst k - (s + 1))
    rw [← Nat.pow_div (by omega_cut) two_pos]
    --> ⊢ a < 2 ^ (mFirst (k + 1) - mFirst k) / 2 ^ (s + 1)
    exact (Nat.le_div_iff_mul_le (by simp)).2 (ha.trans (Nat.pow_le_pow_right two_pos (by omega_cut))))) (static.stage _ (by omega_cut)).kind
  --> T : Tabled (mRow k ((2 * a + 1) * 2 ^ s)) (smear (mKind (mFirst k + s)) φ)
  have e (z κ) : smear κ (fun x => φ (z * x)) = fun x => smear κ φ (z * x) := by unfold smear; /-> ⊢ (fun x => ∑ j ∈ range (mShells κ), ↑(mProb κ j) / 2 ^ 44 * (fun x => φ (z * x)) (mPoint j (mOne κ) * x)) = fun x => ∑ j ∈ range (mShells κ), ↑(mProb κ j) / 2 ^ 44 * φ (mPoint j (mOne κ) * (z * x)) -/ simp only [mul_left_comm z]
  refine .step (G.scale (mPoint_nonneg ..)) ?_ fun g hg => ?_ <;> simp only [e]
  --> ⊢ ENNReal.ofReal (smear (mKind (mFirst k + s)) φ (mPoint (mSpot c m) 320 * 1)) ≤ ENNReal.ofReal …
  · have := C.mean m hm ((2 * a + 1) * 2 ^ s - 1)
    --> this : (2 * a + 1) * 2 ^ s - 1 < 2 ^ (mStage (eNJ + c) + 1 - mFirst (mTask (eNJ + c))) - 1 → mMean (mRow (mTask (eNJ + c)) ((2 * a + 1) * 2 ^ s - 1 + 1)) (mSpot c m) < mWorst c m
    rw [hk, hn, Nat.sub_add_cancel (Nat.one_le_iff_ne_zero.2 (by simp))] at this
    --> this : (2 * a + 1) * 2 ^ s - 1 < 2 ^ n - 1 → mMean (mRow k ((2 * a + 1) * 2 ^ s)) (mSpot c m) < mWorst c m
    specialize this (Nat.sub_lt_sub_right (Nat.one_le_iff_ne_zero.2 (by simp)) (by linear_combination ha + pos))
    --> this : mMean (mRow k ((2 * a + 1) * 2 ^ s)) (mSpot c m) < mWorst c m
    grw [← this, ← T _ (C.spot m hm)]; /-> ⊢ … ≤ ENNReal.ofReal (9223372036854775808 * smear (mKind (mFirst k + s)) φ (mPoint (mSpot c m) 320) / 9223372036854775808) -/ simp
  --> g : ℕ;  hg : g < mFirst k + s
  --> ⊢ Doms k g (fun x => smear (mKind (mFirst k + s)) φ (mPoint (mSpot c m) 320 * x)) …
  by_cases le : mFirst k ≤ g; swap
  --> le : ¬mFirst k ≤ g
  · rintro b hb rfl rfl; exact (le (sketch_ok hb).stage.1).elim
  --> le : mFirst k ≤ g
  obtain ⟨t, rfl⟩ := Nat.le.dest le
  --> t : ℕ;  hg : mFirst k + t < mFirst k + s;  le : mFirst k ≤ mFirst k + t  ⊢ Doms k (mFirst k + t) … …
  obtain ⟨j, rfl⟩ := Nat.exists_eq_add_of_lt (Nat.lt_of_add_lt_add_left hg)
  --> j : ℕ;  ih : ∀ m_1 < t + j + 1, …;  hs : t + j + 1 < n;  ha : (a + 1) * 2 ^ (t + j + 1 + 1) ≤ 2 ^ n
  --> pos : 0 < 2 ^ (t + j + 1)
  --> T : Tabled (mRow k ((2 * a + 1) * 2 ^ (t + j + 1))) (smear (mKind (mFirst k + (t + j + 1))) φ)
  --> hg : mFirst k + t < mFirst k + (t + j + 1)
  --> ⊢ Doms k (mFirst k + t) (fun x => smear (mKind (mFirst k + (t + j + 1))) φ (mPoint (mSpot c m) 320 * x)) …
  refine @ih t (by omega_cut) ((2 * a + 1) * 2 ^ j) _ (by omega_cut) ?_ G.smear ?_
  --> ⊢ ((2 * a + 1) * 2 ^ j + 1) * 2 ^ (t + 1) ≤ 2 ^ n
  · linear_combination ha + 2 ^ (t + 1) * j.one_le_two_pow
  --> ⊢ Tabled (mRow k (2 * ((2 * a + 1) * 2 ^ j) * 2 ^ t)) (smear (mKind (mFirst k + (t + j + 1))) φ)
  · exact (congrArg (fun x => Tabled (mRow k x) _) (by ring)).mp T

/-- What a run would return for claim `c` if it had no rounding errors. -/
def estimate (c : ℕ) (d : Draw) : ℝ := ∑ t ∈ range (eJob (eNJ + c) 5), have T := eTerm (eJob (eNJ + c) 4 + t)
  eWt (eJob (eNJ + c) 4 + t) * ∑ x ∈ span (pub.circ (T 0)) (T 1) (T 2),
    (∑ j ∈ range (mWidth (mKind (mStage (T 0)))), node (ideal (mRunH d (mTask (eNJ + c)))) (mJob (T 0) + (T 1 + x.1)) x.2 j ^ 2) /
      mWidth (mKind (mStage (T 0)))

theorem mClaimOk.dom (C : mClaimOk c) (hm : m < 8) : Dom (mTask (eNJ + c)) (mHeap (mTask (eNJ + c)))
    (fun x => mPhi (mRow (mTask (eNJ + c)) 0) (mPoint (mSpot c m) 320 * x)) (.ofReal (mWorst c m / 9223372036854775808))
    (estimate c) (pub.net.trace eX (eNJ + c)) := by
  have G {p} := (good_phi p).scale (mPoint_nonneg (mSpot c m) 320)
  --> G : ∀ {p : ℕ}, Good fun x => mPhi p (mPoint (mSpot c m) 320 * x)
  unfold estimate; simp only [Net.trace, net_eq]
  refine .sum G fun t ht => ?_
  --> t : ℕ;  ht : t ∈ range (eJob (eNJ + c) 5)  ⊢ (long)
  obtain ⟨wt, F⟩ := C.term t (mem_range.1 ht)
  --> wt : 0 ≤ eWt (eJob (eNJ + c) 4 + t);  F : mFromOk (eNJ + c) (eJob (eNJ + c) 4 + t)  ⊢ (long)
  refine .mul (.sum G fun x hx => ?_) wt
  --> x : (_ : ℕ) × ℕ
  --> hx : x ∈ span (pub.circ (eTerm (eJob (eNJ + c) 4 + t) 0)) (eTerm (eJob (eNJ + c) 4 + t) 1) (eTerm (eJob (eNJ + c) 4 + t) 2)
  --> ⊢ (long)
  obtain ⟨hb, hk, le⟩ := F.job
  --> hb : eTerm (eJob (eNJ + c) 4 + t) 0 < eNFix
  --> hk : mTask (eTerm (eJob (eNJ + c) 4 + t) 0) = mTask (eNJ + c)
  --> le : mStage (eTerm (eJob (eNJ + c) 4 + t) 0) ≤ mStage (eNJ + c)  ⊢ (long)
  obtain ⟨s, hs⟩ := Nat.le.dest (hk ▸ (sketch_ok hb).stage.1)
  --> s : ℕ;  hs : mFirst (mTask (eNJ + c)) + s = mStage (eTerm (eJob (eNJ + c) 4 + t) 0)  ⊢ (long)
  have N := (span_ok hb F.size hx).1
  --> N : mNodeOk (eTerm (eJob (eNJ + c) 4 + t) 0) (eTerm (eJob (eNJ + c) 4 + t) 1 + x.fst)  ⊢ (long)
  have top := N.ok.addr.2.2.2
  --> top : mHi (mStage (mOwner (mJob (eTerm (eJob (eNJ + c) 4 + t) 0) + (eTerm (eJob (eNJ + c) 4 + t) 1 + x.fst)))) ≤ mHeap (mTask (mOwner (mJob (eTerm (eJob (eNJ + c) 4 + t) 0) + (eTerm (eJob (eNJ + c) 4 + t) 1 + x.fst))))
  --> ⊢ (long)
  have := C.doms (s := s) (a := 0) hm rfl rfl (by omega_cut) ((one_mul _).trans_le (Nat.pow_le_pow_right two_pos (by omega_cut))) (good_phi _)
    (by rw [mul_zero, zero_mul]; exact C.test.le) _ hb hk hs.symm _ _ (if · = x then 1 else 0) F.size
  rw [N.var.2, hk] at top; rw [hs] at this
  --> top : mHi (mStage (eTerm (eJob (eNJ + c) 4 + t) 0)) ≤ mHeap (mTask (eNJ + c))  ⊢ (long)
  simpa [form, quad, hx] using this.later top

theorem mClaimOk.le (C : mClaimOk c) (o : Ok (mTask (eNJ + c)) (mHeap (mTask (eNJ + c))) d) :
    estimate c d ≤ mRun.total (mRunH d (mTask (eNJ + c))) c := sum_le fun t ht => by
  --> ⊢ (have T := eTerm (eJob (eNJ + c) 4 + t); eWt (eJob (eNJ + c) 4 + t) * ∑ x ∈ span (pub.circ (T 0)) (T 1) (T 2), (∑ j ∈ range (mWidth (mKind (mStage (T 0)))), node (ideal (mRunH d (mTask (eNJ + c)))) (mJob (T 0) + (T 1 + x.fst)) x.snd j ^ 2) / ↑(mWidth (mKind (mStage (T 0))))) ≤ mRun.port (mRunH d (mTask (eNJ + c))) (eJob (eNJ + c) 4 + t)
  obtain ⟨wt, F⟩ := C.term t ht
  --> wt : 0 ≤ eWt (eJob (eNJ + c) 4 + t);  F : mFromOk (eNJ + c) (eJob (eNJ + c) 4 + t)
  simp only [mRun.port, ← sum_div, span, sum_sigma]
  gcongr _ * (?_ / _); rw [mul_sum]
  refine sum_le fun n hn => ?_
  --> n : ℕ;  hn : n < eTerm (eJob (eNJ + c) 4 + t) 2  ⊢ (long)
  have N := node_ok (fix_lt F.job.1) ((Nat.add_lt_add_left hn _).trans_le F.size)
  --> N : mNodeOk (eTerm (eJob (eNJ + c) 4 + t) 0) (eTerm (eJob (eNJ + c) 4 + t) 1 + n)  ⊢ (long)
  have U := N.ok.holds
  --> U : Holds (Machine.F.src (mLink (mJob (eTerm (eJob (eNJ + c) 4 + t) 0) + (eTerm (eJob (eNJ + c) 4 + t) 1 + n)) 1)) (mJob (eTerm (eJob (eNJ + c) 4 + t) 0) + (eTerm (eJob (eNJ + c) 4 + t) 1 + n))
  --> ⊢ (long)
  have := (N.has (R := o.run) F.job.2.1 le_rfl).square (U.job.trans_lt (N.var.2.trans_lt F.job.1))
  rw [U.dim, ← N.dim_eq, U.width] at this
  rw [show mWidth _ = mW _ from congrArg (fun b => mWidth (mKind (mStage b))) N.var.2.symm, mRun.norm, mul_left_comm]
  simp only [node, mul_pow, neg_sq, ← mul_sum, sum_turn (Machine.F.tw.lt _) U.tw]
  exact mul_le_mul_of_nonneg_left this (sq_nonneg _)

/-- To pass, task `k` needs `n / 1024` of all the luck that there is. -/
def Lucky (k n : ℕ) : Prop := ∃ (f : Draw → ℝ) (a : ℝ), Measurable f ∧ (∀ d, f d ∈ Set.Icc 0 1) ∧ 0 < a ∧
  ∫ d, f d ∂law ≤ a * 0.97996 ^ n ∧ ∀ d, eFixTest d → a ≤ f (part d k)

theorem Lucky.zero : Lucky k 0 := ⟨1, 1, measurable_const, by simp⟩

theorem Lucky.lt {A : Finset ℕ} {n : ℕ → ℕ} (L : Likely eFixTest) (h : ∀ k ∈ A, Lucky k (n k)) : ∑ k ∈ A, n k < 1024 := by
  replace h (k) : Lucky k (if k ∈ A then n k else 0) := by split_ifs with e; /-> e : k ∈ A  ⊢ Lucky k (n k) -/ exacts [h k e, .zero]
  choose f a hm h1 pos le pass using h
  --> f : ℕ → Draw → ℝ;  a : ℕ → ℝ;  hm : ∀ (k : ℕ), Measurable (f k)
  --> h1 : ∀ (k : ℕ) (d : Draw), f k d ∈ Set.Icc 0 1;  pos : ∀ (k : ℕ), 0 < a k
  --> le : ∀ (k : ℕ), ∫ (d : Draw), f k d ∂law ≤ a k * 0.97996 ^ if k ∈ A then n k else 0
  --> pass : ∀ (k : ℕ) (d : Draw), eFixTest d → a k ≤ f k (part d k)
  have P := prod_pos (s := A) fun k _ => pos k
  --> P : 0 < ∏ i ∈ A, a i
  have := Likely.lt_prod hm (fun k _ => h1 k) P (L.mono fun d t => prod_le_prod (fun k _ => (pos k).le) fun k _ => pass k d t)
  --> this : (∏ i ∈ A, a i) * (1 / 10 ^ 9) < ∫ (d : Draw), ∏ i ∈ A, f i (part d i) ∂law
  rw [integral_prod_part _ hm] at this
  --> this : (∏ i ∈ A, a i) * (1 / 10 ^ 9) < ∏ i ∈ A, ∫ (d : Draw), f i d ∂law
  replace := this.trans_le (prod_le_prod (fun k _ => integral_nonneg fun d => (h1 k d).1) fun k _ => le k)
  --> this : (∏ i ∈ A, a i) * (1 / 10 ^ 9) < ∏ i ∈ A, a i * 0.97996 ^ if i ∈ A then n i else 0
  rw [prod_mul_distrib, mul_lt_mul_iff_right₀ P, prod_pow_eq_pow_sum, sum_ite_mem, inter_self] at this
  --> this : 1 / 10 ^ 9 < 0.97996 ^ ∑ i ∈ A, n i
  exact (pow_lt_pow_iff_right_of_lt_one₀ (by norm_num) (by norm_num)).1 (this.trans_le' (by rw [pow_mul _ 4 256]; /-> ⊢ (0.97996 ^ 4) ^ 256 ≤ 1 / 10 ^ 9 -/ norm_num))

theorem lucky (hc : c < eNC) (hm : m < 8) (h : eLo c + mShare c m / 1024 * (eHi c - eLo c) ≤ pub.net.trace eX (eNJ + c)) :
    Lucky (mTask (eNJ + c)) (mShare c (m + 1)) := by
  have C := static.claim c hc
  --> C : mClaimOk c
  have D := C.dom hm
  --> D : Dom (mTask (eNJ + c)) (mHeap (mTask (eNJ + c))) (fun x => mPhi (mRow (mTask (eNJ + c)) 0) (mPoint (mSpot c m) 320 * x)) (ENNReal.ofReal (↑(mWorst c m) / 9223372036854775808)) (estimate c) (pub.net.trace eX (eNJ + c))
  replace D := D.mono ((good_phi _).scale (mPoint_nonneg ..)) D.known (fun _ => le_rfl) h
  --> D : Dom (mTask (eNJ + c)) (mHeap (mTask (eNJ + c))) … … (estimate c) (eLo c + ↑(mShare c m) / 1024 * (eHi c - eLo c))
  have pos : 0 < eLo c + mShare c m / 1024 * (eHi c - eLo c) := by have := C.pos.1; have := sub_nonneg.2 C.pos.2; /-> this✝ : 0 < eLo c;  this : 0 ≤ eHi c - eLo c -/ positivity
  have W := Nat.zero_lt_of_lt (C.mean m hm 0 (Nat.sub_pos_of_lt (Nat.one_lt_two_pow (by have := C.stage; /-> this : mFirst (mTask (eNJ + c)) ≤ mStage (eNJ + c) ∧ mStage (eNJ + c) < mFirst (mTask (eNJ + c) + 1) ∧ mStage (eNJ + c) < mNStage  ⊢ mStage (eNJ + c) + 1 - mFirst (mTask (eNJ + c)) ≠ 0 -/ omega_cut))))
  --> W : 0 < mWorst c m
  have pass (d) (t : eFixTest d) := (t.claim c hc m hm).le
  --> pass : ∀ (d : Draw), eFixTest d → (↑(mWorst c m) / 9223372036854775808) ^ mRuns (mTask (eNJ + c)) ≤ 0.97996 ^ mShare c (m + 1) * ∏ g ∈ range (mRuns (mTask (eNJ + c))), mPhi (mRow (mTask (eNJ + c)) 0) (mPoint (mSpot c m) 320 / (eLo c + ↑(mShare c m) / 1024 * (eHi c - eLo c)) * mDecode c (eFixTest.result d (mRun0 (mTask (eNJ + c)) + g)))
  generalize eLo c + _ = x at pos D pass
  --> x : ℝ;  pos : 0 < x;  D : Dom (mTask (eNJ + c)) (mHeap (mTask (eNJ + c))) … … (estimate c) x
  --> pass : ∀ (d : Draw), eFixTest d → … ≤ 0.97996 ^ mShare c (m + 1) * ∏ g ∈ range (mRuns (mTask (eNJ + c))), mPhi (mRow (mTask (eNJ + c)) 0) (mPoint (mSpot c m) 320 / x * …)
  let k := mTask (eNJ + c)
  let f := {d | Ok k (mHeap k) d}.indicator fun d => mPhi (mRow k 0) (mPoint (mSpot c m) 320 * (estimate c d / x))
  have M := (D.known.map fun y => mPhi (mRow k 0) (mPoint (mSpot c m) 320 * (y / x))).meas
  --> M : Measurable fun d => mPhi (mRow k 0) (mPoint (mSpot c m) 320 * (estimate c d / x))
  have hf : Measurable f := M.indicator known_ok.meas.setOf
  have z := mPoint_nonneg (mSpot c m) 320
  --> z : 0 ≤ mPoint (mSpot c m) 320
  have f0 (d) : 0 ≤ f d := Set.indicator_nonneg (fun _ _ => (good_phi _).pos _) d
  have f1 (d) : f d ≤ 1 := Set.indicator_apply_le' (fun _ =>
    ((good_phi _).anti (mul_nonneg z (div_nonneg (D.pos d) pos.le))).trans C.test.top) (by simp)
  refine ⟨fun d => ∏ g ∈ range (mRuns k), f (part d g), (mWorst c m / 9223372036854775808) ^ mRuns k / 0.97996 ^ mShare c (m + 1), by fun_prop,
    fun d => ⟨prod_nonneg fun _ _ => f0 _, prod_le_one (fun _ _ => f0 _) fun _ _ => f1 _⟩, by positivity, ?_, fun d t => ?_⟩
  --> ⊢ ∫ (d : Draw), (fun d => ∏ g ∈ range (mRuns k), f (part d g)) d ∂law ≤ (↑(mWorst c m) / 9223372036854775808) ^ mRuns k / 0.97996 ^ mShare c (m + 1) * 0.97996 ^ mShare c (m + 1)
  · rw [integral_prod_part _ fun _ => hf, prod_const, card_range, div_mul_cancel₀ _ (by positivity)]
    --> ⊢ (∫ (d : Draw), f d ∂law) ^ mRuns k ≤ (↑(mWorst c m) / 9223372036854775808) ^ mRuns k
    refine pow_le_pow_left₀ (integral_nonneg f0) ?_ _
    --> ⊢ ∫ (d : Draw), f d ∂law ≤ ↑(mWorst c m) / 9223372036854775808
    rw [integral_indicator known_ok.meas.setOf, integral_eq_lintegral_of_nonneg_ae (.of_forall fun _ => (good_phi _).pos _) M.aestronglyMeasurable]
    --> ⊢ (∫⁻ (a : Draw) in {a | Ok k (mHeap k) a}, ENNReal.ofReal (mPhi (mRow k 0) (mPoint (mSpot c m) 320 * (estimate c a / x))) ∂law).toReal ≤ ↑(mWorst c m) / 9223372036854775808
    exact ENNReal.toReal_le_of_le_ofReal (by positivity) (D.le pos)
  --> d : Draw;  t : eFixTest d
  --> ⊢ (↑(mWorst c m) / 9223372036854775808) ^ mRuns k / 0.97996 ^ mShare c (m + 1) ≤ (fun d => ∏ g ∈ range (mRuns k), f (part d g)) (part d (mTask (eNJ + c)))
  grw [pass d t, mul_div_cancel_left₀ _ (by positivity)]
  --> ⊢ ∏ g ∈ range (mRuns (mTask (eNJ + c))), mPhi (mRow (mTask (eNJ + c)) 0) (mPoint (mSpot c m) 320 / x * mDecode c (eFixTest.result d (mRun0 (mTask (eNJ + c)) + g))) ≤ …
  refine prod_le_prod (fun _ _ => (good_phi _).pos _) fun g hg => ?_
  --> g : ℕ;  hg : g ∈ range (mRuns (mTask (eNJ + c)))  ⊢ … ≤ f (part (part d (mTask (eNJ + c))) g)
  have ok := (t.claim c hc m hm).pos g (mem_range.1 hg)
  --> ok : eFixTest.result d (mRun0 (mTask (eNJ + c)) + g) ≤ 18446744073709551615
  rw [eFixTest.result, C.runs g (mem_range.1 hg), Nat.add_sub_cancel_left, mRun] at ok ⊢
  obtain ⟨ok, -, e⟩ := guarded ok
  refine ((good_phi _).anti ?_).trans (show f _ = _ from Set.indicator_of_mem (s := {d | Ok k (mHeap k) d}) ok.1 _).ge
  grw [e, C.le ok.1, mul_comm_div, ← ok.2 c hc, mRun.mine, if_pos rfl]

theorem exists_lucky (L : Likely eFixTest) (c) (hc : c < eNC) :
    ∃ n : ℕ, Lucky (mTask (eNJ + c)) n ∧ pub.net.trace eX (eNJ + c) ≤ eLo c + n / 1024 * (eHi c - eLo c) := by
  by_contra! no
  --> no : ∀ (n : ℕ), Lucky (mTask (eNJ + c)) n → eLo c + ↑n / 1024 * (eHi c - eLo c) < pub.net.trace eX (eNJ + c)
  --> ⊢ False
  obtain ⟨h0, -, h8⟩ := (static.claim c hc).ends
  --> h0 : mShare c 0 = 0;  h8 : mShare c 8 = 1024
  have this (m) (hm : m ≤ 8) : Lucky (mTask (eNJ + c)) (mShare c m) := by
    induction m with
    --> hm : 0 ≤ 8  ⊢ Lucky (mTask (eNJ + c)) (mShare c 0)
    | zero => rw [h0]; /-> ⊢ Lucky (mTask (eNJ + c)) 0 -/ exact .zero
    --> ih : m ≤ 8 → Lucky (mTask (eNJ + c)) (mShare c m);  hm : m + 1 ≤ 8
    --> ⊢ Lucky (mTask (eNJ + c)) (mShare c (m + 1))
    | succ m ih => exact lucky hc hm (no _ (ih (by omega_cut))).le
  simpa [h8] using @Lucky.lt _ {mTask (eNJ + c)} (fun _ => mShare c 8) L (by simp [this])

theorem Checked.correct (L : Likely eFixTest) : pub.Correct := by
  choose! n h le using exists_lucky L
  --> n : ℕ → ℕ;  h : ∀ c < eNC, Lucky (mTask (eNJ + c)) (n c)
  --> le : ∀ c < eNC, pub.net.trace eX (eNJ + c) ≤ eLo c + ↑(n c) / 1024 * (eHi c - eLo c)
  refine ⟨fun _ _ _ => eX_supp, fun _ hb ht _ _ => eX_tr hb ht, fun _ => wf, fun _ => modSpec, fun c hc => (le c hc).trans ?_, fun A sub w m hm hw => ?_⟩
  --> c : ℕ;  hc : c < pub.eNC  ⊢ eLo c + ↑(n c) / 1024 * (eHi c - eLo c) ≤ pub.eHi c
  · have : n c < 1024 := by simpa using @Lucky.lt _ {mTask (eNJ + c)} (fun _ => n c) L (by simp [h c hc])
    have pos := sub_nonneg.2 (static.claim c hc).pos.2
    --> pos : 0 ≤ eHi c - eLo c
    grw [this]; /-> ⊢ eLo c + ↑1024 / 1024 * (eHi c - eLo c) ≤ pub.eHi c -/ simp [pub]
  --> A : Finset ℕ;  sub : A ⊆ range pub.eNT;  w : ℕ → ℝ;  m : ℝ;  hm : 0 ≤ m
  --> hw : ∀ b ∈ A, 0 ≤ w b ∧ w b * (pub.eHi b - pub.eLo b) ≤ m
  --> ⊢ ∑ b ∈ A, w b * (fun c => pub.net.trace pub.eX (pub.eNJ + c)) b ≤ ∑ b ∈ A, w b * pub.eLo b + m
  replace sub {c} (hc : c ∈ A) : c < eNT := mem_range.1 (sub hc)
  have lt {c} (hc : c ∈ A) := (sub hc).trans_le static.le.2
  --> lt : ∀ {c : ℕ}, c ∈ A → c < eNC
  have := Lucky.lt (n := n) L fun c hc => by simpa only [(static.claim c (lt hc)).task.2.resolve_left (sub hc).not_ge] using h c (lt hc)
  --> this : ∑ k ∈ A, n k < 1024
  refine (sum_le_sum (g := fun c => w c * pub.eLo c + n c * (m / 1024)) fun c hc => ?_).trans ?_
  --> c : ℕ;  hc : c ∈ A
  --> ⊢ w c * (fun c => pub.net.trace pub.eX (pub.eNJ + c)) c ≤ w c * pub.eLo c + ↑(n c) * (m / 1024)
  · obtain ⟨a, b : _ * (eHi c - eLo c) ≤ m⟩ := hw c hc
    --> a : 0 ≤ w c;  b : w c * (eHi c - eLo c) ≤ m
    show _ * pub.net.trace eX (eNJ + c) ≤ _ * eLo c + _
    --> ⊢ w c * pub.net.trace eX (eNJ + c) ≤ w c * eLo c + ↑(n c) * (m / 1024)
    linear_combination w c * le c (lt hc) + n c / 1024 * b
  --> ⊢ ∑ i ∈ A, (w i * pub.eLo i + ↑(n i) * (m / 1024)) ≤ ∑ b ∈ A, w b * pub.eLo b + m
  · grw [sum_add_distrib, ← sum_mul, ← Nat.cast_sum, this]; /-> ⊢ ∑ x ∈ A, w x * pub.eLo x + ↑1024 * (m / 1024) ≤ ∑ b ∈ A, w b * pub.eLo b + m -/ exact le_of_eq (by ring)

end
end Poly.Machine
end

section -- Machine.Main
/-! The guarantee for the translated program, which unfolds to the mirror in Code.lean. -/

namespace Poly.Machine
noncomputable section

open Lean in
/-- The program's tables, given its two kinds of heap. -/
abbrev tablesWith := by_elab return mkAppN (mkConst ``Tables.mk) ((getStructureFields (← getEnv) ``Tables).pop.pop.map (mkConst <| `Numerics ++ ·))

abbrev tables : Tables := tablesWith (fun d k => Numerics.mRun.H d (Numerics.mBase k))
  fun b p x _ => Numerics.eRunP.H p x (Numerics.mBase (Numerics.mTask b)) (@eRunP.times (tablesWith 0 0) p)

attribute [local instance] tables

theorem ok_eq (p : Prop) (_ : Decidable p) : ((if p then 1 else 0) = 1) = p := by simp

open Lean Meta in
/-- Unfolds the checks without their `Decidable` instances, which would triple the kernel's work at each level. -/
local elab "unfold_checks " h:term : term => do
  let h ← Elab.Term.elabTerm h none
  let pre e : SimpM Simp.Step := do
    let_expr Eq _ x _ := e | return .continue
    let n := x.getAppFn.constName
    unless n.toString.endsWith "Ok" do return .done { expr := e }
    let_expr ite _ p i _ _ := ← whnfCore ((← getConstInfo n).value!.beta x.getAppArgs) | failure
    return .visit { expr := p, proof? := mkApp2 (mkConst ``ok_eq) p i }
  (← Simp.main (← inferType h) (← Simp.mkContext { dsimp := false }) (methods := { pre })).1.mkEqMP h

theorem static_ok (h : Numerics.eStaticOk = 1) : eStaticOk := by kernel_exact unfold_checks h

theorem fix_eq (d k i) : mRunH d k i = step ⟨mBase k, peek (mRunH d k) i, mRun.noise d i, mRun.mix (peek (mRunH d k) i) i, mRun.scale, mRound⟩ i := by
  kernel_exact Numerics.mRun.H.eq_def d (Numerics.mBase k) i

theorem mod_eq (b p x y i) : eRunPH b p x y i = step ⟨mBase (mTask b), peek (eRunPH b p x y) i, eRunP.noise p x, eRunP.mix, eRunP.times p, eRunP.finish p⟩ i := by
  kernel_exact Numerics.eRunP.H.eq_def p x (Numerics.mBase (Numerics.mTask b)) (@eRunP.times (tablesWith 0 0) p) i

theorem correct (h : Numerics.eStaticOk = 1) (t : Rand.Likely (Numerics.eFixTest · = 1)) : Public.Correct
    ⟨Numerics.eNB, Numerics.eNJ, Numerics.eNFix, Numerics.eNC, Numerics.eNT, Numerics.eRows, Numerics.eCols, Numerics.eTr, Numerics.eNd,
      Numerics.eTm, Numerics.eJob, Numerics.eTerm, Numerics.eWt, Numerics.eLo, Numerics.eHi, Numerics.eX, Numerics.eRunP⟩ := by
  have := @Checked.correct (.mk (static_ok h) fix_eq mod_eq) (by kernel_exact t)
  --> this : pub.Correct
  kernel_exact this

end
end Poly.Machine
end

section -- Merlin.Hint
/-! The checks of tools/merlin/hint.txt prove the sum of the traces of the exact jobs. -/

namespace Poly.Merlin
open Numerics Chance Finset Poly.Sym Poly.Rand

variable {r p x y s n : ℕ}

@[local simp] lemma cast_xMul : (xMul x y p : ZMod p) = x * y := by
  fun_induction xMul with
  --> ⊢ ↑0 = ↑0 * ↑y
  | case1 => simp
  --> h : ¬x = 0;  ih : ↑(xMul (x / 1024) y p) = ↑(x / 1024) * ↑y
  --> ⊢ ↑((1024 * xMul (x / 1024) y p + x % 1024 * y) % p) = ↑x * ↑y
  | case2 x h ih => conv_rhs => rw [← x.div_add_mod 1024]
                    --> ⊢ ↑((1024 * xMul (x / 1024) y p + x % 1024 * y) % p) = ↑(1024 * (x / 1024) + x % 1024) * ↑y
                    simp [ih, add_mul, mul_assoc]

@[local simp] lemma cast_xPow : (xPow n x p : ZMod p) = x ^ n := by
  fun_induction xPow <;> simp [*, mul_pow, ← pow_add, ← two_mul, Nat.mod_add_div]

lemma cast_xRes (h : 256 ≤ p) (i) : (xRes i n p : ZMod p) = digits i n := by
  induction n generalizing i <;> rw [xRes] <;> simp [digits, sub_eq_add_neg, mul_comm, *]

noncomputable def coef (l : ℕ) : ℤ := digits (xAt l) (xLen l) * 2 ^ xShift l

lemma cast_coef (l) : coef l = xCoef l := by simp [coef, xCoef, sVal_eq]

lemma elt_claim {ι} (h : StaticOk) (v : ι → Place xWidth) : Elt v (xWidth * 2 ^ xHeight) (coef 0) fun r => xClaim (v r).p (v r).x :=
  (Elt.sum fun l hl => Elt.pow (c := coef l) (B := 2 ^ xHeight) (mem_range.1 hl) (by rify [cast_coef]; exact h.coef l (mem_range.1 hl))).mono
    (by simp) (by simp [h.pos]) fun r => by simp [xClaim, coef, cast_xRes (le_trans (by simp) (v r).ge)]

def Passed (r : ℕ) : Prop := ∃ (v : Place xWidth) (n : ℕ), Trial r v.p v.x v.y (xTotal v.p v.x v.y) n

lemma Trial.passed (h : Trial r p x y (xTotal p x y) n) : Passed r := by
  refine ⟨⟨p, x, y, Nat.prime_def_le_sqrt.2 ⟨le_trans (by simp) h.ge, fun q a b c => ?_⟩, h.ge, h.lt,
    by simpa using congr(($h.root : ZMod p)), by simpa using congr(($h.inv : ZMod p))⟩, n, h⟩
  --> q : ℕ;  a : 2 ≤ q;  b : q ≤ p.sqrt;  c : q ∣ p  ⊢ False
  simpa [a, Nat.mod_eq_zero_of_dvd c] using h.prime (q - 2) (by have := Nat.sqrt_lt.2 h.sqrt; /-> this : p.sqrt < n  ⊢ q - 2 < n -/ omega)

theorem trace_eq (mod : ∀ b < eNJ, eNFix ≤ b → Machine.ModSpec (circ b) eX (eJob b 6) (eJob b 7) (eRunP b)) (h : StaticOk)
    (test : Likely (xTest · = 1)) : ∑ b ∈ Ico eNFix eNJ, (circ b).trace eX = xTrace := by
  choose v n k using Subtype.prop (p := Passed)
  --> v : Subtype Passed → Place xWidth;  n : Subtype Passed → ℕ
  --> k : ∀ (x : Subtype Passed), Trial (↑x) (v x).p (v x).x (v x).y (xTotal (v x).p (v x).x (v x).y) (n x)
  choose! T h1 h2 using fun b (hb : b ∈ range (eNJ - eNFix)) => have j := h.job b (mem_range.1 hb)
    elt_run (v := v) (mod (eNFix + b) (by grind) (by simp)) j.square j.size j.low j.high fun r =>
      (single_le_sum_of_canonicallyOrdered hb).trans_lt ((k r).ran.trans_lt (show _ < 2 ^ 64 by simp))
  --> T : ℕ → ℤ;  h1 : ∀ b ∈ range (eNJ - eNFix), 2 * 2 ^ xScale * (circ (eNFix + b)).trace eX = ↑(T b)
  --> h2 : ∀ b ∈ range (eNJ - eNFix), Elt v (↑xWidth ^ 2 * (2 * 2 ^ xHeight)) (T b) fun r => 2 ^ (xScale + 1) * ↑(eRunP (eNFix + b) (v r).p (v r).x (v r).y)
  suffices ∑ b ∈ range (eNJ - eNFix), T b - coef 0 = 0 by
    --> this : ∑ b ∈ range (eNJ - eNFix), T b - coef 0 = 0
    rw [xTrace, ← cast_coef, ← sub_eq_zero.1 this]
    --> ⊢ ∑ b ∈ Ico eNFix eNJ, (circ b).trace eX = ↑(∑ b ∈ range (eNJ - eNFix), T b) / (2 * 2 ^ xScale)
    simp [← sum_congr rfl h1, ← mul_sum, sum_Ico_eq_sum_range]
  simp only [xTest] at test
  refine Elt.eq_zero (B := 2 ^ 29 * 2 ^ xHeight) (((Elt.sum h2).sub (elt_claim h v)).mono ?_ rfl fun r => ?_)
    (fun a b e => Subtype.ext ((k a).rank.symm.trans ((congrArg _ e).trans (k b).rank)))
    (test.mono fun d k => Trial.passed (ok k)) 227289 (by simp) ?_
  --> ⊢ #(range (eNJ - eNFix)) • (↑xWidth ^ 2 * (2 * 2 ^ xHeight)) + ↑xWidth * 2 ^ xHeight ≤ 2 ^ 29 * 2 ^ xHeight
  · simp only [card_range, nsmul_eq_mul, ← mul_assoc, ← add_mul]
    --> ⊢ (↑(eNJ - eNFix) * ↑xWidth ^ 2 * 2 + ↑xWidth) * 2 ^ xHeight ≤ 2 ^ 29 * 2 ^ xHeight
    grw [h.few, h.width]; /-> ⊢ (↑63 * ↑2048 ^ 2 * 2 + ↑2048) * 2 ^ xHeight ≤ 2 ^ 29 * 2 ^ xHeight -/ simp
  --> r : Subtype Passed
  --> ⊢ ((fun r => ∑ i ∈ range (eNJ - eNFix), 2 ^ (xScale + 1) * ↑(eRunP (eNFix + i) (v r).p (v r).x (v r).y)) - fun r => ↑(xClaim (v r).p (v r).x)) r = 0 r
  · simpa [xTotal, sub_eq_zero, mul_sum] using congrArg (Nat.cast (R := ZMod (v r).p)) (k r).eq
  --> ⊢ (8 * ↑xWidth ^ 2 * (2 ^ 29 * 2 ^ xHeight)) ^ xWidth ≤ 2 ^ (47 * 227289)
  · refine le_trans ?_ (pow_le_pow_right₀ one_le_two (h.bits.trans (by simp)))
    --> ⊢ (8 * ↑xWidth ^ 2 * (2 ^ 29 * 2 ^ xHeight)) ^ xWidth ≤ 2 ^ ((54 + xHeight) * xWidth)
    rw [pow_mul, pow_add _ 54, ← mul_assoc]
    --> ⊢ (8 * ↑xWidth ^ 2 * 2 ^ 29 * 2 ^ xHeight) ^ xWidth ≤ (2 ^ 54 * 2 ^ xHeight) ^ xWidth
    gcongr
    --> ⊢ 8 * ↑xWidth ^ 2 * 2 ^ 29 ≤ 2 ^ 54
    grw [h.width]; /-> ⊢ 8 * ↑2048 ^ 2 * 2 ^ 29 ≤ 2 ^ 54 -/ simp

end Poly.Merlin
end

section -- Walk.Basic
/-! Walks from the origin as lists of steps, most recent step first. -/

namespace Poly.Walk
open Problem Finset

abbrev Wk := List (Fin 4)

def pos : Wk → Site
  | [] => 0
  | d :: l => pos l + step d

def sites : Wk → Finset Site
  | [] => {0}
  | d :: l => insert (pos l + step d) (sites l)

def SAW : Wk → Prop
  | [] => True
  | d :: l => SAW l ∧ pos l + step d ∉ sites l

/-- The side from which the last site was entered. The origin is entered from below. -/
def entry : Wk → Fin 4
  | [] => 2
  | d :: _ => d + 2

def adj (l : Wk) (d : Fin 4) : Finset Site := {v ∈ sites l | v + step d ∈ sites l}

lemma step0 : step 0 = (1, 0) := rfl
lemma step1 : step 1 = (0, 1) := rfl
lemma step2 : step 2 = (-1, 0) := rfl
lemma step3 : step 3 = (0, -1) := rfl
lemma dir_cases : ∀ d : Fin 4, d = 0 ∨ d = 1 ∨ d = 2 ∨ d = 3 := by decide
lemma step_opp : ∀ d, step (d + 2) = -step d := by decide
lemma opp_opp : ∀ d : Fin 4, d + 2 + 2 = d := by decide
lemma step_ne_zero : ∀ d, step d ≠ 0 := by decide
lemma step_inj : Function.Injective step := by decide
lemma step_back (v : Site) (d) : v + step d + step (d + 2) = v := by simp [step_opp]

lemma pos_mem (l : Wk) : pos l ∈ sites l := by cases l <;> simp [pos, sites]

lemma zero_mem_sites (l : Wk) : 0 ∈ sites l := by induction l <;> simp [sites, *]

lemma pos_append (l m : Wk) : pos (l ++ m) = pos l + pos m := by
  induction l <;> simp [pos, add_right_comm, *]

lemma pos_reverse (l : Wk) : pos l.reverse = pos l := by
  induction l <;> simp [pos, pos_append, *]

lemma mem_sites {l : Wk} {v} : v ∈ sites l ↔ ∃ m, m <:+ l ∧ v = pos m := by
  induction l <;> simp [sites, pos, List.suffix_cons_iff, *]

lemma pos_bound (l : Wk) : |(pos l).1| ≤ l.length ∧ |(pos l).2| ≤ l.length := by
  induction l with
  --> ⊢ |(pos []).1| ≤ ↑[].length ∧ |(pos []).2| ≤ ↑[].length
  | nil => simp [pos]
  | cons d l ih =>
    --> d : Fin 4;  l : List (Fin 4);  ih : |(pos l).1| ≤ ↑l.length ∧ |(pos l).2| ≤ ↑l.length
    --> ⊢ |(pos (d :: l)).1| ≤ ↑(d :: l).length ∧ |(pos (d :: l)).2| ≤ ↑(d :: l).length
    have : |(step d).1| ≤ 1 ∧ |(step d).2| ≤ 1 := by revert d; /-> ⊢ ∀ (d : Fin 4), |(step d).1| ≤ 1 ∧ |(step d).2| ≤ 1 -/ decide
    simp only [pos, Prod.fst_add, Prod.snd_add, abs_le, List.length_cons] at *
    --> ih : (-↑l.length ≤ (pos l).1 ∧ (pos l).1 ≤ ↑l.length) ∧ -↑l.length ≤ (pos l).2 ∧ (pos l).2 ≤ ↑l.length
    --> this : (-1 ≤ (step d).1 ∧ (step d).1 ≤ 1) ∧ -1 ≤ (step d).2 ∧ (step d).2 ≤ 1
    --> ⊢ (-↑(l.length + 1) ≤ (pos l).1 + (step d).1 ∧ (pos l).1 + (step d).1 ≤ ↑(l.length + 1)) ∧ -↑(l.length + 1) ≤ (pos l).2 + (step d).2 ∧ (pos l).2 + (step d).2 ≤ ↑(l.length + 1)
    omega

lemma saw_iff {l : Wk} : SAW l ↔ ∀ m, m <:+: l → pos m = 0 → m = [] := by
  induction l with
  --> ⊢ SAW [] ↔ ∀ (m : List (Fin 4)), m <:+: [] → pos m = 0 → m = []
  | nil => simp [SAW]
  | cons d l ih =>
    --> d : Fin 4;  l : List (Fin 4);  ih : SAW l ↔ ∀ (m : List (Fin 4)), m <:+: l → pos m = 0 → m = []
    --> ⊢ SAW (d :: l) ↔ ∀ (m : List (Fin 4)), m <:+: d :: l → pos m = 0 → m = []
    simp only [SAW, ih, List.infix_cons_iff, mem_sites]
    --> ⊢ ((∀ (m : List (Fin 4)), m <:+: l → pos m = 0 → m = []) ∧ ¬∃ m, m <:+ l ∧ pos l + step d = pos m) ↔ ∀ (m : List (Fin 4)), m <+: d :: l ∨ m <:+: l → pos m = 0 → m = []
    constructor
    --> ⊢ ((∀ (m : List (Fin 4)), m <:+: l → pos m = 0 → m = []) ∧ ¬∃ m, m <:+ l ∧ pos l + step d = pos m) → ∀ (m : List (Fin 4)), m <+: d :: l ∨ m <:+: l → pos m = 0 → m = []
    · rintro ⟨h1, h2⟩ m (⟨r, h⟩ | h) h0
      --> h1 : ∀ (m : List (Fin 4)), m <:+: l → pos m = 0 → m = [];  h2 : ¬∃ m, m <:+ l ∧ pos l + step d = pos m
      --> m r : List (Fin 4);  h : m ++ r = d :: l;  h0 : pos m = 0
      · cases m with
        --> h : [] ++ r = d :: l;  h0 : pos [] = 0  ⊢ [] = []
        | nil => rfl
        | cons e m =>
          --> e : Fin 4;  h : e :: m ++ r = d :: l;  h0 : pos (e :: m) = 0  ⊢ e :: m = []
          obtain ⟨rfl, rfl⟩ : e = d ∧ m ++ r = l := by simpa using h
          refine (h2 ⟨r, List.suffix_append _ _, ?_⟩).elim
          --> ⊢ pos (m ++ r) + step e = pos r
          rw [pos_append, add_right_comm, ← pos, h0, zero_add]
      --> h1 : ∀ (m : List (Fin 4)), m <:+: l → pos m = 0 → m = [];  h2 : ¬∃ m, m <:+ l ∧ pos l + step d = pos m
      --> m : List (Fin 4);  h : m <:+: l;  h0 : pos m = 0
      · exact h1 m h h0
    --> ⊢ (∀ (m : List (Fin 4)), …) → (∀ (m : List (Fin 4)), m <:+: l → pos m = 0 → m = []) ∧ ¬∃ m, m <:+ l ∧ pos l + step d = pos m
    · refine fun h => ⟨fun m hm => h m (.inr hm), ?_⟩
      --> h : ∀ (m : List (Fin 4)), m <+: d :: l ∨ m <:+: l → pos m = 0 → m = []
      --> ⊢ ¬∃ m, m <:+ l ∧ pos l + step d = pos m
      rintro ⟨r, ⟨m, rfl⟩, e⟩
      --> r m : List (Fin 4)
      --> ih : SAW (m ++ r) ↔ ∀ (m_1 : List (Fin 4)), m_1 <:+: m ++ r → pos m_1 = 0 → m_1 = []
      --> h : ∀ (m_1 : List (Fin 4)), m_1 <+: d :: (m ++ r) ∨ m_1 <:+: m ++ r → pos m_1 = 0 → m_1 = []
      --> e : pos (m ++ r) + step d = pos r  ⊢ False
      rw [pos_append, add_right_comm] at e
      --> e : pos m + step d + pos r = pos r
      simpa using h (d :: m) (.inl ⟨r, rfl⟩) (by simpa [pos] using e)

lemma SAW.infix {l m : Wk} (h : SAW l) (hm : m <:+: l) : SAW m :=
  saw_iff.2 fun k hk => saw_iff.1 h k (hk.trans hm)

lemma SAW.reverse {l : Wk} (h : SAW l) : SAW l.reverse :=
  saw_iff.2 fun k hk h0 => by
    --> ⊢ k = []
    simpa using saw_iff.1 h k.reverse (by simpa using hk.reverse) (by rwa [pos_reverse])

lemma SAW.card {l : Wk} (h : SAW l) : #(sites l) = l.length + 1 := by
  induction l with
  --> h : SAW []  ⊢ #(sites []) = [].length + 1
  | nil => rfl
  --> d : Fin 4;  l : List (Fin 4);  ih : SAW l → #(sites l) = l.length + 1;  h : SAW (d :: l)
  --> ⊢ #(sites (d :: l)) = (d :: l).length + 1
  | cons d l ih => simp [sites, h.2, ih h.1]

lemma back_mem (d) (l : Wk) : pos l + step d + step (d + 2) ∈ sites l := by
  rw [step_back]; /-> ⊢ pos l ∈ sites l -/ exact pos_mem l

lemma exists_cons_suffix {l m : Wk} (h : m <:+ l) (d) : ∃ e, e :: m <:+ d :: l := by
  obtain ⟨r, rfl⟩ := h
  --> r : List (Fin 4)  ⊢ ∃ e, e :: m <:+ d :: (r ++ m)
  obtain ⟨s, e, h⟩ := (d :: r).eq_nil_or_concat'.resolve_left nofun
  --> s : List (Fin 4);  e : Fin 4;  h : d :: r = s ++ [e]
  exact ⟨e, s, by rw [← List.cons_append, h]; /-> ⊢ s ++ e :: m = s ++ [e] ++ m -/ simp⟩

/-- The walk stays in the upper half-plane. -/
def Up (l : Wk) : Prop := ∀ v ∈ sites l, 0 ≤ v.1

lemma Up.tail {d} {l : Wk} (h : Up (d :: l)) : Up l := fun v hv => h v (mem_insert_of_mem hv)

lemma SAW.ne_entry {d} {l : Wk} (h : SAW (d :: l)) (hu : Up (d :: l)) : d ≠ entry l := by
  rintro rfl
  --> h : SAW (entry l :: l);  hu : Up (entry l :: l)  ⊢ False
  cases l with
  --> h : SAW [entry []];  hu : Up [entry []]
  | nil => exact absurd (hu _ (pos_mem _)) (by decide)
  --> e : Fin 4;  l : List (Fin 4);  h : SAW (entry (e :: l) :: e :: l);  hu : Up (entry (e :: l) :: e :: l)
  | cons e l => exact h.2 (mem_insert_of_mem (back_mem e l))

lemma card_adj_opp (l : Wk) (d) : #(adj l (d + 2)) = #(adj l d) :=
  (card_equiv (Equiv.addRight (step d)) (by simp [adj, step_back, and_comm])).symm

lemma SAW.card_adj_cons {d} {l : Wk} (h : SAW (d :: l)) (e) :
    #(adj (d :: l) e) = #(adj l e) + (if pos l + step d + step e ∈ sites l then 1 else 0) +
      if pos l + step d + step (e + 2) ∈ sites l then 1 else 0 := by
  have hv := h.2
  --> hv : pos l + step d ∉ sites l
  rw [adj, adj, card_filter, card_filter, sites]
  --> ⊢ (∑ i ∈ insert (pos l + step d) (sites l), if i + step e ∈ insert (pos l + step d) (sites l) then 1 else 0) = ((∑ i ∈ sites l, if i + step e ∈ sites l then 1 else 0) + …) + …
  set v := pos l + step d
  --> ⊢ (∑ i ∈ insert v (sites l), if i + step e ∈ insert v (sites l) then 1 else 0) = (… + if v + step e ∈ sites l then 1 else 0) + if v + step (e + 2) ∈ sites l then 1 else 0
  have this (u : Site) : (if u + step e ∈ insert v (sites l) then 1 else 0) =
      (if u + step e ∈ sites l then 1 else 0) + if u = v + step (e + 2) then 1 else 0 := by
    simp only [step_opp, eq_add_neg_iff_add_eq]; /-> ⊢ … = … + if u + step e = v then 1 else 0 -/ grind
  rw [sum_insert hv, sum_congr rfl fun u _ => this u, sum_add_distrib, sum_ite_eq']
  --> ⊢ (if v + step e ∈ insert v (sites l) then 1 else 0) + ((∑ x ∈ sites l, if x + step e ∈ sites l then 1 else 0) + …) = ((∑ i ∈ sites l, if i + step e ∈ sites l then 1 else 0) + if v + step e ∈ sites l then 1 else 0) + if v + step (e + 2) ∈ sites l then 1 else 0
  simp only [mem_insert, add_eq_left, step_ne_zero, false_or]
  --> ⊢ (if v + step e ∈ sites l then 1 else 0) + … = ((∑ x ∈ sites l, if x + step e ∈ sites l then 1 else 0) + …) + …
  ring

lemma sites_reverse {l : Wk} {v} : v ∈ sites l.reverse ↔ pos l - v ∈ sites l := by
  have (l : Wk) (v) (h : v ∈ sites l) : pos l - v ∈ sites l.reverse := by
    obtain ⟨m, ⟨r, rfl⟩, rfl⟩ := mem_sites.1 h
    --> m r : List (Fin 4);  h : pos m ∈ sites (r ++ m)  ⊢ pos (r ++ m) - pos m ∈ sites (r ++ m).reverse
    exact mem_sites.2 ⟨r.reverse, by simp, by simp [pos_append, pos_reverse]⟩
  exact ⟨fun h => by simpa [pos_reverse] using this _ _ h, fun h => by simpa using this _ _ h⟩

lemma card_adj_reverse (l : Wk) (d) : #(adj l.reverse d) = #(adj l d) := by
  rw [← card_adj_opp l]
  --> ⊢ #(adj (List.reverse l) d) = #(adj l (d + 2))
  exact card_equiv (Equiv.subLeft (pos l))
    (by simp [adj, sites_reverse, step_opp, ← sub_eq_add_neg, sub_sub])

end Poly.Walk
end

section -- Walk.Site
/-! Summing over the contact links leaves a model with a state on each site. -/

namespace Poly.Walk
open scoped ENNReal
open Problem Finset
noncomputable section

/-- The labels of a site's bonds. The first coordinate counts rows from the top, so the sides
0, 1, 2, 3 are the gate's `b`, `r`, `t`, `l`. -/
abbrev Cell := Fin 4 → Option ℤ

def vac : Cell := fun _ => none

def twoK (κ : Cell) : Bool := two (κ 2) (κ 1) (κ 3) (κ 0)

abbrev OK (κ : Cell) : Prop := κ = vac ∨ twoK κ

def rt : ℝ≥0∞ := .ofReal √(3 / 2)

lemma rt_sq : rt * rt = .ofReal (3 / 2) := by
  rw [rt, ← ENNReal.ofReal_mul (by positivity), Real.mul_self_sqrt (by norm_num)]

def sw (x : ℝ≥0∞) (κ : Cell) : ℝ≥0∞ := if OK κ then if κ = vac then 1 else x else 0

def chi (d : Fin 4) (κ : Cell) (a : Lab) : ℝ≥0∞ :=
  if κ d = a.lab ∧ (κ = vac → a = .e) then if a.lab = none then 1 else rt else 0

def near (κ κ' : Cell) : ℝ≥0∞ := if κ ≠ vac ∧ κ' ≠ vac then rt * rt else 1

def link (d : Fin 4) (κ κ' : Cell) : ℝ≥0∞ := if κ d = κ' (d + 2) then near κ κ' else 0

variable {x : ℝ≥0∞} {α β γ : Type}

lemma cell_ext {κ κ' : Cell} (h : κ 2 = κ' 2 ∧ κ 1 = κ' 1 ∧ κ 3 = κ' 3 ∧ κ 0 = κ' 0) : κ = κ' := by
  funext d
  --> d : Fin 4  ⊢ κ d = κ' d
  rcases dir_cases d with rfl | rfl | rfl | rfl
  --> ⊢ κ 0 = κ' 0
  exacts [h.2.2.2, h.2.1, h.1, h.2.2.1]

lemma chi_vac (d a) : chi d vac a = if a = .e then 1 else 0 := by cases a <;> simp [chi, vac, Lab.lab]

lemma gate_eq (t r l b) : gate (x * (rt * rt)) t r l b =
    ∑' κ, half t * chi 2 κ t * chi 3 κ l * sw x κ * (half r * chi 1 κ r) * chi 0 κ b := by
  obtain ⟨κ, T, R, L, B⟩ : ∃ κ : Cell, κ 2 = t.lab ∧ κ 1 = r.lab ∧ κ 3 = l.lab ∧ κ 0 = b.lab :=
    ⟨![b.lab, r.lab, t.lab, l.lab], rfl, rfl, rfl, rfl⟩
  have nz {μ} (h : half t * chi 2 μ t * chi 3 μ l * sw x μ * (half r * chi 1 μ r) * chi 0 μ b ≠ 0) :
      μ = κ ∧ Gate t r l b := by
    simp only [chi, sw, mul_ne_zero_iff, ite_ne_right_iff] at h
    --> h : ((((half t ≠ 0 ∧ (μ 2 = t.lab ∧ (μ = vac → t = Lab.e)) ∧ (if t.lab = none then 1 else rt) ≠ 0) ∧ (μ 3 = l.lab ∧ (μ = vac → l = Lab.e)) ∧ (if l.lab = none then 1 else rt) ≠ 0) ∧ OK μ ∧ (if μ = vac then 1 else x) ≠ 0) ∧ half r ≠ 0 ∧ (μ 1 = r.lab ∧ (μ = vac → r = Lab.e)) ∧ (if r.lab = none then 1 else rt) ≠ 0) ∧ (μ 0 = b.lab ∧ (μ = vac → b = Lab.e)) ∧ (if b.lab = none then 1 else rt) ≠ 0
    obtain ⟨⟨⟨⟨⟨-, ht, -⟩, hl, -⟩, ok, -⟩, -, hr, -⟩, hb, -⟩ := h
    --> ht : μ 2 = t.lab ∧ (μ = vac → t = Lab.e);  hl : μ 3 = l.lab ∧ (μ = vac → l = Lab.e);  ok : OK μ
    --> hr : μ 1 = r.lab ∧ (μ = vac → r = Lab.e);  hb : μ 0 = b.lab ∧ (μ = vac → b = Lab.e)
    exact ⟨cell_ext ⟨T ▸ ht.1, R ▸ hr.1, L ▸ hl.1, B ▸ hb.1⟩,
      ok.imp (fun e => ⟨ht.2 e, hr.2 e, hl.2 e, hb.2 e⟩) fun e => by rwa [← ht.1, ← hr.1, ← hl.1, ← hb.1]⟩
  rw [tsum_eq_single κ fun _ => not_imp_comm.1 fun h => (nz h).1, gate]
  --> ⊢ (if Gate t r l b then if Blank t r l b then 1 else x * (rt * rt) * half t * half r else 0) = …
  by_cases h : Blank t r l b
  --> h : Blank t r l b
  · obtain ⟨rfl, rfl, rfl, rfl⟩ := h
    --> T : κ 2 = Lab.e.lab;  R : κ 1 = Lab.e.lab;  L : κ 3 = Lab.e.lab;  B : κ 0 = Lab.e.lab
    --> nz : ∀ {μ : Cell}, half Lab.e * chi 2 μ Lab.e * chi 3 μ Lab.e * sw x μ * (half Lab.e * chi 1 μ Lab.e) * chi 0 μ Lab.e ≠ 0 → μ = κ ∧ Gate Lab.e Lab.e Lab.e Lab.e
    --> ⊢ (if Gate Lab.e Lab.e Lab.e Lab.e then if Blank Lab.e Lab.e Lab.e Lab.e then 1 else x * (rt * rt) * half Lab.e * half Lab.e else 0) = half Lab.e * chi 2 κ Lab.e * chi 3 κ Lab.e * sw x κ * (half Lab.e * chi 1 κ Lab.e) * chi 0 κ Lab.e
    obtain rfl : κ = vac := cell_ext ⟨T, R, L, B⟩
    --> ⊢ … = half Lab.e * chi 2 vac Lab.e * chi 3 vac Lab.e * sw x vac * (half Lab.e * chi 1 vac Lab.e) * chi 0 vac Lab.e
    simp [chi_vac, sw, half, OK, Gate, Blank]
  --> h : ¬Blank t r l b
  by_cases g : Gate t r l b
  swap; /-> g : ¬Gate t r l b -/ · rw [if_neg g]; /-> ⊢ 0 = half t * chi 2 κ t * chi 3 κ l * sw x κ * (half r * chi 1 κ r) * chi 0 κ b -/ exact (by_contra fun h => g (nz h).2 : _ = (0 : ℝ≥0∞)).symm
  --> g : Gate t r l b
  have k : twoK κ := by rw [twoK, T, R, L, B, g.resolve_left h]
  have v : κ ≠ vac := by rintro rfl; /-> T : vac 2 = t.lab;  R : vac 1 = r.lab;  L : vac 3 = l.lab;  B : vac 0 = b.lab;  nz : ∀ {μ : Cell}, … → μ = vac ∧ Gate t r l b;  k : twoK vac = true  ⊢ False -/ cases k
  have c {d a} (e : κ d = a.lab) : chi d κ a = (κ d).elim 1 fun _ => rt := by
    rw [chi, if_pos ⟨e, v.elim⟩, e]; /-> ⊢ (if a.lab = none then 1 else rt) = a.lab.elim 1 fun x => rt -/ cases a <;> exact rfl
  --> c : ∀ {d : Fin 4} {a : Lab}, κ d = a.lab → chi d κ a = (κ d).elim 1 fun x => rt
  have : chi 2 κ t * chi 1 κ r * chi 3 κ l * chi 0 κ b = rt * rt := by
    rw [c T, c R, c L, c B]
    --> ⊢ (((((κ 2).elim 1 fun x => rt) * (κ 1).elim 1 fun x => rt) * (κ 3).elim 1 fun x => rt) * (κ 0).elim 1 fun x => rt) = rt * rt
    obtain ⟨a, e | e | e | e | e | e⟩ := two_cases k <;> simp only [e, Option.elim, mul_one, one_mul]
  rw [if_pos g, if_neg h, sw, if_pos (.inr k), if_neg v, ← this]; /-> ⊢ x * (chi 2 κ t * chi 1 κ r * chi 3 κ l * chi 0 κ b) * half t * half r = half t * chi 2 κ t * chi 3 κ l * x * (half r * chi 1 κ r) * chi 0 κ b -/ ring1

lemma chi_link (d κ κ') : ∑' a, half a * chi d κ a * chi (d + 2) κ' a = link d κ κ' := by
  have h0 {κ : Cell} {d n} (h : κ d = some n) : κ ≠ vac := by rintro rfl; /-> h : vac d = some n  ⊢ False -/ cases h
  have h1 : rt * rt = 1 + 2⁻¹ := by
    rw [rt_sq, show (3 / 2 : ℝ) = 1 + 2⁻¹ by norm_num]
    --> ⊢ ENNReal.ofReal (1 + 2⁻¹) = 1 + 2⁻¹
    simp [ENNReal.ofReal_add, ENNReal.ofReal_inv_of_pos]
  rcases h : κ d with _ | n
  --> h : κ d = none
  · rw [tsum_eq_sum (s := {.e, .c}) fun a => by cases a <;> simp [chi, h, Lab.lab], sum_pair (by simp)]
    --> ⊢ half Lab.e * chi d κ Lab.e * chi (d + 2) κ' Lab.e + half Lab.c * chi d κ Lab.c * chi (d + 2) κ' Lab.c = link d κ κ'
    simp only [chi, link, near, h1, h]
    cases κ' (d + 2) <;> by_cases κ = vac <;> by_cases κ' = vac <;> simp [half, Lab.lab, *]
  --> n : ℤ;  h : κ d = some n
  · rw [tsum_eq_single (.b n) fun a => by cases a <;> simp +contextual [chi, h, Lab.lab, eq_comm]]
    --> ⊢ half (Lab.b n) * chi d κ (Lab.b n) * chi (d + 2) κ' (Lab.b n) = link d κ κ'
    by_cases h' : κ' (d + 2) = some n
    --> h' : κ' (d + 2) = some n
    · simp [chi, link, near, half, Lab.lab, h, h', h0 h, h0 h']
    --> h' : ¬κ' (d + 2) = some n
    · simp [chi, link, Lab.lab, h, h', Ne.symm h']

def zp (f : α → β → ℝ≥0∞) : List α → List β → ℝ≥0∞
  | [], [] => 1
  | a :: l, b :: m => f a b * zp f l m
  | _, _ => 0

lemma zp_comp {f : α → β → ℝ≥0∞} {g : β → γ → ℝ≥0∞} {h : α → γ → ℝ≥0∞}
    (e : ∀ a c, ∑' b, f a b * g b c = h a c) (l m) : ∑' w, zp f l w * zp g w m = zp h l m := by
  induction l generalizing m <;> cases m <;> rw [tsum_list] <;> simp [zp]
  --> head✝¹ : α;  tail_ih✝ : ∀ (m : List γ), ∑' (w : List β), zp f tail✝¹ w * zp g w m = zp h tail✝¹ m
  --> head✝ : γ
  --> ⊢ ∑' (a : β) (l : List β), f head✝¹ a * zp f tail✝¹ l * (g a head✝ * zp g l tail✝) = h head✝¹ head✝ * zp h tail✝¹ tail✝
  simp only [mul_mul_mul_comm _ (zp f _ _), ENNReal.tsum_mul_left, ENNReal.tsum_mul_right, *]

def hor (x : ℝ≥0∞) (κ : Cell) : List Cell → ℝ≥0∞
  | [] => if κ 1 = none then 1 else 0
  | κ' :: ρ => link 1 κ κ' * sw x κ' * hor x κ' ρ

def chiT (a : Lab) (κ : Cell) : ℝ≥0∞ := half a * chi 2 κ a

lemma rowA_hor (κ w u) : ∑' l, half l * chi 1 κ l * rowA (x * (rt * rt)) l w u =
    ∑' ρ, zp chiT w ρ * hor x κ ρ * zp (chi 0) ρ u := by
  induction w generalizing κ u with
  --> ⊢ ∑' (l : Lab), half l * chi 1 κ l * rowA (x * (rt * rt)) l [] u = ∑' (ρ : List Cell), zp chiT [] ρ * hor x κ ρ * zp (chi 0) ρ u
  | nil => rw [tsum_list]; cases u <;> simp [zp, rowA, hor]; /-> ⊢ half Lab.e * chi 1 κ Lab.e = if κ 1 = none then 1 else 0 -/ simp [half, chi, Lab.lab]
  | cons t w ih =>
    --> t : Lab
    --> ih : ∀ (κ : Cell) (u : List Lab), ∑' (l : Lab), half l * chi 1 κ l * rowA (x * (rt * rt)) l w u = ∑' (ρ : List Cell), zp chiT w ρ * hor x κ ρ * zp (chi 0) ρ u
    --> ⊢ ∑' (l : Lab), half l * chi 1 κ l * rowA (x * (rt * rt)) l (t :: w) u = ∑' (ρ : List Cell), zp chiT (t :: w) ρ * hor x κ ρ * zp (chi 0) ρ u
    rw [tsum_list]
    --> ⊢ … = zp chiT (t :: w) [] * hor x κ [] * zp (chi 0) [] u + ∑' (a : Cell) (l : List Cell), zp chiT (t :: w) (a :: l) * hor x κ (a :: l) * zp (chi 0) (a :: l) u
    rcases u with _ | ⟨b, u⟩ <;> simp [zp, rowA, hor]
    --> b : Lab
    --> ⊢ ∑' (l : Lab), half l * chi 1 κ l * ∑' (r : Lab), gate (x * (rt * rt)) t r l b * rowA (x * (rt * rt)) r w u = ∑' (a : Cell) (l : List Cell), chiT t a * zp chiT w l * (link 1 κ a * sw x a * hor x a l) * (chi 0 a b * zp (chi 0) l u)
    trans ∑' κ', chiT t κ' * link 1 κ κ' * sw x κ' * chi 0 κ' b *
      ∑' r, half r * chi 1 κ' r * rowA (x * (rt * rt)) r w u
    --> ⊢ … = ∑' (κ' : Cell), chiT t κ' * link 1 κ κ' * sw x κ' * chi 0 κ' b * ∑' (r : Lab), half r * chi 1 κ' r * rowA (x * (rt * rt)) r w u
    · simp only [gate_eq, ← chi_link, ← ENNReal.tsum_mul_left, ← ENNReal.tsum_mul_right]
      --> ⊢ ∑' (l : Lab) (i : Lab) (i_1 : Cell), half l * chi 1 κ l * (half t * chi 2 i_1 t * chi 3 i_1 l * sw x i_1 * (half i * chi 1 i_1 i) * chi 0 i_1 b * rowA (x * (rt * rt)) i w u) = ∑' (κ' : Cell) (i : Lab) (i_1 : Lab), chiT t κ' * (half i_1 * chi 1 κ i_1 * chi (1 + 2) κ' i_1) * sw x κ' * chi 0 κ' b * (half i * chi 1 κ' i * rowA (x * (rt * rt)) i w u)
      rw [ENNReal.tsum_comm, ENNReal.tsum_comm (α := Cell)]
      --> ⊢ ∑' (b_1 : Lab) (a : Lab) (i : Cell), half a * chi 1 κ a * (half t * chi 2 i t * chi 3 i a * sw x i * (half b_1 * chi 1 i b_1) * chi 0 i b * rowA (x * (rt * rt)) b_1 w u) = ∑' (b_1 : Lab) (a : Cell) (i : Lab), chiT t a * (half i * chi 1 κ i * chi (1 + 2) a i) * sw x a * chi 0 a b * (half b_1 * chi 1 a b_1 * rowA (x * (rt * rt)) b_1 w u)
      refine tsum_congr fun r => ENNReal.tsum_comm.trans (tsum_congr₂ fun _ _ => ?_)
      --> r : Lab
      --> ⊢ half x✝ * chi 1 κ x✝ * (half t * chi 2 x✝¹ t * chi 3 x✝¹ x✝ * sw x x✝¹ * (half r * chi 1 x✝¹ r) * chi 0 x✝¹ b * rowA (x * (rt * rt)) r w u) = chiT t x✝¹ * (half x✝ * chi 1 κ x✝ * chi (1 + 2) x✝¹ x✝) * sw x x✝¹ * chi 0 x✝¹ b * (half r * chi 1 x✝¹ r * rowA (x * (rt * rt)) r w u)
      simp only [chiT, Fin.reduceAdd]; /-> ⊢ … = half t * chi 2 x✝¹ t * (half x✝ * chi 1 κ x✝ * chi 3 x✝¹ x✝) * sw x x✝¹ * chi 0 x✝¹ b * … -/ ring
    --> ⊢ ∑' (κ' : Cell), chiT t κ' * link 1 κ κ' * sw x κ' * chi 0 κ' b * ∑' (r : Lab), half r * chi 1 κ' r * rowA (x * (rt * rt)) r w u = …
    · refine tsum_congr fun κ' => ?_
      --> κ' : Cell
      --> ⊢ … = ∑' (l : List Cell), chiT t κ' * zp chiT w l * (link 1 κ κ' * sw x κ' * hor x κ' l) * (chi 0 κ' b * zp (chi 0) l u)
      rw [ih, ← ENNReal.tsum_mul_left]
      --> ⊢ ∑' (i : List Cell), … * (zp chiT w i * hor x κ' i * zp (chi 0) i u) = …
      exact tsum_congr fun _ => by ring

lemma rowA_eq (w u) : rowA (x * (rt * rt)) .e w u = ∑' ρ, zp chiT w ρ * hor x vac ρ * zp (chi 0) ρ u := by
  simp [← rowA_hor, chi_vac]; /-> ⊢ rowA (x * (rt * rt)) Lab.e w u = half Lab.e * rowA (x * (rt * rt)) Lab.e w u -/ simp [half]

def stack (x : ℝ≥0∞) : ℕ → List Cell → List (List Cell) → ℝ≥0∞
  | 0, ρ, [] => if ρ.countP (· 0 ≠ none) = 1 then 1 else 0
  | k + 1, ρ, ρ' :: C => 2 * zp (link 0) ρ ρ' * hor x vac ρ' * stack x k ρ' C
  | _, _, _ => 0

lemma zp_count (ρ m) : ∑' w, zp (chi 0) ρ w * (if .c ∉ w ∧ (labels w).length = m then 1 else 0) =
    if ρ.countP (· 0 ≠ none) = m then rt ^ m else 0 := by
  induction ρ generalizing m with
  --> ⊢ (∑' (w : List Lab), zp (chi 0) [] w * …) = if List.countP (fun x => decide (x 0 ≠ none)) [] = m then rt ^ m else 0
  | nil => rw [tsum_list]; /-> ⊢ ((zp (chi 0) [] [] * if Lab.c ∉ [] ∧ (labels []).length = m then 1 else 0) + ∑' (a : Lab) (l : List Lab), zp (chi 0) [] (a :: l) * if Lab.c ∉ a :: l ∧ (labels (a :: l)).length = m then 1 else 0) = … -/ cases m <;> simp [zp, labels]
  | cons κ ρ ih =>
    --> κ : Cell
    --> ih : ∀ (m : ℕ), (∑' (w : List Lab), zp (chi 0) ρ w * if Lab.c ∉ w ∧ (labels w).length = m then 1 else 0) = if List.countP (fun x => decide (x 0 ≠ none)) ρ = m then rt ^ m else 0
    --> ⊢ (∑' (w : List Lab), zp (chi 0) (κ :: ρ) w * …) = if List.countP (fun x => decide (x 0 ≠ none)) (κ :: ρ) = m then rt ^ m else 0
    rw [tsum_list]
    --> ⊢ ((zp (chi 0) (κ :: ρ) [] * if Lab.c ∉ [] ∧ (labels []).length = m then 1 else 0) + ∑' (a : Lab) (l : List Lab), zp (chi 0) (κ :: ρ) (a :: l) * if Lab.c ∉ a :: l ∧ (labels (a :: l)).length = m then 1 else 0) = …
    simp only [zp, zero_mul, zero_add, mul_assoc, ENNReal.tsum_mul_left]
    --> ⊢ (∑' (a : Lab), chi 0 κ a * ∑' (i : List Lab), zp (chi 0) ρ i * if Lab.c ∉ a :: i ∧ (labels (a :: i)).length = m then 1 else 0) = …
    rcases h : κ 0 with _ | n
    --> h : κ 0 = none
    · rw [tsum_eq_single .e fun a => by cases a <;> simp [chi, h, Lab.lab]]
      --> ⊢ (chi 0 κ Lab.e * ∑' (i : List Lab), zp (chi 0) ρ i * if Lab.c ∉ Lab.e :: i ∧ (labels (Lab.e :: i)).length = m then 1 else 0) = …
      simpa [chi, h, Lab.lab, labels] using ih m
    --> n : ℤ;  h : κ 0 = some n
    · have h0 : κ ≠ vac := by rintro rfl; /-> h : vac 0 = some n  ⊢ False -/ cases h
      rw [tsum_eq_single (.b n) fun a => by cases a <;> simp +contextual [chi, h, Lab.lab, eq_comm]]
      --> ⊢ (chi 0 κ (Lab.b n) * ∑' (i : List Lab), zp (chi 0) ρ i * if Lab.c ∉ Lab.b n :: i ∧ (labels (Lab.b n :: i)).length = m then 1 else 0) = …
      cases m with
      --> ⊢ (chi 0 κ (Lab.b n) * ∑' (i : List Lab), zp (chi 0) ρ i * if Lab.c ∉ Lab.b n :: i ∧ (labels (Lab.b n :: i)).length = 0 then 1 else 0) = if … = 0 then rt ^ 0 else 0
      | zero => simp [h, Lab.lab, labels]
      --> ⊢ (chi 0 κ (Lab.b n) * ∑' (i : List Lab), zp (chi 0) ρ i * if Lab.c ∉ Lab.b n :: i ∧ (labels (Lab.b n :: i)).length = m + 1 then 1 else 0) = if … = m + 1 then rt ^ (m + 1) else 0
      | succ m => simpa [chi, h, h0, Lab.lab, labels, pow_succ'] using congrArg (rt * ·) (ih m)

lemma retA_stack (k ρ) : ∑' w, zp (chi 0) ρ w * retA (x * (rt * rt)) k w = rt * ∑' C, stack x k ρ C := by
  induction k generalizing ρ with
  --> ⊢ ∑' (w : List Lab), zp (chi 0) ρ w * retA (x * (rt * rt)) 0 w = rt * ∑' (C : List (List Cell)), stack x 0 ρ C
  | zero => simp only [retA, zp_count]; rw [tsum_list]; /-> ⊢ (if List.countP (fun x => decide (x 0 ≠ none)) ρ = 1 then rt ^ 1 else 0) = rt * (stack x 0 ρ [] + ∑' (a : List Cell) (l : List (List Cell)), stack x 0 ρ (a :: l)) -/ simp [stack]
  | succ k ih =>
    --> ih : ∀ (ρ : List Cell), ∑' (w : List Lab), zp (chi 0) ρ w * retA (x * (rt * rt)) k w = rt * ∑' (C : List (List Cell)), stack x k ρ C
    --> ⊢ ∑' (w : List Lab), zp (chi 0) ρ w * retA (x * (rt * rt)) (k + 1) w = rt * ∑' (C : List (List Cell)), stack x (k + 1) ρ C
    rw [tsum_list (stack x _ _)]
    --> ⊢ … = rt * (stack x (k + 1) ρ [] + ∑' (a : List Cell) (l : List (List Cell)), stack x (k + 1) ρ (a :: l))
    simp only [stack, zero_add, ENNReal.tsum_mul_left]
    --> ⊢ … = rt * ∑' (a : List Cell), 2 * zp (link 0) ρ a * hor x vac a * ∑' (i : List (List Cell)), stack x k a i
    rw [← ENNReal.tsum_mul_left]
    --> ⊢ … = ∑' (i : List Cell), rt * (2 * zp (link 0) ρ i * hor x vac i * ∑' (i_1 : List (List Cell)), stack x k i i_1)
    have e := zp_comp (f := chi 0) (g := chiT) (h := link 0) fun a c =>
      (tsum_congr fun _ => by simp only [chiT, zero_add]; ring).trans (chi_link ..)
    --> e : ∀ (l m : List Cell), ∑' (w : List Lab), zp (chi 0) l w * zp chiT w m = zp (link 0) l m
    simp only [mul_left_comm rt (_ * _), ← ih, retA, rowA_eq, ← e]
    --> ⊢ ∑' (w : List Lab), zp (chi 0) ρ w * (2 * ∑' (u : List Lab), (∑' (ρ : List Cell), zp chiT w ρ * hor x vac ρ * zp (chi 0) ρ u) * retA (x * (rt * rt)) k u) = ∑' (i : List Cell), (2 * ∑' (w : List Lab), zp (chi 0) ρ w * zp chiT w i) * hor x vac i * ∑' (w : List Lab), zp (chi 0) i w * retA (x * (rt * rt)) k w
    simp only [← ENNReal.tsum_mul_left, ← ENNReal.tsum_mul_right]
    --> ⊢ ∑' (w : List Lab) (i : List Lab) (i_1 : List Cell), zp (chi 0) ρ w * (2 * (zp chiT w i_1 * hor x vac i_1 * zp (chi 0) i_1 i * retA (x * (rt * rt)) k i)) = ∑' (i : List Cell) (i_1 : List Lab) (i_2 : List Lab), 2 * (zp (chi 0) ρ i_2 * zp chiT i_2 i) * hor x vac i * (zp (chi 0) i i_1 * retA (x * (rt * rt)) k i_1)
    rw [ENNReal.tsum_comm, ENNReal.tsum_comm (α := List Cell)]
    --> ⊢ ∑' (b : List Lab) (a : List Lab) (i : List Cell), zp (chi 0) ρ a * (2 * (zp chiT a i * hor x vac i * zp (chi 0) i b * retA (x * (rt * rt)) k b)) = ∑' (b : List Lab) (a : List Cell) (i : List Lab), 2 * (zp (chi 0) ρ i * zp chiT i a) * hor x vac a * (zp (chi 0) a b * retA (x * (rt * rt)) k b)
    exact tsum_congr fun r => ENNReal.tsum_comm.trans (tsum_congr₂ fun _ _ => by ring)

/-! From lists to functions on the lattice. -/

def wd (f : ℤ → α) (o : ℤ) : ℕ → List α
  | 0 => []
  | n + 1 => f o :: wd f (o + 1) n

def seg (o : ℤ) (n : ℕ) : Finset ℤ := Ico o (o + n)

lemma mem_seg {o n y} : y ∈ seg o n ↔ o ≤ y ∧ y < o + n := mem_Ico
lemma seg_zero (o) : seg o 0 = ∅ := by simp [seg]
lemma seg_succ (o n) : seg o (n + 1) = insert o (seg (o + 1) n) := by ext; simp [mem_seg]; /-> ⊢ o ≤ a✝ ∧ a✝ < o + (↑n + 1) ↔ a✝ = o ∨ o < a✝ ∧ a✝ < o + 1 + ↑n -/ omega
lemma notMem_seg (o n) : o ∉ seg (o + 1) n := by simp [mem_seg]

lemma wd_inj {f g : ℤ → α} {o n} : wd f o n = wd g o n ↔ ∀ y ∈ seg o n, f y = g y := by
  induction n generalizing o <;> simp [wd, seg_zero, seg_succ, *]

lemma wd_length (f : ℤ → α) (o n) : (wd f o n).length = n := by
  induction n generalizing o <;> simp [wd, *]

lemma wd_surj [Nonempty β] (g : β → α) (l : List α) (h : ∀ a ∈ l, ∃ b, g b = a) (o) :
    ∃ f : ℤ → β, wd (fun y => g (f y)) o l.length = l := by
  induction l generalizing o with
  --> h : ∀ a ∈ [], ∃ b, g b = a  ⊢ ∃ f, wd (fun y => g (f y)) o [].length = []
  | nil => simp [wd]
  | cons a l ih =>
    --> a : α;  ih : (∀ a ∈ l, ∃ b, g b = a) → ∀ (o : ℤ), ∃ f, wd (fun y => g (f y)) o l.length = l
    --> h : ∀ a_1 ∈ a :: l, ∃ b, g b = a_1  ⊢ ∃ f, wd (fun y => g (f y)) o (a :: l).length = a :: l
    obtain ⟨⟨b, rfl⟩, h'⟩ := List.forall_mem_cons.1 h
    --> h' : ∀ x ∈ l, ∃ b, g b = x;  b : β;  h : ∀ a ∈ g b :: l, ∃ b, g b = a
    --> ⊢ ∃ f, wd (fun y => g (f y)) o (g b :: l).length = g b :: l
    obtain ⟨f, e⟩ := ih h' (o + 1)
    --> f : ℤ → β;  e : wd (fun y => g (f y)) (o + 1) l.length = l
    refine ⟨Function.update f o b, congrArg₂ List.cons (by simp) (.trans (wd_inj.2 fun y hy => ?_) e)⟩
    --> y : ℤ;  hy : y ∈ seg (o + 1) l.length  ⊢ g (Function.update f o b y) = g (f y)
    rw [Function.update_of_ne (ne_of_mem_of_not_mem hy (notMem_seg _ _))]

lemma wd_countP (p : α → Bool) (f o n) : (wd f o n).countP p = #{y ∈ seg o n | p (f y)} := by
  rw [card_filter]
  --> ⊢ List.countP p (wd f o n) = ∑ i ∈ seg o n, if p (f i) = true then 1 else 0
  induction n generalizing o with
  --> ⊢ List.countP p (wd f o 0) = ∑ i ∈ seg o 0, if p (f i) = true then 1 else 0
  | zero => simp [wd, seg_zero]
  --> ih : ∀ (o : ℤ), List.countP p (wd f o n) = ∑ i ∈ seg o n, if p (f i) = true then 1 else 0
  --> ⊢ List.countP p (wd f o (n + 1)) = ∑ i ∈ seg o (n + 1), if p (f i) = true then 1 else 0
  | succ n ih => rw [wd, List.countP_cons, ih, seg_succ, sum_insert (notMem_seg _ _), add_comm]

lemma zp_wd (F : α → β → ℝ≥0∞) (f g o n) : zp F (wd f o n) (wd g o n) = ∏ y ∈ seg o n, F (f y) (g y) := by
  induction n generalizing o <;> simp [wd, zp, seg_zero, seg_succ, notMem_seg, *]

lemma hor_wd (f : ℤ → Cell) (o n) : hor x (f (o - 1)) (wd f o n) =
    (∏ y ∈ seg o n, link 1 (f (y - 1)) (f y) * sw x (f y)) * hor x (f (o + n - 1)) [] := by
  induction n generalizing o with
  --> ⊢ hor x (f (o - 1)) (wd f o 0) = (∏ y ∈ seg o 0, …) * hor x (f (o + ↑0 - 1)) []
  | zero => simp [wd, seg_zero]
  | succ n ih =>
    --> ih : ∀ (o : ℤ), hor x (f (o - 1)) (wd f o n) = (∏ y ∈ seg o n, link 1 (f (y - 1)) (f y) * sw x (f y)) * hor x (f (o + ↑n - 1)) []
    --> ⊢ hor x (f (o - 1)) (wd f o (n + 1)) = (∏ y ∈ seg o (n + 1), …) * hor x (f (o + ↑(n + 1) - 1)) []
    have := ih (o + 1)
    --> this : hor x (f (o + 1 - 1)) (wd f (o + 1) n) = (∏ y ∈ seg (o + 1) n, link 1 (f (y - 1)) (f y) * sw x (f y)) * hor x (f (o + 1 + ↑n - 1)) []
    rw [add_sub_cancel_right] at this
    --> this : hor x (f o) (wd f (o + 1) n) = …
    rw [wd, hor.eq_2, this, seg_succ, prod_insert (notMem_seg _ _), ← mul_assoc]
    --> ⊢ (link 1 (f (o - 1)) (f o) * sw x (f o) * ∏ y ∈ seg (o + 1) n, …) * hor x (f (o + 1 + ↑n - 1)) [] = (link 1 (f (o - 1)) (f o) * sw x (f o) * ∏ x_1 ∈ seg (o + 1) n, link 1 (f (x_1 - 1)) (f x_1) * sw x (f x_1)) * hor x (f (o + ↑(n + 1) - 1)) []
    congr 3; /-> ⊢ o + 1 + ↑n - 1 = o + ↑(n + 1) - 1 -/ omega

lemma stack_wd (f : ℤ → List Cell) (o n) : stack x n (f (o - 1)) (wd f o n) =
    (∏ y ∈ seg o n, 2 * zp (link 0) (f (y - 1)) (f y) * hor x vac (f y)) * stack x 0 (f (o + n - 1)) [] := by
  induction n generalizing o with
  --> ⊢ stack x 0 (f (o - 1)) (wd f o 0) = (∏ y ∈ seg o 0, …) * stack x 0 (f (o + ↑0 - 1)) []
  | zero => simp [wd, seg_zero]
  | succ n ih =>
    --> ih : ∀ (o : ℤ), stack x n (f (o - 1)) (wd f o n) = (∏ y ∈ seg o n, 2 * zp (link 0) (f (y - 1)) (f y) * hor x vac (f y)) * stack x 0 (f (o + ↑n - 1)) []
    --> ⊢ stack x (n + 1) (f (o - 1)) (wd f o (n + 1)) = (∏ y ∈ seg o (n + 1), …) * stack x 0 (f (o + ↑(n + 1) - 1)) []
    have := ih (o + 1)
    --> this : stack x n (f (o + 1 - 1)) (wd f (o + 1) n) = (∏ y ∈ seg (o + 1) n, 2 * zp (link 0) (f (y - 1)) (f y) * hor x vac (f y)) * stack x 0 (f (o + 1 + ↑n - 1)) []
    rw [add_sub_cancel_right] at this
    --> this : stack x n (f o) (wd f (o + 1) n) = …
    rw [wd, stack.eq_2, this, seg_succ, prod_insert (notMem_seg _ _), ← mul_assoc]
    --> ⊢ (2 * zp (link 0) (f (o - 1)) (f o) * hor x vac (f o) * ∏ y ∈ seg (o + 1) n, …) * stack x 0 (f (o + 1 + ↑n - 1)) [] = (2 * zp (link 0) (f (o - 1)) (f o) * hor x vac (f o) * ∏ x_1 ∈ seg (o + 1) n, 2 * zp (link 0) (f (x_1 - 1)) (f x_1) * hor x vac (f x_1)) * stack x 0 (f (o + ↑(n + 1) - 1)) []
    congr 3; omega

lemma zp_length {f : α → β → ℝ≥0∞} : ∀ {l m}, zp f l m ≠ 0 → m.length = l.length
  | [], [], _ => rfl
  | [], _ :: _, h | _ :: _, [], h => (h rfl).elim
  | _ :: _, _ :: _, h => congrArg (· + 1) (zp_length (right_ne_zero_of_mul h))

lemma stack_length : ∀ {k C ρ}, stack x k ρ C ≠ 0 → C.length = k ∧ ∀ r ∈ C, r.length = ρ.length
  | 0, [], _, _ => ⟨rfl, nofun⟩
  | 0, _ :: _, _, h | _ + 1, [], _, h => (h rfl).elim
  | k + 1, r :: C, _, h => by
    --> ⊢ (r :: C).length = k + 1 ∧ ∀ r_1 ∈ r :: C, r_1.length = x✝.length
    rw [stack] at h
    --> h : 2 * zp (link 0) x✝ r * hor x vac r * stack x k r C ≠ 0
    have h1 := stack_length (right_ne_zero_of_mul h)
    --> h1 : C.length = k ∧ ∀ r_1 ∈ C, r_1.length = r.length
    have h2 := zp_length (right_ne_zero_of_mul (left_ne_zero_of_mul (left_ne_zero_of_mul h)))
    --> h2 : r.length = x✝.length
    simpa [h2] using h1

def rect (k n : ℕ) : Finset Site := seg 0 k ×ˢ seg (-n) (2 * n + 1)

lemma mem_rect {k n v} : v ∈ rect k n ↔ 0 ≤ v.1 ∧ v.1 < k ∧ -n ≤ v.2 ∧ v.2 ≤ n := by
  simp [rect, mem_seg]; /-> ⊢ (0 ≤ v.1 ∧ v.1 < ↑k) ∧ -↑n ≤ v.2 ∧ ↑n + v.2 ≤ 2 * ↑n ↔ 0 ≤ v.1 ∧ v.1 < ↑k ∧ -↑n ≤ v.2 ∧ v.2 ≤ ↑n -/ omega

/-- The boundary condition: a bond that enters the origin. -/
def conf0 (v : Site) : Cell := fun d => if v = (-1, 0) ∧ d = 0 then some 0 else none

lemma conf0_vac {v} : conf0 v = vac ↔ v ≠ (-1, 0) := by simp [funext_iff, conf0, vac, @forall_comm _ (v = _)]

structure Good (k n : ℕ) (σ : Site → Cell) : Prop where
  out : ∀ v ∉ rect k n, σ v = conf0 v
  ok : ∀ v ∈ rect k n, OK (σ v)
  glue : ∀ (v : Site) d, v.1 < k → (v + step d).1 < k → σ (v + step d) (d + 2) = σ v d
  exit : ∃! y, σ (k - 1, y) 0 ≠ none

def Local (k n : ℕ) (σ : Site → Cell) : Prop :=
  (∀ i ∈ seg 0 k, (∀ y ∈ seg (-n) (2 * n + 1), σ (i - 1, y) 0 = σ (i, y) 2) ∧
    (∀ y ∈ seg (-n) (2 * n + 1), σ (i, y - 1) 1 = σ (i, y) 3 ∧ OK (σ (i, y))) ∧ σ (i, n) 1 = none) ∧
  #{y ∈ seg (-n) (2 * n + 1) | σ (k - 1, y) 0 ≠ none} = 1

lemma good_iff {k n σ} (ho : ∀ v ∉ rect k n, σ v = conf0 v) : Local k n σ ↔ Good k n σ := by
  have ho' (i y : ℤ) (d) : σ (i, y) d = none ∨ (0 ≤ i ∧ i < k ∧ -n ≤ y ∧ y ≤ n) ∨ i = -1 ∧ y = 0 ∧ d = 0 := by
    by_cases h : (i, y) ∈ rect k n
    --> h : (i, y) ∈ rect k n
    · exact .inr (.inl (mem_rect.1 h))
    --> h : (i, y) ∉ rect k n
    · simp only [ho _ h, conf0]; /-> ⊢ (if (i, y) = (-1, 0) ∧ d = 0 then some 0 else none) = none ∨ … -/ grind
  have he : #{y ∈ seg (-n) (2 * n + 1) | σ (k - 1, y) 0 ≠ none} = 1 ↔ ∃! y, σ (k - 1, y) 0 ≠ none := by
    rw [card_eq_one_iff_existsUnique]
    --> ⊢ (∃! a, a ∈ {y ∈ seg (-↑n) (2 * n + 1) | σ (↑k - 1, y) 0 ≠ none}) ↔ ∃! y, σ (↑k - 1, y) 0 ≠ none
    refine existsUnique_congr fun y => ?_
    --> y : ℤ  ⊢ y ∈ {y ∈ seg (-↑n) (2 * n + 1) | σ (↑k - 1, y) 0 ≠ none} ↔ σ (↑k - 1, y) 0 ≠ none
    have := ho' (k - 1) y 0
    --> this : σ (↑k - 1, y) 0 = none ∨ 0 ≤ ↑k - 1 ∧ ↑k - 1 < ↑k ∧ -↑n ≤ y ∧ y ≤ ↑n ∨ ↑k - 1 = -1 ∧ y = 0 ∧ 0 = 0
    simp only [mem_filter, mem_seg]; /-> ⊢ (-↑n ≤ y ∧ y < -↑n + ↑(2 * n + 1)) ∧ σ (↑k - 1, y) 0 ≠ none ↔ σ (↑k - 1, y) 0 ≠ none -/ grind
  rw [Local, he]
  --> ⊢ ((∀ i ∈ seg 0 k, (∀ y ∈ seg (-↑n) (2 * n + 1), σ (i - 1, y) 0 = σ (i, y) 2) ∧ (∀ y ∈ seg (-↑n) (2 * n + 1), σ (i, y - 1) 1 = σ (i, y) 3 ∧ OK (σ (i, y))) ∧ σ (i, ↑n) 1 = none) ∧ ∃! y, σ (↑k - 1, y) 0 ≠ none) ↔ Good k n σ
  simp only [mem_seg]
  --> ⊢ ((∀ (i : ℤ), 0 ≤ i ∧ i < 0 + ↑k → (∀ (y : ℤ), -↑n ≤ y ∧ y < -↑n + ↑(2 * n + 1) → σ (i - 1, y) 0 = σ (i, y) 2) ∧ (∀ (y : ℤ), -↑n ≤ y ∧ y < -↑n + ↑(2 * n + 1) → …) ∧ σ (i, ↑n) 1 = none) ∧ ∃! y, σ (↑k - 1, y) 0 ≠ none) ↔ Good k n σ
  refine ⟨fun ⟨h, e⟩ => ⟨ho, fun v hv => ?_, ?_, e⟩, fun h => ⟨fun i hi => ⟨fun y hy => ?_, fun y hy => ⟨?_, ?_⟩, ?_⟩, h.exit⟩⟩
  --> x✝ : (∀ (i : ℤ), 0 ≤ i ∧ i < 0 + ↑k → (∀ (y : ℤ), -↑n ≤ y ∧ y < -↑n + ↑(2 * n + 1) → σ (i - 1, y) 0 = σ (i, y) 2) ∧ (∀ (y : ℤ), -↑n ≤ y ∧ y < -↑n + ↑(2 * n + 1) → σ (i, y - 1) 1 = σ (i, y) 3 ∧ OK (σ (i, y))) ∧ σ (i, ↑n) 1 = none) ∧ ∃! y, σ (↑k - 1, y) 0 ≠ none
  --> h : ∀ (i : ℤ), 0 ≤ i ∧ i < 0 + ↑k → (∀ (y : ℤ), -↑n ≤ y ∧ y < -↑n + ↑(2 * n + 1) → σ (i - 1, y) 0 = σ (i, y) 2) ∧ (∀ (y : ℤ), -↑n ≤ y ∧ y < -↑n + ↑(2 * n + 1) → σ (i, y - 1) 1 = σ (i, y) 3 ∧ OK (σ (i, y))) ∧ σ (i, ↑n) 1 = none
  --> e : ∃! y, σ (↑k - 1, y) 0 ≠ none;  v : Site;  hv : v ∈ rect k n  ⊢ OK (σ v)
  · rw [mem_rect] at hv
    --> hv : 0 ≤ v.1 ∧ v.1 < ↑k ∧ -↑n ≤ v.2 ∧ v.2 ≤ ↑n
    exact ((h v.1 (by omega)).2.1 v.2 (by omega)).2
  --> x✝ : (∀ (i : ℤ), 0 ≤ i ∧ i < 0 + ↑k → (∀ (y : ℤ), -↑n ≤ y ∧ y < -↑n + ↑(2 * n + 1) → σ (i - 1, y) 0 = σ (i, y) 2) ∧ (∀ (y : ℤ), -↑n ≤ y ∧ y < -↑n + ↑(2 * n + 1) → σ (i, y - 1) 1 = σ (i, y) 3 ∧ OK (σ (i, y))) ∧ σ (i, ↑n) 1 = none) ∧ ∃! y, σ (↑k - 1, y) 0 ≠ none
  --> h : ∀ (i : ℤ), 0 ≤ i ∧ i < 0 + ↑k → (∀ (y : ℤ), -↑n ≤ y ∧ y < -↑n + ↑(2 * n + 1) → σ (i - 1, y) 0 = σ (i, y) 2) ∧ (∀ (y : ℤ), -↑n ≤ y ∧ y < -↑n + ↑(2 * n + 1) → σ (i, y - 1) 1 = σ (i, y) 3 ∧ OK (σ (i, y))) ∧ σ (i, ↑n) 1 = none
  --> e : ∃! y, σ (↑k - 1, y) 0 ≠ none
  --> ⊢ ∀ (v : Site) (d : Fin 4), v.1 < ↑k → (v + step d).1 < ↑k → σ (v + step d) (d + 2) = σ v d
  · have h1 (i y : ℤ) (hi : i < k) : σ (i - 1, y) 0 = σ (i, y) 2 := by
      have a := ho' (i - 1) y 0; have b := ho' i y 2; have c := fun g => (h i g).1 y
      --> a : σ (i - 1, y) 0 = none ∨ 0 ≤ i - 1 ∧ i - 1 < ↑k ∧ -↑n ≤ y ∧ y ≤ ↑n ∨ i - 1 = -1 ∧ y = 0 ∧ 0 = 0
      --> b : σ (i, y) 2 = none ∨ 0 ≤ i ∧ i < ↑k ∧ -↑n ≤ y ∧ y ≤ ↑n ∨ i = -1 ∧ y = 0 ∧ 2 = 0
      --> c : 0 ≤ i ∧ i < 0 + ↑k → -↑n ≤ y ∧ y < -↑n + ↑(2 * n + 1) → σ (i - 1, y) 0 = σ (i, y) 2
      clear * - a b c hi; grind
    have h2 (i y : ℤ) : σ (i, y - 1) 1 = σ (i, y) 3 := by
      have a := ho' i (y - 1) 1; have b := ho' i y 3; have c := fun g g' => ((h i g).2.1 y g').1
      --> a : σ (i, y - 1) 1 = none ∨ 0 ≤ i ∧ i < ↑k ∧ -↑n ≤ y - 1 ∧ y - 1 ≤ ↑n ∨ i = -1 ∧ y - 1 = 0 ∧ 1 = 0
      --> b : σ (i, y) 3 = none ∨ 0 ≤ i ∧ i < ↑k ∧ -↑n ≤ y ∧ y ≤ ↑n ∨ i = -1 ∧ y = 0 ∧ 3 = 0
      --> c : 0 ≤ i ∧ i < 0 + ↑k → -↑n ≤ y ∧ y < -↑n + ↑(2 * n + 1) → σ (i, y - 1) 1 = σ (i, y) 3
      have d := fun g => (h i g).2.2
      --> d : 0 ≤ i ∧ i < 0 + ↑k → σ (i, ↑n) 1 = none
      clear * - a b c d; by_cases y - 1 = n <;> grind
    rintro ⟨i, y⟩ d a b
    --> i y : ℤ;  d : Fin 4;  a : (i, y).1 < ↑k;  b : ((i, y) + step d).1 < ↑k
    --> ⊢ σ ((i, y) + step d) (d + 2) = σ (i, y) d
    rcases dir_cases d with rfl | rfl | rfl | rfl
    --> b : ((i, y) + step 0).1 < ↑k  ⊢ σ ((i, y) + step 0) (0 + 2) = σ (i, y) 0
    · simpa [step0] using (h1 (i + 1) y b).symm
    --> b : ((i, y) + step 1).1 < ↑k  ⊢ σ ((i, y) + step 1) (1 + 2) = σ (i, y) 1
    · simpa [step1] using (h2 i (y + 1)).symm
    --> b : ((i, y) + step 2).1 < ↑k  ⊢ σ ((i, y) + step 2) (2 + 2) = σ (i, y) 2
    · simpa [step2, sub_eq_add_neg] using h1 i y a
    --> b : ((i, y) + step 3).1 < ↑k  ⊢ σ ((i, y) + step 3) (3 + 2) = σ (i, y) 3
    · simpa [step3, sub_eq_add_neg] using h2 i y
  --> h : Good k n σ;  i : ℤ;  hi : 0 ≤ i ∧ i < 0 + ↑k;  y : ℤ;  hy : -↑n ≤ y ∧ y < -↑n + ↑(2 * n + 1)
  --> ⊢ σ (i - 1, y) 0 = σ (i, y) 2
  · simpa [step2, sub_eq_add_neg] using h.glue (i, y) 2 (by omega) (by simp [step2]; /-> ⊢ i ≤ ↑k -/ omega)
  --> h : Good k n σ;  i : ℤ;  hi : 0 ≤ i ∧ i < 0 + ↑k;  y : ℤ;  hy : -↑n ≤ y ∧ y < -↑n + ↑(2 * n + 1)
  --> ⊢ σ (i, y - 1) 1 = σ (i, y) 3
  · simpa [step3, sub_eq_add_neg] using h.glue (i, y) 3 (by omega) (by simp [step3]; /-> ⊢ i < ↑k -/ omega)
  --> h : Good k n σ;  i : ℤ;  hi : 0 ≤ i ∧ i < 0 + ↑k;  y : ℤ;  hy : -↑n ≤ y ∧ y < -↑n + ↑(2 * n + 1)
  --> ⊢ OK (σ (i, y))
  · exact h.ok _ (mem_rect.2 (by omega))
  --> h : Good k n σ;  i : ℤ;  hi : 0 ≤ i ∧ i < 0 + ↑k  ⊢ σ (i, ↑n) 1 = none
  · rw [← h.glue (i, n) 1 (by omega) (by simp [step1]; omega), ho _ (by simp [mem_rect, step1])]
    --> ⊢ conf0 ((i, ↑n) + step 1) (1 + 2) = none
    simp [conf0]

def siteW (x : ℝ≥0∞) (k n : ℕ) (σ : Site → Cell) : ℝ≥0∞ :=
  2 ^ k * ∏ v ∈ rect k n, near (σ (v + step 2)) (σ v) * (near (σ (v + step 3)) (σ v) * if σ v = vac then 1 else x)

def rowOf (n : ℕ) (σ : Site → Cell) (i : ℤ) : List Cell := wd (fun y => σ (i, y)) (-n) (2 * n + 1)

open Classical in
lemma stack_good {k n σ} (ho : ∀ v ∉ rect k n, σ v = conf0 v) :
    stack x k (rowOf n conf0 (-1)) (wd (rowOf n σ) 0 k) = if Good k n σ then siteW x k n σ else 0 := by
  rw [show rowOf n conf0 (-1) = rowOf n σ (0 - 1) from wd_inj.2 fun y _ => (ho _ (by simp [mem_rect])).symm,
    stack_wd]
  --> ⊢ (∏ y ∈ seg 0 k, 2 * zp (link 0) (rowOf n σ (y - 1)) (rowOf n σ y) * hor x vac (rowOf n σ y)) * stack x 0 (rowOf n σ (0 + ↑k - 1)) [] = …
  have h (i) := hor_wd (x := x) (fun y => σ (i, y)) (-n) (2 * n + 1)
  --> h : ∀ (i : ℤ), hor x (σ (i, -↑n - 1)) (wd (fun y => σ (i, y)) (-↑n) (2 * n + 1)) = (∏ y ∈ seg (-↑n) (2 * n + 1), link 1 (σ (i, y - 1)) (σ (i, y)) * sw x (σ (i, y))) * hor x (σ (i, -↑n + ↑(2 * n + 1) - 1)) []
  have e (i) : σ (i, -n - 1) = vac := (ho _ (by simp [mem_rect])).trans (conf0_vac.2 (by simp; /-> i : ℤ  ⊢ i = -1 → ¬-↑n - 1 = 0 -/ omega))
  simp only [e, show (-n + (2 * n + 1 : ℕ) - 1 : ℤ) = n by omega, hor] at h
  --> h : ∀ (i : ℤ), hor x vac … = … * if σ (i, ↑n) 1 = none then 1 else 0
  simp only [rowOf, h, zp_wd, stack, wd_countP, link, sw, ite_zero_mul_ite_zero, prod_ite_zero,
    mul_ite_zero _ (2 : ℝ≥0∞), mul_one, zero_add, decide_eq_true_eq]
  refine if_congr (good_iff ho) ?_ rfl
  --> ⊢ (∏ i ∈ seg 0 k, (2 * ∏ i_1 ∈ seg (-↑n) (2 * n + 1), near (σ (i - 1, i_1)) (σ (i, i_1))) * ∏ i_1 ∈ seg (-↑n) (2 * n + 1), near (σ (i, i_1 - 1)) (σ (i, i_1)) * if σ (i, i_1) = vac then 1 else x) = siteW x k n σ
  simp only [siteW, rect, prod_product, prod_mul_distrib, step2, step3, Prod.mk_add_mk, add_zero, mul_assoc]
  congr 1
  --> ⊢ ∏ x ∈ seg 0 k, 2 = 2 ^ k
  simp [seg]

lemma zp_conf0 (i j : ℕ) (w) : zp (chi 0) (wd (fun y => conf0 (-1, y)) (-i) (j + i + 1)) w =
    if w = List.replicate i Lab.e ++ Lab.b 0 :: .replicate j .e then rt else 0 := by
  have e (y : ℤ) (h : y ≠ 0) : conf0 (-1, y) = vac := conf0_vac.2 (by simpa)
  have h (o : ℤ) (ho : 0 < o) (w) :
      zp (chi 0) (wd (fun y => conf0 (-1, y)) o j) w = if w = .replicate j .e then 1 else 0 := by
    induction j generalizing o w with
    --> ⊢ zp (chi 0) (wd (fun y => conf0 (-1, y)) o 0) w = if w = List.replicate 0 Lab.e then 1 else 0
    | zero => cases w <;> rfl
    --> ih : ∀ (o : ℤ), 0 < o → ∀ (w : List Lab), zp (chi 0) (wd (fun y => conf0 (-1, y)) o j) w = if w = List.replicate j Lab.e then 1 else 0
    --> ⊢ zp (chi 0) (wd (fun y => conf0 (-1, y)) o (j + 1)) w = if w = List.replicate (j + 1) Lab.e then 1 else 0
    | succ j ih => cases w <;> simp [wd, zp, List.replicate, ih (o + 1) (by omega), e o ho.ne', chi_vac, ← ite_and, and_comm]
  induction i generalizing w with
  --> ⊢ zp (chi 0) (wd (fun y => conf0 (-1, y)) (-↑0) (j + 0 + 1)) w = if w = List.replicate 0 Lab.e ++ Lab.b 0 :: List.replicate j Lab.e then rt else 0
  | zero => rcases w with _ | ⟨_ | _ | _, w⟩ <;> simp [wd, zp, h, chi, conf0, conf0_vac, Lab.lab, ← ite_and, and_comm, @eq_comm ℤ 0]
  | succ i ih =>
    --> ih : ∀ (w : List Lab), zp (chi 0) (wd (fun y => conf0 (-1, y)) (-↑i) (j + i + 1)) w = if w = List.replicate i Lab.e ++ Lab.b 0 :: List.replicate j Lab.e then rt else 0
    --> ⊢ zp (chi 0) (wd (fun y => conf0 (-1, y)) (-↑(i + 1)) (j + (i + 1) + 1)) w = if w = List.replicate (i + 1) Lab.e ++ Lab.b 0 :: List.replicate j Lab.e then rt else 0
    rw [wd, e _ (by omega), show (-(i + 1 : ℕ) + 1 : ℤ) = -i by omega, ← add_assoc]
    --> ⊢ zp (chi 0) (vac :: wd (fun y => conf0 (-1, y)) (-↑i) (j + i + 1)) w = …
    cases w <;> simp [zp, List.replicate, ih, chi_vac, ← ite_and, and_comm]

open Classical in
theorem retA_good (k n) : retA (x * (rt * rt)) k (List.replicate n Lab.e ++ Lab.b 0 :: .replicate n .e) =
    ∑' σ, if Good k n σ then siteW x k n σ else 0 := by
  trans ∑' C, stack x k (rowOf n conf0 (-1)) C
  --> ⊢ … = ∑' (C : List (List Cell)), stack x k (rowOf n conf0 (-1)) C
  · rw [← ENNReal.mul_right_inj (a := rt) (by simp [rt]) (by simp [rt]), ← retA_stack]
    --> ⊢ rt * … = ∑' (w : List Lab), zp (chi 0) (rowOf n conf0 (-1)) w * retA (x * (rt * rt)) k w
    simp [rowOf, two_mul, zp_conf0]
  --> ⊢ ∑' (C : List (List Cell)), stack x k (rowOf n conf0 (-1)) C = …
  have ho {σ} (h : (if Good k n σ then siteW x k n σ else 0) ≠ 0) := (ite_ne_right_iff.1 h).1.out
  --> ho : ∀ {σ : Site → Cell}, (if Good k n σ then siteW x k n σ else 0) ≠ 0 → ∀ v ∉ rect k n, σ v = conf0 v
  refine tsum_eq_tsum_of_ne_zero_bij (fun σ => wd (rowOf n σ) 0 k) (fun σ τ e => ?_) (fun C h => ?_)
    fun σ => stack_good (ho σ.2)
  --> σ τ : ↑(Function.support fun σ => if Good k n σ then siteW x k n σ else 0)
  --> e : (fun σ => wd (rowOf n ↑σ) 0 k) σ = (fun σ => wd (rowOf n ↑σ) 0 k) τ  ⊢ σ = τ
  · refine Subtype.ext (funext fun v => ?_)
    --> v : Site  ⊢ ↑σ v = ↑τ v
    by_cases h : v ∈ rect k n
    --> h : v ∈ rect k n
    · exact wd_inj.1 (wd_inj.1 e _ (mem_product.1 h).1) _ (mem_product.1 h).2
    --> h : v ∉ rect k n
    · rw [ho σ.2 v h, ho τ.2 v h]
  --> C : List (List Cell);  h : C ∈ Function.support (stack x k (rowOf n conf0 (-1)))
  --> ⊢ C ∈ Set.range fun σ => wd (rowOf n ↑σ) 0 k
  · obtain ⟨h1, h2⟩ := stack_length h
    --> h1 : C.length = k;  h2 : ∀ r ∈ C, r.length = (rowOf n conf0 (-1)).length
    obtain ⟨f, e⟩ := wd_surj (wd · (-n) (2 * n + 1)) C
      (fun r hr => by simpa [h2 r hr, rowOf, wd_length] using wd_surj id r (by simp) (-n)) 0
    --> f : ℤ → ℤ → Cell;  e : wd (fun y => wd (f y) (-↑n) (2 * n + 1)) 0 C.length = C
    let σ (v : Site) := if v ∈ rect k n then f v.1 v.2 else conf0 v
    rw [h1] at e
    --> e : wd (fun y => wd (f y) (-↑n) (2 * n + 1)) 0 k = C
    replace e : wd (rowOf n σ) 0 k = C :=
      .trans (wd_inj.2 fun i hi => wd_inj.2 fun y hy => if_pos (mk_mem_product hi hy)) e
    exact ⟨⟨σ, (stack_good (σ := σ) fun v hv => if_neg hv).symm.trans_ne (by rwa [e])⟩, e⟩

end
end Poly.Walk
end

section -- Walk.Conf
/-! The allowed configurations of the site model correspond to the bridges. -/

namespace Poly.Walk
open Problem Finset

def turn (e d : Fin 4) : ℤ :=
  if e = 2 ∧ d = 1 ∨ e = 0 ∧ d = 3 then 1 else if e = 1 ∧ d = 2 ∨ e = 3 ∧ d = 0 then -1 else 0

def mkCell (e d : Fin 4) (a : ℤ) : Cell :=
  fun x => if x = d then some (a + turn e d) else if x = e then some a else none

variable {k n : ℕ} {σ τ : Site → Cell} {l m : Wk} {v : Site} {d e : Fin 4} {a : ℤ} {κ : Cell}

lemma twoK_mk (h : d ≠ e) : twoK (mkCell e d a) := by
  have z := Int.add_zero a
  --> z : a + 0 = a
  rcases dir_cases e with rfl | rfl | rfl | rfl <;> rcases dir_cases d with rfl | rfl | rfl | rfl <;>
    first | apply decide_eq_true | exact (h rfl).elim
  --> h : 1 ≠ 0  ⊢ a + turn 0 1 = a
  all_goals first | exact z | exact z.symm | exact rfl | exact (Int.neg_add_cancel_right a 1).symm

lemma OK.eq_mk (h : OK κ) (he : κ e = some a) : ∃ d, d ≠ e ∧ κ = mkCell e d a := by
  obtain rfl | h := h
  --> he : vac e = some a  ⊢ ∃ d, d ≠ e ∧ vac = mkCell e d a
  · cases he
  --> h : twoK κ = true
  obtain ⟨i, j, x, y, ne, rfl, rfl⟩ : ∃ (i j : Fin 4) (x y : ℤ), j ≠ i ∧ x + turn i j = y ∧
      κ = fun d => if d = j then some y else if d = i then some x else none := by
    obtain ⟨x, h | h | h | h | h | h⟩ := two_cases h
    --> x : ℤ;  h : κ 2 = some x ∧ κ 1 = some (x + 1) ∧ κ 3 = none ∧ κ 0 = none
    exacts [⟨2, 1, x, _, by decide, rfl, cell_ext h⟩, ⟨0, 3, x, _, by decide, rfl, cell_ext h⟩,
      ⟨2, 3, x, x, by decide, x.add_zero, cell_ext h⟩, ⟨2, 0, x, x, by decide, x.add_zero, cell_ext h⟩,
      ⟨1, 3, x, x, by decide, x.add_zero, cell_ext h⟩, ⟨1, 0, x, x, by decide, x.add_zero, cell_ext h⟩]
  --> ⊢ ∃ d, d ≠ e ∧ (fun d => if d = j then some (x + turn i j) else if d = i then some x else none) = mkCell e d a
  obtain ⟨rfl, ⟨⟩⟩ | ⟨-, he⟩ := ite_eq_iff.1 he
  --> ne : e ≠ i
  --> h : (twoK fun d => if d = e then some (x + turn i e) else if d = i then some x else none) = true
  --> he : (fun d => if d = e then some (x + turn i e) else if d = i then some x else none) e = some (x + turn i e)
  --> ⊢ ∃ d, d ≠ e ∧ (fun d => if d = e then some (x + turn i e) else if d = i then some x else none) = mkCell e d (x + turn i e)
  · refine ⟨i, ne.symm, funext fun d => ?_⟩
    --> d : Fin 4
    --> ⊢ (if d = e then some (x + turn i e) else if d = i then some x else none) = mkCell e i (x + turn i e) d
    rw [mkCell, Int.add_assoc, (by decide : ∀ i e, turn i e + turn e i = 0), Int.add_zero]
    --> ⊢ … = if d = i then some x else if d = e then some (x + turn i e) else none
    exact ite_ite_comm _ _ _ _ fun (h : d = e) => h ▸ ne
  --> he : (if e = i then some x else none) = some a
  · obtain ⟨rfl, ⟨⟩⟩ := Option.ite_none_right_eq_some.1 he
    --> ne : j ≠ e
    --> he✝ : (fun d => if d = j then some (a + turn e j) else if d = e then some a else none) e = some a
    --> h : (twoK fun d => if d = j then some (a + turn e j) else if d = e then some a else none) = true
    --> he : (if e = e then some a else none) = some a
    --> ⊢ ∃ d, d ≠ e ∧ (fun d => if d = j then some (a + turn e j) else if d = e then some a else none) = mkCell e d a
    exact ⟨j, ne, rfl⟩

lemma ne_vac (h : κ e ≠ none) : κ ≠ vac := by rintro rfl; /-> h : vac e ≠ none  ⊢ False -/ exact h rfl

theorem no_loop (out : ∀ v ∉ rect k n, σ v = vac) (ok : ∀ v, OK (σ v))
    (glue : ∀ v d, σ (v + step d) (d + 2) = σ v d) (v) : σ v = vac := by
  have g0 (i y) : σ (i + 1, y) 2 = σ (i, y) 0 := by simpa [step0] using glue (i, y) 0
  have g1 (i y) : σ (i, y + 1) 3 = σ (i, y) 1 := by simpa [step1] using glue (i, y) 1
  let cut (i d o m) := (wd (fun y => σ (i, y) d) o m).flatMap Option.toList
  have row (i o : ℤ) (m : ℕ) (h : n < o + m) : Rw ((σ (i, o) 3).toList ++ cut i 0 o m) (cut i 2 o m) := by
    induction m generalizing o with
    --> h : ↑n < o + ↑0  ⊢ Rw ((σ (i, o) 3).toList ++ cut i 0 o 0) (cut i 2 o 0)
    | zero => rw [out _ (by simp [mem_rect]; omega)]; /-> ⊢ Rw ((vac 3).toList ++ cut i 0 o 0) (cut i 2 o 0) -/ exact .refl
    | succ m ih =>
      --> ih : ∀ (o : ℤ), ↑n < o + ↑m → Rw ((σ (i, o) 3).toList ++ cut i 0 o m) (cut i 2 o m)
      --> h : ↑n < o + ↑(m + 1)  ⊢ Rw ((σ (i, o) 3).toList ++ cut i 0 o (m + 1)) (cut i 2 o (m + 1))
      refine .trans ?_ ((ih (o + 1) (by omega)).prepend (σ (i, o) 2).toList)
      --> ⊢ Rw … ((σ (i, o) 2).toList ++ ((σ (i, o + 1) 3).toList ++ cut i 0 (o + 1) m))
      simp only [g1, cut, wd, List.flatMap_cons]
      --> ⊢ Rw ((σ (i, o) 3).toList ++ ((σ (i, o) 0).toList ++ List.flatMap Option.toList (wd (fun y => σ (i, y) 0) (o + 1) m))) ((σ (i, o) 2).toList ++ ((σ (i, o) 1).toList ++ List.flatMap Option.toList (wd (fun y => σ (i, y) 0) (o + 1) m)))
      obtain g | g := ok (i, o)
      --> g : σ (i, o) = vac
      · rw [g]; /-> ⊢ Rw ((vac 3).toList ++ ((vac 0).toList ++ …)) ((vac 2).toList ++ ((vac 1).toList ++ …)) -/ exact .refl
      --> g : twoK (σ (i, o)) = true
      · exact two_rw g _
  have mono (i j) (h : i ≤ j) : Rw (cut j 2 (-n) (2 * n + 1)) (cut i 2 (-n) (2 * n + 1)) := by
    induction j, h using Int.leInduction with
    --> ⊢ Rw (cut i 2 (-↑n) (2 * n + 1)) (cut i 2 (-↑n) (2 * n + 1))
    | base => exact .refl
    | succ j _ ih =>
      --> ih : Rw (cut j 2 (-↑n) (2 * n + 1)) (cut i 2 (-↑n) (2 * n + 1))
      --> ⊢ Rw (cut (j + 1) 2 (-↑n) (2 * n + 1)) (cut i 2 (-↑n) (2 * n + 1))
      have := row j (-n) (2 * n + 1) (by omega)
      --> this : Rw ((σ (j, -↑n) 3).toList ++ cut j 0 (-↑n) (2 * n + 1)) (cut j 2 (-↑n) (2 * n + 1))
      rw [← glue _ 3, out _ (by simp [mem_rect, step3])] at this
      --> this : Rw ((vac (3 + 2)).toList ++ cut j 0 (-↑n) (2 * n + 1)) (cut j 2 (-↑n) (2 * n + 1))
      exact .trans (by simp only [cut, g0]; exact this) ih
  have nil (i o m) : cut i 2 o m = [] ↔ ∀ y ∈ seg o m, σ (i, y) 2 = none := by
    induction m generalizing o with
    --> ⊢ cut i 2 o 0 = [] ↔ ∀ y ∈ seg o 0, σ (i, y) 2 = none
    | zero => simp [cut, wd, seg_zero]
    --> ih : ∀ (o : ℤ), cut i 2 o m = [] ↔ ∀ y ∈ seg o m, σ (i, y) 2 = none
    --> ⊢ cut i 2 o (m + 1) = [] ↔ ∀ y ∈ seg o (m + 1), σ (i, y) 2 = none
    | succ m ih => rw [seg_succ, forall_mem_insert, ← ih]; /-> ⊢ cut i 2 o (m + 1) = [] ↔ σ (i, o) 2 = none ∧ cut i 2 (o + 1) m = [] -/ simp [cut, wd]
  have h2 (i y) : σ (i, y) 2 = none := by
    by_cases h : (i, y) ∈ rect k n
    --> h : (i, y) ∈ rect k n
    · refine (nil _ _ _).1 (Rw.eq_nil ?_ ?_) y (mem_product.1 h).2
      --> ⊢ Rw [] (cut i 2 (-↑n) (2 * n + 1))
      · convert ← mono i _ (le_max_left i k)
        --> ⊢ cut (max i ↑k) 2 (-↑n) (2 * n + 1) = []
        exact (nil _ _ _).2 fun y _ => congrFun (out _ (by simp [mem_rect])) _
      --> ⊢ Rw (cut i 2 (-↑n) (2 * n + 1)) []
      · convert ← mono _ i (min_le_left i (-1))
        --> ⊢ cut (min i (-1)) 2 (-↑n) (2 * n + 1) = []
        exact (nil _ _ _).2 fun y _ => congrFun (out _ (by simp [mem_rect])) _
    --> h : (i, y) ∉ rect k n
    · exact congrFun (out _ h) _
  suffices ∀ y, min v.2 (-n - 1) ≤ y → σ (v.1, y) = vac from this v.2 (min_le_left ..)
  refine Int.leInduction (out _ (by simp [mem_rect])) fun y _ ih => (ok _).resolve_right ?_
  --> y : ℤ;  x✝ : min v.2 (-↑n - 1) ≤ y;  ih : σ (v.1, y) = vac  ⊢ ¬twoK (σ (v.1, y + 1)) = true
  rw [twoK, h2, ← g0, h2, g1, ih]
  --> ⊢ ¬two none (σ (v.1, y + 1) 1) (vac 1) none = true
  cases σ (v.1, y + 1) 1 <;> simp [two, vac]

lemma Good.ok' (h : Good k n σ) (hv : v ≠ (-1, 0)) : OK (σ v) :=
  (em _).elim (h.ok v) fun g => .inl ((h.out v g).trans (conf0_vac.2 hv))

lemma Good.lt (h : Good k n σ) (hv : σ v ≠ vac) : v.1 < k := by
  contrapose! hv
  --> hv : ↑k ≤ v.1  ⊢ σ v = vac
  rw [h.out v (by rw [mem_rect]; omega), conf0_vac]
  --> ⊢ v ≠ (-1, 0)
  rintro rfl; /-> hv : ↑k ≤ (-1, 0).1  ⊢ False -/ omega

lemma exit_dir (h : v.1 < a) (h' : ¬(v + step d).1 < a) : d = 0 ∧ v.1 = a - 1 := by
  rcases dir_cases d with rfl | rfl | rfl | rfl <;> simp [step] at h' ⊢ <;> omega

lemma Good.eq_of_le (h : Good k n σ) (g : Good k n τ) (le : ∀ v, τ v ≠ vac → σ v = τ v) : σ = τ := by
  let μ (v) := if τ v = vac then σ v else vac
  have key (v d) (hd : μ v d ≠ none) : μ (v + step d) (d + 2) = μ v d := by
    obtain ⟨h1, h2⟩ := ite_ne_right_iff.1 (ne_vac hd)
    --> h1 : τ v = vac;  h2 : σ v ≠ vac
    simp only [μ, h1, if_true] at hd ⊢
    --> hd : σ v d ≠ none  ⊢ (if τ (v + step d) = vac then σ (v + step d) else vac) (d + 2) = σ v d
    by_cases h3 : (v + step d).1 < k
    --> h3 : (v + step d).1 < ↑k
    · have h4 := h.glue v d (h.lt h2) h3
      --> h4 : σ (v + step d) (d + 2) = σ v d
      rw [if_pos, h4]
      --> ⊢ τ (v + step d) = vac
      contrapose hd
      --> hd : ¬τ (v + step d) = vac  ⊢ σ v d = none
      rw [← h4, le _ hd, g.glue v d (h.lt h2) h3, h1, vac]
    --> h3 : ¬(v + step d).1 < ↑k
    · obtain ⟨rfl, e⟩ := exit_dir (h.lt h2) h3
      --> e : v.1 = ↑k - 1;  hd : σ v 0 ≠ none;  h3 : ¬(v + step 0).1 < ↑k
      --> ⊢ (if τ (v + step 0) = vac then σ (v + step 0) else vac) (0 + 2) = σ v 0
      obtain ⟨y, hy, -⟩ := g.exit
      --> y : ℤ;  hy : τ (↑k - 1, y) 0 ≠ none
      obtain rfl : y = v.2 := h.exit.unique (by rwa [le _ (ne_vac hy)]) (by rwa [← e])
      exact (ne_vac hy (by rwa [← e])).elim
  have := no_loop (k := k) (n := n) (σ := μ) (fun v hv => by simp [μ, h.out v hv, g.out v hv]) ?_ ?_
  --> this : ∀ (v : Site), μ v = vac
  · funext v
    --> v : Site  ⊢ σ v = τ v
    by_cases e : τ v = vac
    --> e : τ v = vac
    · simpa [μ, e] using this v
    --> e : ¬τ v = vac
    · exact le v e
  --> ⊢ ∀ (v : Site), OK (μ v)
  · intro v
    --> v : Site
    simp only [μ]
    --> ⊢ OK (if τ v = vac then σ v else vac)
    split_ifs with e
    --> e : τ v = vac  ⊢ OK (σ v)
    · exact h.ok' (by rintro rfl; /-> e : τ (-1, 0) = vac  ⊢ False -/ exact conf0_vac.1 (by rwa [← g.out _ (by simp [mem_rect])]) (rfl : ((-1, 0) : Site) = _))
    --> e : ¬τ v = vac  ⊢ OK vac
    · exact .inl rfl
  --> ⊢ ∀ (v : Site) (d : Fin 4), μ (v + step d) (d + 2) = μ v d
  · intro v d
    --> v : Site;  d : Fin 4
    have h1 := key v d
    --> h1 : μ v d ≠ none → μ (v + step d) (d + 2) = μ v d
    have h2 := key (v + step d) (d + 2)
    --> h2 : μ (v + step d) (d + 2) ≠ none → μ (v + step d + step (d + 2)) (d + 2 + 2) = μ (v + step d) (d + 2)
    rw [step_back, opp_opp] at h2
    --> h2 : μ (v + step d) (d + 2) ≠ none → μ v d = μ (v + step d) (d + 2)
    exact by_contra fun k => k ((not_imp_comm.1 h2 (Ne.symm k)).trans (not_imp_comm.1 h1 k).symm)

def wind : Wk → ℤ
  | [] => 0
  | d :: l => wind l + turn (entry l) d

/-- The labels on the half-edges of a walk. -/
def conf : Wk → Site → Cell
  | [], v, e => if v = 0 ∧ e = 2 then some 0 else conf0 v e
  | d :: l, v, e =>
    if v = pos l ∧ e = d ∨ v = pos l + step d ∧ e = d + 2 then some (wind (d :: l)) else conf l v e

lemma opp_eq (u : Site) : v + step e = u ∧ e + 2 = d ↔ v = u + step d ∧ e = d + 2 := by
  constructor <;> rintro ⟨rfl, rfl⟩ <;> simp [step_back, opp_opp]

lemma conf_glue (l v e) : conf l (v + step e) (e + 2) = conf l v e := by
  induction l with
  --> ⊢ conf [] (v + step e) (e + 2) = conf [] v e
  | nil => simp only [conf, conf0, opp_eq, ← ite_or]; /-> ⊢ (if v = 0 + step 2 ∧ e = 2 + 2 ∨ v = (-1, 0) + step 0 ∧ e = 0 + 2 then some 0 else none) = if v = 0 ∧ e = 2 ∨ v = (-1, 0) ∧ e = 0 then some 0 else none -/ exact if_congr or_comm rfl rfl
  --> d : Fin 4;  l : List (Fin 4);  ih : conf l (v + step e) (e + 2) = conf l v e
  --> ⊢ conf (d :: l) (v + step e) (e + 2) = conf (d :: l) v e
  | cons d l ih => simp only [conf, opp_eq, step_back, opp_opp, ih, or_comm]

lemma conf_cons (h : v ≠ pos l) (h' : v ≠ pos l + step d) : conf (d :: l) v = conf l v := by
  funext e; /-> e : Fin 4  ⊢ conf (d :: l) v e = conf l v e -/ simp [conf, h, h']

lemma conf_out (h : v ∉ sites l) : conf l v = conf0 v := by
  induction l with
  --> h : v ∉ sites []  ⊢ conf [] v = conf0 v
  | nil => funext e; /-> e : Fin 4  ⊢ conf [] v e = conf0 v e -/ simp_all [conf, sites]
  | cons d l ih =>
    --> d : Fin 4;  l : List (Fin 4);  ih : v ∉ sites l → conf l v = conf0 v;  h : v ∉ sites (d :: l)
    --> ⊢ conf (d :: l) v = conf0 v
    rw [sites, mem_insert, not_or] at h
    --> h : ¬v = pos l + step d ∧ v ∉ sites l
    rw [conf_cons (ne_of_mem_of_not_mem (pos_mem l) h.2).symm h.1, ih h.2]

lemma SAW.conf_pos (h : SAW l) (hu : Up l) (e) :
    conf l (pos l) e = if e = entry l then some (wind l) else none := by
  have : conf0 (pos l) = vac := conf0_vac.2 fun e => by simpa [e] using hu _ (pos_mem l)
  cases l <;> rw [pos] at this ⊢
  --> h : SAW [];  hu : Up [];  this : conf0 0 = vac
  --> ⊢ conf [] 0 e = if e = entry [] then some (wind []) else none
  · simp [conf, this, vac, entry, wind]; /-> ⊢ (if e = 2 then some 0 else none) = if e = 2 then some 0 else none -/ rfl
  --> tail✝ : List (Fin 4);  h : SAW (head✝ :: tail✝);  hu : Up (head✝ :: tail✝)
  --> this : conf0 (pos tail✝ + step head✝) = vac
  --> ⊢ conf (head✝ :: tail✝) (pos tail✝ + step head✝) e = if e = entry (head✝ :: tail✝) then some (wind (head✝ :: tail✝)) else none
  · simp [conf, conf_out h.2, this, vac, entry, step_ne_zero]; /-> ⊢ (if e = head✝ + 2 then some (wind (head✝ :: tail✝)) else none) = if e = head✝ + 2 then some (wind (head✝ :: tail✝)) else none -/ rfl

lemma SAW.conf_cons (h : SAW l) (hu : Up l) (d) : conf (d :: l) (pos l) = mkCell (entry l) d (wind l) := by
  funext e; /-> e : Fin 4  ⊢ conf (d :: l) (pos l) e = mkCell (entry l) d (wind l) e -/ simp [conf, mkCell, h.conf_pos hu, step_ne_zero, wind]

lemma SAW.conf_suffix (h : SAW l) (hu : Up l) (hm : d :: m <:+ l) :
    conf l (pos m) = mkCell (entry m) d (wind m) ∧ d ≠ entry m ∧ pos m ≠ pos l := by
  induction l with
  --> h : SAW [];  hu : Up [];  hm : d :: m <:+ []
  --> ⊢ conf [] (pos m) = mkCell (entry m) d (wind m) ∧ d ≠ entry m ∧ pos m ≠ pos []
  | nil => simp at hm
  | cons e l ih =>
    --> e : Fin 4;  l : List (Fin 4)
    --> ih : SAW l → Up l → d :: m <:+ l → conf l (pos m) = mkCell (entry m) d (wind m) ∧ d ≠ entry m ∧ pos m ≠ pos l
    --> h : SAW (e :: l);  hu : Up (e :: l);  hm : d :: m <:+ e :: l
    --> ⊢ conf (e :: l) (pos m) = mkCell (entry m) d (wind m) ∧ d ≠ entry m ∧ pos m ≠ pos (e :: l)
    obtain ⟨⟨⟩⟩ | g := List.suffix_cons_iff.1 hm
    --> l : Wk
    --> ih : SAW m → Up m → d :: m <:+ m → conf m (pos m) = mkCell (entry m) d (wind m) ∧ d ≠ entry m ∧ pos m ≠ pos m
    --> h : SAW (d :: m);  hu : Up (d :: m);  hm : d :: m <:+ d :: m
    --> ⊢ conf (d :: m) (pos m) = mkCell (entry m) d (wind m) ∧ d ≠ entry m ∧ pos m ≠ pos (d :: m)
    · exact ⟨h.1.conf_cons hu.tail _, h.ne_entry hu, by simp [pos, step_ne_zero]⟩
    --> g : d :: m <:+ l
    · obtain ⟨h1, h2, h3⟩ := ih h.1 hu.tail g
      --> h1 : conf l (pos m) = mkCell (entry m) d (wind m);  h2 : d ≠ entry m;  h3 : pos m ≠ pos l
      have := ne_of_mem_of_not_mem (mem_sites.2 ⟨m, (m.suffix_cons d).trans g, rfl⟩) h.2
      --> this : pos m ≠ pos l + step e
      exact ⟨(Walk.conf_cons h3 this).trans h1, h2, this⟩

lemma SAW.conf_two (h : SAW (d :: l)) (hu : Up (d :: l)) (hv : v ∈ sites l) : twoK (conf (d :: l) v) := by
  obtain ⟨m, hm, rfl⟩ := mem_sites.1 hv
  --> m : List (Fin 4);  hm : m <:+ l;  hv : pos m ∈ sites l  ⊢ twoK (conf (d :: l) (pos m)) = true
  obtain ⟨e, he⟩ := exists_cons_suffix hm d
  --> e : Fin 4;  he : e :: m <:+ d :: l
  obtain ⟨h1, h2, -⟩ := h.conf_suffix hu he
  --> h1 : conf (d :: l) (pos m) = mkCell (entry m) e (wind m);  h2 : e ≠ entry m
  rw [h1, twoK_mk h2]

/-- A bridge with `k` rows that stays within `n` columns of its start. -/
structure Br (k n : ℕ) (l : Wk) : Prop where
  saw : SAW l
  sub : sites l ⊆ rect k n
  top : (pos l).1 = k - 1

def full (k : ℕ) (l : Wk) (v : Site) : Cell := if v.1 < k then conf (0 :: l) v else vac

lemma up_of_sub (h : sites l ⊆ rect k n) : Up l := fun _ hv => (mem_rect.1 (h hv)).1

lemma Br.next (h : Br k n l) : (pos l + step 0).1 = k := by simp [step0, h.top]

lemma Br.lt (h : Br k n l) (hv : v ∈ sites l) : v.1 < k := (mem_rect.1 (h.sub hv)).2.1

lemma Br.saw' (h : Br k n l) : SAW (0 :: l) := ⟨h.saw, fun g => (h.lt g).ne h.next⟩

lemma Br.up' (h : Br k n l) : Up (0 :: l) :=
  (forall_mem_insert ..).2 ⟨by rw [h.next]; omega, up_of_sub h.sub⟩

lemma Br.two (h : Br k n l) (hv : v ∈ sites l) : twoK (full k l v) := by
  rw [full, if_pos (h.lt hv), h.saw'.conf_two h.up' hv]

lemma Br.out (h : Br k n l) (hv : v ∉ sites l) : full k l v = conf0 v := by
  rw [full]
  --> ⊢ (if v.1 < ↑k then conf (0 :: l) v else vac) = conf0 v
  split_ifs with g
  --> g : v.1 < ↑k  ⊢ conf (0 :: l) v = conf0 v
  · exact conf_out (mt mem_insert.1 (not_or.2 ⟨by rintro rfl; exact g.ne h.next, hv⟩))
  --> g : ¬v.1 < ↑k  ⊢ vac = conf0 v
  · exact (conf0_vac.2 (by rintro rfl; omega)).symm

lemma Br.eq_vac (h : Br k n l) : full k l v = vac ↔ v ∉ sites l ∧ v ≠ (-1, 0) := by
  by_cases hv : v ∈ sites l
  --> hv : v ∈ sites l
  · exact iff_of_false (fun e => by simpa [e, twoK, Walk.two, vac] using h.two hv) (by simp [hv])
  --> hv : v ∉ sites l
  · simp [h.out hv, hv, conf0_vac]

lemma Br.good (h : Br k n l) : Good k n (full k l) where
  out v hv := h.out (mt (h.sub ·) hv)
  ok v hv := (em _).symm.imp (fun g => h.eq_vac.2 ⟨g, by rintro rfl; simp [mem_rect] at hv⟩) h.two
  glue v d h1 h2 := by rw [full, full, if_pos h1, if_pos h2, conf_glue]
  exit := by
    --> ⊢ ∃! y, full k l (↑k - 1, y) 0 ≠ none
    refine ⟨(pos l).2, by simp [← h.top, full, h.lt (pos_mem l), conf], fun y hy => ?_⟩
    --> y : ℤ;  hy : (fun y => full k l (↑k - 1, y) 0 ≠ none) y  ⊢ y = (pos l).2
    contrapose! hy
    --> hy : y ≠ (pos l).2  ⊢ full k l (↑k - 1, y) 0 = none
    rw [full, if_pos (by simp), ← conf_glue, conf_out]
    --> ⊢ conf0 ((↑k - 1, y) + step 0) (0 + 2) = none
    · simp [conf0]
    --> ⊢ (↑k - 1, y) + step 0 ∉ sites (0 :: l)
    · exact mt mem_insert.1 (not_or.2 ⟨by simp [Prod.ext_iff, hy], mt h.lt (by simp [step0])⟩)

lemma Br.suffix {l'} (h : Br k n l) (h' : Br k n l') (eq : full k l = full k l') (hm : m <:+ l) : m <:+ l' := by
  induction m with
  --> hm : [] <:+ l  ⊢ [] <:+ l'
  | nil => simp
  | cons d m ih =>
    --> d : Fin 4;  m : List (Fin 4);  ih : m <:+ l → m <:+ l';  hm : d :: m <:+ l  ⊢ d :: m <:+ l'
    have g := (m.suffix_cons d).trans hm
    --> g : m <:+ l
    obtain ⟨e, he⟩ := exists_cons_suffix (ih g) 0
    --> e : Fin 4;  he : e :: m <:+ 0 :: l'
    obtain ⟨h1, h2, -⟩ := h.saw'.conf_suffix h.up' (hm.trans (l.suffix_cons 0))
    --> h1 : conf (0 :: l) (pos m) = mkCell (entry m) d (wind m);  h2 : d ≠ entry m
    obtain rfl : d = e := by
      by_contra ne
      --> ne : ¬d = e  ⊢ False
      simpa [full, h.lt (mem_sites.2 ⟨m, g, rfl⟩), h1, (h'.saw'.conf_suffix h'.up' he).1, mkCell, h2, ne]
        using congrFun₂ eq (pos m) d
    exact (List.suffix_cons_iff.1 he).resolve_left fun e =>
      (h.lt (mem_sites.2 ⟨_, hm, congrArg pos e.symm⟩)).ne h'.next

lemma Good.follow (h : Good k n σ) (l : Wk) (hs : SAW l) (sub : sites l ⊆ rect k n)
    (eq : ∀ v ∈ sites l, v ≠ pos l → σ v = conf l v) (en : σ (pos l) (entry l) = some (wind l)) :
    ∃ l, Br k n l ∧ σ = full k l := by
  have hu := up_of_sub sub
  --> hu : Up l
  have lt {v} (hv : v ∈ sites l) := (mem_rect.1 (sub hv)).2.1
  --> lt : ∀ {v : Site}, v ∈ sites l → v.1 < ↑k
  obtain ⟨d, ne, e⟩ := (h.ok _ (sub (pos_mem l))).eq_mk en
  --> d : Fin 4;  ne : d ≠ entry l;  e : σ (pos l) = mkCell (entry l) d (wind l)
  rw [← hs.conf_cons hu] at e
  --> e : σ (pos l) = conf (d :: l) (pos l)
  have eq' (g : pos l + step d ∉ sites l) (v) (hv : v ∈ sites l) : σ v = conf (d :: l) v := by
    obtain rfl | ne := eq_or_ne v (pos l)
    --> hv : pos l ∈ sites l  ⊢ σ (pos l) = conf (d :: l) (pos l)
    · exact e
    --> ne : v ≠ pos l
    · rw [conf_cons ne (ne_of_mem_of_not_mem hv g), eq v hv ne]
  by_cases g : (pos l + step d).1 < k
  --> g : (pos l + step d).1 < ↑k
  · have h1 : σ (pos l + step d) (d + 2) = some (wind (d :: l)) := by
      simp [h.glue _ _ (lt (pos_mem l)) g, e, conf]
    have h2 (e : σ (pos l + step d) = conf l (pos l + step d)) : False := by
      simp [e, conf_glue, hs.conf_pos hu, ne] at h1
    have hs' : SAW (d :: l) := ⟨hs, fun m => h2 (eq _ m (by simp [step_ne_zero]))⟩
    have sub' : sites (d :: l) ⊆ rect k n :=
      insert_subset (by_contra fun m => h2 (by rw [h.out _ m, conf_out (mt (sub ·) m)])) sub
    have : l.length + 2 ≤ #(rect k n) := hs'.card.ge.trans (card_le_card sub')
    exact h.follow (d :: l) hs' sub' (fun v hv ne => eq' hs'.2 v (mem_of_mem_insert_of_ne hv ne)) h1
  --> g : ¬(pos l + step d).1 < ↑k
  · obtain ⟨rfl, top⟩ := exit_dir (lt (pos_mem l)) g
    --> top : (pos l).1 = ↑k - 1;  ne : 0 ≠ entry l;  e : σ (pos l) = conf (0 :: l) (pos l)
    --> eq' : pos l + step 0 ∉ sites l → ∀ v ∈ sites l, σ v = conf (0 :: l) v;  g : ¬(pos l + step 0).1 < ↑k
    have b : Br k n l := ⟨hs, sub, top⟩
    refine ⟨l, b, h.eq_of_le b.good fun v hv => ?_⟩
    --> v : Site;  hv : full k l v ≠ vac  ⊢ σ v = full k l v
    by_cases m : v ∈ sites l
    --> m : v ∈ sites l
    · rw [full, if_pos (lt m), eq' b.saw'.2 v m]
    --> m : v ∉ sites l
    · obtain rfl : v = (-1, 0) := by simpa [b.eq_vac, m] using hv
      --> ⊢ σ (-1, 0) = full k l (-1, 0)
      rw [b.out m, h.out _ (by simp [mem_rect])]
termination_by #(rect k n) - l.length
decreasing_by simp only [List.length_cons]; /-> ⊢ #(rect k n) - (List.length l + 1) < #(rect k n) - List.length l -/ omega

lemma Good.exists_walk (h : Good (k + 1) n σ) : ∃ l, Br (k + 1) n l ∧ σ = full (k + 1) l := by
  refine h.follow [] trivial (by simp [sites, mem_rect]) (by simp [sites, pos]) ?_
  --> ⊢ σ (pos []) (entry []) = some (wind [])
  rw [pos, entry, ← h.glue _ _ (by simp) (by simp [step2]), h.out _ (by simp [mem_rect, step2])]
  --> ⊢ conf0 (0 + step 2) (2 + 2) = some (wind [])
  rfl

end Poly.Walk
end

section -- Walk.Seq
/-! Without the force, the extensions of a walk weigh at most a constant times the walk itself. -/

namespace Poly.Walk
open Problem Finset
noncomputable section

/-- `z ^ steps * (3 / 2) ^ contacts`. -/
def wt (z : ℝ) (l : Wk) : ℝ := (2 / 3 * z) ^ l.length * (3 / 2) ^ (#(adj l 0) + #(adj l 1))

variable {z : ℝ}

lemma wt_nonneg (hz : 0 ≤ z) (l) : 0 ≤ wt z l := by unfold wt; /-> ⊢ 0 ≤ (2 / 3 * z) ^ List.length l * (3 / 2) ^ (#(adj l 0) + #(adj l 1)) -/ positivity

lemma adj_nil (d) : adj [] d = ∅ := by revert d; /-> ⊢ ∀ (d : Fin 4), adj [] d = ∅ -/ decide

lemma wt_nil : wt z [] = 1 := by simp [wt, adj_nil]

lemma wt_reverse (l : Wk) : wt z l.reverse = wt z l := by simp [wt, card_adj_reverse]

lemma SAW.adj_cons {d} {l : Wk} (h : SAW (d :: l)) :
    #(adj (d :: l) 0) + #(adj (d :: l) 1) =
      #(adj l 0) + #(adj l 1) + #{e | pos (d :: l) + step e ∈ sites l} := by
  rw [h.card_adj_cons, h.card_adj_cons, card_filter, Fin.sum_univ_four, pos]
  simp only [Fin.reduceAdd]
  ring

def pot (w : Wk → ℝ) (X : Fin 4 → ℝ) (l : Wk) : ℝ := w l * (1 + ∑ e with pos l + step e ∉ sites l, X e)

lemma pot_cons (hz : 0 ≤ z) (hm : z ≤ 0.3) (d l) (h : SAW (d :: l)) :
    pot (wt z) (fun _ => 5) (d :: l) ≤ wt z l * 5 := by
  have h1 := card_filter_add_card_filter_not (s := univ) fun e => pos (d :: l) + step e ∈ sites l
  --> h1 : #{e | pos (d :: l) + step e ∈ sites l} + #{a | pos (d :: l) + step a ∉ sites l} = #univ
  have h3 : #{e | pos (d :: l) + step e ∉ sites (d :: l)} = #{e | pos (d :: l) + step e ∉ sites l} :=
    congrArg _ (filter_congr (by simp [sites, pos, step_ne_zero]))
  rw [pot, wt, h.adj_cons, sum_const, h3]
  --> ⊢ (2 / 3 * z) ^ (d :: l).length * (3 / 2) ^ (#(adj l 0) + #(adj l 1) + #{e | pos (d :: l) + step e ∈ sites l}) * (1 + #{e | pos (d :: l) + step e ∉ sites l} • 5) ≤ wt z l * 5
  generalize #{e | pos (d :: l) + step e ∈ sites l} = a at h1 ⊢
  --> a : ℕ;  h1 : a + #{a | pos (d :: l) + step a ∉ sites l} = #univ
  --> ⊢ (2 / 3 * z) ^ (d :: l).length * (3 / 2) ^ (#(adj l 0) + #(adj l 1) + a) * … ≤ wt z l * 5
  generalize #{e | pos (d :: l) + step e ∉ sites l} = b at h1 ⊢
  --> b : ℕ;  h1 : a + b = #univ
  --> ⊢ (2 / 3 * z) ^ (d :: l).length * (3 / 2) ^ (#(adj l 0) + #(adj l 1) + a) * (1 + b • 5) ≤ wt z l * 5
  have h2 : (3 / 2 : ℝ) ^ a * (1 + 5 * b) ≤ 25 := by
    rw [div_pow, div_mul_eq_mul_div, div_le_iff₀ (pow_pos two_pos a)]
    --> ⊢ 3 ^ a * (1 + 5 * ↑b) ≤ 25 * 2 ^ a
    simpa only [Nat.cast_mul, Nat.cast_pow, Nat.cast_add, Nat.cast_one, Nat.cast_ofNat] using Nat.mono_cast (α := ℝ)
      ((by decide : ∀ a < 5, ∀ b < 5, a + b = 4 → 3 ^ a * (1 + 5 * b) ≤ 25 * 2 ^ a)
        a (Nat.lt_succ_of_le (Nat.le.intro h1)) b (Nat.lt_succ_of_le ((b.le_add_left a).trans_eq h1)) h1)
  have : 2 / 3 * z * (3 / 2) ^ a * (1 + 5 * b) ≤ 5 := by
    rw [mul_assoc]; /-> ⊢ 2 / 3 * z * ((3 / 2) ^ a * (1 + 5 * ↑b)) ≤ 5 -/ exact (mul_le_mul_of_nonneg_left h2 (by positivity)).trans (by linarith only [hm])
  refine le_trans (le_of_eq ?_) (mul_le_mul_of_nonneg_left this (wt_nonneg hz l))
  --> ⊢ … = wt z l * (2 / 3 * z * (3 / 2) ^ a * (1 + 5 * ↑b))
  rw [wt, List.length_cons]; /-> ⊢ (2 / 3 * z) ^ (l.length + 1) * … * (1 + b • 5) = (2 / 3 * z) ^ l.length * (3 / 2) ^ (#(adj l 0) + #(adj l 1)) * … -/ ring

lemma sum_le_pot {w X} (h0 : ∀ l, 0 ≤ w l) (hX : ∀ d, 0 ≤ X d)
    (hc : ∀ d l, SAW (d :: l) → pot w X (d :: l) ≤ w l * X d) (m : Wk) (S : Finset Wk)
    (hS : ∀ l ∈ S, SAW l ∧ m <:+ l) : ∑ l ∈ S, w l ≤ pot w X m := by
  obtain ⟨n, h⟩ : ∃ n, ∀ l ∈ S, SAW l ∧ m <:+ l ∧ l.length < m.length + n :=
    ⟨S.sup List.length + 1, fun l hl => ⟨(hS l hl).1, (hS l hl).2, by have := le_sup (f := List.length) hl; /-> l : Wk;  hl : l ∈ S;  this : List.length l ≤ S.sup List.length  ⊢ List.length l < List.length m + (S.sup List.length + 1) -/ omega⟩⟩
  clear hS
  induction n generalizing m S with
  | zero =>
    --> h : ∀ l ∈ S, SAW l ∧ m <:+ l ∧ List.length l < List.length m + 0
    rw [sum_eq_zero fun l hl => absurd (h l hl).2.2 (h l hl).2.1.length_le.not_gt]
    --> ⊢ 0 ≤ pot w X m
    exact mul_nonneg (h0 m) (add_nonneg zero_le_one (sum_nonneg fun _ _ => hX _))
  | succ n ih =>
    --> ih : ∀ (m : Wk) (S : Finset Wk), (∀ l ∈ S, SAW l ∧ m <:+ l ∧ List.length l < List.length m + n) → ∑ l ∈ S, w l ≤ pot w X m
    --> h : ∀ l ∈ S, SAW l ∧ m <:+ l ∧ List.length l < List.length m + (n + 1)
    let D : Finset (Fin 4) := {e | pos m + step e ∉ sites m}
    calc ∑ l ∈ S, w l
        ≤ ∑ l ∈ S, ((if l = m then w l else 0) + ∑ d ∈ D, if d :: m <:+ l then w l else 0) := by
          refine sum_le_sum fun l hl => ?_
          --> l : Wk;  hl : l ∈ S  ⊢ w l ≤ (if l = m then w l else 0) + ∑ d ∈ D, if d :: m <:+ l then w l else 0
          have nn (d) (_ : d ∈ D) : 0 ≤ if d :: m <:+ l then w l else 0 := ite_nonneg (h0 l) le_rfl
          obtain ⟨h1, ⟨r, e⟩, -⟩ := h l hl
          --> h1 : SAW l;  r : List (Fin 4);  e : r ++ m = l
          obtain rfl | ⟨r, d, rfl⟩ := r.eq_nil_or_concat'
          --> e : [] ++ m = l
          · rw [if_pos (show l = m from e.symm)]; /-> ⊢ w l ≤ w l + ∑ d ∈ D, if d :: m <:+ l then w l else 0 -/ linarith [sum_nonneg nn]
          --> d : Fin 4;  e : r ++ [d] ++ m = l
          · have hs : d :: m <:+ l := ⟨r, by simpa using e⟩
            exact le_add_of_nonneg_of_le (ite_nonneg (h0 l) le_rfl) ((if_pos hs).ge.trans
              (single_le_sum nn (mem_filter.2 ⟨mem_univ d, (h1.infix hs.isInfix).2⟩)))
      _ ≤ w m + ∑ d ∈ D, w m * X d := by
          rw [sum_add_distrib, sum_comm, sum_ite_eq']
          --> ⊢ ((if m ∈ S then w m else 0) + ∑ y ∈ D, ∑ x ∈ S, if y :: m <:+ x then w x else 0) ≤ w m + ∑ d ∈ D, w m * X d
          refine add_le_add (by split <;> simp [h0]) (sum_le_sum fun d hd => ?_)
          --> d : Fin 4;  hd : d ∈ D  ⊢ (∑ x ∈ S, if d :: m <:+ x then w x else 0) ≤ w m * X d
          rw [← sum_filter]
          --> ⊢ ∑ a ∈ S with d :: m <:+ a, w a ≤ w m * X d
          by_cases hs : SAW (d :: m)
          --> hs : SAW (d :: m)
          · refine (ih _ _ fun l hl => ?_).trans (hc _ _ hs)
            --> l : Wk;  hl : l ∈ {a ∈ S | d :: m <:+ a}
            --> ⊢ SAW l ∧ d :: m <:+ l ∧ List.length l < (d :: m).length + n
            have := h l (mem_filter.1 hl).1
            --> this : SAW l ∧ m <:+ l ∧ List.length l < List.length m + (n + 1)
            exact ⟨this.1, (mem_filter.1 hl).2, by rw [List.length_cons]; /-> ⊢ List.length l < List.length m + 1 + n -/ omega⟩
          --> hs : ¬SAW (d :: m)
          · rw [sum_eq_zero fun l hl => absurd ((h l (mem_filter.1 hl).1).1.infix (mem_filter.1 hl).2.isInfix) hs]
            --> ⊢ 0 ≤ w m * X d
            exact mul_nonneg (h0 m) (hX d)
      _ = pot w X m := by rw [← mul_sum, pot]; /-> ⊢ w m + w m * ∑ i ∈ D, X i = w m * (1 + ∑ e with pos m + step e ∉ sites m, X e) -/ ring

lemma sum_suffix (hz : 0 ≤ z) (hm : z ≤ 0.3) (m : Wk) (S : Finset Wk)
    (h : ∀ l ∈ S, SAW l ∧ m <:+ l) : ∑ l ∈ S, wt z l ≤ 21 * wt z m := by
  refine (sum_le_pot (wt_nonneg hz) (by simp) (pot_cons hz hm) m S h).trans ?_
  --> ⊢ pot (wt z) (fun x => 5) m ≤ 21 * wt z m
  have : (#{e | pos m + step e ∉ sites m} : ℝ) ≤ 4 := by exact_mod_cast card_le_univ _
  rw [pot, sum_const, nsmul_eq_mul]; /-> ⊢ wt z m * (1 + ↑(#{e | pos m + step e ∉ sites m}) * 5) ≤ 21 * wt z m -/ nlinarith [wt_nonneg hz m]

lemma sum_prefix (hz : 0 ≤ z) (hm : z ≤ 0.3) (m : Wk) (S : Finset Wk)
    (h : ∀ l ∈ S, SAW l ∧ m <+: l) : ∑ l ∈ S, wt z l ≤ 21 * wt z m := by
  have := sum_suffix hz hm m.reverse (S.image List.reverse)
    (forall_mem_image.2 fun l hl => ⟨(h l hl).1.reverse, (h l hl).2.reverse⟩)
  --> this : ∑ l ∈ image List.reverse S, wt z l ≤ 21 * wt z (List.reverse m)
  simpa only [sum_image List.reverse_injective.injOn, wt_reverse] using this

/-- The weight with the force. -/
def fw (z : ℝ) (l : Wk) : ℝ := wt z l * 2 ^ (pos l).1

lemma fw_nonneg (hz : 0 ≤ z) (l) : 0 ≤ fw z l := mul_nonneg (wt_nonneg hz l) (by positivity)

/-- The walks with property `P` have finite total weight. -/
def Fint (z : ℝ) (P : Wk → Prop) : Prop := ∃ C, ∀ S : Finset Wk, (∀ l ∈ S, P l) → ∑ l ∈ S, fw z l ≤ C

def Bridge (l : Wk) : Prop := SAW l ∧ ∀ v ∈ sites l, 0 ≤ v.1 ∧ v.1 ≤ (pos l).1

lemma Fint.extend (hz : 0 ≤ z) {P Q : Wk → Prop} {R : Wk → Wk → Prop} (hP : Fint z P)
    (hR : ∀ m (S : Finset Wk), (∀ l ∈ S, SAW l ∧ R m l) → ∑ l ∈ S, wt z l ≤ 21 * wt z m)
    (hQ : ∀ l, Q l → SAW l ∧ ∃ m, R m l ∧ P m ∧ (pos l).1 ≤ (pos m).1) : Fint z Q := by
  obtain ⟨C, hC⟩ := hP
  --> C : ℝ;  hC : ∀ (S : Finset Wk), (∀ l ∈ S, P l) → ∑ l ∈ S, fw z l ≤ C
  choose! hs f h1 h2 h3 using hQ
  --> hs : ∀ (l : Wk), Q l → SAW l;  f : Wk → Wk;  h1 : ∀ (l : Wk), Q l → R (f l) l
  --> h2 : ∀ (l : Wk), Q l → P (f l);  h3 : ∀ (l : Wk), Q l → (pos l).1 ≤ (pos (f l)).1
  refine ⟨21 * C, fun S hS => ?_⟩
  --> S : Finset Wk;  hS : ∀ l ∈ S, Q l  ⊢ ∑ l ∈ S, fw z l ≤ 21 * C
  grw [← hC (S.image f) (forall_mem_image.2 fun l hl => h2 l (hS l hl))]
  --> ⊢ ∑ l ∈ S, fw z l ≤ 21 * ∑ l ∈ image f S, fw z l
  rw [← sum_fiberwise_of_maps_to fun l => mem_image_of_mem f, mul_sum]
  --> ⊢ ∑ j ∈ image f S, ∑ i ∈ S with f i = j, fw z i ≤ ∑ i ∈ image f S, 21 * fw z i
  refine sum_le_sum fun m _ => ?_
  --> m : Wk;  x✝ : m ∈ image f S  ⊢ ∑ i ∈ S with f i = m, fw z i ≤ 21 * fw z m
  rw [fw, ← mul_assoc]
  --> ⊢ ∑ i ∈ S with f i = m, fw z i ≤ 21 * wt z m * 2 ^ (pos m).1
  grw [← hR m {l ∈ S | f l = m} (by grind)]
  --> ⊢ ∑ i ∈ S with f i = m, fw z i ≤ (∑ l ∈ S with f l = m, wt z l) * 2 ^ (pos m).1
  rw [sum_mul]
  --> ⊢ ∑ i ∈ S with f i = m, fw z i ≤ ∑ i ∈ S with f i = m, wt z i * 2 ^ (pos m).1
  refine sum_le_sum fun l hl => ?_
  --> l : Wk;  hl : l ∈ {i ∈ S | f i = m}  ⊢ fw z l ≤ wt z l * 2 ^ (pos m).1
  obtain ⟨hl', rfl⟩ := mem_filter.1 hl
  --> hl' : l ∈ S;  x✝ : f l ∈ image f S;  hl : l ∈ {i ∈ S | f i = f l}
  --> ⊢ fw z l ≤ wt z l * 2 ^ (pos (f l)).1
  exact mul_le_mul_of_nonneg_left (zpow_le_zpow_right₀ one_le_two (h3 l (hS l hl'))) (wt_nonneg hz l)

def Top (l : Wk) : Prop := ∀ v ∈ sites l, v.1 ≤ (pos l).1

lemma exists_top (l : Wk) : ∃ m, m <:+ l ∧ Top m ∧ (pos l).1 ≤ (pos m).1 := by
  obtain ⟨v, hv, h⟩ := exists_max_image (sites l) Prod.fst ⟨_, pos_mem l⟩
  --> v : Site;  hv : v ∈ sites l;  h : ∀ x' ∈ sites l, x'.1 ≤ v.1
  obtain ⟨m, hm, rfl⟩ := mem_sites.1 hv
  --> m : List (Fin 4);  hm : m <:+ l;  hv : pos m ∈ sites l;  h : ∀ x' ∈ sites l, x'.1 ≤ (pos m).1
  refine ⟨m, hm, fun v hv => h v ?_, h _ (pos_mem l)⟩
  --> hv : v ∈ sites m  ⊢ v ∈ sites l
  obtain ⟨k, hk, e⟩ := mem_sites.1 hv
  --> k : List (Fin 4);  hk : k <:+ m;  e : v = pos k
  exact mem_sites.2 ⟨k, hk.trans hm, e⟩

theorem Fint.saw (hz : 0 ≤ z) (hm : z ≤ 0.3) (h : Fint z Bridge) : Fint z SAW := by
  refine (h.extend (Q := fun l => SAW l ∧ Top l) hz (sum_prefix hz hm) ?_).extend hz (sum_suffix hz hm) ?_
  --> ⊢ ∀ (l : Wk), SAW l ∧ Top l → SAW l ∧ ∃ m, m <+: l ∧ Bridge m ∧ (pos l).1 ≤ (pos m).1
  · rintro l ⟨hs, ht⟩
    --> l : Wk;  hs : SAW l;  ht : Top l
    obtain ⟨v, hv, h⟩ := exists_min_image (sites l) Prod.fst ⟨_, pos_mem l⟩
    --> v : Site;  hv : v ∈ sites l;  h : ∀ x' ∈ sites l, v.1 ≤ x'.1
    obtain ⟨r, ⟨m, rfl⟩, rfl⟩ := mem_sites.1 hv
    --> r m : List (Fin 4);  hs : SAW (m ++ r);  ht : Top (m ++ r);  hv : pos r ∈ sites (m ++ r)
    --> h : ∀ x' ∈ sites (m ++ r), (pos r).1 ≤ x'.1
    --> ⊢ SAW (m ++ r) ∧ ∃ m_1, m_1 <+: m ++ r ∧ Bridge m_1 ∧ (pos (m ++ r)).1 ≤ (pos m_1).1
    refine ⟨hs, m, ⟨r, rfl⟩, ⟨hs.infix ⟨[], r, rfl⟩, fun v hv => ?_⟩, ?_⟩
    --> hv : v ∈ sites m  ⊢ 0 ≤ v.1 ∧ v.1 ≤ (pos m).1
    · obtain ⟨k, ⟨j, rfl⟩, rfl⟩ := mem_sites.1 hv
      --> k j : List (Fin 4);  hs : SAW (j ++ k ++ r);  ht : Top (j ++ k ++ r)
      --> hv✝ : pos r ∈ sites (j ++ k ++ r);  h : ∀ x' ∈ sites (j ++ k ++ r), (pos r).1 ≤ x'.1
      --> hv : pos k ∈ sites (j ++ k)  ⊢ 0 ≤ (pos k).1 ∧ (pos k).1 ≤ (pos (j ++ k)).1
      have : pos (k ++ r) ∈ sites (j ++ k ++ r) := mem_sites.2 ⟨_, by simp, rfl⟩
      have h1 := h _ this
      --> h1 : (pos r).1 ≤ (pos (k ++ r)).1
      have h2 := ht _ this
      --> h2 : (pos (k ++ r)).1 ≤ (pos (j ++ k ++ r)).1
      simp only [pos_append, Prod.fst_add] at h1 h2 ⊢
      --> h1 : (pos r).1 ≤ (pos k).1 + (pos r).1
      --> h2 : (pos k).1 + (pos r).1 ≤ (pos j).1 + (pos k).1 + (pos r).1
      --> ⊢ 0 ≤ (pos k).1 ∧ (pos k).1 ≤ (pos j).1 + (pos k).1
      omega
    --> ⊢ (pos (m ++ r)).1 ≤ (pos m).1
    · simpa [pos_append] using h _ (zero_mem_sites _)
  --> ⊢ ∀ (l : Wk), SAW l → SAW l ∧ ∃ m, m <:+ l ∧ (SAW m ∧ Top m) ∧ (pos l).1 ≤ (pos m).1
  · intro l hs
    --> l : Wk;  hs : SAW l
    obtain ⟨m, h1, h2, h3⟩ := exists_top l
    --> m : List (Fin 4);  h1 : m <:+ l;  h2 : Top m;  h3 : (pos l).1 ≤ (pos m).1
    exact ⟨hs, m, h1, ⟨hs.infix h1.isInfix, h2⟩, h3⟩

end
end Poly.Walk
end

section -- Walk.Value
/-! `value` is determined by whether the bridges have finite total weight. -/

namespace Poly.Walk
open Problem Finset
noncomputable section

variable {n k : ℕ} {w : Fin n → Fin 4} {z : ℝ}

def upto (w : Fin n → Fin 4) (k : ℕ) : Wk := ((List.ofFn w).take k).reverse

lemma upto_succ (h : k < n) : upto w (k + 1) = w ⟨k, h⟩ :: upto w k := by
  rw [upto, List.take_succ_eq_append_getElem (by simpa using h), List.reverse_append]
  --> ⊢ [(List.ofFn w)[k]].reverse ++ (List.take k (List.ofFn w)).reverse = w ⟨k, h⟩ :: upto w k
  simp [upto]

lemma pos_upto : pos (upto w k) = position w k := by
  have this (l : Wk) : pos l = (l.map step).sum := by induction l <;> simp [pos, add_comm, *]
  rw [upto, pos_reverse, this, List.map_take, List.map_ofFn, List.sum_take_ofFn, sum_filter]
  --> ⊢ (∑ a, if ↑a < k then (step ∘ w) a else 0) = position w k
  rfl

lemma sites_upto (h : k ≤ n) : sites (upto w k) = (range (k + 1)).image (position w) := by
  induction k with
  --> h : 0 ≤ n  ⊢ sites (upto w 0) = image (position w) (range (0 + 1))
  | zero => simp [upto, sites, position]
  --> ih : k ≤ n → sites (upto w k) = image (position w) (range (k + 1));  h : k + 1 ≤ n
  --> ⊢ sites (upto w (k + 1)) = image (position w) (range (k + 1 + 1))
  | succ k ih => rw [range_add_one, image_insert, ← ih (by omega), ← pos_upto, upto_succ h]; /-> ⊢ sites (w ⟨k, h⟩ :: upto w k) = insert (pos (w ⟨k, h⟩ :: upto w k)) (sites (upto w k)) -/ rfl

lemma saw_upto (h : k ≤ n) : SAW (upto w k) ↔ ∀ i j, i < j → j ≤ k → position w i ≠ position w j := by
  induction k with
  --> h : 0 ≤ n  ⊢ SAW (upto w 0) ↔ ∀ (i j : ℕ), i < j → j ≤ 0 → position w i ≠ position w j
  | zero => exact ⟨fun _ _ _ _ _ => by omega, fun _ => trivial⟩
  | succ k ih =>
    --> ih : k ≤ n → (SAW (upto w k) ↔ ∀ (i j : ℕ), i < j → j ≤ k → position w i ≠ position w j)
    --> h : k + 1 ≤ n  ⊢ SAW (upto w (k + 1)) ↔ ∀ (i j : ℕ), i < j → j ≤ k + 1 → position w i ≠ position w j
    rw [upto_succ h, SAW, ← pos, ← upto_succ h, pos_upto, ih (by omega), sites_upto (by omega)]
    --> ⊢ (∀ (i j : ℕ), i < j → j ≤ k → position w i ≠ position w j) ∧ position w (k + 1) ∉ image (position w) (range (k + 1)) ↔ …
    simp only [mem_image, mem_range]
    --> ⊢ (… ∧ ¬∃ a < k + 1, position w a = position w (k + 1)) ↔ …
    exact ⟨fun g i j a b => b.eq_or_lt.elim (fun e f => g.2 ⟨i, e ▸ a, e ▸ f⟩) fun b => g.1 i j a (Nat.le_of_lt_succ b),
      fun g => ⟨fun i j a b => g i j a (Nat.le_succ_of_le b), fun ⟨i, a, e⟩ => g i _ a le_rfl e⟩⟩

lemma adj_upto (hs : SelfAvoiding w) (h : k ≤ n) : #(adj (upto w k) 0) + #(adj (upto w k) 1) =
    k + ∑ m ∈ range (k + 1), ∑ j ∈ range m,
      if j + 1 < m ∧ ∃ d, position w m = position w j + step d then 1 else 0 := by
  induction k with
  --> h : 0 ≤ n  ⊢ #(adj (upto w 0) 0) + #(adj (upto w 0) 1) = 0 + ∑ m ∈ range (0 + 1), …
  | zero => simp [upto, adj_nil]
  | succ k ih =>
    --> ih : k ≤ n → #(adj (upto w k) 0) + #(adj (upto w k) 1) = k + ∑ m ∈ range (k + 1), ∑ j ∈ range m, if j + 1 < m ∧ ∃ d, position w m = position w j + step d then 1 else 0
    --> h : k + 1 ≤ n
    --> ⊢ #(adj (upto w (k + 1)) 0) + #(adj (upto w (k + 1)) 1) = k + 1 + ∑ m ∈ range (k + 1 + 1), …
    have h1 := (saw_upto h).2 fun i j hi hj => hs i j hi (hj.trans h)
    --> h1 : SAW (upto w (k + 1))
    rw [upto_succ h] at h1
    --> h1 : SAW (w ⟨k, h⟩ :: upto w k)
    rw [upto_succ h, h1.adj_cons, ← upto_succ h, pos_upto, ih (by omega), sites_upto (by omega),
      sum_range_succ _ (k + 1), ← card_filter]
    --> ⊢ (k + ∑ m ∈ range (k + 1), …) + #{e | position w (k + 1) + step e ∈ image (position w) (range (k + 1))} = k + 1 + ((∑ x ∈ range (k + 1), ∑ j ∈ range x, if j + 1 < x ∧ ∃ d, position w x = position w j + step d then 1 else 0) + #({i ∈ range (k + 1) | i + 1 < k + 1 ∧ ∃ d, position w (k + 1) = position w i + step d}))
    have hk : position w (k + 1) = position w k + step (w ⟨k, h⟩) := by
      rw [← pos_upto, upto_succ h, pos, pos_upto]
    set v := position w (k + 1)
    --> ⊢ … + #{e | v + step e ∈ image (position w) (range (k + 1))} = k + 1 + (… + #({i ∈ range (k + 1) | i + 1 < k + 1 ∧ ∃ d, v = position w i + step d}))
    set A : Finset (Fin 4) := {e | v + step e ∈ image (position w) (range (k + 1))}
    --> ⊢ (k + ∑ m ∈ range (k + 1), ∑ j ∈ range m, if j + 1 < m ∧ ∃ d, position w m = position w j + step d then 1 else 0) + #A = k + 1 + ((∑ x ∈ range (k + 1), ∑ j ∈ range x, if j + 1 < x ∧ ∃ d, position w x = position w j + step d then 1 else 0) + #({i ∈ range (k + 1) | i + 1 < k + 1 ∧ ∃ d, v = position w i + step d}))
    set B := {j ∈ range (k + 1) | j + 1 < k + 1 ∧ ∃ d, v = position w j + step d}
    --> ⊢ … = k + 1 + (… + #B)
    have e : A.image (v + step ·) = (insert k B).image (position w) := by
      ext u
      --> u : Site  ⊢ u ∈ image (fun x => v + step x) A ↔ u ∈ image (position w) (insert k B)
      simp only [A, B, mem_image, mem_filter, mem_univ, true_and, mem_insert, mem_range]
      --> ⊢ (∃ a, (∃ a_1 < k + 1, position w a_1 = v + step a) ∧ v + step a = u) ↔ ∃ a, (a = k ∨ a < k + 1 ∧ a + 1 < k + 1 ∧ ∃ d, v = position w a + step d) ∧ position w a = u
      constructor
      --> ⊢ (∃ a, (∃ a_1 < k + 1, position w a_1 = v + step a) ∧ v + step a = u) → ∃ a, (a = k ∨ a < k + 1 ∧ a + 1 < k + 1 ∧ ∃ d, v = position w a + step d) ∧ position w a = u
      · rintro ⟨d, ⟨j, hj, e⟩, rfl⟩
        --> d : Fin 4;  j : ℕ;  hj : j < k + 1;  e : position w j = v + step d
        --> ⊢ ∃ a, (a = k ∨ a < k + 1 ∧ a + 1 < k + 1 ∧ ∃ d, v = position w a + step d) ∧ position w a = v + step d
        exact ⟨j, or_iff_not_imp_left.2 fun _ => ⟨hj, by omega, d + 2, by rw [e, step_back]⟩, e⟩
      --> ⊢ (∃ a, …) → ∃ a, (∃ a_1 < k + 1, position w a_1 = v + step a) ∧ v + step a = u
      · rintro ⟨j, hj, rfl⟩
        --> j : ℕ;  hj : j = k ∨ j < k + 1 ∧ j + 1 < k + 1 ∧ ∃ d, v = position w j + step d
        --> ⊢ ∃ a, (∃ a_1 < k + 1, position w a_1 = v + step a) ∧ v + step a = position w j
        obtain ⟨hj, d, e⟩ : j < k + 1 ∧ ∃ d, v = position w j + step d := by
          rcases hj with rfl | hj
          --> ih : j ≤ n → #(adj (upto w j) 0) + #(adj (upto w j) 1) = j + ∑ m ∈ range (j + 1), …;  h : j + 1 ≤ n
          --> h1 : SAW (w ⟨j, h⟩ :: upto w j);  hk : v = position w j + step (w ⟨j, h⟩)
          --> ⊢ j < j + 1 ∧ ∃ d, v = position w j + step d
          exacts [⟨by omega, _, hk⟩, ⟨hj.1, hj.2.2⟩]
        exact ⟨d + 2, ⟨j, hj, by rw [e, step_back]⟩, by rw [e, step_back]⟩
    have := congrArg card e
    --> this : #(image (fun x => v + step x) A) = #(image (position w) (insert k B))
    rw [card_image_of_injective _ fun _ _ h => step_inj (add_left_cancel h), card_image_of_injOn,
      card_insert_of_notMem (by simp [B])] at this
    --> this : #A = #B + 1
    · omega
    --> this : #A = #(image (position w) (insert k B))  ⊢ Set.InjOn (position w) ↑(insert k B)
    · intro i hi j hj e
      --> i : ℕ;  hi : i ∈ ↑(insert k B);  j : ℕ;  hj : j ∈ ↑(insert k B);  e : position w i = position w j
      --> ⊢ i = j
      have hb (i : ℕ) (hi : i ∈ insert k B) : i ≤ n := by
        rcases mem_insert.1 hi with hi | hi
        --> hi : i = k
        · omega
        --> hi : i ∈ B
        · have := mem_range.1 (mem_filter.1 hi).1; /-> this : i < k + 1 -/ omega
      exact le_antisymm (not_lt.1 fun h => hs j i h (hb i hi) e.symm) (not_lt.1 fun h => hs i j h (hb j hj) e)

lemma upto_self : upto w n = (List.ofFn w).reverse := by simp [upto]

def walks (n : ℕ) : Finset Wk := univ.image fun w : Fin n → Fin 4 => upto w n

lemma mem_walks {l : Wk} : l ∈ walks n ↔ l.length = n := by
  simp only [walks, upto_self, mem_image, mem_univ, true_and]
  --> ⊢ (∃ a, (List.ofFn a).reverse = l) ↔ List.length l = n
  refine ⟨by rintro ⟨w, rfl⟩; simp, fun h => ?_⟩
  --> h : List.length l = n  ⊢ ∃ a, (List.ofFn a).reverse = l
  obtain rfl : l.reverse.length = n := by simpa
  exact ⟨l.reverse.get, by rw [List.ofFn_get, List.reverse_reverse]⟩

open Classical in
lemma partition_eq (z : ℝ) (n : ℕ) : partition n * z ^ n = ∑ l ∈ walks n with SAW l, fw z l := by
  rw [sum_filter, walks, sum_image (by intro _ _ _ _ h; simpa [upto_self] using h), partition, sum_mul]
  --> ⊢ ∑ i, (if SelfAvoiding i then (3 / 2) ^ contacts i * 2 ^ (position i n).1 else 0) * z ^ n = ∑ x, if SAW (upto x n) then fw z (upto x n) else 0
  refine sum_congr rfl fun w _ => ?_
  --> w : Fin n → Fin 4;  x✝ : w ∈ univ
  --> ⊢ (if SelfAvoiding w then (3 / 2) ^ contacts w * 2 ^ (position w n).1 else 0) * z ^ n = if SAW (upto w n) then fw z (upto w n) else 0
  rw [ite_zero_mul]
  --> ⊢ (if SelfAvoiding w then … * z ^ n else 0) = …
  refine if_ctx_congr (saw_upto le_rfl).symm (fun h => ?_) fun _ => rfl
  --> h : SAW (upto w n)  ⊢ (3 / 2) ^ contacts w * 2 ^ (position w n).1 * z ^ n = fw z (upto w n)
  have : (2 / 3 * z) ^ n * (3 / 2) ^ n = z ^ n := by rw [← mul_pow]; congr 1; /-> ⊢ 2 / 3 * z * (3 / 2) = z -/ ring
  rw [fw, wt, adj_upto ((saw_upto le_rfl).1 h) le_rfl, pos_upto, ← contacts, upto_self,
    List.length_reverse, List.length_ofFn, ← this]
  --> ⊢ … * ((2 / 3 * z) ^ n * (3 / 2) ^ n) = (2 / 3 * z) ^ n * (3 / 2) ^ (n + contacts w) * 2 ^ (position w n).1
  ring

lemma one_le_partition (n : ℕ) : 1 ≤ partition n := by
  have hp (k : ℕ) (h : k ≤ n) : position (fun _ : Fin n => 0) k = ((k : ℤ), 0) := by
    rw [← pos_upto]
    --> ⊢ pos (upto (fun x => 0) k) = (↑k, 0)
    induction k with
    --> h : 0 ≤ n  ⊢ pos (upto (fun x => 0) 0) = (↑0, 0)
    | zero => rfl
    --> ih : k ≤ n → pos (upto (fun x => 0) k) = (↑k, 0);  h : k + 1 ≤ n
    --> ⊢ pos (upto (fun x => 0) (k + 1)) = (↑(k + 1), 0)
    | succ k ih => simp [upto_succ h, pos, ih (by omega), step0]
  --> hp : ∀ k ≤ n, position (fun x => 0) k = (↑k, 0)
  refine le_trans ?_ (single_le_sum (fun w _ => by positivity) (mem_univ fun _ => 0))
  --> ⊢ 1 ≤ if SelfAvoiding fun x => 0 then ((3 / 2) ^ contacts fun x => 0) * 2 ^ (position (fun x => 0) n).1 else 0
  have hs : SelfAvoiding fun _ : Fin n => 0 := fun j k h1 h2 => by simp [hp j (by omega), hp k h2, h1.ne]
  --> hs : SelfAvoiding fun x => 0
  rw [if_pos hs, hp n le_rfl]
  --> ⊢ 1 ≤ ((3 / 2) ^ contacts fun x => 0) * 2 ^ (↑n, 0).1
  exact one_le_mul_of_one_le_of_one_le (one_le_pow₀ (by norm_num)) (one_le_zpow₀ one_le_two (by simp))

lemma partition_le (n : ℕ) : partition n * (1 / 8) ^ n ≤ 21 := by
  classical
  have h := sum_suffix (z := 1 / 4) (by norm_num) (by norm_num) [] {l ∈ walks n | SAW l} (by simp)
  --> h : ∑ l ∈ walks n with SAW l, wt (1 / 4) l ≤ 21 * wt (1 / 4) []
  rw [wt_nil, mul_one] at h
  --> h : ∑ l ∈ walks n with SAW l, wt (1 / 4) l ≤ 21
  refine le_of_mul_le_mul_right ?_ (pow_pos two_pos n)
  --> ⊢ partition n * (1 / 8) ^ n * 2 ^ n ≤ 21 * 2 ^ n
  grw [← h]
  --> ⊢ partition n * (1 / 8) ^ n * 2 ^ n ≤ (∑ l ∈ walks n with SAW l, wt (1 / 4) l) * 2 ^ n
  rw [mul_assoc, ← mul_pow, show (1 / 8 * 2 : ℝ) = 1 / 4 by norm_num, partition_eq, sum_mul]
  --> ⊢ ∑ l ∈ walks n with SAW l, fw (1 / 4) l ≤ ∑ i ∈ walks n with SAW i, wt (1 / 4) i * 2 ^ n
  refine sum_le_sum fun l hl => mul_le_mul_of_nonneg_left ?_ (wt_nonneg (by norm_num) l)
  --> l : Wk;  hl : l ∈ {l ∈ walks n | SAW l}  ⊢ 2 ^ (pos l).1 ≤ 2 ^ n
  rw [← zpow_natCast, ← mem_walks.1 (mem_filter.1 hl).1]
  --> ⊢ 2 ^ (pos l).1 ≤ 2 ^ ↑(List.length l)
  exact zpow_le_zpow_right₀ one_le_two (abs_le.1 (pos_bound l).1).2

lemma eventually_le (hz : 0 < z) {C y : ℝ} (h : ∀ n, partition n * z ^ n ≤ C) (hy : -Real.log z < y) :
    ∀ᶠ n : ℕ in Filter.atTop, Real.log (partition n) / n ≤ y := by
  filter_upwards [(tendsto_const_div_atTop_nhds_zero_nat (Real.log C)).eventually_lt_const (sub_pos.2 hy),
    Filter.eventually_gt_atTop 0] with n h1 h2
  --> n : ℕ;  h1 : Real.log C / ↑n < y - -Real.log z;  h2 : 0 < n
  have h3 := one_le_partition n
  --> h3 : 1 ≤ partition n
  have h4 := Real.log_le_log (by positivity) (h n)
  --> h4 : Real.log (partition n * z ^ n) ≤ Real.log C
  rw [Real.log_mul (by positivity) (by positivity), Real.log_pow] at h4
  --> h4 : Real.log (partition n) + ↑n * Real.log z ≤ Real.log C
  rw [div_lt_iff₀ (by positivity)] at h1
  --> h1 : Real.log C < (y - -Real.log z) * ↑n
  rw [div_le_iff₀ (by positivity)]
  --> ⊢ Real.log (partition n) ≤ y * ↑n
  linarith

theorem upper_of_fint (hz : 0 < z) (hm : z ≤ 0.3) (h : Fint z Bridge) : value ≤ -Real.log z := by
  obtain ⟨C, hC⟩ := h.saw hz.le hm
  --> C : ℝ;  hC : ∀ (S : Finset Wk), (∀ l ∈ S, SAW l) → ∑ l ∈ S, fw z l ≤ C
  refine le_of_forall_gt_imp_ge_of_dense fun y hy => Filter.limsup_le_of_le ?_
    (eventually_le hz (fun n => (partition_eq z n).trans_le (hC _ (by simp))) hy)
  --> y : ℝ;  hy : -Real.log z < y
  --> ⊢ Filter.IsCoboundedUnder (fun x1 x2 => x1 ≤ x2) Filter.atTop fun n => Real.log (partition n) / ↑n
  exact Filter.isCoboundedUnder_le_of_le _ fun n =>
    div_nonneg (Real.log_nonneg (one_le_partition n)) n.cast_nonneg

theorem lower_of_not_fint (hz : 0 < z) (h : ¬Fint z Bridge) : -Real.log z ≤ value := by
  contrapose! h
  --> h : value < -Real.log z  ⊢ Fint z Bridge
  obtain ⟨y, h1, h2⟩ := exists_between h
  --> y : ℝ;  h1 : value < y;  h2 : y < -Real.log z
  have h3 := Filter.eventually_lt_of_limsup_lt h1 ⟨_, eventually_le (by norm_num) partition_le (lt_add_one _)⟩
  --> h3 : ∀ᶠ (a : ℕ) in Filter.atTop, Real.log (partition a) / ↑a < y
  have hp (n : ℕ) := one_pos.trans_le (one_le_partition n)
  --> hp : ∀ (n : ℕ), 0 < partition n
  have h0 (n : ℕ) := (mul_pos (hp n) (pow_pos hz n)).le
  --> h0 : ∀ (n : ℕ), 0 ≤ partition n * z ^ n
  have hs : Summable fun n => partition n * z ^ n := by
    refine (Real.summable_exp_nat_mul_iff.2 (lt_neg_iff_add_neg.1 h2)).of_norm_bounded_eventually_nat ?_
    --> ⊢ ∀ᶠ (i : ℕ) in Filter.atTop, ‖partition i * z ^ i‖ ≤ Real.exp (↑i * (y + Real.log z))
    filter_upwards [h3, Filter.eventually_gt_atTop 0] with n h4 hn
    --> n : ℕ;  h4 : Real.log (partition n) / ↑n < y;  hn : 0 < n
    --> ⊢ ‖partition n * z ^ n‖ ≤ Real.exp (↑n * (y + Real.log z))
    rw [div_lt_iff₀ (by positivity)] at h4
    --> h4 : Real.log (partition n) < y * ↑n
    rw [Real.norm_of_nonneg (h0 n)]
    --> ⊢ partition n * z ^ n ≤ Real.exp (↑n * (y + Real.log z))
    refine Real.le_exp_of_log_le ?_
    --> ⊢ Real.log (partition n * z ^ n) ≤ ↑n * (y + Real.log z)
    rw [Real.log_mul (hp n).ne' (by positivity), Real.log_pow]
    --> ⊢ Real.log (partition n) + ↑n * Real.log z ≤ ↑n * (y + Real.log z)
    linarith
  refine ⟨∑' n, partition n * z ^ n, fun S hS => ?_⟩
  --> S : Finset Wk;  hS : ∀ l ∈ S, Bridge l  ⊢ ∑ l ∈ S, fw z l ≤ ∑' (n : ℕ), partition n * z ^ n
  rw [← sum_fiberwise_of_maps_to fun l => mem_image_of_mem List.length]
  --> ⊢ ∑ j ∈ image List.length S, ∑ i ∈ S with i.length = j, fw z i ≤ ∑' (n : ℕ), partition n * z ^ n
  refine le_trans (sum_le_sum fun n _ => ?_) (hs.sum_le_tsum _ fun n _ => h0 n)
  --> n : ℕ;  x✝ : n ∈ image List.length S  ⊢ ∑ i ∈ S with i.length = n, fw z i ≤ partition n * z ^ n
  rw [partition_eq]
  --> ⊢ ∑ i ∈ S with i.length = n, fw z i ≤ ∑ l ∈ walks n with SAW l, fw z l
  refine sum_le_sum_of_subset_of_nonneg (fun l hl => ?_) fun l _ _ => fw_nonneg hz.le l
  --> l : List (Fin 4);  hl : l ∈ {i ∈ S | i.length = n}  ⊢ l ∈ {l ∈ walks n | SAW l}
  simp only [mem_filter, mem_walks] at hl ⊢
  --> hl : l ∈ S ∧ l.length = n  ⊢ l.length = n ∧ SAW l
  exact ⟨hl.2, (hS l hl.1).1⟩

end
end Poly.Walk
end

section -- Walk.Main
/-! `value` is determined by the transience of the gap model. -/

namespace Poly.Walk
open scoped ENNReal
open Problem Finset

variable {k n : ℕ} {l : Wk} {z : ℝ}

lemma Br.siteW (h : Br k n l) (x) : siteW x k n (full k l) =
    2 ^ k * ((rt * rt) ^ (#(adj l 0) + 1) * ((rt * rt) ^ #(adj l 1) * x ^ (l.length + 1))) := by
  have p (c : ℝ≥0∞) (P : Site → Prop) [DecidablePred P] :
      (∏ v ∈ rect k n, if P v ∧ full k l v ≠ vac then c else 1) = c ^ #{v ∈ sites l | P v} := by
    rw [← prod_filter, prod_const]
    --> ⊢ c ^ #({a ∈ rect k n | P a ∧ full k l a ≠ vac}) = c ^ #({v ∈ sites l | P v})
    congr 2; ext v
    --> v : Site  ⊢ v ∈ {a ∈ rect k n | P a ∧ full k l a ≠ vac} ↔ v ∈ {v ∈ sites l | P v}
    have h1 := @h.sub v
    --> h1 : v ∈ sites l → v ∈ rect k n
    have h2 : (-1, 0) ∉ rect k n := by simp [mem_rect]
    simp only [mem_filter, Ne, h.eq_vac]
    --> ⊢ v ∈ rect k n ∧ P v ∧ ¬(v ∉ sites l ∧ ¬v = (-1, 0)) ↔ v ∈ sites l ∧ P v
    exact ⟨fun g => ⟨by_contra fun e => g.2.2 ⟨e, ne_of_mem_of_not_mem g.1 h2⟩, g.2.1⟩, fun g => ⟨h1 g.1, g.2, fun e => e.1 g.1⟩⟩
  simp only [Walk.siteW, prod_mul_distrib, near, p]
  --> ⊢ 2 ^ k * ((rt * rt) ^ #({v ∈ sites l | full k l (v + step 2) ≠ vac}) * ((rt * rt) ^ #({v ∈ sites l | full k l (v + step 3) ≠ vac}) * ∏ x_1 ∈ rect k n, if full k l x_1 = vac then 1 else x)) = …
  rw [← card_adj_opp l 0, ← card_adj_opp l 1, ← h.saw.card, ← card_insert_of_notMem (a := 0) (s := adj l (0 + 2))
    fun g => absurd (up_of_sub h.sub _ (mem_filter.1 g).2) (by decide)]
  --> ⊢ … = 2 ^ k * ((rt * rt) ^ #(insert 0 (adj l (0 + 2))) * ((rt * rt) ^ #(adj l (1 + 2)) * x ^ #(sites l)))
  congr 2
  --> ⊢ (rt * rt) ^ #({v ∈ sites l | full k l (v + step 2) ≠ vac}) = (rt * rt) ^ #(insert 0 (adj l (0 + 2)))
  · congr 2; ext v
    --> v : Site  ⊢ v ∈ {v ∈ sites l | full k l (v + step 2) ≠ vac} ↔ v ∈ insert 0 (adj l (0 + 2))
    have h1 : v + step 2 = (-1, 0) ↔ v = 0 := add_eq_right
    have h2 := zero_mem_sites l
    --> h2 : 0 ∈ sites l
    simp only [adj, mem_filter, mem_insert, Ne, h.eq_vac, h1, zero_add]
    --> ⊢ v ∈ sites l ∧ ¬(v + step 2 ∉ sites l ∧ ¬v = 0) ↔ v = 0 ∨ v ∈ sites l ∧ v + step 2 ∈ sites l
    obtain rfl | g := eq_or_ne v 0 <;> simp [*]
  --> ⊢ … = (rt * rt) ^ #(adj l (1 + 2)) * x ^ #(sites l)
  congr 1
  --> ⊢ (rt * rt) ^ #({v ∈ sites l | full k l (v + step 3) ≠ vac}) = (rt * rt) ^ #(adj l (1 + 2))
  · refine congrArg (_ ^ #·) (filter_congr fun v hv => ?_)
    --> v : Site;  hv : v ∈ sites l  ⊢ full k l (v + step 3) ≠ vac ↔ v + step (1 + 2) ∈ sites l
    have := up_of_sub h.sub v hv
    --> this : 0 ≤ v.1
    have h1 : v + step 3 ≠ (-1, 0) := by simp [step3, Prod.ext_iff]; /-> ⊢ v.1 = -1 → ¬v.2 + -1 = 0 -/ omega
    simp [h.eq_vac, h1]
  --> ⊢ (∏ x_1 ∈ rect k n, if full k l x_1 = vac then 1 else x) = x ^ #(sites l)
  · simpa using p x fun _ => True

lemma Br.weight (h : Br k n l) (hz : 0 ≤ z) :
    Walk.siteW (.ofReal (2 / 3 * z)) k n (full k l) = .ofReal (2 * z * fw z l) := by
  rw [h.siteW, rt_sq, ← ENNReal.ofReal_ofNat 2]
  --> ⊢ ENNReal.ofReal (OfNat.ofNat 2) ^ k * (ENNReal.ofReal (3 / 2) ^ (#(adj l 0) + 1) * (ENNReal.ofReal (3 / 2) ^ #(adj l 1) * ENNReal.ofReal (2 / 3 * z) ^ (List.length l + 1))) = ENNReal.ofReal (2 * z * fw z l)
  simp (disch := positivity) only [← ENNReal.ofReal_pow, ← ENNReal.ofReal_mul]
  --> ⊢ ENNReal.ofReal (OfNat.ofNat 2 ^ k * ((3 / 2) ^ (#(adj l 0) + 1) * ((3 / 2) ^ #(adj l 1) * (2 / 3 * z) ^ (List.length l + 1)))) = ENNReal.ofReal (2 * z * fw z l)
  rw [fw, wt, h.top, zpow_sub_one₀ two_ne_zero, zpow_natCast]
  --> ⊢ … = ENNReal.ofReal (2 * z * ((2 / 3 * z) ^ List.length l * (3 / 2) ^ (#(adj l 0) + #(adj l 1)) * (2 ^ k * 2⁻¹)))
  congr 1; /-> ⊢ OfNat.ofNat 2 ^ k * … = 2 * z * … -/ ring

open Classical in
noncomputable def bridges (k n : ℕ) : Finset Wk := {l ∈ (range #(rect k n)).biUnion walks | Br k n l}

lemma mem_bridges : l ∈ bridges k n ↔ Br k n l := by
  simpa [bridges, mem_walks] using fun h : Br k n l => h.saw.card.ge.trans (card_le_card h.sub)

/-- The transfer matrix counts the bridges. -/
theorem ret_eq (hz : 0 < z) (k n) : Gap.ret z (k + 1) n = 2 * z * ∑ l ∈ bridges (k + 1) n, fw z l := by
  have h0 (l) : 0 < fw z l := by unfold fw wt; /-> ⊢ 0 < (2 / 3 * z) ^ List.length l * (3 / 2) ^ (#(adj l 0) + #(adj l 1)) * 2 ^ (pos l).1 -/ positivity
  have h1 (l) := mul_pos (mul_pos two_pos hz) (h0 l)
  --> h1 : ∀ (l : Wk), 0 < 2 * z * fw z l
  have e : .ofReal z = .ofReal (2 / 3 * z) * (rt * rt) := by
    rw [rt_sq, ← ENNReal.ofReal_mul (by positivity)]; congr 1; /-> ⊢ z = 2 / 3 * z * (3 / 2) -/ ring
  rw [mul_sum]
  --> ⊢ Gap.ret z (k + 1) n = ∑ i ∈ bridges (k + 1) n, 2 * z * fw z i
  refine (ENNReal.ofReal_eq_ofReal_iff (iter_nonneg hz.le ..) (sum_nonneg fun l _ => (h1 l).le)).1 ?_
  --> ⊢ ENNReal.ofReal ((Gap.rowOp z)^[k + 1] (Gap.delta [Gap.Letter.o]) (Gap.pad n n [Gap.Letter.o])) = ENNReal.ofReal (∑ i ∈ bridges (k + 1) n, 2 * z * fw z i)
  rw [← Gap.ret, ret_retA hz.le, e, retA_good, ENNReal.ofReal_sum_of_nonneg fun l _ => (h1 l).le]
  --> ⊢ (∑' (σ : Site → Cell), if Good (k + 1) n σ then siteW (ENNReal.ofReal (2 / 3 * z)) (k + 1) n σ else 0) = ∑ i ∈ bridges (k + 1) n, ENNReal.ofReal (2 * z * fw z i)
  classical
  rw [tsum_eq_sum (s := (bridges (k + 1) n).image (full (k + 1))), sum_image]
  --> ⊢ (∑ x ∈ bridges (k + 1) n, if Good (k + 1) n (full (k + 1) x) then siteW (ENNReal.ofReal (2 / 3 * z)) (k + 1) n (full (k + 1) x) else 0) = …
  · exact sum_congr rfl fun l hl => by rw [if_pos (mem_bridges.1 hl).good, (mem_bridges.1 hl).weight hz.le]
  --> ⊢ Set.InjOn (full (k + 1)) ↑(bridges (k + 1) n)
  · intro l h l' h' e
    --> l : Wk;  h : l ∈ ↑(bridges (k + 1) n);  l' : Wk;  h' : l' ∈ ↑(bridges (k + 1) n)
    --> e : full (k + 1) l = full (k + 1) l'  ⊢ l = l'
    rw [mem_coe, mem_bridges] at h h'
    --> h : Br (k + 1) n l;  h' : Br (k + 1) n l'
    exact (h.suffix h' e l.suffix_refl).sublist.antisymm (h'.suffix h e.symm l'.suffix_refl).sublist
  --> ⊢ ∀ b ∉ image (full (k + 1)) (bridges (k + 1) n), (if Good (k + 1) n b then siteW (ENNReal.ofReal (2 / 3 * z)) (k + 1) n b else 0) = 0
  · refine fun σ h => if_neg fun g => h ?_
    --> σ : Site → Cell;  h : σ ∉ image (full (k + 1)) (bridges (k + 1) n);  g : Good (k + 1) n σ
    --> ⊢ σ ∈ image (full (k + 1)) (bridges (k + 1) n)
    obtain ⟨l, b, rfl⟩ := g.exists_walk
    --> l : Wk;  b : Br (k + 1) n l;  h : full (k + 1) l ∉ image (full (k + 1)) (bridges (k + 1) n)
    --> g : Good (k + 1) n (full (k + 1) l)  ⊢ full (k + 1) l ∈ image (full (k + 1)) (bridges (k + 1) n)
    exact mem_image_of_mem _ (mem_bridges.2 b)

lemma sum_ret (hz : 0 < z) (N n) : ∑ k ∈ range (N + 1), Gap.ret z k n =
    2 * z * ∑ l ∈ (range N).biUnion fun k => bridges (k + 1) n, fw z l + Gap.ret z 0 n := by
  rw [sum_range_succ', sum_biUnion, mul_sum]
  --> ⊢ ∑ k ∈ range N, Gap.ret z (k + 1) n + Gap.ret z 0 n = ∑ i ∈ range N, 2 * z * ∑ i ∈ bridges (i + 1) n, fw z i + Gap.ret z 0 n
  · simp only [ret_eq hz]
  --> ⊢ (↑(range N)).PairwiseDisjoint fun k => bridges (k + 1) n
  · refine fun i _ j _ ne => disjoint_left.2 fun l h h' => ?_
    --> i : ℕ;  x✝¹ : i ∈ ↑(range N);  j : ℕ;  x✝ : j ∈ ↑(range N);  ne : i ≠ j;  l : Wk
    --> h : l ∈ (fun k => bridges (k + 1) n) i;  h' : l ∈ (fun k => bridges (k + 1) n) j  ⊢ False
    have := (mem_bridges.1 h).top
    --> this : (pos l).1 = ↑(i + 1) - 1
    have := (mem_bridges.1 h').top
    --> this : (pos l).1 = ↑(j + 1) - 1
    omega

theorem transient_iff (hz : 0 < z) : Gap.Transient z ↔ Fint z Bridge := by
  have h0 (k n) : 0 ≤ Gap.ret z k n := iter_nonneg hz.le ..
  refine ⟨fun ⟨C, h⟩ => ⟨C / (2 * z), fun S hS => ?_⟩, fun ⟨C, h⟩ => ⟨2 * z * C + 1, fun N n => ?_⟩⟩
  --> x✝ : Gap.Transient z;  C : ℝ;  h : ∀ (N n : ℕ), ∑ k ∈ range N, Gap.ret z k n ≤ C;  S : Finset Wk
  --> hS : ∀ l ∈ S, Bridge l  ⊢ ∑ l ∈ S, fw z l ≤ C / (2 * z)
  · obtain ⟨n, hn⟩ : ∃ n, ∀ l ∈ S, l.length ≤ n := ⟨_, fun _ => le_sup⟩
    grw [le_div_iff₀' (by positivity), ← h (n + 2) n, sum_ret hz, ← h0, add_zero]
    --> ⊢ 2 * z * ∑ l ∈ S, fw z l ≤ 2 * z * ∑ l ∈ (range (n + 1)).biUnion fun k => bridges (k + 1) n, fw z l
    refine mul_le_mul_of_nonneg_left
      (sum_le_sum_of_subset_of_nonneg (fun l hl => ?_) fun l _ _ => fw_nonneg hz.le l) (by positivity)
    --> l : Wk;  hl : l ∈ S  ⊢ l ∈ (range (n + 1)).biUnion fun k => bridges (k + 1) n
    have b (v) (hv : v ∈ sites l) : (0 ≤ v.1 ∧ v.1 ≤ (pos l).1) ∧ v.1 ≤ n ∧ -n ≤ v.2 ∧ v.2 ≤ n := by
      refine ⟨(hS l hl).2 v hv, ?_⟩
      --> ⊢ v.1 ≤ ↑n ∧ -↑n ≤ v.2 ∧ v.2 ≤ ↑n
      obtain ⟨m, hm, rfl⟩ := mem_sites.1 hv
      --> m : List (Fin 4);  hm : m <:+ l;  hv : pos m ∈ sites l
      --> ⊢ (pos m).1 ≤ ↑n ∧ -↑n ≤ (pos m).2 ∧ (pos m).2 ≤ ↑n
      have h1 := hm.length_le.trans (hn l hl)
      --> h1 : m.length ≤ n
      have h2 := pos_bound m
      --> h2 : |(pos m).1| ≤ ↑m.length ∧ |(pos m).2| ≤ ↑m.length
      simp only [abs_le] at h2; /-> h2 : (-↑m.length ≤ (pos m).1 ∧ (pos m).1 ≤ ↑m.length) ∧ -↑m.length ≤ (pos m).2 ∧ (pos m).2 ≤ ↑m.length -/ omega
    have := b _ (pos_mem l)
    --> this : (0 ≤ (pos l).1 ∧ (pos l).1 ≤ (pos l).1) ∧ (pos l).1 ≤ ↑n ∧ -↑n ≤ (pos l).2 ∧ (pos l).2 ≤ ↑n
    exact mem_biUnion.2 ⟨(pos l).1.toNat, mem_range.2 (by omega),
      mem_bridges.2 ⟨(hS l hl).1, fun v hv => mem_rect.2 (by have := b v hv; omega), by omega⟩⟩
  --> x✝ : Fint z Bridge;  C : ℝ;  h : ∀ (S : Finset Wk), (∀ l ∈ S, Bridge l) → ∑ l ∈ S, fw z l ≤ C
  --> N n : ℕ  ⊢ ∑ k ∈ range N, Gap.ret z k n ≤ 2 * z * C + 1
  · refine (le_add_of_nonneg_right (h0 N n)).trans ?_
    --> ⊢ ∑ k ∈ range N, Gap.ret z k n + Gap.ret z N n ≤ 2 * z * C + 1
    rw [← sum_range_succ (Gap.ret z · n), sum_ret hz]
    --> ⊢ 2 * z * ∑ l ∈ (range N).biUnion fun k => bridges (k + 1) n, fw z l + Gap.ret z 0 n ≤ 2 * z * C + 1
    refine add_le_add (mul_le_mul_of_nonneg_left (h _ fun l hl => ?_) (by positivity)) (ite_le_one le_rfl zero_le_one)
    --> l : Wk;  hl : l ∈ (range N).biUnion fun k => bridges (k + 1) n  ⊢ Bridge l
    obtain ⟨k, -, b⟩ := mem_biUnion.1 hl
    --> k : ℕ;  b : l ∈ bridges (k + 1) n
    obtain ⟨h1, h2, h3⟩ := mem_bridges.1 b
    --> h1 : SAW l;  h2 : sites l ⊆ rect (k + 1) n;  h3 : (pos l).1 = ↑(k + 1) - 1
    exact ⟨h1, fun v hv => by have := mem_rect.1 (h2 hv); /-> v : Site;  hv : v ∈ sites l;  this : 0 ≤ v.1 ∧ v.1 < ↑(k + 1) ∧ -↑n ≤ v.2 ∧ v.2 ≤ ↑n  ⊢ 0 ≤ v.1 ∧ v.1 ≤ (pos l).1 -/ omega⟩

theorem upper (hz : 0 < z) (hm : z ≤ 0.3) (h : Gap.Transient z) : value ≤ -Real.log z :=
  upper_of_fint hz hm ((transient_iff hz).1 h)

theorem lower (hz : 0 < z) (h : ¬Gap.Transient z) : -Real.log z ≤ value :=
  lower_of_not_fint hz (mt (transient_iff hz).2 h)

end Poly.Walk
end

section -- Baseline.Lower
namespace Poly.Walk
open Problem Finset

def PD (l : Wk) : Prop := Bridge l ∧
  ∀ v ∈ sites l, v.1 = (pos l).1 → (entry l ≠ 1 → v.2 ≤ (pos l).2) ∧ (entry l ≠ 3 → (pos l).2 ≤ v.2)

lemma PD.cons {d l} (h : PD l) (hd : d = 0 ∨ d = 1 ∧ entry l ≠ 1 ∨ d = 3 ∧ entry l ≠ 3) : PD (d :: l) := by
  obtain ⟨⟨h1, h2⟩, h3⟩ := h
  --> h3 : ∀ v ∈ sites l, v.1 = (pos l).1 → (entry l ≠ 1 → v.2 ≤ (pos l).2) ∧ (entry l ≠ 3 → (pos l).2 ≤ v.2)
  --> h1 : SAW l;  h2 : ∀ v ∈ sites l, 0 ≤ v.1 ∧ v.1 ≤ (pos l).1
  have := h2 _ (pos_mem l)
  --> this : 0 ≤ (pos l).1 ∧ (pos l).1 ≤ (pos l).1
  rw [PD, Bridge, SAW, entry, sites, pos, forall_mem_insert, forall_mem_insert]
  have e : pos l + step d = ((pos l).1 + (step d).1, (pos l).2 + (step d).2) := rfl
  rw [e]; clear e
  rcases hd with rfl | ⟨rfl, g⟩ | ⟨rfl, g⟩ <;> simp only [step0, step1, step3] <;> grind

lemma baseline_lower : ¬Fint 0.281 Bridge := by
  have h0 := fw_nonneg (z := 0.281) (by norm_num)
  --> h0 : ∀ (l : Wk), 0 ≤ fw 0.281 l
  have h1 {d l} (h : SAW (d :: l)) : fw 0.281 l * (0.281 * 2 ^ (step d).1) ≤ fw 0.281 (d :: l) := by
    have : 1 ≤ #{e | pos (d :: l) + step e ∈ sites l} := card_pos.2 ⟨d + 2, mem_filter.2 ⟨mem_univ _, back_mem d l⟩⟩
    rw [fw, fw, wt, wt, h.adj_cons]
    --> ⊢ (2 / 3 * 0.281) ^ l.length * (3 / 2) ^ (#(adj l 0) + #(adj l 1)) * 2 ^ (pos l).1 * (0.281 * 2 ^ (step d).1) ≤ (2 / 3 * 0.281) ^ (d :: l).length * (3 / 2) ^ (#(adj l 0) + #(adj l 1) + #{e | pos (d :: l) + step e ∈ sites l}) * 2 ^ (pos (d :: l)).1
    grw [← this]
    --> ⊢ … ≤ (2 / 3 * 0.281) ^ (d :: l).length * (3 / 2) ^ (#(adj l 0) + #(adj l 1) + 1) * 2 ^ (pos (d :: l)).1
    · rw [pos, Prod.fst_add, zpow_add₀ two_ne_zero, List.length_cons]; /-> ⊢ … ≤ (2 / 3 * 0.281) ^ (l.length + 1) * … * (2 ^ (pos l).1 * 2 ^ (step d).1) -/ exact le_of_eq (by ring)
    --> ⊢ 1 ≤ 3 / 2
    · norm_num
  let V (e : Fin 4) : ℝ := if e = 2 then 1 else 0.78
  let D (e : Fin 4) : Finset (Fin 4) := {d | d = 0 ∨ d = 1 ∧ e ≠ 1 ∨ d = 3 ∧ e ≠ 3}
  have h2 (e) : 1.0001 * V e ≤ ∑ d ∈ D e, 0.281 * 2 ^ (step d).1 * V (d + 2) := by
    rw [sum_filter, Fin.sum_univ_four]; /-> ⊢ 1.0001 * V e ≤ (((if 0 = 0 ∨ 0 = 1 ∧ e ≠ 1 ∨ 0 = 3 ∧ e ≠ 3 then 0.281 * 2 ^ (step 0).1 * V (0 + 2) else 0) + if 1 = 0 ∨ 1 = 1 ∧ e ≠ 1 ∨ 1 = 3 ∧ e ≠ 3 then 0.281 * 2 ^ (step 1).1 * V (1 + 2) else 0) + if 2 = 0 ∨ 2 = 1 ∧ e ≠ 1 ∨ 2 = 3 ∧ e ≠ 3 then 0.281 * 2 ^ (step 2).1 * V (2 + 2) else 0) + if 3 = 0 ∨ 3 = 1 ∧ e ≠ 1 ∨ 3 = 3 ∧ e ≠ 3 then 0.281 * 2 ^ (step 3).1 * V (3 + 2) else 0 -/ fin_cases e <;> simp [V, step] <;> norm_num
  have h3 (n : ℕ) : ∃ S : Finset Wk, (∀ l ∈ S, PD l) ∧ 1.0001 ^ n ≤ ∑ l ∈ S, fw 0.281 l * V (entry l) := by
    induction n with
    --> ⊢ ∃ S, (∀ l ∈ S, PD l) ∧ 1.0001 ^ 0 ≤ ∑ l ∈ S, fw 0.281 l * V (entry l)
    | zero => exact ⟨{[]}, by simp [PD, Bridge, SAW, sites, pos], by simp [fw, wt_nil, pos, V, entry]⟩
    | succ n ih =>
      --> ih : ∃ S, (∀ l ∈ S, PD l) ∧ 1.0001 ^ n ≤ ∑ l ∈ S, fw 0.281 l * V (entry l)
      --> ⊢ ∃ S, (∀ l ∈ S, PD l) ∧ 1.0001 ^ (n + 1) ≤ ∑ l ∈ S, fw 0.281 l * V (entry l)
      obtain ⟨S, h, g⟩ := ih
      --> S : Finset Wk;  h : ∀ l ∈ S, PD l;  g : 1.0001 ^ n ≤ ∑ l ∈ S, fw 0.281 l * V (entry l)
      refine ⟨(S.sigma fun l => D (entry l)).image fun x => x.2 :: x.1,
        forall_mem_image.2 fun x hx => (h _ (mem_sigma.1 hx).1).cons (mem_filter.1 (mem_sigma.1 hx).2).2, ?_⟩
      --> ⊢ 1.0001 ^ (n + 1) ≤ ∑ l ∈ image (fun x => x.snd :: x.fst) (S.sigma fun l => D (entry l)), fw 0.281 l * V (entry l)
      grw [pow_succ', g, sum_image (by rintro ⟨⟩ - ⟨⟩ - ⟨⟩; rfl), sum_sigma, mul_sum]
      --> ⊢ ∑ i ∈ S, 1.0001 * (fw 0.281 i * V (entry i)) ≤ ∑ a ∈ S, ∑ s ∈ D (entry a), fw 0.281 (⟨a, s⟩.snd :: ⟨a, s⟩.fst) * V (entry (⟨a, s⟩.snd :: ⟨a, s⟩.fst))
      refine sum_le_sum fun l hl => ?_
      --> l : Wk;  hl : l ∈ S
      --> ⊢ 1.0001 * (fw 0.281 l * V (entry l)) ≤ ∑ s ∈ D (entry l), fw 0.281 (⟨l, s⟩.snd :: ⟨l, s⟩.fst) * V (entry (⟨l, s⟩.snd :: ⟨l, s⟩.fst))
      have := h0 l
      --> this : 0 ≤ fw 0.281 l
      grw [mul_left_comm, h2, mul_sum]
      --> ⊢ ∑ i ∈ D (entry l), fw 0.281 l * (0.281 * 2 ^ (step i).1 * V (i + 2)) ≤ …
      exact sum_le_sum fun d hd => (mul_assoc ..).ge.trans
        (mul_le_mul_of_nonneg_right (h1 ((h l hl).cons (mem_filter.1 hd).2).1.1) (by positivity))
  rintro ⟨C, h⟩
  --> C : ℝ;  h : ∀ (S : Finset Wk), (∀ l ∈ S, Bridge l) → ∑ l ∈ S, fw 0.281 l ≤ C  ⊢ False
  obtain ⟨n, hn⟩ := pow_unbounded_of_one_lt C (y := 1.0001) (by norm_num)
  --> n : ℕ;  hn : C < 1.0001 ^ n
  obtain ⟨S, a, b⟩ := h3 n
  --> S : Finset Wk;  a : ∀ l ∈ S, PD l;  b : 1.0001 ^ n ≤ ∑ l ∈ S, fw 0.281 l * V (entry l)
  exact hn.not_ge (b.trans ((sum_le_sum fun l _ => mul_le_of_le_one_right (h0 l)
    (ite_le_one le_rfl (by norm_num))).trans (h S fun l hl => (a l hl).1)))

end Poly.Walk
end

section -- Baseline.Upper
namespace Poly.Walk
open Problem Finset

lemma baseline_upper : Fint 0.22 Bridge := by
  have h0 := fw_nonneg (z := 0.22) (by norm_num)
  --> h0 : ∀ (l : Wk), 0 ≤ fw 0.22 l
  refine ⟨_, fun S h => sum_le_pot (X := ![100, 50, 25, 50]) h0 (by simp [Fin.forall_fin_succ])
    (fun d l h => ?_) [] S fun l hl => ⟨(h l hl).1, by simp⟩⟩
  --> S : Finset Wk;  h✝ : ∀ l ∈ S, Bridge l;  d : Fin 4;  l : List (Fin 4);  h : SAW (d :: l)
  --> ⊢ pot (fw 0.22) ![100, 50, 25, 50] (d :: l) ≤ fw 0.22 l * ![100, 50, 25, 50] d
  have this (P : Fin 4 → Prop) [DecidablePred P] (g : P (d + 2)) :
      (2 / 3 * 0.22 : ℝ) * (3 / 2) ^ #{e | P e} * 2 ^ (step d).1 * (1 + ∑ e with ¬P e, ![100, 50, 25, 50] e) ≤
        ![100, 50, 25, 50] d := by
    rw [card_filter, sum_filter, Fin.sum_univ_four, Fin.sum_univ_four]
    --> ⊢ 2 / 3 * 0.22 * (3 / 2) ^ ((((if P 0 then 1 else 0) + if P 1 then 1 else 0) + if P 2 then 1 else 0) + if P 3 then 1 else 0) * 2 ^ (step d).1 * (1 + ((((if ¬P 0 then ![100, 50, 25, 50] 0 else 0) + if ¬P 1 then ![100, 50, 25, 50] 1 else 0) + if ¬P 2 then ![100, 50, 25, 50] 2 else 0) + if ¬P 3 then ![100, 50, 25, 50] 3 else 0)) ≤ ![100, 50, 25, 50] d
    clear h h0
    --> h : ∀ l ∈ S, Bridge l
    by_cases P 0 <;> by_cases P 1 <;> by_cases P 2 <;> by_cases P 3 <;>
      rcases dir_cases d with rfl | rfl | rfl | rfl <;> simp_all [step] <;> norm_num
  refine le_trans (le_of_eq ?_)
    (mul_le_mul_of_nonneg_left (this (pos (d :: l) + step · ∈ sites l) (back_mem d l)) (h0 l))
  --> ⊢ … = fw 0.22 l * (2 / 3 * 0.22 * (3 / 2) ^ #{e | pos (d :: l) + step e ∈ sites l} * 2 ^ (step d).1 * (1 + ∑ e with pos (d :: l) + step e ∉ sites l, ![100, 50, 25, 50] e))
  rw [pot, fw, fw, wt, wt, h.adj_cons, filter_congr (p := (pos (d :: l) + step · ∉ sites (d :: l)))
    (q := (pos (d :: l) + step · ∉ sites l)) (by simp [sites, pos, step_ne_zero]),
    show (pos (d :: l)).1 = (pos l).1 + (step d).1 from rfl, zpow_add₀ two_ne_zero, List.length_cons]
  --> ⊢ (2 / 3 * 0.22) ^ (l.length + 1) * (3 / 2) ^ (#(adj l 0) + #(adj l 1) + …) * (2 ^ (pos l).1 * 2 ^ (step d).1) * … = (2 / 3 * 0.22) ^ l.length * (3 / 2) ^ (#(adj l 0) + #(adj l 1)) * 2 ^ (pos l).1 * (2 / 3 * 0.22 * (3 / 2) ^ #{e | pos (d :: l) + step e ∈ sites l} * 2 ^ (step d).1 * (1 + ∑ e with pos (d :: l) + step e ∉ sites l, ![100, 50, 25, 50] e))
  ring

end Poly.Walk
end

section -- Engine.Kernel
/-! The packed formats, and the inner products of limbs. -/

namespace Poly.Engine
open Finset
noncomputable section

open Lean Elab Tactic in
/-- `exact`, leaving it to the kernel to compare the types. -/
scoped elab "kernel_exact " t:term : tactic => withMainContext do (← getMainGoal).assign (← elabTerm t none)

theorem of_check {p : Prop} {_ : Decidable p} (h : (if p then 1 else 0) = 1) : p := by simpa using h

theorem eP2_eq {k : ℕ} (h : k < 64) : eP2 k = 2 ^ k := by revert k; /-> ⊢ ∀ {k : ℕ}, k < 64 → eP2 k = 2 ^ k -/ decide +kernel

theorem eP2_big {k : ℕ} (h : 63 ≤ k) : eP2 k = 2 ^ 63 := by
  simp (disch := omega) only [eP2, if_neg]; /-> ⊢ 9223372036854775808 = 2 ^ 63 -/ rfl

theorem eWords_eq (g : ℕ) : eWords g = 8 * ((g % 1024 + 15) / 16) := by unfold eWords; /-> ⊢ 8 * ((g % 1024 + 15) / 16 % 128) = 8 * ((g % 1024 + 15) / 16) -/ omega

variable (P : Tables) (H : ℕ → ℕ)

/-- Digit `l` of entry `j` of the row segment with header `h`. -/
def dA (h nw l j : ℕ) : ℤ := eDigit P h nw l j - 67108864

/-- Digit `m` of entry `j` of the vector segment with descriptor `g`. -/
def dB (g m j : ℕ) : ℤ := eHalf (H (g / 4294967296 + m * (eWords g + 1) + j / 2)) (j + 1) - 67108864

def rowZ (h nw j : ℕ) : ℤ := ∑ l ∈ range (h % 16), dA P h nw l j * 2 ^ (h / 16 % 1024 - 27 * l)

def vecZ (g j : ℕ) : ℤ := ∑ m ∈ range (g / 1048576 % 8), dB H g m j * 2 ^ (g / 1024 % 1024 - 27 * m)

structure Packed (g : ℕ) : Prop where
  le : g ≤ 18446744073709551615 ∧ g % 1024 ≤ 784 ∧ 0 < g / 1048576 % 8
  word : ∀ m < g / 1048576 % 8, ∀ w < eWords g, eWordOk (H (g / 4294967296 + m * (eWords g + 1) + w)) ≤ 134217728
  corr : ∀ m < g / 1048576 % 8, H (g / 4294967296 + m * (eWords g + 1) + eWords g) =
    ∑ w ∈ range (eWords g), eCorr (H (g / 4294967296 + m * (eWords g + 1) + w))
  pad : ∀ m < g / 1048576 % 8, ∀ j < 2 * eWords g, g % 1024 ≤ j → dB H g m j = 0

variable {P H} {i a g h nw tl l m j : ℕ}

theorem eVal_eq : eVal P h nw j = rowZ P h nw j / 2 ^ 512 := by
  simp only [eVal, rowZ, dA, eE]; push_cast; /-> ⊢ ∑ l ∈ range (h % 16), (↑(eDigit P h nw l j) - 67108864) * (2 ^ (h / 16 % 1024 - 27 * l) / 2 ^ 512) = (∑ x ∈ range (h % 16), (↑(eDigit P h nw x j) - 67108864) * 2 ^ (h / 16 % 1024 - 27 * x)) / 2 ^ 512 -/ simp only [sum_div, mul_div_assoc]

theorem half_le {w : ℕ} (h : eWordOk w ≤ 134217728) : |(eHalf w j - 67108864 : ℤ)| ≤ 2 ^ 26 := by
  unfold eWordOk at h; rw [eHalf, abs_le]; /-> h : max (w % 34359738368) (w / 34359738368) ≤ 134217728  ⊢ -2 ^ 26 ≤ ↑(if j % 2 = 0 then w % 34359738368 else w / 34359738368) - 67108864 ∧ ↑(if j % 2 = 0 then w % 34359738368 else w / 34359738368) - 67108864 ≤ 2 ^ 26 -/ split_ifs <;> omega

theorem dA_le (ha : eRowOk P a nw tl = 1) (hj : j < 2 * nw) (l) (hl : l < P.eHd a % 16) :
    |dA P (P.eHd a) nw l j| ≤ 2 ^ 26 :=
  half_le (((of_check ha).2.2.2.2 l hl).1 _ (by omega))

theorem Packed.dB_le (hg : Packed H g) (hj : j < g % 1024) (m) (hm : m < g / 1048576 % 8) : |dB H g m j| ≤ 2 ^ 26 :=
  half_le (hg.word m hm _ (by rw [eWords_eq]; /-> ⊢ j / 2 < 8 * ((g % 1024 + 15) / 16) -/ omega))

theorem abs_mul_le {x y a b : ℤ} (hx : |x| ≤ a) (hy : |y| ≤ b) : |x * y| ≤ a * b :=
  abs_mul x y ▸ mul_le_mul hx hy (abs_nonneg _) ((abs_nonneg _).trans hx)

theorem abs_sum_le' {n : ℕ} {f b : ℕ → ℤ} (h : ∀ j < n, |f j| ≤ b j) : |∑ j ∈ range n, f j| ≤ ∑ j ∈ range n, b j :=
  (abs_sum_le_sum_abs _ _).trans (sum_le_sum fun j hj => h j (mem_range.1 hj))

theorem abs_sum_le {n : ℕ} {f : ℕ → ℤ} {b : ℤ} (h : ∀ j < n, |f j| ≤ b) : |∑ j ∈ range n, f j| ≤ n * b := by
  simpa using abs_sum_le' h

theorem sum_ext {K} [AddCommMonoid K] {n : ℕ} {f g : ℕ → K} (h : ∀ j < n, f j = g j) :
    ∑ j ∈ range n, f j = ∑ j ∈ range n, g j := sum_congr rfl fun j hj => h j (mem_range.1 hj)

theorem sum_tile {K} [AddCommMonoid K] (f : ℕ → K) (B : ℕ → ℕ) (n k : ℕ) (h0 : B 0 = 0) (h : ∀ s < k, B s ≤ B (s + 1)) :
    ∑ s ∈ range k, ∑ j ∈ range (min n (B (s + 1)) - B s), f (B s + j) = ∑ i ∈ range (min n (B k)), f i := by
  induction k with
  --> h : ∀ s < 0, B s ≤ B (s + 1)
  --> ⊢ ∑ s ∈ range 0, ∑ j ∈ range (min n (B (s + 1)) - B s), f (B s + j) = ∑ i ∈ range (min n (B 0)), f i
  | zero => simp [h0]
  | succ k ih =>
    --> ih : (∀ s < k, B s ≤ B (s + 1)) → ∑ s ∈ range k, ∑ j ∈ range (min n (B (s + 1)) - B s), f (B s + j) = ∑ i ∈ range (min n (B k)), f i
    --> h : ∀ s < k + 1, B s ≤ B (s + 1)
    --> ⊢ ∑ s ∈ range (k + 1), ∑ j ∈ range (min n (B (s + 1)) - B s), f (B s + j) = ∑ i ∈ range (min n (B (k + 1))), f i
    have := h k (by omega)
    --> this : B k ≤ B (k + 1)
    rw [sum_range_succ, ih fun s hs => h s (by omega), ← sum_Ico_eq_sum_range]
    --> ⊢ ∑ i ∈ range (min n (B k)), f i + ∑ k ∈ Ico (B k) (min n (B (k + 1))), f k = …
    by_cases hn : n ≤ B k
    --> hn : n ≤ B k
    · simp [hn, hn.trans this]
    --> hn : ¬n ≤ B k
    · rw [min_eq_right (by omega), sum_range_add_sum_Ico _ (by omega)]

theorem sum_blocks {K} [AddCommMonoid K] (f : ℕ → K) (b k : ℕ) :
    ∑ i ∈ range (b * k), f i = ∑ s ∈ range k, ∑ j ∈ range b, f (b * s + j) := by
  induction k <;> simp_all [mul_add, sum_range_add]

theorem wino_eq {A B : ℕ} (hA : eWordOk A ≤ 134217728) (hB : eWordOk B ≤ 134217728) :
    eRun.ker.wino (A + B) = (A % 34359738368 + B % 34359738368) * (A / 34359738368 + B / 34359738368) := by
  unfold eWordOk at hA hB
  --> hA : max (A % 34359738368) (A / 34359738368) ≤ 134217728
  --> hB : max (B % 34359738368) (B / 34359738368) ≤ 134217728
  exact congrArg₂ (· * ·) (by omega) (by omega)

open eRun.ker eRun.ker.chunk in
theorem dot_eq {p q n : ℕ} (hn : n ≤ 49) (hp : p + 7 < 2 ^ 51) (hq : q + 7 < 2 ^ 51) (hi : q + 8 * n ≤ i)
    (h : ∀ w < 8 * n, wino (P.eS (p + w) + H (q + w)) ≤ 2 ^ 28 * 2 ^ 28) :
    eRun.dot P H i (p + 7) (q + 7) n = ∑ w ∈ range (8 * n), wino (P.eS (p + w) + H (q + w)) := by
  have key (p q) (hi : q + 7 < i) (h : ∀ w < 8, wino (P.eS (p + w) + H (q + w)) ≤ 2 ^ 28 * 2 ^ 28) :
      chunk P H i 0 0 0 (p + 7) (q + 7) = ∑ w ∈ range 8, wino (P.eS (p + w) + H (q + w)) := by
    simp only [Nat.forall_lt_succ_right, add_zero] at h
    simp only [chunk, a0, a1, a2, a3, a4, a5, a6, a7, b0, b1, b2, b3, b4, b5, b6, b7, hi, true_or, zero_ne_one, false_and,
      ↓reduceIte, Nat.reduceSubDiff, sum_range_succ, sum_range_zero, add_zero]
    simp (disch := omega) only [Nat.mod_eq_of_lt]
    omega
  have := sum_tile (fun c => ∑ w ∈ range 8, wino (P.eS (p + (8 * c + w)) + H (q + (8 * c + w)))) (7 * ·) n ((n + 6) / 7)
    rfl (by simp)
  --> this : ∑ s ∈ range ((n + 6) / 7), ∑ j ∈ range (min n (7 * (s + 1)) - 7 * s), ∑ w ∈ range 8, wino (P.eS (p + (8 * (7 * s + j) + w)) + H (q + (8 * (7 * s + j) + w))) = ∑ i ∈ range (min n (7 * ((n + 6) / 7))), ∑ w ∈ range 8, wino (P.eS (p + (8 * i + w)) + H (q + (8 * i + w)))
  rw [min_eq_left (b := 7 * _) (by omega)] at this
  --> this : … = ∑ i ∈ range n, …
  rw [sum_blocks, ← this]; clear this
  --> ⊢ eRun.dot P H i (p + 7) (q + 7) n = ∑ s ∈ range ((n + 6) / 7), ∑ j ∈ range (min n (7 * (s + 1)) - 7 * s), ∑ w ∈ range 8, wino (P.eS (p + (8 * (7 * s + j) + w)) + H (q + (8 * (7 * s + j) + w)))
  simp (disch := omega) only [eRun.dot, eRun.ker, ↓if_neg, ↓if_pos, Nat.mod_eq_of_lt, every]
  --> ⊢ ∑ x ∈ range ((n + 6) / 7), chunks P H i (0 - 0) (0 - 0) (0 - 0) n (p + 7) (q + 7) (7 * (x % 8)) = …
  refine sum_ext fun c hc => sum_congr (congrArg _ (by split_ifs <;> omega)) fun d hd => ?_
  --> c : ℕ;  hc : c < (n + 6) / 7;  d : ℕ;  hd : d ∈ range (min n (7 * (c + 1)) - 7 * c)
  --> ⊢ nth P H i (0 - 0) (0 - 0) (0 - 0) (p + 7) (q + 7) (7 * (c % 8) % 64 + d % 8) = ∑ w ∈ range 8, wino (P.eS (p + (8 * (7 * c + d) + w)) + H (q + (8 * (7 * c + d) + w)))
  rw [mem_range] at hd
  --> hd : d < min n (7 * (c + 1)) - 7 * c
  simp (disch := omega) only [nth, Nat.mod_eq_of_lt, add_right_comm _ 7, ← add_assoc]
  --> ⊢ chunk P H i (0 - 0) (0 - 0) (0 - 0) (p + 8 * (7 * c + d) + 7) (q + 8 * (7 * c + d) + 7) = ∑ x ∈ range 8, wino (P.eS (p + 8 * (7 * c + d) + x) + H (q + 8 * (7 * c + d) + x))
  exact key _ _ (by omega) fun w hw => by simpa only [add_assoc] using h _ (by omega)

theorem dot_le (ha : eRowOk P a (eWords g) tl = 1) (hg : Packed H g) (hl : l < P.eHd a % 16) (hm : m < g / 1048576 % 8) :
    |∑ j ∈ range (g % 1024), dA P (P.eHd a) (eWords g) l j * dB H g m j| ≤ (g % 1024 : ℕ) * (2 ^ 26 * 2 ^ 26) :=
  abs_sum_le fun j hj => abs_mul_le (dA_le ha (by rw [eWords_eq]; omega) l hl) (hg.dB_le hj m hm)

theorem limb_lt (hm : m < g / 1048576 % 8) : g / 4294967296 + m * (eWords g + 1) + eWords g < eEnd g := by
  have := Nat.mul_le_mul_right (eWords g + 1) hm
  --> this : m.succ * (eWords g + 1) ≤ g / 1048576 % 8 * (eWords g + 1)
  rw [Nat.succ_mul] at this; unfold eEnd; /-> this : m * (eWords g + 1) + (eWords g + 1) ≤ g / 1048576 % 8 * (eWords g + 1)  ⊢ g / 4294967296 + m * (eWords g + 1) + eWords g < g / 4294967296 + g / 1048576 % 8 * (eWords g + 1) -/ omega

theorem mat_pair (ha : eRowOk P a (eWords g) tl = 1) (hg : Packed H g) (hi : eEnd g ≤ i) (hl : l < P.eHd a % 16)
    (hm : m < g / 1048576 % 8) : have nc := (g % 1024 + 15) / 16 % 128
    (eRun.mat.pair P H i a g 0 0 0 (P.eHd a) nc (8 * nc % 1024) l m : ℤ) =
      (4503599627370496 * (2 * (8 * nc % 1024 % 1024) % 2048) : ℕ) +
        ∑ j ∈ range (g % 1024), dA P (P.eHd a) (eWords g) l j * dB H g m j := by
  obtain ⟨h1, -, -, -, h2⟩ := of_check ha
  --> h1 : P.eHd a ≤ 18446744073709551615
  --> h2 : ∀ l < P.eHd a % 16, (∀ w < eWords g, eWordOk (P.eS (P.eHd a / 16384 + l * eWords g + w)) ≤ 134217728) ∧ P.eHd (a + (l + 1)) = ∑ w ∈ range (eWords g), eCorr (P.eS (P.eHd a / 16384 + l * eWords g + w))
  obtain ⟨wA, cA⟩ := h2 l hl
  --> wA : ∀ w < eWords g, eWordOk (P.eS (P.eHd a / 16384 + l * eWords g + w)) ≤ 134217728
  --> cA : P.eHd (a + (l + 1)) = ∑ w ∈ range (eWords g), eCorr (P.eS (P.eHd a / 16384 + l * eWords g + w))
  have wB := hg.word m hm
  --> wB : ∀ w < eWords g, eWordOk (H (g / 4294967296 + m * (eWords g + 1) + w)) ≤ 134217728
  have key : (∑ w ∈ range (eWords g), eRun.ker.wino (P.eS (P.eHd a / 16384 + l * eWords g + w) +
      H (g / 4294967296 + m * (eWords g + 1) + w)) : ℕ) + ∑ w ∈ range (eWords g), (2 ^ 53 : ℤ) -
      P.eHd (a + (l + 1)) - H (g / 4294967296 + m * (eWords g + 1) + eWords g) =
      ∑ j ∈ range (g % 1024), dA P (P.eHd a) (eWords g) l j * dB H g m j := by
    rw [sum_subset (range_mono (show g % 1024 ≤ 2 * eWords g by rw [eWords_eq]; omega)) (by simp +contextual [hg.pad m hm]),
      sum_blocks _ 2, cA, hg.corr m hm]
    --> ⊢ … - ↑(∑ w ∈ range (eWords g), eCorr (P.eS (P.eHd a / 16384 + l * eWords g + w))) - ↑(∑ w ∈ range (eWords g), eCorr (H (g / 4294967296 + m * (eWords g + 1) + w))) = ∑ s ∈ range (eWords g), ∑ j ∈ range 2, dA P (P.eHd a) (eWords g) l (2 * s + j) * dB H g m (2 * s + j)
    simp only [Nat.cast_sum, ← sum_add_distrib, ← sum_sub_distrib]
    --> ⊢ ∑ x ∈ range (eWords g), (↑(eRun.ker.wino (P.eS (P.eHd a / 16384 + l * eWords g + x) + H (g / 4294967296 + m * (eWords g + 1) + x))) + 2 ^ 53 - ↑(eCorr (P.eS (P.eHd a / 16384 + l * eWords g + x))) - ↑(eCorr (H (g / 4294967296 + m * (eWords g + 1) + x)))) = …
    refine sum_ext fun w hw => ?_
    --> w : ℕ;  hw : w < eWords g
    --> ⊢ ↑(eRun.ker.wino (P.eS (P.eHd a / 16384 + l * eWords g + w) + H (g / 4294967296 + m * (eWords g + 1) + w))) + 2 ^ 53 - ↑(eCorr (P.eS (P.eHd a / 16384 + l * eWords g + w))) - ↑(eCorr (H (g / 4294967296 + m * (eWords g + 1) + w))) = ∑ j ∈ range 2, dA P (P.eHd a) (eWords g) l (2 * w + j) * dB H g m (2 * w + j)
    simp (disch := omega) only [wino_eq (wA w hw) (wB w hw), sum_range_succ, sum_range_zero, dA, dB, eDigit, eHalf, eCorr,
      if_pos, if_neg, Nat.mul_add_div]
    push_cast; ring_nf
  have b := abs_le.1 (dot_le ha hg hl hm)
  --> b : -(↑(g % 1024) * (2 ^ 26 * 2 ^ 26)) ≤ ∑ j ∈ range (g % 1024), dA P (P.eHd a) (eWords g) l j * dB H g m j ∧ ∑ j ∈ range (g % 1024), dA P (P.eHd a) (eWords g) l j * dB H g m j ≤ ↑(g % 1024) * (2 ^ 26 * 2 ^ 26)
  have := limb_lt hm
  --> this : g / 4294967296 + m * (eWords g + 1) + eWords g < eEnd g
  have := hg.le
  --> this : g ≤ 18446744073709551615 ∧ g % 1024 ≤ 784 ∧ 0 < g / 1048576 % 8
  have e := eWords_eq g
  --> e : eWords g = 8 * ((g % 1024 + 15) / 16)
  have : l * eWords g ≤ 16 * 392 := Nat.mul_le_mul (by omega) (by omega)
  have : m * (eWords g + 1) ≤ 8 * 393 := Nat.mul_le_mul (by omega) (by omega)
  clear cA h2
  generalize ∑ j ∈ range (g % 1024), dA P (P.eHd a) (eWords g) l j * dB H g m j = D at *
  --> D : ℤ
  --> key : ↑(∑ w ∈ range (eWords g), eRun.ker.wino (P.eS (P.eHd a / 16384 + l * eWords g + w) + H (g / 4294967296 + m * (eWords g + 1) + w))) + ∑ w ∈ range (eWords g), 2 ^ 53 - ↑(P.eHd (a + (l + 1))) - ↑(H (g / 4294967296 + m * (eWords g + 1) + eWords g)) = D
  --> b : -(↑(g % 1024) * (2 ^ 26 * 2 ^ 26)) ≤ D ∧ D ≤ ↑(g % 1024) * (2 ^ 26 * 2 ^ 26)
  --> ⊢ have nc := (g % 1024 + 15) / 16 % 128; … = … + D
  revert key b
  --> ⊢ ↑(∑ w ∈ range (eWords g), eRun.ker.wino (P.eS (P.eHd a / 16384 + l * eWords g + w) + H (g / 4294967296 + m * (eWords g + 1) + w))) + ∑ w ∈ range (eWords g), 2 ^ 53 - ↑(P.eHd (a + (l + 1))) - ↑(H (g / 4294967296 + m * (eWords g + 1) + eWords g)) = D → -(↑(g % 1024) * (2 ^ 26 * 2 ^ 26)) ≤ D ∧ D ≤ ↑(g % 1024) * (2 ^ 26 * 2 ^ 26) → …
  simp (disch := omega) only [eRun.mat.pair, Nat.mod_eq_of_lt, ite_self, ← e, eRun.mat.pair.ca, eRun.mat.pair.cb,
    ↓if_pos, ↓if_neg]
  --> ⊢ … → … → ↑(eRun.dot P H i (P.eHd a / 16384 + l * eWords g + 7) (g / 4294967296 + m * (eWords g + 1) + 7) ((g % 1024 + 15) / 16) + 18014398509481984 * eWords g - (P.eHd (a + (l + 1)) + H (g / 4294967296 + m * (eWords g + 1) + 7 + eWords g - 7))) = ↑(4503599627370496 * (2 * eWords g)) + D
  rw [add_right_comm _ 7, Nat.add_sub_cancel]
  --> ⊢ … → … → ↑(… - (P.eHd (a + (l + 1)) + H (g / 4294967296 + m * (eWords g + 1) + eWords g))) = …
  rw [dot_eq (by omega) (by omega) (by omega) (by omega), ← e, sum_const, card_range, nsmul_eq_mul]; /-> ⊢ … + ↑(eWords g) * 2 ^ 53 - ↑(P.eHd (a + (l + 1))) - … = D → … → ↑(∑ w ∈ range (eWords g), eRun.ker.wino (P.eS (P.eHd a / 16384 + l * eWords g + w) + H (g / 4294967296 + m * (eWords g + 1) + w)) + 18014398509481984 * eWords g - …) = … -/ omega
  --> ⊢ ∀ w < 8 * ((g % 1024 + 15) / 16), … ≤ 2 ^ 28 * 2 ^ 28
  intro w hw
  --> w : ℕ;  hw : w < 8 * ((g % 1024 + 15) / 16)
  have hA := wA w (e ▸ hw); have hB := wB w (e ▸ hw)
  --> hA : eWordOk (P.eS (P.eHd a / 16384 + l * eWords g + w)) ≤ 134217728
  --> hB : eWordOk (H (g / 4294967296 + m * (eWords g + 1) + w)) ≤ 134217728
  rw [wino_eq hA hB]; unfold eWordOk at hA hB
  --> hA : max (P.eS … % 34359738368) (P.eS (P.eHd a / 16384 + l * eWords g + w) / 34359738368) ≤ 134217728
  --> hB : max (H … % 34359738368) (H (g / 4294967296 + m * (eWords g + 1) + w) / 34359738368) ≤ 134217728
  --> ⊢ (… % 34359738368 + … % 34359738368) * (P.eS (P.eHd a / 16384 + l * eWords g + w) / 34359738368 + H (g / 4294967296 + m * (eWords g + 1) + w) / 34359738368) ≤ 2 ^ 28 * 2 ^ 28
  exact Nat.mul_le_mul (by omega) (by omega)

theorem lin_pair (ha : eRowOk P a 8 tl = 1) (hg : Packed H g) (hi : eEnd g ≤ i) (hj : j < g % 1024) (hl : l < P.eHd a % 16)
    (hm : m < g / 1048576 % 8) :
    (eRun.lin.pair P H i g j 0 0 0 (P.eHd a) (8 * ((g % 1024 + 15) / 16 % 128) % 1024) l m : ℤ) =
      (1 * 4503599627370496 : ℕ) + dA P (P.eHd a) 8 l 0 * dB H g m j := by
  have key {x y : ℕ} (hx : |(x - 67108864 : ℤ)| ≤ 2 ^ 26) (hy : |(y - 67108864 : ℤ)| ≤ 2 ^ 26) :
      ((9007199254740992 + x % 268435456 * (y % 268435456) - 67108864 * (x % 268435456 + y % 268435456) : ℕ) : ℤ) =
        (1 * 4503599627370496 : ℕ) + (x - 67108864) * (y - 67108864) := by
    have := abs_mul_le hx hy
    --> this : |(↑x - 67108864) * (↑y - 67108864)| ≤ 2 ^ 26 * 2 ^ 26
    rw [abs_le] at hx hy this
    --> hx : -2 ^ 26 ≤ ↑x - 67108864 ∧ ↑x - 67108864 ≤ 2 ^ 26
    --> hy : -2 ^ 26 ≤ ↑y - 67108864 ∧ ↑y - 67108864 ≤ 2 ^ 26
    --> this : -(2 ^ 26 * 2 ^ 26) ≤ (↑x - 67108864) * (↑y - 67108864) ∧ (↑x - 67108864) * (↑y - 67108864) ≤ 2 ^ 26 * 2 ^ 26
    simp (disch := omega) only [Nat.mod_eq_of_lt]
    --> ⊢ ↑(9007199254740992 + x * y - 67108864 * (x + y)) = ↑(1 * 4503599627370496) + (↑x - 67108864) * (↑y - 67108864)
    rw [Nat.cast_sub] <;> zify <;> linarith
  refine .trans ?_ (key (dA_le ha (j := 0) (by omega) l hl) (hg.dB_le hj m hm))
  --> ⊢ … = ↑(9007199254740992 + eDigit P (P.eHd a) 8 l 0 % 268435456 * (eHalf (H (g / 4294967296 + m * (eWords g + 1) + j / 2)) (j + 1) % 268435456) - 67108864 * (eDigit P (P.eHd a) 8 l 0 % 268435456 + eHalf (H (g / 4294967296 + m * (eWords g + 1) + j / 2)) (j + 1) % 268435456))
  have := limb_lt hm
  --> this : g / 4294967296 + m * (eWords g + 1) + eWords g < eEnd g
  have e := eWords_eq g
  --> e : eWords g = 8 * ((g % 1024 + 15) / 16)
  rw [eDigit, eHalf, if_pos rfl, Nat.mod_mod_of_dvd _ (by norm_num), mul_comm l]
  --> ⊢ … = ↑(9007199254740992 + P.eS (P.eHd a / 16384 + 8 * l + 0 / 2) % 268435456 * … - 67108864 * (P.eS (P.eHd a / 16384 + 8 * l + 0 / 2) % 268435456 + …))
  simp (disch := omega) only [eRun.lin.pair, Nat.mod_eq_of_lt, ← e, eRun.lin.pair.ca, eRun.mat.pair.cb, if_pos, if_neg,
    Nat.zero_div, add_zero]

end
end Poly.Engine
end

section -- Engine.Store
/-! What `eStoreOk` says about the blocks. -/

namespace Poly.Engine
open Finset

noncomputable def XZ (P : Tables) (b r j : ℕ) : ℤ :=
  if r < P.eRows b ∧ j < P.eCols b then
    rowZ P (P.eHd (eHdr P b r (P.eSegOf j))) (eWords (eLen P (P.eCols b) (P.eSegOf j))) (j - P.eB (P.eSegOf j)) else 0

variable {P : Tables} {b r i j n s s1 a a1 nw nw1 tl tl1 : ℕ}

theorem eX_eq : eX P b r j = XZ P b r j / 2 ^ 512 := by
  unfold eX XZ; split_ifs; /-> h✝ : r < P.eRows b ∧ j < P.eCols b  ⊢ eVal P (P.eHd (eHdr P b r (P.eSegOf j))) (eWords (eLen P (P.eCols b) (P.eSegOf j))) (j - P.eB (P.eSegOf j)) = ↑(rowZ P (P.eHd (eHdr P b r (P.eSegOf j))) (eWords (eLen P (P.eCols b) (P.eSegOf j))) (j - P.eB (P.eSegOf j))) / 2 ^ 512 -/ exacts [eVal_eq, by simp]

theorem eX_supp (h : eX P b r j ≠ 0) : r < P.eRows b ∧ j < P.eCols b := by_contra fun k => h (if_neg k)

theorem seg_lt (h : j < eLen P n s) : P.eB s + j < n := by unfold eLen at h; /-> h : j < min n (P.eB (s + 1)) - P.eB s -/ omega

theorem digits_le {d : ℕ → ℤ} {e : ℕ} (he : 27 * n ≤ e) (h : ∀ l < n, |d l| ≤ 2 ^ 26) :
    |∑ l ∈ range n, d l * 2 ^ (e - 27 * l)| ≤ 5 * 2 ^ 24 * 2 ^ e := by
  induction n generalizing d e with
  --> he : 27 * 0 ≤ e;  h : ∀ l < 0, |d l| ≤ 2 ^ 26
  --> ⊢ |∑ l ∈ range 0, d l * 2 ^ (e - 27 * l)| ≤ 5 * 2 ^ 24 * 2 ^ e
  | zero => simp
  | succ n ih =>
    --> ih : ∀ {d : ℕ → ℤ} {e : ℕ}, 27 * n ≤ e → (∀ l < n, |d l| ≤ 2 ^ 26) → |∑ l ∈ range n, d l * 2 ^ (e - 27 * l)| ≤ 5 * 2 ^ 24 * 2 ^ e
    --> he : 27 * (n + 1) ≤ e;  h : ∀ l < n + 1, |d l| ≤ 2 ^ 26
    --> ⊢ |∑ l ∈ range (n + 1), d l * 2 ^ (e - 27 * l)| ≤ 5 * 2 ^ 24 * 2 ^ e
    obtain ⟨e, rfl⟩ : ∃ k, e = k + 27 := ⟨e - 27, by omega⟩
    --> ⊢ |∑ l ∈ range (n + 1), d l * 2 ^ (e + 27 - 27 * l)| ≤ 5 * 2 ^ 24 * 2 ^ (e + 27)
    rw [sum_range_succ']
    --> ⊢ |∑ k ∈ range n, d (k + 1) * 2 ^ (e + 27 - 27 * (k + 1)) + d 0 * 2 ^ (e + 27 - 27 * 0)| ≤ 5 * 2 ^ 24 * 2 ^ (e + 27)
    grw [abs_add_le, abs_mul, h 0 (by omega)]
    --> ⊢ |…| + 2 ^ 26 * |2 ^ (e + 27 - 27 * 0)| ≤ 5 * 2 ^ 24 * 2 ^ (e + 27)
    simp only [mul_add, mul_one, Nat.add_sub_add_right]
    --> ⊢ |∑ x ∈ range n, d (x + 1) * 2 ^ (e - 27 * x)| + 2 ^ 26 * |2 ^ (e + 27 - 27 * 0)| ≤ 5 * 2 ^ 24 * 2 ^ (e + 27)
    grw [ih (by omega) fun l hl => h _ (by omega)]
    --> ⊢ 5 * 2 ^ 24 * 2 ^ e + 2 ^ 26 * |2 ^ (e + 27 - 27 * 0)| ≤ 5 * 2 ^ 24 * 2 ^ (e + 27)
    simp [pow_add]; /-> ⊢ 83886080 * 2 ^ e + 67108864 * (2 ^ e * 134217728) ≤ 83886080 * (2 ^ e * 134217728) -/ linarith [pow_pos (two_pos (α := ℤ)) e]

theorem same_eq (ha : eRowOk P a nw tl = 1) (ha1 : eRowOk P a1 nw1 tl1 = 1) (h : eSame P (P.eHd a) nw j (P.eHd a1) nw1 i = 1) :
    rowZ P (P.eHd a) nw j = rowZ P (P.eHd a1) nw1 i := by
  have two {h} (nw j) (he : 27 * (h % 16) ≤ h / 16 % 1024) (hl : h % 16 ≤ 2) :
      134217728 * rowZ P h nw j = ((eTwo P h nw j - 9007199321849856 : ℕ) - (9007199321849856 - eTwo P h nw j : ℕ)) *
        2 ^ (h / 16 % 1024) := by
    rw [show ∀ x y : ℕ, ((x - y : ℕ) - (y - x : ℕ) : ℤ) = x - y by omega, rowZ, eTwo]
    --> ⊢ 134217728 * ∑ l ∈ range (h % 16), dA P h nw l j * 2 ^ (h / 16 % 1024 - 27 * l) = (↑((134217728 * if 0 < h % 16 then eDigit P h nw 0 j else 67108864) + if 1 < h % 16 then eDigit P h nw 1 j else 67108864) - ↑9007199321849856) * 2 ^ (h / 16 % 1024)
    generalize h % 16 = n, h / 16 % 1024 = e at *
    --> n e : ℕ;  he : 27 * n ≤ e;  hl : n ≤ 2
    --> ⊢ 134217728 * ∑ l ∈ range n, dA P h nw l j * 2 ^ (e - 27 * l) = (↑((134217728 * if 0 < n then eDigit P h nw 0 j else 67108864) + if 1 < n then eDigit P h nw 1 j else 67108864) - ↑9007199321849856) * 2 ^ e
    interval_cases n; simp; simp [dA]; /-> he : 27 * 1 ≤ e;  hl : 1 ≤ 2  ⊢ 134217728 * ((↑(eDigit P h nw 0 j) - 67108864) * 2 ^ e) = (134217728 * ↑(eDigit P h nw 0 j) + 67108864 - 9007199321849856) * 2 ^ e -/ ring
    --> he : 27 * 2 ≤ e;  hl : 2 ≤ 2
    --> ⊢ 134217728 * ∑ l ∈ range 2, dA P h nw l j * 2 ^ (e - 27 * l) = (↑((134217728 * if 0 < 2 then eDigit P h nw 0 j else 67108864) + if 1 < 2 then eDigit P h nw 1 j else 67108864) - ↑9007199321849856) * 2 ^ e
    obtain ⟨e, rfl⟩ : ∃ k, e = k + 27 := ⟨e - 27, by omega⟩
    --> ⊢ 134217728 * ∑ l ∈ range 2, dA P h nw l j * 2 ^ (e + 27 - 27 * l) = … * 2 ^ (e + 27)
    simp [sum_range_succ, dA]; /-> ⊢ 134217728 * ((↑(eDigit P h nw 0 j) - 67108864) * 2 ^ (e + 27) + (↑(eDigit P h nw 1 j) - 67108864) * 2 ^ e) = (134217728 * ↑(eDigit P h nw 0 j) + ↑(eDigit P h nw 1 j) - 9007199321849856) * 2 ^ (e + 27) -/ ring
  obtain ⟨h1, h2, h⟩ | h := of_check h
  swap; /-> h : eVal P (P.eHd a) nw j = eVal P (P.eHd a1) nw1 i -/ simpa [eVal_eq] using h
  --> h1 : P.eHd a % 16 ≤ 2;  h2 : P.eHd a1 % 16 ≤ 2
  refine mul_left_cancel₀ (a := 134217728) (by simp) ?_
  --> ⊢ 134217728 * rowZ P (P.eHd a) nw j = 134217728 * rowZ P (P.eHd a1) nw1 i
  rw [two _ _ (of_check ha).2.2.2.1 h1, two _ _ (of_check ha1).2.2.2.1 h2]
  --> ⊢ (↑(eTwo P (P.eHd a) nw j - 9007199321849856) - ↑(9007199321849856 - eTwo P (P.eHd a) nw j)) * 2 ^ (P.eHd a / 16 % 1024) = (↑(eTwo P (P.eHd a1) nw1 i - 9007199321849856) - ↑(9007199321849856 - eTwo P (P.eHd a1) nw1 i)) * 2 ^ (P.eHd a1 / 16 % 1024)
  generalize P.eHd a / 16 % 1024 = e, P.eHd a1 / 16 % 1024 = e1, (9007199321849856 : ℕ) = o at h
  --> e e1 o : ℕ
  --> h : eTwo P (P.eHd a) nw j = o ∧ eTwo P (P.eHd a1) nw1 i = o ∨ e - e1 + (e1 - e) < 64 ∧ (eTwo P (P.eHd a) nw j - o) * eP2 (e - e1) = (eTwo P (P.eHd a1) nw1 i - o) * eP2 (e1 - e) ∧ (o - eTwo P (P.eHd a) nw j) * eP2 (e - e1) = (o - eTwo P (P.eHd a1) nw1 i) * eP2 (e1 - e)
  --> ⊢ (↑(eTwo P (P.eHd a) nw j - o) - ↑(o - eTwo P (P.eHd a) nw j)) * 2 ^ e = (↑(eTwo P (P.eHd a1) nw1 i - o) - ↑(o - eTwo P (P.eHd a1) nw1 i)) * 2 ^ e1
  obtain ⟨h1, h2⟩ | ⟨h, h1, h2⟩ := h; /-> h : eSame P (P.eHd a) nw j (P.eHd a1) nw1 i = 1;  h1 : eTwo P (P.eHd a) nw j = o;  h2 : eTwo P (P.eHd a1) nw1 i = o -/ simp [h1, h2]
  --> h : e - e1 + (e1 - e) < 64
  --> h1 : (eTwo P (P.eHd a) nw j - o) * eP2 (e - e1) = (eTwo P (P.eHd a1) nw1 i - o) * eP2 (e1 - e)
  --> h2 : (o - eTwo P (P.eHd a) nw j) * eP2 (e - e1) = (o - eTwo P (P.eHd a1) nw1 i) * eP2 (e1 - e)
  rw [eP2_eq (by omega), eP2_eq (by omega), ← Nat.cast_inj (R := ℤ)] at h1 h2
  --> h1 : ↑((eTwo P (P.eHd a) nw j - o) * 2 ^ (e - e1)) = ↑((eTwo P (P.eHd a1) nw1 i - o) * 2 ^ (e1 - e))
  --> h2 : ↑((o - eTwo P (P.eHd a) nw j) * 2 ^ (e - e1)) = ↑((o - eTwo P (P.eHd a1) nw1 i) * 2 ^ (e1 - e))
  push_cast at h1 h2
  --> h1 : ↑(eTwo P (P.eHd a) nw j - o) * 2 ^ (e - e1) = ↑(eTwo P (P.eHd a1) nw1 i - o) * 2 ^ (e1 - e)
  --> h2 : ↑(o - eTwo P (P.eHd a) nw j) * 2 ^ (e - e1) = ↑(o - eTwo P (P.eHd a1) nw1 i) * 2 ^ (e1 - e)
  rw [show e = e - e1 + min e e1 by omega, congrArg ((2 : ℤ) ^ ·) (show e1 = e1 - e + min e e1 by omega)]
  --> ⊢ … * 2 ^ (e - e1 + min e e1) = … * 2 ^ (e1 - e + min e e1)
  linear_combination (h1 - h2) * 2 ^ min e e1

variable (hS : eStoreOk P = 1)
include hS

theorem exists_seg (hn : n ≤ P.eB 16) (hi : i < n) : ∃ s < 16, ∃ j < eLen P n s, i = P.eB s + j := by
  suffices ∀ k ≤ 16, i < P.eB k → ∃ s < 16, ∃ j < eLen P n s, i = P.eB s + j from this 16 le_rfl (by omega)
  intro k hk h
  --> k : ℕ;  hk : k ≤ 16;  h : i < P.eB k
  induction k with
  --> hk : 0 ≤ 16;  h : i < P.eB 0
  | zero => simp [(of_check hS).1] at h
  --> ih : k ≤ 16 → i < P.eB k → ∃ s < 16, ∃ j < eLen P n s, i = P.eB s + j;  hk : k + 1 ≤ 16
  --> h : i < P.eB (k + 1)
  | succ k ih => exact (lt_or_ge _ _).elim (ih (by omega)) fun _ => ⟨k, hk, i - P.eB k, by unfold eLen; omega, by omega⟩

theorem tile_ok (hb : b < P.eNB) (hs : s < 16) (hs1 : s1 < 16) (hr : r < eLen P (P.eRows b) s)
    (hj : j < eLen P (P.eCols b) s1) :
    eRowOk P (eHdr P b (P.eB s + r) s1) (eWords (eLen P (P.eCols b) s1)) (P.eTl (256 * b + 16 * s + s1)) = 1 ∧
      (P.eTr b = 0 ∨ eTrOk P b (P.eTr b) s s1 = 1) := by
  have : eTileOk P b s s1 = 1 := by
    convert (of_check hS).2.2.2.2.2 (256 * b + 16 * s + s1) (by omega) using 2 <;> omega
  obtain h | h | h := of_check this; omega; /-> h : eLen P (P.eCols b) s1 = 0 -/ omega
  --> h : (∀ r < eLen P (P.eRows b) s, eRowOk P (eHdr P b (P.eB s + r) s1) (eWords (eLen P (P.eCols b) s1)) (P.eTl (256 * b + 16 * s + s1)) = 1) ∧ (P.eTr b = 0 ∨ eTrOk P b (P.eTr b) s s1 = 1)
  exact ⟨h.1 r hr, h.2⟩

theorem XZ_seg (hr : r < P.eRows b) (hs : s < 16) (hj : j < eLen P (P.eCols b) s) :
    XZ P b r (P.eB s + j) = rowZ P (P.eHd (eHdr P b r s)) (eWords (eLen P (P.eCols b) s)) j := by
  simp [XZ, hr, seg_lt hj, ((of_check hS).2.1 s hs).2.2 j (by unfold eLen at hj; /-> hj : j < min (P.eCols b) (P.eB (s + 1)) - P.eB s  ⊢ j < P.eB (s + 1) - P.eB s -/ omega)]

theorem column_ok (hb : b < P.eNB) (hc : P.eCols b = 1) (hs : s < 16) (hr : r < eLen P (P.eRows b) s) :
    eRowOk P (eHdr P b (P.eB s + r) 0) 8 (P.eTl (256 * b + 16 * s)) = 1 ∧
      XZ P b (P.eB s + r) 0 = rowZ P (P.eHd (eHdr P b (P.eB s + r) 0)) 8 0 := by
  obtain ⟨h0, h1, -⟩ := of_check hS
  --> h0 : P.eB 0 = 0
  --> h1 : ∀ s < 16, P.eB s < P.eB (s + 1) ∧ P.eB (s + 1) ≤ 784 + P.eB s ∧ ∀ j < P.eB (s + 1) - P.eB s, P.eSegOf (P.eB s + j) = s
  have e : eLen P (P.eCols b) 0 = 1 := by have := (h1 0 (by omega)).1; unfold eLen; /-> this : P.eB 0 < P.eB (0 + 1)  ⊢ min (P.eCols b) (P.eB (0 + 1)) - P.eB 0 = 1 -/ omega
  simpa [e, h0, eWords] using And.intro (tile_ok hS hb hs (by omega) hr e.ge).1 (XZ_seg hS (seg_lt hr) (by omega) e.ge)

theorem eX_tr (hb : b < P.eNB) (ht : P.eTr b ≠ 0) : eX P (P.eTr b) j i = eX P b i j := by
  obtain ⟨hr, hc, h⟩ := (of_check hS).2.2.2.2.1 b hb
  --> hr : P.eRows b ≤ P.eB 16;  hc : P.eCols b ≤ P.eB 16
  --> h : P.eTr b = 0 ∨ P.eTr b < P.eNB ∧ P.eRows (P.eTr b) = P.eCols b ∧ P.eCols (P.eTr b) = P.eRows b
  obtain ⟨hb1, e1, e2⟩ := h.resolve_left ht
  --> hb1 : P.eTr b < P.eNB;  e1 : P.eRows (P.eTr b) = P.eCols b;  e2 : P.eCols (P.eTr b) = P.eRows b
  by_cases h : i < P.eRows b ∧ j < P.eCols b
  swap; /-> h : ¬(i < P.eRows b ∧ j < P.eCols b) -/ rw [eX, eX, if_neg h, if_neg (by omega)]
  --> h : i < P.eRows b ∧ j < P.eCols b
  obtain ⟨s, hs, i, hi, rfl⟩ := exists_seg hS hr h.1
  --> s : ℕ;  hs : s < 16;  hi : i < eLen P (P.eRows b) s;  h : P.eB s + i < P.eRows b ∧ j < P.eCols b
  --> ⊢ eX P (P.eTr b) j (P.eB s + i) = eX P b (P.eB s + i) j
  obtain ⟨s1, hs1, j, hj, rfl⟩ := exists_seg hS hc h.2
  --> s1 : ℕ;  hs1 : s1 < 16;  hj : j < eLen P (P.eCols b) s1
  --> h : P.eB s + i < P.eRows b ∧ P.eB s1 + j < P.eCols b
  --> ⊢ eX P (P.eTr b) (P.eB s1 + j) (P.eB s + i) = eX P b (P.eB s + i) (P.eB s1 + j)
  obtain ⟨h1, h2⟩ := tile_ok hS hb hs hs1 hi hj
  --> h1 : eRowOk P (eHdr P b (P.eB s + i) s1) (eWords (eLen P (P.eCols b) s1)) (P.eTl (256 * b + 16 * s + s1)) = 1
  --> h2 : P.eTr b = 0 ∨ eTrOk P b (P.eTr b) s s1 = 1
  rw [eX_eq, eX_eq, XZ_seg hS h.1 hs1 hj, XZ_seg hS (e1 ▸ h.2) hs (e2 ▸ hi), e2,
    same_eq h1 (e2 ▸ (tile_ok hS hb1 hs1 hs (e1 ▸ hj) (e2 ▸ hi)).1) (of_check (of_check (h2.resolve_left ht) i hi) j hj)]

theorem XZ_le (hb : b < P.eNB) : |XZ P b i j| ≤ 5 * 2 ^ 24 * 2 ^ 1024 := by
  obtain ⟨hr, hc, -⟩ := (of_check hS).2.2.2.2.1 b hb
  --> hr : P.eRows b ≤ P.eB 16;  hc : P.eCols b ≤ P.eB 16
  by_cases h : i < P.eRows b ∧ j < P.eCols b
  swap; rw [XZ, if_neg h, abs_zero]; /-> h : ¬(i < P.eRows b ∧ j < P.eCols b)  ⊢ 0 ≤ 5 * 2 ^ 24 * 2 ^ 1024 -/ positivity
  --> h : i < P.eRows b ∧ j < P.eCols b
  obtain ⟨s, hs, i, hi, rfl⟩ := exists_seg hS hr h.1
  --> s : ℕ;  hs : s < 16;  hi : i < eLen P (P.eRows b) s;  h : P.eB s + i < P.eRows b ∧ j < P.eCols b
  --> ⊢ |XZ P b (P.eB s + i) j| ≤ 5 * 2 ^ 24 * 2 ^ 1024
  obtain ⟨s1, hs1, j, hj, rfl⟩ := exists_seg hS hc h.2
  --> s1 : ℕ;  hs1 : s1 < 16;  hj : j < eLen P (P.eCols b) s1
  --> h : P.eB s + i < P.eRows b ∧ P.eB s1 + j < P.eCols b
  --> ⊢ |XZ P b (P.eB s + i) (P.eB s1 + j)| ≤ 5 * 2 ^ 24 * 2 ^ 1024
  have ha := (tile_ok hS hb hs hs1 hi hj).1
  --> ha : eRowOk P (eHdr P b (P.eB s + i) s1) (eWords (eLen P (P.eCols b) s1)) (P.eTl (256 * b + 16 * s + s1)) = 1
  have := ((of_check hS).2.1 s1 hs1).2.1
  --> this : P.eB (s1 + 1) ≤ 784 + P.eB s1
  grw [XZ_seg hS h.1 hs1 hj, rowZ, digits_le (of_check ha).2.2.2.1 (dA_le ha (by rw [eWords_eq]; unfold eLen at hj ⊢; /-> hj : j < min (P.eCols b) (P.eB (s1 + 1)) - P.eB s1  ⊢ j < 2 * (8 * (((min (P.eCols b) (P.eB (s1 + 1)) - P.eB s1) % 1024 + 15) / 16)) -/ omega))]
  --> ⊢ 5 * 2 ^ 24 * 2 ^ (P.eHd (eHdr P b (P.eB s + i) s1) / 16 % 1024) ≤ 5 * 2 ^ 24 * 2 ^ 1024
  gcongr <;> omega

end Poly.Engine
end

section -- Engine.Job
/-! A job's circuit, and the part of the interpreter that the two arithmetics share. -/

namespace Poly.Engine
open Finset
noncomputable section

section
variable (P : Tables) (H : ℕ → ℕ) (job : ℕ)

def wireOf (n t : ℕ) : ℕ := P.eTm (P.eNd (P.eJob job 0 + n) / 68719476736 + t)

def circ : Circuit where
  size := P.eJob job 1
  nin := P.eJob job 2
  nout := P.eJob job 3
  dim n := P.eNd (P.eJob job 0 + n) % 65536
  deg n := P.eNd (P.eJob job 0 + n) / 2097152 % 128
  kind n t := wireOf P job n t % 4
  blk n t := wireOf P job n t / 4 % 16777216
  src n t := n - wireOf P job n t / 67108864

def nseg (n : ℕ) : ℕ := P.eNd (P.eJob job 0 + n) / 65536 % 32
def depth (n : ℕ) : ℕ := P.eNd (P.eJob job 0 + n) / 268435456 % 256
def sg (n s : ℕ) : ℕ := P.eSg (16 * (P.eJob job 0 + n) + s)
def su (n s : ℕ) : ℕ := P.eSu (16 * (P.eJob job 0 + n) + s)

def wireZ (kind b i j : ℕ) : ℤ :=
  if 2 ≤ kind then XZ P b i j else if j = i then (if kind = 0 then XZ P 0 b 0 else XZ P b i 0) else 0

/-- `2 ^ 512` times `Circuit.rhs`. -/
def rhsZ {K} [CommRing K] (v : ℕ → ℕ → K) (n i : ℕ) : K := let C := circ P job
  ∑ t ∈ range (C.deg n), ∑ j ∈ range (C.dim (C.src n t)), wireZ P (C.kind n t) (C.blk n t) i j * v (C.src n t) j

def node (V : ℕ → ℕ → ℤ) (n r : ℕ) : ℤ := V (sg P job n (P.eSegOf r)) (r - P.eB (P.eSegOf r))

def wireG (mat lin : ℕ → ℕ → ℕ) (M G s j t : ℕ) : ℕ :=
  let b := t / 4 % 16777216; let src := G - t / 67108864; let k := P.eBk (if t % 4 = 0 then 0 else b)
  let a := k / 512 + (if t % 4 = 0 then b else P.eB s + j) * (k / 16 % 32) * (k % 16)
  if t % 4 < 2 then if j < P.eSg (16 * src + s) % 1024 then lin a (P.eSg (16 * src + s)) else 0
  else (∑ s1 ∈ range (P.eNd src / 65536 % 32), mat (a + s1 * (k % 16)) (P.eSg (16 * src + s1))) % M

def stepG (raw dig : ℕ → ℕ → ℕ) (i g su : ℕ) : ℕ :=
  let o := i - su / 4294967296; let j := 16 * (o / eStride su) + o % eStride su / eL su
  let m := (i - g / 4294967296) / (eWords g + 1); let w := (i - g / 4294967296) % (eWords g + 1)
  if i < g / 4294967296 then if j < g % 1024 then raw j (o % eStride su % eL su) else 0
  else if i < eEnd g then if w = eWords g then ∑ v ∈ range w, eCorr (eRun.get H i (i - w + v))
    else 34359738368 * dig m (2 * w) + dig m (2 * w + 1) else 0
end

variable {P : Tables} {H : ℕ → ℕ} {job n s t i j l : ℕ}

theorem rhsZ_eq (v) : rhsZ P job v n i = 2 ^ 512 * (circ P job).rhs (eX P) v n i := by
  simp only [rhsZ, Circuit.rhs, mul_sum, ← mul_assoc]
  --> ⊢ ∑ t ∈ range ((circ P job).deg n), ∑ j ∈ range ((circ P job).dim ((circ P job).src n t)), ↑(wireZ P ((circ P job).kind n t) ((circ P job).blk n t) i j) * v ((circ P job).src n t) j = ∑ x ∈ range ((circ P job).deg n), ∑ x_1 ∈ range ((circ P job).dim ((circ P job).src n x)), 2 ^ 512 * wire (eX P) ((circ P job).kind n x) ((circ P job).blk n x) i x_1 * v ((circ P job).src n x) x_1
  congr! 3; /-> a✝¹ : x✝¹ ∈ range ((circ P job).deg n);  a✝ : x✝ ∈ range ((circ P job).dim ((circ P job).src n x✝¹))  ⊢ ↑(wireZ P ((circ P job).kind n x✝¹) ((circ P job).blk n x✝¹) i x✝) = 2 ^ 512 * wire (eX P) ((circ P job).kind n x✝¹) ((circ P job).blk n x✝¹) i x✝ -/ simp [wire, wireZ, eX_eq, mul_div_cancel₀]

theorem cast_rhsZ {K} [CommRing K] (v : ℕ → ℕ → ℤ) : (rhsZ P job v n i : ℤ) = rhsZ P job (fun n i => (v n i : K)) n i := by
  simp [rhsZ]

section
variable {pb c g su : ℕ} {raw dig : ℕ → ℕ → ℕ → ℕ} (hp : ePlaceOk P pb c g su = 1)
  (hH : ∀ i, P.ePg (pb + i / 16) = c → H i = stepG H (raw i) (dig i) i g su)
include hp hH

theorem raw_eq (hj : j < g % 1024) (hl : l < eL su) : H (eAt su j + l) = raw (eAt su j + l) j l := by
  obtain ⟨h0, h1, h2, -⟩ := of_check hp
  --> h0 : 0 < eL su;  h1 : 16 * eL su ≤ eStride su
  --> h2 : ∀ j < g % 1024, eAt su j + eL su ≤ g / 4294967296 ∧ ∀ l < eL su, P.ePg (pb + (eAt su j + l) / 16) = c
  obtain ⟨h2, h3⟩ := h2 j hj
  --> h2 : eAt su j + eL su ≤ g / 4294967296;  h3 : ∀ l < eL su, P.ePg (pb + (eAt su j + l) / 16) = c
  have := Nat.mod_lt j (show 16 > 0 by omega)
  --> this : j % 16 < 16
  obtain ⟨e1, e2⟩ := (Nat.div_mod_unique (a := eAt su j + l - su / 4294967296) (b := eStride su) (d := j / 16)
    (c := eL su * (j % 16) + l) (by omega)).2 ⟨by unfold eAt; grind, by nlinarith⟩
  --> e1 : (eAt su j + l - su / 4294967296) / eStride su = j / 16
  --> e2 : (eAt su j + l - su / 4294967296) % eStride su = eL su * (j % 16) + l
  rw [hH _ (h3 l hl), stepG, if_pos (by omega)]
  --> ⊢ (if 16 * ((eAt su j + l - su / 4294967296) / eStride su) + (eAt su j + l - su / 4294967296) % eStride su / eL su < g % 1024 then raw (eAt su j + l) (16 * ((eAt su j + l - su / 4294967296) / eStride su) + (eAt su j + l - su / 4294967296) % eStride su / eL su) ((eAt su j + l - su / 4294967296) % eStride su % eL su) else 0) = raw (eAt su j + l) j l
  simp [e1, e2, Nat.mul_add_div h0, Nat.div_eq_of_lt hl, Nat.mod_eq_of_lt hl, Nat.div_add_mod, hj]

theorem packed_eq (le : g ≤ 18446744073709551615 ∧ g % 1024 ≤ 784 ∧ 0 < g / 1048576 % 8)
    (hd : ∀ i ≥ g / 4294967296, ∀ m j, dig i m j ≤ 134217728) (hz : ∀ i m j, ¬j < g % 1024 → dig i m j = 67108864) :
    Packed H g ∧ ∀ m < g / 1048576 % 8, ∀ j < 2 * eWords g, ∃ i ≥ g / 4294967296, dB H g m j = dig i m j - 67108864 := by
  have key {m w i} (hm : m < g / 1048576 % 8) (hw : w ≤ eWords g) (e : g / 4294967296 + m * (eWords g + 1) + w = i) :
      H i = if w = eWords g then ∑ v ∈ range w, eCorr (eRun.get H i (i - w + v))
        else 34359738368 * dig i m (2 * w) + dig i m (2 * w + 1) := by
    have := limb_lt hm
    --> this : g / 4294967296 + m * (eWords g + 1) + eWords g < eEnd g
    obtain ⟨e1, e2⟩ := (Nat.div_mod_unique (a := i - g / 4294967296) (b := eWords g + 1) (d := m) (c := w) (by omega)).2
      ⟨by rw [mul_comm]; omega, by omega⟩
    --> e1 : (i - g / 4294967296) / (eWords g + 1) = m;  e2 : (i - g / 4294967296) % (eWords g + 1) = w
    rw [hH i (by rw [← e, add_assoc, (of_check hp).2.2.2 _ (by omega)]), stepG, if_neg (by omega), if_pos (by omega), e1, e2]
  have digit (m) (hm : m < g / 1048576 % 8) (j) (hj : j < 2 * eWords g) :
      ∃ i ≥ g / 4294967296, dB H g m j = dig i m j - 67108864 := by
    unfold dB
    --> ⊢ ∃ i ≥ g / 4294967296, ↑(eHalf (H (g / 4294967296 + m * (eWords g + 1) + j / 2)) (j + 1)) - 67108864 = ↑(dig i m j) - 67108864
    generalize e : g / 4294967296 + m * (eWords g + 1) + j / 2 = i
    --> i : ℕ;  e : g / 4294967296 + m * (eWords g + 1) + j / 2 = i
    --> ⊢ ∃ i_1 ≥ g / 4294967296, ↑(eHalf (H i) (j + 1)) - 67108864 = ↑(dig i_1 m j) - 67108864
    refine ⟨i, by omega, ?_⟩
    --> ⊢ ↑(eHalf (H i) (j + 1)) - 67108864 = ↑(dig i m j) - 67108864
    have h := hd i (by omega) m
    --> h : ∀ (j : ℕ), dig i m j ≤ 134217728
    rw [key hm (by omega) e, if_neg (by omega), eHalf]
    --> ⊢ ↑(if (j + 1) % 2 = 0 then (34359738368 * dig i m (2 * (j / 2)) + dig i m (2 * (j / 2) + 1)) % 34359738368 else (34359738368 * dig i m (2 * (j / 2)) + dig i m (2 * (j / 2) + 1)) / 34359738368) - 67108864 = ↑(dig i m j) - 67108864
    split_ifs
    --> h✝ : (j + 1) % 2 = 0  ⊢ ↑(… % 34359738368) - 67108864 = ↑(dig i m j) - 67108864
    · rw [show 2 * (j / 2) + 1 = j by omega]; have := h j; /-> this : dig i m j ≤ 134217728  ⊢ ↑((34359738368 * dig i m (2 * (j / 2)) + dig i m j) % 34359738368) - 67108864 = ↑(dig i m j) - 67108864 -/ omega
    --> h✝ : ¬(j + 1) % 2 = 0  ⊢ ↑(… / 34359738368) - 67108864 = ↑(dig i m j) - 67108864
    · rw [show 2 * (j / 2) = j by omega]; have := h (j + 1); /-> this : dig i m (j + 1) ≤ 134217728  ⊢ ↑((34359738368 * dig i m j + dig i m (j + 1)) / 34359738368) - 67108864 = ↑(dig i m j) - 67108864 -/ omega
  refine ⟨⟨le, fun m hm w hw => ?_, fun m hm => ?_, fun m hm j hj h => ?_⟩, digit⟩
  --> m : ℕ;  hm : m < g / 1048576 % 8;  w : ℕ;  hw : w < eWords g
  --> ⊢ eWordOk (H (g / 4294967296 + m * (eWords g + 1) + w)) ≤ 134217728
  · generalize e : g / 4294967296 + m * (eWords g + 1) + w = i
    --> i : ℕ;  e : g / 4294967296 + m * (eWords g + 1) + w = i  ⊢ eWordOk (H i) ≤ 134217728
    have := hd i (by omega) m (2 * w); have := hd i (by omega) m (2 * w + 1)
    --> this✝ : dig i m (2 * w) ≤ 134217728;  this : dig i m (2 * w + 1) ≤ 134217728
    rw [key hm hw.le e, if_neg hw.ne, eWordOk]; /-> ⊢ max ((34359738368 * dig i m (2 * w) + dig i m (2 * w + 1)) % 34359738368) ((34359738368 * dig i m (2 * w) + dig i m (2 * w + 1)) / 34359738368) ≤ 134217728 -/ omega
  --> m : ℕ;  hm : m < g / 1048576 % 8
  --> ⊢ H (g / 4294967296 + m * (eWords g + 1) + eWords g) = ∑ w ∈ range (eWords g), eCorr (H (g / 4294967296 + m * (eWords g + 1) + w))
  · rw [key hm le_rfl rfl, if_pos rfl]
    --> ⊢ ∑ v ∈ range (eWords g), eCorr (eRun.get H … (g / 4294967296 + m * (eWords g + 1) + eWords g - eWords g + v)) = …
    exact sum_ext fun w hw => by rw [eRun.get, if_pos (by omega), Nat.add_sub_cancel]
  --> m : ℕ;  hm : m < g / 1048576 % 8;  j : ℕ;  hj : j < 2 * eWords g;  h : g % 1024 ≤ j  ⊢ dB H g m j = 0
  · obtain ⟨i, -, e⟩ := digit m hm j hj
    --> i : ℕ;  e : dB H g m j = ↑(dig i m j) - 67108864
    simp [e, hz i m j h.not_gt]
end

structure IsJob (P : Tables) (job : ℕ) : Prop where
  store : eStoreOk P = 1
  jobs : eJobsOk P = 1
  lt : job < P.eNJ

namespace IsJob
variable (J : IsJob P job)
include J
local notation "C" => circ P job

theorem node_ok (hn : n < (C).size) : eNodeOk P job n = 1 := (of_check J.jobs job J.lt).2.2.2 n hn

theorem wire_ok (hn : n < (C).size) (ht : t < (C).deg n) :
    (C).src n t < n ∧ P.eJob job 0 + n - wireOf P job n t / 67108864 = P.eJob job 0 + (C).src n t ∧
    P.eHi (P.eJob job 0 + (C).src n t) ≤ P.eLo (P.eJob job 0 + n) ∧
    (if (C).kind n t = 0 then (C).blk n t < P.eRows 0 else (C).blk n t < P.eNB ∧ (C).dim n ≤ P.eRows ((C).blk n t) ∧
      if (C).kind n t = 1 then P.eCols ((C).blk n t) = 1
      else P.eCols ((C).blk n t) = (C).dim ((C).src n t) ∨ (C).dim ((C).src n t) = 0) ∧
    (0 < P.eJob job 6 ∨ depth P job ((C).src n t) < depth P job n) := by
  have : eWireOk P job n (wireOf P job n t) = 1 := (of_check (J.node_ok hn)).2.2.2.2.2.1 t ht
  obtain ⟨h1, h2, h⟩ := of_check this
  --> h1 : 0 < wireOf P job n t / 67108864;  h2 : wireOf P job n t / 67108864 ≤ n
  rw [Nat.add_sub_assoc h2] at h ⊢
  --> ⊢ C.src n t < n ∧ P.eJob job 0 + (n - wireOf P job n t / 67108864) = P.eJob job 0 + C.src n t ∧ …
  exact ⟨Nat.sub_lt (by omega) h1, rfl, h⟩

theorem wf : (C).WF :=
  have h := of_check J.jobs job J.lt
  ⟨h.1, h.2.1, fun _ _ => Nat.mod_lt _ (by omega),
    fun _ hn => (of_check (J.node_ok (hn.trans_le h.1))).2.2.2.2.1.resolve_left hn.not_ge, fun _ hn _ ht => (J.wire_ok hn ht).1⟩

variable (hn : n < (circ P job).size)
include hn

theorem seg_ok (hs : s < 16) : have g := sg P job n s
    g % 1024 = eLen P ((C).dim n) s ∧ if nseg P job n ≤ s then g % 1024 = 0 else
      P.eLo (P.eJob job 0 + n) ≤ su P job n s / 4294967296 ∧ eEnd g ≤ P.eHi (P.eJob job 0 + n) ∧
      g ≤ 18446744073709551615 ∧ 0 < g % 1024 ∧ 0 < g / 1048576 % 8 ∧
      ePlaceOk P (P.eJob job 4) (16 * (P.eJob job 0 + n) + s) g (su P job n s) = 1 ∧ (P.eJob job 6 = 0 ∨
        eFixOk P (P.eJob job 0 + n) s g (su P job n s) = 1 ∧ ((C).nin ≤ n ∨ su P job n s % 1024 + P.eJob job 6 = 503)) :=
  of_check ((of_check (J.node_ok hn)).2.2.2.2.2.2 s hs)

theorem nseg_le : nseg P job n ≤ 16 := (of_check (J.node_ok hn)).2.2.1

structure Live (P : Tables) (job n s g su : ℕ) : Prop where
  lt : s < 16
  len : g % 1024 = eLen P ((circ P job).dim n) s
  pos : 0 < g % 1024
  le : g ≤ 18446744073709551615 ∧ g % 1024 ≤ 784 ∧ 0 < g / 1048576 % 8
  place : ePlaceOk P (P.eJob job 4) (16 * (P.eJob job 0 + n) + s) g su = 1
  hi : eEnd g ≤ P.eHi (P.eJob job 0 + n)
  addr : ∀ j < g % 1024, P.eLo (P.eJob job 0 + n) ≤ eAt su j ∧ eAt su j + eL su ≤ g / 4294967296 ∧
    g / 4294967296 ≤ P.eJob job 5 ∧ 0 < eL su
  fix : P.eJob job 6 = 0 ∨
    eFixOk P (P.eJob job 0 + n) s g su = 1 ∧ ((circ P job).nin ≤ n ∨ su % 1024 + P.eJob job 6 = 503)

theorem live (hs : s < nseg P job n) : Live P job n s (sg P job n s) (su P job n s) := by
  have lt := hs.trans_le (J.nseg_le hn)
  --> lt : s < 16
  obtain ⟨e, h⟩ := J.seg_ok hn lt
  --> e : sg P job n s % 1024 = eLen P (C.dim n) s
  obtain ⟨h1, h2, h3, h4, h5, h6, h7⟩ := (if_neg hs.not_ge).mp h
  --> h1 : P.eLo (P.eJob job 0 + n) ≤ su P job n s / 4294967296
  --> h2 : eEnd (sg P job n s) ≤ P.eHi (P.eJob job 0 + n);  h3 : sg P job n s ≤ 18446744073709551615
  --> h4 : 0 < sg P job n s % 1024;  h5 : 0 < sg P job n s / 1048576 % 8
  --> h6 : ePlaceOk P (P.eJob job 4) (16 * (P.eJob job 0 + n) + s) (sg P job n s) (su P job n s) = 1
  --> h7 : P.eJob job 6 = 0 ∨ eFixOk P (P.eJob job 0 + n) s (sg P job n s) (su P job n s) = 1 ∧ (C.nin ≤ n ∨ su P job n s % 1024 + P.eJob job 6 = 503)
  have := ((of_check J.store).2.1 s lt).2.1
  --> this : P.eB (s + 1) ≤ 784 + P.eB s
  have := h2.trans (of_check (J.node_ok hn)).2.1
  --> this : eEnd (sg P job n s) ≤ P.eJob job 5
  exact ⟨lt, e, h4, ⟨h3, by rw [e, eLen]; omega, h5⟩, h6, h2, fun j hj =>
    ⟨by unfold eAt; omega, ((of_check h6).2.2.1 j hj).1, by unfold eEnd at this; omega, (of_check h6).1⟩, h7⟩

theorem len_eq (hs : s < 16) (hj : j < eLen P ((C).dim n) s) : s < nseg P job n ∧ j < sg P job n s % 1024 := by
  obtain ⟨e, h⟩ := J.seg_ok hn hs
  --> e : sg P job n s % 1024 = eLen P (C.dim n) s
  exact ⟨not_le.1 fun k => by rw [if_pos k] at h; omega, e ▸ hj⟩

theorem entry (hi : i < (C).dim n) : ∃ s < nseg P job n, ∃ j < sg P job n s % 1024, i = P.eB s + j :=
  have ⟨s, hs, j, hj, e⟩ := exists_seg J.store (of_check (J.node_ok hn)).1 hi
  ⟨s, (J.len_eq hn hs hj).1, j, (J.len_eq hn hs hj).2, e⟩

theorem segOf_eq (hs : s < 16) (hj : j < sg P job n s % 1024) : P.eSegOf (P.eB s + j) = s :=
  ((of_check J.store).2.1 s hs).2.2 j (by rw [(J.seg_ok hn hs).1, eLen] at hj; /-> hj : j < min (C.dim n) (P.eB (s + 1)) - P.eB s  ⊢ j < P.eB (s + 1) - P.eB s -/ omega)

theorem node_eq (hs : s < 16) (hj : j < sg P job n s % 1024) (V) : node P job V n (P.eB s + j) = V (sg P job n s) j := by
  simp [node, J.segOf_eq hn hs hj]

theorem sum_node {K} [AddCommMonoid K] (f : ℕ → K) {k} (h1 : nseg P job n ≤ k) (h2 : k ≤ 16) :
    ∑ i ∈ range ((C).dim n), f i = ∑ s ∈ range k, ∑ j ∈ range (sg P job n s % 1024), f (P.eB s + j) := by
  have := sum_tile f P.eB ((C).dim n) 16 (of_check J.store).1 fun s hs => ((of_check J.store).2.1 s hs).1.le
  --> this : ∑ s ∈ range 16, ∑ j ∈ range (min (C.dim n) (P.eB (s + 1)) - P.eB s), f (P.eB s + j) = ∑ i ∈ range (min (C.dim n) (P.eB 16)), f i
  rw [min_eq_left (show (C).dim n ≤ _ from (of_check (J.node_ok hn)).1)] at this
  --> this : … = ∑ i ∈ range (C.dim n), f i
  rw [← this, sum_subset (range_mono h2)]
  --> ⊢ ∑ s ∈ range 16, ∑ j ∈ range (min (C.dim n) (P.eB (s + 1)) - P.eB s), f (P.eB s + j) = ∑ x ∈ range 16, ∑ j ∈ range (sg P job n x % 1024), f (P.eB x + j)
  · exact sum_ext fun s hs => by rw [(J.seg_ok hn hs).1, eLen]
  --> ⊢ ∀ x ∈ range 16, x ∉ range k → ∑ j ∈ range (sg P job n x % 1024), f (P.eB x + j) = 0
  · simp only [mem_range, not_lt]
    --> ⊢ ∀ x < 16, k ≤ x → ∑ j ∈ range (sg P job n x % 1024), f (P.eB x + j) = 0
    intro s hs h
    --> s : ℕ;  hs : s < 16;  h : k ≤ s  ⊢ ∑ j ∈ range (sg P job n s % 1024), f (P.eB s + j) = 0
    rw [(if_pos (h1.trans h)).mp (J.seg_ok hn hs).2, sum_range_zero]

/-- A relation between computed value, exact value and costs passes from the segment products to a whole entry. -/
theorem cell_rel (hs : s < nseg P job n) (hj : j < sg P job n s % 1024) (R : ℕ → ℤ → (ℕ → ℕ) → Prop) (Good : ℕ → Prop)
    (mat lin : ℕ → ℕ → ℕ) (V : ℕ → ℕ → ℤ) (M u : ℕ) (zero : ∀ c, R 0 0 c)
    (sum : ∀ k (a : ℕ → ℕ) (x : ℕ → ℤ) (c : ℕ → ℕ → ℕ), (∀ t < k, R (a t) (x t) (c t)) →
      R ((∑ t ∈ range k, a t) % M) (∑ t ∈ range k, x t) (∑ t ∈ range k, c t ·))
    (good : ∀ m < n, ∀ s < nseg P job m, eEnd (sg P job m s) ≤ P.eLo (P.eJob job 0 + n) → Good (sg P job m s))
    (hmat : ∀ a g tl, Good g → eRowOk P a (eWords g) tl = 1 →
      R (mat a g) (∑ j ∈ range (g % 1024), rowZ P (P.eHd a) (eWords g) j * V g j) (eCost tl g (g % 1024) u))
    (hlin : ∀ a g tl, Good g → eRowOk P a 8 tl = 1 → j < g % 1024 →
      R (lin a g) (rowZ P (P.eHd a) 8 0 * V g j) (eCost tl g 1 u)) :
    R ((∑ t ∈ range ((C).deg n), wireG P mat lin M (P.eJob job 0 + n) s j (wireOf P job n t)) % M)
      (rhsZ P job (node P job V) n (P.eB s + j)) (eCellCost P (P.eJob job 0 + n) s u) := by
  refine sum _ _ _ (fun t => eWireCost P _ s (wireOf P job n t) u) fun t ht => ?_
  --> t : ℕ;  ht : t < C.deg n
  --> ⊢ R (wireG P mat lin M (P.eJob job 0 + n) s j (wireOf P job n t)) (∑ j_1 ∈ range (C.dim (C.src n t)), ↑(wireZ P (C.kind n t) (C.blk n t) (P.eB s + j) j_1) * node P job V (C.src n t) j_1) (eWireCost P (P.eJob job 0 + n) s (wireOf P job n t) u)
  obtain ⟨h1, h2, h3, h4, -⟩ := J.wire_ok hn ht
  --> h1 : C.src n t < n;  h2 : P.eJob job 0 + n - wireOf P job n t / 67108864 = P.eJob job 0 + C.src n t
  --> h3 : P.eHi (P.eJob job 0 + C.src n t) ≤ P.eLo (P.eJob job 0 + n)
  --> h4 : if C.kind n t = 0 then C.blk n t < P.eRows 0 else C.blk n t < P.eNB ∧ C.dim n ≤ P.eRows (C.blk n t) ∧ if C.kind n t = 1 then P.eCols (C.blk n t) = 1 else P.eCols (C.blk n t) = C.dim (C.src n t) ∨ C.dim (C.src n t) = 0
  unfold eWireCost
  simp only [wireG, h2, show wireOf P job n t % 4 = (C).kind n t from rfl, ← sg.eq_1, ← nseg.eq_1,
    show wireOf P job n t / 4 % 16777216 = (C).blk n t from rfl]
  clear h2 ht
  generalize (C).kind n t = k, (C).blk n t = b, (C).src n t = m at *
  --> k b m : ℕ;  h1 : m < n;  h3 : P.eHi (P.eJob job 0 + m) ≤ P.eLo (P.eJob job 0 + n)
  --> h4 : if k = 0 then b < P.eRows 0 else b < P.eNB ∧ C.dim n ≤ P.eRows b ∧ if k = 1 then P.eCols b = 1 else P.eCols b = C.dim m ∨ C.dim m = 0
  --> ⊢ (long)
  have hm := h1.trans hn
  --> hm : m < C.size  ⊢ (long)
  have L := J.live hn hs
  --> L : Live P job n s (sg P job n s) (su P job n s)  ⊢ (long)
  replace good {s} (hs) := good m h1 s hs ((J.live hm hs).hi.trans h3)
  --> good : ∀ {s : ℕ}, s < nseg P job m → Good (sg P job m s)  ⊢ (long)
  have row (h : (C).dim n ≤ P.eRows b) : j < eLen P (P.eRows b) s := by rw [L.len] at hj; unfold eLen at *; /-> hj : j < min (C.dim n) (P.eB (s + 1)) - P.eB s  ⊢ j < min (P.eRows b) (P.eB (s + 1)) - P.eB s -/ omega
  by_cases! hk : k < 2
  --> hk : k < 2  ⊢ (long)
  · have e : P.eB s + j < (C).dim m ↔ j < sg P job m s % 1024 := by
      rw [(J.seg_ok hm L.lt).1]; rw [L.len] at hj; unfold eLen at *; /-> hj : j < min (C.dim n) (P.eB (s + 1)) - P.eB s;  row : C.dim n ≤ P.eRows b → j < min (P.eRows b) (P.eB (s + 1)) - P.eB s  ⊢ P.eB s + j < C.dim m ↔ j < min (C.dim m) (P.eB (s + 1)) - P.eB s -/ omega
    simp only [hk, wireZ, hk.not_ge, ↓reduceIte, Int.cast_id, ite_zero_mul, sum_ite_eq', mem_range, e]
    by_cases h : j < sg P job m s % 1024 <;> simp only [h, ↓reduceIte, zero]
    --> h : j < sg P job m s % 1024
    --> ⊢ R (lin (P.eBk (if k = 0 then 0 else b) / 512 + (if k = 0 then b else P.eB s + j) * (P.eBk (if k = 0 then 0 else b) / 16 % 32) * (P.eBk (if k = 0 then 0 else b) % 16)) (sg P job m s)) ((if k = 0 then XZ P 0 b 0 else XZ P b (P.eB s + j) 0) * node P job V m (P.eB s + j)) fun mag => eCost (if k = 0 then P.eHd (eHdr P 0 b 0) % 16384 else P.eTl (256 * b + 16 * s)) (sg P job m s) 1 u mag
    have hg := good (J.len_eq hm L.lt ((J.seg_ok hm L.lt).1 ▸ h)).1
    --> hg : Good (sg P job m s)
    rw [J.node_eq hm L.lt h]
    --> ⊢ R … (… * V (sg P job m s) j) …
    interval_cases k
    --> h4 : if 0 = 0 then b < P.eRows 0 else b < P.eNB ∧ C.dim n ≤ P.eRows b ∧ if 0 = 1 then P.eCols b = 1 else P.eCols b = C.dim m ∨ C.dim m = 0
    --> hk : 0 < 2
    --> ⊢ R (lin (P.eBk (if 0 = 0 then 0 else b) / 512 + (if 0 = 0 then b else P.eB s + j) * (P.eBk (if 0 = 0 then 0 else b) / 16 % 32) * (P.eBk (if 0 = 0 then 0 else b) % 16)) (sg P job m s)) ((if 0 = 0 then XZ P 0 b 0 else XZ P b (P.eB s + j) 0) * V (sg P job m s) j) fun mag => eCost (if 0 = 0 then P.eHd (eHdr P 0 b 0) % 16384 else P.eTl (256 * b + 16 * s)) (sg P job m s) 1 u mag
    · obtain ⟨-, -, a1, a2, a3, -⟩ := of_check J.store
      --> a1 : 0 < P.eNB;  a2 : P.eCols 0 = 1
      --> a3 : ∀ b < P.eNB, P.eRows b ≤ P.eB 16 ∧ P.eCols b ≤ P.eB 16 ∧ (P.eTr b = 0 ∨ P.eTr b < P.eNB ∧ P.eRows (P.eTr b) = P.eCols b ∧ P.eCols (P.eTr b) = P.eRows b)
      obtain ⟨s, hs, r, hr, rfl⟩ := exists_seg J.store (a3 0 a1).1 h4
      --> hs✝ : s✝ < nseg P job n;  hj : j < sg P job n s✝ % 1024
      --> L : Live P job n s✝ (sg P job n s✝) (su P job n s✝)
      --> e : P.eB s✝ + j < C.dim m ↔ j < sg P job m s✝ % 1024;  h : j < sg P job m s✝ % 1024
      --> hg : Good (sg P job m s✝);  hs : s < 16;  r : ℕ;  hr : r < eLen P (P.eRows 0) s
      --> row : C.dim n ≤ P.eRows (P.eB s + r) → j < eLen P (P.eRows (P.eB s + r)) s✝
      --> h4 : if 0 = 0 then P.eB s + r < P.eRows 0 else P.eB s + r < P.eNB ∧ C.dim n ≤ P.eRows (P.eB s + r) ∧ if 0 = 1 then P.eCols (P.eB s + r) = 1 else P.eCols (P.eB s + r) = C.dim m ∨ C.dim m = 0
      --> ⊢ (long)
      obtain ⟨a4, a5⟩ := column_ok J.store a1 a2 hs hr
      --> a4 : eRowOk P (eHdr P 0 (P.eB s + r) 0) 8 (P.eTl (256 * 0 + 16 * s)) = 1
      --> a5 : XZ P 0 (P.eB s + r) 0 = rowZ P (P.eHd (eHdr P 0 (P.eB s + r) 0)) 8 0  ⊢ (long)
      simpa [a5, eHdr] using hlin (eHdr P 0 (P.eB s + r) 0) _ (P.eHd (eHdr P 0 (P.eB s + r) 0) % 16384) hg
        (if_pos ⟨(of_check a4).1, by omega, by omega, (of_check a4).2.2.2⟩) h
    --> h4 : if 1 = 0 then b < P.eRows 0 else b < P.eNB ∧ C.dim n ≤ P.eRows b ∧ if 1 = 1 then P.eCols b = 1 else P.eCols b = C.dim m ∨ C.dim m = 0
    --> hk : 1 < 2
    --> ⊢ R (lin (P.eBk (if 1 = 0 then 0 else b) / 512 + (if 1 = 0 then b else P.eB s + j) * (P.eBk (if 1 = 0 then 0 else b) / 16 % 32) * (P.eBk (if 1 = 0 then 0 else b) % 16)) (sg P job m s)) ((if 1 = 0 then XZ P 0 b 0 else XZ P b (P.eB s + j) 0) * V (sg P job m s) j) fun mag => eCost (if 1 = 0 then P.eHd (eHdr P 0 b 0) % 16384 else P.eTl (256 * b + 16 * s)) (sg P job m s) 1 u mag
    · obtain ⟨a4, a5⟩ := column_ok J.store h4.1 h4.2.2 L.lt (row h4.2.1)
      --> a4 : eRowOk P (eHdr P b (P.eB s + j) 0) 8 (P.eTl (256 * b + 16 * s)) = 1
      --> a5 : XZ P b (P.eB s + j) 0 = rowZ P (P.eHd (eHdr P b (P.eB s + j) 0)) 8 0
      simpa [a5, eHdr] using hlin _ _ _ hg a4 h
  --> hk : 2 ≤ k  ⊢ (long)
  simp (disch := omega) only [wireZ, if_pos, if_neg] at h4 ⊢
  --> h4 : b < P.eNB ∧ C.dim n ≤ P.eRows b ∧ (P.eCols b = C.dim m ∨ C.dim m = 0)
  --> ⊢ R ((∑ x ∈ range (nseg P job m), mat (P.eBk b / 512 + (P.eB s + j) * (P.eBk b / 16 % 32) * (P.eBk b % 16) + x * (P.eBk b % 16)) (sg P job m x)) % M) (∑ x ∈ range (C.dim m), ↑(XZ P b (P.eB s + j) x) * node P job V m x) fun mag => ∑ x ∈ range (nseg P job m), eCost (P.eTl (256 * b + 16 * s + x)) (sg P job m x) (sg P job m x % 1024) u mag
  rw [J.sum_node hm _ le_rfl (J.nseg_le hm)]
  --> ⊢ R … (∑ s_1 ∈ range (nseg P job m), ∑ j_1 ∈ range (sg P job m s_1 % 1024), ↑(XZ P b (P.eB s + j) (P.eB s_1 + j_1)) * node P job V m (P.eB s_1 + j_1)) …
  refine sum _ _ _ _ fun s1 hs1 => ?_
  --> s1 : ℕ;  hs1 : s1 < nseg P job m
  --> ⊢ R (mat (… + s1 * (P.eBk b % 16)) (sg P job m s1)) (∑ j_1 ∈ range (sg P job m s1 % 1024), ↑(XZ P b (P.eB s + j) (P.eB s1 + j_1)) * node P job V m (P.eB s1 + j_1)) (eCost (P.eTl (256 * b + 16 * s + s1)) (sg P job m s1) (sg P job m s1 % 1024) u)
  have L1 := J.live hm hs1
  --> L1 : Live P job m s1 (sg P job m s1) (su P job m s1)
  have e : sg P job m s1 % 1024 = eLen P (P.eCols b) s1 := by
    rw [L1.len, h4.2.2.resolve_right (seg_lt (L1.len ▸ L1.pos)).ne_zero]
  have ew : eWords (eLen P (P.eCols b) s1) = eWords (sg P job m s1) := by rw [← e, eWords, Nat.mod_mod, eWords]
  refine Eq.subst (motive := (R _ · _)) (sum_ext fun i hi => ?_)
    (hmat _ _ _ (good hs1) (ew ▸ (tile_ok J.store h4.1 L.lt L1.lt (row h4.2.1) (e ▸ L1.pos)).1))
  --> i : ℕ;  hi : i < sg P job m s1 % 1024
  --> ⊢ rowZ P (P.eHd …) (eWords (sg P job m s1)) i * V (sg P job m s1) i = ↑(XZ P b (P.eB s + j) (P.eB s1 + i)) * node P job V m (P.eB s1 + i)
  rw [XZ_seg J.store (seg_lt (row h4.2.1)) L1.lt (e ▸ hi), ew, J.node_eq hm L1.lt hi, Int.cast_id, eHdr]

end IsJob
end
end Poly.Engine
end

section -- Engine.Round
/-! The arithmetic of fixed-point mode: truncated products, joining the words of a number, and cutting it into digits. -/

namespace Poly.Engine
open Finset
noncomputable section
local notation "M" => 288230376151711744

def limbF (v k : ℕ) : ℕ :=
  if k < 63 then (v / eP2 (63 - k) + (4611686018427387904 - eP2 k)) % M else v % eP2 (121 - k) * eP2 (k - 63)

def limbsF (v : ℕ → ℕ) (la cut km : ℕ) : ℕ := let l0 := (km - 94) / 27; let l1 := (km - cut + 26) / 27
  ∑ d ∈ range (((if l1 < la then l1 else la) - l0) % 8), limbF (v ((l0 + d % 8) % 16)) (km - 27 * ((l0 + d % 8) % 16))

def kept (D : ℤ) (cut k : ℕ) : ℤ := if k ≤ cut then 0 else D * 2 ^ k / 2 ^ 63

theorem shift_up (D : ℤ) {a b c : ℕ} (h : a = c + b) : D * 2 ^ a / 2 ^ b = D * 2 ^ c := by
  simp [h, pow_add, ← mul_assoc]

theorem shift_add (D : ℤ) {a b c : ℕ} (h : a = b + c) : D / 2 ^ a = D / 2 ^ b / 2 ^ c := by
  rw [h, pow_add, Int.ediv_ediv_of_nonneg (by positivity)]

theorem shift_down (D : ℤ) {a b c : ℕ} (h : b = a + c) : D * 2 ^ a / 2 ^ b = D / 2 ^ c := by simp [shift_add _ h]

theorem pow_split {a b c : ℕ} (h : a = b + c) : (2 : ℤ) ^ a = 2 ^ b * 2 ^ c := h ▸ pow_add ..

theorem limbF_eq {v k : ℕ} {D : ℤ} (hv : v = D + 2 ^ 63) (h0 : 0 < k) (h1 : k ≤ 121) :
    limbF v k ≡ D * 2 ^ k / 2 ^ 63 [ZMOD M] := by
  rw [limbF, Int.ModEq]; split_ifs with h <;> rw [eP2_eq (by omega), eP2_eq (by omega)]
  --> h : k < 63
  --> ⊢ ↑((v / 2 ^ (63 - k) + (4611686018427387904 - 2 ^ k)) % 288230376151711744) % 288230376151711744 = D * 2 ^ k / 2 ^ 63 % 288230376151711744
  · have : 2 ^ k ≤ 2 ^ 62 := by gcongr <;> omega
    have : (v / 2 ^ (63 - k) : ℕ) = D * 2 ^ k / 2 ^ 63 + (2 ^ k : ℕ) := by
      have e : 63 = k + (63 - k) := by omega
      rw [shift_down D e, Int.natCast_div, hv, pow_split e]
      --> ⊢ (D + 2 ^ k * 2 ^ (63 - k)) / ↑(2 ^ (63 - k)) = D / 2 ^ (63 - k) + ↑(2 ^ k)
      simp [Int.add_mul_ediv_right]
    generalize v / 2 ^ (63 - k) = x, 2 ^ k = y at *; /-> x y : ℕ;  this✝ : y ≤ 2 ^ 62;  this : ↑x = D * 2 ^ k / 2 ^ 63 + ↑y  ⊢ ↑((x + (4611686018427387904 - y)) % 288230376151711744) % 288230376151711744 = … -/ omega
  --> h : ¬k < 63
  --> ⊢ ↑(v % 2 ^ (121 - k) * 2 ^ (k - 63)) % 288230376151711744 = D * 2 ^ k / 2 ^ 63 % 288230376151711744
  · rw [shift_up D (c := k - 63) (by omega), ← Nat.mul_mod_mul_right, ← pow_add, show 121 - k + (k - 63) = 58 by omega]
    --> ⊢ ↑(v * 2 ^ (k - 63) % 2 ^ 58) % 288230376151711744 = D * 2 ^ (k - 63) % 288230376151711744
    push_cast; rw [hv, add_mul]; /-> ⊢ (D * 2 ^ (k - 63) + 2 ^ 63 * 2 ^ (k - 63)) % 288230376151711744 % 288230376151711744 = … -/ omega

theorem limbsF_eq {v : ℕ → ℕ} {la cut km : ℕ} {D : ℕ → ℤ} (h : la < 16) (hv : ∀ l < la, v l = D l + 2 ^ 63) :
    limbsF v la cut km ≡ ∑ l ∈ range la, kept (D l) cut (km - 27 * l) [ZMOD M] := by
  have : limbsF v la cut km = ∑ l ∈ range la with cut < km - 27 * l ∧ km - 27 * l < 121, limbF (v l) (km - 27 * l) := by
    rw [show filter _ _ = Ico ((km - 94) / 27) (min la ((km - cut + 26) / 27)) by ext; simp; omega, sum_Ico_eq_sum_range]
    --> ⊢ limbsF v la cut km = ∑ k ∈ range (min la ((km - cut + 26) / 27) - (km - 94) / 27), limbF (v ((km - 94) / 27 + k)) (km - 27 * ((km - 94) / 27 + k))
    refine sum_congr (congrArg _ (by split_ifs <;> omega)) fun d hd => ?_
    --> d : ℕ;  hd : d ∈ range (min la ((km - cut + 26) / 27) - (km - 94) / 27)
    --> ⊢ limbF (v (((km - 94) / 27 + d % 8) % 16)) (km - 27 * (((km - 94) / 27 + d % 8) % 16)) = limbF (v ((km - 94) / 27 + d)) (km - 27 * ((km - 94) / 27 + d))
    rw [mem_range] at hd
    --> hd : d < min la ((km - cut + 26) / 27) - (km - 94) / 27
    simp (disch := omega) only [Nat.mod_eq_of_lt]
  rw [this, sum_filter, Nat.cast_sum]
  --> ⊢ ∑ x ∈ range la, ↑(if cut < km - 27 * x ∧ km - 27 * x < 121 then limbF (v x) (km - 27 * x) else 0) ≡ … [ZMOD 288230376151711744]
  refine .sum fun l hl => ?_
  --> l : ℕ;  hl : l ∈ range la
  --> ⊢ ↑(if cut < km - 27 * l ∧ km - 27 * l < 121 then limbF (v l) (km - 27 * l) else 0) ≡ kept (D l) cut (km - 27 * l) [ZMOD 288230376151711744]
  rw [kept]; split_ifs; omega; exact limbF_eq (hv l (mem_range.1 hl)) (by omega) (by omega); /-> h✝¹ : ¬(cut < km - 27 * l ∧ km - 27 * l < 121);  h✝ : km - 27 * l ≤ cut  ⊢ ↑0 ≡ 0 [ZMOD 288230376151711744] -/ rfl
  --> h✝¹ : ¬(cut < km - 27 * l ∧ km - 27 * l < 121);  h✝ : ¬km - 27 * l ≤ cut
  --> ⊢ ↑0 ≡ D l * 2 ^ (km - 27 * l) / 2 ^ 63 [ZMOD 288230376151711744]
  rw [shift_up _ (c := km - 27 * l - 121 + 58) (by omega), pow_add, ← mul_assoc, Int.ModEq]; /-> ⊢ ↑0 % 288230376151711744 = D l * 2 ^ (km - 27 * l - 121) * 2 ^ 58 % 288230376151711744 -/ omega

theorem row_err {D : ℕ → ℤ} {n k N : ℕ} (u cut : ℕ) (hN : 27 * k ≤ N) (h : ∀ l < k, |D l| ≤ n * (2 ^ 26 * 2 ^ 26)) :
    |∑ l ∈ range k, (kept (D l) cut (N - 27 * l - u) * 2 ^ (u + 63) - D l * 2 ^ (N - 27 * l))| ≤
      (24576 + 5 * n * 2 ^ cut) * 2 ^ (u + 50) := by
  trans (min 3 ((N - u + 26) / 27) : ℕ) * 2 ^ (u + 63) + 5 * 2 ^ 50 * n * 2 ^ min (u + cut) N
  swap; /-> ⊢ ↑(min 3 ((N - u + 26) / 27)) * 2 ^ (u + 63) + 5 * 2 ^ 50 * ↑n * 2 ^ min (u + cut) N ≤ … -/ grw [min_le_left, min_le_left] <;> ring_nf <;> simp
  --> ⊢ … ≤ ↑(min 3 ((N - u + 26) / 27)) * 2 ^ (u + 63) + 5 * 2 ^ 50 * ↑n * 2 ^ min (u + cut) N
  induction k generalizing D N with
  --> hN : 27 * 0 ≤ N;  h : ∀ l < 0, |D l| ≤ ↑n * (2 ^ 26 * 2 ^ 26)  ⊢ |∑ l ∈ range 0, …| ≤ …
  | zero => rw [sum_range_zero, abs_zero]; /-> ⊢ 0 ≤ ↑(min 3 ((N - u + 26) / 27)) * 2 ^ (u + 63) + 5 * 2 ^ 50 * ↑n * 2 ^ min (u + cut) N -/ positivity
  | succ k ih =>
  --> ih : ∀ {D : ℕ → ℤ} {N : ℕ}, 27 * k ≤ N → (∀ l < k, |D l| ≤ ↑n * (2 ^ 26 * 2 ^ 26)) → |∑ l ∈ range k, (kept (D l) cut (N - 27 * l - u) * 2 ^ (u + 63) - D l * 2 ^ (N - 27 * l))| ≤ ↑(min 3 ((N - u + 26) / 27)) * 2 ^ (u + 63) + 5 * 2 ^ 50 * ↑n * 2 ^ min (u + cut) N
  --> hN : 27 * (k + 1) ≤ N;  h : ∀ l < k + 1, |D l| ≤ ↑n * (2 ^ 26 * 2 ^ 26)
  --> ⊢ |∑ l ∈ range (k + 1), …| ≤ …
  obtain ⟨N, rfl⟩ : ∃ k, N = k + 27 := ⟨N - 27, by omega⟩
  --> ⊢ |∑ l ∈ range (k + 1), (kept (D l) cut (N + 27 - 27 * l - u) * 2 ^ (u + 63) - D l * 2 ^ (N + 27 - 27 * l))| ≤ ↑(min 3 ((N + 27 - u + 26) / 27)) * 2 ^ (u + 63) + 5 * 2 ^ 50 * ↑n * 2 ^ min (u + cut) (N + 27)
  simp only [sum_range_succ', mul_add, mul_one, Nat.add_sub_add_right, mul_zero, Nat.sub_zero]
  --> ⊢ |∑ x ∈ range k, (kept (D (x + 1)) cut (N - 27 * x - u) * 2 ^ (u + 63) - D (x + 1) * 2 ^ (N - 27 * x)) + (kept (D 0) cut (N + 27 - u) * 2 ^ (u + 63) - D 0 * 2 ^ (N + 27))| ≤ …
  grw [abs_add_le, ih (by omega) fun l hl => h _ (by omega), kept]
  --> ⊢ ↑(min 3 ((N - u + 26) / 27)) * 2 ^ (u + 63) + 5 * 2 ^ 50 * ↑n * 2 ^ min (u + cut) N + |(if N + 27 - u ≤ cut then 0 else D 0 * 2 ^ (N + 27 - u) / 2 ^ 63) * 2 ^ (u + 63) - D 0 * 2 ^ (N + 27)| ≤ …
  split_ifs with hc
  --> hc : N + 27 - u ≤ cut  ⊢ … + |0 * 2 ^ (u + 63) - D 0 * 2 ^ (N + 27)| ≤ …
  · grw [zero_mul, zero_sub, abs_neg, abs_mul, h 0 (by omega), add_assoc]
    --> ⊢ … + (… + ↑n * (2 ^ 26 * 2 ^ 26) * |2 ^ (N + 27)|) ≤ …
    refine add_le_add (by gcongr; omega) ?_
    --> ⊢ 5 * 2 ^ 50 * ↑n * 2 ^ min (u + cut) N + ↑n * (2 ^ 26 * 2 ^ 26) * |2 ^ (N + 27)| ≤ 5 * 2 ^ 50 * ↑n * 2 ^ min (u + cut) (N + 27)
    rw [min_eq_right (by omega), min_eq_right (by omega), abs_of_pos (by positivity)]
    --> ⊢ 5 * 2 ^ 50 * ↑n * 2 ^ N + ↑n * (2 ^ 26 * 2 ^ 26) * 2 ^ (N + 27) ≤ 5 * 2 ^ 50 * ↑n * 2 ^ (N + 27)
    ring_nf; gcongr; /-> ⊢ 604462915436814121566208 ≤ 755578637259143234191360 -/ simp
  --> hc : ¬N + 27 - u ≤ cut
  --> ⊢ … + |D 0 * 2 ^ (N + 27 - u) / 2 ^ 63 * 2 ^ (u + 63) - D 0 * 2 ^ (N + 27)| ≤ …
  rw [add_right_comm]
  --> ⊢ … + … + 5 * 2 ^ 50 * ↑n * 2 ^ min (u + cut) N ≤ …
  refine add_le_add ?_ (by gcongr <;> omega)
  --> ⊢ ↑(min 3 ((N - u + 26) / 27)) * 2 ^ (u + 63) + |D 0 * 2 ^ (N + 27 - u) / 2 ^ 63 * 2 ^ (u + 63) - D 0 * 2 ^ (N + 27)| ≤ ↑(min 3 ((N + 27 - u + 26) / 27)) * 2 ^ (u + 63)
  generalize e : N + 27 - u = k at hc
  --> ih : ∀ {D : ℕ → ℤ} {N : ℕ}, 27 * k✝ ≤ N → (∀ l < k✝, |D l| ≤ ↑n * (2 ^ 26 * 2 ^ 26)) → |∑ l ∈ range k✝, …| ≤ …
  --> h : ∀ l < k✝ + 1, |D l| ≤ ↑n * (2 ^ 26 * 2 ^ 26);  hN : 27 * (k✝ + 1) ≤ N + 27;  e : N + 27 - u = k
  --> hc : ¬k ≤ cut
  --> ⊢ … + |D 0 * 2 ^ k / 2 ^ 63 * 2 ^ (u + 63) - D 0 * 2 ^ (N + 27)| ≤ ↑(min 3 ((k + 26) / 27)) * 2 ^ (u + 63)
  rw [pow_split (show N + 27 = k + u by omega), ← mul_assoc, show ∀ x : ℤ, x / 2 ^ 63 * 2 ^ (u + 63) - x * 2 ^ u =
    -(x % 2 ^ 63 * 2 ^ u) from fun x => by rw [Int.emod_def]; ring, abs_neg, abs_of_nonneg (mul_nonneg (by omega) (by simp)),
    pow_add, mul_comm (2 ^ u), ← mul_assoc, ← mul_assoc, ← add_mul]
  --> ⊢ (↑(min 3 ((N - u + 26) / 27)) * 2 ^ 63 + D 0 * 2 ^ k % 2 ^ 63) * 2 ^ u ≤ ↑(min 3 ((k + 26) / 27)) * 2 ^ 63 * 2 ^ u
  refine mul_le_mul_of_nonneg_right ?_ (by simp)
  --> ⊢ ↑(min 3 ((N - u + 26) / 27)) * 2 ^ 63 + D 0 * 2 ^ k % 2 ^ 63 ≤ ↑(min 3 ((k + 26) / 27)) * 2 ^ 63
  by_cases k < 63; /-> h✝ : k < 63 -/ omega
  --> h✝ : ¬k < 63
  rw [pow_split (show k = k - 63 + 63 by omega), ← mul_assoc]; /-> ⊢ … + D 0 * 2 ^ (k - 63) * 2 ^ 63 % 2 ^ 63 ≤ ↑(min 3 ((k + 26) / 27)) * 2 ^ 63 -/ omega

/-- The word `a` stands for `x / 2 ^ (u + 63)`, with the error and the magnitude that the costs `c` allow. -/
def Near (u w a : ℕ) (x : ℤ) (c : ℕ → ℕ) : Prop :=
  (∃ A : ℤ, a ≡ A [ZMOD M] ∧ |A * 2 ^ (u + 63) - x| ≤ c 0 * 2 ^ (u + 50)) ∧ (c 1 ≤ 2 ^ 56 → |x| ≤ c 1 * (25 * 2 ^ 48 * 2 ^ w))

theorem Near.zero {u w} (c) : Near u w 0 0 c := ⟨⟨0, rfl, by simp⟩, by simp⟩

theorem Near.sum {u w} (k) (a : ℕ → ℕ) (x : ℕ → ℤ) (c : ℕ → ℕ → ℕ) (h : ∀ t < k, Near u w (a t) (x t) (c t)) :
    Near u w ((∑ t ∈ range k, a t) % M) (∑ t ∈ range k, x t) (∑ t ∈ range k, c t ·) := by
  choose! A h1 h2 using fun t ht => (h t ht).1
  --> A : ℕ → ℤ;  h1 : ∀ t < k, ↑(a t) ≡ A t [ZMOD 288230376151711744]
  --> h2 : ∀ t < k, |A t * 2 ^ (u + 63) - x t| ≤ ↑(c t 0) * 2 ^ (u + 50)
  simp only [Near, Int.natCast_mod, Nat.cast_sum, sum_mul]
  --> ⊢ (∃ A, (∑ x ∈ range k, ↑(a x)) % ↑288230376151711744 ≡ A [ZMOD 288230376151711744] ∧ |A * 2 ^ (u + 63) - ∑ t ∈ range k, x t| ≤ ∑ i ∈ range k, ↑(c i 0) * 2 ^ (u + 50)) ∧ (∑ t ∈ range k, c t 1 ≤ 2 ^ 56 → |∑ t ∈ range k, x t| ≤ ∑ i ∈ range k, ↑(c i 1) * (25 * 2 ^ 48 * 2 ^ w))
  exact ⟨⟨_, (Int.mod_modEq ..).trans (.sum fun t ht => h1 t (mem_range.1 ht)), by
    --> ⊢ |(∑ x ∈ range k, A x) * 2 ^ (u + 63) - ∑ t ∈ range k, x t| ≤ ∑ i ∈ range k, ↑(c i 0) * 2 ^ (u + 50)
    rw [sum_mul, ← sum_sub_distrib]; exact abs_sum_le' h2⟩, fun hc => abs_sum_le' fun t ht =>
      (h t ht).2 ((single_le_sum (f := (c · 1)) (by simp) (mem_range.2 ht)).trans hc)⟩

theorem fix_term {P a g nw tl n u su} {v : ℕ → ℕ → ℕ} {α β : ℕ → ℕ → ℤ} (ha : eRowOk P a nw tl = 1)
    (hb : 27 * (g / 1048576 % 8) ≤ g / 1024 % 1024)
    (hα : ∀ j < n, ∀ l < P.eHd a % 16, |α l j| ≤ 2 ^ 26) (hβ : ∀ j < n, ∀ m < g / 1048576 % 8, |β m j| ≤ 2 ^ 26)
    (hv : ∀ m < g / 1048576 % 8, ∀ l < P.eHd a % 16, v l m = ∑ j ∈ range n, α l j * β m j + 2 ^ 63) :
    Near u (412 + (su % 1024 + 48 * eL su)) ((∑ m ∈ range (g / 1048576 % 8), limbsF (v · m) (P.eHd a % 16) (su / 1024 % 32)
      (((P.eHd a / 16 % 1024 + g / 1024 % 1024) % 2048 - u - 27 * (m % 8)) % 2048)) % M)
      (∑ j ∈ range n, (∑ l ∈ range (P.eHd a % 16), α l j * 2 ^ (P.eHd a / 16 % 1024 - 27 * l)) *
        ∑ m ∈ range (g / 1048576 % 8), β m j * 2 ^ (g / 1024 % 1024 - 27 * m)) (eCost tl g n su) := by
  obtain ⟨-, h1, h2, h3, -⟩ := of_check ha
  --> h1 : P.eHd a % 16 ≤ tl % 16;  h2 : P.eHd a / 16 % 1024 ≤ tl / 16
  --> h3 : 27 * (P.eHd a % 16) ≤ P.eHd a / 16 % 1024
  have : P.eHd a % 16 < 16 ∧ g / 1048576 % 8 < 8 ∧ P.eHd a / 16 % 1024 + g / 1024 % 1024 < 2048 := by omega
  rw [Near, eCost, eCost, if_pos rfl, if_neg one_ne_zero, eP2_eq (by omega)]
  generalize P.eHd a % 16 = la, P.eHd a / 16 % 1024 = ea, g / 1048576 % 8 = lb, g / 1024 % 1024 = eb, su / 1024 % 32 = cut,
    412 + (su % 1024 + 48 * eL su) = w at *
  --> la ea lb eb cut w : ℕ;  hb : 27 * lb ≤ eb;  hα : ∀ j < n, ∀ l < la, |α l j| ≤ 2 ^ 26
  --> hβ : ∀ j < n, ∀ m < lb, |β m j| ≤ 2 ^ 26
  --> hv : ∀ m < lb, ∀ l < la, ↑(v l m) = ∑ j ∈ range n, α l j * β m j + 2 ^ 63;  h1 : la ≤ tl % 16
  --> h2 : ea ≤ tl / 16;  h3 : 27 * la ≤ ea;  this : la < 16 ∧ lb < 8 ∧ ea + eb < 2048  ⊢ (long)
  let D l m := ∑ j ∈ range n, α l j * β m j
  have hD {l m} (hl : l < la) (hm : m < lb) : |D l m| ≤ _ := abs_sum_le fun j hj => abs_mul_le (hα j hj l hl) (hβ j hj m hm)
  --> hD : ∀ {l m : ℕ}, l < la → m < lb → |D l m| ≤ ↑n * (2 ^ 26 * 2 ^ 26)  ⊢ (long)
  refine ⟨⟨∑ m ∈ range lb, ∑ l ∈ range la, kept (D l m) cut (ea + eb - 27 * m - 27 * l - u), ?_, ?_⟩, fun hc => ?_⟩
  --> ⊢ ↑((∑ m ∈ range lb, limbsF (fun x => v x m) la cut (((ea + eb) % 2048 - u - 27 * (m % 8)) % 2048)) % 288230376151711744) ≡ ∑ m ∈ range lb, ∑ l ∈ range la, kept (D l m) cut (ea + eb - 27 * m - 27 * l - u) [ZMOD 288230376151711744]
  · push_cast
    --> ⊢ (∑ x ∈ range lb, ↑(limbsF (fun x_1 => v x_1 x) la cut (((ea + eb) % 2048 - u - 27 * (x % 8)) % 2048))) % 288230376151711744 ≡ … [ZMOD 288230376151711744]
    refine (Int.mod_modEq ..).trans (.sum fun m hm => ?_)
    --> m : ℕ;  hm : m ∈ range lb
    --> ⊢ ↑(limbsF (fun x => v x m) la cut (((ea + eb) % 2048 - u - 27 * (m % 8)) % 2048)) ≡ … [ZMOD 288230376151711744]
    rw [mem_range] at hm
    --> hm : m < lb
    convert limbsF_eq this.1 (hv m hm) using 3; /-> a✝ : x✝ ∈ range la  ⊢ ea + eb - 27 * m - 27 * x✝ - u = ((ea + eb) % 2048 - u - 27 * (m % 8)) % 2048 - 27 * x✝ -/ omega
  --> ⊢ |(∑ m ∈ range lb, ∑ l ∈ range la, kept (D l m) cut (ea + eb - 27 * m - 27 * l - u)) * 2 ^ (u + 63) - ∑ j ∈ range n, (∑ l ∈ range la, α l j * 2 ^ (ea - 27 * l)) * ∑ m ∈ range lb, β m j * 2 ^ (eb - 27 * m)| ≤ ↑(min (tl % 16) lb * (24576 + 5 * n * 2 ^ cut)) * 2 ^ (u + 50)
  · rw [show ∑ j ∈ range n, _ = ∑ m ∈ range lb, ∑ l ∈ range la, D l m * 2 ^ (ea + eb - 27 * m - 27 * l) by
      simp only [D, sum_mul, mul_sum, sum_comm (s := range n)]
      --> ⊢ ∑ x ∈ range lb, ∑ y ∈ range la, ∑ x_1 ∈ range n, α y x_1 * 2 ^ (ea - 27 * y) * (β x x_1 * 2 ^ (eb - 27 * x)) = ∑ x ∈ range lb, ∑ x_1 ∈ range la, ∑ i ∈ range n, α x_1 i * β x i * 2 ^ (ea + eb - 27 * x - 27 * x_1)
      refine sum_ext fun m hm => sum_ext fun l hl => sum_ext fun j _ => ?_
      --> m : ℕ;  hm : m < lb;  l : ℕ;  hl : l < la;  j : ℕ;  x✝ : j < n
      --> ⊢ α l j * 2 ^ (ea - 27 * l) * (β m j * 2 ^ (eb - 27 * m)) = α l j * β m j * 2 ^ (ea + eb - 27 * m - 27 * l)
      rw [mul_mul_mul_comm, ← pow_add]; congr 2; /-> ⊢ ea - 27 * l + (eb - 27 * m) = ea + eb - 27 * m - 27 * l -/ omega]
    --> ⊢ |… - ∑ m ∈ range lb, ∑ l ∈ range la, D l m * 2 ^ (ea + eb - 27 * m - 27 * l)| ≤ …
    simp only [sum_mul _ _ (2 ^ (u + 63) : ℤ), ← sum_sub_distrib]
    --> ⊢ |∑ x ∈ range lb, ∑ x_1 ∈ range la, (kept (D x_1 x) cut (ea + eb - 27 * x - 27 * x_1 - u) * 2 ^ (u + 63) - D x_1 x * 2 ^ (ea + eb - 27 * x - 27 * x_1))| ≤ …
    grw [← h1]
    --> ⊢ … ≤ ↑(min la lb * (24576 + 5 * n * 2 ^ cut)) * 2 ^ (u + 50)
    rcases le_total la lb with h | h
    --> h : la ≤ lb
    · grw [sum_comm, abs_sum_le fun l hl => le_of_eq_of_le (by simp only [Nat.sub_right_comm (ea + eb) (27 * l)])
        (row_err (N := ea + eb - 27 * l) u cut (by omega) fun m hm => hD hl hm)]
      --> ⊢ ↑la * ((24576 + 5 * ↑n * 2 ^ cut) * 2 ^ (u + 50)) ≤ ↑(min la lb * (24576 + 5 * n * 2 ^ cut)) * 2 ^ (u + 50)
      simp [h, mul_assoc]
    --> h : lb ≤ la
    · grw [abs_sum_le fun m hm => row_err u cut (by omega) fun l hl => hD hl hm]
      --> ⊢ ↑lb * ((24576 + 5 * ↑n * 2 ^ cut) * 2 ^ (u + 50)) ≤ ↑(min la lb * (24576 + 5 * n * 2 ^ cut)) * 2 ^ (u + 50)
      simp [h, mul_assoc]
  --> hc : min (tl % 16) 1 * n * eP2 (tl / 16 + eb - w) ≤ 2 ^ 56
  --> ⊢ |∑ j ∈ range n, (∑ l ∈ range la, α l j * 2 ^ (ea - 27 * l)) * ∑ m ∈ range lb, β m j * 2 ^ (eb - 27 * m)| ≤ ↑(min (tl % 16) 1 * n * eP2 (tl / 16 + eb - w)) * (25 * 2 ^ 48 * 2 ^ w)
  by_cases! h : la = 0 ∨ n = 0
  --> h : la = 0 ∨ n = 0
  · exact le_trans (b := 0) (by rcases h with h | h <;> simp [h]) (by positivity)
  --> h : la ≠ 0 ∧ n ≠ 0
  grw [abs_sum_le fun j hj => abs_mul_le (digits_le h3 (hα j hj)) (digits_le hb (hβ j hj))]
  --> ⊢ ↑n * (5 * 2 ^ 24 * 2 ^ ea * (5 * 2 ^ 24 * 2 ^ eb)) ≤ …
  rw [min_eq_right (by omega)] at hc ⊢
  --> hc : 1 * n * eP2 (tl / 16 + eb - w) ≤ 2 ^ 56
  --> ⊢ ↑n * (5 * 2 ^ 24 * 2 ^ ea * (5 * 2 ^ 24 * 2 ^ eb)) ≤ ↑(1 * n * eP2 (tl / 16 + eb - w)) * (25 * 2 ^ 48 * 2 ^ w)
  rw [eP2_eq (by by_contra; rw [eP2_big (by omega)] at hc; /-> hc : 1 * n * 2 ^ 63 ≤ 2 ^ 56;  this : ¬tl / 16 + eb - w < 64  ⊢ False -/ omega)]
  --> ⊢ ↑n * (5 * 2 ^ 24 * 2 ^ ea * (5 * 2 ^ 24 * 2 ^ eb)) ≤ ↑(1 * n * 2 ^ (tl / 16 + eb - w)) * (25 * 2 ^ 48 * 2 ^ w)
  have : (2 : ℤ) ^ (ea + eb) ≤ 2 ^ (tl / 16 + eb - w + w) := by gcongr 1 <;> omega
  push_cast; /-> ⊢ ↑n * (83886080 * 2 ^ ea * (83886080 * 2 ^ eb)) ≤ 1 * ↑n * 2 ^ (tl / 16 + eb - w) * (7036874417766400 * 2 ^ w) -/ linear_combination n * 25 * 2 ^ 48 * this

def rawF (a v e : ℕ) : ℕ := let w := (a + v) % M; let lim := eP2 (min e 57)
  if 0 < v ∧ (w + lim) % M < 2 * lim then w else 18446744073709551615

theorem vernier {L E v : ℕ} {w a : ℕ → ℕ} {T : ℤ} (hL : 0 < L) (ok : ∀ l < L, w l ≠ 18446744073709551615)
    (hw : ∀ l < L, w l = rawF (a l)
      (if l = 0 then v else 288230376151711232 + (1536 + w (l - 1) / 281474976710656 - a l % 1024) % 1024) (E - 48 * l))
    (h0 : a 0 + v ≡ T [ZMOD M]) (hA : ∀ l < L, 0 < l → ∃ A, a l ≡ A [ZMOD M] ∧ |T / 2 ^ (48 * l) - A| < 512)
    (top : |T / 2 ^ (48 * L)| < 512) : (∀ l < L, w l = T / 2 ^ (48 * l) % M) ∧ (T / 2 ^ E + 1) / 2 = 0 := by
  have cond {l} (hl) := (ite_ne_right_iff.1 (hw l hl ▸ ok l hl)).1
  --> cond : ∀ {l : ℕ}, l < L → (0 < if l = 0 then v else 288230376151711232 + (1536 + w (l - 1) / 281474976710656 - a l % 1024) % 1024) ∧ ((a l + if l = 0 then v else 288230376151711232 + (1536 + w (l - 1) / 281474976710656 - a l % 1024) % 1024) % 288230376151711744 + eP2 (min (E - 48 * l) 57)) % 288230376151711744 < 2 * eP2 (min (E - 48 * l) 57)
  replace hw {l} (hl) := (hw l hl).trans (if_pos (cond hl))
  --> hw : ∀ {l : ℕ}, l < L → w l = (a l + if l = 0 then v else …) % 288230376151711744
  have word (l) (hl : l < L) : w l = T / 2 ^ (48 * l) % M := by
    induction l with
    --> hl : 0 < L  ⊢ ↑(w 0) = T / 2 ^ (48 * 0) % 288230376151711744
    | zero => simpa [hw hl] using h0.eq
    | succ l ih =>
      --> ih : l < L → ↑(w l) = T / 2 ^ (48 * l) % 288230376151711744;  hl : l + 1 < L
      --> ⊢ ↑(w (l + 1)) = T / 2 ^ (48 * (l + 1)) % 288230376151711744
      obtain ⟨A, h1, h2⟩ := hA _ hl (by omega)
      --> A : ℤ;  h1 : ↑(a (l + 1)) ≡ A [ZMOD 288230376151711744];  h2 : |T / 2 ^ (48 * (l + 1)) - A| < 512
      have := ih (by omega); have := h1.eq
      --> this✝ : ↑(w l) = T / 2 ^ (48 * l) % 288230376151711744
      --> this : ↑(a (l + 1)) % 288230376151711744 = A % 288230376151711744
      rw [abs_lt, shift_add T (mul_add_one ..)] at h2
      --> h2 : -512 < T / 2 ^ (48 * l) / 2 ^ 48 - A ∧ T / 2 ^ (48 * l) / 2 ^ 48 - A < 512
      rw [hw hl, if_neg (by omega), Nat.add_sub_cancel, shift_add T (mul_add_one ..)]; /-> ⊢ ↑((a (l + 1) + (288230376151711232 + (1536 + w l / 281474976710656 - a (l + 1) % 1024) % 1024)) % 288230376151711744) = T / 2 ^ (48 * l) / 2 ^ 48 % 288230376151711744 -/ omega
  let S k := -2 ^ k ≤ T ∧ T < 2 ^ k
  have iff {a b} : S (b + a) ↔ -2 ^ b ≤ T / 2 ^ a ∧ T / 2 ^ a < 2 ^ b := by
    simp [S, Int.le_ediv_iff_mul_le, Int.ediv_lt_iff_lt_mul, pow_add]
  have mono {a b} (s : S a) (h : a ≤ b) : S b := by grind [pow_le_pow_right₀ (a := (2 : ℤ)) (by simp) h]
  have down (l) (hl : l < L) (s : S (57 + 48 * l)) : S (0 + E) := by
    induction l using Nat.strong_induction_on with | _ l ih => ?_
    --> ih : ∀ m < l, m < L → S (57 + 48 * m) → S (0 + E)
    have h := hw hl ▸ (cond hl).2
    --> h : (w l + eP2 (min (E - 48 * l) 57)) % 288230376151711744 < 2 * eP2 (min (E - 48 * l) 57)
    generalize e : min (E - 48 * l) 57 = k at h
    --> k : ℕ;  e : min (E - 48 * l) 57 = k;  h : (w l + eP2 k) % 288230376151711744 < 2 * eP2 k
    replace s : S (k + 48 * l) := by
      have : (2 : ℤ) ^ k ≤ 2 ^ 57 := by gcongr <;> omega
      have := word l hl
      --> this : ↑(w l) = T / 2 ^ (48 * l) % 288230376151711744
      rw [eP2_eq (by omega)] at h; zify at h; rw [iff] at s ⊢; /-> s : -2 ^ 57 ≤ T / 2 ^ (48 * l) ∧ T / 2 ^ (48 * l) < 2 ^ 57;  h : (↑(w l) + 2 ^ k) % 288230376151711744 < 2 * 2 ^ k  ⊢ -2 ^ k ≤ T / 2 ^ (48 * l) ∧ T / 2 ^ (48 * l) < 2 ^ k -/ omega
    by_cases 48 * l ≤ E
    --> h✝ : 48 * l ≤ E
    exacts [mono s (by omega), ih (l - 1) (by omega) (by omega) (mono s (by omega))]
  have := iff.1 (down (L - 1) (by omega) (mono (a := 9 + 48 * L) (iff.2 (by rw [abs_lt] at top; omega)) (by omega)))
  --> this : -2 ^ 0 ≤ T / 2 ^ E ∧ T / 2 ^ E < 2 ^ 0
  exact ⟨word, by omega⟩

theorem Near.join {L u e : ℕ} {a c : ℕ → ℕ} {x ν : ℤ} (h : ∀ l, Near (449 + (u + 48 * l)) (412 + (u + 48 * L)) (a l) x c)
    (hL : 0 < L) (c0 : c 0 ≤ 8192 * e) (he : e ≤ 255) (c1 : c 1 ≤ 2 ^ 56) (hν : |ν| ≤ 2 ^ 51) :
    ∃ T, |(T - ν) * 2 ^ (u + 512) - x| ≤ e * 2 ^ (u + 512) ∧ a 0 + ν ≡ T [ZMOD M] ∧
      (∀ l < L, 0 < l → ∃ A, a l ≡ A [ZMOD M] ∧ |T / 2 ^ (48 * l) - A| < 512) ∧ |T / 2 ^ (48 * L)| < 512 := by
  obtain ⟨k, hk⟩ : ∃ k, k = u + 412 := ⟨_, rfl⟩
  simp only [show ∀ m, 449 + (u + m) = k + m + 37 ∧ 412 + (u + m) = k + m by omega] at h
  --> h : ∀ (l : ℕ), Near (k + 48 * l + 37) (k + 48 * L) (a l) x c
  rw [show u + 512 = k + 100 by omega]; clear hk
  --> ⊢ ∃ T, |(T - ν) * 2 ^ (k + 100) - x| ≤ ↑e * 2 ^ (k + 100) ∧ …
  have p : (0 : ℤ) < 2 ^ (k + 100) := by positivity
  generalize hU : (2 : ℤ) ^ (k + 100) = U at p
  --> U : ℤ;  hU : 2 ^ (k + 100) = U;  p : 0 < U  ⊢ ∃ T, |(T - ν) * U - x| ≤ ↑e * U ∧ …
  have (l : ℕ) : ∃ A, a l ≡ A [ZMOD M] ∧ |A * 2 ^ (48 * l) * U - x| ≤ e * 2 ^ (48 * l) * U := by
    refine (h l).1.imp fun A => .imp id fun h => ?_
    --> A : ℤ;  h : |A * 2 ^ (k + 48 * l + 37 + 63) - x| ≤ ↑(c 0) * 2 ^ (k + 48 * l + 37 + 50)
    --> ⊢ |A * 2 ^ (48 * l) * U - x| ≤ ↑e * 2 ^ (48 * l) * U
    grw [c0] at h
    --> h : |A * 2 ^ (k + 48 * l + 37 + 63) - x| ≤ ↑(8192 * e) * 2 ^ (k + 48 * l + 37 + 50)
    rw [← hU]; push_cast at h; ring_nf at h ⊢; /-> h : |A * 2 ^ k * 2 ^ (l * 48) * 1267650600228229401496703205376 - x| ≤ ↑e * 2 ^ k * 2 ^ (l * 48) * 1267650600228229401496703205376  ⊢ |A * 2 ^ k * 2 ^ (l * 48) * 1267650600228229401496703205376 - x| ≤ ↑e * 2 ^ k * 2 ^ (l * 48) * 1267650600228229401496703205376 -/ exact h
  choose A h1 h2 using this
  --> A : ℕ → ℤ;  h1 : ∀ (l : ℕ), ↑(a l) ≡ A l [ZMOD 288230376151711744]
  --> h2 : ∀ (l : ℕ), |A l * 2 ^ (48 * l) * U - x| ≤ ↑e * 2 ^ (48 * l) * U
  have key {l B} (hl : 0 < l) (h : |B * 2 ^ (48 * l) * U - x| ≤ 400 * 2 ^ (48 * l) * U) :
      |(A 0 + ν) / 2 ^ (48 * l) - B| < 512 := by
    have b : (2 : ℤ) ^ 48 ≤ 2 ^ (48 * l) := by gcongr <;> omega
    specialize h2 0
    --> h2 : |A 0 * 2 ^ (48 * 0) * U - x| ≤ ↑e * 2 ^ (48 * 0) * U
    grw [he] at h2
    --> h2 : |A 0 * 2 ^ (48 * 0) * U - x| ≤ ↑255 * 2 ^ (48 * 0) * U
    generalize (2 : ℤ) ^ (48 * l) = Q at b h
    --> Q : ℤ;  b : 2 ^ 48 ≤ Q;  h : |B * Q * U - x| ≤ 400 * Q * U  ⊢ |(A 0 + ν) / Q - B| < 512
    rw [abs_le] at h h2 hν
    --> hν : -2 ^ 51 ≤ ν ∧ ν ≤ 2 ^ 51
    --> h2 : -(↑255 * 2 ^ (48 * 0) * U) ≤ A 0 * 2 ^ (48 * 0) * U - x ∧ A 0 * 2 ^ (48 * 0) * U - x ≤ ↑255 * 2 ^ (48 * 0) * U
    --> h : -(400 * Q * U) ≤ B * Q * U - x ∧ B * Q * U - x ≤ 400 * Q * U
    have := le_of_mul_le_mul_right (b := A 0) (c := B * Q + 400 * Q + 255) (by linear_combination h.1 + h2.2) p
    --> this : A 0 ≤ B * Q + 400 * Q + 255
    have := le_of_mul_le_mul_right (b := B * Q) (c := A 0 + 400 * Q + 255) (by linear_combination h.2 + h2.1) p
    --> this : B * Q ≤ A 0 + 400 * Q + 255
    have : (A 0 + ν) / Q < B + 500 := Int.ediv_lt_of_lt_mul (by omega) (by linarith)
    have : B - 500 ≤ (A 0 + ν) / Q := Int.le_ediv_of_mul_le (by omega) (by linarith)
    rw [abs_lt]; /-> ⊢ -512 < (A 0 + ν) / Q - B ∧ (A 0 + ν) / Q - B < 512 -/ omega
  refine ⟨A 0 + ν, by simpa using h2 0, (h1 0).add_right _, fun l _ hl => ⟨_, h1 l, key hl (by grw [h2]; gcongr; /-> l : ℕ;  x✝ : l < L;  hl : 0 < l  ⊢ ↑e ≤ 400 -/ omega)⟩,
    sub_zero (_ / _ : ℤ) ▸ key hL ?_⟩
  --> ⊢ |0 * 2 ^ (48 * L) * U - x| ≤ 400 * 2 ^ (48 * L) * U
  grw [zero_mul, zero_mul, zero_sub, abs_neg, (h 0).2 c1, c1, ← hU]
  --> ⊢ ↑(2 ^ 56) * (25 * 2 ^ 48 * 2 ^ (k + 48 * L)) ≤ 400 * 2 ^ (48 * L) * 2 ^ (k + 100)
  push_cast; ring_nf; /-> ⊢ 2 ^ k * 2 ^ (L * 48) * 507060240091291760598681282150400 ≤ 2 ^ k * 2 ^ (L * 48) * 507060240091291760598681282150400 -/ rfl

theorem window_eq {H i a q L} {T : ℤ} (hL : 0 < L) (h : ∀ l < L, eRun.get H i (a + l) = T / 2 ^ (48 * l) % M)
    (hq : q ≤ 48 * L + 9) : eRun.window H i a q = T * 2 ^ 27 / 2 ^ q % 268435456 := by
  have h0 := h ((q - 27) / 48) (by omega)
  --> h0 : ↑(eRun.get H i (a + (q - 27) / 48)) = T / 2 ^ (48 * ((q - 27) / 48)) % 288230376151711744
  have h1 := h ((q - 27) / 48 + 1)
  --> h1 : (q - 27) / 48 + 1 < L → ↑(eRun.get H i (a + ((q - 27) / 48 + 1))) = T / 2 ^ (48 * ((q - 27) / 48 + 1)) % 288230376151711744
  rw [shift_add T (mul_add_one ..), ← add_assoc] at h1
  --> h1 : (q - 27) / 48 + 1 < L → ↑(eRun.get H i (a + (q - 27) / 48 + 1)) = T / 2 ^ (48 * ((q - 27) / 48)) / 2 ^ 48 % 288230376151711744
  by_cases c : q < 27 <;> simp only [eRun.window, c, ↓reduceIte]
  --> c : q < 27
  --> ⊢ ↑(eRun.get H i (a + (q - 27) / 48) % 268435456 * eP2 (27 - q) % 268435456) = T * 2 ^ 27 / 2 ^ q % 268435456
  · rw [eP2_eq (by omega), shift_up T (c := 27 - q) (by omega)]
    --> ⊢ ↑(eRun.get H i (a + (q - 27) / 48) % 268435456 * 2 ^ (27 - q) % 268435456) = T * 2 ^ (27 - q) % 268435456
    push_cast [h0]
    --> ⊢ T / 2 ^ (48 * ((q - 27) / 48)) % 288230376151711744 % 268435456 * 2 ^ (27 - q) % 268435456 = T * 2 ^ (27 - q) % 268435456
    exact Int.ModEq.mul_right _ (by simp [Int.ModEq, show q - 27 = 0 by omega])
  --> c : ¬q < 27
  --> ⊢ ↑((if (q - 27) % 48 ≤ 30 then eRun.get H i (a + (q - 27) / 48) / eP2 ((q - 27) % 48) else eRun.get H i (a + (q - 27) / 48) % 281474976710656 / eP2 ((q - 27) % 48) + eRun.get H i (a + (q - 27) / 48 + 1) % 268435456 * eP2 (48 - (q - 27) % 48)) % 268435456) = T * 2 ^ 27 / 2 ^ q % 268435456
  generalize e : (q - 27) / 48 = l, e' : (q - 27) % 48 = r at *
  --> l r : ℕ;  e : (q - 27) / 48 = l;  e' : (q - 27) % 48 = r
  --> h0 : ↑(eRun.get H i (a + l)) = T / 2 ^ (48 * l) % 288230376151711744
  --> h1 : l + 1 < L → ↑(eRun.get H i (a + l + 1)) = T / 2 ^ (48 * l) / 2 ^ 48 % 288230376151711744
  --> ⊢ ↑((if r ≤ 30 then eRun.get H i (a + l) / eP2 r else eRun.get H i (a + l) % 281474976710656 / eP2 r + eRun.get H i (a + l + 1) % 268435456 * eP2 (48 - r)) % 268435456) = T * 2 ^ 27 / 2 ^ q % 268435456
  rw [shift_down T (c := 48 * l + r) (by omega), shift_add T rfl, eP2_eq (by omega), eP2_eq (by omega)]
  --> ⊢ ↑((if r ≤ 30 then eRun.get H i (a + l) / 2 ^ r else … / 2 ^ r + … * 2 ^ (48 - r)) % 268435456) = T / 2 ^ (48 * l) / 2 ^ r % 268435456
  generalize T / 2 ^ (48 * l) = S at *
  --> S : ℤ;  h0 : ↑(eRun.get H i (a + l)) = S % 288230376151711744
  --> h1 : l + 1 < L → ↑(eRun.get H i (a + l + 1)) = S / 2 ^ 48 % 288230376151711744
  --> ⊢ … = S / 2 ^ r % 268435456
  have key {b c} (h : b = c + r) : S / 2 ^ r = S % 2 ^ b / 2 ^ r + S / 2 ^ b * 2 ^ c := by
    rw [← Int.add_mul_ediv_right _ _ (by simp), mul_assoc, ← pow_split h, Int.emod_add_ediv_mul]
  split_ifs <;> push_cast [h0]
  --> h✝ : r ≤ 30  ⊢ S % 288230376151711744 / 2 ^ r % 268435456 = S / 2 ^ r % 268435456
  · simp [key (show 58 = 30 - r + 28 + r by omega), pow_add, ← mul_assoc]
  --> h✝ : ¬r ≤ 30
  --> ⊢ (S % 288230376151711744 % 281474976710656 / 2 ^ r + ↑(eRun.get H i (a + l + 1)) % 268435456 * 2 ^ (48 - r)) % 268435456 = S / 2 ^ r % 268435456
  · rw [key (show 48 = 48 - r + r by omega), h1 (by omega)]
    --> ⊢ (… + S / 2 ^ 48 % 288230376151711744 % 268435456 * 2 ^ (48 - r)) % 268435456 = (S % 2 ^ 48 / 2 ^ r + S / 2 ^ 48 * 2 ^ (48 - r)) % 268435456
    rw [Int.emod_emod_of_dvd S (by simp)]
    --> ⊢ (S % 281474976710656 / 2 ^ r + …) % 268435456 = …
    exact Int.ModEq.add_left _ (.mul_right _ (by simp [Int.ModEq]))

theorem booth {T : ℤ} {d : ℕ → ℤ} {lb eb u E : ℕ} (hE : eb + 26 = u + E) (h0 : 0 < lb) (h1 : 27 * lb ≤ E + 27)
    (h2 : E ≤ 27 * lb + 8) (h3 : 27 * lb ≤ eb) (hT : (T / 2 ^ E + 1) / 2 = 0)
    (hd : ∀ m < lb, d m = ((134217728 + T * 2 ^ 27 / 2 ^ (E - 27 * m) % 268435456) % 268435456 + 1) / 2 - 67108864) :
    |∑ m ∈ range lb, d m * 2 ^ (eb - 27 * m) - T * 2 ^ u| ≤ 256 * 2 ^ u := by
  have key (k) (hk : k ≤ lb) : 2 ^ 26 * ∑ m ∈ range k, d m * 2 ^ (eb - 27 * m) =
      (T * 2 ^ 27 / 2 ^ (27 + E - 27 * k) + 1) / 2 * 2 ^ (27 + E - 27 * k) * 2 ^ u := by
    induction k with
    --> hk : 0 ≤ lb
    --> ⊢ 2 ^ 26 * ∑ m ∈ range 0, d m * 2 ^ (eb - 27 * m) = (T * 2 ^ 27 / 2 ^ (27 + E - 27 * 0) + 1) / 2 * 2 ^ (27 + E - 27 * 0) * 2 ^ u
    | zero => rw [shift_down T (c := E) (by omega), hT]; /-> ⊢ 2 ^ 26 * ∑ m ∈ range 0, d m * 2 ^ (eb - 27 * m) = 0 * 2 ^ (27 + E - 27 * 0) * 2 ^ u -/ simp
    | succ k ih =>
      --> ih : k ≤ lb → 2 ^ 26 * ∑ m ∈ range k, d m * 2 ^ (eb - 27 * m) = (T * 2 ^ 27 / 2 ^ (27 + E - 27 * k) + 1) / 2 * 2 ^ (27 + E - 27 * k) * 2 ^ u
      --> hk : k + 1 ≤ lb
      --> ⊢ 2 ^ 26 * ∑ m ∈ range (k + 1), d m * 2 ^ (eb - 27 * m) = (T * 2 ^ 27 / 2 ^ (27 + E - 27 * (k + 1)) + 1) / 2 * 2 ^ (27 + E - 27 * (k + 1)) * 2 ^ u
      have e : 27 + E - 27 * k = E - 27 * k + 27 := by omega
      rw [sum_range_succ, mul_add, ih (by omega), hd k hk, shift_add _ e, pow_split e, mul_left_comm (2 ^ 26), ← pow_add 2 26,
        show 26 + (eb - 27 * k) = E - 27 * k + u by omega, show 27 + E - 27 * (k + 1) = E - 27 * k by omega,
        show ∀ S : ℤ, ((134217728 + S % 268435456) % 268435456 + 1) / 2 - 67108864 =
          (S + 1) / 2 - (S / 2 ^ 27 + 1) / 2 * 2 ^ 27 by omega]
      --> ⊢ (T * 2 ^ 27 / 2 ^ (E - 27 * k) / 2 ^ 27 + 1) / 2 * (2 ^ (E - 27 * k) * 2 ^ 27) * 2 ^ u + ((T * 2 ^ 27 / 2 ^ (E - 27 * k) + 1) / 2 - (T * 2 ^ 27 / 2 ^ (E - 27 * k) / 2 ^ 27 + 1) / 2 * 2 ^ 27) * 2 ^ (E - 27 * k + u) = (T * 2 ^ 27 / 2 ^ (E - 27 * k) + 1) / 2 * 2 ^ (E - 27 * k) * 2 ^ u
      ring
  have b : (2 : ℤ) ^ (27 + E - 27 * lb) ≤ 2 ^ 35 := by gcongr <;> omega
  have p : (0 : ℤ) < 2 ^ (27 + E - 27 * lb) := by simp
  specialize key lb le_rfl
  --> key : 2 ^ 26 * ∑ m ∈ range lb, d m * 2 ^ (eb - 27 * m) = (T * 2 ^ 27 / 2 ^ (27 + E - 27 * lb) + 1) / 2 * 2 ^ (27 + E - 27 * lb) * 2 ^ u
  generalize (2 : ℤ) ^ (27 + E - 27 * lb) = Q at *
  --> Q : ℤ;  key : 2 ^ 26 * ∑ m ∈ range lb, d m * 2 ^ (eb - 27 * m) = (T * 2 ^ 27 / Q + 1) / 2 * Q * 2 ^ u
  --> b : Q ≤ 2 ^ 35;  p : 0 < Q
  have a1 := Int.ediv_mul_le (T * 2 ^ 27) p.ne'
  --> a1 : T * 2 ^ 27 / Q * Q ≤ T * 2 ^ 27
  have a2 := (Int.lt_ediv_add_one_mul_self (T * 2 ^ 27) p).le
  --> a2 : T * 2 ^ 27 ≤ (T * 2 ^ 27 / Q + 1) * Q
  generalize T * 2 ^ 27 / Q = S at *
  --> S : ℤ;  key : 2 ^ 26 * ∑ m ∈ range lb, d m * 2 ^ (eb - 27 * m) = (S + 1) / 2 * Q * 2 ^ u
  --> a1 : S * Q ≤ T * 2 ^ 27;  a2 : T * 2 ^ 27 ≤ (S + 1) * Q
  have a : S ≤ (S + 1) / 2 * 2 ∧ (S + 1) / 2 * 2 ≤ S + 1 := by omega
  refine abs_le.2 ⟨?_, ?_⟩ <;> refine le_of_mul_le_mul_left (a := 2 ^ 27) ?_ (by simp)
  --> ⊢ 2 ^ 27 * -(256 * 2 ^ u) ≤ 2 ^ 27 * (∑ m ∈ range lb, d m * 2 ^ (eb - 27 * m) - T * 2 ^ u)
  · linear_combination 2 ^ u * (a2 + b + Q * a.1) - 2 * key
  --> ⊢ 2 ^ 27 * (∑ m ∈ range lb, d m * 2 ^ (eb - 27 * m) - T * 2 ^ u) ≤ 2 ^ 27 * (256 * 2 ^ u)
  · linear_combination 2 ^ u * (a1 + b + Q * a.2) + 2 * key

end
end Poly.Engine
end

section -- Engine.Fix
/-! `eRun` evaluates the circuit with noise at every entry. -/

namespace Poly.Engine
open Finset

variable {P : Tables} {H : ℕ → ℕ} {job n s j : ℕ} {d : Chance.Draw} {g : Chance.Draw → ℕ → ℝ}
local notation "C" => circ P job
local notation "M" => 288230376151711744

theorem noise_eq {γ r} (hg : ∀ d c e, 0 < P.rGauss d c e → |P.rGauss d c e - 2 ^ e * (g d c + 16)| ≤ 1) (hγ : γ ≤ 38)
    (h : 0 < eRun.noise P d (C).nin γ n r) : ∃ ν : ℤ, eRun.noise P d (C).nin γ n r ≡ ν [ZMOD M] ∧ |ν| ≤ 2 ^ 51 ∧
      |ν - 512 * 2 ^ γ * (C).noise g d n r| ≤ if n < (C).nin then 256 else 1 := by
  have b : 2 ^ γ ≤ 2 ^ 38 := by gcongr; simp
  revert h
  --> ⊢ 0 < eRun.noise P d C.nin γ n r → …
  by_cases c : n < (C).nin <;> simp (disch := omega) only [eRun.noise, Circuit.noise, c, ↓reduceIte, eP2_eq, pow_add 2 γ]
  --> c : n < C.nin  ⊢ (long)
  · specialize hg d (65536 * n + r) (γ + 2)
    --> hg : 0 < P.rGauss d (65536 * n + r) (γ + 2) → |↑(P.rGauss d (65536 * n + r) (γ + 2)) - 2 ^ (γ + 2) * (g d (65536 * n + r) + 16)| ≤ 1
    --> ⊢ (long)
    generalize P.rGauss .. = v at *
    --> v : ℕ;  hg : 0 < v → |↑v - 2 ^ (γ + 2) * (g d (65536 * n + r) + 16)| ≤ 1
    --> ⊢ (0 < if v = 0 then 0 else if v < 2 ^ γ * 2 ^ 7 then 288230376151711744 + 128 * v - 2 ^ γ * 2 ^ 13 else 0) → ∃ ν, ↑(if v = 0 then 0 else if v < 2 ^ γ * 2 ^ 7 then 288230376151711744 + 128 * v - 2 ^ γ * 2 ^ 13 else 0) ≡ ν [ZMOD 288230376151711744] ∧ |ν| ≤ 2 ^ 51 ∧ |↑ν - 512 * 2 ^ γ * g d (65536 * n + r)| ≤ 256
    split_ifs; simp; swap; /-> h✝¹ : ¬v = 0;  h✝ : ¬v < 2 ^ γ * 2 ^ 7  ⊢ 0 < 0 → ∃ ν, ↑0 ≡ ν [ZMOD 288230376151711744] ∧ |ν| ≤ 2 ^ 51 ∧ |↑ν - 512 * 2 ^ γ * g d (65536 * n + r)| ≤ 256 -/ simp
    --> h✝¹ : ¬v = 0;  h✝ : v < 2 ^ γ * 2 ^ 7
    --> ⊢ 0 < … → ∃ ν, ↑(288230376151711744 + 128 * v - 2 ^ γ * 2 ^ 13) ≡ ν [ZMOD 288230376151711744] ∧ …
    refine fun _ => ⟨128 * v - 8192 * (2 ^ γ : ℕ), by unfold Int.ModEq; grind, by grind, ?_⟩
    --> x✝ : 0 < 288230376151711744 + 128 * v - 2 ^ γ * 2 ^ 13
    --> ⊢ |↑(128 * ↑v - 8192 * ↑(2 ^ γ)) - 512 * 2 ^ γ * g d (65536 * n + r)| ≤ 256
    have := hg (by omega)
    --> this : |↑v - 2 ^ (γ + 2) * (g d (65536 * n + r) + 16)| ≤ 1
    rw [abs_le, pow_add] at this; push_cast
    --> this : -1 ≤ ↑v - 2 ^ γ * 2 ^ 2 * (g d (65536 * n + r) + 16) ∧ ↑v - 2 ^ γ * 2 ^ 2 * (g d (65536 * n + r) + 16) ≤ 1
    --> ⊢ |128 * ↑v - 8192 * 2 ^ γ - 512 * 2 ^ γ * g d (65536 * n + r)| ≤ 256
    exact abs_le.2 ⟨by linarith, by linarith⟩
  --> c : ¬n < C.nin  ⊢ (long)
  have hv (h : Chance.randint d (65536 * n + r) (2 ^ 63) ≠ 0) :
      Chance.randint d (65536 * n + r) (2 ^ 63) / 2 ^ (54 - γ) = ⌊512 * 2 ^ γ * Chance.uniform d (65536 * n + r)⌋₊ := by
    unfold Chance.randint at h ⊢
    have := Nat.floor_le_of_le (mul_le_of_le_one_right (2 ^ 63).cast_nonneg (Chance.uniform_mem d (65536 * n + r)).2)
    --> this : ⌊↑(2 ^ 63) * Chance.uniform d (65536 * n + r)⌋₊ ≤ 2 ^ 63
    rw [Nat.mod_eq_of_lt (by omega), ← Nat.floor_div_natCast, show 63 = 54 - γ + γ + 9 by omega]
    --> ⊢ ⌊↑(2 ^ (54 - γ + γ + 9)) * Chance.uniform d (65536 * n + r) / ↑(2 ^ (54 - γ))⌋₊ = …
    congr 1; push_cast; field_simp; /-> ⊢ 2 ^ (54 - γ + γ + 9) * Chance.uniform d (65536 * n + r) = Chance.uniform d (65536 * n + r) * 2 ^ (54 - γ) * 512 * 2 ^ γ -/ ring
  obtain ⟨h0, h1⟩ := Chance.uniform_mem d (65536 * n + r)
  --> h0 : 0 ≤ Chance.uniform d (65536 * n + r);  h1 : Chance.uniform d (65536 * n + r) ≤ 1  ⊢ (long)
  generalize Chance.uniform .. = x at *
  --> x : ℝ;  hv : … → … = ⌊512 * 2 ^ γ * x⌋₊;  h0 : 0 ≤ x;  h1 : x ≤ 1  ⊢ (long)
  split_ifs with h; /-> h : Chance.randint d (65536 * n + r) 9223372036854775808 = 0  ⊢ 0 < 0 → ∃ ν, ↑0 ≡ ν [ZMOD 288230376151711744] ∧ |ν| ≤ 2 ^ 51 ∧ |↑ν - 512 * 2 ^ γ * (x - 1 / 2)| ≤ 1 -/ simp
  --> h : ¬Chance.randint d (65536 * n + r) 9223372036854775808 = 0
  --> ⊢ 0 < 288230376151711744 + Chance.randint d (65536 * n + r) 9223372036854775808 / 2 ^ (54 - γ) - 2 ^ γ * 2 ^ 8 → ∃ ν, ↑(288230376151711744 + Chance.randint d (65536 * n + r) 9223372036854775808 / 2 ^ (54 - γ) - 2 ^ γ * 2 ^ 8) ≡ ν [ZMOD 288230376151711744] ∧ |ν| ≤ 2 ^ 51 ∧ |↑ν - 512 * 2 ^ γ * (x - 1 / 2)| ≤ 1
  erw [hv h]
  --> ⊢ 0 < 288230376151711744 + ⌊512 * 2 ^ γ * x⌋₊ - 2 ^ γ * 2 ^ 8 → ∃ ν, ↑(288230376151711744 + ⌊512 * 2 ^ γ * x⌋₊ - 2 ^ γ * 2 ^ 8) ≡ ν [ZMOD 288230376151711744] ∧ …
  have a1 : ⌊512 * 2 ^ γ * x⌋₊ ≤ 512 * 2 ^ γ := Nat.floor_le_of_le (by simpa)
  have a2 := Nat.abs_floor_sub_le (a := 512 * 2 ^ γ * x) (by positivity)
  --> a2 : |↑⌊512 * 2 ^ γ * x⌋₊ - 512 * 2 ^ γ * x| ≤ 1
  generalize ⌊512 * 2 ^ γ * x⌋₊ = v at *
  --> v : ℕ
  --> hv : Chance.randint d (65536 * n + r) (2 ^ 63) ≠ 0 → Chance.randint d (65536 * n + r) (2 ^ 63) / 2 ^ (54 - γ) = v
  --> a1 : v ≤ 512 * 2 ^ γ;  a2 : |↑v - 512 * 2 ^ γ * x| ≤ 1
  --> ⊢ 0 < 288230376151711744 + v - 2 ^ γ * 2 ^ 8 → ∃ ν, ↑(288230376151711744 + v - 2 ^ γ * 2 ^ 8) ≡ ν [ZMOD 288230376151711744] ∧ …
  clear hv h hg
  exact fun _ => ⟨v - 256 * (2 ^ γ : ℕ), by unfold Int.ModEq; grind, by grind, by push_cast; /-> x✝ : 0 < 288230376151711744 + v - 2 ^ γ * 2 ^ 8  ⊢ |↑v - 256 * 2 ^ γ - 512 * 2 ^ γ * (x - 1 / 2)| ≤ 1 -/ grind⟩

variable (J : IsJob P job) (hγ : 0 < P.eJob job 6)
  (hH : ∀ i, H i = eRun.H P H d (P.eJob job 0) (P.eJob job 2) (P.eJob job 4) (P.eJob job 6) i)
include hH

theorem fix_step (i) (e : P.ePg (P.eJob job 4 + i / 16) = 16 * (P.eJob job 0 + n) + s) : H i = stepG H
    (eRun.raw P H d (P.eJob job 0) (C).nin (P.eJob job 6) i (16 * (P.eJob job 0 + n) + s) (sg P job n s) (su P job n s))
    (eRun.digit H i (sg P job n s) (su P job n s)) i (sg P job n s) (su P job n s) := by rw [hH, eRun.H, e]; /-> ⊢ eRun.step P H d (P.eJob job 0) (P.eJob job 2) (P.eJob job 6) i (16 * (P.eJob job 0 + n) + s) = … -/ rfl

include J

theorem IsJob.fix_heap (hn : n < (C).size) (hs : s < nseg P job n) : have g := sg P job n s
    Packed H g ∧ ∀ m < g / 1048576 % 8, ∀ j < 2 * eWords g, ∃ i ≥ g / 4294967296,
      dB H g m j = eRun.digit H i g (su P job n s) m j - 67108864 :=
  packed_eq (J.live hn hs).place (fix_step hH) (J.live hn hs).le (by intros; rw [eRun.digit]; /-> a✝ : i✝ ≥ sg P job n s / 4294967296  ⊢ (if j✝ < sg P job n s % 1024 then ((134217728 + eRun.window H i✝ (eAt (su P job n s) j✝) (sg P job n s / 1024 % 1024 + 26 - su P job n s % 1024 - 27 * m✝)) % 268435456 + 1) / 2 else 67108864) ≤ 134217728 -/ split_ifs <;> omega)
    fun _ _ _ h => if_neg h

include hγ

theorem IsJob.fix_cell (hn : n < (C).size) (hs : s < nseg P job n) (hj : j < sg P job n s % 1024) {i}
    (hi : P.eLo (P.eJob job 0 + n) ≤ i) (u) : have su := su P job n s
    Near u (412 + (su % 1024 + 48 * eL su)) (eRun.cell P H i (P.eJob job 0 + n) s j u (su / 1024 % 32))
      (rhsZ P job (node P job (vecZ H)) n (P.eB s + j)) (eCellCost P (P.eJob job 0 + n) s su) := by
  generalize su P job n s = su
  --> su : ℕ  ⊢ have su := su; …
  let nc g := (g % 1024 + 15) / 16 % 128
  refine J.cell_rel hn hs hj _ (fun g => Packed H g ∧ eEnd g ≤ i ∧ 27 * (g / 1048576 % 8) ≤ g / 1024 % 1024)
    (eRun.mat P H i · · u (su / 1024 % 32)) (eRun.lin P H i · · u (su / 1024 % 32) j) _ M _ Near.zero Near.sum
    (fun m hm s hs h => ⟨(J.fix_heap hH (hm.trans hn) hs).1, h.trans hi,
      (of_check ((J.live (hm.trans hn) hs).fix.resolve_left hγ.ne').1).2.2.1⟩)
    (fun a g tl hg ha => fix_term (α := dA P _ _) (β := dB H g) (v := (eRun.mat.pair P H i a g 0 0 0 (P.eHd a) (nc g)
      (8 * nc g % 1024) · · + (9223372036854775808 - 4503599627370496 * (2 * (8 * nc g % 1024 % 1024) % 2048)))) ha hg.2.2
      (fun j hj => dA_le ha (by rw [eWords_eq]; omega)) (fun _ => hg.1.dB_le) fun m hm l hl => ?_) fun a g tl hg ha hj => ?_
  --> a g tl : ℕ;  hg : Packed H g ∧ eEnd g ≤ i ∧ 27 * (g / 1048576 % 8) ≤ g / 1024 % 1024
  --> ha : eRowOk P a (eWords g) tl = 1;  m : ℕ;  hm : m < g / 1048576 % 8;  l : ℕ;  hl : l < P.eHd a % 16
  --> ⊢ ↑(eRun.mat.pair P H i a g 0 0 0 (P.eHd a) (nc g) (8 * nc g % 1024) l m + (9223372036854775808 - 4503599627370496 * (2 * (8 * nc g % 1024 % 1024) % 2048))) = ∑ j ∈ range (g % 1024), dA P (P.eHd a) (eWords g) l j * dB H g m j + 2 ^ 63
  · rw [Nat.cast_add, mat_pair ha hg.1 hg.2.1 hl hm]; unfold nc; /-> ⊢ ↑(4503599627370496 * (2 * (8 * ((g % 1024 + 15) / 16 % 128) % 1024 % 1024) % 2048)) + … + ↑(9223372036854775808 - 4503599627370496 * (2 * (8 * ((g % 1024 + 15) / 16 % 128) % 1024 % 1024) % 2048)) = ∑ j ∈ range (g % 1024), dA P (P.eHd a) (eWords g) l j * dB H g m j + 2 ^ 63 -/ omega
  --> a g tl : ℕ;  hg : Packed H g ∧ eEnd g ≤ i ∧ 27 * (g / 1048576 % 8) ≤ g / 1024 % 1024
  --> ha : eRowOk P a 8 tl = 1;  hj : j < g % 1024
  --> ⊢ Near u (412 + (su % 1024 + 48 * eL su)) (eRun.lin P H i a g u (su / 1024 % 32) j) (rowZ P (P.eHd a) 8 0 * vecZ H g j) (eCost tl g 1 su)
  · have := fix_term (n := 1) (u := u) (su := su) (α := fun l _ => dA P (P.eHd a) 8 l 0) (β := fun m _ => dB H g m j)
      (v := (9223372036854775808 - 1 * 4503599627370496 + eRun.lin.pair P H i g j 0 0 0 (P.eHd a) (8 * nc g % 1024) · ·))
      ha hg.2.2 (fun _ _ => dA_le ha (by omega)) (fun _ _ => hg.1.dB_le hj) fun m hm l hl => by
        --> m : ℕ;  hm : m < g / 1048576 % 8;  l : ℕ;  hl : l < P.eHd a % 16
        --> ⊢ ↑(9223372036854775808 - 1 * 4503599627370496 + eRun.lin.pair P H i g j 0 0 0 (P.eHd a) (8 * nc g % 1024) l m) = ∑ j_1 ∈ range 1, dA P (P.eHd a) 8 l 0 * dB H g m j + 2 ^ 63
        rw [Nat.cast_add, lin_pair ha hg.1 hg.2.1 hj hl hm, sum_range_one]; /-> ⊢ ↑(9223372036854775808 - 1 * 4503599627370496) + (↑(1 * 4503599627370496) + dA P (P.eHd a) 8 l 0 * dB H g m j) = dA P (P.eHd a) 8 l 0 * dB H g m j + 2 ^ 63 -/ omega
    rw [sum_range_one] at this
    kernel_exact this

theorem IsJob.fix_entry (hg : ∀ d c e, 0 < P.rGauss d c e → |P.rGauss d c e - 2 ^ e * (g d c + 16)| ≤ 1)
    (ok : ∀ q < P.eJob job 5, H q ≠ 18446744073709551615) (hn : n < (C).size) (hs : s < nseg P job n)
    (hj : j < sg P job n s % 1024) : have U : ℝ := 2 ^ (su P job n s % 1024 + 512)
    |(vecZ H (sg P job n s) j * 2 ^ 512 - rhsZ P job (node P job (vecZ H)) n (P.eB s + j) : ℤ) -
      512 * 2 ^ P.eJob job 6 * (C).noise g d n (P.eB s + j) * U| ≤ 512 * U := by
  have L := J.live hn hs
  --> L : Live P job n s (sg P job n s) (su P job n s)
  obtain ⟨a1, a2, a3, hL⟩ := L.addr j hj
  --> a1 : P.eLo (P.eJob job 0 + n) ≤ eAt (su P job n s) j
  --> a2 : eAt (su P job n s) j + eL (su P job n s) ≤ sg P job n s / 4294967296
  --> a3 : sg P job n s / 4294967296 ≤ P.eJob job 5;  hL : 0 < eL (su P job n s)
  obtain ⟨f1, f2, f3, f4, f5, f6⟩ := of_check (L.fix.resolve_left hγ.ne').1
  --> f1 : 27 * (sg P job n s / 1048576 % 8) + su P job n s % 1024 ≤ 53 + sg P job n s / 1024 % 1024
  --> f2 : sg P job n s / 1024 % 1024 + 18 ≤ 27 * (sg P job n s / 1048576 % 8) + su P job n s % 1024
  --> f3 : 27 * (sg P job n s / 1048576 % 8) ≤ sg P job n s / 1024 % 1024
  --> f4 : sg P job n s / 1024 % 1024 + 17 ≤ su P job n s % 1024 + 48 * eL (su P job n s)
  --> f5 : eCellCost P (P.eJob job 0 + n) s (su P job n s) 0 ≤ 2088960
  --> f6 : eCellCost P (P.eJob job 0 + n) s (su P job n s) 1 ≤ 72057594037927936
  replace f5 : eCellCost P (P.eJob job 0 + n) s (su P job n s) 0 ≤ 8192 * if n < (C).nin then 0 else 255 := by
    split_ifs with h
    --> h : n < C.nin  ⊢ eCellCost P (P.eJob job 0 + n) s (su P job n s) 0 ≤ 8192 * 0
    exacts [by erw [eCellCost, show _ % 128 = 0 from J.wf.deg_in n h, sum_range_zero]; rfl, f5]
  obtain ⟨E, hE⟩ : ∃ E, sg P job n s / 1024 % 1024 + 26 = su P job n s % 1024 + E := le_iff_exists_add.1 (by have := L.le; /-> this : sg P job n s ≤ 18446744073709551615 ∧ sg P job n s % 1024 ≤ 784 ∧ 0 < sg P job n s / 1048576 % 8  ⊢ su P job n s % 1024 ≤ sg P job n s / 1024 % 1024 + 26 -/ omega)
  have near (l) := J.fix_cell hγ hH hn hs hj (a1.trans (Nat.le_add_right _ l)) (449 + (su P job n s % 1024 + 48 * l))
  --> near : ∀ (l : ℕ), have su := su P job n s; Near (449 + (Engine.su P job n s % 1024 + 48 * l)) (412 + (su % 1024 + 48 * eL su)) (eRun.cell P H (eAt (Engine.su P job n s) j + l) (P.eJob job 0 + n) s j (449 + (Engine.su P job n s % 1024 + 48 * l)) (su / 1024 % 32)) (rhsZ P job (node P job (vecZ H)) n (P.eB s + j)) (eCellCost P (P.eJob job 0 + n) s su)
  have hd := (J.fix_heap hH hn hs).2
  --> hd : ∀ m < sg P job n s / 1048576 % 8, ∀ j < 2 * eWords (sg P job n s), ∃ i ≥ sg P job n s / 4294967296, dB H (sg P job n s) m j = ↑(eRun.digit H i (sg P job n s) (su P job n s) m j) - 67108864
  have hw (l) := raw_eq (l := l) L.place (fix_step hH) hj
  --> hw : ∀ l < eL (su P job n s), H (eAt (su P job n s) j + l) = eRun.raw P H d (P.eJob job 0) C.nin (P.eJob job 6) (eAt (su P job n s) j + l) (16 * (P.eJob job 0 + n) + s) (sg P job n s) (su P job n s) j l
  have := L.lt
  --> this : s < 16
  simp only [eRun.raw, show (16 * (P.eJob job 0 + n) + s) / 16 = P.eJob job 0 + n by omega, hE, Nat.add_sub_add_left,
    show (16 * (P.eJob job 0 + n) + s) % 16 = s by omega, Nat.add_sub_cancel_left] at hw near
  --> near : ∀ (l : ℕ), Near (449 + (su P job n s % 1024 + 48 * l)) (412 + (su P job n s % 1024 + 48 * eL (su P job n s))) (eRun.cell P H (eAt (su P job n s) j + l) (P.eJob job 0 + n) s j (449 + (su P job n s % 1024 + 48 * l)) (su P job n s / 1024 % 32)) … (eCellCost P (P.eJob job 0 + n) s (su P job n s))
  have hb := L.le.2.2
  --> hb : 0 < sg P job n s / 1048576 % 8
  clear L
  generalize sg P job n s = g0, su P job n s = su, rhsZ P job (node P job (vecZ H)) n (P.eB s + j) = x at *
  --> g0 su : ℕ;  x : ℤ;  hj : j < g0 % 1024;  a1 : P.eLo (P.eJob job 0 + n) ≤ eAt su j
  --> a2 : eAt su j + eL su ≤ g0 / 4294967296;  a3 : g0 / 4294967296 ≤ P.eJob job 5;  hL : 0 < eL su
  --> f1 : 27 * (g0 / 1048576 % 8) + su % 1024 ≤ 53 + g0 / 1024 % 1024
  --> f2 : g0 / 1024 % 1024 + 18 ≤ 27 * (g0 / 1048576 % 8) + su % 1024
  --> f3 : 27 * (g0 / 1048576 % 8) ≤ g0 / 1024 % 1024;  f4 : g0 / 1024 % 1024 + 17 ≤ su % 1024 + 48 * eL su
  --> f6 : eCellCost P (P.eJob job 0 + n) s su 1 ≤ 72057594037927936
  --> f5 : eCellCost P (P.eJob job 0 + n) s su 0 ≤ 8192 * if n < C.nin then 0 else 255
  --> hE : g0 / 1024 % 1024 + 26 = su % 1024 + E
  --> near : ∀ (l : ℕ), Near (449 + (su % 1024 + 48 * l)) (412 + (su % 1024 + 48 * eL su)) (eRun.cell P H (eAt su j + l) (P.eJob job 0 + n) s j (449 + (su % 1024 + 48 * l)) (su / 1024 % 32)) x (eCellCost P (P.eJob job 0 + n) s su)
  --> hd : ∀ m < g0 / 1048576 % 8, ∀ j < 2 * eWords g0, ∃ i ≥ g0 / 4294967296, dB H g0 m j = ↑(eRun.digit H i g0 su m j) - 67108864
  --> hb : 0 < g0 / 1048576 % 8
  --> ⊢ have U := 2 ^ (su % 1024 + 512); |↑(vecZ H g0 j * 2 ^ 512 - x) - …| ≤ 512 * U
  generalize eCellCost P (P.eJob job 0 + n) s su = c, eu : su % 1024 = u at *
  --> c : ℕ → ℕ;  u : ℕ;  eu : su % 1024 = u;  f1 : 27 * (g0 / 1048576 % 8) + u ≤ 53 + g0 / 1024 % 1024
  --> f2 : g0 / 1024 % 1024 + 18 ≤ 27 * (g0 / 1048576 % 8) + u;  f4 : g0 / 1024 % 1024 + 17 ≤ u + 48 * eL su
  --> f6 : c 1 ≤ 72057594037927936;  f5 : c 0 ≤ 8192 * if n < C.nin then 0 else 255
  --> hE : g0 / 1024 % 1024 + 26 = u + E
  --> near : ∀ (l : ℕ), Near (449 + (u + 48 * l)) (412 + (u + 48 * eL su)) (eRun.cell P H (eAt su j + l) (P.eJob job 0 + n) s j (449 + (u + 48 * l)) (su / 1024 % 32)) x c
  --> ⊢ have U := 2 ^ (u + 512); …
  obtain ⟨ν, n1, n2, n3⟩ := noise_eq (job := job) (d := d) (n := n) (r := P.eB s + j) hg (of_check J.jobs job J.lt).2.2.1
    (ite_ne_right_iff.1 (hw 0 hL ▸ ok (_ + 0) (by omega))).1.1
  --> ν : ℤ;  n1 : ↑(eRun.noise P d C.nin (P.eJob job 6) n (P.eB s + j)) ≡ ν [ZMOD 288230376151711744]
  --> n2 : |ν| ≤ 2 ^ 51
  --> n3 : |↑ν - 512 * 2 ^ P.eJob job 6 * C.noise g d n (P.eB s + j)| ≤ if n < C.nin then 256 else 1
  obtain ⟨T, t1, t2, t3, t4⟩ := Near.join near hL f5 (by split_ifs <;> simp) f6 n2
  --> T : ℤ;  t1 : |(T - ν) * 2 ^ (u + 512) - x| ≤ ↑(if n < C.nin then 0 else 255) * 2 ^ (u + 512)
  --> t2 : ↑(eRun.cell P H (eAt su j + 0) (P.eJob job 0 + n) s j (449 + (u + 48 * 0)) (su / 1024 % 32)) + ν ≡ T [ZMOD 288230376151711744]
  --> t3 : ∀ l < eL su, 0 < l → ∃ A, ↑(eRun.cell P H (eAt su j + l) (P.eJob job 0 + n) s j (449 + (u + 48 * l)) (su / 1024 % 32)) ≡ A [ZMOD 288230376151711744] ∧ |T / 2 ^ (48 * l) - A| < 512
  --> t4 : |T / 2 ^ (48 * eL su)| < 512
  obtain ⟨v1, v2⟩ := vernier (E := E) (w := (H <| eAt su j + ·)) hL (fun l hl => ok _ (by omega)) (fun l hl => by
    --> l : ℕ;  hl : l < eL su
    --> ⊢ H (eAt su j + l) = rawF (eRun.cell P H (eAt su j + l) (P.eJob job 0 + n) s j (449 + (u + 48 * l)) (su / 1024 % 32)) (if l = 0 then eRun.noise P d C.nin (P.eJob job 6) n (P.eB s + j) else 288230376151711232 + (1536 + H (eAt su j + (l - 1)) / 281474976710656 - eRun.cell P H (eAt su j + l) (P.eJob job 0 + n) s j (449 + (u + 48 * l)) (su / 1024 % 32) % 1024) % 1024) (E - 48 * l)
    rw [hw l hl]; rcases l with _ | l; /-> hl : 0 < eL su  ⊢ (long) -/ rfl
    --> hl : l + 1 < eL su  ⊢ (long)
    rw [eRun.get, if_pos (show _ - 1 < _ by omega)]; rfl) ((n1.add_left _).trans t2) t3 t4
  --> v1 : ∀ l < eL su, ↑(H (eAt su j + l)) = T / 2 ^ (48 * l) % 288230376151711744
  --> v2 : (T / 2 ^ E + 1) / 2 = 0
  clear hw near t2 t3
  have b := booth (d := (dB H g0 · j)) hE hb (by omega) (by omega) f3 v2 fun m hm => by
    --> m : ℕ;  hm : m < g0 / 1048576 % 8
    --> ⊢ dB H g0 m j = ((134217728 + T * 2 ^ 27 / 2 ^ (E - 27 * m) % 268435456) % 268435456 + 1) / 2 - 67108864
    obtain ⟨i, hi, e⟩ := hd m hm j (by rw [eWords_eq]; /-> ⊢ j < 2 * (8 * ((g0 % 1024 + 15) / 16)) -/ omega)
    --> i : ℕ;  hi : i ≥ g0 / 4294967296;  e : dB H g0 m j = ↑(eRun.digit H i g0 su m j) - 67108864
    rw [e, eRun.digit, if_pos hj, hE, eu, Nat.add_sub_cancel_left,
      ← window_eq (H := H) (i := i) (a := eAt su j) hL (fun l hl => by rw [eRun.get, if_pos (by omega), v1 l hl]) (by omega)]
    --> ⊢ ↑(((134217728 + eRun.window H i (eAt su j) (E - 27 * m)) % 268435456 + 1) / 2) - 67108864 = ((134217728 + ↑(eRun.window H i (eAt su j) (E - 27 * m))) % 268435456 + 1) / 2 - 67108864
    omega
  --> b : |∑ m ∈ range (g0 / 1048576 % 8), dB H g0 m j * 2 ^ (g0 / 1024 % 1024 - 27 * m) - T * 2 ^ u| ≤ 256 * 2 ^ u
  rw [← vecZ] at b
  --> b : |vecZ H g0 j - T * 2 ^ u| ≤ 256 * 2 ^ u
  generalize 512 = k at t1 ⊢
  --> k : ℕ;  t1 : |(T - ν) * 2 ^ (u + k) - x| ≤ ↑(if n < C.nin then 0 else 255) * 2 ^ (u + k)
  --> ⊢ have U := 2 ^ (u + k); |↑(vecZ H g0 j * 2 ^ k - x) - …| ≤ 512 * U
  replace b := abs_mul_le b (abs_of_pos (pow_pos two_pos k)).le
  --> b : |(vecZ H g0 j - T * 2 ^ u) * 2 ^ k| ≤ 256 * 2 ^ u * 2 ^ k
  simp only [abs_le] at b t1 n3 ⊢
  --> b : -(256 * 2 ^ u * 2 ^ k) ≤ (vecZ H g0 j - T * 2 ^ u) * 2 ^ k ∧ (vecZ H g0 j - T * 2 ^ u) * 2 ^ k ≤ 256 * 2 ^ u * 2 ^ k
  --> t1 : -(↑(if n < C.nin then 0 else 255) * 2 ^ (u + k)) ≤ (T - ν) * 2 ^ (u + k) - x ∧ (T - ν) * 2 ^ (u + k) - x ≤ …
  --> n3 : (-if n < C.nin then 256 else 1) ≤ … ∧ ↑ν - 512 * 2 ^ P.eJob job 6 * C.noise g d n (P.eB s + j) ≤ if n < C.nin then 256 else 1
  --> ⊢ -(512 * 2 ^ (u + k)) ≤ ↑(vecZ H g0 j * 2 ^ k - x) - … * 2 ^ (u + k) ∧ ↑(vecZ H g0 j * 2 ^ k - x) - 512 * 2 ^ P.eJob job 6 * C.noise g d n (P.eB s + j) * 2 ^ (u + k) ≤ 512 * 2 ^ (u + k)
  split_ifs at t1 n3 <;> rify at b t1 ⊢ <;> exact ⟨by linear_combination b.1 + t1.1 + 2 ^ (u + k) * n3.1,
    by linear_combination b.2 + t1.2 + 2 ^ (u + k) * n3.2⟩

omit hH in
theorem IsJob.fixSpec (hg : ∀ d c e, 0 < P.rGauss d c e → |P.rGauss d c e - 2 ^ e * (g d c + 16)| ≤ 1) {H : _ → ℕ → ℕ}
    (hH : ∀ d i, H d i = eRun.H P (H d) d (P.eJob job 0) (P.eJob job 2) (P.eJob job 4) (P.eJob job 6) i) :
    (C).FixSpec (eX P) g (1 / 2 ^ P.eJob job 6) fun d => eRun P (H d) d job := by
  let a n i : ℝ := 2 ^ (su P job n (P.eSegOf i) % 1024 + P.eJob job 6 + 9) / 2 ^ 512
  refine ⟨fun n i => if n < (C).nin then 1 else a n i, fun _ h _ => if_pos h, fun d => ⟨?_, fun h => ?_⟩⟩
  --> d : Chance.Draw  ⊢ 0 ≤ (fun d => eRun P (H d) d job) d
  · simp only [eRun, eRun.square]; positivity
  --> d : Chance.Draw;  h : (fun d => eRun P (H d) d job) d < 2 ^ 200
  --> ⊢ C.FixRun (eX P) (fun n i => if n < C.nin then 1 else a n i) (C.noise g d) (1 / 2 ^ P.eJob job 6) ((fun d => eRun P (H d) d job) d)
  have ok := (ite_ne_right_iff.1 h.ne).1
  --> ok : ∀ q < P.eJob job 5, H d q ≠ 18446744073709551615
  let v n i : ℝ := node P job (vecZ (H d)) n i * (2 ^ 512)⁻¹
  have (n i) (hn : n < (C).size) (hi : i < (C).dim n) : ∃ δ : ℝ, |δ| ≤ 1 / 2 ^ P.eJob job 6 ∧
      v n i = (if n < (C).nin then 1 else a n i) * ((C).noise g d n i + δ) + (C).rhs (eX P) v n i := by
    obtain ⟨s, hs, j, hj, rfl⟩ := J.entry hn hi
    --> s : ℕ;  hs : s < nseg P job n;  j : ℕ;  hj : j < sg P job n s % 1024;  hi : P.eB s + j < C.dim n
    --> ⊢ ∃ δ, |δ| ≤ 1 / 2 ^ P.eJob job 6 ∧ v n (P.eB s + j) = (if n < C.nin then 1 else a n (P.eB s + j)) * (C.noise g d n (P.eB s + j) + δ) + C.rhs (eX P) v n (P.eB s + j)
    have L := J.live hn hs
    --> L : Live P job n s (sg P job n s) (su P job n s)
    rw [ite_eq_right_iff.2 fun h => by
      --> h : n < C.nin  ⊢ 1 = a n (P.eB s + j)
      simp only [a, J.segOf_eq hn L.lt hj, (L.fix.resolve_left hγ.ne').2.resolve_left h.not_ge]
      --> ⊢ 1 = 2 ^ (503 + 9) / 2 ^ 512
      exact (div_self (by positivity)).symm]
    --> ⊢ ∃ δ, |δ| ≤ 1 / 2 ^ P.eJob job 6 ∧ v n (P.eB s + j) = a n (P.eB s + j) * (C.noise g d n (P.eB s + j) + δ) + C.rhs (eX P) v n (P.eB s + j)
    have := J.fix_entry hγ (hH d) hg ok hn hs hj
    --> this : have U := 2 ^ (su P job n s % 1024 + 512); |↑(vecZ (H d) (sg P job n s) j * 2 ^ 512 - rhsZ P job (node P job (vecZ (H d))) n (P.eB s + j)) - 512 * 2 ^ P.eJob job 6 * C.noise g d n (P.eB s + j) * U| ≤ 512 * U
    simp only [Int.cast_sub, Int.cast_mul, Int.cast_pow, Int.cast_ofNat, cast_rhsZ, rhsZ_eq] at this
    --> this : |↑(vecZ (H d) (sg P job n s) j) * 2 ^ 512 - 2 ^ 512 * C.rhs (eX P) (fun n i => ↑(node P job (vecZ (H d)) n i)) n (P.eB s + j) - … * 2 ^ (su P job n s % 1024 + 512)| ≤ 512 * 2 ^ (su P job n s % 1024 + 512)
    simp only [a, v, J.segOf_eq hn L.lt hj, J.node_eq hn L.lt hj, Circuit.rhs_mul]
    --> ⊢ ∃ δ, |δ| ≤ 1 / 2 ^ P.eJob job 6 ∧ ↑(vecZ (H d) (sg P job n s) j) * (2 ^ 512)⁻¹ = 2 ^ (su P job n s % 1024 + P.eJob job 6 + 9) / 2 ^ 512 * (C.noise g d n (P.eB s + j) + δ) + C.rhs (eX P) (fun m j => ↑(node P job (vecZ (H d)) m j)) n (P.eB s + j) * (2 ^ 512)⁻¹
    generalize 512 = k at this ⊢
    --> k : ℕ
    --> this : |↑(vecZ (H d) (sg P job n s) j) * 2 ^ k - 2 ^ k * … - … * 2 ^ (su P job n s % 1024 + k)| ≤ 512 * 2 ^ (su P job n s % 1024 + k)
    --> ⊢ ∃ δ, |δ| ≤ 1 / 2 ^ P.eJob job 6 ∧ ↑(vecZ (H d) (sg P job n s) j) * (2 ^ k)⁻¹ = … / 2 ^ k * (C.noise g d n (P.eB s + j) + δ) + … * (2 ^ k)⁻¹
    have key {x y z : ℝ} (h : |x| ≤ y) (hy : 0 < y) (hz : 0 < z) : |x / y / z| ≤ 1 / z := by
      grw [abs_div, abs_div, h, abs_of_pos hy, abs_of_pos hz, div_self hy.ne']
    exact ⟨_, key this (by positivity) (by positivity), by field_simp; ring⟩
  replace this (n i) : ∃ δ : ℝ, |δ| ≤ 1 / 2 ^ P.eJob job 6 ∧ (n < (C).size → i < (C).dim n → _) :=
    if h : _ ∧ _ then (this n i h.1 h.2).imp fun _ h => ⟨h.1, fun _ _ => h.2⟩ else ⟨0, by simp, by tauto⟩
  --> this : ∀ (n i : ℕ), ∃ δ, |δ| ≤ 1 / 2 ^ P.eJob job 6 ∧ (n < C.size → i < C.dim n → …)
  choose δ h1 h2 using this
  --> δ : ℕ → ℕ → ℝ;  h1 : ∀ (n i : ℕ), |δ n i| ≤ 1 / 2 ^ P.eJob job 6
  --> h2 : ∀ (n i : ℕ), n < C.size → i < C.dim n → v n i = (if n < C.nin then 1 else a n i) * (C.noise g d n i + δ n i) + C.rhs (eX P) v n i
  refine ⟨δ, h1, (if_pos ok).trans (sum_ext fun k (hk : k < (C).nout) => ?_)⟩
  --> k : ℕ;  hk : k < C.nout
  --> ⊢ ∑ s ∈ range 16, eRun.square (H d) (P.eSg (16 * (P.eJob job 0 + (P.eJob job 1 - P.eJob job 3 + k)) + s)) = ∑ i ∈ range (C.dim (C.out k)), (∑ m ∈ range C.size, ∑ j ∈ range (C.dim m), C.green (eX P) (C.out k) i m j * … m j * (C.noise g d m j + δ m j)) ^ 2
  have hn : (C).out k < (C).size := by have := J.wf.nout_le; unfold Circuit.out; /-> this : C.nout ≤ C.size  ⊢ C.size - C.nout + k < C.size -/ omega
  trans ∑ i ∈ range ((C).dim ((C).out k)), v ((C).out k) i ^ 2
  --> ⊢ … = ∑ i ∈ range (C.dim (C.out k)), v (C.out k) i ^ 2
  · rw [J.sum_node hn _ (J.nseg_le hn) le_rfl]
    --> ⊢ … = ∑ s ∈ range 16, ∑ j ∈ range (sg P job (C.out k) s % 1024), v (C.out k) (P.eB s + j) ^ 2
    refine sum_ext fun s hs => sum_ext fun j hj => ?_
    --> s : ℕ;  hs : s < 16;  j : ℕ
    --> hj : j < P.eSg (16 * (P.eJob job 0 + (P.eJob job 1 - P.eJob job 3 + k)) + s) % 1024
    --> ⊢ (∑ m ∈ range (P.eSg … / 1048576 % 8), (↑(eHalf (H d (P.eSg (16 * (P.eJob job 0 + (P.eJob job 1 - P.eJob job 3 + k)) + s) / 4294967296 + m * (eWords (P.eSg (16 * (P.eJob job 0 + (P.eJob job 1 - P.eJob job 3 + k)) + s)) + 1) + j / 2)) (j + 1)) - 67108864) * eE (P.eSg (16 * (P.eJob job 0 + (P.eJob job 1 - P.eJob job 3 + k)) + s) / 1024 % 1024 - 27 * m)) ^ 2 = v (C.out k) (P.eB s + j) ^ 2
    simp only [v, J.node_eq hn hs hj, vecZ, dB, eE, div_eq_mul_inv]
    --> ⊢ (∑ x ∈ …, (↑(eHalf (H d (… + x * … + j / 2)) (j + 1)) - 67108864) * (2 ^ (… - 27 * x) * (2 ^ 512)⁻¹)) ^ 2 = (↑(∑ m ∈ range (sg P job (C.out k) s / 1048576 % 8), (↑(eHalf (H d (sg P job (C.out k) s / 4294967296 + m * (eWords (sg P job (C.out k) s) + 1) + j / 2)) (j + 1)) - 67108864) * 2 ^ (sg P job (C.out k) s / 1024 % 1024 - 27 * m)) * (2 ^ 512)⁻¹) ^ 2
    push_cast; simp only [sum_mul, mul_assoc]; /-> ⊢ … = (∑ x ∈ …, (↑(eHalf (H d (sg P job (C.out k) s / 4294967296 + x * (eWords (sg P job (C.out k) s) + 1) + j / 2)) (j + 1)) - 67108864) * (2 ^ (sg P job (C.out k) s / 1024 % 1024 - 27 * x) * (2 ^ 512)⁻¹)) ^ 2 -/ rfl
  --> ⊢ ∑ i ∈ range (C.dim (C.out k)), v (C.out k) i ^ 2 = …
  · exact sum_ext fun i hi => by simp only [J.wf.eq_sum_green (fun n hn i => h2 n i hn) hn hi, mul_assoc]

end Poly.Engine
end

section -- Engine.Mod
/-! `eRunP` evaluates the circuit modulo `p`. -/

namespace Poly.Engine
open Finset

variable {P : Tables} {H : ℕ → ℕ} {job n s i j m p x D : ℕ} {T : ℤ}
local notation "C" => circ P job

/-- With `T = 2 ^ 512`, this is `T ^ D` times the response, at nodes of depth at most `D`. -/
noncomputable def greenZ (P : Tables) (job : ℕ) (T : ℤ) (m j : ℕ) : ℕ → ℕ → ℕ → ℤ
  | 0, n, i => if n = m ∧ i = j then 1 else 0
  | D + 1, n, i => (if n = m ∧ i = j then T ^ (D + 1) else 0) + rhsZ P job (greenZ P job T m j D) n i

theorem IsJob.eq_greenZ (J : IsJob P job) (h0 : P.eJob job 6 = 0) {K} [CommRing K] {f v : ℕ → ℕ → K} {c : K} (hc : T * c = 1)
    (h : ∀ n < (C).size, ∀ i < (C).dim n, v n i = f n i + c * rhsZ P job v n i)
    (hn : n < (C).size) (hi : i < (C).dim n) (hD : depth P job n ≤ D) :
    T ^ D * v n i = ∑ m ∈ range (C).size, ∑ j ∈ range ((C).dim m), greenZ P job T m j D n i * f m j := by
  have lt {n t} (hn : n < (C).size) (ht : t < (C).deg n) := (J.wire_ok hn ht).2.2.2.2.resolve_left (by omega)
  --> lt : ∀ {n t : ℕ}, n < C.size → t < C.deg n → depth P job (C.src n t) < depth P job n
  induction D generalizing n i with
  | zero =>
    --> hD : depth P job n ≤ 0
    --> ⊢ ↑T ^ 0 * v n i = ∑ m ∈ range C.size, ∑ j ∈ range (C.dim m), ↑(greenZ P job T m j 0 n i) * f m j
    have : (C).deg n = 0 := by have := lt hn (t := 0); /-> this : 0 < C.deg n → depth P job (C.src n 0) < depth P job n -/ omega
    simp [h n hn i hi, rhsZ, this, greenZ, ite_and, hn, hi]
  | succ D ih =>
    --> ih : ∀ {n i : ℕ}, n < C.size → i < C.dim n → depth P job n ≤ D → ↑T ^ D * v n i = ∑ m ∈ range C.size, ∑ j ∈ range (C.dim m), ↑(greenZ P job T m j D n i) * f m j
    --> hD : depth P job n ≤ D + 1
    --> ⊢ ↑T ^ (D + 1) * v n i = ∑ m ∈ range C.size, ∑ j ∈ range (C.dim m), ↑(greenZ P job T m j (D + 1) n i) * f m j
    have : T ^ D * rhsZ P job v n i = ∑ m ∈ range (C).size, ∑ j ∈ range ((C).dim m),
        (rhsZ P job (greenZ P job T m j D) n i : ℤ) * f m j := by
      simp only [rhsZ, sum_sigma' _ fun _ => range _] at ih ⊢
      --> ih : ∀ {n i : ℕ}, n < C.size → i < C.dim n → depth P job n ≤ D → ↑T ^ D * v n i = ∑ x ∈ (range C.size).sigma fun x => range (C.dim x), ↑(greenZ P job T x.fst x.snd D n i) * f x.fst x.snd
      --> ⊢ ↑T ^ D * ∑ x ∈ (range (C.deg n)).sigma fun x => range (C.dim (C.src n x)), ↑(wireZ P (C.kind n x.fst) (C.blk n x.fst) i x.snd) * v (C.src n x.fst) x.snd = ∑ x ∈ (range C.size).sigma fun x => range (C.dim x), ↑(∑ x_1 ∈ (range (C.deg n)).sigma fun x => range (C.dim (C.src n x)), ↑(wireZ P (C.kind n x_1.fst) (C.blk n x_1.fst) i x_1.snd) * greenZ P job T x.fst x.snd D (C.src n x_1.fst) x_1.snd) * f x.fst x.snd
      simp only [Int.cast_sum, sum_mul]
      --> ⊢ … = ∑ x ∈ …, ∑ i_1 ∈ …, ↑(↑(wireZ P (C.kind n i_1.fst) (C.blk n i_1.fst) i i_1.snd) * greenZ P job T x.fst x.snd D (C.src n i_1.fst) i_1.snd) * f x.fst x.snd
      rw [sum_comm, mul_sum]
      --> ⊢ ∑ i_1 ∈ …, ↑T ^ D * (… * v (C.src n i_1.fst) i_1.snd) = ∑ y ∈ (range (C.deg n)).sigma fun x => range (C.dim (C.src n x)), ∑ x ∈ (range C.size).sigma fun x => range (C.dim x), ↑(↑(wireZ P (C.kind n y.fst) (C.blk n y.fst) i y.snd) * greenZ P job T x.fst x.snd D (C.src n y.fst) y.snd) * f x.fst x.snd
      refine sum_congr rfl fun a ha => ?_
      --> a : (_ : ℕ) × ℕ;  ha : a ∈ (range (C.deg n)).sigma fun x => range (C.dim (C.src n x))
      --> ⊢ ↑T ^ D * (↑(wireZ P (C.kind n a.fst) (C.blk n a.fst) i a.snd) * v (C.src n a.fst) a.snd) = ∑ x ∈ …, ↑(↑(wireZ P (C.kind n a.fst) (C.blk n a.fst) i a.snd) * greenZ P job T x.fst x.snd D (C.src n a.fst) a.snd) * f x.fst x.snd
      simp only [mem_sigma, mem_range] at ha
      --> ha : a.fst < C.deg n ∧ a.snd < C.dim (C.src n a.fst)
      rw [mul_left_comm, ih ((J.wire_ok hn ha.1).1.trans hn) ha.2 (by have := lt hn ha.1; /-> this : depth P job (C.src n a.fst) < depth P job n  ⊢ depth P job (C.src n a.fst) ≤ D -/ omega)]
      --> ⊢ … * ∑ x ∈ …, ↑(greenZ P job T x.fst x.snd D (C.src n a.fst) a.snd) * f x.fst x.snd = ∑ x ∈ (range C.size).sigma fun x => range (C.dim x), …
      simp [mul_sum, mul_assoc]
    simp [greenZ, add_mul, sum_add_distrib, ← this, ite_and, hn, hi]
    --> ⊢ ↑T ^ (D + 1) * v n i = ↑T ^ (D + 1) * f n i + ↑T ^ D * rhsZ P job v n i
    rw [h n hn i hi]
    --> ⊢ ↑T ^ (D + 1) * (f n i + c * rhsZ P job v n i) = ↑T ^ (D + 1) * f n i + ↑T ^ D * rhsZ P job v n i
    linear_combination T ^ D * rhsZ P job v n i * hc

theorem IsJob.greenZ_le (J : IsJob P job) (hn : n < (C).size) : |greenZ P job (2 ^ 512) m j D n i| ≤ (2 ^ 1536) ^ D := by
  induction D generalizing n i with
  --> ⊢ |greenZ P job (2 ^ 512) m j 0 n i| ≤ (2 ^ 1536) ^ 0
  | zero => rw [greenZ]; /-> ⊢ |if n = m ∧ i = j then 1 else 0| ≤ (2 ^ 1536) ^ 0 -/ split_ifs <;> simp only [pow_zero] <;> simp
  | succ D ih =>
    --> ih : ∀ {n i : ℕ}, n < C.size → |greenZ P job (2 ^ 512) m j D n i| ≤ (2 ^ 1536) ^ D
    --> ⊢ |greenZ P job (2 ^ 512) m j (D + 1) n i| ≤ (2 ^ 1536) ^ (D + 1)
    have : |rhsZ P job (greenZ P job (2 ^ 512) m j D) n i| ≤ 128 * (65536 * (5 * 2 ^ 24 * 2 ^ 1024 * (2 ^ 1536) ^ D)) := by
      have le {k n : ℕ} {f : ℕ → ℤ} {b : ℤ} (hk : 0 < k) (hb : 0 ≤ b) (h : ∀ j < n % k, |f j| ≤ b) : |∑ j ∈ range (n % k), f j| ≤ (k * b : ℤ) := by
        grw [abs_sum_le h, Nat.mod_lt n hk]
      refine le (k := 128) (by omega) (by positivity) fun t ht => le (k := 65536) (by omega) (by positivity) fun j _ =>
        abs_mul_le ?_ (ih ((J.wire_ok hn ht).1.trans hn))
      --> ih : ∀ {n i : ℕ}, n < C.size → |greenZ P job (2 ^ 512) m j✝ D n i| ≤ (2 ^ 1536) ^ D;  t : ℕ
      --> ht : t < P.eNd (P.eJob job 0 + n) / 2097152 % 128;  x✝ : j < P.eNd (P.eJob job 0 + C.src n t) % 65536
      --> ⊢ |↑(wireZ P (C.kind n t) (C.blk n t) i j)| ≤ 5 * 2 ^ 24 * 2 ^ 1024
      have hb (h) := ((if_neg h).mp (J.wire_ok hn ht).2.2.2.1).1
      --> hb : ¬C.kind n t = 0 → C.blk n t < P.eNB
      rw [Int.cast_id, wireZ]; split_ifs
      --> h✝ : 2 ≤ C.kind n t  ⊢ |XZ P (C.blk n t) i j| ≤ 5 * 2 ^ 24 * 2 ^ 1024
      exacts [XZ_le J.store (hb (by omega)), XZ_le J.store (of_check J.store).2.2.1, XZ_le J.store (hb ‹_›),
        by rw [abs_zero]; /-> h✝¹ : ¬2 ≤ C.kind n t;  h✝ : ¬j = i  ⊢ 0 ≤ 5 * 2 ^ 24 * 2 ^ 1024 -/ positivity]
    have h : |if n = m ∧ i = j then ((2 : ℤ) ^ 512) ^ (D + 1) else 0| ≤ 2 ^ 512 * (2 ^ 1536) ^ D := by
      split_ifs
      --> h✝ : n = m ∧ i = j  ⊢ |(2 ^ 512) ^ (D + 1)| ≤ 2 ^ 512 * (2 ^ 1536) ^ D
      · rw [abs_of_nonneg (by positivity), pow_succ']; /-> ⊢ 2 ^ 512 * (2 ^ 512) ^ D ≤ 2 ^ 512 * (2 ^ 1536) ^ D -/ gcongr <;> omega
      --> h✝ : ¬(n = m ∧ i = j)  ⊢ |0| ≤ 2 ^ 512 * (2 ^ 1536) ^ D
      · rw [abs_zero]; /-> ⊢ 0 ≤ 2 ^ 512 * (2 ^ 1536) ^ D -/ positivity
    grw [greenZ, abs_add_le, this, h, pow_succ' _ D, ← mul_assoc, ← mul_assoc, ← add_mul]
    --> ⊢ (2 ^ 512 + 128 * 65536 * (5 * 2 ^ 24 * 2 ^ 1024)) * (2 ^ 1536) ^ D ≤ 2 ^ 1536 * (2 ^ 1536) ^ D
    exact mul_le_mul_of_nonneg_right (by decide +kernel) (by positivity)

theorem half_pow (hp : p % 2 = 1) (k : ℕ) : ((2 ^ k : ℤ) * ((p + 1) / 2 : ℕ) ^ k : ZMod p) = 1 := by
  have : (2 * ((p + 1) / 2) : ℕ) = (1 : ZMod p) := by simp [show 2 * ((p + 1) / 2) = p + 1 by omega]
  simp_all [← mul_pow]

variable (hpow : ∀ x e p, (P.ePow x e p : ZMod p) = x ^ e) (hp : p % 2 = 1)
include hpow hp

theorem mod_term {h c : ℕ} {pair : ℕ → ℕ} {D : ℕ → ℤ} (hD : ∀ l < h % 16, pair l = c + D l) :
    ((∑ m ∈ range ((h % 16 + 2) / 3 % 8), ∑ d ∈ range 3, if 3 * m + d < h % 16 then
      (pair (3 * m + d) % p + (p - c % p)) * eRunP.pw P p (h / 16 % 1024 - 27 * (3 * m + d)) else 0) % p : ℕ) =
    (((p + 1) / 2 : ℕ) ^ 512 * (∑ l ∈ range (h % 16), D l * 2 ^ (h / 16 % 1024 - 27 * l) : ℤ) : ZMod p) := by
  rw [← sum_blocks fun l => if l < h % 16 then (pair l % p + (p - c % p)) * eRunP.pw P p (h / 16 % 1024 - 27 * l) else 0,
    ← sum_filter, show {l ∈ range (3 * ((h % 16 + 2) / 3 % 8)) | l < h % 16} = range (h % 16) by ext; simp; /-> ⊢ a✝ < h % 16 → a✝ < 3 * ((h % 16 + 2) / 3 % 8) -/ omega,
    ZMod.natCast_mod, Nat.cast_sum, Int.cast_sum, mul_sum]
  --> ⊢ ∑ x ∈ range (h % 16), ↑((pair x % p + (p - c % p)) * eRunP.pw P p (h / 16 % 1024 - 27 * x)) = ∑ i ∈ range (h % 16), ↑((p + 1) / 2) ^ 512 * ↑(D i * 2 ^ (h / 16 % 1024 - 27 * i))
  refine sum_ext fun l hl => ?_
  --> l : ℕ;  hl : l < h % 16
  --> ⊢ ↑((pair l % p + (p - c % p)) * eRunP.pw P p (h / 16 % 1024 - 27 * l)) = ↑((p + 1) / 2) ^ 512 * ↑(D l * 2 ^ (h / 16 % 1024 - 27 * l))
  rw [eRunP.pw, ← sub_eq_of_eq_add' (hD l hl)]
  --> ⊢ ↑((pair l % p + (p - c % p)) * (P.ePow 2 (h / 16 % 1024 - 27 * l) p * P.ePow ((p + 1) / 2) 512 p % p)) = ↑((p + 1) / 2) ^ 512 * ↑((↑(pair l) - ↑c) * 2 ^ (h / 16 % 1024 - 27 * l))
  generalize 512 = k
  --> k : ℕ
  --> ⊢ ↑((pair l % p + (p - c % p)) * (P.ePow 2 (h / 16 % 1024 - 27 * l) p * P.ePow ((p + 1) / 2) k p % p)) = ↑((p + 1) / 2) ^ k * …
  simp [hpow, (Nat.mod_lt c (show 0 < p by omega)).le]; /-> ⊢ (↑(pair l) + -↑c) * (2 ^ (h / 16 % 1024 - 27 * l) * ↑((p + 1) / 2) ^ k) = ↑((p + 1) / 2) ^ k * … -/ ring

variable (J : IsJob P job) (hp' : p < 2 ^ 27) (hH : ∀ i, H i = eRunP.H P H p x (P.eJob job 0) (P.eJob job 2) (P.eJob job 4) i)
include J hp' hH

omit hpow in
theorem IsJob.mod_heap (hn : n < (C).size) (hs : s < nseg P job n) : Packed H (sg P job n s) ∧ ∀ j < sg P job n s % 1024,
    dB H (sg P job n s) 0 j = eRunP.raw P H p x (P.eJob job 0) (P.eJob job 2) (eAt (su P job n s) j)
      (16 * (P.eJob job 0 + n) + s) (sg P job n s) (su P job n s) j 0 - 67108864 := by
  have L := J.live hn hs
  --> L : Live P job n s (sg P job n s) (su P job n s)
  have step (i) (e : P.ePg (P.eJob job 4 + i / 16) = 16 * (P.eJob job 0 + n) + s) : H i = stepG H
      (eRunP.raw P H p x (P.eJob job 0) (P.eJob job 2) i (16 * (P.eJob job 0 + n) + s) (sg P job n s) (su P job n s))
      (eRunP.digit H i (sg P job n s) (su P job n s)) i (sg P job n s) (su P job n s) := by rw [hH, eRunP.H, e]; /-> ⊢ eRunP.step P H p x (P.eJob job 0) (P.eJob job 2) i (16 * (P.eJob job 0 + n) + s) = … -/ rfl
  generalize sg P job n s = g, su P job n s = u at *
  --> g u : ℕ;  L : Live P job n s g u
  --> step : ∀ (i : ℕ), … → H i = stepG H (eRunP.raw P H p x (P.eJob job 0) (P.eJob job 2) i (16 * (P.eJob job 0 + n) + s) g u) (eRunP.digit H i g u) i g u
  --> ⊢ Packed H g ∧ ∀ j < g % 1024, dB H g 0 j = ↑(eRunP.raw P H p x (P.eJob job 0) (P.eJob job 2) (eAt u j) (16 * (P.eJob job 0 + n) + s) g u j 0) - 67108864
  have dig {i m j} (hi : g / 4294967296 ≤ i) (hj : j < g % 1024) := Eq.trans (a := eRunP.digit H i g u m j)
    ((if_pos hj).trans (if_pos (by have := L.addr j hj; omega))) (raw_eq L.place step hj (L.addr j hj).2.2.2)
  --> dig : ∀ {i m j : ℕ}, g / 4294967296 ≤ i → j < g % 1024 → eRunP.digit H i g u m j = eRunP.raw P H p x (P.eJob job 0) (P.eJob job 2) (eAt u j + 0) (16 * (P.eJob job 0 + n) + s) g u j 0
  refine (packed_eq L.place step L.le (fun i hi m j => ?_) fun _ _ _ h => if_neg h).imp id fun h j hj => ?_
  --> i : ℕ;  hi : i ≥ g / 4294967296;  m j : ℕ  ⊢ eRunP.digit H i g u m j ≤ 134217728
  · by_cases hj : j < g % 1024
    --> hj : j < g % 1024
    · exact (dig hi hj).trans_le ((Nat.mod_lt _ (by omega)).trans hp').le
    --> hj : ¬j < g % 1024
    · simp [eRunP.digit, hj]
  --> h : ∀ m < g / 1048576 % 8, ∀ j < 2 * eWords g, ∃ i ≥ g / 4294967296, dB H g m j = ↑(eRunP.digit H i g u m j) - 67108864
  --> j : ℕ;  hj : j < g % 1024
  · obtain ⟨i, hi, e⟩ := h 0 L.le.2.2 j (by rw [eWords_eq]; /-> ⊢ j < 2 * (8 * ((g % 1024 + 15) / 16)) -/ omega)
    --> i : ℕ;  hi : i ≥ g / 4294967296;  e : dB H g 0 j = ↑(eRunP.digit H i g u 0 j) - 67108864
    rw [e, dig hi hj, add_zero]

theorem IsJob.mod_run (n) (hn : n < (C).size) (i) (hi : i < (C).dim n) : (node P job (dB H · 0) n i : ZMod p) =
    (if n < (C).nin then (x : ZMod p) ^ ((C).pos n + i) else 0) +
      ((p + 1) / 2 : ℕ) ^ 512 * rhsZ P job (fun n i => (node P job (dB H · 0) n i : ZMod p)) n i := by
  obtain ⟨s, hs, j, hj, rfl⟩ := J.entry hn hi
  --> s : ℕ;  hs : s < nseg P job n;  j : ℕ;  hj : j < sg P job n s % 1024;  hi : P.eB s + j < C.dim n
  --> ⊢ ↑(node P job (fun x => dB H x 0) n (P.eB s + j)) = (if n < C.nin then ↑x ^ (C.pos n + (P.eB s + j)) else 0) + ↑((p + 1) / 2) ^ 512 * rhsZ P job … n (P.eB s + j)
  have L := J.live hn hs
  --> L : Live P job n s (sg P job n s) (su P job n s)
  have := L.lt
  --> this : s < 16
  rw [J.node_eq hn L.lt hj, (J.mod_heap hp hp' hH hn hs).2 j hj, eRunP.raw, ← cast_rhsZ,
    show (16 * (P.eJob job 0 + n) + s) / 16 = P.eJob job 0 + n by omega, show (16 * (P.eJob job 0 + n) + s) % 16 = s by omega]
  --> ⊢ ↑(↑((67108864 + (eRunP.cell P H p (eAt (su P job n s) j) (P.eJob job 0 + n) s j 0 0 + if P.eJob job 0 + n - P.eJob job 0 < P.eJob job 2 then P.ePow x (eRunP.pos P (P.eJob job 0) (P.eJob job 0 + n - P.eJob job 0) + (P.eB s + j)) p else 0)) % p) - 67108864) = … + ↑((p + 1) / 2) ^ 512 * ↑(rhsZ P job (node P job fun x => dB H x 0) n (P.eB s + j))
  have hi := (L.addr j hj).1
  --> hi : P.eLo (P.eJob job 0 + n) ≤ eAt (su P job n s) j
  generalize eAt (su P job n s) j = i at hi
  --> hi : P.eLo (P.eJob job 0 + n) ≤ i
  --> ⊢ ↑(↑((67108864 + (eRunP.cell P H p i (P.eJob job 0 + n) s j 0 0 + …)) % p) - 67108864) = …
  rw [← J.cell_rel hn hs hj (fun a x _ => (a : ZMod p) = ((p + 1) / 2 : ℕ) ^ 512 * x) (fun g => Packed H g ∧ eEnd g ≤ i)
    (eRunP.mat P H p i · · 0 0) (eRunP.lin P H p i · · 0 0 j) _ p 0 (by simp)
    (fun k a x _ h => by simpa [mul_sum] using sum_ext h)
    (fun m hm s hs h => ⟨(J.mod_heap hp hp' hH (hm.trans hn) hs).1, h.trans hi⟩)]
  --> ⊢ … = … + ↑((∑ t ∈ range (C.deg n), wireG P (fun x1 x2 => eRunP.mat P H p i x1 x2 0 0) (fun x1 x2 => eRunP.lin P H p i x1 x2 0 0 j) p (P.eJob job 0 + n) s j (wireOf P job n t)) % p)
  · simp only [Int.cast_sub, Int.cast_natCast]
    --> ⊢ … - ↑67108864 = …
    rw [ZMod.natCast_mod, add_comm (eRunP.cell ..)]
    --> ⊢ ↑(67108864 + ((if … then … else 0) + eRunP.cell P H p i (P.eJob job 0 + n) s j 0 0)) - ↑67108864 = …
    simp only [Nat.cast_add, Nat.cast_ite, hpow, Nat.cast_ofNat, Int.cast_ofNat, add_sub_cancel_left, Nat.add_sub_cancel_left,
      Nat.cast_zero]
    --> ⊢ (if n < P.eJob job 2 then ↑x ^ (eRunP.pos P (P.eJob job 0) n + (P.eB s + j)) else 0) + ↑(eRunP.cell P H p i (P.eJob job 0 + n) s j 0 0) = …
    rfl
  --> ⊢ ∀ (a g tl : ℕ), Packed H g ∧ eEnd g ≤ i → eRowOk P a (eWords g) tl = 1 → ↑(eRunP.mat P H p i a g 0 0) = ↑((p + 1) / 2) ^ 512 * ↑(∑ j ∈ range (g % 1024), rowZ P (P.eHd a) (eWords g) j * dB H g 0 j)
  · refine fun a g tl hg ha => (mod_term hpow hp fun l hl => mat_pair ha hg.1 hg.2 hl hg.1.le.2.2).trans ?_
    --> a g tl : ℕ;  hg : Packed H g ∧ eEnd g ≤ i;  ha : eRowOk P a (eWords g) tl = 1
    --> ⊢ ↑((p + 1) / 2) ^ 512 * ↑(∑ l ∈ range (P.eHd a % 16), (∑ j ∈ range (g % 1024), dA P (P.eHd a) (eWords g) l j * dB H g 0 j) * 2 ^ (P.eHd a / 16 % 1024 - 27 * l)) = …
    simp only [rowZ, sum_mul, sum_comm (t := range (g % 1024)), mul_right_comm _ (dB ..)]
  --> ⊢ ∀ (a g tl : ℕ), Packed H g ∧ eEnd g ≤ i → eRowOk P a 8 tl = 1 → j < g % 1024 → ↑(eRunP.lin P H p i a g 0 0 j) = ↑((p + 1) / 2) ^ 512 * ↑(rowZ P (P.eHd a) 8 0 * dB H g 0 j)
  · refine fun a g tl hg ha hj => (mod_term hpow hp fun l hl => lin_pair ha hg.1 hg.2 hj hl hg.1.le.2.2).trans ?_
    --> a g tl : ℕ;  hg : Packed H g ∧ eEnd g ≤ i;  ha : eRowOk P a 8 tl = 1;  hj : j < g % 1024
    --> ⊢ ↑((p + 1) / 2) ^ 512 * ↑(∑ l ∈ range (P.eHd a % 16), dA P (P.eHd a) 8 l 0 * dB H g 0 j * 2 ^ (P.eHd a / 16 % 1024 - 27 * l)) = …
    simp only [rowZ, sum_mul, mul_right_comm _ (dB ..)]

omit hH hp' in
theorem IsJob.mod_out (y) : (eRunP P H job p x y : ZMod p) = ∑ k ∈ range (C).nout, ∑ i ∈ range ((C).dim ((C).out k)),
    (y : ZMod p) ^ ((C).pos k + i) * node P job (dB H · 0) ((C).out k) i := by
  simp only [eRunP, eRunP.poly, ZMod.natCast_mod, Nat.cast_sum]
  --> ⊢ ∑ x ∈ range (P.eJob job 3), ∑ x_1 ∈ range 16, ∑ x_2 ∈ range (P.eSg (16 * (P.eJob job 0 + (P.eJob job 1 - P.eJob job 3 + x)) + x_1) % 1024), ↑((eHalf (H (P.eSg (16 * (P.eJob job 0 + (P.eJob job 1 - P.eJob job 3 + x)) + x_1) / 4294967296 + x_2 / 2)) (x_2 + 1) + (p - 67108864 % p)) * P.ePow y (eRunP.pos P (P.eJob job 0) x + P.eB x_1 + x_2) p) = …
  refine sum_ext fun k (hk : k < (C).nout) => ?_
  --> k : ℕ;  hk : k < C.nout
  --> ⊢ ∑ x ∈ range 16, ∑ x_1 ∈ range (P.eSg (16 * (P.eJob job 0 + (P.eJob job 1 - P.eJob job 3 + k)) + x) % 1024), ↑((eHalf (H (P.eSg (16 * (P.eJob job 0 + (P.eJob job 1 - P.eJob job 3 + k)) + x) / 4294967296 + x_1 / 2)) (x_1 + 1) + (p - 67108864 % p)) * P.ePow y (eRunP.pos P (P.eJob job 0) k + P.eB x + x_1) p) = …
  have hn : (C).out k < (C).size := by have := J.wf.nout_le; unfold Circuit.out; omega
  rw [J.sum_node hn _ (J.nseg_le hn) le_rfl]
  --> ⊢ … = ∑ s ∈ range 16, ∑ j ∈ range (sg P job (C.out k) s % 1024), ↑y ^ (C.pos k + (P.eB s + j)) * ↑(node P job (fun x => dB H x 0) (C.out k) (P.eB s + j))
  refine sum_ext fun s hs => sum_ext fun j hj => ?_
  --> s : ℕ;  hs : s < 16;  j : ℕ
  --> hj : j < P.eSg (16 * (P.eJob job 0 + (P.eJob job 1 - P.eJob job 3 + k)) + s) % 1024
  --> ⊢ ↑((eHalf (H (P.eSg (… + s) / 4294967296 + j / 2)) (j + 1) + (p - 67108864 % p)) * P.ePow y (eRunP.pos P (P.eJob job 0) k + P.eB s + j) p) = …
  rw [J.node_eq hn hs hj, mul_comm, add_assoc (eRunP.pos ..)]
  --> ⊢ ↑(P.ePow y (eRunP.pos P (P.eJob job 0) k + (P.eB s + j)) p * …) = ↑y ^ (C.pos k + (P.eB s + j)) * ↑(dB H (sg P job (C.out k) s) 0 j)
  simp [hpow, dB, (Nat.mod_lt _ (show 0 < p by omega)).le, sub_eq_add_neg]
  --> ⊢ ↑y ^ … * (↑(eHalf … (j + 1)) + -67108864) = ↑y ^ (C.pos k + (P.eB s + j)) * (↑(eHalf (H (sg P job (C.out k) s / 4294967296 + j / 2)) (j + 1)) + -67108864)
  rfl

omit hp hp' hH in
theorem IsJob.modSpec (h0 : P.eJob job 6 = 0) {H : ℕ → ℕ → ℕ → ℕ}
    (hH : ∀ p x i, H p x i = eRunP.H P (H p x) p x (P.eJob job 0) (P.eJob job 2) (P.eJob job 4) i) :
    (C).ModSpec (eX P) (512 * P.eJob job 7) (1536 * P.eJob job 7) fun p x => eRunP P (H p x) job p x := by
  have out {k} (hk : k < (C).nout) : (C).out k < (C).size := by have := J.wf.nout_le; unfold Circuit.out; omega
  have dep {k} (hk : k < (C).nout) := (of_check (J.node_ok (out hk))).2.2.2.1
  --> dep : ∀ {k : ℕ}, k < C.nout → P.eNd (P.eJob job 0 + C.out k) / 268435456 % 256 ≤ P.eJob job 7
  refine ⟨fun k i m j => greenZ P job (2 ^ 512) m j (P.eJob job 7) ((C).out k) i, fun k hk i hi m hm j hj => ?_,
    fun p x y hp hp' => ?_⟩ <;> simp only [pow_mul]
  --> k : ℕ;  hk : k < C.nout;  i : ℕ;  hi : i < C.dim (C.out k);  m : ℕ;  hm : m < C.nin;  j : ℕ
  --> hj : j < C.dim m
  --> ⊢ (2 ^ 512) ^ P.eJob job 7 * C.green (eX P) (C.out k) i m j = ↑(greenZ P job (2 ^ 512) m j (P.eJob job 7) (C.out k) i) ∧ |greenZ P job (2 ^ 512) m j (P.eJob job 7) (C.out k) i| ≤ (2 ^ 1536) ^ P.eJob job 7
  · have := J.eq_greenZ h0 (T := 2 ^ 512) (c := (2 ^ 512)⁻¹) (v := ((C).green (eX P) · · m j))
      (by rw [Int.cast_pow, Int.cast_ofNat, mul_inv_cancel₀ (by positivity)])
      (fun n hn i hi => by rw [rhsZ_eq, inv_mul_cancel_left₀ (by positivity)]; exact J.wf.green_eq hn hi m j) (out hk) hi (dep hk)
    --> this : ↑(2 ^ 512) ^ P.eJob job 7 * C.green (eX P) (C.out k) i m j = ∑ m_1 ∈ range C.size, ∑ j_1 ∈ range (C.dim m_1), ↑(greenZ P job (2 ^ 512) m_1 j_1 (P.eJob job 7) (C.out k) i) * if m_1 = m ∧ j_1 = j then 1 else 0
    rw [Int.cast_pow, Int.cast_ofNat] at this
    --> this : (2 ^ 512) ^ P.eJob job 7 * C.green (eX P) (C.out k) i m j = …
    exact ⟨this.trans (by generalize (2 : ℤ) ^ 512 = T; simp [ite_and, hj, hm.trans_le J.wf.nin_le]), J.greenZ_le (out hk)⟩
  --> p x y : ℕ;  hp : p % 2 = 1;  hp' : p < 2 ^ 27
  --> ⊢ (2 ^ 512) ^ P.eJob job 7 * ↑(eRunP P (H p x) job p x y) = ∑ x_1 ∈ range C.nout, ∑ x_2 ∈ range (C.dim (C.out x_1)), ∑ x_3 ∈ range C.nin, ∑ x_4 ∈ range (C.dim x_3), ↑y ^ (C.pos x_1 + x_2) * ↑(greenZ P job (2 ^ 512) x_3 x_4 (P.eJob job 7) (C.out x_1) x_2) * ↑x ^ (C.pos x_3 + x_4)
  rw [J.mod_out hpow hp, mul_sum]
  --> ⊢ ∑ i ∈ range C.nout, (2 ^ 512) ^ P.eJob job 7 * ∑ i_1 ∈ range (C.dim (C.out i)), ↑y ^ (C.pos i + i_1) * ↑(node P job (fun x_1 => dB (H p x) x_1 0) (C.out i) i_1) = …
  refine sum_ext fun k hk => (mul_sum ..).trans (sum_ext fun i hi => ?_)
  --> k : ℕ;  hk : k < C.nout;  i : ℕ;  hi : i < C.dim (C.out k)
  --> ⊢ (2 ^ 512) ^ P.eJob job 7 * (↑y ^ (C.pos k + i) * ↑(node P job (fun x_1 => dB (H p x) x_1 0) (C.out k) i)) = ∑ x_1 ∈ range C.nin, ∑ x_2 ∈ range (C.dim x_1), ↑y ^ (C.pos k + i) * ↑(greenZ P job (2 ^ 512) x_1 x_2 (P.eJob job 7) (C.out k) i) * ↑x ^ (C.pos x_1 + x_2)
  have := J.eq_greenZ h0 (half_pow hp 512) (J.mod_run hpow hp hp' (hH p x)) (out hk) hi (dep hk)
  --> this : ↑(2 ^ 512) ^ P.eJob job 7 * ↑(node P job (fun x_1 => dB (H p x) x_1 0) (C.out k) i) = ∑ m ∈ range C.size, ∑ j ∈ range (C.dim m), ↑(greenZ P job (2 ^ 512) m j (P.eJob job 7) (C.out k) i) * if m < C.nin then ↑x ^ (C.pos m + j) else 0
  rw [Int.cast_pow, Int.cast_ofNat] at this
  --> this : (2 ^ 512) ^ P.eJob job 7 * … = …
  rw [mul_left_comm, this]
  --> ⊢ (↑y ^ (C.pos k + i) * ∑ m ∈ range C.size, ∑ j ∈ range (C.dim m), ↑(greenZ P job (2 ^ 512) m j (P.eJob job 7) (C.out k) i) * if m < C.nin then ↑x ^ (C.pos m + j) else 0) = …
  generalize (2 : ℤ) ^ 512 = T
  --> T : ℤ
  --> ⊢ (↑y ^ (C.pos k + i) * ∑ m ∈ range C.size, ∑ j ∈ range (C.dim m), ↑(greenZ P job T m j (P.eJob job 7) (C.out k) i) * …) = ∑ x_1 ∈ range C.nin, ∑ x_2 ∈ range (C.dim x_1), ↑y ^ (C.pos k + i) * ↑(greenZ P job T x_1 x_2 (P.eJob job 7) (C.out k) i) * ↑x ^ (C.pos x_1 + x_2)
  rw [← sum_subset (range_mono J.wf.nin_le) (by simp +contextual [-not_lt]), mul_sum]
  --> ⊢ (∑ i_1 ∈ range C.nin, ↑y ^ (C.pos k + i) * ∑ j ∈ range (C.dim i_1), ↑(greenZ P job T i_1 j (P.eJob job 7) (C.out k) i) * if i_1 < C.nin then ↑x ^ (C.pos i_1 + j) else 0) = …
  exact sum_ext fun m hm => by simp [hm, mul_sum, mul_assoc]

end Poly.Engine
end

section -- Rand.Gauss
/-! Box-Muller Gaussians. -/

namespace Poly.Rand
open MeasureTheory ProbabilityTheory Chance Real Set
noncomputable section

/-- A standard Gaussian. -/
def gauss (d : Draw) : ℝ := √(-2 * log (uniform d 0)) * cos (π * (2 * uniform d 1 - 1))

@[fun_prop] theorem measurable_gauss : Measurable gauss := by unfold gauss; /-> ⊢ Measurable fun d => √(-2 * log (uniform d 0)) * cos (π * (2 * uniform d 1 - 1)) -/ fun_prop

lemma lintegral_radius (f : ℝ → ENNReal) :
    ∫⁻ u in Ioo 0 1, f √(-2 * log u) = ∫⁻ r in Ioi 0, .ofReal (r * exp (-(r ^ 2 / 2))) * f r := by
  have inv {r : ℝ} (h : 0 < r) : √(-2 * log (exp (-(r ^ 2 / 2)))) = r := by simp [mul_div_cancel₀, h.le]
  have : Ioo 0 1 = (fun r => exp (-(r ^ 2 / 2))) '' Ioi 0 := by
    refine Subset.antisymm (fun u ⟨h0, h1⟩ => ?_) (image_subset_iff.2 fun r (h : 0 < r) => by simp [exp_pos, h])
    --> u : ℝ;  x✝ : u ∈ Ioo 0 1;  h0 : 0 < u;  h1 : u < 1  ⊢ u ∈ (fun r => rexp (-(r ^ 2 / 2))) '' Ioi 0
    have : 0 < -2 * log u := by linarith [log_neg h0 h1]
    exact ⟨_, sqrt_pos.2 this, by simp only [sq_sqrt this.le]; /-> ⊢ rexp (-(-2 * log u / 2)) = u -/ simp [neg_div, exp_log h0]⟩
  rw [this, lintegral_image_eq_lintegral_abs_deriv_mul measurableSet_Ioi
    (fun r _ => ((hasDerivAt_pow 2 r).div_const 2).fun_neg.exp.hasDerivWithinAt)
    (LeftInvOn.injOn (f₁' := fun u => √(-2 * log u)) fun r => inv)]
  --> ⊢ ∫⁻ (x : ℝ) in Ioi 0, ENNReal.ofReal |rexp (-(x ^ 2 / 2)) * -(↑2 * x ^ (2 - 1) / 2)| * f √(-2 * log (rexp (-(x ^ 2 / 2)))) = …
  refine setLIntegral_congr_fun measurableSet_Ioi fun r (h : 0 < r) => ?_
  --> r : ℝ;  h : 0 < r
  --> ⊢ ENNReal.ofReal |rexp (-(r ^ 2 / 2)) * -(↑2 * r ^ (2 - 1) / 2)| * f √(-2 * log (rexp (-(r ^ 2 / 2)))) = …
  simp only [inv h]
  --> ⊢ ENNReal.ofReal |rexp (-(r ^ 2 / 2)) * -(↑2 * r ^ (2 - 1) / 2)| * f r = ENNReal.ofReal (r * rexp (-(r ^ 2 / 2))) * f r
  simp [abs_of_pos h, mul_comm r]

lemma lintegral_angle (f : ℝ → ENNReal) :
    ∫⁻ v in Ioo 0 1, f (π * (2 * v - 1)) = ∫⁻ θ in Ioo (-π) π, .ofReal (2 * π)⁻¹ * f θ := by
  have : Ioo 0 1 = (fun θ => (2 * π)⁻¹ * θ + 1 / 2) '' Ioo (-π) π := by
    rw [image_affine_Ioo (by positivity)]; /-> ⊢ Ioo 0 1 = Ioo ((2 * π)⁻¹ * -π + 1 / 2) ((2 * π)⁻¹ * π + 1 / 2) -/ congr 1 <;> field
  rw [this, lintegral_image_eq_lintegral_abs_deriv_mul measurableSet_Ioo
    (fun r _ => (((hasDerivAt_id' r).const_mul _).add_const _).hasDerivWithinAt) (by simp [InjOn])]
  --> ⊢ ∫⁻ (x : ℝ) in Ioo (-π) π, ENNReal.ofReal |(2 * π)⁻¹ * 1| * f (π * (2 * ((2 * π)⁻¹ * x + 1 / 2) - 1)) = …
  congr! 3
  --> x✝ : ℝ  ⊢ ENNReal.ofReal |(2 * π)⁻¹ * 1| = ENNReal.ofReal (2 * π)⁻¹
  · rw [mul_one, abs_of_pos (by positivity)]
  --> x✝ : ℝ  ⊢ f (π * (2 * ((2 * π)⁻¹ * x✝ + 1 / 2) - 1)) = f x✝
  · congr 1; /-> ⊢ π * (2 * ((2 * π)⁻¹ * x✝ + 1 / 2) - 1) = x✝ -/ field

theorem law_gauss : law.map gauss = gaussianReal 0 1 := by
  refine Measure.ext_of_lintegral _ fun f hf => ?_
  --> f : ℝ → ENNReal;  hf : Measurable f
  --> ⊢ ∫⁻ (a : ℝ), f a ∂Measure.map gauss law = ∫⁻ (a : ℝ), f a ∂gaussianReal 0 1
  have h := (indepFun_iff_map_prod_eq_prod_map_map (measurable_uniform 0).aemeasurable
    (measurable_uniform 1).aemeasurable).1 (indep_uniform.indepFun zero_ne_one)
  --> h : Measure.map (fun ω => (uniform ω 0, uniform ω 1)) law = (Measure.map (fun x => uniform x 0) law).prod (Measure.map (fun x => uniform x 1) law)
  simp only [(law_uniform _).map_eq, ← restrict_Ioo_eq_restrict_Icc] at h
  --> h : Measure.map (fun ω => (uniform ω 0, uniform ω 1)) law = (ℙ.restrict (Ioo 0 1)).prod (ℙ.restrict (Ioo 0 1))
  rw [lintegral_map hf measurable_gauss]
  --> ⊢ ∫⁻ (a : Draw), f (gauss a) ∂law = ∫⁻ (a : ℝ), f a ∂gaussianReal 0 1
  refine (lintegral_map (f := fun p : ℝ × ℝ => f (√(-2 * log p.1) * cos (π * (2 * p.2 - 1))))
    (by fun_prop) ((measurable_uniform 0).prodMk (measurable_uniform 1))).symm.trans ?_
  --> ⊢ ∫⁻ (a : ℝ × ℝ), f (√(-2 * log a.1) * cos (π * (2 * a.2 - 1))) ∂Measure.map (fun a => (uniform a 0, uniform a 1)) law = ∫⁻ (a : ℝ), f a ∂gaussianReal 0 1
  rw [h, lintegral_prod _ (by fun_prop), lintegral_radius fun r => ∫⁻ v in Ioo 0 1, f (r * cos (π * (2 * v - 1))),
    ← (measurePreserving_fst (ν := gaussianReal 0 1)).lintegral_comp hf, gaussianReal_of_var_ne_zero _ one_ne_zero,
    prod_withDensity (by fun_prop) (by fun_prop), lintegral_withDensity_eq_lintegral_mul _ (by fun_prop) (by fun_prop),
    ← Measure.volume_eq_prod, ← lintegral_comp_polarCoord_symm, polarCoord_target, Measure.volume_eq_prod,
    setLIntegral_prod _ (by fun_prop)]
  --> ⊢ ∫⁻ (r : ℝ) in Ioi 0, ENNReal.ofReal (r * rexp (-(r ^ 2 / 2))) * ∫⁻ (v : ℝ) in Ioo 0 1, f (r * cos (π * (2 * v - 1))) = ∫⁻ (x : ℝ) in Ioi 0, ∫⁻ (y : ℝ) in Ioo (-π) π, ENNReal.ofReal (x, y).1 • ((fun z => gaussianPDF 0 1 z.1 * gaussianPDF 0 1 z.2) * fun a => f a.1) (↑polarCoord.symm (x, y))
  refine setLIntegral_congr_fun measurableSet_Ioi fun r (h : 0 < r) => ?_
  --> r : ℝ;  h : 0 < r
  --> ⊢ … = ∫⁻ (y : ℝ) in Ioo (-π) π, ENNReal.ofReal (r, y).1 • … (↑polarCoord.symm (r, y))
  rw [lintegral_angle fun θ => f (r * cos θ), ← lintegral_const_mul _ (by fun_prop)]
  --> ⊢ ∫⁻ (a : ℝ) in Ioo (-π) π, … * (ENNReal.ofReal (2 * π)⁻¹ * f (r * cos a)) = …
  congr! 2 with θ
  --> θ : ℝ
  --> ⊢ … * (ENNReal.ofReal (2 * π)⁻¹ * f (r * cos θ)) = ENNReal.ofReal (r, θ).1 • … (↑polarCoord.symm (r, θ))
  simp (disch := positivity) only [polarCoord_symm_apply, Pi.mul_apply, smul_eq_mul, ← mul_assoc (G := ENNReal),
    gaussianPDF, gaussianPDFReal, ← ENNReal.ofReal_mul']
  --> ⊢ ENNReal.ofReal (r * rexp (-(r ^ 2 / 2)) * (2 * π)⁻¹) * f (r * cos θ) = ENNReal.ofReal (r * ((√(2 * π * ↑1))⁻¹ * rexp (-(r * cos θ - 0) ^ 2 / (2 * ↑1)) * ((√(2 * π * ↑1))⁻¹ * rexp (-(r * sin θ - 0) ^ 2 / (2 * ↑1))))) * f (r * cos θ)
  congr 2
  --> ⊢ r * rexp (-(r ^ 2 / 2)) * (2 * π)⁻¹ = r * …
  rw [mul_mul_mul_comm, ← mul_inv, mul_self_sqrt (by positivity), ← exp_add]
  --> ⊢ r * rexp (-(r ^ 2 / 2)) * (2 * π)⁻¹ = r * ((2 * π * ↑1)⁻¹ * rexp (-(r * cos θ - 0) ^ 2 / (2 * ↑1) + -(r * sin θ - 0) ^ 2 / (2 * ↑1)))
  simp only [sub_zero, mul_pow, sin_sq, NNReal.coe_one]
  --> ⊢ r * rexp (-(r ^ 2 / 2)) * (2 * π)⁻¹ = r * ((2 * π * 1)⁻¹ * rexp (-(r ^ 2 * cos θ ^ 2) / (2 * 1) + -(r ^ 2 * (1 - cos θ ^ 2)) / (2 * 1)))
  ring_nf

/-- Coordinate `c` of a random vector: Gaussian if `G c`, and otherwise a centred uniform. -/
def coord (G : ℕ → Prop) [DecidablePred G] (c : ℕ) (d : Draw) : ℝ :=
  if G c then gauss (part d c) else uniform d c - 1 / 2

variable (G : ℕ → Prop) [DecidablePred G]

@[fun_prop] theorem measurable_coord (c) : Measurable (coord G c) := by unfold coord; /-> ⊢ Measurable fun d => if G c then gauss (part d c) else uniform d c - 1 / 2 -/ split_ifs <;> fun_prop

theorem indep_coord : iIndepFun (coord G) law := by
  let e (k : ℕ × Option (List ℕ × ℕ)) : List ℕ × ℕ := k.2.elim ([], k.1) fun l => (k.1 :: l.1, l.2)
  have he : Function.Injective e := by
    rintro ⟨a, _ | _⟩ ⟨b, _ | _⟩ <;> simp +contextual [e, Prod.ext_iff]
  have : iIndepFun (fun c (d : Draw) k => d (e (c, k))) law := by
    … (left out)
    --> ⊢ Measure.map (fun ω i k => ω (e (i, k))) law = Measure.infinitePi fun i => Measure.map (fun d k => d (e (i, k))) law
    have h (c) := … (left out)
    simp only [law, h]
    … (left out)
    rfl
  exact this.comp (fun c f => if G c then gauss fun k => f (some k) else (f none : ℝ) - 1 / 2)
    fun c => by split_ifs <;> fun_prop

end
end Poly.Rand
end

section -- Engine.Glue
/-! The guarantees for the translated program, which unfolds to the mirror in Code.lean. -/

namespace Poly.Engine
noncomputable section

def tables : Tables :=
  ⟨Numerics.eNB, Numerics.eNJ, Numerics.eB, Numerics.eSegOf, Numerics.eRows, Numerics.eCols, Numerics.eTr, Numerics.eBk,
    Numerics.eTl, Numerics.eHd, Numerics.eS, Numerics.eJob, Numerics.eNd, Numerics.eLo, Numerics.eHi, Numerics.eTm,
    Numerics.eSg, Numerics.eSu, Numerics.ePg, Numerics.ePow, Numerics.rGauss⟩

def fixHeap (job : ℕ) (d : Chance.Draw) : ℕ → ℕ :=
  Numerics.eRun.H d (Numerics.eJob job 0) (Numerics.eJob job 2) (Numerics.eJob job 4) (Numerics.eJob job 6)

def modHeap (job p x : ℕ) : ℕ → ℕ :=
  Numerics.eRunP.H p x (Numerics.eJob job 0) (Numerics.eJob job 2) (Numerics.eJob job 4) (eRunP.pw tables p)
    (eRunP.pos tables (Numerics.eJob job 0))

theorem blocks_eq : Numerics.eX = eX tables := by kernel_exact Eq.refl Numerics.eX

theorem run_eq (d job) : Numerics.eRun d job = eRun tables (fixHeap job d) d job := by
  kernel_exact Eq.refl (Numerics.eRun d job)

theorem runP_eq (job) : Numerics.eRunP job = fun p x => eRunP tables (modHeap job p x) job p x := by
  kernel_exact Eq.refl (Numerics.eRunP job)

theorem ePow_eq (x e p : ℕ) : (Numerics.ePow x e p : ZMod p) = x ^ e := by
  fun_induction Numerics.ePow with
  --> ⊢ ↑1 = ↑x✝ ^ 0
  | case1 => simp
  | case2 x e _ ih =>
    --> h✝ : ¬e = 0;  ih : ↑(Numerics.ePow (x * x % p) (e / 2) p) = ↑(x * x % p) ^ (e / 2)
    --> ⊢ ↑((Numerics.ePow (x * x % p) (e / 2) p * if e % 2 = 0 then 1 else x) % p) = ↑x ^ e
    conv_rhs => rw [← e.div_add_mod 2]
    --> ⊢ ↑((Numerics.ePow (x * x % p) (e / 2) p * if e % 2 = 0 then 1 else x) % p) = ↑x ^ (2 * (e / 2) + e % 2)
    rcases e.mod_two_eq_zero_or_one with h | h <;> simp [h, ih] <;> ring

theorem rGauss_eq (d c e) (h : 0 < Numerics.rGauss d c e) :
    |Numerics.rGauss d c e - 2 ^ e * (Rand.gauss (Chance.part d c) + 16)| ≤ 1 := by
  simp only [Numerics.rGauss] at h ⊢
  split_ifs at h ⊢ with k
  --> k : |↑(Numerics.rFloor (↑(2 ^ e) * (√(-2 * Real.log (Chance.uniform (Chance.part d c) 0)) * Real.cos (Real.pi * (2 * Chance.uniform (Chance.part d c) 1 - 1)) + 16)) 0 (16 * 2 ^ e)) - ↑(2 ^ e) * (√(-2 * Real.log (Chance.uniform (Chance.part d c) 0)) * Real.cos (Real.pi * (2 * Chance.uniform (Chance.part d c) 1 - 1)) + 16)| ≤ 1
  --> h : 0 < Numerics.rFloor (↑(2 ^ e) * (√(-2 * Real.log (Chance.uniform (Chance.part d c) 0)) * Real.cos (Real.pi * (2 * Chance.uniform (Chance.part d c) 1 - 1)) + 16)) 0 (16 * 2 ^ e)
  --> ⊢ |↑(Numerics.rFloor (↑(2 ^ e) * (√(-2 * Real.log (Chance.uniform (Chance.part d c) 0)) * Real.cos (Real.pi * (2 * Chance.uniform (Chance.part d c) 1 - 1)) + 16)) 0 (16 * 2 ^ e)) - …| ≤ 1
  exacts [by simpa [Rand.gauss] using k, by omega]

/-- Everything that the engine proves. -/
structure Correct : Prop where
  supp : ∀ b i j, Numerics.eX b i j ≠ 0 → i < Numerics.eRows b ∧ j < Numerics.eCols b
  tr : ∀ b < Numerics.eNB, Numerics.eTr b ≠ 0 → ∀ i j, Numerics.eX (Numerics.eTr b) j i = Numerics.eX b i j
  wf : ∀ job < Numerics.eNJ, (circ tables job).WF
  fix : ∀ job < Numerics.eNJ, 0 < Numerics.eJob job 6 → (circ tables job).FixSpec Numerics.eX
    (fun d c => Rand.gauss (Chance.part d c)) (1 / 2 ^ Numerics.eJob job 6) (Numerics.eRun · job)
  mod : ∀ job < Numerics.eNJ, Numerics.eJob job 6 = 0 →
    (circ tables job).ModSpec Numerics.eX (512 * Numerics.eJob job 7) (1536 * Numerics.eJob job 7) (Numerics.eRunP job)

theorem correct (h1 : Numerics.eStoreOk = 1) (h2 : Numerics.eJobsOk = 1) : Correct := by
  have hS : eStoreOk tables = 1 := by kernel_exact h1
  have J {job} (h : job < Numerics.eNJ) : IsJob tables job := ⟨hS, by kernel_exact h2, h⟩
  refine ⟨?_, ?_, fun _ h => (J h).wf, fun job h hγ => ?_, fun job h hγ => ?_⟩ <;> simp only [blocks_eq, run_eq, runP_eq]
  --> ⊢ ∀ (b i j : ℕ), eX tables b i j ≠ 0 → i < Numerics.eRows b ∧ j < Numerics.eCols b
  · exact fun _ _ _ => eX_supp
  --> ⊢ ∀ b < Numerics.eNB, Numerics.eTr b ≠ 0 → ∀ (i j : ℕ), eX tables (Numerics.eTr b) j i = eX tables b i j
  · exact fun _ hb ht _ _ => eX_tr hS hb ht
  --> job : ℕ;  h : job < Numerics.eNJ;  hγ : 0 < Numerics.eJob job 6
  --> ⊢ (circ tables job).FixSpec (eX tables) (fun d c => Rand.gauss (Chance.part d c)) (1 / 2 ^ Numerics.eJob job 6) fun x => eRun tables (fixHeap job x) x job
  · refine (J h).fixSpec hγ rGauss_eq fun d i => ?_
    --> d : Chance.Draw;  i : ℕ
    --> ⊢ fixHeap job d i = eRun.H tables (fixHeap job d) d (tables.eJob job 0) (tables.eJob job 2) (tables.eJob job 4) (tables.eJob job 6) i
    kernel_exact Numerics.eRun.H.eq_def d (Numerics.eJob job 0) (Numerics.eJob job 2) (Numerics.eJob job 4) (Numerics.eJob job 6) i
  --> job : ℕ;  h : job < Numerics.eNJ;  hγ : Numerics.eJob job 6 = 0
  --> ⊢ (circ tables job).ModSpec (eX tables) (512 * Numerics.eJob job 7) (1536 * Numerics.eJob job 7) fun p x => eRunP tables (modHeap job p x) job p x
  · refine (J h).modSpec ePow_eq hγ fun p x i => ?_
    --> p x i : ℕ
    --> ⊢ modHeap job p x i = eRunP.H tables (modHeap job p x) p x (tables.eJob job 0) (tables.eJob job 2) (tables.eJob job 4) i
    kernel_exact Numerics.eRunP.H.eq_def p x (Numerics.eJob job 0) (Numerics.eJob job 2) (Numerics.eJob job 4)
      (eRunP.pw tables p) (eRunP.pos tables (Numerics.eJob job 0)) i

end
end Poly.Engine
end
```
